# Optimal reward of a restless bandit with ten hidden arms: bounds proved in Lean

## Problem

Each of ten arms, numbered i = 0 to 9, is good or bad, and all start bad. Each day a player picks one arm, sees its state and no other's, and earns 1 if it is good. Then every arm, picked or not, changes independently: a bad arm i becomes good with probability (i+3)/200, and a good one becomes bad with probability (i+7)/100. The number is the greatest long-run average reward per day, over all policies.

## Result

The exact value is between 0.6672617 and 0.667265057563781738281250. The gap is 0.0005% of its size. This result is probabilistic: some of the numerical facts use random numbers, and the proof shows that the chance of a false bound passing is at most 10⁻⁹.

## The claim in Lean 4

```lean
import Mathlib

namespace Problem

noncomputable section

/-- The probability that arm `i` is good tomorrow, if it is good today with probability `p`. -/
def tomorrow (i : Fin 10) (p : ℝ) : ℝ :=
  (1 - p) * (((i.val : ℝ) + 3) / 200) + p * (1 - ((i.val : ℝ) + 7) / 100)

/-- Tomorrow's probabilities, after arm `i` is seen to be good (`seen = 1`) or bad (`seen = 0`). -/
def observe (p : Fin 10 → ℝ) (i : Fin 10) (seen : ℝ) (j : Fin 10) : ℝ :=
  tomorrow j (if j = i then seen else p j)

/-- The greatest expected reward of the next `T` days, if arm `i` is good with probability `p i`. -/
def best : (T : ℕ) → (p : Fin 10 → ℝ) → ℝ
  | 0, _ => 0
  | T + 1, p => ⨆ i, (p i * (1 + best T (observe p i 1)) + (1 - p i) * best T (observe p i 0))

end

end Problem

noncomputable def value : ℝ :=
  Filter.limsup (fun T : ℕ => Problem.best T 0 / (T : ℝ)) Filter.atTop

def Lower (b : ℝ) : Prop := b ≤ value

def Upper (b : ℝ) : Prop := value ≤ b
```

## Numerical facts for the lower bound

The proof assumes some finite numerical facts, as the proposition `Facts`, with their definitions in the namespace `Numerics`. They were checked in ball arithmetic by a generated program, which isn't shown.

Some assertions are random. `Passes d` says that those hold for a draw `d` of independent uniform numbers, whose law is `Chance.law`. Of them, `Facts` says only that they hold with probability above 10⁻⁹.

## Proof for the lower bound

Comments that start with `-->` or `/->` are Lean's own output: what is new in the first goal and its hypotheses before the next tactic, apart from very long entries. In them, … is a subterm that hasn't changed since that goal or hypothesis was last shown.

```lean
/-! The readable form of numerics.py. -/


open Lean in run_elab do
  let value ← instantiateMVars (← Elab.Term.elabTermAndSynthesize (← `(fun {α : Type} (f : α) => f)) none)
  addDecl (.defnDecl { name := `Nopt.keep, levelParams := [], type := ← Meta.inferType value, value, hints := .regular 10000, safety := .safe })
  enableRealizationsForConst `Nopt.keep
attribute [reducible] Nopt.keep

section
local macro_rules | `(tactic| decreasing_tactic) => `(tactic| omega)

-- Left out here: 91 repetitive declarations (netArm, netArm, estG, …, Facts0).
namespace Nopt
def add := Nat.add
def sub := Nat.sub
def mul := Nat.mul
def div := Nat.div
def mod := Nat.mod
def pow := Nat.pow
def inf (a b : ℕ) := min a b
def sup (a b : ℕ) := max a b
def lt (a b : ℕ) := a < b
def le (a b : ℕ) := a ≤ b
def eq (a b : ℕ) := a = b
def ne (a b : ℕ) := a ≠ b
def All (n : ℕ) (p : ℕ → Prop) := ∀ i, i < n → p i
def real (n : ℕ) : ℝ := n
noncomputable def cond {α : Type} (c : Prop) (a b : α) := @ite α c (Classical.dec c) a b
noncomputable def fix {α : Type} [Nonempty α] (F : α → α) := Classical.epsilon fun g => g = F g

theorem fix_of {α : Type} [Nonempty α] {F : α → α} {g : α} (h : g = F g) (u : ∀ p, p = F p → g = p) : g = fix F :=
  u _ (Classical.epsilon_spec (p := fun g => g = F g) ⟨g, h⟩)
theorem bin {γ : Type} (f g : ℕ → ℕ → γ) (h : ∀ a b, f a b = g a b) (a x b y) (ha : a = x) (hb : b = y) : f a b = g x y := ha ▸ hb ▸ h a b
theorem nib {γ : Type} (f g : ℕ → ℕ → γ) (h : ∀ a b, f a b = g b a) (a x b y) (ha : a = x) (hb : b = y) : f a b = g y x := ha ▸ hb ▸ h a b
def Then {α : Type} (a b : α) := ∀ r, b = r → a = r
theorem Then.of {α : Type} {a b : α} (h : a = b) : Then a b := fun _ => h.trans
theorem bin.more {γ : Type} (f g : ℕ → ℕ → γ) (h : ∀ a b, f a b = g a b) (a x b y) (ha : a = x) (hb : b = y) : Then (f a b) (g x y) := .of (bin f g h a x b y ha hb)
theorem nib.more {γ : Type} (f g : ℕ → ℕ → γ) (h : ∀ a b, f a b = g b a) (a x b y) (ha : a = x) (hb : b = y) : Then (f a b) (g y x) := .of (nib f g h a x b y ha hb)
theorem instantiated (p : Prop) (h : ℕ → p) : p := h 0
theorem same {γ : Type} (f : ℕ → ℕ → γ) (a b : ℕ) : f a b = f a b := rfl
theorem swap (f g : ℕ → ℕ → ℕ) (h : ∀ a b, f a b = g a b) (c : ∀ a b, g a b = g b a) (a b) : f a b = g b a := (h a b).trans (c a b)
theorem kept (α : Type) (f : α) : keep f = f := rfl
section
variable (a b c : ℕ)
local macro "arith" : tactic => `(tactic| (
  simp only [add, sub, mul, pow, inf, sup, lt, Nat.add_eq, Nat.sub_eq, Nat.mul_eq, Nat.pow_eq, eq_iff_iff, iff_false]; first | omega | ring))
theorem add.comm : add a b = add b a := by arith
theorem mul.comm : mul a b = mul b a := by arith
theorem inf.comm : inf a b = inf b a := by arith
theorem sup.comm : sup a b = sup b a := by arith
theorem add.unit : add a 0 = a := by arith
theorem sub.unit : sub a 0 = a := by arith
theorem sup.unit : sup a 0 = a := by arith
theorem mul.unit : mul a 1 = a := by arith
theorem pow.unit : pow a 1 = a := by arith
theorem div.unit : div a 1 = a := Nat.div_one a
theorem mul.null : mul a 0 = 0 := by arith
theorem mod.null : mod a 1 = 0 := Nat.mod_one a
theorem pow.null : pow a 0 = 1 := by arith
theorem pow.two : pow a 2 = mul a a := by arith
theorem sub.zero : sub 0 a = 0 := by arith
theorem sub.self : sub a a = 0 := by arith
theorem sub.right : sub (sup a b) b = sub a b := by arith
theorem sub.left : sub (sup b a) b = sub a b := by arith
theorem add.assoc : add a (add b c) = add (add a b) c := by arith
theorem add.float : add (add a b) c = add (add a c) b := by arith
theorem mul.float : mul (add a b) c = add (mul a c) (mul b c) := by arith
theorem sub.float : sub (add a b) c = sub (add a (sub b c)) (sub c b) := by arith
theorem add.twice : add (add a b) c = add a (add b c) := by arith
theorem mul.twice : mul (mul a b) c = mul a (mul b c) := by arith
theorem sub.twice : sub (sub a b) c = sub a (add b c) := by arith
theorem div.twice : div (div a b) c = div a (mul b c) := Nat.div_div_eq_div_mul a b c
theorem lt.left : lt a (inf a b) = False := by arith
theorem lt.right : lt a (inf b a) = False := by arith
theorem real.of [a.AtLeastTwo] : (OfNat.ofNat a : ℝ) = real a := rfl
theorem ne.not : ne a b = ¬eq a b := rfl
theorem lt.succ : lt a b = le (add a 1) b := rfl
theorem le.yes (h : Nat.ble a b = true) : le a b = True := eq_true (Nat.le_of_ble_eq_true h)
theorem le.no (h : Nat.ble a b = false) : le a b = False := eq_false (Nat.not_le_of_not_ble_eq_true (by rw [h]; /-> ⊢ ¬false = true -/ decide))
theorem eq.yes (h : Nat.beq a b = true) : eq a b = True := eq_true (Nat.eq_of_beq_eq_true h)
theorem eq.no (h : Nat.beq a b = false) : eq a b = False := eq_false (Nat.ne_of_beq_eq_false h)
theorem eq.flag (p : Prop) : eq (cond p 1 0) 1 = p := by simp [eq, cond]
theorem capped (x y z : ℕ) (h : Nat.ble (Nat.mul x y) z = true) : (if a ≤ x ∧ b ≤ y then min (a * b) z else a * b) = a * b :=
  ite_eq_right_iff.2 fun c => min_eq_left ((Nat.mul_le_mul c.1 c.2).trans (Nat.le_of_ble_eq_true h))
theorem complement {x y : ℕ} (h : x + y + 1 = a * b) : x / a + y / a + 1 = b ∧ x % a + y % a + 1 = a := by
  have pos : 0 < a := by grind
  have := x.div_add_mod a; have := y.div_add_mod a; have := x.mod_lt pos; have := y.mod_lt pos
  --> this✝² : a * (x / a) + x % a = x;  this✝¹ : a * (y / a) + y % a = y;  this✝ : x % a < a
  --> this : y % a < a
  have : x / a + y / a < b := Nat.lt_of_mul_lt_mul_left (a := a) (by rw [mul_add]; /-> ⊢ a * (x / a) + a * (y / a) < a * b -/ omega)
  have : b < x / a + y / a + 2 := Nat.lt_of_mul_lt_mul_left (a := a) (by rw [mul_add, mul_add]; /-> ⊢ a * b < a * (x / a) + a * (y / a) + a * 2 -/ omega)
  obtain rfl : x / a + y / a + 1 = b := by omega
  --> ⊢ x / a + y / a + 1 = x / a + y / a + 1 ∧ x % a + y % a + 1 = a
  rw [mul_add, mul_add] at h; /-> h : x + y + 1 = a * (x / a) + a * (y / a) + a * 1 -/ omega
theorem field (k m q M H : ℕ) (h : 0 < H ∧ q = b * c ∧ m + b = q ∧ H = b * (c * k) ∧ M + 1 = 2 * H) :
    m - (M - a % H - (M - a % H) % b) % q = a / b % c * b := by
  obtain ⟨pos, rfl, hm, hH, hM⟩ := h
  --> pos : 0 < H;  hm : m + b = b * c;  hH : H = b * (c * k);  hM : M + 1 = 2 * H
  --> ⊢ m - (M - a % H - (M - a % H) % b) % (b * c) = a / b % c * b
  have := a.mod_lt pos
  --> this : a % H < H
  have h := (complement c (k * 2) (complement (x := M - a % H) (y := a % H) b _ (by rw [← mul_assoc c, ← mul_assoc]; omega)).1).2
  --> h : (M - a % H) / b % c + a % H / b % c + 1 = c
  rw [show a % H / b % c = a / b % c by rw [hH, Nat.mod_mul_right_div_self, Nat.mod_mul_right_mod]] at h
  --> h : (M - a % H) / b % c + a / b % c + 1 = c
  rw [← Nat.mul_div_self_eq_mod_sub_self, Nat.mul_mod_mul_left]
  --> ⊢ m - b * ((M - a % H) / b % c) = a / b % c * b
  exact Nat.sub_eq_of_eq_add (by linear_combination hm + b * h.symm)
open Finset
theorem All.of (p : ℕ → Prop) : (∀ i, i < a → p i) = All a p := rfl
theorem All.zero (p : ℕ → Prop) (h : a = 0) : All a p = True := by simp [All, h]
theorem All.step (p : ℕ → Prop) (h : a = add b 1) : All a p = (All b p ∧ p b) := h ▸ propext Nat.forall_lt_succ_right
theorem sumNat.zero (f : ℕ → ℕ) (h : a = 0) : (range a).sum f = 0 := by simp [h]
theorem sumReal.zero (f : ℕ → ℝ) (h : a = 0) : (range a).sum f = 0 := by simp [h]
theorem prodNat.zero (f : ℕ → ℕ) (h : a = 0) : (range a).prod f = 1 := by simp [h]
theorem prodReal.zero (f : ℕ → ℝ) (h : a = 0) : (range a).prod f = 1 := by simp [h]
theorem sumNat.step (f : ℕ → ℕ) (h : a = add b 1) : (range a).sum f = (range b).sum f + f b := h ▸ sum_range_succ f b
theorem sumReal.step (f : ℕ → ℝ) (h : a = add b 1) : (range a).sum f = (range b).sum f + f b := h ▸ sum_range_succ f b
theorem prodNat.step (f : ℕ → ℕ) (h : a = add b 1) : (range a).prod f = (range b).prod f * f b := h ▸ prod_range_succ f b
theorem prodReal.step (f : ℕ → ℝ) (h : a = add b 1) : (range a).prod f = (range b).prod f * f b := h ▸ prod_range_succ f b
theorem sum.cong {α : Type} [AddCommMonoid α] (f g : ℕ → α) (h : a = b) (e : ∀ i < a, f i = g i) : (range a).sum f = (range b).sum g :=
  h ▸ sum_congr rfl (by simpa using e)
theorem prod.cong {α : Type} [CommMonoid α] (f g : ℕ → α) (h : a = b) (e : ∀ i < a, f i = g i) : (range a).prod f = (range b).prod g :=
  h ▸ prod_congr rfl (by simpa using e)
end
section
variable {α : Type} (c d : Prop) (a x b y : α)
theorem cond.yes [Decidable c] (h : c = True) (a b x : α) (e : a = x) : ite c a b = x := by simp [h, e]
theorem cond.no [Decidable c] (h : c = False) (a b x : α) (e : b = x) : ite c a b = x := by simp [h, e]
theorem cond.self : cond c a a = a := by simp [cond]
theorem cond.twice [Decidable c] : cond c (cond c a x) b = ite c a b := by by_cases h : c <;> simp [cond, h]
theorem cond.cong [Decidable c] (h : c = d) (a x : α) (ha : a = x) (b y) (hb : b = y) : ite c a b = cond d x y := by subst h ha hb; unfold cond; /-> ⊢ (if c then a else b) = if c then a else b -/ congr
theorem cond.flag [Decidable c] (F G : ℕ → α) (m A B : ℕ) (e : m = cond c A B) (h : Nat.beq B A = false) : ite (m = A) (F m) (G m) = ite c (F A) (G B) := by
  have := Nat.ne_of_beq_eq_false h; /-> this : ¬B = A -/ by_cases c <;> simp_all [cond]
theorem ite_cong [Decidable c] [Decidable d] (h : c = d) (ha : c → a = x) (hb : ¬c → b = y) : ite c a b = ite d x y :=
  ite_congr h (h ▸ ha) (h ▸ hb)
end

section
open Lean Meta Elab

-- Don't index these theorems for library search, which takes minutes.
run_cmd for s in ["Nopt", "Numerics", "Base", "Sweep", "Engine"] do modifyEnv (LibrarySuggestions.nameDenyListExt.addEntry · s)

structure Plan where
  inline : Std.HashSet Name
  /-- The functions that a kernel can evaluate quickly. -/
  pure : Std.HashSet Name
  unroll : List (Name × ℕ)
  /-- How many last parameters vary, and the namespace of the fixed-point theorems. -/
  recursive : List (Name × ℕ × Name)

def plan : Plan := {
  inline := .ofList [`«Numerics».«obelow», `«Numerics».«oabove», `«Numerics».«netG», `«Numerics».«netB», `«Numerics».«netMask», `«Numerics».«estG», `«Numerics».«estB», `«Numerics».«estBackup», `«Numerics».«netRefill», `«Numerics».«netNext», `«Numerics».«netChild», … (the rest restates the numerics in Lean)

/-- A normal form, and a proof unless it is reached by evaluating closed terms. -/
structure R where
  e : Expr
  proof : Option Expr := none
  deriving Inhabited

structure Memo where
  terms : Std.HashMap Expr R := {}
  tidied : Std.HashMap Expr Expr := {}
  sides : Std.HashMap Name Expr := {}
  lifted : Std.HashMap Expr Name := {}

structure Setting where
  /-- The optimised program's commutative operations are written backwards. -/
  fast : Bool
  /-- Whether the optimised program wraps its inner tables in constants. If not, they are inlined. -/
  serial : Bool
  z : Expr

abbrev M := ReaderT Setting (StateRefT Memo TermElabM)

def nat := mkConst ``Nat
def prop := mkSort 0
def refl (α e : Expr) := mkApp2 (mkConst ``Eq.refl [1]) α e
def R.get (r : R) (α : Expr) := match r.proof with | some h => h | none => refl α r.e
def trans (α a b c h k : Expr) := mkApp6 (mkConst ``Eq.trans [1]) α a b c h k
def appCong (τ f g a b h k : Expr) := mkApp8 (mkConst ``congr [1, 1]) τ.bindingDomain! τ.bindingBody! f g a b h k
def lamCong (α β f g h : Expr) :=
  if !f.isForall then mkApp5 (mkConst ``funext [1, 1]) α (.lam `x α β .default) f g h
  else mkApp4 (mkConst ``forall_congr [1]) α (.lam `x α f.bindingBody! .default) (.lam `x α g.bindingBody! .default) h
def extensional (f g : Expr) (xs : Array Expr) (h : Expr) : MetaM Expr := xs.zipIdx.foldrM (init := h) fun (x, k) h => do
  let τ ← inferType (f.beta (xs.take k))
  return lamCong τ.bindingDomain! τ.bindingBody! (f.beta (xs.take k)) (g.beta (xs.take k)) (← mkLambdaFVars #[x] h)
def theorem_ (name : Name) (type value : Expr) : MetaM Unit := do
  let (type, value) := ShareCommon.shareCommon' (type, value)
  addDecl (.thmDecl { name, type, value, levelParams := [] })

def home (c : Name) := if c == `Facts0 then `Facts else if c == `Passes0 then `Passes else c.components[1]?.getD c
def recursion (c : Name) := plan.recursive.lookup (if c.getNumParts > 2 then (home c).str c.getString! else home c)

/-- Proves `e = e'`, where `e'` calls `p` in place of a recursive function, from `hp`, which says that they agree at smaller arguments. -/
partial def cong (p hp e e' : Expr) : TermElabM Expr := do
  let go := cong p hp
  let given (c a b : Expr) := withLocalDeclD `h c fun h => do mkLambdaFVars #[h] (← go a b)
  if e == e' then return ← mkEqRefl e
  match e, e' with
  | .mdata _ a, .mdata _ b => go a b
  | .letE n α v b _, .letE _ _ v' b' _ =>
    let h ← withLetDecl n α v fun x => return .letE n α v ((← go (b.instantiate1 x) (b'.instantiate1 x)).abstract #[x]) false
    if v == v' then return h
    let β ← inferType e
    let f := Expr.lam n α b' .default
    return trans β e (f.app v) e' h (mkApp6 (mkConst ``congrArg [1, 1]) α β v v' f (← go v v'))
  | .lam n α b _, .lam _ α' b' _ | .forallE n α b _, .forallE _ α' b' _ =>
    if ← isProp α then return mkApp6 (mkConst ``implies_congr [0, 0]) α α' b b' (← go α α') (← go b b')
    withLocalDeclD n α fun x =>
      return lamCong α (← inferType (b.instantiate1 x)) e e' (← mkLambdaFVars #[x] (← go (b.instantiate1 x) (b'.instantiate1 x)))
  | .app f a, .app f' a' =>
    let (x, y) := (e.getAppArgs, e'.getAppArgs)
    if e'.getAppFn == p && e.getAppFn != p then
      let args := x.extract (x.size - y.size)
      let goal ← mkFreshExprMVar (← inferType (mkAppN hp args)).bindingDomain!
      let _ ← Tactic.run goal.mvarId! (Tactic.evalTactic (← `(tactic| first | omega | (simp +zetaDelta only; omega) | decreasing_tactic | grind)))
      return trans (← inferType e') e (mkAppN p args) e' (mkAppN hp (args.push (← instantiateMVars goal))) (← go (mkAppN p args) e')
    if e.isAppOfArity ``ite 5 then
      return mkAppN (mkConst ``ite_cong) #[x[0]!, x[1]!, y[1]!, x[3]!, y[3]!, a, a', x[2]!, y[2]!,
        ← go x[1]! y[1]!, ← given x[1]! x[3]! y[3]!, ← given (mkNot x[1]!) a a']
    if e.isAppOfArity ``Finset.sum 5 || e.isAppOfArity ``Finset.prod 5 then
      let (n, n') := (x[3]!.appArg!, y[3]!.appArg!)
      let h ← withLocalDeclD `i nat fun i => do mkLambdaFVars #[i] (← given (← mkLt i n) (a.beta #[i]) (a'.beta #[i]))
      return mkAppN (mkConst (if e.isAppOf ``Finset.sum then ``sum.cong else ``prod.cong)) #[n, n', x[1]!, x[2]!, a, a', ← go n n', h]
    return appCong (← inferType f) f f' a a' (← go f f') (← go a a')
  | _, _ => throwError "unexpected term {e}"

def qualify (home : Name) : Expr → Expr
  | .app f a => .app (qualify home f) (qualify home a)
  | .lam n α b i => .lam (home ++ n) α (qualify home b) i
  | .forallE n α b i => .forallE (home ++ n) (qualify home α) (qualify home b) i
  | .letE n α v b i => .letE (home ++ n) α (qualify home v) (qualify home b) i
  | .mdata d b => .mdata d (qualify home b)
  | e => e

/-- Proves `∀ xs, Then (c xs) body`. For a run-time recursion the body is a `fix`, and `xs` are the parameters that don't vary. -/
def unfolding (c name : Name) : TermElabM Unit := do
  let conclude (xs : Array Expr) (h : Expr) : MetaM Unit := do
    let sides := (← inferType h).getAppArgs
    theorem_ name (← mkForallFVars xs (mkAppN (mkConst ``Then) sides)) (← mkLambdaFVars xs (mkAppN (mkConst ``Then.of) (sides.push h)))
  if ← isProof (mkConst c) then return ← forallTelescope (← getConstVal c).type fun xs _ => conclude xs (mkAppN (mkConst c) xs)
  let some eqn ← getUnfoldEqnFor? c | do
    -- An identity function of the same height as `c` is unfolded along with it, before the kernel can start to evaluate the body.
    let info ← getConstInfoDefn c
    let (τ, v, id) := (info.type, info.value, mkConst (name ++ `id))
    addDecl (.defnDecl { info with name := name ++ `id, type := ← mkArrow τ τ, value := .lam `x τ (.bvar 0) .default, all := [name ++ `id] })
    withLocalDeclD `x τ fun x => do theorem_ (name ++ `id_eq) (← mkForallFVars #[x] (← mkEq (id.app x) x)) (← mkLambdaFVars #[x] (refl τ x))
    forallBoundedTelescope τ ((recursion c).map (τ.getNumHeadForalls - ·.1)) fun xs _ => do
      let h := trans τ (mkConst c) (id.app v) v (refl τ (mkConst c)) ((mkConst (name ++ `id_eq)).app v)
      conclude xs (← xs.foldlM (mkCongrFun · ·) h)
  forallTelescope (← getConstVal eqn).type fun all equation => do
    let some (k, theory) := recursion c | conclude all (mkAppN (mkConst eqn) all)
    let (fixed, xs) := (all.extract 0 (all.size - k), all.extract (all.size - k))
    let some (β, lhs, body) := equation.eq? | failure
    let g := mkAppN (mkConst c) fixed
    withLocalDeclD `p (← inferType g) fun p => do
      let body' := body.replace fun e => if e == g then p else none
      let rule := mkApp2 (mkConst (theory ++ if (home c).getString!.startsWith "o_" then `fast else `clean)) (← mkLambdaFVars (#[p] ++ xs) body') g
      withLocalDeclD `hp (← instantiateForall (← inferType rule).bindingDomain! (#[p] ++ xs)).bindingDomain! fun hp => do
        conclude fixed (rule.app (← mkLambdaFVars (#[p] ++ xs ++ #[hp]) (trans β lhs body body' (mkAppN (mkConst eqn) all) (← cong p hp body body'))))

def operations : NameMap Name := .ofList [(``HAdd.hAdd, ``add), (``HSub.hSub, ``sub), (``HMul.hMul, ``mul), (``HDiv.hDiv, ``div), (``HMod.hMod, ``mod),
  (``HPow.hPow, ``pow), (``Min.min, ``inf), (``Max.max, ``sup), (``LT.lt, ``lt), (``LE.le, ``le), (``GT.gt, ``lt), (``GE.ge, ``le), (``Eq, ``eq), (``Ne, ``ne),
  (``add, ``add), (``sub, ``sub), (``mul, ``mul), (``div, ``div), (``mod, ``mod), (``lt, ``lt), (``inf, ``inf), (``sup, ``sup), (``le, ``le), (``eq, ``eq)] _
def commutes (op : Name) := op == ``add || op == ``mul || op == ``sup || op == ``inf
def isFlag (e : Expr) := e.nat?.any (· / 10 ^ 8 == 19)
def withLiteral (op : Name) (e : Expr) := e.isAppOfArity op 2 && e.appArg!.isAppOfArity ``OfNat.ofNat 3

/-- The lemma, if any, that simplifies an operation on normal forms. -/
def rule (op : Name) (a b : Expr) : Option (Name × Array Expr) := Id.run do
  let (x, y) := (a.nat?, b.nat?)
  if op == ``ne then return (``ne.not, #[a, b])
  if let some x := x then
    if let some y := y then
      if op == ``lt then return (``lt.succ, #[a, b])
      if op != ``le && op != ``eq then return none
      let holds := if op == ``le then Nat.ble x y else x == y
      return (op ++ if holds then `yes else `no, #[a, b, refl (mkConst ``Bool) (toExpr holds)])
    if x == 0 && op == ``sub then return (``sub.zero, #[b])
  if let some y := y then
    if y == 0 && (op == ``add || op == ``sub || op == ``sup) || y == 1 && (op == ``mul || op == ``div || op == ``pow) then return (op ++ `unit, #[a])
    if y == 0 && (op == ``mul || op == ``pow) || y == 1 && op == ``mod then return (op ++ `null, #[a])
    if y == 2 && op == ``pow then return (``pow.two, #[a])
    if withLiteral op a && (op == ``add || op == ``mul || op == ``sub || op == ``div) then return (op ++ `twice, a.getAppArgs.push b)
  if op == ``add && withLiteral op b then return (``add.assoc, #[a] ++ b.getAppArgs)
  if withLiteral ``add a && (op == ``add || y.isSome && (op == ``mul || op == ``sub)) then return (op ++ `float, a.getAppArgs.push b)
  if op == ``sub then
    if a == b then return (``sub.self, #[a])
    if let some (u, v) := a.app2? ``sup then
      if v == b then return (``sub.right, #[u, b])
      if u == b then return (``sub.left, #[v, b])
  if op == ``eq && y == some 1 then
    if let some (_, c, u, v) := a.app4? ``cond then
      if u.nat? == some 1 && v.nat? == some 0 then return (``eq.flag, #[c])
  if op == ``lt then
    if let some (u, v) := b.app2? ``inf then
      if u == a then return (``lt.left, #[a, v])
      if v == a then return (``lt.right, #[a, u])
  return none

def R.andThen (r : R) (α e : Expr) (s : R) : R := match r.proof, s.proof with
  | none, _ => s
  | some h, _ => ⟨s.e, trans α e r.e s.e h (s.get α)⟩

def mark (τ e : Expr) : M Expr := return mkApp2 (.lam `z nat (.lam `x τ (.bvar 0) .default) .default) (← read).z e

/-- Lean's kernel looks a comparison up in its cache only after a reduction step, which it wouldn't take on a call or an `if`. -/
def cached (e : Expr) : M Expr := do
  let c := e.getAppFn.constName
  unless e.hasFVar && e.getAppNumArgs > 1 && (c == ``ite || c.getRoot == `Numerics) do return e
  let τ ← inferType e
  if τ.isForall then return e else mark τ e

/-- Kernels evaluate closed terms in order to compare them. So a closed term either is cheap to evaluate, or is given the variable `z`. -/
def settle (e : Expr) (evaluate := true) : M Expr := do
  if e.hasFVar then return e
  let τ ← inferType e
  unless τ == nat || τ == prop || τ.isConstOf ``Real do return e
  let c := e.getAppFn.constName
  if τ.isConstOf ``Real || !(operations.contains c || plan.pure.contains c) then return ← mark τ e
  if τ == prop || !evaluate then return e
  let some n ← withTransparency .all <| Expr.rawNatLit? <$> whnf (.app (mkConst ``Nat.succ) e) | throwError "can't evaluate {e}"
  return mkNatLit (n - 1)

def free (e : Expr) : M (Array Expr) := return (collectFVars {} (.app (← read).z e)).fvarIds.map mkFVar

/-- Replaces `e` by a constant applied to its variables. Equal terms share it, and it is unfolded before any that it mentions. -/
def lift (e : Expr) : M Expr := do
  let xs ← free e
  let (value, lifted) := (ShareCommon.shareCommon' (← mkLambdaFVars xs e), (← get).lifted)
  if let some name := lifted[value]? then return mkAppN (mkConst name) xs
  let name := Name.str `Nopt.Lifted s!"n{(← mkFreshId).components.getLast!}_{value.hash}"
  addDecl (.defnDecl { name, type := ← mkForallFVars xs (← inferType e), value, levelParams := [], hints := .regular (20000 + lifted.size).toUInt32, safety := .safe })
  modifyGet fun s => (mkAppN (mkConst name) xs, { s with lifted := lifted.insert value name })

def isInner (c : Name) := c.getRoot == `Numerics && c.getNumParts > 2

def zeta (values : Array Expr) : Expr → Expr
  | .letE _ _ v b _ => zeta (values.push (v.instantiateRev values)) b
  | e => e.instantiateRev values

def functionOf (x e : Expr) : M Expr := withLocalDeclD `x nat fun v =>
  return .lam `x nat ((e.replace fun y => if y == x then v else if y.approxDepth < x.approxDepth then y else none).abstract #[v]) .default

/-- Reduces all beta and zeta redexes and closed terms. That needs no proof, because a kernel compares the two terms in step. -/
partial def tidy (e : Expr) : M Expr := do
  if e.isFVar || e.isLit then return e
  if let some r := (← get).tidied[e]? then return r
  let r ← match e with
    | .mdata _ b => tidy b
    | .letE .. => tidy (zeta #[] e)
    | .lam n α b i => withLocalDeclD n α fun x => return .lam n α ((← tidy (b.instantiate1 x)).abstract #[x]) i
    | .forallE n α b i => withLocalDeclD n α fun x => do settle (.forallE n (← tidy α) ((← tidy (b.instantiate1 x)).abstract #[x]) i)
    | .app f a =>
      if e.isHeadBetaTarget then tidy e.headBeta
      else if !e.hasFVar && (e.isAppOf ``OfNat.ofNat || e.isAppOfArity ``MeasureTheory.Measure.real 3) then settle e false
      else if e.isAppOf `Numerics.obig then do settle (.app (← functionOf a e) (← tidy a))
      else if e.isAppOfArity ``keep 2 && !a.isAppOf ``keep && !a.isHeadBetaTarget then do
        let b ← tidy a
        mark f.appArg! (f.app (← if b.isLambda && (← read).serial then lift b else pure b))
      else do cached (← settle (.app (← tidy f) (← tidy a)) !e.hasFVar)
    | _ => settle e
  modifyGet fun s => (r, { s with tidied := (s.tidied.insert e r).insertIfNew (if r.hasFVar then r else e) r })

def readable (e : Expr) : M R := do
  let name := `Nopt.Link ++ e.constName
  if (← getEnv).contains name then return ⟨(← getConstVal name).type.appArg!, mkConst name⟩ else return { e }

mutual
/-- Rewrites with a lemma or a definition, and goes on from its right side. -/
partial def rw (c : Name) (args : Array Expr) (raw := false) : M R := do
  let name := `Nopt.Unfold ++ c
  unless (← get).sides.contains c do
    unless (← getEnv).contains name do unfolding c name
    let e := (← getConstVal name).type.getForallBody
    let e := if (← read).fast then e else qualify (home c) e
    modify fun s => { s with sides := s.sides.insert c e }
  let some (α, _, side) := (← get).sides[c]!.app3? ``Then | failure
  let r ← norm (← (if raw then tidy else pure) (side.instantiateRev args))
  return ⟨r.e, mkApp2 (mkAppN (mkConst name) args) r.e (r.get (α.instantiateRev args))⟩

partial def unfold (e : Expr) : M R := rw e.getAppFn.constName! e.getAppArgs true

partial def norm (e : Expr) : M R := do
  if e.isFVar then return { e }
  if let some r := (← get).terms[e]? then return r
  let r ← visit e
  let n ← settle r.e
  let r := { r with e := ((← get).terms.getD n { e := n }).e }
  modifyGet fun s => (r, { s with terms := (s.terms.insert e r).insertIfNew r.e { e := r.e } })

partial def visit (e : Expr) : M R := do
  if let .app (.app (.lam _ _ (.lam _ _ (.bvar 0) _) _) _) b := e then return ← norm b
  match e.getAppFn with
  | .const c _ => constant e c e.getAppArgs
  | .forallE i _ (.forallE _ h p _) _ => rw ``All.of #[h.appArg!, .lam i nat (p.lowerLooseBVars 1 1) .default]
  | .lam n α b _ =>
    if e.isApp then return ← norm (← tidy e)
    withLocalDeclD n α fun x => do
      let r ← norm (b.instantiate1 x)
      let (β, f) := (← inferType r.e, .lam `x α (r.e.abstract #[x]) .default)
      return ⟨f, lamCong α β e f (.lam `x α ((r.get β).abstract #[x]) .default)⟩
  | _ => apply e e.getAppNumArgs

/-- Normalises the last `k` arguments, and the rest with `head`. -/
partial def apply (e : Expr) (k : ℕ) (head := readable) : M R := do
  if k == 0 then return ← head e
  let (f, a) := (← apply e.appFn! (k - 1) head, ← norm e.appArg!)
  if f.proof.isNone && a.proof.isNone then return { e := f.e.app a.e }
  let τ ← inferType f.e
  return ⟨f.e.beta #[a.e], appCong τ e.appFn! f.e e.appArg! a.e (f.get τ) (a.get τ.bindingDomain!)⟩

partial def table (e : Expr) (r : R) : M R := do
  let (xs, τ, short) := (← free e, ← inferType e, ← lift r.e)
  let name := short.getAppFn.constName.str s!"eq{(← mkFreshId).components.getLast!}"
  theorem_ name (← mkForallFVars xs (← mkEq e short)) (← mkLambdaFVars xs (r.get τ))
  return ⟨short, mkAppN (mkConst name) xs⟩

partial def binary (e : Expr) (c op : Name) : M R := do
  let .app (.app f a) b := e | failure
  if op == ``mod && b.nat? == some 1 then return ← rw ``Nat.mod_one #[a]
  let (x, y, g) := (← norm a, ← norm b, mkConst op)
  let γ := if op == ``lt || op == ``le || op == ``eq || op == ``ne then prop else nat
  let backwards := commutes op && y.e.nat?.isNone && (x.e.nat?.isSome || c != op && (← read).fast)
  let (law, u, v) := if backwards || c == ``GT.gt || c == ``GE.ge then (``nib, y.e, x.e) else (``bin, x.e, y.e)
  let next ← (rule op u v).mapM fun (name, args) => rw name args
  let r := next.getD { e := mkApp2 g u v }
  if c == op && !backwards && x.proof.isNone && y.proof.isNone then return r
  let why := if c.getPrefix == `Numerics then .app (mkConst (`Nopt.Link ++ c)) f.appArg! else mkApp2 (mkConst ``same) γ f
  let why := if backwards then mkApp4 (mkConst ``swap) f g why (mkConst (op ++ `comm)) else why
  let h (law : Name) := mkApp10 (mkConst law) γ f g why a x.e b y.e (x.get nat) (y.get nat)
  return ⟨r.e, r.proof.elim (h law) fun k => mkApp2 (h (law ++ `more)) r.e k⟩

partial def branch (e α c i a b : Expr) : M R := do
  let classical := Expr.app (mkConst ``Classical.dec)
  if let some (_, m, A) := c.eq? then
    if isFlag A && m.hasFVar && (← read).fast then
      let flag ← norm m
      let some (_, c, _, B) := flag.e.app4? ``cond | throwError "{A} looks like a flag"
      return ← rw ``cond.flag #[α, c, classical c, ← functionOf m a, ← functionOf m b, m, A, B, flag.get nat, refl (mkConst ``Bool) (toExpr false)]
  let d ← norm c
  if !d.e.hasFVar then
    let r ← norm (if d.e.isTrue then a else b)
    return ⟨r.e, mkApp8 (mkConst (if d.e.isTrue then ``cond.yes else ``cond.no)) α c i (d.get prop) a b r.e (r.get α)⟩
  let (x, y) := (← norm a, ← norm b)
  let r : R := ⟨mkApp4 (mkConst ``cond) α d.e x.e y.e, mkAppN (mkConst ``cond.cong) #[α, c, d.e, i, d.get prop, a, x.e, x.get α, b, y.e, y.get α]⟩
  if x.e == y.e then return r.andThen α e (← rw ``cond.self #[α, d.e, x.e])
  if let some (_, d', u, v) := x.e.app4? ``cond then
    if d' == d.e then return r.andThen α e (← rw ``cond.twice #[α, d', u, v, y.e, classical d'])
  return r

partial def logic (e : Expr) (absorbing neutral : Name) (laws : Array Name) : M R := do
  let .app f b := e | failure
  let g ← apply f 1
  if g.e.appArg!.isConstOf absorbing then
    let τ ← inferType f
    return R.andThen ⟨g.e.app b, appCong τ f g.e b b (g.get τ) (refl prop b)⟩ prop e (← rw laws[0]! #[b])
  let r ← apply e 2
  let .app (.app _ x) y := r.e | failure
  if x.isConstOf neutral then return r.andThen prop e (← rw laws[1]! #[y])
  if y.isConstOf absorbing then return r.andThen prop e (← rw laws[2]! #[x])
  if y.isConstOf neutral then return r.andThen prop e (← rw laws[3]! #[x])
  return r

partial def loop (e n : Expr) (kind : Name) : M R := do
  let m ← norm n
  if let (.lam i α b _, some k) := (e.appArg!, m.e.nat?) then
    if i == `unroll || plan.unroll.contains (i, k) then
      let f := .lam `unroll α b .default
      return ← if k == 0 then rw (kind ++ `zero) #[n, f, m.get nat] else rw (kind ++ `step) #[n, mkNatLit (k - 1), f, m.get nat]
  apply e 2

partial def constant (e : Expr) (c : Name) (x : Array Expr) : M R := do
  if let some op := operations.find? c then
    if op == c || x[0]! == nat then return ← binary e c op
  if c == ``ite then return ← branch e x[0]! x[1]! x[2]! x[3]! x[4]!
  if c == ``And then return ← logic e ``False ``True #[``false_and, ``true_and, ``and_false, ``and_true]
  if c == ``Or then return ← logic e ``True ``False #[``true_or, ``false_or, ``or_true, ``or_false]
  if c == ``All then return ← loop e x[0]! c
  if c == ``Finset.sum || c == ``Finset.prod then return ← loop e x[3]!.appArg! (.str `Nopt (c.getString! ++ x[1]!.constName!.getString!))
  if c == ``OfNat.ofNat then return ← if x[2]!.isAppOf ``instOfNatAtLeastTwo then rw ``real.of #[x[1]!, x[2]!.appArg!] else pure { e }
  if c == ``OfScientific.ofScientific || c == ``real then return { e }
  let τ := (← getConstVal c).type
  if let .str `Numerics s := c then
    if s == "oadd" || s == "oplus" || s.startsWith "omul" then return ← binary e c (if s.startsWith "omul" then ``mul else ``add)
    if s == "osub" then return ← binary e c ``sub
    if plan.inline.contains c && x.size == τ.getNumHeadForalls then return ← unfold e
  if c == ``keep && (!(← read).serial || x.size == 2) then
    let (h, v) := (← (x.extract 2).foldlM (mkCongrFun · ·) (mkApp2 (mkConst ``kept) x[0]! x[1]!), mkAppN x[1]! (x.extract 2))
    let next := R.andThen ⟨v, h⟩ (← inferType e) e
    if let some body ← delta? v (`Nopt.Lifted).isPrefixOf then return ← table e (next (← norm body))
    return next (← norm (if x[1]!.isLambda then v else v.headBeta))
  if c == ``keep || isInner c then
    return ← if (recursion c).any (x.size + ·.1 == τ.getNumHeadForalls) then unfold e >>= table e else apply e 1 norm
  let rec implicit : Expr → ℕ
    | .forallE _ _ b i => if i.isExplicit then 0 else implicit b + 1
    | _ => 0
  let r ← apply e (x.size - implicit τ)
  if c == ``Not && r.e.appArg!.isTrue then return r.andThen prop e (← rw ``not_true_eq_false #[])
  if c == ``Not && r.e.appArg!.isFalse then return r.andThen prop e (← rw ``not_false_eq_true #[])
  return r
end

partial def difference (a b : Expr) : MetaM Unit := do
  if let (.lam _ α f _, .lam _ _ g _) := (a, b) then
    withLocalDeclD (← mkFreshUserName `x) α fun x => difference (f.instantiate1 x) (g.instantiate1 x)
  if let (some x, some y) := (← delta? a (`Nopt.Lifted).isPrefixOf, ← delta? b (`Nopt.Lifted).isPrefixOf) then difference x y
  if a.getAppFn == b.getAppFn then
    if let some (x, y) := (a.getAppArgs.zip b.getAppArgs).find? fun (x, y) => x != y then
      if x.approxDepth > 4 || (`Nopt.Lifted).isPrefixOf x.getAppFn.constName then difference x y
  withOptions (·.set `pp.maxSteps (60 : ℕ)) (throwError "the fast program has{indentExpr a}\nwhere the readable one has{indentExpr b}")

/-- The statement is `fast = fun xs => readable args`. -/
elab "nopt_link " serial:num " : " statement:term : command => Command.liftTermElabM <| withTheReader Core.Context ({ · with maxHeartbeats := 0 }) do
  let some (τ, f, g) := (← instantiateMVars (← Term.elabTermAndSynthesize statement none)).eq? | failure
  let g := g.eta
  withLocalDeclD `z nat fun z => forallBoundedTelescope τ ((recursion f.constName!).map fun _ => 0) fun xs α => do
    let (fast, clean) := (mkAppN f xs, g.beta xs)
    let (a, memo) ← (unfold fast ⟨true, serial.getNat == 1, z⟩).run {}
    let b ← (unfold clean ⟨false, serial.getNat == 1, z⟩).run' { lifted := memo.lifted }
    if a.e != b.e then difference a.e b.e
    let h ← extensional f g xs (trans α fast b.e clean (a.get α) (mkApp4 (mkConst ``Eq.symm [1]) α clean b.e (b.get α)))
    let (name, type) := (`Nopt.Link ++ f.constName!, ← mkEq f g)
    theorem_ name type (mkApp2 (mkConst ``instantiated) type (← mkLambdaFVars #[z] h))
end
end Nopt


theorem Nopt.NNNN0.unique (F : (ℕ → ℕ → ℕ → ℕ) → (ℕ → ℕ → ℕ → ℕ)) (g : (ℕ → ℕ → ℕ → ℕ)) (h : ∀ (p : (ℕ → ℕ → ℕ → ℕ)) (x0 : ℕ) (x1 : ℕ) (x2 : ℕ), (∀ (y0 : ℕ) (y1 : ℕ) (y2 : ℕ), y0 < x0 → g y0 y1 y2 = p y0 y1 y2) → g x0 x1 x2 = F p x0 x1 x2) (p) (e : p = F p) (x0 : ℕ) (x1 : ℕ) (x2 : ℕ) : g x0 x1 x2 = p x0 x1 x2 :=
  (h p x0 x1 x2 fun y0 y1 y2 _ => Nopt.NNNN0.unique F g h p e y0 y1 y2).trans (by rw [← e])
termination_by (x0)
decreasing_by (try simp only [Prod.lex_def]); /-> ⊢ y0 < x0 -/ omega
theorem Nopt.NNNN0.fast (F : (ℕ → ℕ → ℕ → ℕ) → (ℕ → ℕ → ℕ → ℕ)) (g : (ℕ → ℕ → ℕ → ℕ)) (h : ∀ (p : (ℕ → ℕ → ℕ → ℕ)) (x0 : ℕ) (x1 : ℕ) (x2 : ℕ), (∀ (y0 : ℕ) (y1 : ℕ) (y2 : ℕ), y0 < x0 → g y0 y1 y2 = p y0 y1 y2) → g x0 x1 x2 = F p x0 x1 x2) : g = Nopt.fix F :=
  Nopt.fix_of (by funext x0 x1 x2; exact h g x0 x1 x2 fun y0 y1 y2 _ => rfl) fun p e => by funext x0 x1 x2; /-> x0 x1 x2 : ℕ  ⊢ g x0 x1 x2 = p x0 x1 x2 -/ exact Nopt.NNNN0.unique F g h p e x0 x1 x2
theorem Nopt.NNNN0.clean (F : (ℕ → ℕ → ℕ → ℕ) → (ℕ → ℕ → ℕ → ℕ)) (g : (ℕ → ℕ → ℕ → ℕ)) (h : ∀ (p : (ℕ → ℕ → ℕ → ℕ)) (x0 : ℕ) (x1 : ℕ) (x2 : ℕ), (∀ (y0 : ℕ) (y1 : ℕ) (y2 : ℕ), y0 < x0 → g y0 y1 y2 = p y0 y1 y2) → g x0 x1 x2 = F p x0 x1 x2) :
    g = Nopt.fix fun (p : (ℕ → ℕ → ℕ → ℕ)) (x0 : ℕ) (x1 : ℕ) (x2 : ℕ) => F (fun (y0 : ℕ) (y1 : ℕ) (y2 : ℕ) => if y0 < x0 then p y0 y1 y2 else 0) x0 x1 x2 :=
  Nopt.NNNN0.fast _ g fun p x0 x1 x2 e => h _ x0 x1 x2 fun y0 y1 y2 l => by rw [e y0 y1 y2 l]; /-> ⊢ p y0 y1 y2 = if y0 < x0 then p y0 y1 y2 else 0 -/ split_ifs <;> first | rfl | omega | (congr 1 <;> omega)


theorem Nopt.NN0.unique (F : (ℕ → ℕ) → (ℕ → ℕ)) (g : (ℕ → ℕ)) (h : ∀ (p : (ℕ → ℕ)) (x0 : ℕ), (∀ (y0 : ℕ), y0 < x0 → g y0 = p y0) → g x0 = F p x0) (p) (e : p = F p) (x0 : ℕ) : g x0 = p x0 :=
  (h p x0 fun y0 _ => Nopt.NN0.unique F g h p e y0).trans (by rw [← e])
termination_by (x0)
decreasing_by (try simp only [Prod.lex_def]); omega
theorem Nopt.NN0.fast (F : (ℕ → ℕ) → (ℕ → ℕ)) (g : (ℕ → ℕ)) (h : ∀ (p : (ℕ → ℕ)) (x0 : ℕ), (∀ (y0 : ℕ), y0 < x0 → g y0 = p y0) → g x0 = F p x0) : g = Nopt.fix F :=
  Nopt.fix_of (by funext x0; exact h g x0 fun y0 _ => rfl) fun p e => by funext x0; /-> x0 : ℕ  ⊢ g x0 = p x0 -/ exact Nopt.NN0.unique F g h p e x0
theorem Nopt.NN0.clean (F : (ℕ → ℕ) → (ℕ → ℕ)) (g : (ℕ → ℕ)) (h : ∀ (p : (ℕ → ℕ)) (x0 : ℕ), (∀ (y0 : ℕ), y0 < x0 → g y0 = p y0) → g x0 = F p x0) :
    g = Nopt.fix fun (p : (ℕ → ℕ)) (x0 : ℕ) => F (fun (y0 : ℕ) => if y0 < x0 then p y0 else 0) x0 :=
  Nopt.NN0.fast _ g fun p x0 e => h _ x0 fun y0 l => by rw [e y0 l]; /-> ⊢ p y0 = if y0 < x0 then p y0 else 0 -/ split_ifs <;> first | rfl | omega | (congr 1 <;> omega)


theorem Nopt.NNNNNNNNNN0.unique (F : (ℕ → ℕ → ℕ → ℕ → ℕ → ℕ → ℕ → ℕ → ℕ → ℕ) → (ℕ → ℕ → ℕ → ℕ → ℕ → ℕ → ℕ → ℕ → ℕ → ℕ)) (g : (ℕ → ℕ → ℕ → ℕ → ℕ → ℕ → ℕ → ℕ → ℕ → ℕ)) (h : ∀ (p : (ℕ → ℕ → ℕ → ℕ → ℕ → ℕ → ℕ → ℕ → ℕ → ℕ)) (x0 : ℕ) (x1 : ℕ) (x2 : ℕ) (x3 : ℕ) (x4 : ℕ) (x5 : ℕ) (x6 : ℕ) (x7 : ℕ) (x8 : ℕ), (∀ (y0 : ℕ) (y1 : ℕ) (y2 : ℕ) (y3 : ℕ) (y4 : ℕ) (y5 : ℕ) (y6 : ℕ) (y7 : ℕ) (y8 : ℕ), y0 < x0 → g y0 y1 y2 y3 y4 y5 y6 y7 y8 = p y0 y1 y2 y3 y4 y5 y6 y7 y8) → g x0 x1 x2 x3 x4 x5 x6 x7 x8 = F p x0 x1 x2 x3 x4 x5 x6 x7 x8) (p) (e : p = F p) (x0 : ℕ) (x1 : ℕ) (x2 : ℕ) (x3 : ℕ) (x4 : ℕ) (x5 : ℕ) (x6 : ℕ) (x7 : ℕ) (x8 : ℕ) : g x0 x1 x2 x3 x4 x5 x6 x7 x8 = p x0 x1 x2 x3 x4 x5 x6 x7 x8 :=
  (h p x0 x1 x2 x3 x4 x5 x6 x7 x8 fun y0 y1 y2 y3 y4 y5 y6 y7 y8 _ => Nopt.NNNNNNNNNN0.unique F g h p e y0 y1 y2 y3 y4 y5 y6 y7 y8).trans (by rw [← e])
termination_by (x0)
decreasing_by (try simp only [Prod.lex_def]); omega
theorem Nopt.NNNNNNNNNN0.fast (F : (ℕ → ℕ → ℕ → ℕ → ℕ → ℕ → ℕ → ℕ → ℕ → ℕ) → (ℕ → ℕ → ℕ → ℕ → ℕ → ℕ → ℕ → ℕ → ℕ → ℕ)) (g : (ℕ → ℕ → ℕ → ℕ → ℕ → ℕ → ℕ → ℕ → ℕ → ℕ)) (h : ∀ (p : (ℕ → ℕ → ℕ → ℕ → ℕ → ℕ → ℕ → ℕ → ℕ → ℕ)) (x0 : ℕ) (x1 : ℕ) (x2 : ℕ) (x3 : ℕ) (x4 : ℕ) (x5 : ℕ) (x6 : ℕ) (x7 : ℕ) (x8 : ℕ), (∀ (y0 : ℕ) (y1 : ℕ) (y2 : ℕ) (y3 : ℕ) (y4 : ℕ) (y5 : ℕ) (y6 : ℕ) (y7 : ℕ) (y8 : ℕ), y0 < x0 → g y0 y1 y2 y3 y4 y5 y6 y7 y8 = p y0 y1 y2 y3 y4 y5 y6 y7 y8) → g x0 x1 x2 x3 x4 x5 x6 x7 x8 = F p x0 x1 x2 x3 x4 x5 x6 x7 x8) : g = Nopt.fix F :=
  Nopt.fix_of (by funext x0 x1 x2 x3 x4 x5 x6 x7 x8; exact h g x0 x1 x2 x3 x4 x5 x6 x7 x8 fun y0 y1 y2 y3 y4 y5 y6 y7 y8 _ => rfl) fun p e => by funext x0 x1 x2 x3 x4 x5 x6 x7 x8; /-> x0 x1 x2 x3 x4 x5 x6 x7 x8 : ℕ  ⊢ g x0 x1 x2 x3 x4 x5 x6 x7 x8 = p x0 x1 x2 x3 x4 x5 x6 x7 x8 -/ exact Nopt.NNNNNNNNNN0.unique F g h p e x0 x1 x2 x3 x4 x5 x6 x7 x8
theorem Nopt.NNNNNNNNNN0.clean (F : (ℕ → ℕ → ℕ → ℕ → ℕ → ℕ → ℕ → ℕ → ℕ → ℕ) → (ℕ → ℕ → ℕ → ℕ → ℕ → ℕ → ℕ → ℕ → ℕ → ℕ)) (g : (ℕ → ℕ → ℕ → ℕ → ℕ → ℕ → ℕ → ℕ → ℕ → ℕ)) (h : ∀ (p : (ℕ → ℕ → ℕ → ℕ → ℕ → ℕ → ℕ → ℕ → ℕ → ℕ)) (x0 : ℕ) (x1 : ℕ) (x2 : ℕ) (x3 : ℕ) (x4 : ℕ) (x5 : ℕ) (x6 : ℕ) (x7 : ℕ) (x8 : ℕ), (∀ (y0 : ℕ) (y1 : ℕ) (y2 : ℕ) (y3 : ℕ) (y4 : ℕ) (y5 : ℕ) (y6 : ℕ) (y7 : ℕ) (y8 : ℕ), y0 < x0 → g y0 y1 y2 y3 y4 y5 y6 y7 y8 = p y0 y1 y2 y3 y4 y5 y6 y7 y8) → g x0 x1 x2 x3 x4 x5 x6 x7 x8 = F p x0 x1 x2 x3 x4 x5 x6 x7 x8) :
    g = Nopt.fix fun (p : (ℕ → ℕ → ℕ → ℕ → ℕ → ℕ → ℕ → ℕ → ℕ → ℕ)) (x0 : ℕ) (x1 : ℕ) (x2 : ℕ) (x3 : ℕ) (x4 : ℕ) (x5 : ℕ) (x6 : ℕ) (x7 : ℕ) (x8 : ℕ) => F (fun (y0 : ℕ) (y1 : ℕ) (y2 : ℕ) (y3 : ℕ) (y4 : ℕ) (y5 : ℕ) (y6 : ℕ) (y7 : ℕ) (y8 : ℕ) => if y0 < x0 then p y0 y1 y2 y3 y4 y5 y6 y7 y8 else 0) x0 x1 x2 x3 x4 x5 x6 x7 x8 :=
  Nopt.NNNNNNNNNN0.fast _ g fun p x0 x1 x2 x3 x4 x5 x6 x7 x8 e => h _ x0 x1 x2 x3 x4 x5 x6 x7 x8 fun y0 y1 y2 y3 y4 y5 y6 y7 y8 l => by rw [e y0 y1 y2 y3 y4 y5 y6 y7 y8 l]; /-> ⊢ p y0 y1 y2 y3 y4 y5 y6 y7 y8 = if y0 < x0 then p y0 y1 y2 y3 y4 y5 y6 y7 y8 else 0 -/ split_ifs <;> first | rfl | omega | (congr 1 <;> omega)


theorem Nopt.NNNNNNNNNNNN0.unique (F : (ℕ → ℕ → ℕ → ℕ → ℕ → ℕ → ℕ → ℕ → ℕ → ℕ → ℕ → ℕ) → (ℕ → ℕ → ℕ → ℕ → ℕ → ℕ → ℕ → ℕ → ℕ → ℕ → ℕ → ℕ)) (g : (ℕ → ℕ → ℕ → ℕ → ℕ → ℕ → ℕ → ℕ → ℕ → ℕ → ℕ → ℕ)) (h : ∀ (p : (ℕ → ℕ → ℕ → ℕ → ℕ → ℕ → ℕ → ℕ → ℕ → ℕ → ℕ → ℕ)) (x0 : ℕ) (x1 : ℕ) (x2 : ℕ) (x3 : ℕ) (x4 : ℕ) (x5 : ℕ) (x6 : ℕ) (x7 : ℕ) (x8 : ℕ) (x9 : ℕ) (x10 : ℕ), (∀ (y0 : ℕ) (y1 : ℕ) (y2 : ℕ) (y3 : ℕ) (y4 : ℕ) (y5 : ℕ) (y6 : ℕ) (y7 : ℕ) (y8 : ℕ) (y9 : ℕ) (y10 : ℕ), y0 < x0 → g y0 y1 y2 y3 y4 y5 y6 y7 y8 y9 y10 = p y0 y1 y2 y3 y4 y5 y6 y7 y8 y9 y10) → g x0 x1 x2 x3 x4 x5 x6 x7 x8 x9 x10 = F p x0 x1 x2 x3 x4 x5 x6 x7 x8 x9 x10) (p) (e : p = F p) (x0 : ℕ) (x1 : ℕ) (x2 : ℕ) (x3 : ℕ) (x4 : ℕ) (x5 : ℕ) (x6 : ℕ) (x7 : ℕ) (x8 : ℕ) (x9 : ℕ) (x10 : ℕ) : g x0 x1 x2 x3 x4 x5 x6 x7 x8 x9 x10 = p x0 x1 x2 x3 x4 x5 x6 x7 x8 x9 x10 :=
  (h p x0 x1 x2 x3 x4 x5 x6 x7 x8 x9 x10 fun y0 y1 y2 y3 y4 y5 y6 y7 y8 y9 y10 _ => Nopt.NNNNNNNNNNNN0.unique F g h p e y0 y1 y2 y3 y4 y5 y6 y7 y8 y9 y10).trans (by rw [← e])
termination_by (x0)
decreasing_by (try simp only [Prod.lex_def]); omega
theorem Nopt.NNNNNNNNNNNN0.fast (F : (ℕ → ℕ → ℕ → ℕ → ℕ → ℕ → ℕ → ℕ → ℕ → ℕ → ℕ → ℕ) → (ℕ → ℕ → ℕ → ℕ → ℕ → ℕ → ℕ → ℕ → ℕ → ℕ → ℕ → ℕ)) (g : (ℕ → ℕ → ℕ → ℕ → ℕ → ℕ → ℕ → ℕ → ℕ → ℕ → ℕ → ℕ)) (h : ∀ (p : (ℕ → ℕ → ℕ → ℕ → ℕ → ℕ → ℕ → ℕ → ℕ → ℕ → ℕ → ℕ)) (x0 : ℕ) (x1 : ℕ) (x2 : ℕ) (x3 : ℕ) (x4 : ℕ) (x5 : ℕ) (x6 : ℕ) (x7 : ℕ) (x8 : ℕ) (x9 : ℕ) (x10 : ℕ), (∀ (y0 : ℕ) (y1 : ℕ) (y2 : ℕ) (y3 : ℕ) (y4 : ℕ) (y5 : ℕ) (y6 : ℕ) (y7 : ℕ) (y8 : ℕ) (y9 : ℕ) (y10 : ℕ), y0 < x0 → g y0 y1 y2 y3 y4 y5 y6 y7 y8 y9 y10 = p y0 y1 y2 y3 y4 y5 y6 y7 y8 y9 y10) → g x0 x1 x2 x3 x4 x5 x6 x7 x8 x9 x10 = F p x0 x1 x2 x3 x4 x5 x6 x7 x8 x9 x10) : g = Nopt.fix F := …  -- left out, as it's much like another proof
theorem Nopt.NNNNNNNNNNNN0.clean (F : (ℕ → ℕ → ℕ → ℕ → ℕ → ℕ → ℕ → ℕ → ℕ → ℕ → ℕ → ℕ) → (ℕ → ℕ → ℕ → ℕ → ℕ → ℕ → ℕ → ℕ → ℕ → ℕ → ℕ → ℕ)) (g : (ℕ → ℕ → ℕ → ℕ → ℕ → ℕ → ℕ → ℕ → ℕ → ℕ → ℕ → ℕ)) (h : ∀ (p : (ℕ → ℕ → ℕ → ℕ → ℕ → ℕ → ℕ → ℕ → ℕ → ℕ → ℕ → ℕ)) (x0 : ℕ) (x1 : ℕ) (x2 : ℕ) (x3 : ℕ) (x4 : ℕ) (x5 : ℕ) (x6 : ℕ) (x7 : ℕ) (x8 : ℕ) (x9 : ℕ) (x10 : ℕ), (∀ (y0 : ℕ) (y1 : ℕ) (y2 : ℕ) (y3 : ℕ) (y4 : ℕ) (y5 : ℕ) (y6 : ℕ) (y7 : ℕ) (y8 : ℕ) (y9 : ℕ) (y10 : ℕ), y0 < x0 → g y0 y1 y2 y3 y4 y5 y6 y7 y8 y9 y10 = p y0 y1 y2 y3 y4 y5 y6 y7 y8 y9 y10) → g x0 x1 x2 x3 x4 x5 x6 x7 x8 x9 x10 = F p x0 x1 x2 x3 x4 x5 x6 x7 x8 x9 x10) :
    g = Nopt.fix fun (p : (ℕ → ℕ → ℕ → ℕ → ℕ → ℕ → ℕ → ℕ → ℕ → ℕ → ℕ → ℕ)) (x0 : ℕ) (x1 : ℕ) (x2 : ℕ) (x3 : ℕ) (x4 : ℕ) (x5 : ℕ) (x6 : ℕ) (x7 : ℕ) (x8 : ℕ) (x9 : ℕ) (x10 : ℕ) => F (fun (y0 : ℕ) (y1 : ℕ) (y2 : ℕ) (y3 : ℕ) (y4 : ℕ) (y5 : ℕ) (y6 : ℕ) (y7 : ℕ) (y8 : ℕ) (y9 : ℕ) (y10 : ℕ) => if y0 < x0 then p y0 y1 y2 y3 y4 y5 y6 y7 y8 y9 y10 else 0) x0 x1 x2 x3 x4 x5 x6 x7 x8 x9 x10 := …  -- left out, as it's much like another proof


theorem Nopt.NNNNNNNN0.unique (F : (ℕ → ℕ → ℕ → ℕ → ℕ → ℕ → ℕ → ℕ) → (ℕ → ℕ → ℕ → ℕ → ℕ → ℕ → ℕ → ℕ)) (g : (ℕ → ℕ → ℕ → ℕ → ℕ → ℕ → ℕ → ℕ)) (h : ∀ (p : (ℕ → ℕ → ℕ → ℕ → ℕ → ℕ → ℕ → ℕ)) (x0 : ℕ) (x1 : ℕ) (x2 : ℕ) (x3 : ℕ) (x4 : ℕ) (x5 : ℕ) (x6 : ℕ), (∀ (y0 : ℕ) (y1 : ℕ) (y2 : ℕ) (y3 : ℕ) (y4 : ℕ) (y5 : ℕ) (y6 : ℕ), y0 < x0 → g y0 y1 y2 y3 y4 y5 y6 = p y0 y1 y2 y3 y4 y5 y6) → g x0 x1 x2 x3 x4 x5 x6 = F p x0 x1 x2 x3 x4 x5 x6) (p) (e : p = F p) (x0 : ℕ) (x1 : ℕ) (x2 : ℕ) (x3 : ℕ) (x4 : ℕ) (x5 : ℕ) (x6 : ℕ) : g x0 x1 x2 x3 x4 x5 x6 = p x0 x1 x2 x3 x4 x5 x6 :=
  (h p x0 x1 x2 x3 x4 x5 x6 fun y0 y1 y2 y3 y4 y5 y6 _ => Nopt.NNNNNNNN0.unique F g h p e y0 y1 y2 y3 y4 y5 y6).trans (by rw [← e])
termination_by (x0)
decreasing_by (try simp only [Prod.lex_def]); omega
theorem Nopt.NNNNNNNN0.fast (F : (ℕ → ℕ → ℕ → ℕ → ℕ → ℕ → ℕ → ℕ) → (ℕ → ℕ → ℕ → ℕ → ℕ → ℕ → ℕ → ℕ)) (g : (ℕ → ℕ → ℕ → ℕ → ℕ → ℕ → ℕ → ℕ)) (h : ∀ (p : (ℕ → ℕ → ℕ → ℕ → ℕ → ℕ → ℕ → ℕ)) (x0 : ℕ) (x1 : ℕ) (x2 : ℕ) (x3 : ℕ) (x4 : ℕ) (x5 : ℕ) (x6 : ℕ), (∀ (y0 : ℕ) (y1 : ℕ) (y2 : ℕ) (y3 : ℕ) (y4 : ℕ) (y5 : ℕ) (y6 : ℕ), y0 < x0 → g y0 y1 y2 y3 y4 y5 y6 = p y0 y1 y2 y3 y4 y5 y6) → g x0 x1 x2 x3 x4 x5 x6 = F p x0 x1 x2 x3 x4 x5 x6) : g = Nopt.fix F := …  -- left out, as it's much like another proof
theorem Nopt.NNNNNNNN0.clean (F : (ℕ → ℕ → ℕ → ℕ → ℕ → ℕ → ℕ → ℕ) → (ℕ → ℕ → ℕ → ℕ → ℕ → ℕ → ℕ → ℕ)) (g : (ℕ → ℕ → ℕ → ℕ → ℕ → ℕ → ℕ → ℕ)) (h : ∀ (p : (ℕ → ℕ → ℕ → ℕ → ℕ → ℕ → ℕ → ℕ)) (x0 : ℕ) (x1 : ℕ) (x2 : ℕ) (x3 : ℕ) (x4 : ℕ) (x5 : ℕ) (x6 : ℕ), (∀ (y0 : ℕ) (y1 : ℕ) (y2 : ℕ) (y3 : ℕ) (y4 : ℕ) (y5 : ℕ) (y6 : ℕ), y0 < x0 → g y0 y1 y2 y3 y4 y5 y6 = p y0 y1 y2 y3 y4 y5 y6) → g x0 x1 x2 x3 x4 x5 x6 = F p x0 x1 x2 x3 x4 x5 x6) :
    g = Nopt.fix fun (p : (ℕ → ℕ → ℕ → ℕ → ℕ → ℕ → ℕ → ℕ)) (x0 : ℕ) (x1 : ℕ) (x2 : ℕ) (x3 : ℕ) (x4 : ℕ) (x5 : ℕ) (x6 : ℕ) => F (fun (y0 : ℕ) (y1 : ℕ) (y2 : ℕ) (y3 : ℕ) (y4 : ℕ) (y5 : ℕ) (y6 : ℕ) => if y0 < x0 then p y0 y1 y2 y3 y4 y5 y6 else 0) x0 x1 x2 x3 x4 x5 x6 :=
  Nopt.NNNNNNNN0.fast _ g fun p x0 x1 x2 x3 x4 x5 x6 e => h _ x0 x1 x2 x3 x4 x5 x6 fun y0 y1 y2 y3 y4 y5 y6 l => by rw [e y0 y1 y2 y3 y4 y5 y6 l]; /-> ⊢ p y0 y1 y2 y3 y4 y5 y6 = if y0 < x0 then p y0 y1 y2 y3 y4 y5 y6 else 0 -/ split_ifs <;> first | rfl | omega | (congr 1 <;> omega)


theorem Nopt.NNNNNNN0.unique (F : (ℕ → ℕ → ℕ → ℕ → ℕ → ℕ → ℕ) → (ℕ → ℕ → ℕ → ℕ → ℕ → ℕ → ℕ)) (g : (ℕ → ℕ → ℕ → ℕ → ℕ → ℕ → ℕ)) (h : ∀ (p : (ℕ → ℕ → ℕ → ℕ → ℕ → ℕ → ℕ)) (x0 : ℕ) (x1 : ℕ) (x2 : ℕ) (x3 : ℕ) (x4 : ℕ) (x5 : ℕ), (∀ (y0 : ℕ) (y1 : ℕ) (y2 : ℕ) (y3 : ℕ) (y4 : ℕ) (y5 : ℕ), y0 < x0 → g y0 y1 y2 y3 y4 y5 = p y0 y1 y2 y3 y4 y5) → g x0 x1 x2 x3 x4 x5 = F p x0 x1 x2 x3 x4 x5) (p) (e : p = F p) (x0 : ℕ) (x1 : ℕ) (x2 : ℕ) (x3 : ℕ) (x4 : ℕ) (x5 : ℕ) : g x0 x1 x2 x3 x4 x5 = p x0 x1 x2 x3 x4 x5 :=
  (h p x0 x1 x2 x3 x4 x5 fun y0 y1 y2 y3 y4 y5 _ => Nopt.NNNNNNN0.unique F g h p e y0 y1 y2 y3 y4 y5).trans (by rw [← e])
termination_by (x0)
decreasing_by (try simp only [Prod.lex_def]); omega
theorem Nopt.NNNNNNN0.fast (F : (ℕ → ℕ → ℕ → ℕ → ℕ → ℕ → ℕ) → (ℕ → ℕ → ℕ → ℕ → ℕ → ℕ → ℕ)) (g : (ℕ → ℕ → ℕ → ℕ → ℕ → ℕ → ℕ)) (h : ∀ (p : (ℕ → ℕ → ℕ → ℕ → ℕ → ℕ → ℕ)) (x0 : ℕ) (x1 : ℕ) (x2 : ℕ) (x3 : ℕ) (x4 : ℕ) (x5 : ℕ), (∀ (y0 : ℕ) (y1 : ℕ) (y2 : ℕ) (y3 : ℕ) (y4 : ℕ) (y5 : ℕ), y0 < x0 → g y0 y1 y2 y3 y4 y5 = p y0 y1 y2 y3 y4 y5) → g x0 x1 x2 x3 x4 x5 = F p x0 x1 x2 x3 x4 x5) : g = Nopt.fix F :=
  Nopt.fix_of (by funext x0 x1 x2 x3 x4 x5; exact h g x0 x1 x2 x3 x4 x5 fun y0 y1 y2 y3 y4 y5 _ => rfl) fun p e => by funext x0 x1 x2 x3 x4 x5; /-> x0 x1 x2 x3 x4 x5 : ℕ  ⊢ g x0 x1 x2 x3 x4 x5 = p x0 x1 x2 x3 x4 x5 -/ exact Nopt.NNNNNNN0.unique F g h p e x0 x1 x2 x3 x4 x5
theorem Nopt.NNNNNNN0.clean (F : (ℕ → ℕ → ℕ → ℕ → ℕ → ℕ → ℕ) → (ℕ → ℕ → ℕ → ℕ → ℕ → ℕ → ℕ)) (g : (ℕ → ℕ → ℕ → ℕ → ℕ → ℕ → ℕ)) (h : ∀ (p : (ℕ → ℕ → ℕ → ℕ → ℕ → ℕ → ℕ)) (x0 : ℕ) (x1 : ℕ) (x2 : ℕ) (x3 : ℕ) (x4 : ℕ) (x5 : ℕ), (∀ (y0 : ℕ) (y1 : ℕ) (y2 : ℕ) (y3 : ℕ) (y4 : ℕ) (y5 : ℕ), y0 < x0 → g y0 y1 y2 y3 y4 y5 = p y0 y1 y2 y3 y4 y5) → g x0 x1 x2 x3 x4 x5 = F p x0 x1 x2 x3 x4 x5) :
    g = Nopt.fix fun (p : (ℕ → ℕ → ℕ → ℕ → ℕ → ℕ → ℕ)) (x0 : ℕ) (x1 : ℕ) (x2 : ℕ) (x3 : ℕ) (x4 : ℕ) (x5 : ℕ) => F (fun (y0 : ℕ) (y1 : ℕ) (y2 : ℕ) (y3 : ℕ) (y4 : ℕ) (y5 : ℕ) => if y0 < x0 then p y0 y1 y2 y3 y4 y5 else 0) x0 x1 x2 x3 x4 x5 :=
  Nopt.NNNNNNN0.fast _ g fun p x0 x1 x2 x3 x4 x5 e => h _ x0 x1 x2 x3 x4 x5 fun y0 y1 y2 y3 y4 y5 l => by rw [e y0 y1 y2 y3 y4 y5 l]; /-> ⊢ p y0 y1 y2 y3 y4 y5 = if y0 < x0 then p y0 y1 y2 y3 y4 y5 else 0 -/ split_ifs <;> first | rfl | omega | (congr 1 <;> omega)

theorem Nopt.Link.Numerics.oadd (z a b) : Numerics.oadd z z a b = Nopt.add a b := by
  rw [_root_.Numerics.oadd, Nopt.add, Nat.add_eq, Nat.mod_one]; /-> ⊢ (if b < 18446744073709551615 - a then 18446744073709551615 - (18446744073709551615 - a - b) else a + b - 0) = a + b -/ split <;> omega
theorem Nopt.Link.Numerics.oplus (z a b) : Numerics.oplus z z z z z z a b = Nopt.add a b := rfl
theorem Nopt.Link.Numerics.osub (z a b) : Numerics.osub z a b = Nopt.sub a b := by
  rw [_root_.Numerics.osub, Nopt.sub, Nat.sub_eq]; /-> ⊢ (if a < b then 0 else a - b) = a - b -/ split <;> omega
theorem Nopt.Link.Numerics.omul0 (z a b : ℕ) : Eq (Numerics.omul0 z z z z z z z z z z z z z z a b) (Nopt.mul a b) := Nopt.capped a b 2047 65535 134150145 rfl

-- Left out here: 116 repetitive declarations (omul1, omul2, omul3, …, omul116).
theorem Nopt.join {a x b m n : ℕ} (h : a = x ∧ a ≤ m) (hb : m + b ≤ n) (hn : n ≤ 18446744073709551615) : Numerics.ojoin a b = b + x ∧ Numerics.ojoin a b ≤ n := by rw [Numerics.ojoin]; /-> ⊢ 18446744073709551615 - (18446744073709551615 - a - b) = b + x ∧ 18446744073709551615 - (18446744073709551615 - a - b) ≤ n -/ omega
nopt_link 0 : Eq Numerics.o_prior (fun x0 : ℕ => Numerics.«prior» x0)
nopt_link 0 : Eq Numerics.o_decay (fun x0 : ℕ => Numerics.«decay» x0)
theorem Nopt.Link.Numerics.o_centre : Numerics.o_centre = Numerics.«centre» := by
  delta Numerics.«centre»; /-> ⊢ _root_.Numerics.o_centre = ↑Sealed.centre -/ exact Nopt.Sealed.«centre».2
theorem Nopt.Link.Numerics.o_act : Numerics.o_act = Numerics.«act» := by
  delta Numerics.«act»; exact Nopt.Sealed.«act».2
theorem Nopt.Link.Numerics.o_link : Numerics.o_link = Numerics.«link» := by
  delta Numerics.«link»; exact Nopt.Sealed.«link».2
theorem Nopt.Link.Numerics.o_word : Numerics.o_word = Numerics.«word» := by
  delta Numerics.«word»; exact Nopt.Sealed.«word».2
nopt_link 0 : Eq Numerics.o_keep (fun x0 : ℕ => fun x1 : ℕ => Numerics.«keep» x0 x1)
nopt_link 0 : Eq Numerics.o_cS (fun x0 : ℕ => fun x1 : ℕ => Numerics.«cS» x0 x1)
nopt_link 0 : Eq Numerics.o_cX (fun x0 : ℕ => fun x1 : ℕ => Numerics.«cX» x0 x1)
nopt_link 0 : Eq Numerics.o_peak (fun x0 : ℕ => Numerics.«peak» x0)
nopt_link 0 : Eq Numerics.o_cV (fun x0 : ℕ => Numerics.«cV» x0)
nopt_link 0 : Eq Numerics.o_cK (fun x0 : ℕ => fun x1 : ℕ => Numerics.«cK» x0 x1)
nopt_link 0 : Eq Numerics.o_oV (fun x0 : ℕ => fun x1 : ℕ => Numerics.«oV» x0 x1)
nopt_link 0 : Eq Numerics.o_oS (fun x0 : ℕ => fun x1 : ℕ => fun x2 : ℕ => Numerics.«oS» x0 x1 x2)
nopt_link 0 : Eq Numerics.o_oK (fun x0 : ℕ => fun x1 : ℕ => fun x2 : ℕ => Numerics.«oK» x0 x1 x2)
nopt_link 0 : Eq Numerics.o_share (fun x0 : ℕ => fun x1 : ℕ => fun x2 : ℕ => Numerics.«share» x0 x1 x2)
nopt_link 0 : Eq Numerics.o_backs (fun x0 : ℕ => fun x1 : ℕ => fun x2 : ℕ => fun x3 : ℕ => fun x4 : ℝ => fun x5 : ℝ => Numerics.«backs» x0 x1 x2 x3 x4 x5)
theorem Nopt.Link.Numerics.o_select : Numerics.o_select = Numerics.«select» := by
  delta Numerics.«select»; /-> ⊢ _root_.Numerics.o_select = ↑Sealed.select -/ exact Nopt.Sealed.«select».2

-- Left out here: 8 repetitive declarations (o_look, o_pick, o_aim, …, Key).
namespace Prob
open MeasureTheory ProbabilityTheory Chance Finset

/-- `f` takes finitely many values and looks only at the coordinates in `S`. -/
structure Reads {α : Type*} (S : Set Key) (f : Draw → α) : Prop where
  finite : (Set.range f).Finite
  fiber : ∀ a, MeasurableSet[cylinderEvents S] {d | f d = a}

namespace Reads
variable {α β : Type*} {S T : Set Key} {f : Draw → α}

theorem const (a : α) : Reads S (fun _ => a) :=
  ⟨Set.finite_range_const, fun _ => MeasurableSet.const _⟩

theorem mono (h : Reads S f) (hS : S ⊆ T) : Reads T f :=
  ⟨h.finite, fun a => cylinderEvents_mono hS _ (h.fiber a)⟩

theorem univ (h : Reads S f) : Reads Set.univ f := h.mono (Set.subset_univ _)

theorem bind {g : α → Draw → β} (hf : Reads S f) (hg : ∀ a, Reads S (g a)) :
    Reads S (fun d => g (f d) d) := by
  refine ⟨(hf.finite.biUnion fun a _ => (hg a).finite).subset ?_, fun b => ?_⟩
  --> ⊢ (Set.range fun d => g (f d) d) ⊆ ⋃ i ∈ Set.range f, Set.range (g i)
  · rintro _ ⟨d, rfl⟩
    --> d : Draw  ⊢ (fun d => g (f d) d) d ∈ ⋃ i ∈ Set.range f, Set.range (g i)
    exact Set.mem_biUnion ⟨d, rfl⟩ ⟨d, rfl⟩
  --> b : β  ⊢ MeasurableSet {d | g (f d) d = b}
  · have e : {d | g (f d) d = b} = ⋃ a ∈ Set.range f, {d | f d = a} ∩ {d | g a d = b} := by
      ext d
      --> d : Draw  ⊢ d ∈ {d | g (f d) d = b} ↔ d ∈ ⋃ a ∈ Set.range f, {d | f d = a} ∩ {d | g a d = b}
      constructor
      --> ⊢ d ∈ {d | g (f d) d = b} → d ∈ ⋃ a ∈ Set.range f, {d | f d = a} ∩ {d | g a d = b}
      · exact fun h => Set.mem_biUnion ⟨d, rfl⟩ ⟨rfl, h⟩
      --> ⊢ d ∈ ⋃ a ∈ Set.range f, {d | f d = a} ∩ {d | g a d = b} → d ∈ {d | g (f d) d = b}
      · intro h
        --> h : d ∈ ⋃ a ∈ Set.range f, {d | f d = a} ∩ {d | g a d = b}
        obtain ⟨a, -, h1, h2⟩ := Set.mem_iUnion₂.1 h
        --> a : α;  h1 : d ∈ {d | f d = a};  h2 : d ∈ {d | g a d = b}
        exact (congrArg (g · d) h1).trans h2
    rw [e]
    --> ⊢ MeasurableSet (⋃ a ∈ Set.range f, {d | f d = a} ∩ {d | g a d = b})
    exact MeasurableSet.biUnion hf.finite.countable fun a _ => (hf.fiber a).inter ((hg a).fiber b)

theorem comp (hf : Reads S f) (g : α → β) : Reads S (fun d => g (f d)) :=
  hf.bind (g := fun a _ => g a) fun _ => const _

theorem comp₂ {γ : Type*} {g : Draw → β} (hf : Reads S f) (hg : Reads S g) (F : α → β → γ) :
    Reads S (fun d => F (f d) (g d)) :=
  hf.bind (g := fun a d => F a (g d)) fun a => hg.comp (F a)

theorem pi {ι : Type*} [Finite ι] {f : ι → Draw → α} (h : ∀ i, Reads S (f i)) :
    Reads S (fun d i => f i d) := by
  refine ⟨(Set.Finite.pi fun i => (h i).finite).subset ?_, fun a => ?_⟩
  --> ⊢ (Set.range fun d i => f i d) ⊆ Set.univ.pi fun i => Set.range (f i)
  · rintro _ ⟨d, rfl⟩ i -
    --> d : Draw;  i : ι  ⊢ (fun d i => f i d) d i ∈ (fun i => Set.range (f i)) i
    exact ⟨d, rfl⟩
  --> a : ι → α  ⊢ MeasurableSet {d | (fun i => f i d) = a}
  · have e : {d | (fun i => f i d) = a} = ⋂ i, {d | f i d = a i} := by
      ext d
      --> d : Draw  ⊢ d ∈ {d | (fun i => f i d) = a} ↔ d ∈ ⋂ i, {d | f i d = a i}
      simp [funext_iff]
    rw [e]
    --> ⊢ MeasurableSet (⋂ i, {d | f i d = a i})
    exact MeasurableSet.iInter fun i => (h i).fiber _

theorem randint {j : ℕ} (n : ℕ) (h : ([], j) ∈ S) : Reads S (fun d => Chance.randint d j n) := by
  refine ⟨(Set.finite_Iic n).subset ?_, fun a => ?_⟩
  --> ⊢ (Set.range fun d => Chance.randint d j n) ⊆ Set.Iic n
  · rintro _ ⟨d, rfl⟩
    --> d : Draw  ⊢ (fun d => Chance.randint d j n) d ∈ Set.Iic n
    rcases n.eq_zero_or_pos with rfl | hn
    --> ⊢ (fun d => Chance.randint d j 0) d ∈ Set.Iic 0
    · simp [Chance.randint]
    --> hn : n > 0
    · exact (randint_lt d j hn).le
  --> a : ℕ  ⊢ MeasurableSet {d | Chance.randint d j n = a}
  · have m : Measurable fun u : unitInterval => ⌊(n : ℝ) * u⌋₊ % n :=
      (measurable_from_nat (f := … (left out)
    exact (m.comp (measurable_cylinderEvent_apply (X := fun _ : Key => unitInterval) h))
      (measurableSet_singleton a)

theorem part (hf : Reads T f) (i : ℕ) (h : ∀ k ∈ T, (i :: k.1, k.2) ∈ S) :
    Reads S (fun d => f (Chance.part d i)) := by
  refine ⟨hf.finite.subset (Set.range_comp_subset_range _ f), fun a => ?_⟩
  --> a : α  ⊢ MeasurableSet {d | f (Chance.part d i) = a}
  have m : @Measurable Draw Draw (cylinderEvents S) (cylinderEvents T) (Chance.part · i) :=
    measurable_cylinderEvents_iff.2 fun k hk => measurable_cylinderEvent_apply (h k hk)
  exact m (hf.fiber a)

theorem measurable [MeasurableSpace α] (hf : Reads S f) : Measurable[cylinderEvents S] f :=
  @SimpleFunc.measurable _ _ (cylinderEvents S) _ (@SimpleFunc.mk _ (cylinderEvents S) _ f hf.fiber hf.finite)

theorem integrable {f : Draw → ℝ} (hf : Reads S f) : Integrable f law :=
  SimpleFunc.integrable_of_isFiniteMeasure ⟨f, fun a => cylinderEvents_le_pi _ (hf.fiber a), hf.finite⟩

theorem integral_mul {f g : Draw → ℝ} (hf : Reads S f) (hg : Reads T g) (h : Disjoint S T) :
    ∫ d, f d * g d ∂law = (∫ d, f d ∂law) * ∫ d, g d ∂law := by
  have h0 : iIndepFun (fun (k : Key) (d : Draw) => d k) law :=
    iIndepFun_infinitePi (X := … (left out)
  have h1 : Indep (cylinderEvents S) (cylinderEvents T) law :=
    indep_iSup_of_disjoint (fun k => (measurable_pi_apply k).comap_le) h0.iIndep h
  have h2 : IndepFun f g law :=
    indep_of_indep_of_le_right (indep_of_indep_of_le_left h1 hf.measurable.comap_le) hg.measurable.comap_le
  exact h2.integral_fun_mul_eq_mul_integral hf.integrable.1 hg.integrable.1

/-- The tower rule: average first over the coordinates that `f` doesn't read. -/
theorem integral_bind {g : α → Draw → ℝ} (hf : Reads S f) (hg : ∀ a, Reads T (g a)) (h : Disjoint S T) :
    ∫ d, g (f d) d ∂law = ∫ d, ∫ e, g (f d) e ∂law ∂law := by
  classical
  have key (G : α → Draw → ℝ) (hG : ∀ a, Reads T (G a)) : ∫ d, G (f d) d ∂law =
      ∑ a ∈ hf.finite.toFinset, (∫ d, (if f d = a then 1 else 0 : ℝ) ∂law) * ∫ e, G a e ∂law := by
    have r (a : α) := hf.comp fun b => (if b = a then 1 else 0 : ℝ)
    --> r : ∀ (a : α), Reads S fun d => if f d = a then 1 else 0
    simp only [← (r _).integral_mul (hG _) h]
    --> ⊢ ∫ (d : Draw), G (f d) d ∂law = ∑ x ∈ ⋯.toFinset, ∫ (d : Draw), (if f d = x then 1 else 0) * G x d ∂law
    rw [← integral_finsetSum _ fun a _ => ((r a).univ.comp₂ (hG a).univ (· * ·)).integrable]
    --> ⊢ ∫ (d : Draw), G (f d) d ∂law = ∫ (a : Draw), ∑ i ∈ ⋯.toFinset, (if f a = i then 1 else 0) * G i a ∂law
    simp
  rw [key g hg, key (fun a _ => ∫ e, g a e ∂law) fun _ => const _]
  --> ⊢ ∑ a ∈ ⋯.toFinset, (∫ (d : Draw), if f d = a then 1 else 0 ∂law) * ∫ (e : Draw), g a e ∂law = ∑ a ∈ ⋯.toFinset, (∫ (d : Draw), if f d = a then 1 else 0 ∂law) * ∫ (e : Draw), ∫ (e : Draw), g a e ∂law ∂law
  simp

end Reads

/-! ### One random number -/

theorem integral_randint (φ : ℕ → ℝ) (j : ℕ) {n : ℕ} (hn : 0 < n) :
    ∫ d, φ (randint d j n) ∂law = (∑ r ∈ range n, φ r) / n := by
  have m (r : ℕ) : MeasurableSet {d | randint d j n = r} := measurable_randint j n (measurableSet_singleton r)
  have e (d : Draw) : φ (randint d j n) = ∑ r ∈ range n, {d | randint d j n = r}.indicator (fun _ => φ r) d := by
    simp [Set.indicator_apply, randint_lt d j hn]
  --> e : ∀ (d : Draw), φ (randint d j n) = ∑ r ∈ range n, {d | randint d j n = r}.indicator (fun x => φ r) d
  simp only [e]
  --> ⊢ ∫ (d : Draw), ∑ r ∈ range n, {d | randint d j n = r}.indicator (fun x => φ r) d ∂law = (∑ r ∈ range n, φ r) / ↑n
  rw [integral_finsetSum _ fun r _ => (integrable_const _).indicator (m r), sum_div]
  --> ⊢ ∑ i ∈ range n, ∫ (a : Draw), {d | randint d j n = i}.indicator (fun x => φ i) a ∂law = ∑ i ∈ range n, φ i / ↑n
  refine sum_congr rfl fun r hr => ?_
  --> r : ℕ;  hr : r ∈ range n
  --> ⊢ ∫ (a : Draw), {d | randint d j n = r}.indicator (fun x => φ r) a ∂law = φ r / ↑n
  rw [integral_indicator_const _ (m r), law_randint j (mem_range.1 hr), smul_eq_mul]
  --> ⊢ 1 / ↑n * φ r = φ r / ↑n
  ring

/-- A coin that comes up with probability `k / n`. -/
theorem integral_coin (a b : ℝ) (j : ℕ) {n k : ℕ} (hn : 0 < n) (hk : k ≤ n) :
    ∫ d, (if randint d j n < k then a else b) ∂law = k / n * a + (1 - k / n) * b := by
  rw [integral_randint (fun r => if r < k then a else b) j hn]
  --> ⊢ (∑ r ∈ range n, if r < k then a else b) / ↑n = ↑k / ↑n * a + (1 - ↑k / ↑n) * b
  obtain ⟨m, rfl⟩ := Nat.exists_eq_add_of_le hk
  --> m : ℕ;  hn : 0 < k + m;  hk : k ≤ k + m
  --> ⊢ (∑ r ∈ range (k + m), if r < k then a else b) / ↑(k + m) = ↑k / ↑(k + m) * a + (1 - ↑k / ↑(k + m)) * b
  have h : ((k + m : ℕ) : ℝ) ≠ 0 := by positivity
  rw [sum_range_add, sum_ite_of_true fun r hr => mem_range.1 hr, sum_ite_of_false (by simp)]
  --> ⊢ (∑ x ∈ range k, a + ∑ x ∈ range m, b) / ↑(k + m) = ↑k / ↑(k + m) * a + (1 - ↑k / ↑(k + m)) * b
  field_simp
  --> ⊢ ∑ x ∈ range k, a + ∑ x ∈ range m, b = ↑k * a + (↑(k + m) - ↑k) * b
  simp

theorem integral_part {S : Set Key} {f : Draw → ℝ} (hf : Reads S f) (i : ℕ) :
    ∫ d, f (part d i) ∂law = ∫ d, f d ∂law := by
  … (left out)
    … (left out)

/-! ### Upper bounds on expectations -/

/-- `f` has outer expectation at most `c`. -/
def ExpLE (f : Draw → ℝ) (c : ℝ) : Prop :=
  ∃ g : Draw → ℝ, Reads Set.univ g ∧ (∀ d, f d ≤ g d) ∧ ∫ d, g d ∂law ≤ c

theorem Reads.expLE {S : Set Key} {f : Draw → ℝ} {c : ℝ} (hf : Reads S f) (h : ∫ d, f d ∂law ≤ c) :
    ExpLE f c := ⟨f, hf.univ, fun _ => le_rfl, h⟩

/-- The coordinates that `part · i` reads. -/
theorem Reads.part_head {α : Type*} {S : Set Key} {f : Draw → α} (hf : Reads S f) (i : ℕ) :
    Reads {k | k.1.headD 0 = i} (fun d => f (Chance.part d i)) := hf.part i fun _ _ => rfl

namespace ExpLE
variable {f g : Draw → ℝ} {a b : ℝ}

theorem mono (h : ExpLE f a) (hg : ∀ d, g d ≤ f d) (hb : a ≤ b) : ExpLE g b :=
  let ⟨F, r, l, e⟩ := h
  ⟨F, r, fun d => (hg d).trans (l d), e.trans hb⟩

theorem const (a : ℝ) : ExpLE (fun _ => a) a := (Reads.const (S := ∅) a).expLE (by simp)

theorem add (hf : ExpLE f a) (hg : ExpLE g b) : ExpLE (fun d => f d + g d) (a + b) := by
  obtain ⟨F, r, l, e⟩ := hf
  --> F : Draw → ℝ;  r : Reads Set.univ F;  l : ∀ (d : Draw), f d ≤ F d;  e : ∫ (d : Draw), F d ∂law ≤ a
  obtain ⟨G, r', l', e'⟩ := hg
  --> G : Draw → ℝ;  r' : Reads Set.univ G;  l' : ∀ (d : Draw), g d ≤ G d;  e' : ∫ (d : Draw), G d ∂law ≤ b
  refine ⟨_, r.comp₂ r' (· + ·), fun d => add_le_add (l d) (l' d), ?_⟩
  --> ⊢ ∫ (d : Draw), F d + G d ∂law ≤ a + b
  rw [integral_add r.integrable r'.integrable]
  --> ⊢ ∫ (a : Draw), F a ∂law + ∫ (a : Draw), G a ∂law ≤ a + b
  exact add_le_add e e'

theorem const_mul (hf : ExpLE f a) (hb : 0 ≤ b) : ExpLE (fun d => b * f d) (b * a) := by
  obtain ⟨F, r, l, e⟩ := hf
  --> F : Draw → ℝ;  r : Reads Set.univ F;  l : ∀ (d : Draw), f d ≤ F d;  e : ∫ (d : Draw), F d ∂law ≤ a
  refine ⟨_, r.comp (b * ·), fun d => mul_le_mul_of_nonneg_left (l d) hb, ?_⟩
  --> ⊢ ∫ (d : Draw), b * F d ∂law ≤ b * a
  rw [integral_const_mul]
  --> ⊢ b * ∫ (a : Draw), F a ∂law ≤ b * a
  gcongr

theorem div_const (hf : ExpLE f a) (hb : 0 ≤ b) : ExpLE (fun d => f d / b) (a / b) := by
  simpa only [div_eq_inv_mul] using hf.const_mul (inv_nonneg.2 hb)

theorem sum {ι : Type*} (s : Finset ι) {f : ι → Draw → ℝ} {c : ι → ℝ} (h : ∀ i ∈ s, ExpLE (f i) (c i)) :
    ExpLE (fun d => ∑ i ∈ s, f i d) (∑ i ∈ s, c i) := by
  induction s using Finset.cons_induction with
  --> h : ∀ i ∈ ∅, ExpLE (f i) (c i)  ⊢ ExpLE (fun d => ∑ i ∈ ∅, f i d) (∑ i ∈ ∅, c i)
  | empty => exact const 0
  | cons i s hi ih =>
    --> i : ι;  hi : i ∉ s
    --> ih : (∀ i ∈ s, ExpLE (f i) (c i)) → ExpLE (fun d => ∑ i ∈ s, f i d) (∑ i ∈ s, c i)
    --> h : ∀ i_1 ∈ cons i s hi, ExpLE (f i_1) (c i_1)
    --> ⊢ ExpLE (fun d => ∑ i ∈ cons i s hi, f i d) (∑ i ∈ cons i s hi, c i)
    simp only [sum_cons]
    --> ⊢ ExpLE (fun d => f i d + ∑ i ∈ s, f i d) (c i + ∑ i ∈ s, c i)
    exact (h i (by simp)).add (ih fun j hj => h j (by simp [hj]))

theorem part (hf : ExpLE f a) (i : ℕ) : ExpLE (fun d => f (Chance.part d i)) a :=
  let ⟨_, r, l, e⟩ := hf
  ⟨_, (r.part_head i).univ, fun _ => l _, (integral_part r i).trans_le e⟩

/-- Independent nonnegative factors. -/
theorem prod_part (n : ℕ) {f : ℕ → Draw → ℝ} {c : ℕ → ℝ} (h0 : ∀ i < n, ∀ d, 0 ≤ f i d)
    (h : ∀ i < n, ExpLE (f i) (c i)) :
    ExpLE (fun d => ∏ i ∈ range n, f i (Chance.part d i)) (∏ i ∈ range n, c i) := by
  suffices ∃ G : Draw → ℝ, Reads {k | k.1.headD 0 < n} G ∧ (∀ d, ∏ i ∈ range n, f i (Chance.part d i) ≤ G d) ∧
      ∫ d, G d ∂law ≤ ∏ i ∈ range n, c i from let ⟨G, r, l⟩ := this; ⟨G, r.univ, l⟩
  induction n with
  --> h0 : ∀ i < 0, ∀ (d : Draw), 0 ≤ f i d;  h : ∀ i < 0, ExpLE (f i) (c i)
  --> ⊢ ∃ G, Reads {k | k.1.headD 0 < 0} G ∧ (∀ (d : Draw), ∏ i ∈ range 0, f i (Chance.part d i) ≤ G d) ∧ ∫ (d : Draw), G d ∂law ≤ ∏ i ∈ range 0, c i
  | zero => exact ⟨fun _ => 1, .const _, by simp, by simp⟩
  | succ n ih =>
    --> ih : (∀ i < n, ∀ (d : Draw), 0 ≤ f i d) → (∀ i < n, ExpLE (f i) (c i)) → ∃ G, Reads {k | k.1.headD 0 < n} G ∧ (∀ (d : Draw), ∏ i ∈ range n, f i (Chance.part d i) ≤ G d) ∧ ∫ (d : Draw), G d ∂law ≤ ∏ i ∈ range n, c i
    --> h0 : ∀ i < n + 1, ∀ (d : Draw), 0 ≤ f i d;  h : ∀ i < n + 1, ExpLE (f i) (c i)
    --> ⊢ ∃ G, Reads {k | k.1.headD 0 < n + 1} G ∧ (∀ (d : Draw), ∏ i ∈ range (n + 1), f i (Chance.part d i) ≤ G d) ∧ ∫ (d : Draw), G d ∂law ≤ ∏ i ∈ range (n + 1), c i
    obtain ⟨G, r, l, e⟩ := ih (fun i hi => h0 i (by omega)) fun i hi => h i (by omega)
    --> G : Draw → ℝ;  r : Reads {k | k.1.headD 0 < n} G
    --> l : ∀ (d : Draw), ∏ i ∈ range n, f i (Chance.part d i) ≤ G d
    --> e : ∫ (d : Draw), G d ∂law ≤ ∏ i ∈ range n, c i
    obtain ⟨F, r', l', e'⟩ := h n (by omega)
    --> F : Draw → ℝ;  r' : Reads Set.univ F;  l' : ∀ (d : Draw), f n d ≤ F d
    --> e' : ∫ (d : Draw), F d ∂law ≤ c n
    have G0 (d : Draw) : 0 ≤ G d :=
      (prod_nonneg fun i hi => h0 i (by have := mem_range.1 hi; omega) _).trans (l d)
    have F0 (d : Draw) : 0 ≤ F d := (h0 n (by omega) d).trans (l' d)
    refine ⟨fun d => G d * F (Chance.part d n), ?_, fun d => ?_, ?_⟩
    --> ⊢ Reads {k | k.1.headD 0 < n + 1} fun d => G d * F (Chance.part d n)
    · exact (r.mono fun k (hk : _ < _) => Nat.lt_succ_of_lt hk).comp₂
        ((r'.part_head n).mono fun k (hk : _ = _) => Nat.lt_succ_of_le hk.le) (· * ·)
    --> d : Draw  ⊢ ∏ i ∈ range (n + 1), f i (Chance.part d i) ≤ (fun d => G d * F (Chance.part d n)) d
    · rw [prod_range_succ]
      --> ⊢ (∏ x ∈ range n, f x (Chance.part d x)) * f n (Chance.part d n) ≤ (fun d => G d * F (Chance.part d n)) d
      exact mul_le_mul (l d) (l' _) (h0 n (by omega) _) (G0 d)
    --> ⊢ ∫ (d : Draw), (fun d => G d * F (Chance.part d n)) d ∂law ≤ ∏ i ∈ range (n + 1), c i
    · rw [r.integral_mul (r'.part_head n) (Set.disjoint_left.2 fun k (hk : _ < _) => hk.ne),
        integral_part r', prod_range_succ]
      --> ⊢ (∫ (d : Draw), G d ∂law) * ∫ (d : Draw), F d ∂law ≤ (∏ x ∈ range n, c x) * c n
      exact mul_le_mul e e' (integral_nonneg F0) ((integral_nonneg G0).trans e)

/-- A supermartingale. `z d t` is the state at time `t`, of any type. Coordinate `k` of the draw is revealed in
step `time k` only: for instance `fun k => k.2 / m` if step `t` uses `randint d (m * t + i) _` for `i < m`, or
`fun k => k.1.headD 0` if it uses `part d t`. -/
theorem chain {σ : Type*} (time : Key → ℕ) (step : ℕ → σ → Draw → σ) (Inv : ℕ → σ → Prop) (V : ℕ → σ → ℝ)
    (z : Draw → ℕ → σ) (s₀ : σ) (T : ℕ)
    (reads : ∀ t s, Reads {k | time k = t} (step t s))
    (z_zero : ∀ d, z d 0 = s₀) (z_succ : ∀ d, ∀ t < T, z d (t + 1) = step t (z d t) d)
    (inv_zero : Inv 0 s₀) (inv_succ : ∀ t < T, ∀ s d, Inv t s → Inv (t + 1) (step t s d))
    (super : ∀ t < T, ∀ s, Inv t s → ∫ d, V (t + 1) (step t s d) ∂law ≤ V t s) :
    ExpLE (fun d => V T (z d T)) (V 0 s₀) ∧ ∀ d, Inv T (z d T) := by
  suffices ∀ t ≤ T, Reads {k | time k < t} (z · t) ∧ (∀ d, Inv t (z d t)) ∧ ∫ d, V t (z d t) ∂law ≤ V 0 s₀ from
    let ⟨r, i, e⟩ := this T le_rfl; ⟨(r.comp (V T)).expLE e, i⟩
  intro t ht
  --> t : ℕ;  ht : t ≤ T
  induction t with
  --> ht : 0 ≤ T
  --> ⊢ (Reads {k | time k < 0} fun x => z x 0) ∧ (∀ (d : Draw), Inv 0 (z d 0)) ∧ ∫ (d : Draw), V 0 (z d 0) ∂law ≤ V 0 s₀
  | zero => simpa [z_zero, inv_zero] using Reads.const s₀
  | succ t ih =>
    --> ih : t ≤ T → (Reads {k | time k < t} fun x => z x t) ∧ (∀ (d : Draw), Inv t (z d t)) ∧ ∫ (d : Draw), V t (z d t) ∂law ≤ V 0 s₀
    --> ht : t + 1 ≤ T
    --> ⊢ (Reads {k | time k < t + 1} fun x => z x (t + 1)) ∧ (∀ (d : Draw), Inv (t + 1) (z d (t + 1))) ∧ ∫ (d : Draw), V (t + 1) (z d (t + 1)) ∂law ≤ V 0 s₀
    obtain ⟨r, i, e⟩ := ih (by omega)
    --> r : Reads {k | time k < t} fun x => z x t;  i : ∀ (d : Draw), Inv t (z d t)
    --> e : ∫ (d : Draw), V t (z d t) ∂law ≤ V 0 s₀
    simp only [z_succ _ t ht]
    --> ⊢ (Reads {k | time k < t + 1} fun x => step t (z x t) x) ∧ (∀ (d : Draw), Inv (t + 1) (step t (z d t) d)) ∧ ∫ (d : Draw), V (t + 1) (step t (z d t) d) ∂law ≤ V 0 s₀
    refine ⟨?_, fun d => inv_succ t ht _ d (i d), le_trans ?_ e⟩
    --> ⊢ Reads {k | time k < t + 1} fun x => step t (z x t) x
    · exact (r.mono fun k (hk : _ < _) => Nat.lt_succ_of_lt hk).bind (g := step t)
        fun s => (reads t s).mono fun k (hk : _ = _) => Nat.lt_succ_of_le hk.le
    --> ⊢ ∫ (d : Draw), V (t + 1) (step t (z d t) d) ∂law ≤ ∫ (d : Draw), V t (z d t) ∂law
    · rw [r.integral_bind (g := fun s d => V (t + 1) (step t s d)) (fun s => (reads t s).comp _)
        (Set.disjoint_left.2 fun k (hk : _ < _) => hk.ne)]
      --> ⊢ ∫ (d : Draw), ∫ (e : Draw), V (t + 1) (step t (z d t) e) ∂law ∂law ≤ ∫ (d : Draw), V t (z d t) ∂law
      exact integral_mono (r.comp fun s => ∫ d, V (t + 1) (step t s d) ∂law).integrable
        (r.comp (V t)).integrable fun d => super t ht _ (i d)

/-- Markov's inequality. -/
theorem markov (hf : ExpLE f a) (h0 : ∀ d, 0 ≤ f d) (hb : 0 < b) {P : Draw → Prop}
    (hP : ∀ d, P d → b ≤ f d) : law.real {d | P d} ≤ a / b := by
  obtain ⟨F, r, l, e⟩ := hf
  --> F : Draw → ℝ;  r : Reads Set.univ F;  l : ∀ (d : Draw), f d ≤ F d;  e : ∫ (d : Draw), F d ∂law ≤ a
  have h := mul_meas_ge_le_integral_of_nonneg (.of_forall fun d => (h0 d).trans (l d)) r.integrable b
  --> h : b * law.real {x | b ≤ F x} ≤ ∫ (x : Draw), F x ∂law
  rw [le_div_iff₀' hb]
  --> ⊢ b * law.real {d | P d} ≤ a
  refine le_trans ?_ (h.trans e)
  --> ⊢ b * law.real {d | P d} ≤ b * law.real {x | b ≤ F x}
  exact mul_le_mul_of_nonneg_left (measureReal_mono fun d hd => (hP d hd).trans (l d)) hb.le

end ExpLE

/-- The states of a chain, for when the program doesn't already define them. -/
def run {σ : Type*} (step : ℕ → σ → Draw → σ) (s₀ : σ) (d : Draw) : ℕ → σ
  | 0 => s₀
  | t + 1 => step t (run step s₀ d t) d

/-- Betting: independent nonnegative factors of mean at most 1 rarely have a product of 10⁹. -/
theorem not_passes {P : Draw → Prop} (n : ℕ) (f : ℕ → Draw → ℝ) (h0 : ∀ i < n, ∀ d, 0 ≤ f i d)
    (h : ∀ i < n, ExpLE (f i) 1) (hP : ∀ d, P d → 10 ^ 9 ≤ ∏ i ∈ range n, f i (part d i)) :
    ¬(1 : ℝ) / 10 ^ 9 < law.real {d | P d} := by
  have := (ExpLE.prod_part n h0 h).markov
    (fun d => prod_nonneg fun i hi => h0 i (mem_range.1 hi) _) (by positivity) hP
  --> this : law.real {d | P d} ≤ (∏ i ∈ range n, 1) / 10 ^ 9
  simpa using this

end Prob

end

section -- Base.Defs


/-! Parameters, x-coordinates, and the class `Nice` of separately convex antitone functions. -/
namespace Base
open Function
noncomputable section

abbrev St := Fin 10 → ℝ

/-- P(bad → good). -/
def al (i : Fin 10) : ℝ := ((i.val : ℝ) + 3) / 200
/-- P(good → bad). -/
def be (i : Fin 10) : ℝ := ((i.val : ℝ) + 7) / 100
/-- P(good → good) = 1 - be. -/
def qq (i : Fin 10) : ℝ := (93 - (i.val : ℝ)) / 100
/-- 1 - al - be. -/
def lam (i : Fin 10) : ℝ := (183 - 3 * (i.val : ℝ)) / 200
/-- The stationary probability of being good, al / (al + be). -/
def pii (i : Fin 10) : ℝ := ((i.val : ℝ) + 3) / (3 * (i.val : ℝ) + 17)

def Cube (x : St) : Prop := ∀ i, 0 ≤ x i ∧ x i ≤ 1

/-- The probability that arm `i` is good in state `x`. An arm seen bad `t` days ago has `x i = lam i ^ t`. -/
def pr (x : St) (i : Fin 10) : ℝ := pii i * (1 - x i)

/-- `n` days pass and nothing is seen. -/
def age (n : ℕ) (x : St) : St := fun i => lam i ^ n * x i

theorem val_le (i : Fin 10) : (i.val : ℝ) ≤ 9 := by exact_mod_cast Nat.le_of_lt_succ i.2
theorem val_nonneg (i : Fin 10) : 0 ≤ (i.val : ℝ) := Nat.cast_nonneg _
theorem al_pos (i : Fin 10) : 0 < al i := by unfold al; /-> ⊢ 0 < (↑↑i + 3) / 200 -/ positivity
theorem be_pos (i : Fin 10) : 0 < be i := by unfold be; /-> ⊢ 0 < (↑↑i + 7) / 100 -/ positivity
theorem pii_pos (i : Fin 10) : 0 < pii i := by unfold pii; /-> ⊢ 0 < (↑↑i + 3) / (3 * ↑↑i + 17) -/ positivity
theorem qq_pos (i : Fin 10) : 0 < qq i := by unfold qq; /-> ⊢ 0 < (93 - ↑↑i) / 100 -/ linarith [val_le i]
theorem lam_pos (i : Fin 10) : 0 < lam i := by unfold lam; /-> ⊢ 0 < (183 - 3 * ↑↑i) / 200 -/ linarith [val_le i]
theorem al_lt_one (i : Fin 10) : al i < 1 := by unfold al; /-> ⊢ (↑↑i + 3) / 200 < 1 -/ linarith [val_le i]
theorem be_lt_one (i : Fin 10) : be i < 1 := by unfold be; /-> ⊢ (↑↑i + 7) / 100 < 1 -/ linarith [val_le i]
theorem qq_lt_one (i : Fin 10) : qq i < 1 := by unfold qq; /-> ⊢ (93 - ↑↑i) / 100 < 1 -/ linarith [val_nonneg i]
theorem lam_lt_one (i : Fin 10) : lam i < 1 := by unfold lam; /-> ⊢ (183 - 3 * ↑↑i) / 200 < 1 -/ linarith [val_nonneg i]
theorem pii_le (i : Fin 10) : pii i ≤ 3 / 11 := by
  unfold pii; rw [div_le_iff₀ (by positivity)]; /-> ⊢ ↑↑i + 3 ≤ 3 / 11 * (3 * ↑↑i + 17) -/ linarith [val_le i]
theorem pii_ge (i : Fin 10) : 3 / 17 ≤ pii i := by
  unfold pii; rw [le_div_iff₀ (by positivity)]; /-> ⊢ 3 / 17 * (3 * ↑↑i + 17) ≤ ↑↑i + 3 -/ linarith [val_nonneg i]
theorem pii_lt_one (i : Fin 10) : pii i < 1 := by linarith [pii_le i]
theorem qq_eq (i : Fin 10) : qq i = 1 - be i := by unfold qq be; /-> ⊢ (93 - ↑↑i) / 100 = 1 - (↑↑i + 7) / 100 -/ ring
theorem lam_eq (i : Fin 10) : lam i = 1 - al i - be i := by unfold lam al be; /-> ⊢ (183 - 3 * ↑↑i) / 200 = 1 - (↑↑i + 3) / 200 - (↑↑i + 7) / 100 -/ ring
theorem al_eq (i : Fin 10) : al i = pii i * (1 - lam i) := by
  have := val_nonneg i
  --> this : 0 ≤ ↑↑i
  unfold al pii lam; field_simp; /-> ⊢ ↑↑i * 3 + 17 = 200 - (183 - ↑↑i * 3) -/ ring
theorem be_eq (i : Fin 10) : be i = (1 - pii i) * (1 - lam i) := by
  linarith [al_eq i, lam_eq i]

theorem cube_zero : Cube 0 := fun _ => ⟨le_rfl, zero_le_one⟩
theorem cube_one : Cube 1 := fun _ => ⟨zero_le_one, le_rfl⟩
theorem lam_mem (i : Fin 10) : 0 ≤ lam i ∧ lam i ≤ 1 := ⟨(lam_pos i).le, (lam_lt_one i).le⟩
theorem lam_pow_mem (i : Fin 10) (n : ℕ) : 0 ≤ lam i ^ n ∧ lam i ^ n ≤ 1 :=
  ⟨pow_nonneg (lam_mem i).1 n, pow_le_one₀ (lam_mem i).1 (lam_mem i).2⟩
theorem cube_pow (t : Fin 10 → ℕ) : Cube fun i => lam i ^ t i := fun i => lam_pow_mem i _

theorem Cube.update {x : St} (hx : Cube x) (i : Fin 10) {t : ℝ} (ht : 0 ≤ t ∧ t ≤ 1) :
    Cube (update x i t) := fun j => by
  --> ⊢ 0 ≤ Function.update x i t j ∧ Function.update x i t j ≤ 1
  rcases eq_or_ne j i with rfl | h
  --> ⊢ 0 ≤ Function.update x j t j ∧ Function.update x j t j ≤ 1
  · simpa using ht
  --> h : j ≠ i
  · simpa [h] using hx j

theorem Cube.age {x : St} (hx : Cube x) (n : ℕ) : Cube (age n x) := fun i =>
  ⟨mul_nonneg (lam_pow_mem i n).1 (hx i).1, mul_le_one₀ (lam_pow_mem i n).2 (hx i).1 (hx i).2⟩

theorem age_le {x : St} (hx : Cube x) (n : ℕ) (i : Fin 10) : age n x i ≤ x i :=
  mul_le_of_le_one_left (hx i).1 (lam_pow_mem i n).2

@[simp] theorem age_zero (x : St) : age 0 x = x := by ext i; /-> i : Fin 10  ⊢ age 0 x i = x i -/ simp [age]
@[simp] theorem age_zero_right (n : ℕ) : age n 0 = 0 := by ext i; /-> i : Fin 10  ⊢ age n 0 i = 0 i -/ simp [age]
theorem age_age (m n : ℕ) (x : St) : age m (age n x) = age (n + m) x := by
  ext i; simp only [age]; /-> i : Fin 10  ⊢ lam i ^ m * (lam i ^ n * x i) = lam i ^ (n + m) * x i -/ ring
theorem age_update (n : ℕ) (x : St) (i : Fin 10) (t : ℝ) :
    age n (update x i t) = update (age n x) i (lam i ^ n * t) := by
  ext j; /-> j : Fin 10  ⊢ age n (update x i t) j = update (age n x) i (lam i ^ n * t) j -/ rcases eq_or_ne j i with rfl | h <;> simp [age, *]

theorem pr_nonneg {x : St} (hx : Cube x) (i : Fin 10) : 0 ≤ pr x i :=
  mul_nonneg (pii_pos i).le (by linarith [(hx i).2])
theorem pr_le {x : St} (hx : Cube x) (i : Fin 10) : pr x i ≤ pii i :=
  mul_le_of_le_one_right (pii_pos i).le (by linarith [(hx i).1])
theorem pr_lt_one {x : St} (hx : Cube x) (i : Fin 10) : pr x i < 1 :=
  (pr_le hx i).trans_lt (pii_lt_one i)

/-- Convex in each coordinate, on the cube. -/
def SepConvex (f : St → ℝ) : Prop :=
  ∀ x, Cube x → ∀ i, ConvexOn ℝ (Set.Icc 0 1) fun t => f (update x i t)

/-- Separately convex and antitone on the cube. -/
structure Nice (f : St → ℝ) : Prop where
  convex : SepConvex f
  anti : ∀ {x y : St}, Cube x → Cube y → (∀ i, x i ≤ y i) → f y ≤ f x

end
end Base

end

section -- Base.Exist


/-! The Bellman equation has a separately convex, monotone, Lipschitz solution `bias`, with gain `value`. -/
namespace Base
open Function Filter Topology Problem
noncomputable section

theorem tomorrow_eq (i : Fin 10) (t : ℝ) : tomorrow i t = al i + lam i * t := by
  unfold tomorrow al lam; /-> ⊢ (1 - t) * ((↑↑i + 3) / 200) + t * (1 - (↑↑i + 7) / 100) = (↑↑i + 3) / 200 + (183 - 3 * ↑↑i) / 200 * t -/ ring

theorem tomorrow_mem (i : Fin 10) {t : ℝ} (ht : 0 ≤ t ∧ t ≤ 1) :
    0 ≤ tomorrow i t ∧ tomorrow i t ≤ 1 := by
  rw [tomorrow_eq]
  --> ⊢ 0 ≤ al i + lam i * t ∧ al i + lam i * t ≤ 1
  constructor <;> nlinarith [al_pos i, be_pos i, lam_pos i, lam_eq i]

theorem zero_mem01 : (0 : ℝ) ≤ 0 ∧ (0 : ℝ) ≤ 1 := ⟨le_rfl, zero_le_one⟩
theorem one_mem01 : (0 : ℝ) ≤ 1 ∧ (1 : ℝ) ≤ 1 := ⟨zero_le_one, le_rfl⟩
theorem mix_mem01 {s t w : ℝ} (hs : 0 ≤ s ∧ s ≤ 1) (ht : 0 ≤ t ∧ t ≤ 1) (hw : 0 ≤ w ∧ w ≤ 1) :
    0 ≤ (1 - w) * s + w * t ∧ (1 - w) * s + w * t ≤ 1 := by
  constructor <;> nlinarith

/-- A day passes, in p-coordinates. -/
def tom (p : St) : St := fun j => tomorrow j (p j)

theorem Cube.tom {p : St} (hp : Cube p) : Cube (tom p) := fun i => tomorrow_mem i (hp i)

theorem tom_update (p : St) (i : Fin 10) (t : ℝ) :
    tom (update p i t) = update (tom p) i (tomorrow i t) := by
  ext j; /-> j : Fin 10  ⊢ tom (update p i t) j = update (tom p) i (tomorrow i t) j -/ rcases eq_or_ne j i with rfl | h <;> simp [tom, *]

theorem observe_eq (p : St) (i : Fin 10) (s : ℝ) : observe p i s = tom (update p i s) := by
  ext j; /-> j : Fin 10  ⊢ observe p i s j = tom (update p i s) j -/ simp [observe, tom, update_apply]

def pickOp (f : St → ℝ) (i : Fin 10) (p : St) : ℝ :=
  p i * (1 + f (tom (update p i 1))) + (1 - p i) * f (tom (update p i 0))

def stepOp (f : St → ℝ) (p : St) : ℝ := ⨆ i, pickOp f i p

theorem pickOp_le (f : St → ℝ) (i : Fin 10) (p : St) : pickOp f i p ≤ stepOp f p :=
  le_ciSup (f := fun i => pickOp f i p) (Finite.bddAbove_range _) i

theorem exists_pickOp (f : St → ℝ) (p : St) : ∃ i, pickOp f i p = stepOp f p :=
  exists_eq_ciSup_of_finite

theorem best_succ (T : ℕ) : best (T + 1) = stepOp (best T) := by
  ext p; /-> p : Fin 10 → ℝ  ⊢ best (T + 1) p = stepOp (best T) p -/ simp only [best, stepOp, pickOp, observe_eq]

theorem stepOp_le_add {f g : St → ℝ} {c : ℝ} (h : ∀ p, Cube p → f p ≤ g p + c) {p : St} (hp : Cube p) :
    stepOp f p ≤ stepOp g p + c := by
  refine ciSup_le fun i => le_trans ?_ (add_le_add_left (pickOp_le g i p) c)
  --> i : Fin 10  ⊢ pickOp f i p ≤ pickOp g i p + c
  have h1 := h _ (hp.update i one_mem01).tom
  --> h1 : f (tom (update p i 1)) ≤ g (tom (update p i 1)) + c
  have h0 := h _ (hp.update i zero_mem01).tom
  --> h0 : f (tom (update p i 0)) ≤ g (tom (update p i 0)) + c
  unfold pickOp
  --> ⊢ p i * (1 + f (tom (update p i 1))) + (1 - p i) * f (tom (update p i 0)) ≤ p i * (1 + g (tom (update p i 1))) + (1 - p i) * g (tom (update p i 0)) + c
  nlinarith [hp i]

theorem stepOp_close {f g : St → ℝ} {c e : ℝ} (h : ∀ p, Cube p → |f p - g p - c| ≤ e) {p : St}
    (hp : Cube p) : |stepOp f p - stepOp g p - c| ≤ e := by
  have h1 := stepOp_le_add (f := f) (g := g) (c := c + e) (fun p hp => by linarith [(abs_le.1 (h p hp)).2]) hp
  --> h1 : stepOp f p ≤ stepOp g p + (c + e)
  have h2 := stepOp_le_add (f := g) (g := f) (c := e - c) (fun p hp => by linarith [(abs_le.1 (h p hp)).1]) hp
  --> h2 : stepOp g p ≤ stepOp f p + (e - c)
  exact abs_le.2 ⟨by linarith, by linarith⟩

/-- Changing the coordinates one at a time. -/
theorem le_add_sum_of_update {f : St → ℝ} {c : Fin 10 → ℝ → ℝ → ℝ}
    (h : ∀ p, Cube p → ∀ i t, 0 ≤ t ∧ t ≤ 1 → f (update p i t) ≤ f p + c i (p i) t)
    {x y : St} (hx : Cube x) (hy : Cube y) : f y ≤ f x + ∑ i, c i (x i) (y i) := by
  have key (s : Finset (Fin 10)) : f (s.piecewise y x) ≤ f x + ∑ i ∈ s, c i (x i) (y i) := by
    induction s using Finset.induction with
    --> ⊢ f (∅.piecewise y x) ≤ f x + ∑ i ∈ ∅, c i (x i) (y i)
    | empty => simp
    | insert i s hi ih =>
      --> i : Fin 10;  hi : i ∉ s;  ih : f (s.piecewise y x) ≤ f x + ∑ i ∈ s, c i (x i) (y i)
      --> ⊢ f ((insert i s).piecewise y x) ≤ f x + ∑ i ∈ insert i s, c i (x i) (y i)
      have := h (s.piecewise y x) (fun j => by by_cases hj : j ∈ s <;> simp [hj, hx j, hy j]) i _ (hy i)
      --> this : f (update (s.piecewise y x) i (y i)) ≤ f (s.piecewise y x) + c i (s.piecewise y x i) (y i)
      rw [Finset.piecewise_eq_of_notMem _ _ _ hi] at this
      --> this : f (update (s.piecewise y x) i (y i)) ≤ f (s.piecewise y x) + c i (x i) (y i)
      rw [Finset.piecewise_insert, Finset.sum_insert hi]
      --> ⊢ f (update (s.piecewise y x) i (y i)) ≤ f x + (c i (x i) (y i) + ∑ x_1 ∈ s, c x_1 (x x_1) (y x_1))
      linarith
  simpa using key Finset.univ

structure Tame1 (L : ℝ) (φ : ℝ → ℝ) : Prop where
  convex : ∀ {s t w : ℝ}, 0 ≤ s ∧ s ≤ 1 → 0 ≤ t ∧ t ≤ 1 → 0 ≤ w ∧ w ≤ 1 →
    φ ((1 - w) * s + w * t) ≤ (1 - w) * φ s + w * φ t
  lip : ∀ {s t : ℝ}, 0 ≤ s ∧ s ≤ 1 → 0 ≤ t ∧ t ≤ 1 → φ t ≤ φ s + L * max (t - s) 0

def Tame (f : St → ℝ) : Prop := ∀ p, Cube p → ∀ i, Tame1 (1 - lam i)⁻¹ fun t => f (update p i t)

theorem inv_lam_pos (i : Fin 10) : 0 < (1 - lam i)⁻¹ := inv_pos.2 (sub_pos.2 (lam_lt_one i))
theorem inv_lam_eq (i : Fin 10) : (1 - lam i)⁻¹ * lam i = (1 - lam i)⁻¹ - 1 := by
  have := sub_pos.2 (lam_lt_one i)
  --> this : 0 < 1 - lam i
  field_simp; /-> ⊢ lam i = 1 - (1 - lam i) -/ ring

theorem Tame1.tomorrow {L : ℝ} {φ : ℝ → ℝ} (h : Tame1 L φ) (hL : 0 ≤ L) (i : Fin 10) :
    Tame1 L fun t => φ (tomorrow i t) where
  convex hs ht hw := by
    --> ⊢ φ (Problem.tomorrow i ((1 - w✝) * s✝ + w✝ * t✝)) ≤ (1 - w✝) * φ (Problem.tomorrow i s✝) + w✝ * φ (Problem.tomorrow i t✝)
    convert h.convex (tomorrow_mem i hs) (tomorrow_mem i ht) hw using 2
    --> ⊢ Problem.tomorrow i ((1 - w✝) * s✝ + w✝ * t✝) = (1 - w✝) * Problem.tomorrow i s✝ + w✝ * Problem.tomorrow i t✝
    simp only [tomorrow_eq]; /-> ⊢ al i + lam i * ((1 - w✝) * s✝ + w✝ * t✝) = (1 - w✝) * (al i + lam i * s✝) + w✝ * (al i + lam i * t✝) -/ ring
  lip {s t} hs ht := by
    --> ⊢ φ (Problem.tomorrow i t) ≤ φ (Problem.tomorrow i s) + L * max (t - s) 0
    refine (h.lip (tomorrow_mem i hs) (tomorrow_mem i ht)).trans ?_
    --> ⊢ φ (Problem.tomorrow i s) + L * max (Problem.tomorrow i t - Problem.tomorrow i s) 0 ≤ …
    gcongr _ + _ * ?_
    --> ⊢ max (Problem.tomorrow i t - Problem.tomorrow i s) 0 ≤ max (t - s) 0
    refine max_le ?_ (le_max_right _ _)
    --> ⊢ Problem.tomorrow i t - Problem.tomorrow i s ≤ max (t - s) 0
    simp only [tomorrow_eq]
    --> ⊢ al i + lam i * t - (al i + lam i * s) ≤ max (t - s) 0
    nlinarith [le_max_left (t - s) 0, le_max_right (t - s) 0, lam_mem i]

theorem Tame1.comb {L a b c : ℝ} {φ ψ χ : ℝ → ℝ} (h : Tame1 L φ) (h' : Tame1 L ψ) (hL : 0 ≤ L)
    (ha : 0 ≤ a) (hb : 0 ≤ b) (hab : a + b ≤ 1) (e : ∀ t, χ t = a * φ t + b * ψ t + c) :
    Tame1 L χ where
  convex hs ht hw := by
    --> ⊢ χ ((1 - w✝) * s✝ + w✝ * t✝) ≤ (1 - w✝) * χ s✝ + w✝ * χ t✝
    simp only [e]
    --> ⊢ a * φ ((1 - w✝) * s✝ + w✝ * t✝) + b * ψ ((1 - w✝) * s✝ + w✝ * t✝) + c ≤ (1 - w✝) * (a * φ s✝ + b * ψ s✝ + c) + w✝ * (a * φ t✝ + b * ψ t✝ + c)
    nlinarith [mul_le_mul_of_nonneg_left (h.convex hs ht hw) ha,
      mul_le_mul_of_nonneg_left (h'.convex hs ht hw) hb]
  lip {s t} hs ht := by
    --> ⊢ χ t ≤ χ s + L * max (t - s) 0
    simp only [e]
    --> ⊢ a * φ t + b * ψ t + c ≤ a * φ s + b * ψ s + c + L * max (t - s) 0
    nlinarith [mul_le_mul_of_nonneg_left (h.lip hs ht) ha, mul_le_mul_of_nonneg_left (h'.lip hs ht) hb,
      mul_nonneg hL (le_max_right (t - s) 0)]

theorem Tame.pickOp {f : St → ℝ} (hf : Tame f) (k : Fin 10) : Tame (pickOp f k) := by
  intro p hp i
  --> p : St;  hp : Cube p;  i : Fin 10  ⊢ Tame1 (1 - lam i)⁻¹ fun t => Base.pickOp f k (update p i t)
  have hL := (inv_lam_pos i).le
  --> hL : 0 ≤ (1 - lam i)⁻¹
  rcases eq_or_ne k i with rfl | h
  --> hL : 0 ≤ (1 - lam k)⁻¹  ⊢ Tame1 (1 - lam k)⁻¹ fun t => Base.pickOp f k (update p k t)
  · have h1 := (hf _ hp.tom k).lip (tomorrow_mem k zero_mem01) (tomorrow_mem k one_mem01)
    --> h1 : f (update (tom p) k (tomorrow k 1)) ≤ f (update (tom p) k (tomorrow k 0)) + (1 - lam k)⁻¹ * max (tomorrow k 1 - tomorrow k 0) 0
    have h0 := (hf _ hp.tom k).lip (tomorrow_mem k one_mem01) (tomorrow_mem k zero_mem01)
    --> h0 : f (update (tom p) k (tomorrow k 0)) ≤ f (update (tom p) k (tomorrow k 1)) + (1 - lam k)⁻¹ * max (tomorrow k 0 - tomorrow k 1) 0
    have e : tomorrow k 1 - tomorrow k 0 = lam k := by simp [tomorrow_eq]
    rw [e, max_eq_left (lam_pos k).le, inv_lam_eq] at h1
    --> h1 : f (update (tom p) k (tomorrow k 1)) ≤ f (update (tom p) k (tomorrow k 0)) + ((1 - lam k)⁻¹ - 1)
    rw [max_eq_right (by linarith [lam_pos k])] at h0
    --> h0 : f (update (tom p) k (tomorrow k 0)) ≤ f (update (tom p) k (tomorrow k 1)) + (1 - lam k)⁻¹ * 0
    simp only [Base.pickOp, update_self, update_idem, tom_update]
    --> ⊢ Tame1 (1 - lam k)⁻¹ fun t => t * (1 + f (update (tom p) k (tomorrow k 1))) + (1 - t) * f (update (tom p) k (tomorrow k 0))
    refine ⟨fun _ _ _ => le_of_eq (by ring), fun {s t} _ _ => ?_⟩
    --> s t : ℝ;  x✝¹ : 0 ≤ s ∧ s ≤ 1;  x✝ : 0 ≤ t ∧ t ≤ 1
    --> ⊢ … ≤ s * (1 + f (update (tom p) k (tomorrow k 1))) + (1 - s) * f (update (tom p) k (tomorrow k 0)) + (1 - lam k)⁻¹ * max (t - s) 0
    nlinarith [le_max_left (t - s) 0, le_max_right (t - s) 0]
  --> h : k ≠ i
  · refine ((hf _ (hp.update k one_mem01).tom i).tomorrow hL i).comb (a := p k) (b := 1 - p k) (c := p k)
      ((hf _ (hp.update k zero_mem01).tom i).tomorrow hL i) hL (hp k).1 (by linarith [(hp k).2]) (by simp)
      fun t => ?_
    --> t : ℝ
    --> ⊢ Base.pickOp f k (update p i t) = p k * f (update (tom (update p k 1)) i (tomorrow i t)) + (1 - p k) * f (update (tom (update p k 0)) i (tomorrow i t)) + p k
    simp only [Base.pickOp, update_of_ne h, update_comm h.symm, ← tom_update]
    --> ⊢ p k * (1 + f (tom (update (update p k 1) i t))) + (1 - p k) * f (tom (update (update p k 0) i t)) = p k * f (tom (update (update p k 1) i t)) + (1 - p k) * f (tom (update (update p k 0) i t)) + p k
    ring

theorem Tame.stepOp {f : St → ℝ} (hf : Tame f) : Tame (stepOp f) := fun p hp i =>
  { convex := fun {s t w} hs ht hw => ciSup_le fun k => ((hf.pickOp k p hp i).convex hs ht hw).trans (by
      --> ⊢ (1 - w) * Base.pickOp f k (update p i s) + w * Base.pickOp f k (update p i t) ≤ (1 - w) * Base.stepOp f (update p i s) + w * Base.stepOp f (update p i t)
      have := sub_nonneg.2 hw.2
      --> this : 0 ≤ 1 - w
      have := hw.1
      --> this : 0 ≤ w
      gcongr <;> apply pickOp_le)
    lip := fun hs ht => ciSup_le fun k => ((hf.pickOp k p hp i).lip hs ht).trans (by
      --> ⊢ Base.pickOp f k (update p i s✝) + (1 - lam i)⁻¹ * max (t✝ - s✝) 0 ≤ Base.stepOp f (update p i s✝) + (1 - lam i)⁻¹ * max (t✝ - s✝) 0
      gcongr; apply pickOp_le) }

theorem Tame.scale {f : St → ℝ} (hf : Tame f) {a : ℝ} (ha : 0 ≤ a ∧ a ≤ 1) (c : ℝ) :
    Tame fun p => a * f p + c := fun p hp i =>
  (hf p hp i).comb (b := 0) (c := c) (hf p hp i) (inv_lam_pos i).le ha.1 le_rfl (by simp [ha]) (by simp)

theorem Tame.lip {f : St → ℝ} (hf : Tame f) {x y : St} (hx : Cube x) (hy : Cube y) :
    f y ≤ f x + ∑ i, (1 - lam i)⁻¹ * max (y i - x i) 0 :=
  le_add_sum_of_update (c := fun i s t => (1 - lam i)⁻¹ * max (t - s) 0)
    (fun p hp i t ht => by simpa using (hf p hp i).lip (hp i) ht) hx hy

theorem Tame.span {f : St → ℝ} (hf : Tame f) {x y : St} (hx : Cube x) (hy : Cube y) :
    |f y - f x| ≤ 120 := by
  have key {x y : St} (hx : Cube x) (hy : Cube y) : f y - f x ≤ 120 := by
    have : ∑ i, (1 - lam i)⁻¹ * max (y i - x i) 0 ≤ ∑ _i : Fin 10, 12 * (1 : ℝ) := by
      gcongr with i
      --> i : Fin 10;  a✝ : i ∈ Finset.univ  ⊢ (1 - lam i)⁻¹ ≤ 12
      · rw [inv_le_comm₀ (sub_pos.2 (lam_lt_one i)) (by norm_num)]
        --> ⊢ 12⁻¹ ≤ 1 - lam i
        unfold lam; /-> ⊢ 12⁻¹ ≤ 1 - (183 - 3 * ↑↑i) / 200 -/ linarith [val_nonneg i]
      --> i : Fin 10;  a✝ : i ∈ Finset.univ  ⊢ max (y i - x i) 0 ≤ 1
      · exact max_le (by linarith [(hx i).1, (hy i).2]) zero_le_one
    have h := hf.lip hx hy
    --> h : f y ≤ f x + ∑ i, (1 - lam i)⁻¹ * max (y i - x i) 0
    rw [show ∑ _i : Fin 10, 12 * (1 : ℝ) = 120 by norm_num] at this
    --> this : ∑ i, (1 - lam i)⁻¹ * max (y i - x i) 0 ≤ 120
    linarith
  exact abs_sub_le_iff.2 ⟨key hx hy, key hy hx⟩

theorem cube_pii : Cube pii := fun i => ⟨(pii_pos i).le, (pii_lt_one i).le⟩

/-- Discounted value iteration gives approximate solutions. -/
theorem exists_approx {d : ℝ} (h0 : 0 < d) (h1 : d ≤ 1) :
    ∃ f, Tame f ∧ f pii = 0 ∧ ∀ p, Cube p → |stepOp f p - f p - stepOp f pii| ≤ 122 * d := by
  have hd : 0 ≤ 1 - d ∧ 1 - d ≤ 1 := ⟨by linarith, by linarith⟩
  have key (n : ℕ) : ∃ v, Tame v ∧ ∀ p, Cube p → |stepOp (fun p => (1 - d) * v p + 0) p - v p| ≤ (1 - d) ^ n := by
    induction n with
    | zero =>
      --> ⊢ ∃ v, Tame v ∧ ∀ (p : St), Cube p → |stepOp (fun p => (1 - d) * v p + 0) p - v p| ≤ (1 - d) ^ 0
      refine ⟨fun _ => 0, fun p hp i => ⟨by simp, fun _ _ => ?_⟩, fun p hp => ?_⟩
      --> p : St;  hp : Cube p;  i : Fin 10;  x✝¹ : 0 ≤ s✝ ∧ s✝ ≤ 1;  x✝ : 0 ≤ t✝ ∧ t✝ ≤ 1
      --> ⊢ (fun x => 0) (update p i t✝) ≤ (fun x => 0) (update p i s✝) + (1 - lam i)⁻¹ * max (t✝ - s✝) 0
      · have := inv_lam_pos i
        --> this : 0 < (1 - lam i)⁻¹
        positivity
      --> p : St;  hp : Cube p
      --> ⊢ |stepOp (fun p => (1 - d) * (fun x => 0) p + 0) p - (fun x => 0) p| ≤ (1 - d) ^ 0
      · obtain ⟨i, hi⟩ := exists_pickOp (fun _ => 0) p
        --> i : Fin 10;  hi : pickOp (fun x => 0) i p = stepOp (fun x => 0) p
        simpa [← hi, pickOp, abs_of_nonneg (hp i).1] using (hp i).2
    | succ n ih =>
      --> ih : ∃ v, Tame v ∧ ∀ (p : St), Cube p → |stepOp (fun p => (1 - d) * v p + 0) p - v p| ≤ (1 - d) ^ n
      --> ⊢ ∃ v, Tame v ∧ ∀ (p : St), Cube p → |stepOp (fun p => (1 - d) * v p + 0) p - v p| ≤ (1 - d) ^ (n + 1)
      obtain ⟨v, hv, h⟩ := ih
      --> v : St → ℝ;  hv : Tame v
      --> h : ∀ (p : St), Cube p → |stepOp (fun p => (1 - d) * v p + 0) p - v p| ≤ (1 - d) ^ n
      refine ⟨_, (hv.scale hd 0).stepOp, fun p hp => ?_⟩
      --> p : St;  hp : Cube p
      --> ⊢ |stepOp (fun p => (1 - d) * … + 0) p - stepOp (fun p => (1 - d) * v p + 0) p| ≤ (1 - d) ^ (n + 1)
      rw [← sub_zero (stepOp _ p - _)]
      --> ⊢ |… - 0| ≤ (1 - d) ^ (n + 1)
      refine stepOp_close (fun p hp => ?_) hp
      --> hp✝ : Cube p✝
      --> ⊢ |(1 - d) * stepOp (fun p => (1 - d) * v p + 0) p + 0 - ((1 - d) * v p + 0) - 0| ≤ (1 - d) ^ (n + 1)
      rw [sub_zero, add_sub_add_right_eq_sub, ← mul_sub, abs_mul, abs_of_nonneg hd.1, pow_succ']
      --> ⊢ (1 - d) * |stepOp (fun p => (1 - d) * v p + 0) p - v p| ≤ (1 - d) * (1 - d) ^ n
      exact mul_le_mul_of_nonneg_left (h p hp) hd.1
  obtain ⟨n, hn⟩ := exists_pow_lt_of_lt_one h0 (show 1 - d < 1 by linarith)
  --> n : ℕ;  hn : (1 - d) ^ n < d
  obtain ⟨v, hv, h⟩ := key n
  --> v : St → ℝ;  hv : Tame v
  --> h : ∀ (p : St), Cube p → |stepOp (fun p => (1 - d) * v p + 0) p - v p| ≤ (1 - d) ^ n
  refine ⟨_, hv.scale hd (-((1 - d) * v pii)), by simp, fun p hp => ?_⟩
  --> p : St;  hp : Cube p
  --> ⊢ |stepOp (fun p => (1 - d) * v p + -((1 - d) * v pii)) p - ((1 - d) * v p + -((1 - d) * v pii)) - stepOp (fun p => (1 - d) * v p + -((1 - d) * v pii)) pii| ≤ 122 * d
  have e {p : St} (hp : Cube p) := abs_le.1 <| stepOp_close (f := fun p => (1 - d) * v p + -((1 - d) * v pii))
    (g := fun p => (1 - d) * v p + 0) (c := -((1 - d) * v pii)) (e := 0) (by simp) hp
  --> e : ∀ {p : St}, Cube p → -0 ≤ stepOp (fun p => (1 - d) * v p + -((1 - d) * v pii)) p - stepOp (fun p => (1 - d) * v p + 0) p - -((1 - d) * v pii) ∧ stepOp (fun p => (1 - d) * v p + -((1 - d) * v pii)) p - stepOp (fun p => (1 - d) * v p + 0) p - -((1 - d) * v pii) ≤ 0
  have s := abs_le.1 (hv.span cube_pii hp)
  --> s : -120 ≤ v p - v pii ∧ v p - v pii ≤ 120
  have := e hp
  --> this : -0 ≤ stepOp (fun p => (1 - d) * v p + -((1 - d) * v pii)) p - stepOp (fun p => (1 - d) * v p + 0) p - -((1 - d) * v pii) ∧ stepOp (fun p => (1 - d) * v p + -((1 - d) * v pii)) p - stepOp (fun p => (1 - d) * v p + 0) p - -((1 - d) * v pii) ≤ 0
  have := e cube_pii
  --> this : -0 ≤ stepOp … pii - stepOp (fun p => (1 - d) * v p + 0) pii - -((1 - d) * v pii) ∧ stepOp … pii - stepOp (fun p => (1 - d) * v p + 0) pii - -((1 - d) * v pii) ≤ 0
  have := abs_le.1 (h p hp)
  --> this : -(1 - d) ^ n ≤ stepOp (fun p => (1 - d) * v p + 0) p - v p ∧ stepOp (fun p => (1 - d) * v p + 0) p - v p ≤ (1 - d) ^ n
  have := abs_le.1 (h _ cube_pii)
  --> this : -(1 - d) ^ n ≤ stepOp (fun p => (1 - d) * v p + 0) pii - v pii ∧ stepOp (fun p => (1 - d) * v p + 0) pii - v pii ≤ (1 - d) ^ n
  refine abs_le.2 ⟨?_, ?_⟩ <;> nlinarith

theorem exists_bias : ∃ h, Tame h ∧ h pii = 0 ∧ ∀ p, Cube p → stepOp h p = h p + stepOp h pii := by
  have (n : ℕ) := exists_approx (d := 1 / (n + 1)) (by positivity)
    (div_le_one_of_le₀ (by simp) (by positivity))
  --> this : ∀ (n : ℕ), ∃ f, Tame f ∧ f pii = 0 ∧ ∀ (p : St), Cube p → |stepOp f p - f p - stepOp f pii| ≤ 122 * (1 / (↑n + 1))
  choose f hf h0 he using this
  --> f : ℕ → St → ℝ;  hf : ∀ (n : ℕ), Tame (f n);  h0 : ∀ (n : ℕ), f n pii = 0
  --> he : ∀ (n : ℕ) (p : St), Cube p → |stepOp (f n) p - f n p - stepOp (f n) pii| ≤ 122 * (1 / (↑n + 1))
  let U := Ultrafilter.of (atTop : Filter ℕ)
  have (p : St) (hp : Cube p) : ∃ r, Tendsto (f · p) U (𝓝 r) := by
    obtain ⟨r, -, hr⟩ := (isCompact_Icc (a := (-120 : ℝ)) (b := 120)).ultrafilter_le_nhds' (U.map (f · p))
      (Ultrafilter.mem_map.2 (univ_mem' fun n => abs_le.1 (by simpa [h0] using (hf n).span cube_pii hp)))
    --> r : ℝ;  hr : ↑(Ultrafilter.map (fun x => f x p) U) ≤ 𝓝 r
    exact ⟨r, hr⟩
  choose! h hh using this
  --> h : St → ℝ;  hh : ∀ (p : St), Cube p → Tendsto (fun x => f x p) (↑U) (𝓝 (h p))
  have hs {p : St} (hp : Cube p) : Tendsto (fun n => stepOp (f n) p) U (𝓝 (stepOp h p)) := by
    simp only [stepOp, ← Finset.sup'_univ_eq_ciSup]
    --> ⊢ Tendsto (fun n => Finset.univ.sup' ⋯ fun i => pickOp (f n) i p) (↑U) (𝓝 (Finset.univ.sup' ⋯ fun i => pickOp h i p))
    exact Tendsto.finset_sup'_nhds_apply _ fun i _ =>
      (((hh _ (hp.update i one_mem01).tom).const_add _).const_mul _).add
        ((hh _ (hp.update i zero_mem01).tom).const_mul _)
  refine ⟨h, fun p hp i => ⟨fun hs ht hw => ?_, fun hs ht => ?_⟩, ?_, fun p hp => ?_⟩
  --> p : St;  hp : Cube p;  i : Fin 10;  s✝ t✝ w✝ : ℝ;  hs : 0 ≤ s✝ ∧ s✝ ≤ 1;  ht : 0 ≤ t✝ ∧ t✝ ≤ 1
  --> hw : 0 ≤ w✝ ∧ w✝ ≤ 1
  --> ⊢ h (update p i ((1 - w✝) * s✝ + w✝ * t✝)) ≤ (1 - w✝) * h (update p i s✝) + w✝ * h (update p i t✝)
  · exact le_of_tendsto_of_tendsto' (hh _ (hp.update i (mix_mem01 hs ht hw)))
      (((hh _ (hp.update i hs)).const_mul _).add ((hh _ (hp.update i ht)).const_mul _))
      fun n => (hf n p hp i).convex hs ht hw
  --> p : St;  hp : Cube p;  i : Fin 10;  s✝ t✝ : ℝ;  hs : 0 ≤ s✝ ∧ s✝ ≤ 1;  ht : 0 ≤ t✝ ∧ t✝ ≤ 1
  --> ⊢ h (update p i t✝) ≤ h (update p i s✝) + (1 - lam i)⁻¹ * max (t✝ - s✝) 0
  · exact le_of_tendsto_of_tendsto' (hh _ (hp.update i ht)) ((hh _ (hp.update i hs)).add_const _)
      fun n => (hf n p hp i).lip hs ht
  --> ⊢ h pii = 0
  · exact tendsto_nhds_unique (hh _ cube_pii) (by simp [h0])
  --> p : St;  hp : Cube p
  · have := le_of_tendsto_of_tendsto' (((hs hp).sub (hh p hp)).sub (hs cube_pii)).abs
      ((tendsto_one_div_add_atTop_nhds_zero_nat.mono_left (Ultrafilter.of_le _)).const_mul 122)
      fun n => he n p hp
    --> this : |stepOp h p - h p - stepOp h pii| ≤ 122 * 0
    linarith [abs_le.1 this]

/-- The optimal bias, in p-coordinates. -/
@[irreducible] def bias : St → ℝ := exists_bias.choose

theorem bias_spec : Tame bias ∧ bias pii = 0 ∧ ∀ p, Cube p → stepOp bias p = bias p + stepOp bias pii := by
  unfold bias; /-> ⊢ Tame exists_bias.choose ∧ exists_bias.choose pii = 0 ∧ ∀ (p : St), Cube p → stepOp exists_bias.choose p = exists_bias.choose p + stepOp exists_bias.choose pii -/ exact exists_bias.choose_spec

theorem bias_tame : Tame bias := bias_spec.1
theorem bias_pii : bias pii = 0 := bias_spec.2.1
theorem bias_abs {p : St} (hp : Cube p) : |bias p| ≤ 120 := by
  simpa [bias_pii] using bias_tame.span cube_pii hp

theorem value_eq_stepOp : value = stepOp bias pii := by
  have key (T : ℕ) : ∀ p, Cube p → |best T p - bias p - T * stepOp bias pii| ≤ 120 := by
    induction T with
    --> ⊢ ∀ (p : St), Cube p → |best 0 p - bias p - ↑0 * stepOp bias pii| ≤ 120
    | zero => intro p hp; /-> p : St;  hp : Cube p -/ simpa [best] using bias_abs hp
    | succ T ih =>
      --> ih : ∀ (p : St), Cube p → |best T p - bias p - ↑T * stepOp bias pii| ≤ 120
      --> ⊢ ∀ (p : St), Cube p → |best (T + 1) p - bias p - ↑(T + 1) * stepOp bias pii| ≤ 120
      intro p hp
      --> p : St;  hp : Cube p
      convert stepOp_close ih hp using 2
      --> ⊢ … = stepOp (best T) p - stepOp bias p - ↑T * stepOp bias pii
      rw [best_succ, bias_spec.2.2 p hp]; push_cast; /-> ⊢ stepOp (best T) p - bias p - (↑T + 1) * stepOp bias pii = stepOp (best T) p - (bias p + stepOp bias pii) - ↑T * stepOp bias pii -/ ring
  refine Tendsto.limsup_eq (tendsto_iff_dist_tendsto_zero.2 ?_)
  --> ⊢ Tendsto (fun b => dist (best b 0 / ↑b) (stepOp bias pii)) atTop (𝓝 0)
  refine squeeze_zero' (.of_forall fun _ => dist_nonneg) ?_ (tendsto_const_div_atTop_nhds_zero_nat 240)
  --> ⊢ ∀ᶠ (t : ℕ) in atTop, dist (best t 0 / ↑t) (stepOp bias pii) ≤ 240 / ↑t
  filter_upwards [eventually_gt_atTop 0] with T hT
  --> T : ℕ;  hT : 0 < T  ⊢ dist (best T 0 / ↑T) (stepOp bias pii) ≤ 240 / ↑T
  have hT : (0 : ℝ) < T := by exact_mod_cast hT
  rw [Real.dist_eq, div_sub' hT.ne', abs_div, abs_of_pos hT]
  --> ⊢ |best T 0 - ↑T * stepOp bias pii| / ↑T ≤ 240 / ↑T
  gcongr
  --> ⊢ |best T 0 - ↑T * stepOp bias pii| ≤ 240
  have := abs_le.1 (key T 0 cube_zero)
  --> this : -120 ≤ best T 0 - bias 0 - ↑T * stepOp bias pii ∧ best T 0 - bias 0 - ↑T * stepOp bias pii ≤ 120
  have := abs_le.1 (bias_abs cube_zero)
  --> this : -120 ≤ bias 0 ∧ bias 0 ≤ 120
  refine abs_le.2 ⟨?_, ?_⟩ <;> linarith

/-- The Bellman equation in p-coordinates. -/
theorem bias_bellman {p : St} (hp : Cube p) : stepOp bias p = bias p + value :=
  value_eq_stepOp ▸ bias_spec.2.2 p hp

theorem bias_mono {x y : St} (hx : Cube x) (hy : Cube y) (h : ∀ i, x i ≤ y i) : bias x ≤ bias y := by
  simpa [h] using bias_tame.lip hy hx

end
end Base

end

section -- Base.Stay


/-! Staying on a good arm is optimal.  `ind i p` is today's reward of arm `i` plus the value of seeing it.
Yesterday's information is worth at most `lam` times today's (`ind_le_voi`), and today's can be bought for one day
(`voi_le`), or else one can copy the player who knows that the arm is bad. -/
namespace Base
open Function Filter Topology Problem
noncomputable section

theorem Tame1.three {L : ℝ} {φ : ℝ → ℝ} (h : Tame1 L φ) {s u t : ℝ} (h0 : 0 ≤ s) (h1 : s ≤ u) (h2 : u ≤ t)
    (h3 : t ≤ 1) : (t - s) * φ u ≤ (t - u) * φ s + (u - s) * φ t := by
  rcases (h1.trans h2).eq_or_lt with rfl | hlt
  --> h2 : u ≤ s;  h3 : s ≤ 1  ⊢ (s - s) * φ u ≤ (s - u) * φ s + (u - s) * φ s
  · simp [le_antisymm h1 h2]
  --> hlt : s < t
  have hd := sub_pos.2 hlt
  --> hd : 0 < t - s
  have := h.convex (s := s) (t := t) (w := (u - s) / (t - s)) ⟨h0, by linarith⟩ ⟨by linarith, h3⟩
    ⟨div_nonneg (by linarith) hd.le, div_le_one_of_le₀ (by linarith) hd.le⟩
  --> this : φ ((1 - (u - s) / (t - s)) * s + (u - s) / (t - s) * t) ≤ (1 - (u - s) / (t - s)) * φ s + (u - s) / (t - s) * φ t
  rw [show (1 - (u - s) / (t - s)) * s + (u - s) / (t - s) * t = u by field_simp; ring] at this
  --> this : φ u ≤ (1 - (u - s) / (t - s)) * φ s + (u - s) / (t - s) * φ t
  refine (mul_le_mul_of_nonneg_left this hd.le).trans_eq ?_
  --> ⊢ (t - s) * ((1 - (u - s) / (t - s)) * φ s + (u - s) / (t - s) * φ t) = (t - u) * φ s + (u - s) * φ t
  field_simp; /-> ⊢ (t - s - (u - s)) * φ s + (u - s) * φ t = φ s * (t - u) + (u - s) * φ t -/ ring

/-- The maximum principle: an excess that always shrinks is zero. -/
theorem le_of_contract {α : Type} {P : α → Prop} {F : α → ℝ} {M C r : ℝ} (hC : 0 ≤ C) (h0 : 0 ≤ r) (h1 : r < 1)
    (base : ∀ a, P a → F a ≤ M + C)
    (step : ∀ e, 0 ≤ e → (∀ a, P a → F a ≤ M + e) → ∀ a, P a → F a ≤ M + r * e) : ∀ a, P a → F a ≤ M := by
  have key (n : ℕ) : ∀ a, P a → F a ≤ M + r ^ n * C := by
    induction n with
    --> ⊢ ∀ (a : α), P a → F a ≤ M + r ^ 0 * C
    | zero => simpa using base
    --> ih : ∀ (a : α), P a → F a ≤ M + r ^ n * C  ⊢ ∀ (a : α), P a → F a ≤ M + r ^ (n + 1) * C
    | succ n ih => rw [pow_succ', mul_assoc]; /-> ⊢ ∀ (a : α), P a → F a ≤ M + r * (r ^ n * C) -/ exact step _ (by positivity) ih
  intro a ha
  --> a : α;  ha : P a
  simpa using ge_of_tendsto' (((tendsto_pow_atTop_nhds_zero_of_lt_one h0 h1).mul_const C).const_add M)
    fun n => key n a ha

/-- What today is worth. -/
def worth (p : St) : ℝ := bias p + value - bias (tom p)
/-- What picking `i` today is worth. -/
def ind (i : Fin 10) (p : St) : ℝ := pickOp bias i p - bias (tom p)
/-- The value of being told arm `i`'s state this morning. -/
def voi (i : Fin 10) (p : St) : ℝ := p i * bias (update p i 1) + (1 - p i) * bias (update p i 0) - bias p

variable {p : St}

theorem tomorrow_pii (i : Fin 10) : tomorrow i (pii i) = pii i := by rw [tomorrow_eq, al_eq]; /-> ⊢ pii i * (1 - lam i) + lam i * pii i = pii i -/ ring
theorem tomorrow_one (i : Fin 10) : tomorrow i 1 = qq i := by rw [tomorrow_eq, qq_eq, lam_eq]; /-> ⊢ al i + (1 - al i - be i) * 1 = 1 - be i -/ ring
theorem tomorrow_zero (i : Fin 10) : tomorrow i 0 = al i := by simp [tomorrow_eq]
theorem le_tomorrow {i : Fin 10} {t : ℝ} (h : t ≤ pii i) : t ≤ tomorrow i t := by
  rw [tomorrow_eq, al_eq]; /-> ⊢ t ≤ pii i * (1 - lam i) + lam i * t -/ nlinarith [lam_lt_one i]
theorem tomorrow_le {i : Fin 10} {t : ℝ} (h : t ≤ pii i) : tomorrow i t ≤ pii i := by
  rw [tomorrow_eq, al_eq]; /-> ⊢ pii i * (1 - lam i) + lam i * t ≤ pii i -/ nlinarith [lam_pos i]

theorem ind_le_worth (hp : Cube p) (i : Fin 10) : ind i p ≤ worth p := by
  rw [ind, worth, ← bias_bellman hp]; /-> ⊢ pickOp bias i p - bias (tom p) ≤ stepOp bias p - bias (tom p) -/ linarith [pickOp_le bias i p]

theorem exists_ind (hp : Cube p) : ∃ i, ind i p = worth p := by
  obtain ⟨i, hi⟩ := exists_pickOp bias p
  --> i : Fin 10;  hi : pickOp bias i p = stepOp bias p
  exact ⟨i, by rw [ind, worth, hi, bias_bellman hp]⟩

theorem bias_tom_tame1 (hp : Cube p) (i : Fin 10) :
    Tame1 (1 - lam i)⁻¹ fun t => bias (tom (update p i t)) := by
  simpa only [tom_update] using (bias_tame _ hp.tom i).tomorrow (inv_lam_pos i).le i

theorem le_ind (hp : Cube p) (i : Fin 10) : p i ≤ ind i p := by
  have := (bias_tom_tame1 hp i).three le_rfl (hp i).1 (hp i).2 le_rfl
  --> this : (1 - 0) * bias (tom (update p i (p i))) ≤ (1 - p i) * bias (tom (update p i 0)) + (p i - 0) * bias (tom (update p i 1))
  rw [update_eq_self] at this
  --> this : (1 - 0) * bias (tom p) ≤ (1 - p i) * bias (tom (update p i 0)) + (p i - 0) * bias (tom (update p i 1))
  unfold ind pickOp; /-> ⊢ p i ≤ p i * (1 + bias (tom (update p i 1))) + (1 - p i) * bias (tom (update p i 0)) - bias (tom p) -/ linarith

theorem worth_le_value (hp : Cube p) (h : ∀ i, p i ≤ pii i) : worth p ≤ value := by
  have := bias_mono hp hp.tom fun i => le_tomorrow (h i)
  --> this : bias p ≤ bias (tom p)
  unfold worth; /-> ⊢ bias p + value - bias (tom p) ≤ value -/ linarith

theorem voi_le (hp : Cube p) (i : Fin 10) :
    voi i p ≤ p i * (worth (update p i 1) - 1) + (1 - p i) * worth (update p i 0) := by
  have := ind_le_worth hp i
  --> this : ind i p ≤ worth p
  simp only [voi, worth, ind, pickOp] at *
  --> this : p i * (1 + bias (tom (update p i 1))) + (1 - p i) * bias (tom (update p i 0)) - bias (tom p) ≤ bias p + value - bias (tom p)
  --> ⊢ p i * bias (update p i 1) + (1 - p i) * bias (update p i 0) - bias p ≤ p i * (bias (update p i 1) + value - bias (tom (update p i 1)) - 1) + (1 - p i) * (bias (update p i 0) + value - bias (tom (update p i 0)))
  linarith

theorem ind_le_voi (hp : Cube p) (i : Fin 10) :
    tom p i * (1 - tom p i) * (ind i p - p i) ≤ lam i * p i * (1 - p i) * voi i (tom p) := by
  have hc := hp.tom i
  --> hc : 0 ≤ tom p i ∧ tom p i ≤ 1
  have e : tom p i = al i + lam i * p i := tomorrow_eq _ _
  have h1 := (bias_tame _ hp.tom i).three (u := tomorrow i 1) hc.1
    (by rw [e, tomorrow_eq]; nlinarith [hp i, lam_pos i]) (tomorrow_mem i one_mem01).2 le_rfl
  --> h1 : (1 - tom p i) * bias (update (tom p) i (tomorrow i 1)) ≤ (1 - tomorrow i 1) * bias (update (tom p) i (tom p i)) + (tomorrow i 1 - tom p i) * bias (update (tom p) i 1)
  have h0 := (bias_tame _ hp.tom i).three (t := tom p i) le_rfl (tomorrow_mem i zero_mem01).1
    (by rw [e, tomorrow_eq]; nlinarith [hp i, lam_pos i]) hc.2
  --> h0 : (tom p i - 0) * bias (update (tom p) i (tomorrow i 0)) ≤ (tom p i - tomorrow i 0) * bias (update (tom p) i 0) + (tomorrow i 0 - 0) * bias (update (tom p) i (tom p i))
  rw [update_eq_self, ← tom_update, tomorrow_eq] at h1 h0
  --> h1 : (1 - tom p i) * bias (tom (update p i 1)) ≤ (1 - (al i + lam i * 1)) * bias (tom p) + (al i + lam i * 1 - tom p i) * bias (update (tom p) i 1)
  --> h0 : (tom p i - 0) * bias (tom (update p i 0)) ≤ (tom p i - (al i + lam i * 0)) * bias (update (tom p) i 0) + (al i + lam i * 0 - 0) * bias (tom p)
  have h1 := mul_le_mul_of_nonneg_left h1 (mul_nonneg (hp i).1 hc.1)
  --> h1 : p i * tom p i * ((1 - tom p i) * bias (tom (update p i 1))) ≤ p i * tom p i * (… + …)
  have h0 := mul_le_mul_of_nonneg_left h0 (mul_nonneg (sub_nonneg.2 (hp i).2) (sub_nonneg.2 hc.2))
  --> h0 : (1 - p i) * (1 - tom p i) * ((tom p i - 0) * bias (tom (update p i 0))) ≤ (1 - p i) * (1 - tom p i) * (… + …)
  simp only [voi, ind, pickOp, e] at *
  --> hc : 0 ≤ al i + lam i * p i ∧ al i + lam i * p i ≤ 1;  e : True
  --> h1✝ : (1 - (al i + lam i * p i)) * bias (tom (update p i 1)) ≤ (1 - (al i + lam i * 1)) * bias (tom p) + (al i + lam i * 1 - (al i + lam i * p i)) * bias (update (tom p) i 1)
  --> h0✝ : (al i + lam i * p i - 0) * bias (tom (update p i 0)) ≤ (al i + lam i * p i - (al i + lam i * 0)) * bias (update (tom p) i 0) + (al i + lam i * 0 - 0) * bias (tom p)
  --> h1 : p i * (al i + lam i * p i) * ((1 - (al i + lam i * p i)) * bias (tom (update p i 1))) ≤ p i * (al i + lam i * p i) * (… + (al i + lam i * 1 - (al i + lam i * p i)) * bias (update (tom p) i 1))
  --> h0 : (1 - p i) * (1 - (al i + lam i * p i)) * ((al i + lam i * p i - 0) * bias (tom (update p i 0))) ≤ (1 - p i) * (1 - (al i + lam i * p i)) * ((al i + lam i * p i - (al i + lam i * 0)) * bias (update (tom p) i 0) + …)
  --> ⊢ (al i + lam i * p i) * (1 - (al i + lam i * p i)) * (p i * (1 + bias (tom (update p i 1))) + (1 - p i) * bias (tom (update p i 0)) - bias (tom p) - p i) ≤ lam i * p i * (1 - p i) * ((al i + lam i * p i) * bias (update (tom p) i 1) + (1 - (al i + lam i * p i)) * bias (update (tom p) i 0) - bias (tom p))
  linarith

theorem ind_pii_le_voi (hp : Cube p) {i : Fin 10} (h : p i = pii i) :
    ind i p ≤ pii i + lam i * voi i (tom p) := by
  have := ind_le_voi hp i
  --> this : tom p i * (1 - tom p i) * (ind i p - p i) ≤ lam i * p i * (1 - p i) * voi i (tom p)
  rw [show tom p i = pii i by rw [tom, h, tomorrow_pii], h] at this
  --> this : pii i * (1 - pii i) * (ind i p - pii i) ≤ lam i * pii i * (1 - pii i) * voi i (tom p)
  have h := mul_pos (pii_pos i) (sub_pos.2 (pii_lt_one i))
  --> h : 0 < pii i * (1 - pii i)
  exact le_of_mul_le_mul_left (by linarith) h

theorem worth_le_crude (hp : Cube p) : worth p ≤ 241 := by
  obtain ⟨i, hi⟩ := exists_ind hp
  --> i : Fin 10;  hi : ind i p = worth p
  have := abs_le.1 (bias_abs hp.tom)
  --> this : -120 ≤ bias (tom p) ∧ bias (tom p) ≤ 120
  have := abs_le.1 (bias_abs (hp.update i one_mem01).tom)
  --> this : -120 ≤ bias (tom (update p i 1)) ∧ bias (tom (update p i 1)) ≤ 120
  have := abs_le.1 (bias_abs (hp.update i zero_mem01).tom)
  --> this : -120 ≤ bias (tom (update p i 0)) ∧ bias (tom (update p i 0)) ≤ 120
  rw [← hi, ind, pickOp]
  --> ⊢ p i * (1 + bias (tom (update p i 1))) + (1 - p i) * bias (tom (update p i 0)) - bias (tom p) ≤ 241
  nlinarith [hp i]

/-- A day is never worth more than 1. -/
theorem worth_le_one (hp : Cube p) : worth p ≤ 1 := by
  refine le_of_contract (P := Cube) (F := worth) (C := 240) (r := 0.999) (by norm_num) (by norm_num) (by norm_num)
    (fun p hp => by linarith [worth_le_crude hp]) (fun e he ih p hp => ?_) p hp
  --> hp✝ : Cube p✝;  e : ℝ;  he : 0 ≤ e;  ih : ∀ (a : St), Cube a → worth a ≤ 1 + e
  --> ⊢ worth p ≤ 1 + 0.999 * e
  obtain ⟨i, hi⟩ := exists_ind hp
  --> i : Fin 10;  hi : ind i p = worth p
  have hc := hp.tom i
  --> hc : 0 ≤ tom p i ∧ tom p i ≤ 1
  have hv : voi i (tom p) ≤ 1 - tom p i + e := by
    nlinarith [voi_le hp.tom i, ih _ (hp.tom.update i one_mem01), ih _ (hp.tom.update i zero_mem01)]
  have h0 := (hp i).1
  --> h0 : 0 ≤ p i
  have h1 := sub_nonneg.2 (hp i).2
  --> h1 : 0 ≤ 1 - p i
  have hl := lam_pos i
  --> hl : 0 < lam i
  have ha := al_pos i
  --> ha : 0 < al i
  have hb := be_pos i
  --> hb : 0 < be i
  have h := (ind_le_voi hp i).trans (mul_le_mul_of_nonneg_left hv (by positivity))
  --> h : tom p i * (1 - tom p i) * (ind i p - p i) ≤ lam i * p i * (1 - p i) * (1 - tom p i + e)
  have e0 : tom p i = al i + lam i * p i := tomorrow_eq _ _
  have e1 : 1 - tom p i = be i + lam i * (1 - p i) := by linarith [lam_eq i]
  have e2 : tom p i * (1 - tom p i) =
      lam i * p i * (1 - p i) + al i * be i + lam i * (al i * (1 - p i) ^ 2 + be i * p i ^ 2) := by
    rw [e0, lam_eq]; /-> ⊢ (al i + (1 - al i - be i) * p i) * (1 - (al i + (1 - al i - be i) * p i)) = (1 - al i - be i) * p i * (1 - p i) + al i * be i + (1 - al i - be i) * … -/ ring
  have hab : 0.001 ≤ al i * be i := by unfold al be; /-> ⊢ 1e-3 ≤ (↑↑i + 3) / 200 * ((↑↑i + 7) / 100) -/ nlinarith [val_nonneg i]
  have h2 : lam i * p i * (1 - p i) ≤ 0.999 * (tom p i * (1 - tom p i)) := by
    have : 0 ≤ lam i * (al i * (1 - p i) ^ 2 + be i * p i ^ 2) := by positivity
    linarith [sq_nonneg (tom p i)]
  have h3 : lam i * p i * ((1 - p i) * (1 - tom p i)) ≤ tom p i * ((1 - p i) * (1 - tom p i)) :=
    mul_le_mul_of_nonneg_right (by linarith) (mul_nonneg h1 (by linarith))
  have pos : 0 < tom p i * (1 - tom p i) := by rw [e1, e0]; /-> ⊢ 0 < (al i + lam i * p i) * (be i + lam i * (1 - p i)) -/ positivity
  rw [← hi]
  --> ⊢ ind i p ≤ 1 + 0.999 * e
  exact le_of_mul_le_mul_left (by linarith [mul_le_mul_of_nonneg_right h2 he]) pos

theorem ind_mono (hp : Cube p) {i : Fin 10} {t : ℝ} (h : p i ≤ t) (ht : t < 1) :
    ind i p ≤ ind i (update p i t) := by
  have h3 := (bias_tom_tame1 hp i).three (hp i).1 h ht.le le_rfl
  --> h3 : (1 - p i) * bias (tom (update p i t)) ≤ (1 - t) * bias (tom (update p i (p i))) + (t - p i) * bias (tom (update p i 1))
  have h1 := mul_le_mul_of_nonneg_left ((ind_le_worth hp i).trans (worth_le_one hp)) (sub_nonneg.2 h)
  --> h1 : (t - p i) * ind i p ≤ (t - p i) * 1
  refine le_of_mul_le_mul_left ?_ (sub_pos.2 (h.trans_lt ht))
  --> ⊢ (1 - p i) * ind i p ≤ (1 - p i) * ind i (update p i t)
  simp only [ind, pickOp, update_eq_self, update_self, update_idem] at *
  --> h1 : (t - p i) * (p i * (1 + bias (tom (update p i 1))) + (1 - p i) * bias (tom (update p i 0)) - bias (tom p)) ≤ (t - p i) * 1
  --> h3 : (1 - p i) * bias (tom (update p i t)) ≤ (1 - t) * bias (tom p) + (t - p i) * bias (tom (update p i 1))
  --> ⊢ (1 - p i) * (p i * (1 + bias (tom (update p i 1))) + (1 - p i) * bias (tom (update p i 0)) - bias (tom p)) ≤ (1 - p i) * (t * (1 + bias (tom (update p i 1))) + (1 - t) * bias (tom (update p i 0)) - bias (tom (update p i t)))
  linarith

theorem ind_pii_le_worth (hp : Cube p) {i : Fin 10} (h : p i = pii i) {M : ℝ}
    (hM : worth (update (tom p) i 0) ≤ M) : ind i p ≤ pii i + lam i * ((1 - pii i) * M) := by
  refine (ind_pii_le_voi hp h).trans ?_
  --> ⊢ pii i + lam i * voi i (tom p) ≤ pii i + lam i * ((1 - pii i) * M)
  have := voi_le hp.tom i
  --> this : voi i (tom p) ≤ tom p i * (worth (update (tom p) i 1) - 1) + (1 - tom p i) * worth (update (tom p) i 0)
  rw [show tom p i = pii i by rw [tom, h, tomorrow_pii]] at this
  --> this : voi i (tom p) ≤ pii i * (worth (update (tom p) i 1) - 1) + (1 - pii i) * worth (update (tom p) i 0)
  have hl := lam_pos i
  --> hl : 0 < lam i
  gcongr
  --> ⊢ voi i (tom p) ≤ (1 - pii i) * M
  nlinarith [worth_le_one (hp.tom.update i one_mem01), pii_pos i, pii_lt_one i]

theorem tom_pii : tom pii = pii := funext tomorrow_pii

theorem value_le : value ≤ 0.716 := by
  obtain ⟨i, hi⟩ := exists_ind cube_pii
  --> i : Fin 10;  hi : ind i pii = worth pii
  have h := ind_pii_le_worth (i := i) cube_pii rfl (worth_le_value (cube_pii.tom.update i zero_mem01)
    (by rw [tom_pii]; /-> ⊢ ∀ (i_1 : Fin 10), update pii i 0 i_1 ≤ pii i_1 -/ exact update_le_self_iff.2 (pii_pos i).le))
  --> h : ind i pii ≤ pii i + lam i * ((1 - pii i) * value)
  rw [hi, worth, tom_pii] at h
  --> h : bias pii + value - bias pii ≤ pii i + lam i * ((1 - pii i) * value)
  fin_cases i <;> norm_num [pii, lam] at h <;> linarith

theorem ind_le_of_one_good (j : Fin 10) (hp : Cube p) (h : ∀ k, k ≠ j → p k ≤ pii k) {i : Fin 10} (hi : i ≠ j) :
    ind i p ≤ 0.84 := by
  refine le_of_contract (P := fun a : St × Fin 10 => Cube a.1 ∧ (∀ k, k ≠ j → a.1 k ≤ pii k) ∧ a.2 ≠ j)
    (F := fun a => ind a.2 a.1) (C := 1) (r := 0.92) (by norm_num) (by norm_num) (by norm_num)
    (fun a ha => by linarith [ind_le_worth ha.1 a.2, worth_le_one ha.1]) ?_ (p, i) ⟨hp, h, hi⟩
  --> ⊢ ∀ (e : ℝ), 0 ≤ e → (∀ (a : St × Fin 10), Cube a.1 ∧ (∀ (k : Fin 10), k ≠ j → a.1 k ≤ pii k) ∧ a.2 ≠ j → ind a.2 a.1 ≤ 0.84 + e) → ∀ (a : St × Fin 10), Cube a.1 ∧ (∀ (k : Fin 10), k ≠ j → a.1 k ≤ pii k) ∧ a.2 ≠ j → ind a.2 a.1 ≤ 0.84 + 0.92 * e
  clear! p i
  simp only [Prod.forall, and_imp]
  --> ⊢ ∀ (e : ℝ), 0 ≤ e → (∀ (a : St) (b : Fin 10), Cube a → (∀ (k : Fin 10), k ≠ j → a k ≤ pii k) → b ≠ j → ind b a ≤ 0.84 + e) → ∀ (a : St) (b : Fin 10), Cube a → (∀ (k : Fin 10), k ≠ j → a k ≤ pii k) → b ≠ j → ind b a ≤ 0.84 + 0.92 * e
  intro e he ih p i hp h hi
  --> e : ℝ;  he : 0 ≤ e
  --> ih : ∀ (a : St) (b : Fin 10), Cube a → (∀ (k : Fin 10), k ≠ j → a k ≤ pii k) → b ≠ j → ind b a ≤ 0.84 + e
  --> ⊢ ind i p ≤ 0.84 + 0.92 * e
  have upd {p : St} (h : ∀ k, k ≠ j → p k ≤ pii k) {l : Fin 10} {t : ℝ} (ht : l ≠ j → t ≤ pii l) :
      ∀ k, k ≠ j → update p l t k ≤ pii k := fun k hk => by
    --> hp : Cube p✝;  h✝ : ∀ (k : Fin 10), k ≠ j → p✝ k ≤ pii k;  l : Fin 10;  t : ℝ;  ht : l ≠ j → t ≤ pii l
    --> k : Fin 10;  hk : k ≠ j  ⊢ update p l t k ≤ pii k
    rcases eq_or_ne k l with rfl | hl
    --> ht : k ≠ j → t ≤ pii k  ⊢ update p k t k ≤ pii k
    · simpa using ht hk
    --> hl : k ≠ l
    · simpa [hl] using h k hk
  have low {p : St} (hp : Cube p) (h : ∀ k, k ≠ j → p k ≤ pii k) (hj : p j ≤ pii j) : worth p ≤ 0.716 :=
    (worth_le_value hp fun k => if e : k = j then e ▸ hj else h k e).trans value_le
  wlog hpi : p i = pii i generalizing p
  --> this : ∀ (p : St), Cube p → (∀ (k : Fin 10), k ≠ j → p k ≤ pii k) → p i = pii i → ind i p ≤ 0.84 + 0.92 * e
  --> hpi : ¬p i = pii i
  · exact (ind_mono hp (h i hi) (pii_lt_one i)).trans
      (this _ (hp.update i (cube_pii i)) (upd h fun _ => le_rfl) (by simp))
  --> hpi : p i = pii i
  have hl : lam i ≤ 0.92 := by unfold lam; /-> ⊢ (183 - 3 * ↑↑i) / 200 ≤ 0.92 -/ linarith [val_nonneg i]
  have hle := mul_le_mul_of_nonneg_right hl he
  --> hle : lam i * e ≤ 0.92 * e
  rcases le_or_gt (worth (update (tom p) i 0)) (0.84 + e) with hw | hw
  --> hw : worth (update (tom p) i 0) ≤ 0.84 + e
  · have : pii i + lam i * ((1 - pii i) * 0.84) ≤ 0.84 := by
      clear * -; fin_cases i <;> norm_num [pii, lam]
    linarith [ind_pii_le_worth hp hpi hw, mul_nonneg (mul_pos (lam_pos i) (pii_pos i)).le he]
  --> hw : 0.84 + e < worth (update (tom p) i 0)
  have key : voi i (tom p) ≤ 3 / 17 * (0.84 - pii i) + 14 / 17 * 0.716 + e := by
    have hz := hp.tom
    --> hz : Cube (tom p)
    have hr : ∀ k, k ≠ j → tom p k ≤ pii k := fun k hk => tomorrow_le (h k hk)
    have hzi : tom p i = pii i := by rw [tom, hpi, tomorrow_pii]
    generalize tom p = z at *
    --> z : St;  hw : 0.84 + e < worth (update z i 0);  hz : Cube z;  hr : ∀ (k : Fin 10), k ≠ j → z k ≤ pii k
    --> hzi : z i = pii i  ⊢ voi i z ≤ 3 / 17 * (0.84 - pii i) + 14 / 17 * 0.716 + e
    have hz0 := hz.update i zero_mem01
    --> hz0 : Cube (update z i 0)
    have hz1 := hz.update i one_mem01
    --> hz1 : Cube (update z i 1)
    have hr0 := upd hr (l := i) fun _ => (pii_pos i).le
    --> hr0 : ∀ (k : Fin 10), k ≠ j → update z i 0 k ≤ pii k
    obtain ⟨k, hk⟩ := exists_ind hz0
    --> k : Fin 10;  hk : ind k (update z i 0) = worth (update z i 0)
    obtain rfl : k = j := by
      by_contra hne
      --> hne : ¬k = j  ⊢ False
      linarith [ih _ k hz0 hr0 hne]
    have hzj : 3 / 17 ≤ z k := by
      by_contra hne
      --> hne : ¬3 / 17 ≤ z k  ⊢ False
      linarith [low hz0 hr0 (by rw [update_of_ne hi.symm]; /-> ⊢ z k ≤ pii k -/ linarith [pii_ge k])]
    have a1 := mul_le_mul_of_nonneg_left (add_le_add (worth_le_one hz1) (le_ind hz1 k)) (pii_pos i).le
    --> a1 : pii i * (worth (update z i 1) + update z i 1 k) ≤ pii i * (1 + ind k (update z i 1))
    have a0 := congrArg ((1 - pii i) * ·) hk
    --> a0 : (1 - pii i) * ind k (update z i 0) = (1 - pii i) * worth (update z i 0)
    have a2 := ind_le_worth hz k
    --> a2 : ind k z ≤ worth z
    have b1 := mul_le_mul_of_nonneg_left (ih _ i (hz.update k one_mem01) (upd hr (by simp)) hi) (hz k).1
    --> b1 : z k * ind i (update z k 1) ≤ z k * (0.84 + e)
    have b0 := mul_le_mul_of_nonneg_left ((ind_le_worth (hz.update k zero_mem01) i).trans
      (low (hz.update k zero_mem01) (upd hr (by simp)) (by simpa using (pii_pos k).le))) (sub_nonneg.2 (hz k).2)
    --> b0 : (1 - z k) * ind i (update z k 0) ≤ (1 - z k) * 0.716
    have c1 := mul_le_mul_of_nonneg_left (hz k).2 he
    --> c1 : e * z k ≤ e * 1
    have c2 := mul_le_mul_of_nonneg_left hzj (show 0 ≤ pii i - 0.124 by linarith [pii_ge i])
    --> c2 : (pii i - 0.124) * (3 / 17) ≤ (pii i - 0.124) * z k
    simp only [voi, worth, ind, pickOp, update_of_ne hi, update_of_ne hi.symm, update_comm hi, hzi]
      at a0 a1 a2 b0 b1 ⊢
    --> a2 : z k * (1 + bias (tom (update z k 1))) + (1 - z k) * bias (tom (update z k 0)) - bias (tom z) ≤ bias z + value - bias (tom z)
    --> a0 : (1 - pii i) * (z k * (1 + bias (tom (update (update z k 1) i 0))) + (1 - z k) * bias (tom (update (update z k 0) i 0)) - bias (tom (update z i 0))) = (1 - pii i) * (bias (update z i 0) + value - bias (tom (update z i 0)))
    --> a1 : pii i * (bias (update z i 1) + value - bias (tom (update z i 1)) + z k) ≤ pii i * (1 + (z k * (1 + bias (tom (update (update z k 1) i 1))) + (1 - z k) * bias (tom (update (update z k 0) i 1)) - bias (tom (update z i 1))))
    --> b0 : (1 - z k) * (pii i * (1 + bias (tom (update (update z k 0) i 1))) + (1 - pii i) * bias (tom (update (update z k 0) i 0)) - bias (tom (update z k 0))) ≤ (1 - z k) * 0.716
    --> b1 : z k * (pii i * (1 + bias (tom (update (update z k 1) i 1))) + (1 - pii i) * bias (tom (update (update z k 1) i 0)) - bias (tom (update z k 1))) ≤ z k * (0.84 + e)
    --> ⊢ pii i * bias (update z i 1) + (1 - pii i) * bias (update z i 0) - bias z ≤ …
    linarith
  have : pii i + lam i * (3 / 17 * (0.84 - pii i) + 14 / 17 * 0.716) ≤ 0.84 := by
    clear * -; fin_cases i <;> norm_num [pii, lam]
  linarith [ind_pii_le_voi hp hpi, mul_le_mul_of_nonneg_left key (lam_pos i).le]

/-- Staying is optimal, in p-coordinates. -/
theorem bias_stay {j : Fin 10} (hp : Cube p) (h : ∀ k, k ≠ j → p k ≤ pii k) (hj : p j = qq j) :
    bias p + value = pickOp bias j p := by
  have : worth p ≤ ind j p := by
    obtain ⟨i, hi⟩ := exists_ind hp
    --> i : Fin 10;  hi : ind i p = worth p
    rcases eq_or_ne i j with rfl | hne
    --> h : ∀ (k : Fin 10), k ≠ i → p k ≤ pii k;  hj : p i = qq i  ⊢ worth p ≤ ind i p
    · exact hi.ge
    --> hne : i ≠ j
    · unfold qq at hj
      --> hj : p j = (93 - ↑↑j) / 100
      linarith [ind_le_of_one_good j hp h hne, le_ind hp j, val_le j]
  have := this.antisymm (ind_le_worth hp j)
  --> this : worth p = ind j p
  unfold worth ind at this
  --> this : bias p + value - bias (tom p) = pickOp bias j p - bias (tom p)
  linarith

end
end Base

end

section -- Base.Main


/-! THE API (`import Base.Main`, `open Base`). See Defs.lean for `St al be qq lam pii Cube pr age Nice`.
A state `x` is the morning's state, before choosing.  Also useful, from Stay.lean and Exist.lean:
`value_le : value ≤ 0.716`, `le_of_contract` (maximum principle), `le_add_sum_of_update`. -/
namespace Base
open Function Finset
noncomputable section

/-- The optimal bias when arm `i` is good with probability `pr x i = pii i * (1 - x i)`. -/
@[irreducible] def V (x : St) : ℝ := bias (pr x)
/-- The optimal bias when arm `j` was seen good yesterday (`x j` is ignored). -/
@[irreducible] def G (j : Fin 10) (x : St) : ℝ := bias (update (pr x) j (qq j))
/-- The optimal bias when arm `j` was seen bad yesterday (`x j` is ignored). -/
def B (j : Fin 10) (x : St) : ℝ := V (update x j (lam j))
/-- Pick arm `i` today, then play optimally. -/
def Q (i : Fin 10) (x : St) : ℝ :=
  pr x i - value + pr x i * G i (age 1 x) + (1 - pr x i) * B i (age 1 x)
/-- A fixed optimal policy. -/
@[irreducible] def opt (x : St) : Fin 10 := (exists_pickOp bias (pr x)).choose

variable {x y : St} {f : St → ℝ}

/-! ### From p-coordinates to x-coordinates -/
theorem cube_pr (hx : Cube x) : Cube (pr x) := fun i => ⟨pr_nonneg hx i, (pr_lt_one hx i).le⟩
theorem qq_mem (i : Fin 10) : 0 ≤ qq i ∧ qq i ≤ 1 := ⟨(qq_pos i).le, (qq_lt_one i).le⟩
theorem al_mem (i : Fin 10) : 0 ≤ al i ∧ al i ≤ 1 := ⟨(al_pos i).le, (al_lt_one i).le⟩
theorem tom_pr (x : St) : tom (pr x) = pr (age 1 x) := by
  ext i; simp only [tom, pr, age, tomorrow_eq, al_eq]; /-> i : Fin 10  ⊢ pii i * (1 - lam i) + lam i * (pii i * (1 - x i)) = pii i * (1 - lam i ^ 1 * x i) -/ ring
theorem pr_update_eq (x : St) (i : Fin 10) (t : ℝ) : pr (update x i t) = update (pr x) i (pii i * (1 - t)) := by
  ext j; /-> j : Fin 10  ⊢ pr (update x i t) j = update (pr x) i (pii i * (1 - t)) j -/ rcases eq_or_ne j i with rfl | h <;> simp [pr, *]
theorem V_def : V = fun x => bias (pr x) := by ext; /-> x✝ : St  ⊢ V x✝ = bias (pr x✝) -/ rw [V]
theorem G_def (j : Fin 10) : G j = fun x => bias (update (pr x) j (qq j)) := by ext; /-> x✝ : St  ⊢ G j x✝ = bias (update (pr x✝) j (qq j)) -/ rw [G]
theorem B_def (j : Fin 10) : B j = fun x => bias (update (pr x) j (al j)) := by
  ext; /-> x✝ : St  ⊢ B j x✝ = bias (update (pr x✝) j (al j)) -/ rw [B, V, pr_update_eq, al_eq]
theorem Q_def (i : Fin 10) : Q i = fun x => pickOp bias i (pr x) - value := by
  ext; simp only [Q, pickOp, G_def, B_def, tom_update, tom_pr, tomorrow_one, tomorrow_zero]; /-> x✝ : St  ⊢ pr x✝ i - value + pr x✝ i * bias (update (pr (age 1 x✝)) i (qq i)) + (1 - pr x✝ i) * bias (update (pr (age 1 x✝)) i (al i)) = pr x✝ i * (1 + bias (update (pr (age 1 x✝)) i (qq i))) + (1 - pr x✝ i) * bias (update (pr (age 1 x✝)) i (al i)) - value -/ ring

theorem Tame.fix (hf : Tame f) (j : Fin 10) {c : ℝ} (hc : 0 ≤ c ∧ c ≤ 1) : Tame fun p => f (update p j c) := by
  intro p hp i
  --> p : St;  hp : Cube p;  i : Fin 10
  --> ⊢ Tame1 (1 - lam i)⁻¹ fun t => (fun p => f (update p j c)) (update p i t)
  rcases eq_or_ne i j with rfl | h
  --> ⊢ Tame1 (1 - lam i)⁻¹ fun t => (fun p => f (update p i c)) (update p i t)
  · simp only [update_idem]
    --> ⊢ Tame1 (1 - lam i)⁻¹ fun t => f (update p i c)
    exact ⟨fun _ _ _ => by linarith, fun _ _ => le_add_of_nonneg_right
      (mul_nonneg (inv_lam_pos i).le (le_max_right _ _))⟩
  --> h : i ≠ j
  · simpa only [update_comm h] using hf _ (hp.update j hc) i

theorem Tame.nice (hf : Tame f) : Nice fun x => f (pr x) where
  convex x hx i := ⟨convex_Icc _ _, fun s hs t ht a b ha hb hab => by
    --> ⊢ (fun t => (fun x => f (pr x)) (update x i t)) (a • s + b • t) ≤ a • (fun t => (fun x => f (pr x)) (update x i t)) s + b • (fun t => (fun x => f (pr x)) (update x i t)) t
    obtain rfl : a = 1 - b := by linarith
    --> ⊢ … ((1 - b) • s + b • t) ≤ (1 - b) • … + …
    have m {t : ℝ} (ht : 0 ≤ t ∧ t ≤ 1) := cube_pr (x := fun _ => t) (fun _ => ht) i
    --> m : ∀ {t : ℝ}, 0 ≤ t ∧ t ≤ 1 → 0 ≤ pr (fun x => t) i ∧ pr (fun x => t) i ≤ 1
    simp only [pr_update_eq, smul_eq_mul]
    --> ⊢ f (update (pr x) i (pii i * (1 - ((1 - b) * s + b * t)))) ≤ (1 - b) * f (update (pr x) i (pii i * (1 - s))) + b * f (update (pr x) i (pii i * (1 - t)))
    rw [show pii i * (1 - ((1 - b) * s + b * t)) = (1 - b) * (pii i * (1 - s)) + b * (pii i * (1 - t)) by ring]
    --> ⊢ f (update (pr x) i ((1 - b) * (pii i * (1 - s)) + b * (pii i * (1 - t)))) ≤ …
    exact (hf _ (cube_pr hx) i).convex (m hs) (m ht) ⟨hb, by linarith⟩⟩
  anti {x y} hx hy h := by
    --> ⊢ f (pr y) ≤ f (pr x)
    have (i : Fin 10) : pr y i ≤ pr x i := by unfold pr; /-> ⊢ pii i * (1 - y i) ≤ pii i * (1 - x i) -/ nlinarith [h i, pii_pos i]
    simpa [this] using hf.lip (cube_pr hx) (cube_pr hy)

/-! ### Shape -/
theorem V_nice : Nice V := V_def ▸ bias_tame.nice
theorem G_nice (j : Fin 10) : Nice (G j) := G_def j ▸ (bias_tame.fix j (qq_mem j)).nice
theorem B_nice (j : Fin 10) : Nice (B j) := B_def j ▸ (bias_tame.fix j (al_mem j)).nice
theorem Q_nice (j : Fin 10) : Nice (Q j) := by
  simpa [Q_def, sub_eq_add_neg] using ((bias_tame.pickOp j).scale one_mem01 (-value)).nice

/-- Splitting one coordinate into any number of values. The mean may be rounded down. -/
theorem Nice.split_sum (hf : Nice f) (hx : Cube x) (i : Fin 10) {κ : Type} (s : Finset κ) (w z : κ → ℝ)
    (hw : ∀ k ∈ s, 0 ≤ w k) (h1 : ∑ k ∈ s, w k = 1) (hz : ∀ k ∈ s, 0 ≤ z k ∧ z k ≤ 1)
    (hm : ∑ k ∈ s, w k * z k ≤ x i) : f x ≤ ∑ k ∈ s, w k * f (update x i (z k)) :=
  (hf.anti (hx.update i ((convex_Icc (0 : ℝ) 1).sum_mem hw h1 hz)) hx (update_le_self_iff.2 hm)).trans
    ((hf.convex x hx i).map_sum_le hw h1 hz)

/-- Splitting one coordinate. The mean may be rounded down. -/
theorem Nice.split (hf : Nice f) (hx : Cube x) (i : Fin 10) {u v w : ℝ} (hu : 0 ≤ u ∧ u ≤ 1)
    (hv : 0 ≤ v ∧ v ≤ 1) (hw : 0 ≤ w ∧ w ≤ 1) (hm : (1 - w) * u + w * v ≤ x i) :
    f x ≤ (1 - w) * f (update x i u) + w * f (update x i v) := by
  simpa using hf.split_sum hx i univ ![1 - w, w] ![u, v] (by simp [hw]) (by simp) (by simp [hu, hv]) (by simpa)

theorem jensen_aux {κ : Type} [Fintype κ] (S : ℝ → Prop) (n : ℕ) (f : (Fin n → ℝ) → ℝ) (x : Fin n → ℝ)
    (w z : Fin n → κ → ℝ) (hw : ∀ i k, 0 ≤ w i k) (hx : ∀ i, S (x i)) (hz : ∀ i k, S (z i k))
    (h : ∀ y : Fin n → ℝ, (∀ i, S (y i)) → ∀ i, f (update y i (x i)) ≤ ∑ k, w i k * f (update y i (z i k))) :
    f x ≤ ∑ σ : Fin n → κ, (∏ i, w i (σ i)) * f fun i => z i (σ i) := by
  induction n with
  --> f : (Fin 0 → ℝ) → ℝ;  x : Fin 0 → ℝ;  w z : Fin 0 → κ → ℝ;  hw : ∀ (i : Fin 0) (k : κ), 0 ≤ w i k
  --> hx : ∀ (i : Fin 0), S (x i);  hz : ∀ (i : Fin 0) (k : κ), S (z i k)
  --> h : ∀ (y : Fin 0 → ℝ), (∀ (i : Fin 0), S (y i)) → ∀ (i : Fin 0), …
  | zero => simpa using (congrArg f (Subsingleton.elim _ _)).le
  | succ n ih =>
    --> ih : ∀ (f : (Fin n → ℝ) → ℝ) (x : Fin n → ℝ) (w z : Fin n → κ → ℝ), (∀ (i : Fin n) (k : κ), 0 ≤ w i k) → (∀ (i : Fin n), S (x i)) → (∀ (i : Fin n) (k : κ), S (z i k)) → (∀ (y : Fin n → ℝ), (∀ (i : Fin n), S (y i)) → ∀ (i : Fin n), f (update y i (x i)) ≤ ∑ k, w i k * f (update y i (z i k))) → f x ≤ ∑ σ, (∏ i, w i (σ i)) * f fun i => z i (σ i)
    --> f : (Fin (n + 1) → ℝ) → ℝ;  x : Fin (n + 1) → ℝ;  w z : Fin (n + 1) → κ → ℝ
    --> hw : ∀ (i : Fin (n + 1)) (k : κ), 0 ≤ w i k;  hx : ∀ (i : Fin (n + 1)), S (x i)
    --> hz : ∀ (i : Fin (n + 1)) (k : κ), S (z i k)
    --> h : ∀ (y : Fin (n + 1) → ℝ), (∀ (i : Fin (n + 1)), S (y i)) → ∀ (i : Fin (n + 1)), …
    have h0 := h x hx 0
    --> h0 : f (update x 0 (x 0)) ≤ ∑ k, w 0 k * f (update x 0 (z 0 k))
    rw [update_eq_self] at h0
    --> h0 : f x ≤ ∑ k, w 0 k * f (update x 0 (z 0 k))
    rw [← (Fin.consEquiv fun _ => κ).sum_comp, Fintype.sum_prod_type]
    --> ⊢ f x ≤ ∑ x, ∑ y, (∏ i, w i ((Fin.consEquiv fun x => κ) (x, y) i)) * f fun i => z i ((Fin.consEquiv fun x => κ) (x, y) i)
    refine h0.trans (sum_le_sum fun k _ => ?_)
    --> k : κ;  x✝ : k ∈ univ
    --> ⊢ w 0 k * f (update x 0 (z 0 k)) ≤ ∑ y, (∏ i, w i ((Fin.consEquiv fun x => κ) (k, y) i)) * f fun i => z i ((Fin.consEquiv fun x => κ) (k, y) i)
    have := ih (fun y => f (Fin.cons (z 0 k) y)) (Fin.tail x) (Fin.tail w) (Fin.tail z) (fun _ => hw _)
      (fun _ => hx _) (fun _ => hz _) fun y hy i => by
        --> y : Fin n → ℝ;  hy : ∀ (i : Fin n), S (y i);  i : Fin n
        --> ⊢ f (Fin.cons (z 0 k) (update y i (Fin.tail x i))) ≤ ∑ k_1, Fin.tail w i k_1 * f (Fin.cons (z 0 k) (update y i (Fin.tail z i k_1)))
        simpa only [Fin.cons_update, Fin.tail] using h (Fin.cons (z 0 k) y) (Fin.cases (hz 0 k) hy) i.succ
    --> this : f (Fin.cons (z 0 k) (Fin.tail x)) ≤ ∑ σ, (∏ i, Fin.tail w i (σ i)) * f (Fin.cons (z 0 k) fun i => Fin.tail z i (σ i))
    rw [← Fin.update_cons_zero (x 0), Fin.cons_self_tail] at this
    --> this : f (update x 0 (z 0 k)) ≤ ∑ σ, (∏ i, Fin.tail w i (σ i)) * f (Fin.cons (z 0 k) fun i => Fin.tail z i (σ i))
    refine (mul_le_mul_of_nonneg_left this (hw 0 k)).trans_eq ?_
    --> ⊢ w 0 k * ∑ σ, (∏ i, Fin.tail w i (σ i)) * f (Fin.cons (z 0 k) fun i => Fin.tail z i (σ i)) = …
    rw [mul_sum]
    --> ⊢ ∑ i, w 0 k * ((∏ i_1, Fin.tail w i_1 (i i_1)) * f (Fin.cons (z 0 k) fun i_1 => Fin.tail z i_1 (i i_1))) = …
    refine sum_congr rfl fun σ _ => ?_
    --> σ : Fin n → κ;  x✝ : σ ∈ univ
    --> ⊢ w 0 k * ((∏ i, Fin.tail w i (σ i)) * f (Fin.cons (z 0 k) fun i => Fin.tail z i (σ i))) = (∏ i, w i ((Fin.consEquiv fun x => κ) (k, σ) i)) * f fun i => z i ((Fin.consEquiv fun x => κ) (k, σ) i)
    rw [Fin.prod_univ_succ, mul_assoc]
    --> ⊢ … = w 0 ((Fin.consEquiv fun x => κ) (k, σ) 0) * ((∏ i, w i.succ ((Fin.consEquiv fun x => κ) (k, σ) i.succ)) * …)
    congr 3
    --> ⊢ (Fin.cons (z 0 k) fun i => Fin.tail z i (σ i)) = fun i => z i ((Fin.consEquiv fun x => κ) (k, σ) i)
    exact funext (Fin.cases rfl fun _ => rfl)

/-- Splitting all coordinates independently: coordinate `i` becomes `z i k` with probability `w i k`. -/
theorem Nice.jensen (hf : Nice f) (hx : Cube x) {κ : Type} [Fintype κ] (w z : Fin 10 → κ → ℝ)
    (hw : ∀ i k, 0 ≤ w i k) (h1 : ∀ i, ∑ k, w i k = 1) (hz : ∀ i k, 0 ≤ z i k ∧ z i k ≤ 1)
    (hm : ∀ i, ∑ k, w i k * z i k ≤ x i) :
    f x ≤ ∑ σ : Fin 10 → κ, (∏ i, w i (σ i)) * f fun i => z i (σ i) :=
  jensen_aux (fun t => 0 ≤ t ∧ t ≤ 1) 10 f x w z hw hx hz fun y hy i => by
    --> ⊢ f (update y i (x i)) ≤ ∑ k, w i k * f (update y i (z i k))
    simpa using hf.split_sum (Cube.update hy i (hx i)) i univ (w i) (z i) (fun k _ => hw i k) (h1 i)
      (fun k _ => hz i k) (by simpa using hm i)

/-! ### A priori bounds -/
/-- `f` falls by at most `L i` per unit of `x i`, and never rises. -/
def Lip (L : St) (f : St → ℝ) : Prop :=
  ∀ {x y : St}, Cube x → Cube y → f x ≤ f y + ∑ i, L i * max (y i - x i) 0
/-- 2.08 … 1.24 -/
def lip0 (i : Fin 10) : ℝ := pii i / (1 - lam i)

theorem Tame.lip_pr (hf : Tame f) : Lip lip0 fun x => f (pr x) := fun {x y} hx hy => by
  --> ⊢ (fun x => f (pr x)) x ≤ (fun x => f (pr x)) y + ∑ i, lip0 i * max (y i - x i) 0
  refine (hf.lip (cube_pr hy) (cube_pr hx)).trans_eq (congrArg _ (sum_congr rfl fun i _ => ?_))
  --> i : Fin 10;  x✝ : i ∈ univ  ⊢ (1 - lam i)⁻¹ * max (pr x i - pr y i) 0 = lip0 i * max (y i - x i) 0
  rw [lip0, div_eq_inv_mul, mul_assoc, mul_max_of_nonneg _ _ (pii_pos i).le, pr, pr]
  --> ⊢ (1 - lam i)⁻¹ * max (pii i * (1 - x i) - pii i * (1 - y i)) 0 = (1 - lam i)⁻¹ * max (pii i * (y i - x i)) (pii i * 0)
  congr 2 <;> ring

theorem V_lip : Lip lip0 V := by rw [V_def]; /-> ⊢ Lip lip0 fun x => bias (pr x) -/ exact bias_tame.lip_pr
theorem G_lip (j : Fin 10) : Lip lip0 (G j) := by rw [G_def]; /-> ⊢ Lip lip0 fun x => bias (update (pr x) j (qq j)) -/ exact (bias_tame.fix j (qq_mem j)).lip_pr
theorem B_lip (j : Fin 10) : Lip lip0 (B j) := by rw [B_def]; /-> ⊢ Lip lip0 fun x => bias (update (pr x) j (al j)) -/ exact (bias_tame.fix j (al_mem j)).lip_pr

theorem V_zero : V 0 = 0 := by
  rw [V, show pr 0 = pii by ext; simp [pr], bias_pii]
theorem V_nonpos (hx : Cube x) : V x ≤ 0 := V_zero ▸ V_nice.anti cube_zero hx fun i => (hx i).1
theorem V_ge (hx : Cube x) : -17 ≤ V x := by
  have h1 := V_nice.anti hx cube_one fun i => (hx i).2
  --> h1 : V 1 ≤ V x
  have h2 := V_lip cube_zero cube_one
  --> h2 : V 0 ≤ V 1 + ∑ i, lip0 i * max (1 i - 0 i) 0
  norm_num [V_zero, Fin.sum_univ_succ, lip0, pii, lam] at h2
  --> h2 : 0 ≤ V 1 + 20478836687692241055705 / 1250871113852577192976
  linarith

/-! ### The Bellman equation -/
theorem Q_le_V (hx : Cube x) (i : Fin 10) : Q i x ≤ V x := by
  simp only [Q_def, V_def]; /-> ⊢ pickOp bias i (pr x) - value ≤ bias (pr x) -/ linarith [pickOp_le bias i (pr x), bias_bellman (cube_pr hx)]
theorem V_eq (hx : Cube x) : V x = Q (opt x) x := by
  simp only [Q_def, V_def, opt]; /-> ⊢ bias (pr x) = pickOp bias ⋯.choose (pr x) - value -/ linarith [(exists_pickOp bias (pr x)).choose_spec, bias_bellman (cube_pr hx)]
theorem V_le (hx : Cube x) {c : ℝ} (h : ∀ i, Q i x ≤ c) : V x ≤ c := V_eq hx ▸ h _

@[simp] theorem G_update (j : Fin 10) (x : St) (t : ℝ) : G j (update x j t) = G j x := by
  simp [G_def, pr_update_eq]
@[simp] theorem B_update (j : Fin 10) (x : St) (t : ℝ) : B j (update x j t) = B j x := by simp [B]

/-- Staying on a good arm is optimal. -/
theorem G_eq (hx : Cube x) (j : Fin 10) :
    G j x = qq j - value + qq j * G j (age 1 x) + be j * B j (age 1 x) := by
  have := bias_stay (j := j) ((cube_pr hx).update j (qq_mem j)) (fun k hk => by simpa [hk] using pr_le hx k) (by simp)
  --> this : bias (update (pr x) j (qq j)) + value = pickOp bias j (update (pr x) j (qq j))
  simp only [pickOp, update_self, update_idem, tom_update, tom_pr, tomorrow_one, tomorrow_zero] at this
  --> this : … = qq j * (1 + bias (update (pr (age 1 x)) j (qq j))) + (1 - qq j) * bias (update (pr (age 1 x)) j (al j))
  simp only [G_def, B_def, show be j = 1 - qq j by linarith [qq_eq j]]
  --> ⊢ bias (update (pr x) j (qq j)) = qq j - value + qq j * bias (update (pr (age 1 x)) j (qq j)) + (1 - qq j) * bias (update (pr (age 1 x)) j (al j))
  linarith

theorem G_unroll (hx : Cube x) (j : Fin 10) (n : ℕ) :
    G j x = (1 - qq j ^ n) * ((qq j - value) / be j) + ∑ k ∈ range n, qq j ^ k * be j * B j (age (k + 1) x)
      + qq j ^ n * G j (age n x) := by
  induction n with
  --> ⊢ G j x = (1 - qq j ^ 0) * ((qq j - value) / be j) + ∑ k ∈ range 0, … + qq j ^ 0 * G j (age 0 x)
  | zero => simp
  | succ n ih =>
    --> ih : G j x = (1 - qq j ^ n) * ((qq j - value) / be j) + ∑ k ∈ range n, qq j ^ k * be j * B j (age (k + 1) x) + qq j ^ n * G j (age n x)
    --> ⊢ G j x = (1 - qq j ^ (n + 1)) * ((qq j - value) / be j) + ∑ k ∈ range (n + 1), … + qq j ^ (n + 1) * G j (age (n + 1) x)
    have e : (qq j - value) / be j * (1 - qq j) = qq j - value := by
      rw [show 1 - qq j = be j by linarith [qq_eq j], div_mul_cancel₀ _ (be_pos j).ne']
    rw [ih, G_eq (hx.age n), age_age, sum_range_succ]
    --> ⊢ (1 - qq j ^ n) * ((qq j - value) / be j) + ∑ k ∈ range n, … + qq j ^ n * (qq j - value + qq j * G j (age (n + 1) x) + be j * B j (age (n + 1) x)) = (1 - qq j ^ (n + 1)) * ((qq j - value) / be j) + (∑ x_1 ∈ range n, qq j ^ x_1 * be j * B j (age (x_1 + 1) x) + qq j ^ n * be j * B j (age (n + 1) x)) + …
    linear_combination -qq j ^ n * e

theorem G_zero (j : Fin 10) : G j 0 = (qq j - value) / be j + B j 0 := by
  have h := G_eq cube_zero j
  --> h : G j 0 = qq j - value + qq j * G j (age 1 0) + be j * B j (age 1 0)
  have := be_pos j
  --> this : 0 < be j
  rw [age_zero_right] at h
  --> h : G j 0 = qq j - value + qq j * G j 0 + be j * B j 0
  field_simp
  --> ⊢ G j 0 * be j = qq j - value + be j * B j 0
  linear_combination h + G j 0 * qq_eq j

theorem hasSum_qq (j : Fin 10) (c : ℝ) : HasSum (fun k => qq j ^ k * be j * c) c := by
  have := ((hasSum_geometric_of_lt_one (qq_pos j).le (qq_lt_one j)).mul_right (be j)).mul_right c
  --> this : HasSum (fun i => qq j ^ i * be j * c) ((1 - qq j)⁻¹ * be j * c)
  rwa [show 1 - qq j = be j by linarith [qq_eq j], inv_mul_cancel₀ (be_pos j).ne', one_mul] at this

theorem G_hasSum (hx : Cube x) (j : Fin 10) :
    HasSum (fun k => qq j ^ k * be j * B j (age (k + 1) x)) (G j x - (qq j - value) / be j) := by
  have hq := qq_pos j
  --> hq : 0 < qq j
  have t0 := tendsto_pow_atTop_nhds_zero_of_lt_one hq.le (qq_lt_one j)
  --> t0 : Filter.Tendsto (fun n => qq j ^ n) Filter.atTop (nhds 0)
  have t1 : Filter.Tendsto (fun n => qq j ^ n * G j (age n x)) Filter.atTop (nhds 0) :=
    tendsto_of_tendsto_of_tendsto_of_le_of_le (by simpa using t0.mul_const (G j 1))
      (by simpa using t0.mul_const (G j 0))
      (fun n => mul_le_mul_of_nonneg_left ((G_nice j).anti (hx.age n) cube_one fun i => (hx.age n i).2) (by positivity))
      (fun n => mul_le_mul_of_nonneg_left ((G_nice j).anti cube_zero (hx.age n) fun i => (hx.age n i).1) (by positivity))
  suffices HasSum (fun k => -(qq j ^ k * be j * B j (age (k + 1) x))) (-(G j x - (qq j - value) / be j)) by
    --> this : HasSum (fun k => -(qq j ^ k * be j * B j (age (k + 1) x))) (-(G j x - (qq j - value) / be j))
    simpa using this.neg
  rw [hasSum_iff_tendsto_nat_of_nonneg fun k => neg_nonneg.2 (mul_nonpos_of_nonneg_of_nonpos
    (mul_nonneg (by positivity) (be_pos j).le) (show B j _ ≤ 0 from V_nonpos ((hx.age _).update j (lam_mem j))))]
  --> ⊢ Filter.Tendsto (fun n => ∑ i ∈ range n, -(qq j ^ i * be j * B j (age (i + 1) x))) Filter.atTop (nhds (-(G j x - (qq j - value) / be j)))
  convert (t1.sub (t0.mul_const ((qq j - value) / be j))).sub_const (G j x - (qq j - value) / be j) using 2 with n
  --> n : ℕ
  --> ⊢ … = qq j ^ n * G j (age n x) - qq j ^ n * ((qq j - value) / be j) - (G j x - (qq j - value) / be j)
  · rw [sum_neg_distrib]; /-> ⊢ -∑ x_1 ∈ range n, qq j ^ x_1 * be j * B j (age (x_1 + 1) x) = … -/ linarith [G_unroll hx j n]
  --> ⊢ -(G j x - (qq j - value) / be j) = 0 - 0 * ((qq j - value) / be j) - (G j x - (qq j - value) / be j)
  · ring

theorem G_ge (hx : Cube x) (j : Fin 10) : (qq j - value) / be j + B j (age 1 x) ≤ G j x := by
  refine le_sub_iff_add_le'.1 (hasSum_le (fun k => ?_) (hasSum_qq j _) (G_hasSum hx j))
  --> k : ℕ  ⊢ qq j ^ k * be j * B j (age 1 x) ≤ qq j ^ k * be j * B j (age (k + 1) x)
  refine mul_le_mul_of_nonneg_left ((B_nice j).anti (hx.age _) (hx.age _) ?_)
    (mul_pos (pow_pos (qq_pos j) k) (be_pos j)).le
  --> ⊢ ∀ (i : Fin 10), age (k + 1) x i ≤ age 1 x i
  rw [add_comm, ← age_age]
  --> ⊢ ∀ (i : Fin 10), age k (age 1 x) i ≤ age 1 x i
  exact age_le (hx.age 1) k

theorem G_le (hx : Cube x) (j : Fin 10) : G j x ≤ (qq j - value) / be j + B j 0 :=
  G_zero j ▸ (G_nice j).anti cube_zero hx fun i => (hx i).1

theorem le_value : 0.27 ≤ value := by
  have h0 := Q_le_V (cube_zero.update 9 (lam_mem 9)) 9
  --> h0 : Q 9 (update 0 9 (lam 9)) ≤ V (update 0 9 (lam 9))
  rw [Q, age_update, age_zero_right, G_update, B_update, G_zero, ← B] at h0
  --> h0 : pr (update 0 9 (lam 9)) 9 - value + pr (update 0 9 (lam 9)) 9 * ((qq 9 - value) / be 9 + B 9 0) + (1 - pr (update 0 9 (lam 9)) 9) * B 9 0 ≤ B 9 0
  norm_num [pr, pii, qq, be, show lam 9 = 0.78 by norm_num [lam]] at h0
  --> h0 : 3 / 50 - value + 3 / 50 * ((21 / 25 - value) / (4 / 25) + B 9 0) + 47 / 50 * B 9 0 ≤ B 9 0
  linarith

end
end Base

end

section -- Lower.Math


/-! Facts0 about the bias and about quadratics that don't mention the program. -/
namespace Game
open Base Function Finset
noncomputable section

/-- The bias when arm `mode` was seen good yesterday, or none was. -/
def val (mode : ℕ) (x : St) : ℝ := if h : mode < 10 then G ⟨mode, h⟩ x else V x

@[simp] theorem val_good (a : Fin 10) : val a = G a := by ext; /-> x✝ : St  ⊢ val (↑a) x✝ = G a x✝ -/ simp [val]
@[simp] theorem val_bad : val 10 = V := by ext; /-> x✝ : St  ⊢ val 10 x✝ = V x✝ -/ simp [val]

theorem val_anti (mode : ℕ) {x y : St} (hx : Cube x) (hy : Cube y) (h : ∀ i, x i ≤ y i) :
    val mode y ≤ val mode x := by
  unfold val
  --> ⊢ (if h : mode < 10 then G ⟨mode, h⟩ y else V y) ≤ if h : mode < 10 then G ⟨mode, h⟩ x else V x
  split
  --> h✝ : mode < 10  ⊢ G ⟨mode, h✝⟩ y ≤ G ⟨mode, h✝⟩ x
  exacts [(G_nice _).anti hx hy h, V_nice.anti hx hy h]

theorem B_le_G {x : St} (hx : Cube x) (a : Fin 10) : B a x ≤ G a x := by
  have : 0 ≤ (qq a - value) / be a := div_nonneg (by unfold qq; linarith [value_le, val_le a]) (be_pos a).le
  linarith [G_ge hx a, (B_nice a).anti (hx.age 1) hx (age_le hx 1)]

theorem val_ge (mode : ℕ) {x : St} (hx : Cube x) : -17 ≤ val mode x := by
  unfold val
  --> ⊢ -17 ≤ if h : mode < 10 then G ⟨mode, h⟩ x else V x
  split
  --> h✝ : mode < 10  ⊢ -17 ≤ G ⟨mode, h✝⟩ x
  exacts [(V_ge (hx.update _ (lam_mem _))).trans (B_le_G hx _), V_ge hx]

def Box (x : St) : Prop := ∀ i, 0 ≤ x i ∧ x i ≤ lam i

theorem Box.cube {x : St} (h : Box x) : Cube x := fun i => ⟨(h i).1, (h i).2.trans (lam_mem i).2⟩

def next (a : Fin 10) (x : St) : St := update (age 1 x) a (lam a)

theorem box_next (a : Fin 10) {x : St} (hx : Cube x) : Box (next a x) := fun i => by
  --> ⊢ 0 ≤ next a x i ∧ next a x i ≤ lam i
  refine ⟨((hx.age 1).update a (lam_mem a) i).1, ?_⟩
  --> ⊢ next a x i ≤ lam i
  rcases eq_or_ne i a with rfl | h
  --> ⊢ next i x i ≤ lam i
  · simp [next]
  --> h : i ≠ a
  · simpa [next, h, age] using mul_le_of_le_one_right (lam_mem i).1 (hx i).2

def chance (mode : ℕ) (a : Fin 10) (x : St) : ℝ := if mode = 10 then pr x a else qq a

theorem chance_mem (mode : ℕ) (a : Fin 10) {x : St} (hx : Cube x) : 0 ≤ chance mode a x ∧ chance mode a x ≤ 1 := by
  unfold chance
  --> ⊢ (0 ≤ if mode = 10 then pr x a else qq a) ∧ (if mode = 10 then pr x a else qq a) ≤ 1
  split
  --> h✝ : mode = 10  ⊢ 0 ≤ pr x a ∧ pr x a ≤ 1
  exacts [⟨pr_nonneg hx a, (pr_lt_one hx a).le⟩, ⟨(qq_pos a).le, (qq_lt_one a).le⟩]

theorem val_bellman {mode : ℕ} {a : Fin 10} (h : mode = 10 ∨ mode = a) {x : St} (hx : Cube x) :
    chance mode a x * (1 + val a (next a x)) + (1 - chance mode a x) * val 10 (next a x) ≤ value + val mode x := by
  have h1 := Q_le_V hx a
  --> h1 : Q a x ≤ V x
  have h2 := G_eq hx a
  --> h2 : G a x = qq a - value + qq a * G a (age 1 x) + be a * B a (age 1 x)
  simp only [Q, B, qq_eq] at h1 h2
  --> h1 : pr x a - value + pr x a * G a (age 1 x) + (1 - pr x a) * V (update (age 1 x) a (lam a)) ≤ V x
  --> h2 : G a x = 1 - be a - value + (1 - be a) * G a (age 1 x) + be a * V (update (age 1 x) a (lam a))
  rcases h with rfl | rfl <;> simp [chance, next, a.2.ne, qq_eq] <;> linarith

theorem anchor_le (j : Fin 10) {x : St} (hx : Box x) :
    B j 0 + ∑ i, x i * (if i = j then 0 else -lip0 i) ≤ V x := by
  have h1 : B j 0 ≤ _ := V_lip (cube_zero.update j (lam_mem j)) hx.cube
  --> h1 : B j 0 ≤ V x + ∑ i, lip0 i * max (x i - update 0 j (lam j) i) 0
  have h2 (i : Fin 10) :
      lip0 i * max (x i - update (0 : St) j (lam j) i) 0 = -(x i * if i = j then 0 else -lip0 i) := by
    rcases eq_or_ne i j with rfl | h
    --> h1 : B i 0 ≤ V x + ∑ i_1, lip0 i_1 * max (x i_1 - update 0 i (lam i) i_1) 0
    --> ⊢ lip0 i * max (x i - update 0 i (lam i) i) 0 = -(x i * if i = i then 0 else -lip0 i)
    · simp [hx i]
    --> h : i ≠ j
    · simp [hx i, h, mul_comm]
  simp only [h2, sum_neg_distrib] at h1
  --> h1 : B j 0 ≤ V x + -∑ x_1, x x_1 * if x_1 = j then 0 else -lip0 x_1
  linarith

theorem le_anchor {j : Fin 10} {x : St} (hx : Cube x) (h : x j = lam j) : V x ≤ B j 0 := by
  simpa [B, ← h] using (B_nice j).anti cube_zero hx fun i => (hx i).1

/-- A separable lower bound on a cross term. -/
theorem cross_le {tilt τ y : ℝ} (h0 : 0 ≤ tilt) (hτ : 0 < τ) (hy : 0 ≤ y ∧ y ≤ 1) (d1 d2 c u : ℝ) :
    tilt * (y - c) * (d1 * u - d2 * u ^ 2) ≤
      (tilt * |d1| / 2 / τ + tilt * (c * d2 + max (-d2) 0)) * u ^ 2 + tilt * |d1| / 2 * τ * (y - c) ^ 2 := by
  obtain ⟨v, rfl⟩ : ∃ v, u = τ * v := ⟨u / τ, by field_simp⟩
  --> ⊢ tilt * (y - c) * (d1 * (τ * v) - d2 * (τ * v) ^ 2) ≤ … * (τ * v) ^ 2 + tilt * |d1| / 2 * τ * (y - c) ^ 2
  have e : tilt * |d1| / 2 / τ * (τ * v) ^ 2 = tilt * |d1| / 2 * τ * v ^ 2 := by field_simp
  have h1 : 0 ≤ |d1| + d1 := by linarith [neg_abs_le d1]
  have h2 : 0 ≤ |d1| - d1 := by linarith [le_abs_self d1]
  have h3 : 0 ≤ y * d2 + max (-d2) 0 := by nlinarith [le_max_left (-d2) 0, le_max_right (-d2) 0]
  have : 0 ≤ tilt * (τ * ((|d1| + d1) * (v - (y - c)) ^ 2 + (|d1| - d1) * (v + (y - c)) ^ 2) / 4
      + (y * d2 + max (-d2) 0) * (τ * v) ^ 2) := by positivity
  linarith

theorem vertex_le {k : ℝ} (hk : 0 < k) (s x : ℝ) : 0 ≤ k * x ^ 2 + s * x + s ^ 2 / (4 * k) := by
  rw [show k * x ^ 2 + s * x + s ^ 2 / (4 * k) = (2 * k * x + s) ^ 2 / (4 * k) by field_simp; /-> ⊢ k * x * (k * x + s) * 4 + s ^ 2 = (k * x * 2 + s) ^ 2 -/ ring]
  --> ⊢ 0 ≤ (2 * k * x + s) ^ 2 / (4 * k)
  positivity

theorem prod_blocks (f : ℕ → ℝ) (m n : ℕ) :
    ∏ b ∈ range n, ∏ k ∈ range m, f (m * b + k) = ∏ t ∈ range (m * n), f t := by
  induction n with
  --> ⊢ ∏ b ∈ range 0, ∏ k ∈ range m, f (m * b + k) = ∏ t ∈ range (m * 0), f t
  | zero => simp
  --> ih : ∏ b ∈ range n, ∏ k ∈ range m, f (m * b + k) = ∏ t ∈ range (m * n), f t
  --> ⊢ ∏ b ∈ range (n + 1), ∏ k ∈ range m, f (m * b + k) = ∏ t ∈ range (m * (n + 1)), f t
  | succ n ih => rw [prod_range_succ, ih, Nat.mul_succ, prod_range_add]

end
end Game

end

section -- Lower.Cover



/-! If `value < target`, every node lies below the bias minus `shift`. -/
namespace Game
open Base Function Finset Numerics
noncomputable section

def quad (n : ℕ) (x : St) : ℝ := cV n + ∑ i : Fin 10, x i * (cS n i - cK n i * x i)

theorem decay_eq (i : Fin 10) : decay i = lam i := rfl
theorem prior_eq (i : Fin 10) : prior i = pii i := rfl

theorem quad_next (n : ℕ) (a : Fin 10) (x : St) :
    quad n (next a x) = oV n a + ∑ i : Fin 10, x i * (oS n a i - oK n a i * x i) := by
  have e (i : Fin 10) : next a x i * (cS n i - cK n i * next a x i) =
      (if i = a then lam a * (cS n a - cK n a * lam a) else 0) + x i * (oS n a i - oK n a i * x i) := by
    rcases eq_or_ne i a with rfl | h
    --> ⊢ next i x i * (cS n ↑i - cK n ↑i * next i x i) = (if i = i then lam i * (cS n ↑i - cK n ↑i * lam i) else 0) + x i * (oS n ↑i ↑i - oK n ↑i ↑i * x i)
    · simp [next, oS, oK, keep]
    --> h : i ≠ a
    · simp [next, oS, oK, keep, h, Fin.val_inj, age, decay_eq]
      --> ⊢ lam i * x i * (cS n ↑i - cK n ↑i * (lam i * x i)) = x i * (lam i * cS n ↑i - lam i * lam i * cK n ↑i * x i)
      ring
  simp [quad, e, sum_add_distrib, oV, decay_eq, add_assoc]

theorem of_backs {n b g : ℕ} {a : Fin 10} {top tilt : ℝ} (h : backs n a b g top tilt = 1) (h0 : 0 ≤ tilt)
    {x : St} (hx : Cube x) : quad n x + target / 1000000000000 ≤
      quad b (next a x) + (top - tilt * x a) * (1 + quad g (next a x) - quad b (next a x)) := by
  unfold backs at h
  extract_lets p d0 d1 d2 cross own drop extra rK rS at h
  --> p d0 : ℝ;  d1 d2 cross : ℕ → ℝ;  own drop : ℝ;  extra rK rS : ℕ → ℝ
  --> h : (if (∀ i < 10, 0 < rK i) ∧ cV n + ↑target / 1000000000000 + ∑ i ∈ range 10, (extra i * cX n i ^ 2 + rS i ^ 2 / (4 * rK i)) ≤ oV b ↑a + p * d0 + drop * cX n ↑a then 1 else 0) = 1
  obtain ⟨⟨hK, hV⟩, -⟩ := ite_ne_right_iff.1 (h.trans_ne one_ne_zero)
  --> hK : ∀ i < 10, 0 < rK i
  --> hV : cV n + ↑target / 1000000000000 + ∑ i ∈ range 10, (extra i * cX n i ^ 2 + rS i ^ 2 / (4 * rK i)) ≤ oV b ↑a + p * d0 + drop * cX n ↑a
  clear h
  have key (i : Fin 10) : x i * (cS n i - cK n i * x i)
      + (if i = a then own * (x i - cX n i) ^ 2 + drop * x i else 0)
      + (top - tilt * x a) * (x i * (oS b a i - oK b a i * x i)) ≤
      x i * (oS b a i - oK b a i * x i) + (top - tilt * x a) * (x i * (oS g a i - oK g a i * x i))
      + (extra i * cX n i ^ 2 + rS i ^ 2 / (4 * rK i)) + (x a - cX n a) ^ 2 * (cross i * share n a i)
      + tilt * (x a - cX n a) * (cX n i * (d1 i - d2 i * cX n i)) := by
    have h1 := cross_le (τ := share n a i) h0 (by unfold share; positivity) (hx a)
      (d1 i - 2 * d2 i * cX n i) (d2 i) (cX n a) (x i - cX n i)
    --> h1 : tilt * (x a - cX n ↑a) * ((d1 ↑i - 2 * d2 ↑i * cX n ↑i) * (x i - cX n ↑i) - d2 ↑i * (x i - cX n ↑i) ^ 2) ≤ (tilt * |d1 ↑i - 2 * d2 ↑i * cX n ↑i| / 2 / share n ↑a ↑i + tilt * (cX n ↑a * d2 ↑i + max (-d2 ↑i) 0)) * (x i - cX n ↑i) ^ 2 + tilt * |d1 ↑i - 2 * d2 ↑i * cX n ↑i| / 2 * share n ↑a ↑i * (x a - cX n ↑a) ^ 2
    have h2 := vertex_le (hK i i.2) (rS i) (x i)
    --> h2 : 0 ≤ rK ↑i * x i ^ 2 + rS ↑i * x i + rS ↑i ^ 2 / (4 * rK ↑i)
    generalize rS i ^ 2 / (4 * rK i) = r at h2 ⊢
    --> r : ℝ;  h2 : 0 ≤ rK ↑i * x i ^ 2 + rS ↑i * x i + r  ⊢ … ≤ … + (extra ↑i * cX n ↑i ^ 2 + r) + … + …
    clear_value own drop
    simp only [rK, rS, extra, cross, d1, d2, p, Nopt.keep, Fin.val_inj] at h1 h2 ⊢
    split_ifs at h2 ⊢ <;> linarith only [h1, h2]
  have s := sum_le_sum (s := univ) fun i _ => key i
  simp only [sum_add_distrib, ← mul_sum, sum_ite_eq', mem_univ, if_true, own, drop, sum_range, p] at s hV
  --> hV : cV n + ↑target / 1000000000000 + (∑ i, extra ↑i * cX n ↑i ^ 2 + ∑ i, rS ↑i ^ 2 / (4 * rK ↑i)) ≤ oV b ↑a + (top - tilt * cX n ↑a) * d0 + tilt * (d0 + ∑ i, cX n ↑i * (d1 ↑i - d2 ↑i * cX n ↑i)) * cX n ↑a
  rw [quad_next, quad_next, quad]
  --> ⊢ cV n + ∑ i, x i * (cS n ↑i - cK n ↑i * x i) + ↑target / 1000000000000 ≤ oV b ↑a + ∑ i, x i * (oS b ↑a ↑i - oK b ↑a ↑i * x i) + (top - tilt * x a) * (1 + (oV g ↑a + ∑ i, x i * (oS g ↑a ↑i - oK g ↑a ↑i * x i)) - (oV b ↑a + ∑ i, x i * (oS b ↑a ↑i - oK b ↑a ↑i * x i)))
  simp only [d0] at s hV
  --> hV : … ≤ oV b ↑a + (top - tilt * cX n ↑a) * (1 + oV g ↑a - oV b ↑a) + tilt * (1 + oV g ↑a - oV b ↑a + …) * cX n ↑a
  linarith only [s, hV]

theorem exists_touch : ∃ j : Fin 10, ∀ i : Fin 10, B j 0 - cV j ≤ B i 0 - cV i := Finite.exists_min _

/-- The anchor that comes nearest to the bias. -/
def touch : Fin 10 := exists_touch.choose

def shift : ℝ := B touch 0 - cV touch

theorem quad_le_linear (n : ℕ) (x : St) : quad n x ≤ cV n + ∑ i : Fin 10, x i * cS n i := by
  refine add_le_add le_rfl (sum_le_sum fun i _ => ?_)
  --> i : Fin 10;  x✝ : i ∈ univ  ⊢ x i * (cS n ↑i - cK n ↑i * x i) ≤ x i * cS n ↑i
  have : 0 ≤ cK n i * x i ^ 2 := by unfold cK; /-> ⊢ 0 ≤ ↑(bend n ↑i) / 10000 * x i ^ 2 -/ positivity
  linarith

theorem quad_anchor (F : Facts0) (j : Fin 10) {x : St} (hx : Box x) : quad j x + shift ≤ val (kind j) x := by
  obtain ⟨k, s⟩ := F.2.2.1 j j.2
  --> k : kind ↑j = 10;  s : ∀ i < 10, cS (↑j) i ≤ if i = ↑j then 0 else -(prior i / (1 - decay i))
  have h1 : shift ≤ _ := exists_touch.choose_spec j
  --> h1 : shift ≤ B j 0 - cV ↑j
  have h2 := sum_le_sum (s := univ) fun (i : Fin 10) _ => mul_le_mul_of_nonneg_left (s i i.2) (hx i).1
  --> h2 : ∑ i, x i * cS ↑j ↑i ≤ ∑ i, x i * if ↑i = ↑j then 0 else -(prior ↑i / (1 - decay ↑i))
  have h3 := anchor_le j hx
  --> h3 : (B j 0 + ∑ i, x i * if i = j then 0 else -lip0 i) ≤ V x
  simp only [Fin.val_inj, prior_eq, decay_eq, lip0] at h2 h3
  --> h3 : (B j 0 + ∑ i, x i * if i = j then 0 else -(pii i / (1 - lam i))) ≤ V x
  --> h2 : ∑ i, x i * cS ↑j ↑i ≤ ∑ x_1, x x_1 * if x_1 = j then 0 else -(pii x_1 / (1 - lam x_1))
  rw [k, val_bad]
  --> ⊢ quad (↑j) x + shift ≤ V x
  linarith [quad_le_linear j x]

/-- Every node is at most `e` too high. -/
def Within (e : ℝ) : Prop := ∀ n < nodes, ∀ x, Box x → quad n x + shift ≤ val (kind n) x + e

theorem exists_within : ∃ e, Within e := by
  obtain ⟨e, he⟩ := ((Set.finite_Iio nodes).image fun n => cV n + ∑ i : Fin 10, |cS n i|).bddAbove
  --> e : ℝ;  he : e ∈ upperBounds ((fun n => cV n + ∑ i, |cS n ↑i|) '' Set.Iio nodes)
  refine ⟨e + shift + 17, fun n hn x hx => ?_⟩
  --> n : ℕ;  hn : n < nodes;  x : St;  hx : Box x  ⊢ quad n x + shift ≤ val (kind n) x + (e + shift + 17)
  have h1 : cV n + _ ≤ e := he ⟨n, hn, rfl⟩
  --> h1 : cV n + ∑ i, |cS n ↑i| ≤ e
  have h2 : ∑ i : Fin 10, x i * cS n i ≤ ∑ i : Fin 10, |cS n i| := sum_le_sum fun i _ => by
    --> i : Fin 10;  x✝ : i ∈ univ  ⊢ x i * cS n ↑i ≤ |cS n ↑i|
    nlinarith [hx.cube i, le_abs_self (cS n i), abs_nonneg (cS n i)]
  linarith [quad_le_linear n x, val_ge (kind n) hx.cube]

theorem Within.step (F : Facts0) {e : ℝ} (h : Within e) :
    Within (max 0 (e - (target / 1000000000000 - value))) := fun n hn x hx => by
  --> ⊢ quad n x + shift ≤ val (kind n) x + max 0 (e - (↑target / 1000000000000 - value))
  rcases F.2.2.2.1 n hn with h10 | ⟨ha, hk, lb, lg, kb, kg, hb⟩
  --> h10 : n < 10
  · exact le_add_of_le_of_nonneg (quad_anchor F ⟨n, h10⟩ hx) (le_max_left _ _)
  --> ha : act n < 10;  hk : kind n = 10 ∨ kind n = act n;  lb : link n 0 < nodes;  lg : link n 1 < nodes
  --> kb : kind (link n 0) = 10;  kg : kind (link n 1) = act n
  --> hb : backs n (act n) (link n 0) (link n 1) (if kind n = 10 then prior (act n) else (93 - ↑(act n)) / 100) (if kind n = 10 then prior (act n) else 0) = 1
  obtain ⟨a, ea⟩ : ∃ a : Fin 10, act n = a := ⟨⟨_, ha⟩, rfl⟩
  rw [ea] at hk kg hb
  --> hb : backs n (↑a) (link n 0) (link n 1) (if kind n = 10 then prior ↑a else (93 - ↑↑a) / 100) (if kind n = 10 then prior ↑a else 0) = 1
  --> kg : kind (link n 1) = ↑a;  hk : kind n = 10 ∨ kind n = ↑a
  have h1 := of_backs hb (by unfold prior; positivity) hx.cube
  --> h1 : quad n x + ↑target / 1000000000000 ≤ quad (link n 0) (next a x) + ((if kind n = 10 then prior ↑a else (93 - ↑↑a) / 100) - (if kind n = 10 then prior ↑a else 0) * x a) * (1 + quad (link n 1) (next a x) - quad (link n 0) (next a x))
  have e1 : (if kind n = 10 then prior a else (93 - ((a : ℕ) : ℝ)) / 100)
      - (if kind n = 10 then prior a else 0) * x a = chance (kind n) a x := by
    simp only [chance, pr, qq, prior_eq]
    --> ⊢ (if kind n = 10 then pii a else (93 - ↑↑a) / 100) - (if kind n = 10 then pii a else 0) * x a = if kind n = 10 then pii a * (1 - x a) else (93 - ↑↑a) / 100
    split <;> ring
  obtain ⟨p0, p1⟩ := chance_mem (kind n) a hx.cube
  --> p0 : 0 ≤ chance (kind n) a x;  p1 : chance (kind n) a x ≤ 1
  have b := mul_le_mul_of_nonneg_left (h _ lb _ (box_next a hx.cube)) (sub_nonneg.2 p1)
  --> b : (1 - chance (kind n) a x) * (quad (link n 0) (next a x) + shift) ≤ (1 - chance (kind n) a x) * (val (kind (link n 0)) (next a x) + e)
  have g := mul_le_mul_of_nonneg_left (h _ lg _ (box_next a hx.cube)) p0
  --> g : chance (kind n) a x * (quad (link n 1) (next a x) + shift) ≤ chance (kind n) a x * (val (kind (link n 1)) (next a x) + e)
  rw [e1] at h1
  --> h1 : quad n x + ↑target / 1000000000000 ≤ quad (link n 0) (next a x) + chance (kind n) a x * …
  rw [kb] at b
  --> b : … ≤ (1 - chance (kind n) a x) * (val 10 (next a x) + e)
  rw [kg] at g
  --> g : chance (kind n) a x * (quad (link n 1) (next a x) + shift) ≤ chance (kind n) a x * (val (↑a) (next a x) + e)
  linarith [val_bellman hk hx.cube, le_max_right 0 (e - (target / 1000000000000 - value))]

theorem quad_le (F : Facts0) (hv : value < target / 1000000000000) : Within 0 := by
  obtain ⟨e, he⟩ := exists_within
  --> e : ℝ;  he : Within e
  have hε := sub_pos.2 hv
  --> hε : 0 < ↑target / 1000000000000 - value
  have mono {a b : ℝ} (h : Within a) (l : a ≤ b) : Within b := fun n hn x hx => by linarith [h n hn x hx]
  have key (k : ℕ) : Within (k * (target / 1000000000000 - value)) → Within 0 := by
    induction k with
    --> ⊢ Within (↑0 * (↑target / 1000000000000 - value)) → Within 0
    | zero => simp
    --> ih : Within (↑k * (↑target / 1000000000000 - value)) → Within 0
    --> ⊢ Within (↑(k + 1) * (↑target / 1000000000000 - value)) → Within 0
    | succ k ih => exact fun h => ih (mono (h.step F) (max_le (by positivity) (by push_cast; /-> h : Within (↑(k + 1) * (↑target / 1000000000000 - value))  ⊢ (↑k + 1) * (↑target / 1000000000000 - value) - (↑target / 1000000000000 - value) ≤ ↑k * (↑target / 1000000000000 - value) -/ linarith)))
  obtain ⟨k, hk⟩ := exists_nat_ge (e / (target / 1000000000000 - value))
  --> k : ℕ;  hk : e / (↑target / 1000000000000 - value) ≤ ↑k
  exact key k (mono he ((div_le_iff₀ hε).1 hk))

/-! ### Ages -/

def xs (lo hi : ℕ) : St := fun i => lam i ^ (since lo hi i + 1)

theorem box_xs (lo hi : ℕ) : Box (xs lo hi) := fun i =>
  ⟨(lam_pow_mem i _).1, pow_le_of_le_one (lam_mem i).1 (lam_mem i).2 (by omega)⟩

theorem since_lt (lo hi i : ℕ) : since lo hi i < 256 := Nat.mod_lt _ (by norm_num)

theorem older_lt (t i a : ℕ) : older t i a < 256 := by unfold older; /-> ⊢ (if i = a then 0 else min (t + 1) 255) < 256 -/ split <;> omega

theorem bytes {a b c d e w : ℕ} (h : w = a + 256 * b + 65536 * c + 16777216 * d + 4294967296 * e)
    (ha : a < 256) (hb : b < 256) (hc : c < 256) (hd : d < 256) (he : e < 256) :
    w % 256 = a ∧ w / 256 % 256 = b ∧ w / 65536 % 256 = c ∧ w / 16777216 % 256 = d ∧ w / 4294967296 % 256 = e :=
  ⟨by omega, by omega, by omega, by omega, by omega⟩

theorem since_advance (lo hi a : ℕ) {i : ℕ} (h : i < 10) :
    since (advance lo 0 a) (advance hi 5 a) i = older (since lo hi i) i a := by
  have e (w k : ℕ) := bytes (w := advance w k a) (advance.eq_1 ..)
    (older_lt ..) (older_lt ..) (older_lt ..) (older_lt ..) (older_lt ..)
  --> e : ∀ (w k : ℕ), advance w k a % 256 = older (w % 256) k a ∧ advance w k a / 256 % 256 = older (w / 256 % 256) (k + 1) a ∧ advance w k a / 65536 % 256 = older (w / 65536 % 256) (k + 2) a ∧ advance w k a / 16777216 % 256 = older (w / 16777216 % 256) (k + 3) a ∧ advance w k a / 4294967296 % 256 = older (w / 4294967296 % 256) (k + 4) a
  interval_cases i <;> simp [since, e]

theorem xs_advance_self (lo hi : ℕ) (a : Fin 10) : xs (advance lo 0 a) (advance hi 5 a) a = lam a := by
  simp [xs, since_advance, older]

theorem val_advance (mode lo hi : ℕ) (a : Fin 10) :
    val mode (xs (advance lo 0 a) (advance hi 5 a)) ≤ val mode (next a (xs lo hi)) := by
  refine val_anti mode (box_next a (box_xs _ _).cube).cube (box_xs _ _).cube fun i => ?_
  --> i : Fin 10  ⊢ next a (xs lo hi) i ≤ xs (advance lo 0 ↑a) (advance hi 5 ↑a) i
  rcases eq_or_ne i a with rfl | h
  --> ⊢ next i (xs lo hi) i ≤ xs (advance lo 0 ↑i) (advance hi 5 ↑i) i
  · simp [xs_advance_self, next]
  --> h : i ≠ a
  · simp only [next, update_of_ne h, age, xs, since_advance _ _ _ i.2, older, if_neg (Fin.val_injective.ne h),
      ← pow_add]
    --> ⊢ lam i ^ (1 + (since lo hi ↑i + 1)) ≤ lam i ^ (min (since lo hi ↑i + 1) 255 + 1)
    exact pow_le_pow_of_le_one (lam_mem i).1 (lam_mem i).2 (by omega)

theorem bellman (F : Facts0) {mode : ℕ} {a : Fin 10} (h : mode = 10 ∨ mode = a) (lo hi : ℕ) :
    good a mode lo hi ≤ 1000000000000 ∧
    (good a mode lo hi : ℝ) / 1000000000000 * (1 + val a (xs (advance lo 0 a) (advance hi 5 a)))
      + (1 - good a mode lo hi / 1000000000000) * val 10 (xs (advance lo 0 a) (advance hi 5 a))
      ≤ value + val mode (xs lo hi) := by
  have h1 : good a mode lo hi / 1000000000000 ≤ chance mode a (xs lo hi) := by
    rcases h with rfl | rfl
    --> ⊢ ↑(good (↑a) 10 lo hi) / 1000000000000 ≤ chance 10 a (xs lo hi)
    · simpa [good, chance, pr, xs, prior_eq, decay_eq] using (F.2.1 a a.2 _ (since_lt lo hi a)).1
    --> ⊢ ↑(good (↑a) (↑a) lo hi) / 1000000000000 ≤ chance (↑a) a (xs lo hi)
    · rw [good, if_pos a.2, chance, if_neg a.2.ne, Nat.cast_mul, Nat.cast_sub (by omega), qq]
      --> ⊢ ↑10000000000 * (↑93 - ↑↑a) / 1000000000000 ≤ (93 - ↑↑a) / 100
      push_cast
      --> ⊢ 10000000000 * (93 - ↑↑a) / 1000000000000 ≤ (93 - ↑↑a) / 100
      linarith
  obtain ⟨p0, p1⟩ := chance_mem mode a (box_xs lo hi).cube
  --> p0 : 0 ≤ chance mode a (xs lo hi);  p1 : chance mode a (xs lo hi) ≤ 1
  refine ⟨by rify; linarith, le_trans ?_ (val_bellman h (box_xs lo hi).cube)⟩
  --> ⊢ … ≤ chance mode a (xs lo hi) * (1 + val (↑a) (next a (xs lo hi))) + (1 - chance mode a (xs lo hi)) * val 10 (next a (xs lo hi))
  have gap := B_le_G (box_xs (advance lo 0 a) (advance hi 5 a)).cube a
  --> gap : B a (xs (advance lo 0 ↑a) (advance hi 5 ↑a)) ≤ G a (xs (advance lo 0 ↑a) (advance hi 5 ↑a))
  rw [B, ← xs_advance_self lo hi a, update_eq_self, ← val_bad, ← val_good] at gap
  --> gap : val 10 (xs (advance lo 0 ↑a) (advance hi 5 ↑a)) ≤ val (↑a) (xs (advance lo 0 ↑a) (advance hi 5 ↑a))
  linarith [mul_le_mul_of_nonneg_left (val_advance a lo hi a) p0,
    mul_le_mul_of_nonneg_left (val_advance 10 lo hi a) (sub_nonneg.2 p1),
    mul_nonneg (sub_nonneg.2 h1) (sub_nonneg.2 gap)]

theorem below_le (F : Facts0) (hv : value < target / 1000000000000) {n : ℕ} (hn : n < nodes) (lo hi : ℕ) :
    below n lo hi / 1000000000000 + shift ≤ val (kind n) (xs lo hi) := by
  let y : St := fun i => xUp lo hi i / 100000
  have ey (i : Fin 10) : y i = min (fade (256 * i + since lo hi i) / 100000 : ℝ) (lam i) := by
    simp only [y, xUp, lam]
    --> ⊢ ↑(min (fade (256 * ↑i + since lo hi ↑i)) (500 * (183 - 3 * ↑i))) / 100000 = min … ((183 - 3 * ↑↑i) / 200)
    push_cast [show 3 * (i : ℕ) ≤ 183 by omega]
    --> ⊢ min (↑(fade (256 * ↑i + since lo hi ↑i))) (500 * (183 - 3 * ↑↑i)) / 100000 = …
    rw [← min_div_div_right (by norm_num)]
    --> ⊢ min … (500 * (183 - 3 * ↑↑i) / 100000) = min (↑(fade (256 * ↑i + since lo hi ↑i)) / 100000) ((183 - 3 * ↑↑i) / 200)
    congr 1
    --> ⊢ 500 * (183 - 3 * ↑↑i) / 100000 = (183 - 3 * ↑↑i) / 200
    ring
  have le (i : Fin 10) : xs lo hi i ≤ y i := ey i ▸ le_min (F.2.1 i i.2 _ (since_lt lo hi i)).2 (box_xs lo hi i).2
  have hy : Box y := fun i => ⟨by positivity, ey i ▸ min_le_right _ _⟩
  have t (i : Fin 10) : (term n i (xUp lo hi i) : ℝ) =
      10000000000 * lin n i + 100000000000000 * (y i * (cS n i - cK n i * y i)) := by
    simp only [term, y, cS, cK]
    --> ⊢ ↑((100000 - xUp lo hi ↑i) * (100000 * lin n ↑i + bend n ↑i * xUp lo hi ↑i) + 1000000000 * xUp lo hi ↑i) = 10000000000 * ↑(lin n ↑i) + 100000000000000 * (↑(xUp lo hi ↑i) / 100000 * ((↑(10000 + bend n ↑i) - ↑(lin n ↑i)) / 10000 - ↑(bend n ↑i) / 10000 * (↑(xUp lo hi ↑i) / 100000)))
    push_cast [show xUp lo hi i ≤ 100000 by unfold xUp; /-> ⊢ min (fade (256 * ↑i + since lo hi ↑i)) (500 * (183 - 3 * ↑i)) ≤ 100000 -/ omega]
    --> ⊢ (100000 - ↑(xUp lo hi ↑i)) * (100000 * ↑(lin n ↑i) + ↑(bend n ↑i) * ↑(xUp lo hi ↑i)) + 1000000000 * ↑(xUp lo hi ↑i) = 10000000000 * ↑(lin n ↑i) + 100000000000000 * (↑(xUp lo hi ↑i) / 100000 * ((10000 + ↑(bend n ↑i) - ↑(lin n ↑i)) / 10000 - …))
    ring
  have b : 100 * below n lo hi ≤ 100000000 * level n + ∑ i ∈ range 10, term n i (xUp lo hi i) := by
    simp only [below, sum_range_succ, sum_range_zero]
    omega
  rify at b
  --> b : 100 * ↑(below n lo hi) ≤ 100000000 * ↑(level n) + ∑ x ∈ range 10, ↑(term n x (xUp lo hi x))
  have q := quad_le F hv n hn y hy
  --> q : quad n y + shift ≤ val (kind n) y + 0
  simp only [quad, cV, peak, sum_range, t, sum_add_distrib, ← mul_sum] at b q
  --> b : 100 * ↑(below n lo hi) ≤ 100000000 * ↑(level n) + (10000000000 * ∑ i, ↑(lin n ↑i) + 100000000000000 * ∑ i, y i * (cS n ↑i - cK n ↑i * y i))
  --> q : ↑(1000000 * level n + 100000000 * ∑ i, lin n ↑i) / 1000000000000 + ∑ i, y i * (cS n ↑i - cK n ↑i * y i) + shift ≤ val (kind n) y + 0
  push_cast at q
  --> q : (1000000 * ↑(level n) + 100000000 * ∑ x, ↑(lin n ↑x)) / 1000000000000 + … + shift ≤ val (kind n) y + 0
  linarith [val_anti (kind n) (box_xs lo hi).cube hy.cube le]

end
end Game

end

section -- Lower.Game



/-! If `value < target`, the gambler's cash plus the bias is a supermartingale, `price`. The account that belongs to
`touch` holds shares worth `price - floor`, and never gains by changing the floor. -/
namespace Game
open Base Prob Chance Function Finset Numerics
noncomputable section

structure Day where
  (goal plan lo hi view base pair roof depths mode : ℕ)

def price (z : Day) : ℝ := cash z.mode z.base z.view + 1000000000000 * (val z.mode (xs z.lo z.hi) - shift)

def least (z : Day) : ℕ := low z.mode z.lo z.hi z.view z.base z.pair

def floor (z : Day) : ℕ := z.roof - depth z.depths touch

def most (z : Day) : ℕ := high touch z.mode z.lo z.hi z.base

theorem least_le (F : Facts0) (hv : value < target / 1000000000000) {z : Day} (h : least z ≠ 0) :
    20000000000000 ≤ z.base ∧ least z ≤ price z := by
  simp only [least, low] at h ⊢
  --> h : (if pick z.pair z.mode < nodes ∧ kind (pick z.pair z.mode) = z.mode ∧ 20000000000000 ≤ z.base then cash z.mode z.base z.view + below (pick z.pair z.mode) z.lo z.hi else 0) ≠ 0
  --> ⊢ 20000000000000 ≤ z.base ∧ ↑(if pick z.pair z.mode < nodes ∧ kind (pick z.pair z.mode) = z.mode ∧ 20000000000000 ≤ z.base then cash z.mode z.base z.view + below (pick z.pair z.mode) z.lo z.hi else 0) ≤ price z
  obtain ⟨c, -⟩ := ite_ne_right_iff.1 h
  --> c : pick z.pair z.mode < nodes ∧ kind (pick z.pair z.mode) = z.mode ∧ 20000000000000 ≤ z.base
  have := below_le F hv c.1 z.lo z.hi
  --> this : ↑(below (pick z.pair z.mode) z.lo z.hi) / 1000000000000 + shift ≤ val (kind (pick z.pair z.mode)) (xs z.lo z.hi)
  rw [c.2.1] at this
  --> this : ↑(below (pick z.pair z.mode) z.lo z.hi) / 1000000000000 + shift ≤ val z.mode (xs z.lo z.hi)
  rw [if_pos c, price, Nat.cast_add]
  --> ⊢ 20000000000000 ≤ z.base ∧ ↑(cash z.mode z.base z.view) + ↑(below (pick z.pair z.mode) z.lo z.hi) ≤ ↑(cash z.mode z.base z.view) + 1000000000000 * (val z.mode (xs z.lo z.hi) - shift)
  exact ⟨c.2.2, by linarith⟩

theorem le_most {z : Day} (h : most z ≠ 0) : price z ≤ most z := by
  simp only [most, high] at h ⊢
  --> h : (if z.mode = 10 ∧ since z.lo z.hi ↑touch = 0 then z.base + peak ↑touch else 0) ≠ 0
  --> ⊢ price z ≤ ↑(if z.mode = 10 ∧ since z.lo z.hi ↑touch = 0 then z.base + peak ↑touch else 0)
  obtain ⟨c, -⟩ := ite_ne_right_iff.1 h
  --> c : z.mode = 10 ∧ since z.lo z.hi ↑touch = 0
  have := le_anchor (j := touch) (box_xs z.lo z.hi).cube (by simp [xs, c.2])
  --> this : V (xs z.lo z.hi) ≤ B touch 0
  simp [c, price, cash, shift, cV]
  --> ⊢ 1000000000000 * (V (xs z.lo z.hi) - (B touch 0 - ↑(peak ↑touch) / 1000000000000)) ≤ ↑(peak ↑touch)
  linarith

theorem rescale_nonneg (old new l m : ℕ) : 0 ≤ rescale old new l m := by
  simp only [rescale]
  --> ⊢ 0 ≤ if new = old then 1 else if new < if new < old then l else m then ↑((if new < old then l else m) - old) / ↑((if new < old then l else m) - new) else 0
  positivity

theorem rescale_le {old new l m : ℕ} {M : ℝ} (h : old ≤ M) (hl : l ≠ 0 → l ≤ M) (hm : m ≠ 0 → M ≤ m) :
    rescale old new l m * (M - new) ≤ M - old := by
  unfold rescale
  --> ⊢ (have bound := if new < old then l else m; if new = old then 1 else if new < bound then ↑(bound - old) / ↑(bound - new) else 0) * (M - ↑new) ≤ M - ↑old
  extract_lets b
  --> b : ℕ
  --> ⊢ (if new = old then 1 else if new < b then ↑(b - old) / ↑(b - new) else 0) * (M - ↑new) ≤ M - ↑old
  split_ifs with e c
  --> e : new = old  ⊢ 1 * (M - ↑new) ≤ M - ↑old
  · simp [e]
  swap
  --> e : ¬new = old;  c : ¬new < b  ⊢ 0 * (M - ↑new) ≤ M - ↑old
  · linarith
  --> e : ¬new = old;  c : new < b  ⊢ ↑(b - old) / ↑(b - new) * (M - ↑new) ≤ M - ↑old
  rcases le_total b old with o | o
  --> o : b ≤ old
  · simpa [Nat.sub_eq_zero_of_le o] using h
  --> o : old ≤ b
  have key : 0 ≤ (old - new) * (M - b) := by
    simp only [b] at c ⊢
    --> c : new < if new < old then l else m  ⊢ 0 ≤ (↑old - ↑new) * (M - ↑(if new < old then l else m))
    split_ifs at c ⊢ with s
    --> s : new < old;  c : new < l  ⊢ 0 ≤ (↑old - ↑new) * (M - ↑l)
    · exact mul_nonneg (by simpa using s.le) (sub_nonneg.2 (hl (by omega)))
    --> s : ¬new < old;  c : new < m  ⊢ 0 ≤ (↑old - ↑new) * (M - ↑m)
    · exact mul_nonneg_of_nonpos_of_nonpos (by simpa using s) (sub_nonpos.2 (hm (by omega)))
  rw [Nat.cast_sub o, Nat.cast_sub c.le, div_mul_eq_mul_div, div_le_iff₀ (by simpa using c)]
  --> ⊢ (↑b - ↑old) * (M - ↑new) ≤ (M - ↑old) * (↑b - ↑new)
  linarith

/-! ### One day -/

def played (z : Day) : ℕ := arm (select z.plan z.view z.mode z.lo z.hi) z.mode

def after (t : ℕ) (z : Day) (seen : ℕ) : Day :=
  let goal := aim z.goal z.mode z.lo z.hi z.base z.pair
  let plan := select z.plan z.view z.mode z.lo z.hi
  let lo := advance z.lo 0 (played z)
  let hi := advance z.hi 5 (played z)
  let view := look plan z.view z.mode lo hi
  let base := cash z.mode z.base z.view + hedge view * good (played z) z.mode z.lo z.hi / 1000000 - target
  let pair := cover goal z.roof (played z) lo hi view base
  let roof := ceiling goal z.roof (safe (played z) lo hi view base pair)
  ⟨goal, plan, lo, hi, view, base, pair, roof, steer t z.depths z.roof roof goal, seen⟩

def play (t : ℕ) (z : Day) (r : ℕ) : Day := after t z (if r < good (played z) z.mode z.lo z.hi then played z else 10)

theorem played_spec {z : Day} (h : z.mode ≤ 10) : played z < 10 ∧ (z.mode = 10 ∨ z.mode = played z) := by
  unfold played arm
  --> ⊢ (if z.mode < 10 then z.mode else select z.plan z.view z.mode z.lo z.hi % 16 % 10) < 10 ∧ (z.mode = 10 ∨ z.mode = if z.mode < 10 then z.mode else select z.plan z.view z.mode z.lo z.hi % 16 % 10)
  split <;> omega

theorem roof_le (t : ℕ) (z : Day) (r : ℕ) : (after t z 10).roof ≤ least (play t z r) := by
  refine (min_le_left _ _).trans ?_
  unfold play
  split
  --> h✝ : r < good (played z) z.mode z.lo z.hi  ⊢ (long)
  exacts [min_le_right _ _, min_le_left _ _]

theorem price_super (F : Facts0) (hv : value < target / 1000000000000) {z : Day} (hz : z.mode ≤ 10)
    (t : ℕ) (h : (after t z 10).roof ≠ 0) : ∫ d, price (play t z (randint d t 1000000000000)) ∂law ≤ price z := by
  obtain ⟨ha, hm⟩ := played_spec hz
  --> ha : played z < 10;  hm : z.mode = 10 ∨ z.mode = played z
  obtain ⟨p1, b⟩ := bellman F (a := ⟨_, ha⟩) hm z.lo z.hi
  --> p1 : good (↑⟨played z, ha⟩) z.mode z.lo z.hi ≤ 1000000000000
  --> b : ↑(good (↑⟨played z, ha⟩) z.mode z.lo z.hi) / 1000000000000 * (1 + val (↑⟨played z, ha⟩) (xs (advance z.lo 0 ↑⟨played z, ha⟩) (advance z.hi 5 ↑⟨played z, ha⟩))) + (1 - ↑(good (↑⟨played z, ha⟩) z.mode z.lo z.hi) / 1000000000000) * val 10 (xs (advance z.lo 0 ↑⟨played z, ha⟩) (advance z.hi 5 ↑⟨played z, ha⟩)) ≤ value + val z.mode (xs z.lo z.hi)
  have big := (least_le F hv (z := after t z 10) fun e => h (Nat.le_zero.1 (e ▸ (min_le_left _ _).trans (min_le_left _ _)))).1
  --> big : 20000000000000 ≤ (after t z 10).base
  have e1 : 1000000 * ((after t z 10).base + target) ≤
      1000000 * cash z.mode z.base z.view + hedge (after t z 10).view * good (played z) z.mode z.lo z.hi := by
    simp only [after] at big ⊢
    --> big : 20000000000000 ≤ cash z.mode z.base z.view + hedge (look (select z.plan z.view z.mode z.lo z.hi) z.view z.mode (advance z.lo 0 (played z)) (advance z.hi 5 (played z))) * good (played z) z.mode z.lo z.hi / 1000000 - target
    --> ⊢ (long)
    omega
  have e2 : 1000000 * hedge (after t z 10).view ≤ 1000000000000 + (after t z 10).base := by
    unfold hedge
    --> ⊢ 1000000 * ((after t z 10).view % 8388608) ≤ 1000000000000 + (after t z 10).base
    omega
  simp only [play, apply_ite (after t z), apply_ite price]
  --> ⊢ ∫ (d : Draw), if randint d t 1000000000000 < good (played z) z.mode z.lo z.hi then price (after t z (played z)) else price (after t z 10) ∂law ≤ price z
  rw [integral_coin _ _ _ (by norm_num) p1, price, price, price]
  rw [show cash (after t z 10).mode = fun b _ => b by ext; /-> ⊢ cash (after t z 10).mode x✝¹ x✝ = x✝¹ -/ simp [cash, after],
    show cash (after t z (played z)).mode = fun b v => 1000000000000 + b - 1000000 * hedge v by
      ext; /-> ⊢ cash (after t z (played z)).mode x✝¹ x✝ = 1000000000000 + x✝¹ - 1000000 * hedge x✝ -/ exact if_pos ha]
  rw [show (after t z (played z)).base = (after t z 10).base from rfl,
    show (after t z (played z)).view = (after t z 10).view from rfl]
  generalize (after t z 10).base = base at e1 e2 ⊢
  --> base : ℕ;  e1 : 1000000 * (base + target) ≤ …
  --> e2 : 1000000 * hedge (after t z 10).view ≤ 1000000000000 + base  ⊢ (long)
  generalize (after t z 10).view = view at e1 e2 ⊢
  --> view : ℕ
  --> e1 : 1000000 * (base + target) ≤ 1000000 * cash z.mode z.base z.view + hedge view * good (played z) z.mode z.lo z.hi
  --> e2 : 1000000 * hedge view ≤ 1000000000000 + base  ⊢ (long)
  rify at e1
  --> e1 : 1000000 * (↑base + ↑target) ≤ 1000000 * ↑(cash z.mode z.base z.view) + ↑(hedge view) * ↑(good (played z) z.mode z.lo z.hi)
  --> ⊢ (long)
  push_cast [e2, after] at b ⊢
  --> b : ↑(good (played z) z.mode z.lo z.hi) / 1000000000000 * (1 + val (played z) (xs (advance z.lo 0 (played z)) (advance z.hi 5 (played z)))) + (1 - ↑(good (played z) z.mode z.lo z.hi) / 1000000000000) * val 10 (xs (advance z.lo 0 (played z)) (advance z.hi 5 (played z))) ≤ value + val z.mode (xs z.lo z.hi)
  --> ⊢ (long)
  linarith

/-! ### The account -/

structure Book where
  day : Day
  shares : ℝ

def ratio (y z : Day) : ℝ := if z.roof = 0 then 0 else rescale (floor y) (floor z) (least y) (most y)

def step (t : ℕ) (s : Book) (r : ℕ) : Book := ⟨play t s.day r, s.shares * ratio s.day (after t s.day 10)⟩

def wealth (s : Book) : ℝ := s.shares * (price s.day - floor s.day)

theorem wealth_step (t : ℕ) (s : Book) (r : ℕ) : wealth (step t s r) =
    s.shares * ratio s.day (after t s.day 10) * (price (play t s.day r) - floor (after t s.day 10)) := rfl

def Solvent (s : Book) : Prop := s.day.mode ≤ 10 ∧ 0 ≤ s.shares ∧ 0 ≤ wealth s

theorem ratio_nonneg (y z : Day) : 0 ≤ ratio y z := ite_nonneg le_rfl (rescale_nonneg ..)

theorem Solvent.step (F : Facts0) (hv : value < target / 1000000000000) {s : Book} (h : Solvent s) (t r : ℕ) :
    Solvent (step t s r) := by
  have n := mul_nonneg h.2.1 (ratio_nonneg s.day (after t s.day 10))
  --> n : 0 ≤ s.shares * ratio s.day (after t s.day 10)
  refine ⟨?_, n, ?_⟩
  --> ⊢ (Game.step t s r).day.mode ≤ 10
  · have := played_spec h.1
    --> this : played s.day < 10 ∧ (s.day.mode = 10 ∨ s.day.mode = played s.day)
    simp only [Game.step, play, after]
    --> ⊢ (if r < good (played s.day) s.day.mode s.day.lo s.day.hi then played s.day else 10) ≤ 10
    split <;> omega
  --> ⊢ 0 ≤ wealth (Game.step t s r)
  rw [wealth_step]
  --> ⊢ 0 ≤ s.shares * ratio s.day (after t s.day 10) * (price (play t s.day r) - ↑(floor (after t s.day 10)))
  by_cases e : (after t s.day 10).roof = 0
  --> e : (after t s.day 10).roof = 0
  · simp [ratio, e]
  --> e : ¬(after t s.day 10).roof = 0
  have l := roof_le t s.day r
  --> l : (after t s.day 10).roof ≤ least (play t s.day r)
  exact mul_nonneg n (sub_nonneg.2 ((Nat.cast_le.2 ((Nat.sub_le _ _).trans l)).trans (least_le F hv (by omega)).2))

theorem Solvent.super (F : Facts0) (hv : value < target / 1000000000000) {s : Book} (h : Solvent s) (t : ℕ) :
    ∫ d, wealth (Game.step t s (randint d t 1000000000000)) ∂law ≤ wealth s := by
  obtain ⟨hm, hs, hw⟩ := h
  --> hm : s.day.mode ≤ 10;  hs : 0 ≤ s.shares;  hw : 0 ≤ wealth s
  simp only [wealth_step]
  --> ⊢ ∫ (d : Draw), s.shares * ratio s.day (after t s.day 10) * (price (play t s.day (randint d t 1000000000000)) - ↑(floor (after t s.day 10))) ∂law ≤ wealth s
  by_cases e : (after t s.day 10).roof = 0
  --> e : (after t s.day 10).roof = 0
  · simpa [ratio, e] using hw
  --> e : ¬(after t s.day 10).roof = 0
  rcases hs.eq_or_lt with z | pos
  --> z : 0 = s.shares
  · simp [wealth, ← z]
  --> pos : 0 < s.shares
  have r := rescale_le (new := floor (after t s.day 10)) (sub_nonneg.1 (nonneg_of_mul_nonneg_right hw pos))
    (fun h => (least_le F hv h).2) le_most
  --> r : rescale (floor s.day) (floor (after t s.day 10)) (least s.day) (most s.day) * (price s.day - ↑(floor (after t s.day 10))) ≤ price s.day - ↑(floor s.day)
  rw [MeasureTheory.integral_const_mul, MeasureTheory.integral_sub
    ((Reads.randint (S := Set.univ) _ trivial).comp fun r => price (play t s.day r)).integrable
    (MeasureTheory.integrable_const _), mul_assoc, ratio, if_neg e]
  --> ⊢ s.shares * (rescale (floor s.day) (floor (after t s.day 10)) (least s.day) (most s.day) * (∫ (a : Draw), price (play t s.day (randint a t 1000000000000)) ∂law - ∫ (a : Draw), ↑(floor (after t s.day 10)) ∂law)) ≤ wealth s
  refine mul_le_mul_of_nonneg_left (le_trans (mul_le_mul_of_nonneg_left ?_ (rescale_nonneg ..)) r) hs
  --> ⊢ … - … ≤ price s.day - ↑(floor (after t s.day 10))
  simpa using price_super F hv hm t e

theorem Solvent.final (F : Facts0) (hv : value < target / 1000000000000) {s : Book} (h : Solvent s) :
    s.shares * (least s.day - floor s.day : ℕ) ≤ wealth s := by
  rcases le_or_gt (least s.day) (floor s.day) with l | l
  --> l : least s.day ≤ floor s.day
  · simpa [Nat.sub_eq_zero_of_le l] using h.2.2
  --> l : floor s.day < least s.day
  · rw [Nat.cast_sub l.le]
    --> ⊢ s.shares * (↑(least s.day) - ↑(floor s.day)) ≤ wealth s
    exact mul_le_mul_of_nonneg_left (sub_le_sub_right (least_le F hv (by omega)).2 _) h.2.1

/-! ### The program -/

def day (d : Draw) (t : ℕ) : Day :=
  ⟨chain.w d (11 * t), chain.w d (11 * t + 1), chain.w d (11 * t + 3), chain.w d (11 * t + 4), chain.w d (11 * t + 5),
    chain.w d (11 * t + 6), chain.w d (11 * t + 7), chain.w d (11 * t + 8), chain.w d (11 * t + 9),
    chain.w d (11 * t + 10)⟩

def book (d : Draw) (t : ℕ) : Book := ⟨day d t, ∏ u ∈ range t, ratio (day d u) (day d (u + 1))⟩

def start : Book := ⟨⟨0, 0, 1099511627775, 1099511627775, 0, 1000000000000000000, 0, 0, 0, 10⟩, 1⟩

theorem book_zero (d : Draw) : book d 0 = start := by
  rw [book, prod_range_zero]
  --> ⊢ { day := day d 0, shares := 1 } = start
  unfold day chain.w
  simp [start, first]

theorem day_succ (d : Draw) (t : ℕ) : day d (t + 1) = play t (day d t) (randint d t 1000000000000) := by
  have e (k : ℕ) (hk : k < 11) :
      ¬11 * t + (11 + k) < 11 ∧ (11 * t + (11 + k)) % 11 = k ∧ (11 * t + (11 + k)) / 11 - 1 = t := by omega
  have u (k : ℕ) (hk : k < 11) := chain.w.eq_1 d (11 * t + (11 + k))
  --> u : ∀ k < 11, chain.w d (11 * t + (11 + k)) = if 11 * t + (11 + k) < 11 then first (11 * t + (11 + k)) else entry d ((11 * t + (11 + k)) / 11 - 1) ((11 * t + (11 + k)) % 11) fun k_1 => if 11 * t + (11 + k) - k_1 < 11 * t + (11 + k) then chain.w d (11 * t + (11 + k) - k_1) else 0
  conv at u => intro k hk; simp only [e k hk, if_false]
  --> u : ∀ k < 11, chain.w d (11 * t + (11 + k)) = entry d t k …
  have u0 := u 0; have u1 := u 1; have u2 := u 2; have u3 := u 3; have u4 := u 4
  --> u0 : 0 < 11 → chain.w d (11 * t + (11 + 0)) = entry d t 0 fun k => if 11 * t + (11 + 0) - k < 11 * t + (11 + 0) then chain.w d (11 * t + (11 + 0) - k) else 0
  --> u1 : 1 < 11 → chain.w d (11 * t + (11 + 1)) = entry d t 1 fun k => if 11 * t + (11 + 1) - k < 11 * t + (11 + 1) then chain.w d (11 * t + (11 + 1) - k) else 0
  --> u2 : 2 < 11 → chain.w d (11 * t + (11 + 2)) = entry d t 2 fun k => if 11 * t + (11 + 2) - k < 11 * t + (11 + 2) then chain.w d (11 * t + (11 + 2) - k) else 0
  --> u3 : 3 < 11 → chain.w d (11 * t + (11 + 3)) = entry d t 3 fun k => if 11 * t + (11 + 3) - k < 11 * t + (11 + 3) then chain.w d (11 * t + (11 + 3) - k) else 0
  --> u4 : 4 < 11 → chain.w d (11 * t + (11 + 4)) = entry d t 4 fun k => if 11 * t + (11 + 4) - k < 11 * t + (11 + 4) then chain.w d (11 * t + (11 + 4) - k) else 0
  have u5 := u 5; have u6 := u 6; have u7 := u 7; have u8 := u 8; have u9 := u 9; have u10 := u 10
  --> u5 : 5 < 11 → chain.w d (11 * t + (11 + 5)) = entry d t 5 fun k => if 11 * t + (11 + 5) - k < 11 * t + (11 + 5) then chain.w d (11 * t + (11 + 5) - k) else 0
  --> u6 : 6 < 11 → chain.w d (11 * t + (11 + 6)) = entry d t 6 fun k => if 11 * t + (11 + 6) - k < 11 * t + (11 + 6) then chain.w d (11 * t + (11 + 6) - k) else 0
  --> u7 : 7 < 11 → chain.w d (11 * t + (11 + 7)) = entry d t 7 fun k => if 11 * t + (11 + 7) - k < 11 * t + (11 + 7) then chain.w d (11 * t + (11 + 7) - k) else 0
  --> u8 : 8 < 11 → chain.w d (11 * t + (11 + 8)) = entry d t 8 fun k => if 11 * t + (11 + 8) - k < 11 * t + (11 + 8) then chain.w d (11 * t + (11 + 8) - k) else 0
  --> u9 : 9 < 11 → chain.w d (11 * t + (11 + 9)) = entry d t 9 fun k => if 11 * t + (11 + 9) - k < 11 * t + (11 + 9) then chain.w d (11 * t + (11 + 9) - k) else 0
  --> u10 : 10 < 11 → chain.w d (11 * t + (11 + 10)) = entry d t 10 fun k => if 11 * t + (11 + 10) - k < 11 * t + (11 + 10) then chain.w d (11 * t + (11 + 10) - k) else 0
  clear u e
  simp [entry] at u0 u1 u2 u3 u4 u5 u6 u7 u8 u9 u10
  --> u0 : chain.w d (11 * t + 11) = aim (chain.w d (11 * t)) (chain.w d (11 * t + 10)) (chain.w d (11 * t + 3)) (chain.w d (11 * t + 4)) (chain.w d (11 * t + 6)) (chain.w d (11 * t + 7))
  --> u1 : chain.w d (11 * t + 12) = select (chain.w d (11 * t + 1)) (chain.w d (11 * t + 5)) (chain.w d (11 * t + 10)) (chain.w d (11 * t + 3)) (chain.w d (11 * t + 4))
  --> u2 : chain.w d (11 * t + 13) = good (arm (chain.w d (11 * t + 12)) (chain.w d (11 * t + 10))) (chain.w d (11 * t + 10)) (chain.w d (11 * t + 3)) (chain.w d (11 * t + 4))
  --> u3 : chain.w d (11 * t + 14) = advance (chain.w d (11 * t + 3)) 0 (arm (chain.w d (11 * t + 12)) (chain.w d (11 * t + 10)))
  --> u4 : chain.w d (11 * t + 15) = advance (chain.w d (11 * t + 4)) 5 (arm (chain.w d (11 * t + 12)) (chain.w d (11 * t + 10)))
  --> u5 : chain.w d (11 * t + 16) = look (chain.w d (11 * t + 12)) (chain.w d (11 * t + 5)) (chain.w d (11 * t + 10)) (chain.w d (11 * t + 14)) (chain.w d (11 * t + 15))
  --> u6 : chain.w d (11 * t + 17) = cash (chain.w d (11 * t + 10)) (chain.w d (11 * t + 6)) (chain.w d (11 * t + 5)) + hedge (chain.w d (11 * t + 16)) * chain.w d (11 * t + 13) / 1000000 - target
  --> u7 : chain.w d (11 * t + 18) = cover (chain.w d (11 * t + 11)) (chain.w d (11 * t + 8)) (arm (chain.w d (11 * t + 12)) (chain.w d (11 * t + 10))) (chain.w d (11 * t + 14)) (chain.w d (11 * t + 15)) (chain.w d (11 * t + 16)) (chain.w d (11 * t + 17))
  --> u8 : chain.w d (11 * t + 19) = ceiling (chain.w d (11 * t + 11)) (chain.w d (11 * t + 8)) (safe (arm (chain.w d (11 * t + 12)) (chain.w d (11 * t + 10))) (chain.w d (11 * t + 14)) (chain.w d (11 * t + 15)) (chain.w d (11 * t + 16)) (chain.w d (11 * t + 17)) (chain.w d (11 * t + 18)))
  --> u9 : chain.w d (11 * t + 20) = steer t (chain.w d (11 * t + 9)) (chain.w d (11 * t + 8)) (chain.w d (11 * t + 19)) (chain.w d (11 * t + 11))
  --> u10 : chain.w d (11 * t + 21) = if randint d t 1000000000000 < chain.w d (11 * t + 13) then arm (chain.w d (11 * t + 12)) (chain.w d (11 * t + 10)) else 10
  simp only [day, play, after, played, mul_add, add_assoc, mul_one, Nat.reduceAdd,
    ← u0, ← u1, ← u2, ← u3, ← u4, ← u5, ← u6, ← u7, ← u8, ← u9, ← u10]

theorem book_succ (d : Draw) (t : ℕ) : book d (t + 1) = step t (book d t) (randint d t 1000000000000) := by
  rw [book, prod_range_succ, day_succ]
  --> ⊢ { day := play t (day d t) (randint d t 1000000000000), shares := (∏ x ∈ range t, ratio (day d x) (day d (x + 1))) * ratio (day d t) (play t (day d t) (randint d t 1000000000000)) } = …
  rfl

theorem le_minOver {a : ℝ} {f : ℕ → ℝ} {n : ℕ} : a ≤ minOver n f ↔ ∀ j < n + 1, a ≤ f j := by
  induction n with
  --> ⊢ a ≤ minOver 0 f ↔ ∀ j < 0 + 1, a ≤ f j
  | zero => simp [minOver]
  --> ih : a ≤ minOver n f ↔ ∀ j < n + 1, a ≤ f j  ⊢ a ≤ minOver (n + 1) f ↔ ∀ j < n + 1 + 1, a ≤ f j
  | succ n ih => rw [minOver, if_neg n.succ_ne_zero, le_min_iff, Nat.forall_lt_succ_right, ← ih]; /-> ⊢ a ≤ minOver (n + 1 - 1) f ∧ a ≤ f (n + 1) ↔ a ≤ minOver n f ∧ a ≤ f (n + 1) -/ rfl

theorem ratioAt_eq_one {w : ℕ → ℕ} {t : ℕ} (h : moved w t = 0) (j : ℕ) : ratioAt w j t = 1 := by
  obtain ⟨c, -⟩ := ite_ne_right_iff.1 (h.trans_ne zero_ne_one)
  --> c : w (11 * (t + 1) + 8) = w (11 * t + 8) ∧ w (11 * (t + 1) + 9) = w (11 * t + 9) ∧ w (11 * t + 8) ≠ 0
  simp [ratioAt, floorAt, rescale, c]

def capital (j : ℕ) : ℝ := (1000017000000000000 + peak j : ℕ)

theorem chain_spec (d : Draw) : 0 ≤ chain d ∧ chain d ≤ (book d (64 * blocks)).shares *
    (least (day d (64 * blocks)) - floor (day d (64 * blocks)) : ℕ) / capital touch := by
  unfold chain
  extract_lets -underBinder busy account
  --> busy : ℕ → ℕ;  account : ℕ → ℝ  ⊢ 0 ≤ minOver 9 account ∧ minOver 9 account ≤ …
  have n (j : ℕ) : 0 ≤ account j :=
    div_nonneg (mul_nonneg (prod_nonneg fun _ _ => ite_nonneg zero_le_one <| prod_nonneg fun _ _ =>
      ite_nonneg le_rfl (rescale_nonneg ..)) (Nat.cast_nonneg _)) (Nat.cast_nonneg _)
  refine ⟨le_minOver.2 fun j _ => n j, (le_minOver.1 le_rfl touch touch.2).trans_eq ?_⟩
  --> ⊢ account ↑touch = …
  simp only [account, busy, book, ← prod_blocks]
  refine congrArg (· * _ / _) (prod_congr rfl fun b _ => ?_)
  --> b : ℕ;  x✝ : b ∈ range blocks
  --> ⊢ (if Nopt.keep (Nopt.keep fun b => ∑ k ∈ range 64, moved (chain.w d) (64 * b + k)) b = 0 then 1 else ∏ k ∈ range 64, ratioAt (chain.w d) (↑touch) (64 * b + k)) = ∏ k ∈ range 64, ratio (day d (64 * b + k)) (day d (64 * b + k + 1))
  exact ite_eq_right_iff.2 fun h => (prod_eq_one fun k hk => ratioAt_eq_one (sum_eq_zero_iff.1 h k hk) _).symm

theorem wealth_start : 0 ≤ wealth start ∧ wealth start ≤ capital touch := by
  have c := cube_zero.update touch (lam_mem touch)
  --> c : Cube (update 0 touch (lam touch))
  have s := (box_xs 1099511627775 1099511627775).cube
  --> s : Cube (xs 1099511627775 1099511627775)
  have p : (0 : ℝ) ≤ peak touch := Nat.cast_nonneg _
  simp only [wealth, start, price, floor, cash, shift, capital, cV, B, val_bad, lt_irrefl, if_false, Nat.zero_sub]
  --> ⊢ 0 ≤ 1 * (↑1000000000000000000 + 1000000000000 * (V (xs 1099511627775 1099511627775) - (V (update 0 touch (lam touch)) - ↑(peak ↑touch) / 1000000000000)) - ↑0) ∧ 1 * (↑1000000000000000000 + 1000000000000 * (V (xs 1099511627775 1099511627775) - (V (update 0 touch (lam touch)) - ↑(peak ↑touch) / 1000000000000)) - ↑0) ≤ ↑(1000017000000000000 + peak ↑touch)
  push_cast
  --> ⊢ 0 ≤ 1 * (1000000000000000000 + … - 0) ∧ 1 * (1000000000000000000 + … - 0) ≤ 1000017000000000000 + ↑(peak ↑touch)
  constructor <;> linarith [V_ge c, V_nonpos c, V_ge s, V_nonpos s]

theorem chain_le (F : Facts0) (hv : value < target / 1000000000000) : ExpLE chain 1 := by
  obtain ⟨e, i⟩ := ExpLE.chain (fun k => k.2) (fun t s d => step t s (randint d t 1000000000000))
    (fun _ => Solvent) (fun _ => wealth) book start (64 * blocks)
    (fun t s => (Reads.randint (S := {k | k.2 = t}) _ rfl).comp (step t s)) book_zero (fun d t _ => book_succ d t)
    ⟨le_rfl, zero_le_one, wealth_start.1⟩ (fun t _ s d h => h.step F hv t _) (fun t _ s h => h.super F hv t)
  --> e : ExpLE (fun d => wealth (book d (64 * blocks))) (wealth start)
  --> i : ∀ (d : Draw), Solvent (book d (64 * blocks))
  have c : 0 < capital touch := by unfold capital; /-> ⊢ 0 < ↑(1000017000000000000 + peak ↑touch) -/ positivity
  refine (e.div_const c.le).mono (fun d => (chain_spec d).2.trans ?_) ((div_le_one c).2 wealth_start.2)
  --> d : Draw
  --> ⊢ (book d (64 * blocks)).shares * ↑(least (day d (64 * blocks)) - floor (day d (64 * blocks))) / capital ↑touch ≤ wealth (book d (64 * blocks)) / capital ↑touch
  exact div_le_div_of_nonneg_right ((i d).final F hv) c.le

theorem target_le (F : Facts0) : (target : ℝ) / 1000000000000 ≤ value :=
  not_lt.1 fun hv => not_passes chains (fun _ => chain) (fun _ _ d => (chain_spec d).1)
    (fun _ _ => chain_le F hv) (fun d hd => le_trans (by norm_num) hd.1) F.2.2.2.2.1

end
end Game

end

section -- Lower.Main


theorem main0 : Facts0 → Lower (0.6672617) :=
  fun h => le_trans (by norm_num [h.1]) (Game.target_le h)

end

theorem main : Facts → Lower (0.6672617) :=
  fun h => main0 (Eq.mp Nopt.Link.Facts h)
```

## Numerical facts for the upper bound

The proof assumes some finite numerical facts, as the proposition `Facts`, with their definitions in the namespace `Numerics`. They were checked in ball arithmetic by a generated program, which isn't shown.

Some assertions are random. `Passes d` says that those hold for a draw `d` of independent uniform numbers, whose law is `Chance.law`. Of them, `Facts` says only that they hold with probability above 10⁻⁹.

## Proof for the upper bound

What is the same as in the lower bound's proof, or nearly so, is left out.

```lean
-- Left out here: 548 repetitive declarations (_aux_Proof___macroRules_tacticDecreasing_tactic_1, and3e0, and101010101, …, mc_hedge).
section

noncomputable opaque Nopt.Sealed.«mc_think» : {f : ℕ → ℕ → ℕ → ℕ → ℕ → ℕ → ℕ → ℕ → ℕ → ℕ → ℕ → ℕ → ℕ → ℕ → ℕ → ℕ // Numerics.o_mc_think = f} := ⟨_, rfl⟩
@[irreducible] noncomputable def Numerics.«mc_think» : ℕ → ℕ → ℕ → ℕ → ℕ → ℕ → ℕ → ℕ → ℕ → ℕ → ℕ → ℕ → ℕ → ℕ → ℕ → ℕ := Nopt.Sealed.«mc_think».1

noncomputable opaque Nopt.Sealed.«mc_remaining» : {f : ℕ → ℕ // Numerics.o_mc_remaining = f} := ⟨_, rfl⟩
@[irreducible] noncomputable def Numerics.«mc_remaining» : ℕ → ℕ := Nopt.Sealed.«mc_remaining».1

noncomputable opaque Nopt.Sealed.«mc_order» : {f : ℕ → ℕ → ℕ → ℕ → ℕ → ℕ → ℕ → ℕ → ℕ → ℕ → ℕ → ℕ → ℕ → ℕ → ℕ // Numerics.o_mc_order = f} := ⟨_, rfl⟩
@[irreducible] noncomputable def Numerics.«mc_order» : ℕ → ℕ → ℕ → ℕ → ℕ → ℕ → ℕ → ℕ → ℕ → ℕ → ℕ → ℕ → ℕ → ℕ → ℕ := Nopt.Sealed.«mc_order».1

noncomputable opaque Nopt.Sealed.«mc_settle» : {f : ℕ → ℕ → ℕ → ℕ → ℕ → ℕ → ℕ → ℕ → ℕ → ℕ → ℕ → ℕ → ℕ → ℕ → ℕ // Numerics.o_mc_settle = f} := ⟨_, rfl⟩

-- Left out here: 225 repetitive declarations (mc_settle, mc_deepen, mc_deepen, …, flag).
namespace Nopt
section
variable (a b c : ℕ)
theorem capped (x y z : ℕ) (h : Nat.ble (Nat.mul x y) z = true) : (if a ≤ x ∧ b ≤ y then (if z < a * b then z else a * b) else a * b) = a * b :=
  ite_eq_right_iff.2 fun c => if_neg ((Nat.mul_le_mul c.1 c.2).trans (Nat.le_of_ble_eq_true h)).not_gt

-- Left out here: 67 repetitive declarations (complement, field, of, …, clean).
end
end Nopt


theorem Nopt.NNNNNNNNNNNNNNN0.unique (F : (ℕ → ℕ → ℕ → ℕ → ℕ → ℕ → ℕ → ℕ → ℕ → ℕ → ℕ → ℕ → ℕ → ℕ → ℕ) → (ℕ → ℕ → ℕ → ℕ → ℕ → ℕ → ℕ → ℕ → ℕ → ℕ → ℕ → ℕ → ℕ → ℕ → ℕ)) (g : (ℕ → ℕ → ℕ → ℕ → ℕ → ℕ → ℕ → ℕ → ℕ → ℕ → ℕ → ℕ → ℕ → ℕ → ℕ)) (h : ∀ (p : (ℕ → ℕ → ℕ → ℕ → ℕ → ℕ → ℕ → ℕ → ℕ → ℕ → ℕ → ℕ → ℕ → ℕ → ℕ)) (x0 : ℕ) (x1 : ℕ) (x2 : ℕ) (x3 : ℕ) (x4 : ℕ) (x5 : ℕ) (x6 : ℕ) (x7 : ℕ) (x8 : ℕ) (x9 : ℕ) (x10 : ℕ) (x11 : ℕ) (x12 : ℕ) (x13 : ℕ), (∀ (y0 : ℕ) (y1 : ℕ) (y2 : ℕ) (y3 : ℕ) (y4 : ℕ) (y5 : ℕ) (y6 : ℕ) (y7 : ℕ) (y8 : ℕ) (y9 : ℕ) (y10 : ℕ) (y11 : ℕ) (y12 : ℕ) (y13 : ℕ), y0 < x0 → g y0 y1 y2 y3 y4 y5 y6 y7 y8 y9 y10 y11 y12 y13 = p y0 y1 y2 y3 y4 y5 y6 y7 y8 y9 y10 y11 y12 y13) → g x0 x1 x2 x3 x4 x5 x6 x7 x8 x9 x10 x11 x12 x13 = F p x0 x1 x2 x3 x4 x5 x6 x7 x8 x9 x10 x11 x12 x13) (p) (e : p = F p) (x0 : ℕ) (x1 : ℕ) (x2 : ℕ) (x3 : ℕ) (x4 : ℕ) (x5 : ℕ) (x6 : ℕ) (x7 : ℕ) (x8 : ℕ) (x9 : ℕ) (x10 : ℕ) (x11 : ℕ) (x12 : ℕ) (x13 : ℕ) : g x0 x1 x2 x3 x4 x5 x6 x7 x8 x9 x10 x11 x12 x13 = p x0 x1 x2 x3 x4 x5 x6 x7 x8 x9 x10 x11 x12 x13 :=
  (h p x0 x1 x2 x3 x4 x5 x6 x7 x8 x9 x10 x11 x12 x13 fun y0 y1 y2 y3 y4 y5 y6 y7 y8 y9 y10 y11 y12 y13 _ => Nopt.NNNNNNNNNNNNNNN0.unique F g h p e y0 y1 y2 y3 y4 y5 y6 y7 y8 y9 y10 y11 y12 y13).trans (by rw [← e])
termination_by (x0)
decreasing_by (try simp only [Prod.lex_def]); omega
theorem Nopt.NNNNNNNNNNNNNNN0.fast (F : (ℕ → ℕ → ℕ → ℕ → ℕ → ℕ → ℕ → ℕ → ℕ → ℕ → ℕ → ℕ → ℕ → ℕ → ℕ) → (ℕ → ℕ → ℕ → ℕ → ℕ → ℕ → ℕ → ℕ → ℕ → ℕ → ℕ → ℕ → ℕ → ℕ → ℕ)) (g : (ℕ → ℕ → ℕ → ℕ → ℕ → ℕ → ℕ → ℕ → ℕ → ℕ → ℕ → ℕ → ℕ → ℕ → ℕ)) (h : ∀ (p : (ℕ → ℕ → ℕ → ℕ → ℕ → ℕ → ℕ → ℕ → ℕ → ℕ → ℕ → ℕ → ℕ → ℕ → ℕ)) (x0 : ℕ) (x1 : ℕ) (x2 : ℕ) (x3 : ℕ) (x4 : ℕ) (x5 : ℕ) (x6 : ℕ) (x7 : ℕ) (x8 : ℕ) (x9 : ℕ) (x10 : ℕ) (x11 : ℕ) (x12 : ℕ) (x13 : ℕ), (∀ (y0 : ℕ) (y1 : ℕ) (y2 : ℕ) (y3 : ℕ) (y4 : ℕ) (y5 : ℕ) (y6 : ℕ) (y7 : ℕ) (y8 : ℕ) (y9 : ℕ) (y10 : ℕ) (y11 : ℕ) (y12 : ℕ) (y13 : ℕ), y0 < x0 → g y0 y1 y2 y3 y4 y5 y6 y7 y8 y9 y10 y11 y12 y13 = p y0 y1 y2 y3 y4 y5 y6 y7 y8 y9 y10 y11 y12 y13) → g x0 x1 x2 x3 x4 x5 x6 x7 x8 x9 x10 x11 x12 x13 = F p x0 x1 x2 x3 x4 x5 x6 x7 x8 x9 x10 x11 x12 x13) : g = Nopt.fix F := …  -- left out, as it's much like another proof
theorem Nopt.NNNNNNNNNNNNNNN0.clean (F : (ℕ → ℕ → ℕ → ℕ → ℕ → ℕ → ℕ → ℕ → ℕ → ℕ → ℕ → ℕ → ℕ → ℕ → ℕ) → (ℕ → ℕ → ℕ → ℕ → ℕ → ℕ → ℕ → ℕ → ℕ → ℕ → ℕ → ℕ → ℕ → ℕ → ℕ)) (g : (ℕ → ℕ → ℕ → ℕ → ℕ → ℕ → ℕ → ℕ → ℕ → ℕ → ℕ → ℕ → ℕ → ℕ → ℕ)) (h : ∀ (p : (ℕ → ℕ → ℕ → ℕ → ℕ → ℕ → ℕ → ℕ → ℕ → ℕ → ℕ → ℕ → ℕ → ℕ → ℕ)) (x0 : ℕ) (x1 : ℕ) (x2 : ℕ) (x3 : ℕ) (x4 : ℕ) (x5 : ℕ) (x6 : ℕ) (x7 : ℕ) (x8 : ℕ) (x9 : ℕ) (x10 : ℕ) (x11 : ℕ) (x12 : ℕ) (x13 : ℕ), (∀ (y0 : ℕ) (y1 : ℕ) (y2 : ℕ) (y3 : ℕ) (y4 : ℕ) (y5 : ℕ) (y6 : ℕ) (y7 : ℕ) (y8 : ℕ) (y9 : ℕ) (y10 : ℕ) (y11 : ℕ) (y12 : ℕ) (y13 : ℕ), y0 < x0 → g y0 y1 y2 y3 y4 y5 y6 y7 y8 y9 y10 y11 y12 y13 = p y0 y1 y2 y3 y4 y5 y6 y7 y8 y9 y10 y11 y12 y13) → g x0 x1 x2 x3 x4 x5 x6 x7 x8 x9 x10 x11 x12 x13 = F p x0 x1 x2 x3 x4 x5 x6 x7 x8 x9 x10 x11 x12 x13) :
    g = Nopt.fix fun (p : (ℕ → ℕ → ℕ → ℕ → ℕ → ℕ → ℕ → ℕ → ℕ → ℕ → ℕ → ℕ → ℕ → ℕ → ℕ)) (x0 : ℕ) (x1 : ℕ) (x2 : ℕ) (x3 : ℕ) (x4 : ℕ) (x5 : ℕ) (x6 : ℕ) (x7 : ℕ) (x8 : ℕ) (x9 : ℕ) (x10 : ℕ) (x11 : ℕ) (x12 : ℕ) (x13 : ℕ) => F (fun (y0 : ℕ) (y1 : ℕ) (y2 : ℕ) (y3 : ℕ) (y4 : ℕ) (y5 : ℕ) (y6 : ℕ) (y7 : ℕ) (y8 : ℕ) (y9 : ℕ) (y10 : ℕ) (y11 : ℕ) (y12 : ℕ) (y13 : ℕ) => if y0 < x0 then p y0 y1 y2 y3 y4 y5 y6 y7 y8 y9 y10 y11 y12 y13 else 0) x0 x1 x2 x3 x4 x5 x6 x7 x8 x9 x10 x11 x12 x13 := …  -- left out, as it's much like another proof


theorem Nopt.NNNNNNNNNNNN0.unique (F : (ℕ → ℕ → ℕ → ℕ → ℕ → ℕ → ℕ → ℕ → ℕ → ℕ → ℕ → ℕ) → (ℕ → ℕ → ℕ → ℕ → ℕ → ℕ → ℕ → ℕ → ℕ → ℕ → ℕ → ℕ)) (g : (ℕ → ℕ → ℕ → ℕ → ℕ → ℕ → ℕ → ℕ → ℕ → ℕ → ℕ → ℕ)) (h : ∀ (p : (ℕ → ℕ → ℕ → ℕ → ℕ → ℕ → ℕ → ℕ → ℕ → ℕ → ℕ → ℕ)) (x0 : ℕ) (x1 : ℕ) (x2 : ℕ) (x3 : ℕ) (x4 : ℕ) (x5 : ℕ) (x6 : ℕ) (x7 : ℕ) (x8 : ℕ) (x9 : ℕ) (x10 : ℕ), (∀ (y0 : ℕ) (y1 : ℕ) (y2 : ℕ) (y3 : ℕ) (y4 : ℕ) (y5 : ℕ) (y6 : ℕ) (y7 : ℕ) (y8 : ℕ) (y9 : ℕ) (y10 : ℕ), y0 < x0 → g y0 y1 y2 y3 y4 y5 y6 y7 y8 y9 y10 = p y0 y1 y2 y3 y4 y5 y6 y7 y8 y9 y10) → g x0 x1 x2 x3 x4 x5 x6 x7 x8 x9 x10 = F p x0 x1 x2 x3 x4 x5 x6 x7 x8 x9 x10) (p) (e : p = F p) (x0 : ℕ) (x1 : ℕ) (x2 : ℕ) (x3 : ℕ) (x4 : ℕ) (x5 : ℕ) (x6 : ℕ) (x7 : ℕ) (x8 : ℕ) (x9 : ℕ) (x10 : ℕ) : g x0 x1 x2 x3 x4 x5 x6 x7 x8 x9 x10 = p x0 x1 x2 x3 x4 x5 x6 x7 x8 x9 x10 := …  -- left out, as it's much like another proof
theorem Nopt.NNNNNNNNNNNN0.fast (F : (ℕ → ℕ → ℕ → ℕ → ℕ → ℕ → ℕ → ℕ → ℕ → ℕ → ℕ → ℕ) → (ℕ → ℕ → ℕ → ℕ → ℕ → ℕ → ℕ → ℕ → ℕ → ℕ → ℕ → ℕ)) (g : (ℕ → ℕ → ℕ → ℕ → ℕ → ℕ → ℕ → ℕ → ℕ → ℕ → ℕ → ℕ)) (h : ∀ (p : (ℕ → ℕ → ℕ → ℕ → ℕ → ℕ → ℕ → ℕ → ℕ → ℕ → ℕ → ℕ)) (x0 : ℕ) (x1 : ℕ) (x2 : ℕ) (x3 : ℕ) (x4 : ℕ) (x5 : ℕ) (x6 : ℕ) (x7 : ℕ) (x8 : ℕ) (x9 : ℕ) (x10 : ℕ), (∀ (y0 : ℕ) (y1 : ℕ) (y2 : ℕ) (y3 : ℕ) (y4 : ℕ) (y5 : ℕ) (y6 : ℕ) (y7 : ℕ) (y8 : ℕ) (y9 : ℕ) (y10 : ℕ), y0 < x0 → g y0 y1 y2 y3 y4 y5 y6 y7 y8 y9 y10 = p y0 y1 y2 y3 y4 y5 y6 y7 y8 y9 y10) → g x0 x1 x2 x3 x4 x5 x6 x7 x8 x9 x10 = F p x0 x1 x2 x3 x4 x5 x6 x7 x8 x9 x10) : g = Nopt.fix F := …  -- left out, as it's much like another proof
theorem Nopt.NNNNNNNNNNNN0.clean (F : (ℕ → ℕ → ℕ → ℕ → ℕ → ℕ → ℕ → ℕ → ℕ → ℕ → ℕ → ℕ) → (ℕ → ℕ → ℕ → ℕ → ℕ → ℕ → ℕ → ℕ → ℕ → ℕ → ℕ → ℕ)) (g : (ℕ → ℕ → ℕ → ℕ → ℕ → ℕ → ℕ → ℕ → ℕ → ℕ → ℕ → ℕ)) (h : ∀ (p : (ℕ → ℕ → ℕ → ℕ → ℕ → ℕ → ℕ → ℕ → ℕ → ℕ → ℕ → ℕ)) (x0 : ℕ) (x1 : ℕ) (x2 : ℕ) (x3 : ℕ) (x4 : ℕ) (x5 : ℕ) (x6 : ℕ) (x7 : ℕ) (x8 : ℕ) (x9 : ℕ) (x10 : ℕ), (∀ (y0 : ℕ) (y1 : ℕ) (y2 : ℕ) (y3 : ℕ) (y4 : ℕ) (y5 : ℕ) (y6 : ℕ) (y7 : ℕ) (y8 : ℕ) (y9 : ℕ) (y10 : ℕ), y0 < x0 → g y0 y1 y2 y3 y4 y5 y6 y7 y8 y9 y10 = p y0 y1 y2 y3 y4 y5 y6 y7 y8 y9 y10) → g x0 x1 x2 x3 x4 x5 x6 x7 x8 x9 x10 = F p x0 x1 x2 x3 x4 x5 x6 x7 x8 x9 x10) :
    g = Nopt.fix fun (p : (ℕ → ℕ → ℕ → ℕ → ℕ → ℕ → ℕ → ℕ → ℕ → ℕ → ℕ → ℕ)) (x0 : ℕ) (x1 : ℕ) (x2 : ℕ) (x3 : ℕ) (x4 : ℕ) (x5 : ℕ) (x6 : ℕ) (x7 : ℕ) (x8 : ℕ) (x9 : ℕ) (x10 : ℕ) => F (fun (y0 : ℕ) (y1 : ℕ) (y2 : ℕ) (y3 : ℕ) (y4 : ℕ) (y5 : ℕ) (y6 : ℕ) (y7 : ℕ) (y8 : ℕ) (y9 : ℕ) (y10 : ℕ) => if y0 < x0 then p y0 y1 y2 y3 y4 y5 y6 y7 y8 y9 y10 else 0) x0 x1 x2 x3 x4 x5 x6 x7 x8 x9 x10 := …  -- left out, as it's much like another proof


theorem Nopt.NNNNNN0.unique (F : (ℕ → ℕ → ℕ → ℕ → ℕ → ℕ) → (ℕ → ℕ → ℕ → ℕ → ℕ → ℕ)) (g : (ℕ → ℕ → ℕ → ℕ → ℕ → ℕ)) (h : ∀ (p : (ℕ → ℕ → ℕ → ℕ → ℕ → ℕ)) (x0 : ℕ) (x1 : ℕ) (x2 : ℕ) (x3 : ℕ) (x4 : ℕ), (∀ (y0 : ℕ) (y1 : ℕ) (y2 : ℕ) (y3 : ℕ) (y4 : ℕ), y0 < x0 → g y0 y1 y2 y3 y4 = p y0 y1 y2 y3 y4) → g x0 x1 x2 x3 x4 = F p x0 x1 x2 x3 x4) (p) (e : p = F p) (x0 : ℕ) (x1 : ℕ) (x2 : ℕ) (x3 : ℕ) (x4 : ℕ) : g x0 x1 x2 x3 x4 = p x0 x1 x2 x3 x4 :=
  (h p x0 x1 x2 x3 x4 fun y0 y1 y2 y3 y4 _ => Nopt.NNNNNN0.unique F g h p e y0 y1 y2 y3 y4).trans (by rw [← e])
termination_by (x0)
decreasing_by (try simp only [Prod.lex_def]); omega
theorem Nopt.NNNNNN0.fast (F : (ℕ → ℕ → ℕ → ℕ → ℕ → ℕ) → (ℕ → ℕ → ℕ → ℕ → ℕ → ℕ)) (g : (ℕ → ℕ → ℕ → ℕ → ℕ → ℕ)) (h : ∀ (p : (ℕ → ℕ → ℕ → ℕ → ℕ → ℕ)) (x0 : ℕ) (x1 : ℕ) (x2 : ℕ) (x3 : ℕ) (x4 : ℕ), (∀ (y0 : ℕ) (y1 : ℕ) (y2 : ℕ) (y3 : ℕ) (y4 : ℕ), y0 < x0 → g y0 y1 y2 y3 y4 = p y0 y1 y2 y3 y4) → g x0 x1 x2 x3 x4 = F p x0 x1 x2 x3 x4) : g = Nopt.fix F :=
  Nopt.fix_of (by funext x0 x1 x2 x3 x4; exact h g x0 x1 x2 x3 x4 fun y0 y1 y2 y3 y4 _ => rfl) fun p e => by funext x0 x1 x2 x3 x4; /-> x0 x1 x2 x3 x4 : ℕ  ⊢ g x0 x1 x2 x3 x4 = p x0 x1 x2 x3 x4 -/ exact Nopt.NNNNNN0.unique F g h p e x0 x1 x2 x3 x4
theorem Nopt.NNNNNN0.clean (F : (ℕ → ℕ → ℕ → ℕ → ℕ → ℕ) → (ℕ → ℕ → ℕ → ℕ → ℕ → ℕ)) (g : (ℕ → ℕ → ℕ → ℕ → ℕ → ℕ)) (h : ∀ (p : (ℕ → ℕ → ℕ → ℕ → ℕ → ℕ)) (x0 : ℕ) (x1 : ℕ) (x2 : ℕ) (x3 : ℕ) (x4 : ℕ), (∀ (y0 : ℕ) (y1 : ℕ) (y2 : ℕ) (y3 : ℕ) (y4 : ℕ), y0 < x0 → g y0 y1 y2 y3 y4 = p y0 y1 y2 y3 y4) → g x0 x1 x2 x3 x4 = F p x0 x1 x2 x3 x4) :
    g = Nopt.fix fun (p : (ℕ → ℕ → ℕ → ℕ → ℕ → ℕ)) (x0 : ℕ) (x1 : ℕ) (x2 : ℕ) (x3 : ℕ) (x4 : ℕ) => F (fun (y0 : ℕ) (y1 : ℕ) (y2 : ℕ) (y3 : ℕ) (y4 : ℕ) => if y0 < x0 then p y0 y1 y2 y3 y4 else 0) x0 x1 x2 x3 x4 :=
  Nopt.NNNNNN0.fast _ g fun p x0 x1 x2 x3 x4 e => h _ x0 x1 x2 x3 x4 fun y0 y1 y2 y3 y4 l => by rw [e y0 y1 y2 y3 y4 l]; /-> ⊢ p y0 y1 y2 y3 y4 = if y0 < x0 then p y0 y1 y2 y3 y4 else 0 -/ split_ifs <;> first | rfl | omega | (congr 1 <;> omega)


theorem Nopt.NNNNN0.unique (F : (ℕ → ℕ → ℕ → ℕ → ℕ) → (ℕ → ℕ → ℕ → ℕ → ℕ)) (g : (ℕ → ℕ → ℕ → ℕ → ℕ)) (h : ∀ (p : (ℕ → ℕ → ℕ → ℕ → ℕ)) (x0 : ℕ) (x1 : ℕ) (x2 : ℕ) (x3 : ℕ), (∀ (y0 : ℕ) (y1 : ℕ) (y2 : ℕ) (y3 : ℕ), y0 < x0 → g y0 y1 y2 y3 = p y0 y1 y2 y3) → g x0 x1 x2 x3 = F p x0 x1 x2 x3) (p) (e : p = F p) (x0 : ℕ) (x1 : ℕ) (x2 : ℕ) (x3 : ℕ) : g x0 x1 x2 x3 = p x0 x1 x2 x3 :=
  (h p x0 x1 x2 x3 fun y0 y1 y2 y3 _ => Nopt.NNNNN0.unique F g h p e y0 y1 y2 y3).trans (by rw [← e])
termination_by (x0)
decreasing_by (try simp only [Prod.lex_def]); omega
theorem Nopt.NNNNN0.fast (F : (ℕ → ℕ → ℕ → ℕ → ℕ) → (ℕ → ℕ → ℕ → ℕ → ℕ)) (g : (ℕ → ℕ → ℕ → ℕ → ℕ)) (h : ∀ (p : (ℕ → ℕ → ℕ → ℕ → ℕ)) (x0 : ℕ) (x1 : ℕ) (x2 : ℕ) (x3 : ℕ), (∀ (y0 : ℕ) (y1 : ℕ) (y2 : ℕ) (y3 : ℕ), y0 < x0 → g y0 y1 y2 y3 = p y0 y1 y2 y3) → g x0 x1 x2 x3 = F p x0 x1 x2 x3) : g = Nopt.fix F :=
  Nopt.fix_of (by funext x0 x1 x2 x3; exact h g x0 x1 x2 x3 fun y0 y1 y2 y3 _ => rfl) fun p e => by funext x0 x1 x2 x3; /-> x0 x1 x2 x3 : ℕ  ⊢ g x0 x1 x2 x3 = p x0 x1 x2 x3 -/ exact Nopt.NNNNN0.unique F g h p e x0 x1 x2 x3
theorem Nopt.NNNNN0.clean (F : (ℕ → ℕ → ℕ → ℕ → ℕ) → (ℕ → ℕ → ℕ → ℕ → ℕ)) (g : (ℕ → ℕ → ℕ → ℕ → ℕ)) (h : ∀ (p : (ℕ → ℕ → ℕ → ℕ → ℕ)) (x0 : ℕ) (x1 : ℕ) (x2 : ℕ) (x3 : ℕ), (∀ (y0 : ℕ) (y1 : ℕ) (y2 : ℕ) (y3 : ℕ), y0 < x0 → g y0 y1 y2 y3 = p y0 y1 y2 y3) → g x0 x1 x2 x3 = F p x0 x1 x2 x3) :
    g = Nopt.fix fun (p : (ℕ → ℕ → ℕ → ℕ → ℕ)) (x0 : ℕ) (x1 : ℕ) (x2 : ℕ) (x3 : ℕ) => F (fun (y0 : ℕ) (y1 : ℕ) (y2 : ℕ) (y3 : ℕ) => if y0 < x0 then p y0 y1 y2 y3 else 0) x0 x1 x2 x3 :=
  Nopt.NNNNN0.fast _ g fun p x0 x1 x2 x3 e => h _ x0 x1 x2 x3 fun y0 y1 y2 y3 l => by rw [e y0 y1 y2 y3 l]; /-> ⊢ p y0 y1 y2 y3 = if y0 < x0 then p y0 y1 y2 y3 else 0 -/ split_ifs <;> first | rfl | omega | (congr 1 <;> omega)


theorem Nopt.NNNNNNN0.unique (F : (ℕ → ℕ → ℕ → ℕ → ℕ → ℕ → ℕ) → (ℕ → ℕ → ℕ → ℕ → ℕ → ℕ → ℕ)) (g : (ℕ → ℕ → ℕ → ℕ → ℕ → ℕ → ℕ)) (h : ∀ (p : (ℕ → ℕ → ℕ → ℕ → ℕ → ℕ → ℕ)) (x0 : ℕ) (x1 : ℕ) (x2 : ℕ) (x3 : ℕ) (x4 : ℕ) (x5 : ℕ), (∀ (y0 : ℕ) (y1 : ℕ) (y2 : ℕ) (y3 : ℕ) (y4 : ℕ) (y5 : ℕ), y0 < x0 → g y0 y1 y2 y3 y4 y5 = p y0 y1 y2 y3 y4 y5) → g x0 x1 x2 x3 x4 x5 = F p x0 x1 x2 x3 x4 x5) (p) (e : p = F p) (x0 : ℕ) (x1 : ℕ) (x2 : ℕ) (x3 : ℕ) (x4 : ℕ) (x5 : ℕ) : g x0 x1 x2 x3 x4 x5 = p x0 x1 x2 x3 x4 x5 := …  -- left out, as it's much like another proof
theorem Nopt.NNNNNNN0.fast (F : (ℕ → ℕ → ℕ → ℕ → ℕ → ℕ → ℕ) → (ℕ → ℕ → ℕ → ℕ → ℕ → ℕ → ℕ)) (g : (ℕ → ℕ → ℕ → ℕ → ℕ → ℕ → ℕ)) (h : ∀ (p : (ℕ → ℕ → ℕ → ℕ → ℕ → ℕ → ℕ)) (x0 : ℕ) (x1 : ℕ) (x2 : ℕ) (x3 : ℕ) (x4 : ℕ) (x5 : ℕ), (∀ (y0 : ℕ) (y1 : ℕ) (y2 : ℕ) (y3 : ℕ) (y4 : ℕ) (y5 : ℕ), y0 < x0 → g y0 y1 y2 y3 y4 y5 = p y0 y1 y2 y3 y4 y5) → g x0 x1 x2 x3 x4 x5 = F p x0 x1 x2 x3 x4 x5) : g = Nopt.fix F := …  -- left out, as it's much like another proof
theorem Nopt.NNNNNNN0.clean (F : (ℕ → ℕ → ℕ → ℕ → ℕ → ℕ → ℕ) → (ℕ → ℕ → ℕ → ℕ → ℕ → ℕ → ℕ)) (g : (ℕ → ℕ → ℕ → ℕ → ℕ → ℕ → ℕ)) (h : ∀ (p : (ℕ → ℕ → ℕ → ℕ → ℕ → ℕ → ℕ)) (x0 : ℕ) (x1 : ℕ) (x2 : ℕ) (x3 : ℕ) (x4 : ℕ) (x5 : ℕ), (∀ (y0 : ℕ) (y1 : ℕ) (y2 : ℕ) (y3 : ℕ) (y4 : ℕ) (y5 : ℕ), y0 < x0 → g y0 y1 y2 y3 y4 y5 = p y0 y1 y2 y3 y4 y5) → g x0 x1 x2 x3 x4 x5 = F p x0 x1 x2 x3 x4 x5) :
    g = Nopt.fix fun (p : (ℕ → ℕ → ℕ → ℕ → ℕ → ℕ → ℕ)) (x0 : ℕ) (x1 : ℕ) (x2 : ℕ) (x3 : ℕ) (x4 : ℕ) (x5 : ℕ) => F (fun (y0 : ℕ) (y1 : ℕ) (y2 : ℕ) (y3 : ℕ) (y4 : ℕ) (y5 : ℕ) => if y0 < x0 then p y0 y1 y2 y3 y4 y5 else 0) x0 x1 x2 x3 x4 x5 := …  -- left out, as it's much like another proof


theorem Nopt.NNN0.unique (F : (ℕ → ℕ → ℕ) → (ℕ → ℕ → ℕ)) (g : (ℕ → ℕ → ℕ)) (h : ∀ (p : (ℕ → ℕ → ℕ)) (x0 : ℕ) (x1 : ℕ), (∀ (y0 : ℕ) (y1 : ℕ), y0 < x0 → g y0 y1 = p y0 y1) → g x0 x1 = F p x0 x1) (p) (e : p = F p) (x0 : ℕ) (x1 : ℕ) : g x0 x1 = p x0 x1 :=
  (h p x0 x1 fun y0 y1 _ => Nopt.NNN0.unique F g h p e y0 y1).trans (by rw [← e])
termination_by (x0)
decreasing_by (try simp only [Prod.lex_def]); omega
theorem Nopt.NNN0.fast (F : (ℕ → ℕ → ℕ) → (ℕ → ℕ → ℕ)) (g : (ℕ → ℕ → ℕ)) (h : ∀ (p : (ℕ → ℕ → ℕ)) (x0 : ℕ) (x1 : ℕ), (∀ (y0 : ℕ) (y1 : ℕ), y0 < x0 → g y0 y1 = p y0 y1) → g x0 x1 = F p x0 x1) : g = Nopt.fix F :=
  Nopt.fix_of (by funext x0 x1; exact h g x0 x1 fun y0 y1 _ => rfl) fun p e => by funext x0 x1; /-> x0 x1 : ℕ  ⊢ g x0 x1 = p x0 x1 -/ exact Nopt.NNN0.unique F g h p e x0 x1
theorem Nopt.NNN0.clean (F : (ℕ → ℕ → ℕ) → (ℕ → ℕ → ℕ)) (g : (ℕ → ℕ → ℕ)) (h : ∀ (p : (ℕ → ℕ → ℕ)) (x0 : ℕ) (x1 : ℕ), (∀ (y0 : ℕ) (y1 : ℕ), y0 < x0 → g y0 y1 = p y0 y1) → g x0 x1 = F p x0 x1) :
    g = Nopt.fix fun (p : (ℕ → ℕ → ℕ)) (x0 : ℕ) (x1 : ℕ) => F (fun (y0 : ℕ) (y1 : ℕ) => if y0 < x0 then p y0 y1 else 0) x0 x1 :=
  Nopt.NNN0.fast _ g fun p x0 x1 e => h _ x0 x1 fun y0 y1 l => by rw [e y0 y1 l]; /-> ⊢ p y0 y1 = if y0 < x0 then p y0 y1 else 0 -/ split_ifs <;> first | rfl | omega | (congr 1 <;> omega)

-- Left out here: 6 repetitive declarations (unique, fast, clean, …, clean).


theorem Nopt.NNNNNNNNNNN0.unique (F : (ℕ → ℕ → ℕ → ℕ → ℕ → ℕ → ℕ → ℕ → ℕ → ℕ → ℕ) → (ℕ → ℕ → ℕ → ℕ → ℕ → ℕ → ℕ → ℕ → ℕ → ℕ → ℕ)) (g : (ℕ → ℕ → ℕ → ℕ → ℕ → ℕ → ℕ → ℕ → ℕ → ℕ → ℕ)) (h : ∀ (p : (ℕ → ℕ → ℕ → ℕ → ℕ → ℕ → ℕ → ℕ → ℕ → ℕ → ℕ)) (x0 : ℕ) (x1 : ℕ) (x2 : ℕ) (x3 : ℕ) (x4 : ℕ) (x5 : ℕ) (x6 : ℕ) (x7 : ℕ) (x8 : ℕ) (x9 : ℕ), (∀ (y0 : ℕ) (y1 : ℕ) (y2 : ℕ) (y3 : ℕ) (y4 : ℕ) (y5 : ℕ) (y6 : ℕ) (y7 : ℕ) (y8 : ℕ) (y9 : ℕ), y0 < x0 → g y0 y1 y2 y3 y4 y5 y6 y7 y8 y9 = p y0 y1 y2 y3 y4 y5 y6 y7 y8 y9) → g x0 x1 x2 x3 x4 x5 x6 x7 x8 x9 = F p x0 x1 x2 x3 x4 x5 x6 x7 x8 x9) (p) (e : p = F p) (x0 : ℕ) (x1 : ℕ) (x2 : ℕ) (x3 : ℕ) (x4 : ℕ) (x5 : ℕ) (x6 : ℕ) (x7 : ℕ) (x8 : ℕ) (x9 : ℕ) : g x0 x1 x2 x3 x4 x5 x6 x7 x8 x9 = p x0 x1 x2 x3 x4 x5 x6 x7 x8 x9 :=
  (h p x0 x1 x2 x3 x4 x5 x6 x7 x8 x9 fun y0 y1 y2 y3 y4 y5 y6 y7 y8 y9 _ => Nopt.NNNNNNNNNNN0.unique F g h p e y0 y1 y2 y3 y4 y5 y6 y7 y8 y9).trans (by rw [← e])
termination_by (x0)
decreasing_by (try simp only [Prod.lex_def]); omega
theorem Nopt.NNNNNNNNNNN0.fast (F : (ℕ → ℕ → ℕ → ℕ → ℕ → ℕ → ℕ → ℕ → ℕ → ℕ → ℕ) → (ℕ → ℕ → ℕ → ℕ → ℕ → ℕ → ℕ → ℕ → ℕ → ℕ → ℕ)) (g : (ℕ → ℕ → ℕ → ℕ → ℕ → ℕ → ℕ → ℕ → ℕ → ℕ → ℕ)) (h : ∀ (p : (ℕ → ℕ → ℕ → ℕ → ℕ → ℕ → ℕ → ℕ → ℕ → ℕ → ℕ)) (x0 : ℕ) (x1 : ℕ) (x2 : ℕ) (x3 : ℕ) (x4 : ℕ) (x5 : ℕ) (x6 : ℕ) (x7 : ℕ) (x8 : ℕ) (x9 : ℕ), (∀ (y0 : ℕ) (y1 : ℕ) (y2 : ℕ) (y3 : ℕ) (y4 : ℕ) (y5 : ℕ) (y6 : ℕ) (y7 : ℕ) (y8 : ℕ) (y9 : ℕ), y0 < x0 → g y0 y1 y2 y3 y4 y5 y6 y7 y8 y9 = p y0 y1 y2 y3 y4 y5 y6 y7 y8 y9) → g x0 x1 x2 x3 x4 x5 x6 x7 x8 x9 = F p x0 x1 x2 x3 x4 x5 x6 x7 x8 x9) : g = Nopt.fix F := …  -- left out, as it's much like another proof
theorem Nopt.NNNNNNNNNNN0.clean (F : (ℕ → ℕ → ℕ → ℕ → ℕ → ℕ → ℕ → ℕ → ℕ → ℕ → ℕ) → (ℕ → ℕ → ℕ → ℕ → ℕ → ℕ → ℕ → ℕ → ℕ → ℕ → ℕ)) (g : (ℕ → ℕ → ℕ → ℕ → ℕ → ℕ → ℕ → ℕ → ℕ → ℕ → ℕ)) (h : ∀ (p : (ℕ → ℕ → ℕ → ℕ → ℕ → ℕ → ℕ → ℕ → ℕ → ℕ → ℕ)) (x0 : ℕ) (x1 : ℕ) (x2 : ℕ) (x3 : ℕ) (x4 : ℕ) (x5 : ℕ) (x6 : ℕ) (x7 : ℕ) (x8 : ℕ) (x9 : ℕ), (∀ (y0 : ℕ) (y1 : ℕ) (y2 : ℕ) (y3 : ℕ) (y4 : ℕ) (y5 : ℕ) (y6 : ℕ) (y7 : ℕ) (y8 : ℕ) (y9 : ℕ), y0 < x0 → g y0 y1 y2 y3 y4 y5 y6 y7 y8 y9 = p y0 y1 y2 y3 y4 y5 y6 y7 y8 y9) → g x0 x1 x2 x3 x4 x5 x6 x7 x8 x9 = F p x0 x1 x2 x3 x4 x5 x6 x7 x8 x9) :
    g = Nopt.fix fun (p : (ℕ → ℕ → ℕ → ℕ → ℕ → ℕ → ℕ → ℕ → ℕ → ℕ → ℕ)) (x0 : ℕ) (x1 : ℕ) (x2 : ℕ) (x3 : ℕ) (x4 : ℕ) (x5 : ℕ) (x6 : ℕ) (x7 : ℕ) (x8 : ℕ) (x9 : ℕ) => F (fun (y0 : ℕ) (y1 : ℕ) (y2 : ℕ) (y3 : ℕ) (y4 : ℕ) (y5 : ℕ) (y6 : ℕ) (y7 : ℕ) (y8 : ℕ) (y9 : ℕ) => if y0 < x0 then p y0 y1 y2 y3 y4 y5 y6 y7 y8 y9 else 0) x0 x1 x2 x3 x4 x5 x6 x7 x8 x9 := …  -- left out, as it's much like another proof


theorem Nopt.NNNNNNNNNNNNNNNNNNNNN0.unique (F : (ℕ → ℕ → ℕ → ℕ → ℕ → ℕ → ℕ → ℕ → ℕ → ℕ → ℕ → ℕ → ℕ → ℕ → ℕ → ℕ → ℕ → ℕ → ℕ → ℕ → ℕ) → (ℕ → ℕ → ℕ → ℕ → ℕ → ℕ → ℕ → ℕ → ℕ → ℕ → ℕ → ℕ → ℕ → ℕ → ℕ → ℕ → ℕ → ℕ → ℕ → ℕ → ℕ)) (g : (ℕ → ℕ → ℕ → ℕ → ℕ → ℕ → ℕ → ℕ → ℕ → ℕ → ℕ → ℕ → ℕ → ℕ → ℕ → ℕ → ℕ → ℕ → ℕ → ℕ → ℕ)) (h : ∀ (p : (ℕ → ℕ → ℕ → ℕ → ℕ → ℕ → ℕ → ℕ → ℕ → ℕ → ℕ → ℕ → ℕ → ℕ → ℕ → ℕ → ℕ → ℕ → ℕ → ℕ → ℕ)) (x0 : ℕ) (x1 : ℕ) (x2 : ℕ) (x3 : ℕ) (x4 : ℕ) (x5 : ℕ) (x6 : ℕ) (x7 : ℕ) (x8 : ℕ) (x9 : ℕ) (x10 : ℕ) (x11 : ℕ) (x12 : ℕ) (x13 : ℕ) (x14 : ℕ) (x15 : ℕ) (x16 : ℕ) (x17 : ℕ) (x18 : ℕ) (x19 : ℕ), (∀ (y0 : ℕ) (y1 : ℕ) (y2 : ℕ) (y3 : ℕ) (y4 : ℕ) (y5 : ℕ) (y6 : ℕ) (y7 : ℕ) (y8 : ℕ) (y9 : ℕ) (y10 : ℕ) (y11 : ℕ) (y12 : ℕ) (y13 : ℕ) (y14 : ℕ) (y15 : ℕ) (y16 : ℕ) (y17 : ℕ) (y18 : ℕ) (y19 : ℕ), y0 < x0 → g y0 y1 y2 y3 y4 y5 y6 y7 y8 y9 y10 y11 y12 y13 y14 y15 y16 y17 y18 y19 = p y0 y1 y2 y3 y4 y5 y6 y7 y8 y9 y10 y11 y12 y13 y14 y15 y16 y17 y18 y19) → g x0 x1 x2 x3 x4 x5 x6 x7 x8 x9 x10 x11 x12 x13 x14 x15 x16 x17 x18 x19 = F p x0 x1 x2 x3 x4 x5 x6 x7 x8 x9 x10 x11 x12 x13 x14 x15 x16 x17 x18 x19) (p) (e : p = F p) (x0 : ℕ) (x1 : ℕ) (x2 : ℕ) (x3 : ℕ) (x4 : ℕ) (x5 : ℕ) (x6 : ℕ) (x7 : ℕ) (x8 : ℕ) (x9 : ℕ) (x10 : ℕ) (x11 : ℕ) (x12 : ℕ) (x13 : ℕ) (x14 : ℕ) (x15 : ℕ) (x16 : ℕ) (x17 : ℕ) (x18 : ℕ) (x19 : ℕ) : g x0 x1 x2 x3 x4 x5 x6 x7 x8 x9 x10 x11 x12 x13 x14 x15 x16 x17 x18 x19 = p x0 x1 x2 x3 x4 x5 x6 x7 x8 x9 x10 x11 x12 x13 x14 x15 x16 x17 x18 x19 := …  -- left out, as it's much like another proof
theorem Nopt.NNNNNNNNNNNNNNNNNNNNN0.fast (F : (ℕ → ℕ → ℕ → ℕ → ℕ → ℕ → ℕ → ℕ → ℕ → ℕ → ℕ → ℕ → ℕ → ℕ → ℕ → ℕ → ℕ → ℕ → ℕ → ℕ → ℕ) → (ℕ → ℕ → ℕ → ℕ → ℕ → ℕ → ℕ → ℕ → ℕ → ℕ → ℕ → ℕ → ℕ → ℕ → ℕ → ℕ → ℕ → ℕ → ℕ → ℕ → ℕ)) (g : (ℕ → ℕ → ℕ → ℕ → ℕ → ℕ → ℕ → ℕ → ℕ → ℕ → ℕ → ℕ → ℕ → ℕ → ℕ → ℕ → ℕ → ℕ → ℕ → ℕ → ℕ)) (h : ∀ (p : (ℕ → ℕ → ℕ → ℕ → ℕ → ℕ → ℕ → ℕ → ℕ → ℕ → ℕ → ℕ → ℕ → ℕ → ℕ → ℕ → ℕ → ℕ → ℕ → ℕ → ℕ)) (x0 : ℕ) (x1 : ℕ) (x2 : ℕ) (x3 : ℕ) (x4 : ℕ) (x5 : ℕ) (x6 : ℕ) (x7 : ℕ) (x8 : ℕ) (x9 : ℕ) (x10 : ℕ) (x11 : ℕ) (x12 : ℕ) (x13 : ℕ) (x14 : ℕ) (x15 : ℕ) (x16 : ℕ) (x17 : ℕ) (x18 : ℕ) (x19 : ℕ), (∀ (y0 : ℕ) (y1 : ℕ) (y2 : ℕ) (y3 : ℕ) (y4 : ℕ) (y5 : ℕ) (y6 : ℕ) (y7 : ℕ) (y8 : ℕ) (y9 : ℕ) (y10 : ℕ) (y11 : ℕ) (y12 : ℕ) (y13 : ℕ) (y14 : ℕ) (y15 : ℕ) (y16 : ℕ) (y17 : ℕ) (y18 : ℕ) (y19 : ℕ), y0 < x0 → g y0 y1 y2 y3 y4 y5 y6 y7 y8 y9 y10 y11 y12 y13 y14 y15 y16 y17 y18 y19 = p y0 y1 y2 y3 y4 y5 y6 y7 y8 y9 y10 y11 y12 y13 y14 y15 y16 y17 y18 y19) → g x0 x1 x2 x3 x4 x5 x6 x7 x8 x9 x10 x11 x12 x13 x14 x15 x16 x17 x18 x19 = F p x0 x1 x2 x3 x4 x5 x6 x7 x8 x9 x10 x11 x12 x13 x14 x15 x16 x17 x18 x19) : g = Nopt.fix F := …  -- left out, as it's much like another proof
theorem Nopt.NNNNNNNNNNNNNNNNNNNNN0.clean (F : (ℕ → ℕ → ℕ → ℕ → ℕ → ℕ → ℕ → ℕ → ℕ → ℕ → ℕ → ℕ → ℕ → ℕ → ℕ → ℕ → ℕ → ℕ → ℕ → ℕ → ℕ) → (ℕ → ℕ → ℕ → ℕ → ℕ → ℕ → ℕ → ℕ → ℕ → ℕ → ℕ → ℕ → ℕ → ℕ → ℕ → ℕ → ℕ → ℕ → ℕ → ℕ → ℕ)) (g : (ℕ → ℕ → ℕ → ℕ → ℕ → ℕ → ℕ → ℕ → ℕ → ℕ → ℕ → ℕ → ℕ → ℕ → ℕ → ℕ → ℕ → ℕ → ℕ → ℕ → ℕ)) (h : ∀ (p : (ℕ → ℕ → ℕ → ℕ → ℕ → ℕ → ℕ → ℕ → ℕ → ℕ → ℕ → ℕ → ℕ → ℕ → ℕ → ℕ → ℕ → ℕ → ℕ → ℕ → ℕ)) (x0 : ℕ) (x1 : ℕ) (x2 : ℕ) (x3 : ℕ) (x4 : ℕ) (x5 : ℕ) (x6 : ℕ) (x7 : ℕ) (x8 : ℕ) (x9 : ℕ) (x10 : ℕ) (x11 : ℕ) (x12 : ℕ) (x13 : ℕ) (x14 : ℕ) (x15 : ℕ) (x16 : ℕ) (x17 : ℕ) (x18 : ℕ) (x19 : ℕ), (∀ (y0 : ℕ) (y1 : ℕ) (y2 : ℕ) (y3 : ℕ) (y4 : ℕ) (y5 : ℕ) (y6 : ℕ) (y7 : ℕ) (y8 : ℕ) (y9 : ℕ) (y10 : ℕ) (y11 : ℕ) (y12 : ℕ) (y13 : ℕ) (y14 : ℕ) (y15 : ℕ) (y16 : ℕ) (y17 : ℕ) (y18 : ℕ) (y19 : ℕ), y0 < x0 → g y0 y1 y2 y3 y4 y5 y6 y7 y8 y9 y10 y11 y12 y13 y14 y15 y16 y17 y18 y19 = p y0 y1 y2 y3 y4 y5 y6 y7 y8 y9 y10 y11 y12 y13 y14 y15 y16 y17 y18 y19) → g x0 x1 x2 x3 x4 x5 x6 x7 x8 x9 x10 x11 x12 x13 x14 x15 x16 x17 x18 x19 = F p x0 x1 x2 x3 x4 x5 x6 x7 x8 x9 x10 x11 x12 x13 x14 x15 x16 x17 x18 x19) :
    g = Nopt.fix fun (p : (ℕ → ℕ → ℕ → ℕ → ℕ → ℕ → ℕ → ℕ → ℕ → ℕ → ℕ → ℕ → ℕ → ℕ → ℕ → ℕ → ℕ → ℕ → ℕ → ℕ → ℕ)) (x0 : ℕ) (x1 : ℕ) (x2 : ℕ) (x3 : ℕ) (x4 : ℕ) (x5 : ℕ) (x6 : ℕ) (x7 : ℕ) (x8 : ℕ) (x9 : ℕ) (x10 : ℕ) (x11 : ℕ) (x12 : ℕ) (x13 : ℕ) (x14 : ℕ) (x15 : ℕ) (x16 : ℕ) (x17 : ℕ) (x18 : ℕ) (x19 : ℕ) => F (fun (y0 : ℕ) (y1 : ℕ) (y2 : ℕ) (y3 : ℕ) (y4 : ℕ) (y5 : ℕ) (y6 : ℕ) (y7 : ℕ) (y8 : ℕ) (y9 : ℕ) (y10 : ℕ) (y11 : ℕ) (y12 : ℕ) (y13 : ℕ) (y14 : ℕ) (y15 : ℕ) (y16 : ℕ) (y17 : ℕ) (y18 : ℕ) (y19 : ℕ) => if y0 < x0 then p y0 y1 y2 y3 y4 y5 y6 y7 y8 y9 y10 y11 y12 y13 y14 y15 y16 y17 y18 y19 else 0) x0 x1 x2 x3 x4 x5 x6 x7 x8 x9 x10 x11 x12 x13 x14 x15 x16 x17 x18 x19 :=
  Nopt.NNNNNNNNNNNNNNNNNNNNN0.fast _ g fun p x0 x1 x2 x3 x4 x5 x6 x7 x8 x9 x10 x11 x12 x13 x14 x15 x16 x17 x18 x19 e => h _ x0 x1 x2 x3 x4 x5 x6 x7 x8 x9 x10 x11 x12 x13 x14 x15 x16 x17 x18 x19 fun y0 y1 y2 y3 y4 y5 y6 y7 y8 y9 y10 y11 y12 y13 y14 y15 y16 y17 y18 y19 l => by rw [e y0 y1 y2 y3 y4 y5 y6 y7 y8 y9 y10 y11 y12 y13 y14 y15 y16 y17 y18 y19 l]; /-> ⊢ p y0 y1 y2 y3 y4 y5 y6 y7 y8 y9 y10 y11 y12 y13 y14 y15 y16 y17 y18 y19 = if y0 < x0 then p y0 y1 y2 y3 y4 y5 y6 y7 y8 y9 y10 y11 y12 y13 y14 y15 y16 y17 y18 y19 else 0 -/ split_ifs <;> first | rfl | omega | (congr 1 <;> omega)


theorem Nopt.NDRR0.unique (F : (ℕ → Chance.Draw → ℝ → ℝ) → (ℕ → Chance.Draw → ℝ → ℝ)) (g : (ℕ → Chance.Draw → ℝ → ℝ)) (h : ∀ (p : (ℕ → Chance.Draw → ℝ → ℝ)) (x0 : ℕ) (x1 : Chance.Draw) (x2 : ℝ), (∀ (y0 : ℕ) (y1 : Chance.Draw) (y2 : ℝ), y0 < x0 → g y0 y1 y2 = p y0 y1 y2) → g x0 x1 x2 = F p x0 x1 x2) (p) (e : p = F p) (x0 : ℕ) (x1 : Chance.Draw) (x2 : ℝ) : g x0 x1 x2 = p x0 x1 x2 :=
  (h p x0 x1 x2 fun y0 y1 y2 _ => Nopt.NDRR0.unique F g h p e y0 y1 y2).trans (by rw [← e])
termination_by (x0)
decreasing_by (try simp only [Prod.lex_def]); omega
theorem Nopt.NDRR0.fast (F : (ℕ → Chance.Draw → ℝ → ℝ) → (ℕ → Chance.Draw → ℝ → ℝ)) (g : (ℕ → Chance.Draw → ℝ → ℝ)) (h : ∀ (p : (ℕ → Chance.Draw → ℝ → ℝ)) (x0 : ℕ) (x1 : Chance.Draw) (x2 : ℝ), (∀ (y0 : ℕ) (y1 : Chance.Draw) (y2 : ℝ), y0 < x0 → g y0 y1 y2 = p y0 y1 y2) → g x0 x1 x2 = F p x0 x1 x2) : g = Nopt.fix F := …  -- left out, as it's much like another proof
theorem Nopt.NDRR0.clean (F : (ℕ → Chance.Draw → ℝ → ℝ) → (ℕ → Chance.Draw → ℝ → ℝ)) (g : (ℕ → Chance.Draw → ℝ → ℝ)) (h : ∀ (p : (ℕ → Chance.Draw → ℝ → ℝ)) (x0 : ℕ) (x1 : Chance.Draw) (x2 : ℝ), (∀ (y0 : ℕ) (y1 : Chance.Draw) (y2 : ℝ), y0 < x0 → g y0 y1 y2 = p y0 y1 y2) → g x0 x1 x2 = F p x0 x1 x2) :
    g = Nopt.fix fun (p : (ℕ → Chance.Draw → ℝ → ℝ)) (x0 : ℕ) (x1 : Chance.Draw) (x2 : ℝ) => F (fun (y0 : ℕ) (y1 : Chance.Draw) (y2 : ℝ) => if y0 < x0 then p y0 y1 y2 else 0) x0 x1 x2 := …  -- left out, as it's much like another proof

theorem Nopt.Link.Numerics.oadd (z a b) : Numerics.oadd z z a b = Nopt.add a b := by
  rw [_root_.Numerics.oadd, Nopt.add, Nat.add_eq, Nat.mod_one]; split <;> omega
theorem Nopt.Link.Numerics.oadd1 (z a b) : Numerics.oadd1 z z a b = Nopt.add a b := by
  rw [_root_.Numerics.oadd1, Nopt.add, Nat.add_eq, Nat.mod_one]; /-> ⊢ (if b ≤ 18446744073709551615 ∧ a ≤ 18446744073709551615 - b then 18446744073709551615 - (18446744073709551615 - b - a) else a + b - 0) = a + b -/ split <;> omega
theorem Nopt.Link.Numerics.oadd2 (z a b) : Numerics.oadd2 z z a b = Nopt.add a b := by
  rw [_root_.Numerics.oadd2, Nopt.add, Nat.add_eq, Nat.mod_one]; split <;> omega
theorem Nopt.Link.Numerics.oplus (z a b) : Numerics.oplus z z z z z z a b = Nopt.add a b := rfl
theorem Nopt.Link.Numerics.osub (z a b) : Numerics.osub z a b = Nopt.sub a b := by
  rw [_root_.Numerics.osub, Nopt.sub, Nat.sub_eq]; split <;> omega
theorem Nopt.Link.Numerics.osat (z a b) : Numerics.osat z z a b = Nopt.sub a b := by
  rw [_root_.Numerics.osat, Nopt.sub, Nat.sub_eq]; /-> ⊢ (if a < b then b else a) - b = a - b -/ split <;> omega
theorem Nopt.Link.Numerics.orest (z a b) : Numerics.orest z z a b = Nopt.sub a b := by
  rw [_root_.Numerics.orest, Nopt.sub, Nat.sub_eq]; /-> ⊢ (a - if b < a then b else a) = a - b -/ split <;> omega
theorem Nopt.Link.Numerics.omin (z a b) : Numerics.omin z a b = Nopt.inf a b := by
  rw [_root_.Numerics.omin, Nopt.inf]; /-> ⊢ (if b < a then b else a) = min a b -/ split <;> omega
theorem Nopt.Link.Numerics.omax (z a b) : Numerics.omax z a b = Nopt.sup a b := by
  rw [_root_.Numerics.omax, Nopt.sup]; /-> ⊢ (if a < b then b else a) = max a b -/ split <;> omega
theorem Nopt.Link.Numerics.omulBy (z p x a b : ℕ) : Numerics.omulBy z z z z z z z z z z z p x a b = Nopt.mul a b :=
  ite_eq_right_iff.2 fun c => if_neg ((Nat.mul_le_mul c.1 c.2).trans (p.mul_div_le x)).not_gt
theorem Nopt.Link.Numerics.omul0 (z a b : ℕ) : Eq (Numerics.omul0 z z z z z z z z z a b) (Nopt.mul a b) := Nopt.capped a b 65535 35183298379775 2305737459318554625 rfl

-- Left out here: 34 repetitive declarations (omul1, omul2, omul3, …, omul34).
theorem Nopt.Link.Numerics.omul35 (z a b : ℕ) : Eq (Numerics.omul35 z z z z z z z z z a b) (Nopt.mul a b) := Nopt.capped a b 16777215 32768 549755781120 rfl
theorem Nopt.Link.Numerics.omul36 (z a b : ℕ) : Eq (Numerics.omul36 z z z z z z z z z a b) (Nopt.mul a b) := Nopt.capped a b 8388607 32768 274877874176 rfl
theorem Nopt.Link.Numerics.omul37 (z a b : ℕ) : Eq (Numerics.omul37 z z z z z z z z z a b) (Nopt.mul a b) := Nopt.capped a b 131071 32768 4294934528 rfl
theorem Nopt.Link.Numerics.omul38 (z a b : ℕ) : Eq (Numerics.omul38 z z z z z z z z z a b) (Nopt.mul a b) := Nopt.capped a b 1 67108863 67108863 rfl
theorem Nopt.Link.Numerics.omul39 (z a b : ℕ) : Eq (Numerics.omul39 z z z z z z z z z a b) (Nopt.mul a b) := Nopt.capped a b 8 16777215 134217720 rfl
theorem Nopt.Link.Numerics.omul40 (z a b : ℕ) : Eq (Numerics.omul40 z z z z z z z z z a b) (Nopt.mul a b) := Nopt.capped a b 8 8388607 67108856 rfl
theorem Nopt.Link.Numerics.omul41 (z a b : ℕ) : Eq (Numerics.omul41 z z z z z z z z z a b) (Nopt.mul a b) := Nopt.capped a b 64 15 960 rfl
theorem Nopt.Link.Numerics.omul42 (z a b : ℕ) : Eq (Numerics.omul42 z z z z z z z z z a b) (Nopt.mul a b) := Nopt.capped a b 4 16777215 67108860 rfl
theorem Nopt.Link.Numerics.omul43 (z a b : ℕ) : Eq (Numerics.omul43 z z z z z z z z z a b) (Nopt.mul a b) := Nopt.capped a b 16777208 65535 1099494326280 rfl
theorem Nopt.Link.Numerics.omul44 (z a b : ℕ) : Eq (Numerics.omul44 z z z z z z z z z a b) (Nopt.mul a b) := Nopt.capped a b 256 255 65280 rfl
theorem Nopt.Link.Numerics.omul45 (z a b : ℕ) : Eq (Numerics.omul45 z z z z z z z z z a b) (Nopt.mul a b) := Nopt.capped a b 16777215 65535 1099494785025 rfl
theorem Nopt.Link.Numerics.omul46 (z a b : ℕ) : Eq (Numerics.omul46 z z z z z z z z z a b) (Nopt.mul a b) := Nopt.capped a b 65536 255 16711680 rfl
theorem Nopt.Link.Numerics.omul47 (z a b : ℕ) : Eq (Numerics.omul47 z z z z z z z z z a b) (Nopt.mul a b) := Nopt.capped a b 8388607 65535 549747359745 rfl
theorem Nopt.Link.Numerics.omul48 (z a b : ℕ) : Eq (Numerics.omul48 z z z z z z z z z a b) (Nopt.mul a b) := Nopt.capped a b 131071 65535 8589737985 rfl
theorem Nopt.Link.Numerics.omul49 (z a b : ℕ) : Eq (Numerics.omul49 z z z z z z z z z a b) (Nopt.mul a b) := Nopt.capped a b 2097151 4294967295 9007194957676545 rfl
theorem Nopt.Link.Numerics.omul50 (z a b : ℕ) : Eq (Numerics.omul50 z z z z z z z z z a b) (Nopt.mul a b) := Nopt.capped a b 8 511 4088 rfl
theorem Nopt.Link.Numerics.omul51 (z a b : ℕ) : Eq (Numerics.omul51 z z z z z z z z z a b) (Nopt.mul a b) := Nopt.capped a b 4194303 4294967295 18014394210320385 rfl
theorem Nopt.Link.Numerics.omul52 (z a b : ℕ) : Eq (Numerics.omul52 z z z z z z z z z a b) (Nopt.mul a b) := Nopt.capped a b 8 1073741823 8589934584 rfl
theorem Nopt.Link.Numerics.omul53 (z a b : ℕ) : Eq (Numerics.omul53 z z z z z z z z z a b) (Nopt.mul a b) := Nopt.capped a b 4096 65535 268431360 rfl
theorem Nopt.Link.Numerics.omul54 (z a b : ℕ) : Eq (Numerics.omul54 z z z z z z z z z a b) (Nopt.mul a b) := Nopt.capped a b 131071 32767 4294803457 rfl
theorem Nopt.Link.Numerics.omul55 (z a b : ℕ) : Eq (Numerics.omul55 z z z z z z z z z a b) (Nopt.mul a b) := Nopt.capped a b 8 549755813887 4398046511096 rfl
theorem Nopt.Link.Numerics.omul56 (z a b : ℕ) : Eq (Numerics.omul56 z z z z z z z z z a b) (Nopt.mul a b) := Nopt.capped a b 48 1048575 50331600 rfl
theorem Nopt.Link.Numerics.omul57 (z a b : ℕ) : Eq (Numerics.omul57 z z z z z z z z z a b) (Nopt.mul a b) := Nopt.capped a b 67108863 63 4227858369 rfl
theorem Nopt.Link.Numerics.omul58 (z a b : ℕ) : Eq (Numerics.omul58 z z z z z z z z z a b) (Nopt.mul a b) := Nopt.capped a b 4096 2097151 8589930496 rfl
theorem Nopt.Link.Numerics.omul59 (z a b : ℕ) : Eq (Numerics.omul59 z z z z z z z z z a b) (Nopt.mul a b) := Nopt.capped a b 8589930496 998579897 8577731909932838912 rfl
theorem Nopt.Link.Numerics.omul60 (z a b : ℕ) : Eq (Numerics.omul60 z z z z z z z z z a b) (Nopt.mul a b) := Nopt.capped a b 2097151 1099511627776 2305841909702066176 rfl
theorem Nopt.Link.Numerics.omul61 (z a b : ℕ) : Eq (Numerics.omul61 z z z z z z z z z a b) (Nopt.mul a b) := Nopt.capped a b 4096 4194303 17179865088 rfl
theorem Nopt.Link.Numerics.omul62 (z a b : ℕ) : Eq (Numerics.omul62 z z z z z z z z z a b) (Nopt.mul a b) := Nopt.capped a b 2047 32768 67076096 rfl
theorem Nopt.Link.Numerics.omul63 (z a b : ℕ) : Eq (Numerics.omul63 z z z z z z z z z a b) (Nopt.mul a b) := Nopt.capped a b 1 65535 65535 rfl
theorem Nopt.Link.Numerics.omul64 (z a b : ℕ) : Eq (Numerics.omul64 z z z z z z z z z a b) (Nopt.mul a b) := Nopt.capped a b 12 131070 1572840 rfl
theorem Nopt.Link.Numerics.omul65 (z a b : ℕ) : Eq (Numerics.omul65 z z z z z z z z z a b) (Nopt.mul a b) := Nopt.capped a b 4294967295 1 4294967295 rfl
theorem Nopt.Link.Numerics.omul66 (z a b : ℕ) : Eq (Numerics.omul66 z z z z z z z z z a b) (Nopt.mul a b) := Nopt.capped a b 268435457 1048575 281474709323775 rfl
theorem Nopt.Link.Numerics.omul67 (z a b : ℕ) : Eq (Numerics.omul67 z z z z z z z z z a b) (Nopt.mul a b) := Nopt.capped a b 150994936 268435455 40532394347855880 rfl
theorem Nopt.Link.Numerics.omul68 (z a b : ℕ) : Eq (Numerics.omul68 z z z z z z z z z a b) (Nopt.mul a b) := Nopt.capped a b 67108856 268435456 18014396361998336 rfl
theorem Nopt.Link.Numerics.omul69 (z a b : ℕ) : Eq (Numerics.omul69 z z z z z z z z z a b) (Nopt.mul a b) := Nopt.capped a b 6 268435455 1610612730 rfl
theorem Nopt.Link.Numerics.omul70 (z a b : ℕ) : Eq (Numerics.omul70 z z z z z z z z z a b) (Nopt.mul a b) := Nopt.capped a b 6 1342177278 8053063668 rfl
theorem Nopt.Link.Numerics.omul71 (z a b : ℕ) : Eq (Numerics.omul71 z z z z z z z z z a b) (Nopt.mul a b) := Nopt.capped a b 2 7 14 rfl
theorem Nopt.join {a x b m n : ℕ} (h : a = x ∧ a ≤ m) (hb : m + b ≤ n) (hn : n ≤ 18446744073709551615) : Numerics.ojoin a b = b + x ∧ Numerics.ojoin a b ≤ n := by rw [Numerics.ojoin]; omega
theorem Nopt.field1 (w : ℕ) : Numerics.ofield1 w = w / 1 % 2 * 1 := by
  rw [Numerics.ofield1, Nat.div_one, Nat.mul_one]
theorem Nopt.field7 (w : ℕ) : Numerics.ofield7 w = w / 1 % 8 * 1 := by
  rw [Numerics.ofield7, Nat.div_one, Nat.mul_one]
theorem Nopt.field1f (w : ℕ) : Numerics.ofield1f w = w / 1 % 32 * 1 := by
  rw [Numerics.ofield1f, Nat.div_one, Nat.mul_one]
theorem Nopt.field7f (w : ℕ) : Numerics.ofield7f w = w / 1 % 128 * 1 := by
  rw [Numerics.ofield7f, Nat.div_one, Nat.mul_one]
theorem Nopt.fieldffff (w : ℕ) : Numerics.ofieldffff w = w / 1 % 65536 * 1 := by
  rw [Numerics.ofieldffff, Nat.div_one, Nat.mul_one]
theorem Nopt.field2 (w : ℕ) : Numerics.ofield2 w = w / 2 % 2 * 2 := by
  rw [Numerics.ofield2, Numerics.ohigh]; /-> ⊢ 2 - (18446744073709551615 - w % 9223372036854775808 - (18446744073709551615 - w % 9223372036854775808) % 2) % 4 = w / 2 % 2 * 2 -/ exact Nopt.field w 2 2 2305843009213693952 _ _ _ _ (by decide)
theorem Nopt.field4 (w : ℕ) : Numerics.ofield4 w = w / 4 % 2 * 4 := …  -- left out, as it's much like another proof
theorem Nopt.field8 (w : ℕ) : Numerics.ofield8 w = w / 8 % 2 * 8 := …  -- left out, as it's much like another proof
theorem Nopt.field10 (w : ℕ) : Numerics.ofield10 w = w / 16 % 2 * 16 := …  -- left out, as it's much like another proof
theorem Nopt.field20 (w : ℕ) : Numerics.ofield20 w = w / 32 % 2 * 32 := …  -- left out, as it's much like another proof
theorem Nopt.fielde0 (w : ℕ) : Numerics.ofielde0 w = w / 32 % 8 * 32 := by
  rw [Numerics.ofielde0, Numerics.ohigh]; /-> ⊢ 224 - (18446744073709551615 - w % 9223372036854775808 - (18446744073709551615 - w % 9223372036854775808) % 32) % 256 = w / 32 % 8 * 32 -/ exact Nopt.field w 32 8 36028797018963968 _ _ _ _ (by decide)
theorem Nopt.field3e0 (w : ℕ) : Numerics.ofield3e0 w = w / 32 % 32 * 32 := by
  rw [Numerics.ofield3e0, Numerics.ohigh]; /-> ⊢ 992 - (18446744073709551615 - w % 9223372036854775808 - (18446744073709551615 - w % 9223372036854775808) % 32) % 1024 = w / 32 % 32 * 32 -/ exact Nopt.field w 32 32 9007199254740992 _ _ _ _ (by decide)
theorem Nopt.field40 (w : ℕ) : Numerics.ofield40 w = w / 64 % 2 * 64 := …  -- left out, as it's much like another proof
theorem Nopt.field1c0 (w : ℕ) : Numerics.ofield1c0 w = w / 64 % 8 * 64 := by
  rw [Numerics.ofield1c0, Numerics.ohigh]; /-> ⊢ 448 - (18446744073709551615 - w % 9223372036854775808 - (18446744073709551615 - w % 9223372036854775808) % 64) % 512 = w / 64 % 8 * 64 -/ exact Nopt.field w 64 8 18014398509481984 _ _ _ _ (by decide)

-- Left out here: 16 repetitive declarations (field7c0, field80, field100, …, field7f0000).
theorem Nopt.fieldffff0000 (w : ℕ) : Numerics.ofieldffff0000 w = w / 65536 % 65536 * 65536 := by
  rw [Numerics.ofieldffff0000, Numerics.ohigh]; /-> ⊢ 4294901760 - (18446744073709551615 - w % 9223372036854775808 - (18446744073709551615 - w % 9223372036854775808) % 65536) % 4294967296 = w / 65536 % 65536 * 65536 -/ exact Nopt.field w 65536 65536 2147483648 _ _ _ _ (by decide)
theorem Nopt.field20000 (w : ℕ) : Numerics.ofield20000 w = w / 131072 % 2 * 131072 := …  -- left out, as it's much like another proof
theorem Nopt.field40000 (w : ℕ) : Numerics.ofield40000 w = w / 262144 % 2 * 262144 := …  -- left out, as it's much like another proof
theorem Nopt.field1c0000 (w : ℕ) : Numerics.ofield1c0000 w = w / 262144 % 8 * 262144 := …  -- left out, as it's much like another proof
theorem Nopt.field7c0000 (w : ℕ) : Numerics.ofield7c0000 w = w / 262144 % 32 * 262144 := …  -- left out, as it's much like another proof
theorem Nopt.field80000 (w : ℕ) : Numerics.ofield80000 w = w / 524288 % 2 * 524288 := …  -- left out, as it's much like another proof
theorem Nopt.field100000 (w : ℕ) : Numerics.ofield100000 w = w / 1048576 % 2 * 1048576 := …  -- left out, as it's much like another proof
theorem Nopt.field200000 (w : ℕ) : Numerics.ofield200000 w = w / 2097152 % 2 * 2097152 := …  -- left out, as it's much like another proof
theorem Nopt.fielde00000 (w : ℕ) : Numerics.ofielde00000 w = w / 2097152 % 8 * 2097152 := …  -- left out, as it's much like another proof
theorem Nopt.field3ffffe00000 (w : ℕ) : Numerics.ofield3ffffe00000 w = w / 2097152 % 2097152 * 2097152 := by
  rw [Numerics.ofield3ffffe00000, Numerics.ohigh]; /-> ⊢ 4398044413952 - (18446744073709551615 - w % 9223372036854775808 - (18446744073709551615 - w % 9223372036854775808) % 2097152) % 4398046511104 = w / 2097152 % 2097152 * 2097152 -/ exact Nopt.field w 2097152 2097152 2097152 _ _ _ _ (by decide)

-- Left out here: 53 repetitive declarations (field400000, field800000, field1000000, …, field4000000000000000).
theorem Nopt.and1 (w : ℕ) : Numerics.oand1 w = w / 1 % 2 * 1 ∧ Numerics.oand1 w ≤ 1 := by
  rw [Numerics.oand1, Nopt.field1]
  --> ⊢ w / 1 % 2 * 1 = w / 1 % 2 * 1 ∧ w / 1 % 2 * 1 ≤ 1
  omega
theorem Nopt.and2 (w : ℕ) : Numerics.oand2 w = w / 2 % 2 * 2 ∧ Numerics.oand2 w ≤ 2 := by
  rw [Numerics.oand2, Nopt.field2]
  omega
theorem Nopt.and5 (w : ℕ) : Numerics.oand5 w = w / 4 % 2 * 4 + (w / 1 % 2 * 1) ∧ Numerics.oand5 w ≤ 5 := by
  rw [Numerics.oand5, Nopt.field4]
  --> ⊢ Numerics.ojoin (Numerics.oand1 w) (w / 4 % 2 * 4) = w / 4 % 2 * 4 + w / 1 % 2 * 1 ∧ Numerics.ojoin (Numerics.oand1 w) (w / 4 % 2 * 4) ≤ 5
  exact Nopt.join (Nopt.and1 w) (by omega) (by decide)
theorem Nopt.and7 (w : ℕ) : Numerics.oand7 w = w / 1 % 8 * 1 ∧ Numerics.oand7 w ≤ 7 := by
  rw [Numerics.oand7, Nopt.field7]
  omega
theorem Nopt.anda (w : ℕ) : Numerics.oanda w = w / 8 % 2 * 8 + (w / 2 % 2 * 2) ∧ Numerics.oanda w ≤ 10 := by
  rw [Numerics.oanda, Nopt.field8]
  --> ⊢ Numerics.ojoin (Numerics.oand2 w) (w / 8 % 2 * 8) = w / 8 % 2 * 8 + w / 2 % 2 * 2 ∧ Numerics.ojoin (Numerics.oand2 w) (w / 8 % 2 * 8) ≤ 10
  exact Nopt.join (Nopt.and2 w) (by omega) (by decide)
theorem Nopt.and15 (w : ℕ) : Numerics.oand15 w = w / 16 % 2 * 16 + (w / 4 % 2 * 4 + (w / 1 % 2 * 1)) ∧ Numerics.oand15 w ≤ 21 := by
  rw [Numerics.oand15, Nopt.field10]
  --> ⊢ Numerics.ojoin (Numerics.oand5 w) (w / 16 % 2 * 16) = … ∧ Numerics.ojoin (Numerics.oand5 w) (w / 16 % 2 * 16) ≤ 21
  exact Nopt.join (Nopt.and5 w) (by omega) (by decide)
theorem Nopt.and1f (w : ℕ) : Numerics.oand1f w = w / 1 % 32 * 1 ∧ Numerics.oand1f w ≤ 31 := by
  rw [Numerics.oand1f, Nopt.field1f]
  --> ⊢ w / 1 % 32 * 1 = w / 1 % 32 * 1 ∧ w / 1 % 32 * 1 ≤ 31
  omega
theorem Nopt.and20 (w : ℕ) : Numerics.oand20 w = w / 32 % 2 * 32 ∧ Numerics.oand20 w ≤ 32 := by
  rw [Numerics.oand20, Nopt.field20]
  omega
theorem Nopt.and2a (w : ℕ) : Numerics.oand2a w = w / 32 % 2 * 32 + (w / 8 % 2 * 8 + (w / 2 % 2 * 2)) ∧ Numerics.oand2a w ≤ 42 := by
  rw [Numerics.oand2a, Nopt.field20]
  --> ⊢ Numerics.ojoin (Numerics.oanda w) (w / 32 % 2 * 32) = … ∧ Numerics.ojoin (Numerics.oanda w) (w / 32 % 2 * 32) ≤ 42
  exact Nopt.join (Nopt.anda w) (by omega) (by decide)
theorem Nopt.and40 (w : ℕ) : Numerics.oand40 w = w / 64 % 2 * 64 ∧ Numerics.oand40 w ≤ 64 := by
  rw [Numerics.oand40, Nopt.field40]
  omega
theorem Nopt.and55 (w : ℕ) : Numerics.oand55 w = w / 64 % 2 * 64 + (w / 16 % 2 * 16 + (w / 4 % 2 * 4 + (w / 1 % 2 * 1))) ∧ Numerics.oand55 w ≤ 85 := by
  rw [Numerics.oand55, Nopt.field40]
  --> ⊢ Numerics.ojoin (Numerics.oand15 w) (w / 64 % 2 * 64) = … ∧ Numerics.ojoin (Numerics.oand15 w) (w / 64 % 2 * 64) ≤ 85
  exact Nopt.join (Nopt.and15 w) (by omega) (by decide)
theorem Nopt.and7f (w : ℕ) : Numerics.oand7f w = w / 1 % 128 * 1 ∧ Numerics.oand7f w ≤ 127 := by
  rw [Numerics.oand7f, Nopt.field7f]
  omega
theorem Nopt.andaa (w : ℕ) : Numerics.oandaa w = w / 128 % 2 * 128 + (w / 32 % 2 * 32 + (w / 8 % 2 * 8 + (w / 2 % 2 * 2))) ∧ Numerics.oandaa w ≤ 170 := by
  rw [Numerics.oandaa, Nopt.field80]
  --> ⊢ Numerics.ojoin (Numerics.oand2a w) (w / 128 % 2 * 128) = … ∧ Numerics.ojoin (Numerics.oand2a w) (w / 128 % 2 * 128) ≤ 170
  exact Nopt.join (Nopt.and2a w) (by omega) (by decide)
theorem Nopt.ande0 (w : ℕ) : Numerics.oande0 w = w / 32 % 8 * 32 ∧ Numerics.oande0 w ≤ 224 := by
  rw [Numerics.oande0, Nopt.fielde0]
  --> ⊢ w / 32 % 8 * 32 = w / 32 % 8 * 32 ∧ w / 32 % 8 * 32 ≤ 224
  omega
theorem Nopt.and101 (w : ℕ) : Numerics.oand101 w = w / 256 % 2 * 256 + (w / 1 % 2 * 1) ∧ Numerics.oand101 w ≤ 257 := …  -- left out, as it's much like another proof
theorem Nopt.and115 (w : ℕ) : Numerics.oand115 w = w / 256 % 2 * 256 + (w / 16 % 2 * 16 + (w / 4 % 2 * 4 + (w / 1 % 2 * 1))) ∧ Numerics.oand115 w ≤ 277 := …  -- left out, as it's much like another proof
theorem Nopt.and155 (w : ℕ) : Numerics.oand155 w = w / 256 % 2 * 256 + (w / 64 % 2 * 64 + (w / 16 % 2 * 16 + (w / 4 % 2 * 4 + (w / 1 % 2 * 1)))) ∧ Numerics.oand155 w ≤ 341 := …  -- left out, as it's much like another proof
theorem Nopt.and1c7 (w : ℕ) : Numerics.oand1c7 w = w / 64 % 8 * 64 + (w / 1 % 8 * 1) ∧ Numerics.oand1c7 w ≤ 455 := by
  rw [Numerics.oand1c7, Nopt.field1c0]
  --> ⊢ Numerics.ojoin (Numerics.oand7 w) (w / 64 % 8 * 64) = w / 64 % 8 * 64 + w / 1 % 8 * 1 ∧ Numerics.ojoin (Numerics.oand7 w) (w / 64 % 8 * 64) ≤ 455
  exact Nopt.join (Nopt.and7 w) (by omega) (by decide)
theorem Nopt.and22a (w : ℕ) : Numerics.oand22a w = w / 512 % 2 * 512 + (w / 32 % 2 * 32 + (w / 8 % 2 * 8 + (w / 2 % 2 * 2))) ∧ Numerics.oand22a w ≤ 554 := …  -- left out, as it's much like another proof
theorem Nopt.and2aa (w : ℕ) : Numerics.oand2aa w = w / 512 % 2 * 512 + (w / 128 % 2 * 128 + (w / 32 % 2 * 32 + (w / 8 % 2 * 8 + (w / 2 % 2 * 2)))) ∧ Numerics.oand2aa w ≤ 682 := by
  rw [Numerics.oand2aa, Nopt.field200]
  --> ⊢ Numerics.ojoin (Numerics.oandaa w) (w / 512 % 2 * 512) = … ∧ Numerics.ojoin (Numerics.oandaa w) (w / 512 % 2 * 512) ≤ 682
  exact Nopt.join (Nopt.andaa w) (by omega) (by decide)
theorem Nopt.and3e0 (w : ℕ) : Numerics.oand3e0 w = w / 32 % 32 * 32 ∧ Numerics.oand3e0 w ≤ 992 := by
  rw [Numerics.oand3e0, Nopt.field3e0]
  --> ⊢ w / 32 % 32 * 32 = w / 32 % 32 * 32 ∧ w / 32 % 32 * 32 ≤ 992
  omega
theorem Nopt.Link.Numerics.oand3e0 : Numerics.oand3e0 = Numerics.and3e0 := by
  funext w; rw [(Nopt.and3e0 w).1, Numerics.and3e0]; /-> w : ℕ  ⊢ w / 32 % 32 * 32 = 32 * (w / 32 % 32) -/ ac_rfl
theorem Nopt.and515 (w : ℕ) : Numerics.oand515 w = w / 1024 % 2 * 1024 + (w / 256 % 2 * 256 + (w / 16 % 2 * 16 + (w / 4 % 2 * 4 + (w / 1 % 2 * 1)))) ∧ Numerics.oand515 w ≤ 1301 := …  -- left out, as it's much like another proof
theorem Nopt.and555 (w : ℕ) : Numerics.oand555 w = w / 1024 % 2 * 1024 + (w / 256 % 2 * 256 + (w / 64 % 2 * 64 + (w / 16 % 2 * 16 + (w / 4 % 2 * 4 + (w / 1 % 2 * 1))))) ∧ Numerics.oand555 w ≤ 1365 := by
  rw [Numerics.oand555, Nopt.field400]
  --> ⊢ Numerics.ojoin (Numerics.oand155 w) (w / 1024 % 2 * 1024) = … ∧ Numerics.ojoin (Numerics.oand155 w) (w / 1024 % 2 * 1024) ≤ 1365
  exact Nopt.join (Nopt.and155 w) (by omega) (by decide)
theorem Nopt.and7df (w : ℕ) : Numerics.oand7df w = w / 64 % 32 * 64 + (w / 1 % 32 * 1) ∧ Numerics.oand7df w ≤ 2015 := by
  rw [Numerics.oand7df, Nopt.field7c0]
  --> ⊢ Numerics.ojoin (Numerics.oand1f w) (w / 64 % 32 * 64) = w / 64 % 32 * 64 + w / 1 % 32 * 1 ∧ Numerics.ojoin (Numerics.oand1f w) (w / 64 % 32 * 64) ≤ 2015
  exact Nopt.join (Nopt.and1f w) (by omega) (by decide)
theorem Nopt.and800 (w : ℕ) : Numerics.oand800 w = w / 2048 % 2 * 2048 ∧ Numerics.oand800 w ≤ 2048 := by
  rw [Numerics.oand800, Nopt.field800]
  omega
theorem Nopt.Link.Numerics.oand800 : Numerics.oand800 = Numerics.and800 := by
  funext w; rw [(Nopt.and800 w).1, Numerics.and800]; /-> w : ℕ  ⊢ w / 2048 % 2 * 2048 = 2048 * (w / 2048 % 2) -/ ac_rfl
theorem Nopt.and820 (w : ℕ) : Numerics.oand820 w = w / 2048 % 2 * 2048 + (w / 32 % 2 * 32) ∧ Numerics.oand820 w ≤ 2080 := …  -- left out, as it's much like another proof
theorem Nopt.anda2a (w : ℕ) : Numerics.oanda2a w = w / 2048 % 2 * 2048 + (w / 512 % 2 * 512 + (w / 32 % 2 * 32 + (w / 8 % 2 * 8 + (w / 2 % 2 * 2)))) ∧ Numerics.oanda2a w ≤ 2602 := by
  rw [Numerics.oanda2a, Nopt.field800]
  --> ⊢ Numerics.ojoin (Numerics.oand22a w) (w / 2048 % 2 * 2048) = … ∧ Numerics.ojoin (Numerics.oand22a w) (w / 2048 % 2 * 2048) ≤ 2602
  exact Nopt.join (Nopt.and22a w) (by omega) (by decide)
theorem Nopt.andaaa (w : ℕ) : Numerics.oandaaa w = w / 2048 % 2 * 2048 + (w / 512 % 2 * 512 + (w / 128 % 2 * 128 + (w / 32 % 2 * 32 + (w / 8 % 2 * 8 + (w / 2 % 2 * 2))))) ∧ Numerics.oandaaa w ≤ 2730 := by
  rw [Numerics.oandaaa, Nopt.field800]
  --> ⊢ Numerics.ojoin (Numerics.oand2aa w) (w / 2048 % 2 * 2048) = … ∧ Numerics.ojoin (Numerics.oand2aa w) (w / 2048 % 2 * 2048) ≤ 2730
  exact Nopt.join (Nopt.and2aa w) (by omega) (by decide)
theorem Nopt.and1515 (w : ℕ) : Numerics.oand1515 w = w / 4096 % 2 * 4096 + (w / 1024 % 2 * 1024 + (w / 256 % 2 * 256 + (w / 16 % 2 * 16 + (w / 4 % 2 * 4 + (w / 1 % 2 * 1))))) ∧ Numerics.oand1515 w ≤ 5397 := …  -- left out, as it's much like another proof
theorem Nopt.and1555 (w : ℕ) : Numerics.oand1555 w = w / 4096 % 2 * 4096 + (w / 1024 % 2 * 1024 + (w / 256 % 2 * 256 + (w / 64 % 2 * 64 + (w / 16 % 2 * 16 + (w / 4 % 2 * 4 + (w / 1 % 2 * 1)))))) ∧ Numerics.oand1555 w ≤ 5461 := …  -- left out, as it's much like another proof
theorem Nopt.and2a2a (w : ℕ) : Numerics.oand2a2a w = w / 8192 % 2 * 8192 + (w / 2048 % 2 * 2048 + (w / 512 % 2 * 512 + (w / 32 % 2 * 32 + (w / 8 % 2 * 8 + (w / 2 % 2 * 2))))) ∧ Numerics.oand2a2a w ≤ 10794 := by
  rw [Numerics.oand2a2a, Nopt.field2000]
  --> ⊢ Numerics.ojoin (Numerics.oanda2a w) (w / 8192 % 2 * 8192) = … ∧ Numerics.ojoin (Numerics.oanda2a w) (w / 8192 % 2 * 8192) ≤ 10794
  exact Nopt.join (Nopt.anda2a w) (by omega) (by decide)
theorem Nopt.and2aaa (w : ℕ) : Numerics.oand2aaa w = w / 8192 % 2 * 8192 + (w / 2048 % 2 * 2048 + (w / 512 % 2 * 512 + (w / 128 % 2 * 128 + (w / 32 % 2 * 32 + (w / 8 % 2 * 8 + (w / 2 % 2 * 2)))))) ∧ Numerics.oand2aaa w ≤ 10922 := by
  rw [Numerics.oand2aaa, Nopt.field2000]
  --> ⊢ Numerics.ojoin (Numerics.oandaaa w) (w / 8192 % 2 * 8192) = … ∧ Numerics.ojoin (Numerics.oandaaa w) (w / 8192 % 2 * 8192) ≤ 10922
  exact Nopt.join (Nopt.andaaa w) (by omega) (by decide)
theorem Nopt.and4040 (w : ℕ) : Numerics.oand4040 w = w / 16384 % 2 * 16384 + (w / 64 % 2 * 64) ∧ Numerics.oand4040 w ≤ 16448 := …  -- left out, as it's much like another proof
theorem Nopt.and5555 (w : ℕ) : Numerics.oand5555 w = w / 16384 % 2 * 16384 + (w / 4096 % 2 * 4096 + (w / 1024 % 2 * 1024 + (w / 256 % 2 * 256 + (w / 64 % 2 * 64 + (w / 16 % 2 * 16 + (w / 4 % 2 * 4 + (w / 1 % 2 * 1))))))) ∧ Numerics.oand5555 w ≤ 21845 := …  -- left out, as it's much like another proof
theorem Nopt.and71c7 (w : ℕ) : Numerics.oand71c7 w = w / 4096 % 8 * 4096 + (w / 64 % 8 * 64 + (w / 1 % 8 * 1)) ∧ Numerics.oand71c7 w ≤ 29127 := by
  rw [Numerics.oand71c7, Nopt.field7000]
  --> ⊢ Numerics.ojoin (Numerics.oand1c7 w) (w / 4096 % 8 * 4096) = … ∧ Numerics.ojoin (Numerics.oand1c7 w) (w / 4096 % 8 * 4096) ≤ 29127
  exact Nopt.join (Nopt.and1c7 w) (by omega) (by decide)
theorem Nopt.and7f7f (w : ℕ) : Numerics.oand7f7f w = w / 256 % 128 * 256 + (w / 1 % 128 * 1) ∧ Numerics.oand7f7f w ≤ 32639 := by
  rw [Numerics.oand7f7f, Nopt.field7f00]
  --> ⊢ Numerics.ojoin (Numerics.oand7f w) (w / 256 % 128 * 256) = … ∧ Numerics.ojoin (Numerics.oand7f w) (w / 256 % 128 * 256) ≤ 32639
  exact Nopt.join (Nopt.and7f w) (by omega) (by decide)
theorem Nopt.andaaaa (w : ℕ) : Numerics.oandaaaa w = w / 32768 % 2 * 32768 + (w / 8192 % 2 * 8192 + (w / 2048 % 2 * 2048 + (w / 512 % 2 * 512 + (w / 128 % 2 * 128 + (w / 32 % 2 * 32 + (w / 8 % 2 * 8 + (w / 2 % 2 * 2))))))) ∧ Numerics.oandaaaa w ≤ 43690 := by
  rw [Numerics.oandaaaa, Nopt.field8000]
  --> ⊢ Numerics.ojoin (Numerics.oand2aaa w) (w / 32768 % 2 * 32768) = … ∧ Numerics.ojoin (Numerics.oand2aaa w) (w / 32768 % 2 * 32768) ≤ 43690
  exact Nopt.join (Nopt.and2aaa w) (by omega) (by decide)
theorem Nopt.Link.Numerics.oandaaaa : Numerics.oandaaaa = Numerics.andaaaa := by
  funext w; rw [(Nopt.andaaaa w).1, Numerics.andaaaa]; /-> w : ℕ  ⊢ w / 32768 % 2 * 32768 + (w / 8192 % 2 * 8192 + (w / 2048 % 2 * 2048 + (w / 512 % 2 * 512 + (w / 128 % 2 * 128 + (w / 32 % 2 * 32 + (w / 8 % 2 * 8 + w / 2 % 2 * 2)))))) = 2 * (w / 2 % 2) + 8 * (w / 8 % 2) + 32 * (w / 32 % 2) + 128 * (w / 128 % 2) + 512 * (w / 512 % 2) + 2048 * (w / 2048 % 2) + 8192 * (w / 8192 % 2) + 32768 * (w / 32768 % 2) -/ ac_rfl
theorem Nopt.ande0e0 (w : ℕ) : Numerics.oande0e0 w = w / 8192 % 8 * 8192 + (w / 32 % 8 * 32) ∧ Numerics.oande0e0 w ≤ 57568 := by
  rw [Numerics.oande0e0, Nopt.fielde000]
  --> ⊢ Numerics.ojoin (Numerics.oande0 w) (w / 8192 % 8 * 8192) = … ∧ Numerics.ojoin (Numerics.oande0 w) (w / 8192 % 8 * 8192) ≤ 57568
  exact Nopt.join (Nopt.ande0 w) (by omega) (by decide)
theorem Nopt.andffff (w : ℕ) : Numerics.oandffff w = w / 1 % 65536 * 1 ∧ Numerics.oandffff w ≤ 65535 := by
  rw [Numerics.oandffff, Nopt.fieldffff]
  --> ⊢ w / 1 % 65536 * 1 = w / 1 % 65536 * 1 ∧ w / 1 % 65536 * 1 ≤ 65535
  omega
theorem Nopt.and10101 (w : ℕ) : Numerics.oand10101 w = w / 65536 % 2 * 65536 + (w / 256 % 2 * 256 + (w / 1 % 2 * 1)) ∧ Numerics.oand10101 w ≤ 65793 := …  -- left out, as it's much like another proof
theorem Nopt.and11515 (w : ℕ) : Numerics.oand11515 w = w / 65536 % 2 * 65536 + (w / 4096 % 2 * 4096 + (w / 1024 % 2 * 1024 + (w / 256 % 2 * 256 + (w / 16 % 2 * 16 + (w / 4 % 2 * 4 + (w / 1 % 2 * 1)))))) ∧ Numerics.oand11515 w ≤ 70933 := …  -- left out, as it's much like another proof
theorem Nopt.and15555 (w : ℕ) : Numerics.oand15555 w = w / 65536 % 2 * 65536 + (w / 16384 % 2 * 16384 + (w / 4096 % 2 * 4096 + (w / 1024 % 2 * 1024 + (w / 256 % 2 * 256 + (w / 64 % 2 * 64 + (w / 16 % 2 * 16 + (w / 4 % 2 * 4 + (w / 1 % 2 * 1)))))))) ∧ Numerics.oand15555 w ≤ 87381 := by
  rw [Numerics.oand15555, Nopt.field10000]
  --> ⊢ Numerics.ojoin (Numerics.oand5555 w) (w / 65536 % 2 * 65536) = … ∧ Numerics.ojoin (Numerics.oand5555 w) (w / 65536 % 2 * 65536) ≤ 87381
  exact Nopt.join (Nopt.and5555 w) (by omega) (by decide)
theorem Nopt.and1f7df (w : ℕ) : Numerics.oand1f7df w = w / 4096 % 32 * 4096 + (w / 64 % 32 * 64 + (w / 1 % 32 * 1)) ∧ Numerics.oand1f7df w ≤ 128991 := by
  rw [Numerics.oand1f7df, Nopt.field1f000]
  --> ⊢ Numerics.ojoin (Numerics.oand7df w) (w / 4096 % 32 * 4096) = … ∧ Numerics.ojoin (Numerics.oand7df w) (w / 4096 % 32 * 4096) ≤ 128991
  exact Nopt.join (Nopt.and7df w) (by omega) (by decide)
theorem Nopt.and20820 (w : ℕ) : Numerics.oand20820 w = w / 131072 % 2 * 131072 + (w / 2048 % 2 * 2048 + (w / 32 % 2 * 32)) ∧ Numerics.oand20820 w ≤ 133152 := …  -- left out, as it's much like another proof
theorem Nopt.and22a2a (w : ℕ) : Numerics.oand22a2a w = w / 131072 % 2 * 131072 + (w / 8192 % 2 * 8192 + (w / 2048 % 2 * 2048 + (w / 512 % 2 * 512 + (w / 32 % 2 * 32 + (w / 8 % 2 * 8 + (w / 2 % 2 * 2)))))) ∧ Numerics.oand22a2a w ≤ 141866 := …  -- left out, as it's much like another proof
theorem Nopt.and51515 (w : ℕ) : Numerics.oand51515 w = w / 262144 % 2 * 262144 + (w / 65536 % 2 * 65536 + (w / 4096 % 2 * 4096 + (w / 1024 % 2 * 1024 + (w / 256 % 2 * 256 + (w / 16 % 2 * 16 + (w / 4 % 2 * 4 + (w / 1 % 2 * 1))))))) ∧ Numerics.oand51515 w ≤ 333077 := …  -- left out, as it's much like another proof
theorem Nopt.and55555 (w : ℕ) : Numerics.oand55555 w = w / 262144 % 2 * 262144 + (w / 65536 % 2 * 65536 + (w / 16384 % 2 * 16384 + (w / 4096 % 2 * 4096 + (w / 1024 % 2 * 1024 + (w / 256 % 2 * 256 + (w / 64 % 2 * 64 + (w / 16 % 2 * 16 + (w / 4 % 2 * 4 + (w / 1 % 2 * 1))))))))) ∧ Numerics.oand55555 w ≤ 349525 := …  -- left out, as it's much like another proof
theorem Nopt.anda2a2a (w : ℕ) : Numerics.oanda2a2a w = w / 524288 % 2 * 524288 + (w / 131072 % 2 * 131072 + (w / 8192 % 2 * 8192 + (w / 2048 % 2 * 2048 + (w / 512 % 2 * 512 + (w / 32 % 2 * 32 + (w / 8 % 2 * 8 + (w / 2 % 2 * 2))))))) ∧ Numerics.oanda2a2a w ≤ 666154 := by
  rw [Numerics.oanda2a2a, Nopt.field80000]
  --> ⊢ Numerics.ojoin (Numerics.oand22a2a w) (w / 524288 % 2 * 524288) = … ∧ Numerics.ojoin (Numerics.oand22a2a w) (w / 524288 % 2 * 524288) ≤ 666154
  exact Nopt.join (Nopt.and22a2a w) (by omega) (by decide)
theorem Nopt.and151515 (w : ℕ) : Numerics.oand151515 w = w / 1048576 % 2 * 1048576 + (w / 262144 % 2 * 262144 + (w / 65536 % 2 * 65536 + (w / 4096 % 2 * 4096 + (w / 1024 % 2 * 1024 + (w / 256 % 2 * 256 + (w / 16 % 2 * 16 + (w / 4 % 2 * 4 + (w / 1 % 2 * 1)))))))) ∧ Numerics.oand151515 w ≤ 1381653 := …  -- left out, as it's much like another proof
theorem Nopt.and155555 (w : ℕ) : Numerics.oand155555 w = w / 1048576 % 2 * 1048576 + (w / 262144 % 2 * 262144 + (w / 65536 % 2 * 65536 + (w / 16384 % 2 * 16384 + (w / 4096 % 2 * 4096 + (w / 1024 % 2 * 1024 + (w / 256 % 2 * 256 + (w / 64 % 2 * 64 + (w / 16 % 2 * 16 + (w / 4 % 2 * 4 + (w / 1 % 2 * 1)))))))))) ∧ Numerics.oand155555 w ≤ 1398101 := …  -- left out, as it's much like another proof
theorem Nopt.and1c71c7 (w : ℕ) : Numerics.oand1c71c7 w = w / 262144 % 8 * 262144 + (w / 4096 % 8 * 4096 + (w / 64 % 8 * 64 + (w / 1 % 8 * 1))) ∧ Numerics.oand1c71c7 w ≤ 1864135 := by
  rw [Numerics.oand1c71c7, Nopt.field1c0000]
  --> ⊢ Numerics.ojoin (Numerics.oand71c7 w) (w / 262144 % 8 * 262144) = … ∧ Numerics.ojoin (Numerics.oand71c7 w) (w / 262144 % 8 * 262144) ≤ 1864135
  exact Nopt.join (Nopt.and71c7 w) (by omega) (by decide)
theorem Nopt.and2a2a2a (w : ℕ) : Numerics.oand2a2a2a w = w / 2097152 % 2 * 2097152 + (w / 524288 % 2 * 524288 + (w / 131072 % 2 * 131072 + (w / 8192 % 2 * 8192 + (w / 2048 % 2 * 2048 + (w / 512 % 2 * 512 + (w / 32 % 2 * 32 + (w / 8 % 2 * 8 + (w / 2 % 2 * 2)))))))) ∧ Numerics.oand2a2a2a w ≤ 2763306 := by
  rw [Numerics.oand2a2a2a, Nopt.field200000]
  --> ⊢ Numerics.ojoin (Numerics.oanda2a2a w) (w / 2097152 % 2 * 2097152) = … ∧ Numerics.ojoin (Numerics.oanda2a2a w) (w / 2097152 % 2 * 2097152) ≤ 2763306
  exact Nopt.join (Nopt.anda2a2a w) (by omega) (by decide)
theorem Nopt.and404040 (w : ℕ) : Numerics.oand404040 w = w / 4194304 % 2 * 4194304 + (w / 16384 % 2 * 16384 + (w / 64 % 2 * 64)) ∧ Numerics.oand404040 w ≤ 4210752 := …  -- left out, as it's much like another proof
theorem Nopt.and555555 (w : ℕ) : Numerics.oand555555 w = w / 4194304 % 2 * 4194304 + (w / 1048576 % 2 * 1048576 + (w / 262144 % 2 * 262144 + (w / 65536 % 2 * 65536 + (w / 16384 % 2 * 16384 + (w / 4096 % 2 * 4096 + (w / 1024 % 2 * 1024 + (w / 256 % 2 * 256 + (w / 64 % 2 * 64 + (w / 16 % 2 * 16 + (w / 4 % 2 * 4 + (w / 1 % 2 * 1))))))))))) ∧ Numerics.oand555555 w ≤ 5592405 := …  -- left out, as it's much like another proof
theorem Nopt.and7df7df (w : ℕ) : Numerics.oand7df7df w = w / 262144 % 32 * 262144 + (w / 4096 % 32 * 4096 + (w / 64 % 32 * 64 + (w / 1 % 32 * 1))) ∧ Numerics.oand7df7df w ≤ 8255455 := by
  rw [Numerics.oand7df7df, Nopt.field7c0000]
  --> ⊢ Numerics.ojoin (Numerics.oand1f7df w) (w / 262144 % 32 * 262144) = … ∧ Numerics.ojoin (Numerics.oand1f7df w) (w / 262144 % 32 * 262144) ≤ 8255455
  exact Nopt.join (Nopt.and1f7df w) (by omega) (by decide)
theorem Nopt.and7f7f7f (w : ℕ) : Numerics.oand7f7f7f w = w / 65536 % 128 * 65536 + (w / 256 % 128 * 256 + (w / 1 % 128 * 1)) ∧ Numerics.oand7f7f7f w ≤ 8355711 := by
  rw [Numerics.oand7f7f7f, Nopt.field7f0000]
  --> ⊢ Numerics.ojoin (Numerics.oand7f7f w) (w / 65536 % 128 * 65536) = … ∧ Numerics.ojoin (Numerics.oand7f7f w) (w / 65536 % 128 * 65536) ≤ 8355711
  exact Nopt.join (Nopt.and7f7f w) (by omega) (by decide)
theorem Nopt.and800800 (w : ℕ) : Numerics.oand800800 w = w / 8388608 % 2 * 8388608 + (w / 2048 % 2 * 2048) ∧ Numerics.oand800800 w ≤ 8390656 := …  -- left out, as it's much like another proof
theorem Nopt.and820820 (w : ℕ) : Numerics.oand820820 w = w / 8388608 % 2 * 8388608 + (w / 131072 % 2 * 131072 + (w / 2048 % 2 * 2048 + (w / 32 % 2 * 32))) ∧ Numerics.oand820820 w ≤ 8521760 := …  -- left out, as it's much like another proof
theorem Nopt.ande0e0e0 (w : ℕ) : Numerics.oande0e0e0 w = w / 2097152 % 8 * 2097152 + (w / 8192 % 8 * 8192 + (w / 32 % 8 * 32)) ∧ Numerics.oande0e0e0 w ≤ 14737632 := by
  rw [Numerics.oande0e0e0, Nopt.fielde00000]
  --> ⊢ Numerics.ojoin (Numerics.oande0e0 w) (w / 2097152 % 8 * 2097152) = … ∧ Numerics.ojoin (Numerics.oande0e0 w) (w / 2097152 % 8 * 2097152) ≤ 14737632
  exact Nopt.join (Nopt.ande0e0 w) (by omega) (by decide)
theorem Nopt.Link.Numerics.oande0e0e0 : Numerics.oande0e0e0 = Numerics.ande0e0e0 := by
  funext w; rw [(Nopt.ande0e0e0 w).1, Numerics.ande0e0e0]; /-> w : ℕ  ⊢ w / 2097152 % 8 * 2097152 + (w / 8192 % 8 * 8192 + w / 32 % 8 * 32) = 32 * (w / 32 % 8) + 8192 * (w / 8192 % 8) + 2097152 * (w / 2097152 % 8) -/ ac_rfl
theorem Nopt.and1010101 (w : ℕ) : Numerics.oand1010101 w = w / 16777216 % 2 * 16777216 + (w / 65536 % 2 * 65536 + (w / 256 % 2 * 256 + (w / 1 % 2 * 1))) ∧ Numerics.oand1010101 w ≤ 16843009 := …  -- left out, as it's much like another proof
theorem Nopt.and1151515 (w : ℕ) : Numerics.oand1151515 w = w / 16777216 % 2 * 16777216 + (w / 1048576 % 2 * 1048576 + (w / 262144 % 2 * 262144 + (w / 65536 % 2 * 65536 + (w / 4096 % 2 * 4096 + (w / 1024 % 2 * 1024 + (w / 256 % 2 * 256 + (w / 16 % 2 * 16 + (w / 4 % 2 * 4 + (w / 1 % 2 * 1))))))))) ∧ Numerics.oand1151515 w ≤ 18158869 := …  -- left out, as it's much like another proof
theorem Nopt.and1555555 (w : ℕ) : Numerics.oand1555555 w = w / 16777216 % 2 * 16777216 + (w / 4194304 % 2 * 4194304 + (w / 1048576 % 2 * 1048576 + (w / 262144 % 2 * 262144 + (w / 65536 % 2 * 65536 + (w / 16384 % 2 * 16384 + (w / 4096 % 2 * 4096 + (w / 1024 % 2 * 1024 + (w / 256 % 2 * 256 + (w / 64 % 2 * 64 + (w / 16 % 2 * 16 + (w / 4 % 2 * 4 + (w / 1 % 2 * 1)))))))))))) ∧ Numerics.oand1555555 w ≤ 22369621 := …  -- left out, as it's much like another proof
theorem Nopt.and22a2a2a (w : ℕ) : Numerics.oand22a2a2a w = w / 33554432 % 2 * 33554432 + (w / 2097152 % 2 * 2097152 + (w / 524288 % 2 * 524288 + (w / 131072 % 2 * 131072 + (w / 8192 % 2 * 8192 + (w / 2048 % 2 * 2048 + (w / 512 % 2 * 512 + (w / 32 % 2 * 32 + (w / 8 % 2 * 8 + (w / 2 % 2 * 2))))))))) ∧ Numerics.oand22a2a2a w ≤ 36317738 := by
  rw [Numerics.oand22a2a2a, Nopt.field2000000]
  --> ⊢ Numerics.ojoin (Numerics.oand2a2a2a w) (w / 33554432 % 2 * 33554432) = … ∧ Numerics.ojoin (Numerics.oand2a2a2a w) (w / 33554432 % 2 * 33554432) ≤ 36317738
  exact Nopt.join (Nopt.and2a2a2a w) (by omega) (by decide)
theorem Nopt.and5151515 (w : ℕ) : Numerics.oand5151515 w = w / 67108864 % 2 * 67108864 + (w / 16777216 % 2 * 16777216 + (w / 1048576 % 2 * 1048576 + (w / 262144 % 2 * 262144 + (w / 65536 % 2 * 65536 + (w / 4096 % 2 * 4096 + (w / 1024 % 2 * 1024 + (w / 256 % 2 * 256 + (w / 16 % 2 * 16 + (w / 4 % 2 * 4 + (w / 1 % 2 * 1)))))))))) ∧ Numerics.oand5151515 w ≤ 85267733 := …  -- left out, as it's much like another proof
theorem Nopt.and5555555 (w : ℕ) : Numerics.oand5555555 w = w / 67108864 % 2 * 67108864 + (w / 16777216 % 2 * 16777216 + (w / 4194304 % 2 * 4194304 + (w / 1048576 % 2 * 1048576 + (w / 262144 % 2 * 262144 + (w / 65536 % 2 * 65536 + (w / 16384 % 2 * 16384 + (w / 4096 % 2 * 4096 + (w / 1024 % 2 * 1024 + (w / 256 % 2 * 256 + (w / 64 % 2 * 64 + (w / 16 % 2 * 16 + (w / 4 % 2 * 4 + (w / 1 % 2 * 1))))))))))))) ∧ Numerics.oand5555555 w ≤ 89478485 := …  -- left out, as it's much like another proof
theorem Nopt.and71c71c7 (w : ℕ) : Numerics.oand71c71c7 w = w / 16777216 % 8 * 16777216 + (w / 262144 % 8 * 262144 + (w / 4096 % 8 * 4096 + (w / 64 % 8 * 64 + (w / 1 % 8 * 1)))) ∧ Numerics.oand71c71c7 w ≤ 119304647 := by
  rw [Numerics.oand71c71c7, Nopt.field7000000]
  --> ⊢ Numerics.ojoin (Numerics.oand1c71c7 w) (w / 16777216 % 8 * 16777216) = … ∧ Numerics.ojoin (Numerics.oand1c71c7 w) (w / 16777216 % 8 * 16777216) ≤ 119304647
  exact Nopt.join (Nopt.and1c71c7 w) (by omega) (by decide)
theorem Nopt.Link.Numerics.oand71c71c7 : Numerics.oand71c71c7 = Numerics.and71c71c7 := by
  funext w; rw [(Nopt.and71c71c7 w).1, Numerics.and71c71c7]; /-> w : ℕ  ⊢ w / 16777216 % 8 * 16777216 + (w / 262144 % 8 * 262144 + (w / 4096 % 8 * 4096 + (w / 64 % 8 * 64 + w / 1 % 8 * 1))) = 1 * (w / 1 % 8) + 64 * (w / 64 % 8) + 4096 * (w / 4096 % 8) + 262144 * (w / 262144 % 8) + 16777216 * (w / 16777216 % 8) -/ ac_rfl
theorem Nopt.anda2a2a2a (w : ℕ) : Numerics.oanda2a2a2a w = w / 134217728 % 2 * 134217728 + (w / 33554432 % 2 * 33554432 + (w / 2097152 % 2 * 2097152 + (w / 524288 % 2 * 524288 + (w / 131072 % 2 * 131072 + (w / 8192 % 2 * 8192 + (w / 2048 % 2 * 2048 + (w / 512 % 2 * 512 + (w / 32 % 2 * 32 + (w / 8 % 2 * 8 + (w / 2 % 2 * 2)))))))))) ∧ Numerics.oanda2a2a2a w ≤ 170535466 := by
  rw [Numerics.oanda2a2a2a, Nopt.field8000000]
  --> ⊢ Numerics.ojoin (Numerics.oand22a2a2a w) (w / 134217728 % 2 * 134217728) = … ∧ Numerics.ojoin (Numerics.oand22a2a2a w) (w / 134217728 % 2 * 134217728) ≤ 170535466
  exact Nopt.join (Nopt.and22a2a2a w) (by omega) (by decide)
theorem Nopt.and15151515 (w : ℕ) : Numerics.oand15151515 w = w / 268435456 % 2 * 268435456 + (w / 67108864 % 2 * 67108864 + (w / 16777216 % 2 * 16777216 + (w / 1048576 % 2 * 1048576 + (w / 262144 % 2 * 262144 + (w / 65536 % 2 * 65536 + (w / 4096 % 2 * 4096 + (w / 1024 % 2 * 1024 + (w / 256 % 2 * 256 + (w / 16 % 2 * 16 + (w / 4 % 2 * 4 + (w / 1 % 2 * 1))))))))))) ∧ Numerics.oand15151515 w ≤ 353703189 := …  -- left out, as it's much like another proof
theorem Nopt.and15555555 (w : ℕ) : Numerics.oand15555555 w = w / 268435456 % 2 * 268435456 + (w / 67108864 % 2 * 67108864 + (w / 16777216 % 2 * 16777216 + (w / 4194304 % 2 * 4194304 + (w / 1048576 % 2 * 1048576 + (w / 262144 % 2 * 262144 + (w / 65536 % 2 * 65536 + (w / 16384 % 2 * 16384 + (w / 4096 % 2 * 4096 + (w / 1024 % 2 * 1024 + (w / 256 % 2 * 256 + (w / 64 % 2 * 64 + (w / 16 % 2 * 16 + (w / 4 % 2 * 4 + (w / 1 % 2 * 1)))))))))))))) ∧ Numerics.oand15555555 w ≤ 357913941 := …  -- left out, as it's much like another proof
theorem Nopt.and1f7df7df (w : ℕ) : Numerics.oand1f7df7df w = w / 16777216 % 32 * 16777216 + (w / 262144 % 32 * 262144 + (w / 4096 % 32 * 4096 + (w / 64 % 32 * 64 + (w / 1 % 32 * 1)))) ∧ Numerics.oand1f7df7df w ≤ 528349151 := by
  rw [Numerics.oand1f7df7df, Nopt.field1f000000]
  --> ⊢ Numerics.ojoin (Numerics.oand7df7df w) (w / 16777216 % 32 * 16777216) = … ∧ Numerics.ojoin (Numerics.oand7df7df w) (w / 16777216 % 32 * 16777216) ≤ 528349151
  exact Nopt.join (Nopt.and7df7df w) (by omega) (by decide)
theorem Nopt.and20820820 (w : ℕ) : Numerics.oand20820820 w = w / 536870912 % 2 * 536870912 + (w / 8388608 % 2 * 8388608 + (w / 131072 % 2 * 131072 + (w / 2048 % 2 * 2048 + (w / 32 % 2 * 32)))) ∧ Numerics.oand20820820 w ≤ 545392672 := …  -- left out, as it's much like another proof
theorem Nopt.and2a2a2a2a (w : ℕ) : Numerics.oand2a2a2a2a w = w / 536870912 % 2 * 536870912 + (w / 134217728 % 2 * 134217728 + (w / 33554432 % 2 * 33554432 + (w / 2097152 % 2 * 2097152 + (w / 524288 % 2 * 524288 + (w / 131072 % 2 * 131072 + (w / 8192 % 2 * 8192 + (w / 2048 % 2 * 2048 + (w / 512 % 2 * 512 + (w / 32 % 2 * 32 + (w / 8 % 2 * 8 + (w / 2 % 2 * 2))))))))))) ∧ Numerics.oand2a2a2a2a w ≤ 707406378 := by
  rw [Numerics.oand2a2a2a2a, Nopt.field20000000]
  --> ⊢ Numerics.ojoin (Numerics.oanda2a2a2a w) (w / 536870912 % 2 * 536870912) = … ∧ Numerics.ojoin (Numerics.oanda2a2a2a w) (w / 536870912 % 2 * 536870912) ≤ 707406378
  exact Nopt.join (Nopt.anda2a2a2a w) (by omega) (by decide)
theorem Nopt.and40404040 (w : ℕ) : Numerics.oand40404040 w = w / 1073741824 % 2 * 1073741824 + (w / 4194304 % 2 * 4194304 + (w / 16384 % 2 * 16384 + (w / 64 % 2 * 64))) ∧ Numerics.oand40404040 w ≤ 1077952576 := …  -- left out, as it's much like another proof
theorem Nopt.and55555555 (w : ℕ) : Numerics.oand55555555 w = w / 1073741824 % 2 * 1073741824 + (w / 268435456 % 2 * 268435456 + (w / 67108864 % 2 * 67108864 + (w / 16777216 % 2 * 16777216 + (w / 4194304 % 2 * 4194304 + (w / 1048576 % 2 * 1048576 + (w / 262144 % 2 * 262144 + (w / 65536 % 2 * 65536 + (w / 16384 % 2 * 16384 + (w / 4096 % 2 * 4096 + (w / 1024 % 2 * 1024 + (w / 256 % 2 * 256 + (w / 64 % 2 * 64 + (w / 16 % 2 * 16 + (w / 4 % 2 * 4 + (w / 1 % 2 * 1))))))))))))))) ∧ Numerics.oand55555555 w ≤ 1431655765 := …  -- left out, as it's much like another proof
theorem Nopt.and7f7f7f7f (w : ℕ) : Numerics.oand7f7f7f7f w = w / 16777216 % 128 * 16777216 + (w / 65536 % 128 * 65536 + (w / 256 % 128 * 256 + (w / 1 % 128 * 1))) ∧ Numerics.oand7f7f7f7f w ≤ 2139062143 := by
  rw [Numerics.oand7f7f7f7f, Nopt.field7f000000]
  --> ⊢ Numerics.ojoin (Numerics.oand7f7f7f w) (w / 16777216 % 128 * 16777216) = … ∧ Numerics.ojoin (Numerics.oand7f7f7f w) (w / 16777216 % 128 * 16777216) ≤ 2139062143
  exact Nopt.join (Nopt.and7f7f7f w) (by omega) (by decide)
theorem Nopt.andffff0000 (w : ℕ) : Numerics.oandffff0000 w = w / 65536 % 65536 * 65536 ∧ Numerics.oandffff0000 w ≤ 4294901760 := by
  rw [Numerics.oandffff0000, Nopt.fieldffff0000]
  --> ⊢ w / 65536 % 65536 * 65536 = w / 65536 % 65536 * 65536 ∧ w / 65536 % 65536 * 65536 ≤ 4294901760
  omega
theorem Nopt.Link.Numerics.oandffff0000 : Numerics.oandffff0000 = Numerics.andffff0000 := by
  funext w; rw [(Nopt.andffff0000 w).1, Numerics.andffff0000]; /-> w : ℕ  ⊢ w / 65536 % 65536 * 65536 = 65536 * (w / 65536 % 65536) -/ ac_rfl
theorem Nopt.and101010101 (w : ℕ) : Numerics.oand101010101 w = w / 4294967296 % 2 * 4294967296 + (w / 16777216 % 2 * 16777216 + (w / 65536 % 2 * 65536 + (w / 256 % 2 * 256 + (w / 1 % 2 * 1)))) ∧ Numerics.oand101010101 w ≤ 4311810305 := …  -- left out, as it's much like another proof
theorem Nopt.Link.Numerics.oand101010101 : Numerics.oand101010101 = Numerics.and101010101 := by
  funext w; rw [(Nopt.and101010101 w).1, Numerics.and101010101]; ac_rfl
theorem Nopt.and115151515 (w : ℕ) : Numerics.oand115151515 w = w / 4294967296 % 2 * 4294967296 + (w / 268435456 % 2 * 268435456 + (w / 67108864 % 2 * 67108864 + (w / 16777216 % 2 * 16777216 + (w / 1048576 % 2 * 1048576 + (w / 262144 % 2 * 262144 + (w / 65536 % 2 * 65536 + (w / 4096 % 2 * 4096 + (w / 1024 % 2 * 1024 + (w / 256 % 2 * 256 + (w / 16 % 2 * 16 + (w / 4 % 2 * 4 + (w / 1 % 2 * 1)))))))))))) ∧ Numerics.oand115151515 w ≤ 4648670485 := …  -- left out, as it's much like another proof
theorem Nopt.and155555555 (w : ℕ) : Numerics.oand155555555 w = w / 4294967296 % 2 * 4294967296 + (w / 1073741824 % 2 * 1073741824 + (w / 268435456 % 2 * 268435456 + (w / 67108864 % 2 * 67108864 + (w / 16777216 % 2 * 16777216 + (w / 4194304 % 2 * 4194304 + (w / 1048576 % 2 * 1048576 + (w / 262144 % 2 * 262144 + (w / 65536 % 2 * 65536 + (w / 16384 % 2 * 16384 + (w / 4096 % 2 * 4096 + (w / 1024 % 2 * 1024 + (w / 256 % 2 * 256 + (w / 64 % 2 * 64 + (w / 16 % 2 * 16 + (w / 4 % 2 * 4 + (w / 1 % 2 * 1)))))))))))))))) ∧ Numerics.oand155555555 w ≤ 5726623061 := …  -- left out, as it's much like another proof
theorem Nopt.and1c71c71c7 (w : ℕ) : Numerics.oand1c71c71c7 w = w / 1073741824 % 8 * 1073741824 + (w / 16777216 % 8 * 16777216 + (w / 262144 % 8 * 262144 + (w / 4096 % 8 * 4096 + (w / 64 % 8 * 64 + (w / 1 % 8 * 1))))) ∧ Numerics.oand1c71c71c7 w ≤ 7635497415 := by
  rw [Numerics.oand1c71c71c7, Nopt.field1c0000000]
  --> ⊢ Numerics.ojoin (Numerics.oand71c71c7 w) (w / 1073741824 % 8 * 1073741824) = … ∧ Numerics.ojoin (Numerics.oand71c71c7 w) (w / 1073741824 % 8 * 1073741824) ≤ 7635497415
  exact Nopt.join (Nopt.and71c71c7 w) (by omega) (by decide)
theorem Nopt.Link.Numerics.oand1c71c71c7 : Numerics.oand1c71c71c7 = Numerics.and1c71c71c7 := by
  funext w; rw [(Nopt.and1c71c71c7 w).1, Numerics.and1c71c71c7]; /-> w : ℕ  ⊢ w / 1073741824 % 8 * 1073741824 + (w / 16777216 % 8 * 16777216 + (w / 262144 % 8 * 262144 + (w / 4096 % 8 * 4096 + (w / 64 % 8 * 64 + w / 1 % 8 * 1)))) = 1 * (w / 1 % 8) + 64 * (w / 64 % 8) + 4096 * (w / 4096 % 8) + 262144 * (w / 262144 % 8) + 16777216 * (w / 16777216 % 8) + 1073741824 * (w / 1073741824 % 8) -/ ac_rfl
theorem Nopt.and22a2a2a2a (w : ℕ) : Numerics.oand22a2a2a2a w = w / 8589934592 % 2 * 8589934592 + (w / 536870912 % 2 * 536870912 + (w / 134217728 % 2 * 134217728 + (w / 33554432 % 2 * 33554432 + (w / 2097152 % 2 * 2097152 + (w / 524288 % 2 * 524288 + (w / 131072 % 2 * 131072 + (w / 8192 % 2 * 8192 + (w / 2048 % 2 * 2048 + (w / 512 % 2 * 512 + (w / 32 % 2 * 32 + (w / 8 % 2 * 8 + (w / 2 % 2 * 2)))))))))))) ∧ Numerics.oand22a2a2a2a w ≤ 9297340970 := …  -- left out, as it's much like another proof
theorem Nopt.and515151515 (w : ℕ) : Numerics.oand515151515 w = w / 17179869184 % 2 * 17179869184 + (w / 4294967296 % 2 * 4294967296 + (w / 268435456 % 2 * 268435456 + (w / 67108864 % 2 * 67108864 + (w / 16777216 % 2 * 16777216 + (w / 1048576 % 2 * 1048576 + (w / 262144 % 2 * 262144 + (w / 65536 % 2 * 65536 + (w / 4096 % 2 * 4096 + (w / 1024 % 2 * 1024 + (w / 256 % 2 * 256 + (w / 16 % 2 * 16 + (w / 4 % 2 * 4 + (w / 1 % 2 * 1))))))))))))) ∧ Numerics.oand515151515 w ≤ 21828539669 := …  -- left out, as it's much like another proof
theorem Nopt.and555555555 (w : ℕ) : Numerics.oand555555555 w = w / 17179869184 % 2 * 17179869184 + (w / 4294967296 % 2 * 4294967296 + (w / 1073741824 % 2 * 1073741824 + (w / 268435456 % 2 * 268435456 + (w / 67108864 % 2 * 67108864 + (w / 16777216 % 2 * 16777216 + (w / 4194304 % 2 * 4194304 + (w / 1048576 % 2 * 1048576 + (w / 262144 % 2 * 262144 + (w / 65536 % 2 * 65536 + (w / 16384 % 2 * 16384 + (w / 4096 % 2 * 4096 + (w / 1024 % 2 * 1024 + (w / 256 % 2 * 256 + (w / 64 % 2 * 64 + (w / 16 % 2 * 16 + (w / 4 % 2 * 4 + (w / 1 % 2 * 1))))))))))))))))) ∧ Numerics.oand555555555 w ≤ 22906492245 := …  -- left out, as it's much like another proof
theorem Nopt.and7df7df7df (w : ℕ) : Numerics.oand7df7df7df w = w / 1073741824 % 32 * 1073741824 + (w / 16777216 % 32 * 16777216 + (w / 262144 % 32 * 262144 + (w / 4096 % 32 * 4096 + (w / 64 % 32 * 64 + (w / 1 % 32 * 1))))) ∧ Numerics.oand7df7df7df w ≤ 33814345695 := by
  rw [Numerics.oand7df7df7df, Nopt.field7c0000000]
  --> ⊢ Numerics.ojoin (Numerics.oand1f7df7df w) (w / 1073741824 % 32 * 1073741824) = … ∧ Numerics.ojoin (Numerics.oand1f7df7df w) (w / 1073741824 % 32 * 1073741824) ≤ 33814345695
  exact Nopt.join (Nopt.and1f7df7df w) (by omega) (by decide)
theorem Nopt.and800800800 (w : ℕ) : Numerics.oand800800800 w = w / 34359738368 % 2 * 34359738368 + (w / 8388608 % 2 * 8388608 + (w / 2048 % 2 * 2048)) ∧ Numerics.oand800800800 w ≤ 34368129024 := …  -- left out, as it's much like another proof
theorem Nopt.Link.Numerics.oand800800800 : Numerics.oand800800800 = Numerics.and800800800 := by
  funext w; rw [(Nopt.and800800800 w).1, Numerics.and800800800]; ac_rfl
theorem Nopt.and820820820 (w : ℕ) : Numerics.oand820820820 w = w / 34359738368 % 2 * 34359738368 + (w / 536870912 % 2 * 536870912 + (w / 8388608 % 2 * 8388608 + (w / 131072 % 2 * 131072 + (w / 2048 % 2 * 2048 + (w / 32 % 2 * 32))))) ∧ Numerics.oand820820820 w ≤ 34905131040 := …  -- left out, as it's much like another proof
theorem Nopt.anda2a2a2a2a (w : ℕ) : Numerics.oanda2a2a2a2a w = w / 34359738368 % 2 * 34359738368 + (w / 8589934592 % 2 * 8589934592 + (w / 536870912 % 2 * 536870912 + (w / 134217728 % 2 * 134217728 + (w / 33554432 % 2 * 33554432 + (w / 2097152 % 2 * 2097152 + (w / 524288 % 2 * 524288 + (w / 131072 % 2 * 131072 + (w / 8192 % 2 * 8192 + (w / 2048 % 2 * 2048 + (w / 512 % 2 * 512 + (w / 32 % 2 * 32 + (w / 8 % 2 * 8 + (w / 2 % 2 * 2))))))))))))) ∧ Numerics.oanda2a2a2a2a w ≤ 43657079338 := by
  rw [Numerics.oanda2a2a2a2a, Nopt.field800000000]
  --> ⊢ Numerics.ojoin (Numerics.oand22a2a2a2a w) (w / 34359738368 % 2 * 34359738368) = … ∧ Numerics.ojoin (Numerics.oand22a2a2a2a w) (w / 34359738368 % 2 * 34359738368) ≤ 43657079338
  exact Nopt.join (Nopt.and22a2a2a2a w) (by omega) (by decide)
theorem Nopt.and1515151515 (w : ℕ) : Numerics.oand1515151515 w = w / 68719476736 % 2 * 68719476736 + (w / 17179869184 % 2 * 17179869184 + (w / 4294967296 % 2 * 4294967296 + (w / 268435456 % 2 * 268435456 + (w / 67108864 % 2 * 67108864 + (w / 16777216 % 2 * 16777216 + (w / 1048576 % 2 * 1048576 + (w / 262144 % 2 * 262144 + (w / 65536 % 2 * 65536 + (w / 4096 % 2 * 4096 + (w / 1024 % 2 * 1024 + (w / 256 % 2 * 256 + (w / 16 % 2 * 16 + (w / 4 % 2 * 4 + (w / 1 % 2 * 1)))))))))))))) ∧ Numerics.oand1515151515 w ≤ 90548016405 := …  -- left out, as it's much like another proof
theorem Nopt.and1555555555 (w : ℕ) : Numerics.oand1555555555 w = w / 68719476736 % 2 * 68719476736 + (w / 17179869184 % 2 * 17179869184 + (w / 4294967296 % 2 * 4294967296 + (w / 1073741824 % 2 * 1073741824 + (w / 268435456 % 2 * 268435456 + (w / 67108864 % 2 * 67108864 + (w / 16777216 % 2 * 16777216 + (w / 4194304 % 2 * 4194304 + (w / 1048576 % 2 * 1048576 + (w / 262144 % 2 * 262144 + (w / 65536 % 2 * 65536 + (w / 16384 % 2 * 16384 + (w / 4096 % 2 * 4096 + (w / 1024 % 2 * 1024 + (w / 256 % 2 * 256 + (w / 64 % 2 * 64 + (w / 16 % 2 * 16 + (w / 4 % 2 * 4 + (w / 1 % 2 * 1)))))))))))))))))) ∧ Numerics.oand1555555555 w ≤ 91625968981 := …  -- left out, as it's much like another proof
theorem Nopt.and2a2a2a2a2a (w : ℕ) : Numerics.oand2a2a2a2a2a w = w / 137438953472 % 2 * 137438953472 + (w / 34359738368 % 2 * 34359738368 + (w / 8589934592 % 2 * 8589934592 + (w / 536870912 % 2 * 536870912 + (w / 134217728 % 2 * 134217728 + (w / 33554432 % 2 * 33554432 + (w / 2097152 % 2 * 2097152 + (w / 524288 % 2 * 524288 + (w / 131072 % 2 * 131072 + (w / 8192 % 2 * 8192 + (w / 2048 % 2 * 2048 + (w / 512 % 2 * 512 + (w / 32 % 2 * 32 + (w / 8 % 2 * 8 + (w / 2 % 2 * 2)))))))))))))) ∧ Numerics.oand2a2a2a2a2a w ≤ 181096032810 := by
  rw [Numerics.oand2a2a2a2a2a, Nopt.field2000000000]
  --> ⊢ Numerics.ojoin (Numerics.oanda2a2a2a2a w) (w / 137438953472 % 2 * 137438953472) = … ∧ Numerics.ojoin (Numerics.oanda2a2a2a2a w) (w / 137438953472 % 2 * 137438953472) ≤ 181096032810
  exact Nopt.join (Nopt.anda2a2a2a2a w) (by omega) (by decide)
theorem Nopt.and4040404040 (w : ℕ) : Numerics.oand4040404040 w = w / 274877906944 % 2 * 274877906944 + (w / 1073741824 % 2 * 1073741824 + (w / 4194304 % 2 * 4194304 + (w / 16384 % 2 * 16384 + (w / 64 % 2 * 64)))) ∧ Numerics.oand4040404040 w ≤ 275955859520 := …  -- left out, as it's much like another proof
theorem Nopt.and5555555555 (w : ℕ) : Numerics.oand5555555555 w = w / 274877906944 % 2 * 274877906944 + (w / 68719476736 % 2 * 68719476736 + (w / 17179869184 % 2 * 17179869184 + (w / 4294967296 % 2 * 4294967296 + (w / 1073741824 % 2 * 1073741824 + (w / 268435456 % 2 * 268435456 + (w / 67108864 % 2 * 67108864 + (w / 16777216 % 2 * 16777216 + (w / 4194304 % 2 * 4194304 + (w / 1048576 % 2 * 1048576 + (w / 262144 % 2 * 262144 + (w / 65536 % 2 * 65536 + (w / 16384 % 2 * 16384 + (w / 4096 % 2 * 4096 + (w / 1024 % 2 * 1024 + (w / 256 % 2 * 256 + (w / 64 % 2 * 64 + (w / 16 % 2 * 16 + (w / 4 % 2 * 4 + (w / 1 % 2 * 1))))))))))))))))))) ∧ Numerics.oand5555555555 w ≤ 366503875925 := …  -- left out, as it's much like another proof
theorem Nopt.and7f7f7f7f7f (w : ℕ) : Numerics.oand7f7f7f7f7f w = w / 4294967296 % 128 * 4294967296 + (w / 16777216 % 128 * 16777216 + (w / 65536 % 128 * 65536 + (w / 256 % 128 * 256 + (w / 1 % 128 * 1)))) ∧ Numerics.oand7f7f7f7f7f w ≤ 547599908735 := by
  rw [Numerics.oand7f7f7f7f7f, Nopt.field7f00000000]
  --> ⊢ Numerics.ojoin (Numerics.oand7f7f7f7f w) (w / 4294967296 % 128 * 4294967296) = … ∧ Numerics.ojoin (Numerics.oand7f7f7f7f w) (w / 4294967296 % 128 * 4294967296) ≤ 547599908735
  exact Nopt.join (Nopt.and7f7f7f7f w) (by omega) (by decide)
theorem Nopt.Link.Numerics.oand7f7f7f7f7f : Numerics.oand7f7f7f7f7f = Numerics.and7f7f7f7f7f := by
  funext w; rw [(Nopt.and7f7f7f7f7f w).1, Numerics.and7f7f7f7f7f]; ac_rfl
theorem Nopt.and10101010101 (w : ℕ) : Numerics.oand10101010101 w = w / 1099511627776 % 2 * 1099511627776 + (w / 4294967296 % 2 * 4294967296 + (w / 16777216 % 2 * 16777216 + (w / 65536 % 2 * 65536 + (w / 256 % 2 * 256 + (w / 1 % 2 * 1))))) ∧ Numerics.oand10101010101 w ≤ 1103823438081 := …  -- left out, as it's much like another proof
theorem Nopt.and11515151515 (w : ℕ) : Numerics.oand11515151515 w = w / 1099511627776 % 2 * 1099511627776 + (w / 68719476736 % 2 * 68719476736 + (w / 17179869184 % 2 * 17179869184 + (w / 4294967296 % 2 * 4294967296 + (w / 268435456 % 2 * 268435456 + (w / 67108864 % 2 * 67108864 + (w / 16777216 % 2 * 16777216 + (w / 1048576 % 2 * 1048576 + (w / 262144 % 2 * 262144 + (w / 65536 % 2 * 65536 + (w / 4096 % 2 * 4096 + (w / 1024 % 2 * 1024 + (w / 256 % 2 * 256 + (w / 16 % 2 * 16 + (w / 4 % 2 * 4 + (w / 1 % 2 * 1))))))))))))))) ∧ Numerics.oand11515151515 w ≤ 1190059644181 := …  -- left out, as it's much like another proof
theorem Nopt.and15555555555 (w : ℕ) : Numerics.oand15555555555 w = w / 1099511627776 % 2 * 1099511627776 + (w / 274877906944 % 2 * 274877906944 + (w / 68719476736 % 2 * 68719476736 + (w / 17179869184 % 2 * 17179869184 + (w / 4294967296 % 2 * 4294967296 + (w / 1073741824 % 2 * 1073741824 + (w / 268435456 % 2 * 268435456 + (w / 67108864 % 2 * 67108864 + (w / 16777216 % 2 * 16777216 + (w / 4194304 % 2 * 4194304 + (w / 1048576 % 2 * 1048576 + (w / 262144 % 2 * 262144 + (w / 65536 % 2 * 65536 + (w / 16384 % 2 * 16384 + (w / 4096 % 2 * 4096 + (w / 1024 % 2 * 1024 + (w / 256 % 2 * 256 + (w / 64 % 2 * 64 + (w / 16 % 2 * 16 + (w / 4 % 2 * 4 + (w / 1 % 2 * 1)))))))))))))))))))) ∧ Numerics.oand15555555555 w ≤ 1466015503701 := …  -- left out, as it's much like another proof
theorem Nopt.and1f7df7df7df (w : ℕ) : Numerics.oand1f7df7df7df w = w / 68719476736 % 32 * 68719476736 + (w / 1073741824 % 32 * 1073741824 + (w / 16777216 % 32 * 16777216 + (w / 262144 % 32 * 262144 + (w / 4096 % 32 * 4096 + (w / 64 % 32 * 64 + (w / 1 % 32 * 1)))))) ∧ Numerics.oand1f7df7df7df w ≤ 2164118124511 := by
  rw [Numerics.oand1f7df7df7df, Nopt.field1f000000000]
  --> ⊢ Numerics.ojoin (Numerics.oand7df7df7df w) (w / 68719476736 % 32 * 68719476736) = … ∧ Numerics.ojoin (Numerics.oand7df7df7df w) (w / 68719476736 % 32 * 68719476736) ≤ 2164118124511
  exact Nopt.join (Nopt.and7df7df7df w) (by omega) (by decide)
theorem Nopt.and20820820820 (w : ℕ) : Numerics.oand20820820820 w = w / 2199023255552 % 2 * 2199023255552 + (w / 34359738368 % 2 * 34359738368 + (w / 536870912 % 2 * 536870912 + (w / 8388608 % 2 * 8388608 + (w / 131072 % 2 * 131072 + (w / 2048 % 2 * 2048 + (w / 32 % 2 * 32)))))) ∧ Numerics.oand20820820820 w ≤ 2233928386592 := …  -- left out, as it's much like another proof
theorem Nopt.and22a2a2a2a2a (w : ℕ) : Numerics.oand22a2a2a2a2a w = w / 2199023255552 % 2 * 2199023255552 + (w / 137438953472 % 2 * 137438953472 + (w / 34359738368 % 2 * 34359738368 + (w / 8589934592 % 2 * 8589934592 + (w / 536870912 % 2 * 536870912 + (w / 134217728 % 2 * 134217728 + (w / 33554432 % 2 * 33554432 + (w / 2097152 % 2 * 2097152 + (w / 524288 % 2 * 524288 + (w / 131072 % 2 * 131072 + (w / 8192 % 2 * 8192 + (w / 2048 % 2 * 2048 + (w / 512 % 2 * 512 + (w / 32 % 2 * 32 + (w / 8 % 2 * 8 + (w / 2 % 2 * 2))))))))))))))) ∧ Numerics.oand22a2a2a2a2a w ≤ 2380119288362 := …  -- left out, as it's much like another proof
theorem Nopt.and3ffffe00000 (w : ℕ) : Numerics.oand3ffffe00000 w = w / 2097152 % 2097152 * 2097152 ∧ Numerics.oand3ffffe00000 w ≤ 4398044413952 := by
  rw [Numerics.oand3ffffe00000, Nopt.field3ffffe00000]
  --> ⊢ w / 2097152 % 2097152 * 2097152 = w / 2097152 % 2097152 * 2097152 ∧ w / 2097152 % 2097152 * 2097152 ≤ 4398044413952
  omega
theorem Nopt.Link.Numerics.oand3ffffe00000 : Numerics.oand3ffffe00000 = Numerics.and3ffffe00000 := by
  funext w; rw [(Nopt.and3ffffe00000 w).1, Numerics.and3ffffe00000]; ac_rfl
theorem Nopt.and51515151515 (w : ℕ) : Numerics.oand51515151515 w = w / 4398046511104 % 2 * 4398046511104 + (w / 1099511627776 % 2 * 1099511627776 + (w / 68719476736 % 2 * 68719476736 + (w / 17179869184 % 2 * 17179869184 + (w / 4294967296 % 2 * 4294967296 + (w / 268435456 % 2 * 268435456 + (w / 67108864 % 2 * 67108864 + (w / 16777216 % 2 * 16777216 + (w / 1048576 % 2 * 1048576 + (w / 262144 % 2 * 262144 + (w / 65536 % 2 * 65536 + (w / 4096 % 2 * 4096 + (w / 1024 % 2 * 1024 + (w / 256 % 2 * 256 + (w / 16 % 2 * 16 + (w / 4 % 2 * 4 + (w / 1 % 2 * 1)))))))))))))))) ∧ Numerics.oand51515151515 w ≤ 5588106155285 := …  -- left out, as it's much like another proof
theorem Nopt.and55555555555 (w : ℕ) : Numerics.oand55555555555 w = w / 4398046511104 % 2 * 4398046511104 + (w / 1099511627776 % 2 * 1099511627776 + (w / 274877906944 % 2 * 274877906944 + (w / 68719476736 % 2 * 68719476736 + (w / 17179869184 % 2 * 17179869184 + (w / 4294967296 % 2 * 4294967296 + (w / 1073741824 % 2 * 1073741824 + (w / 268435456 % 2 * 268435456 + (w / 67108864 % 2 * 67108864 + (w / 16777216 % 2 * 16777216 + (w / 4194304 % 2 * 4194304 + (w / 1048576 % 2 * 1048576 + (w / 262144 % 2 * 262144 + (w / 65536 % 2 * 65536 + (w / 16384 % 2 * 16384 + (w / 4096 % 2 * 4096 + (w / 1024 % 2 * 1024 + (w / 256 % 2 * 256 + (w / 64 % 2 * 64 + (w / 16 % 2 * 16 + (w / 4 % 2 * 4 + (w / 1 % 2 * 1))))))))))))))))))))) ∧ Numerics.oand55555555555 w ≤ 5864062014805 := …  -- left out, as it's much like another proof
theorem Nopt.anda2a2a2a2a2a (w : ℕ) : Numerics.oanda2a2a2a2a2a w = w / 8796093022208 % 2 * 8796093022208 + (w / 2199023255552 % 2 * 2199023255552 + (w / 137438953472 % 2 * 137438953472 + (w / 34359738368 % 2 * 34359738368 + (w / 8589934592 % 2 * 8589934592 + (w / 536870912 % 2 * 536870912 + (w / 134217728 % 2 * 134217728 + (w / 33554432 % 2 * 33554432 + (w / 2097152 % 2 * 2097152 + (w / 524288 % 2 * 524288 + (w / 131072 % 2 * 131072 + (w / 8192 % 2 * 8192 + (w / 2048 % 2 * 2048 + (w / 512 % 2 * 512 + (w / 32 % 2 * 32 + (w / 8 % 2 * 8 + (w / 2 % 2 * 2)))))))))))))))) ∧ Numerics.oanda2a2a2a2a2a w ≤ 11176212310570 := by
  rw [Numerics.oanda2a2a2a2a2a, Nopt.field80000000000]
  --> ⊢ Numerics.ojoin (Numerics.oand22a2a2a2a2a w) (w / 8796093022208 % 2 * 8796093022208) = … ∧ Numerics.ojoin (Numerics.oand22a2a2a2a2a w) (w / 8796093022208 % 2 * 8796093022208) ≤ 11176212310570
  exact Nopt.join (Nopt.and22a2a2a2a2a w) (by omega) (by decide)
theorem Nopt.and151515151515 (w : ℕ) : Numerics.oand151515151515 w = w / 17592186044416 % 2 * 17592186044416 + (w / 4398046511104 % 2 * 4398046511104 + (w / 1099511627776 % 2 * 1099511627776 + (w / 68719476736 % 2 * 68719476736 + (w / 17179869184 % 2 * 17179869184 + (w / 4294967296 % 2 * 4294967296 + (w / 268435456 % 2 * 268435456 + (w / 67108864 % 2 * 67108864 + (w / 16777216 % 2 * 16777216 + (w / 1048576 % 2 * 1048576 + (w / 262144 % 2 * 262144 + (w / 65536 % 2 * 65536 + (w / 4096 % 2 * 4096 + (w / 1024 % 2 * 1024 + (w / 256 % 2 * 256 + (w / 16 % 2 * 16 + (w / 4 % 2 * 4 + (w / 1 % 2 * 1))))))))))))))))) ∧ Numerics.oand151515151515 w ≤ 23180292199701 := …  -- left out, as it's much like another proof
theorem Nopt.and155555555555 (w : ℕ) : Numerics.oand155555555555 w = w / 17592186044416 % 2 * 17592186044416 + (w / 4398046511104 % 2 * 4398046511104 + (w / 1099511627776 % 2 * 1099511627776 + (w / 274877906944 % 2 * 274877906944 + (w / 68719476736 % 2 * 68719476736 + (w / 17179869184 % 2 * 17179869184 + (w / 4294967296 % 2 * 4294967296 + (w / 1073741824 % 2 * 1073741824 + (w / 268435456 % 2 * 268435456 + (w / 67108864 % 2 * 67108864 + (w / 16777216 % 2 * 16777216 + (w / 4194304 % 2 * 4194304 + (w / 1048576 % 2 * 1048576 + (w / 262144 % 2 * 262144 + (w / 65536 % 2 * 65536 + (w / 16384 % 2 * 16384 + (w / 4096 % 2 * 4096 + (w / 1024 % 2 * 1024 + (w / 256 % 2 * 256 + (w / 64 % 2 * 64 + (w / 16 % 2 * 16 + (w / 4 % 2 * 4 + (w / 1 % 2 * 1)))))))))))))))))))))) ∧ Numerics.oand155555555555 w ≤ 23456248059221 := …  -- left out, as it's much like another proof
theorem Nopt.and2a2a2a2a2a2a (w : ℕ) : Numerics.oand2a2a2a2a2a2a w = w / 35184372088832 % 2 * 35184372088832 + (w / 8796093022208 % 2 * 8796093022208 + (w / 2199023255552 % 2 * 2199023255552 + (w / 137438953472 % 2 * 137438953472 + (w / 34359738368 % 2 * 34359738368 + (w / 8589934592 % 2 * 8589934592 + (w / 536870912 % 2 * 536870912 + (w / 134217728 % 2 * 134217728 + (w / 33554432 % 2 * 33554432 + (w / 2097152 % 2 * 2097152 + (w / 524288 % 2 * 524288 + (w / 131072 % 2 * 131072 + (w / 8192 % 2 * 8192 + (w / 2048 % 2 * 2048 + (w / 512 % 2 * 512 + (w / 32 % 2 * 32 + (w / 8 % 2 * 8 + (w / 2 % 2 * 2))))))))))))))))) ∧ Numerics.oand2a2a2a2a2a2a w ≤ 46360584399402 := by
  rw [Numerics.oand2a2a2a2a2a2a, Nopt.field200000000000]
  --> ⊢ Numerics.ojoin (Numerics.oanda2a2a2a2a2a w) (w / 35184372088832 % 2 * 35184372088832) = … ∧ Numerics.ojoin (Numerics.oanda2a2a2a2a2a w) (w / 35184372088832 % 2 * 35184372088832) ≤ 46360584399402
  exact Nopt.join (Nopt.anda2a2a2a2a2a w) (by omega) (by decide)
theorem Nopt.and404040404040 (w : ℕ) : Numerics.oand404040404040 w = w / 70368744177664 % 2 * 70368744177664 + (w / 274877906944 % 2 * 274877906944 + (w / 1073741824 % 2 * 1073741824 + (w / 4194304 % 2 * 4194304 + (w / 16384 % 2 * 16384 + (w / 64 % 2 * 64))))) ∧ Numerics.oand404040404040 w ≤ 70644700037184 := …  -- left out, as it's much like another proof
theorem Nopt.and555555555555 (w : ℕ) : Numerics.oand555555555555 w = w / 70368744177664 % 2 * 70368744177664 + (w / 17592186044416 % 2 * 17592186044416 + (w / 4398046511104 % 2 * 4398046511104 + (w / 1099511627776 % 2 * 1099511627776 + (w / 274877906944 % 2 * 274877906944 + (w / 68719476736 % 2 * 68719476736 + (w / 17179869184 % 2 * 17179869184 + (w / 4294967296 % 2 * 4294967296 + (w / 1073741824 % 2 * 1073741824 + (w / 268435456 % 2 * 268435456 + (w / 67108864 % 2 * 67108864 + (w / 16777216 % 2 * 16777216 + (w / 4194304 % 2 * 4194304 + (w / 1048576 % 2 * 1048576 + (w / 262144 % 2 * 262144 + (w / 65536 % 2 * 65536 + (w / 16384 % 2 * 16384 + (w / 4096 % 2 * 4096 + (w / 1024 % 2 * 1024 + (w / 256 % 2 * 256 + (w / 64 % 2 * 64 + (w / 16 % 2 * 16 + (w / 4 % 2 * 4 + (w / 1 % 2 * 1))))))))))))))))))))))) ∧ Numerics.oand555555555555 w ≤ 93824992236885 := …  -- left out, as it's much like another proof
theorem Nopt.and7df7df7df7df (w : ℕ) : Numerics.oand7df7df7df7df w = w / 4398046511104 % 32 * 4398046511104 + (w / 68719476736 % 32 * 68719476736 + (w / 1073741824 % 32 * 1073741824 + (w / 16777216 % 32 * 16777216 + (w / 262144 % 32 * 262144 + (w / 4096 % 32 * 4096 + (w / 64 % 32 * 64 + (w / 1 % 32 * 1))))))) ∧ Numerics.oand7df7df7df7df w ≤ 138503559968735 := by
  rw [Numerics.oand7df7df7df7df, Nopt.field7c0000000000]
  --> ⊢ Numerics.ojoin (Numerics.oand1f7df7df7df w) (w / 4398046511104 % 32 * 4398046511104) = … ∧ Numerics.ojoin (Numerics.oand1f7df7df7df w) (w / 4398046511104 % 32 * 4398046511104) ≤ 138503559968735
  exact Nopt.join (Nopt.and1f7df7df7df w) (by omega) (by decide)
theorem Nopt.and7f7f7f7f7f7f (w : ℕ) : Numerics.oand7f7f7f7f7f7f w = w / 1099511627776 % 128 * 1099511627776 + (w / 4294967296 % 128 * 4294967296 + (w / 16777216 % 128 * 16777216 + (w / 65536 % 128 * 65536 + (w / 256 % 128 * 256 + (w / 1 % 128 * 1))))) ∧ Numerics.oand7f7f7f7f7f7f w ≤ 140185576636287 := by
  rw [Numerics.oand7f7f7f7f7f7f, Nopt.field7f0000000000]
  --> ⊢ Numerics.ojoin (Numerics.oand7f7f7f7f7f w) (w / 1099511627776 % 128 * 1099511627776) = … ∧ Numerics.ojoin (Numerics.oand7f7f7f7f7f w) (w / 1099511627776 % 128 * 1099511627776) ≤ 140185576636287
  exact Nopt.join (Nopt.and7f7f7f7f7f w) (by omega) (by decide)

-- Left out here: 9 repetitive declarations (and820820820820, andffff0000ffff, oandffff0000ffff, …, and5555555555555).
theorem Nopt.anda2a2a2a2a2a2a (w : ℕ) : Numerics.oanda2a2a2a2a2a2a w = w / 2251799813685248 % 2 * 2251799813685248 + (w / 562949953421312 % 2 * 562949953421312 + (w / 35184372088832 % 2 * 35184372088832 + (w / 8796093022208 % 2 * 8796093022208 + (w / 2199023255552 % 2 * 2199023255552 + (w / 137438953472 % 2 * 137438953472 + (w / 34359738368 % 2 * 34359738368 + (w / 8589934592 % 2 * 8589934592 + (w / 536870912 % 2 * 536870912 + (w / 134217728 % 2 * 134217728 + (w / 33554432 % 2 * 33554432 + (w / 2097152 % 2 * 2097152 + (w / 524288 % 2 * 524288 + (w / 131072 % 2 * 131072 + (w / 8192 % 2 * 8192 + (w / 2048 % 2 * 2048 + (w / 512 % 2 * 512 + (w / 32 % 2 * 32 + (w / 8 % 2 * 8 + (w / 2 % 2 * 2))))))))))))))))))) ∧ Numerics.oanda2a2a2a2a2a2a w ≤ 2861110351505962 := by
  rw [Numerics.oanda2a2a2a2a2a2a, Nopt.field8000000000000]
  --> ⊢ Numerics.ojoin (Numerics.oand22a2a2a2a2a2a w) (w / 2251799813685248 % 2 * 2251799813685248) = … ∧ Numerics.ojoin (Numerics.oand22a2a2a2a2a2a w) (w / 2251799813685248 % 2 * 2251799813685248) ≤ 2861110351505962
  exact Nopt.join (Nopt.and22a2a2a2a2a2a w) (by omega) (by decide)
theorem Nopt.andffffff0000000 (w : ℕ) : Numerics.oandffffff0000000 w = w / 268435456 % 16777216 * 268435456 ∧ Numerics.oandffffff0000000 w ≤ 4503599358935040 := by
  rw [Numerics.oandffffff0000000, Nopt.fieldffffff0000000]
  --> ⊢ … = w / 268435456 % 16777216 * 268435456 ∧ w / 268435456 % 16777216 * 268435456 ≤ 4503599358935040
  omega
theorem Nopt.Link.Numerics.oandffffff0000000 : Numerics.oandffffff0000000 = Numerics.andffffff0000000 := by
  funext w; rw [(Nopt.andffffff0000000 w).1, Numerics.andffffff0000000]; ac_rfl
theorem Nopt.and15151515151515 (w : ℕ) : Numerics.oand15151515151515 w = w / 4503599627370496 % 2 * 4503599627370496 + (w / 1125899906842624 % 2 * 1125899906842624 + (w / 281474976710656 % 2 * 281474976710656 + (w / 17592186044416 % 2 * 17592186044416 + (w / 4398046511104 % 2 * 4398046511104 + (w / 1099511627776 % 2 * 1099511627776 + (w / 68719476736 % 2 * 68719476736 + (w / 17179869184 % 2 * 17179869184 + (w / 4294967296 % 2 * 4294967296 + (w / 268435456 % 2 * 268435456 + (w / 67108864 % 2 * 67108864 + (w / 16777216 % 2 * 16777216 + (w / 1048576 % 2 * 1048576 + (w / 262144 % 2 * 262144 + (w / 65536 % 2 * 65536 + (w / 4096 % 2 * 4096 + (w / 1024 % 2 * 1024 + (w / 256 % 2 * 256 + (w / 16 % 2 * 16 + (w / 4 % 2 * 4 + (w / 1 % 2 * 1)))))))))))))))))))) ∧ Numerics.oand15151515151515 w ≤ 5934154803123477 := …  -- left out, as it's much like another proof
theorem Nopt.and15555555555555 (w : ℕ) : Numerics.oand15555555555555 w = w / 4503599627370496 % 2 * 4503599627370496 + (w / 1125899906842624 % 2 * 1125899906842624 + (w / 281474976710656 % 2 * 281474976710656 + (w / 70368744177664 % 2 * 70368744177664 + (w / 17592186044416 % 2 * 17592186044416 + (w / 4398046511104 % 2 * 4398046511104 + (w / 1099511627776 % 2 * 1099511627776 + (w / 274877906944 % 2 * 274877906944 + (w / 68719476736 % 2 * 68719476736 + (w / 17179869184 % 2 * 17179869184 + (w / 4294967296 % 2 * 4294967296 + (w / 1073741824 % 2 * 1073741824 + (w / 268435456 % 2 * 268435456 + (w / 67108864 % 2 * 67108864 + (w / 16777216 % 2 * 16777216 + (w / 4194304 % 2 * 4194304 + (w / 1048576 % 2 * 1048576 + (w / 262144 % 2 * 262144 + (w / 65536 % 2 * 65536 + (w / 16384 % 2 * 16384 + (w / 4096 % 2 * 4096 + (w / 1024 % 2 * 1024 + (w / 256 % 2 * 256 + (w / 64 % 2 * 64 + (w / 16 % 2 * 16 + (w / 4 % 2 * 4 + (w / 1 % 2 * 1)))))))))))))))))))))))))) ∧ Numerics.oand15555555555555 w ≤ 6004799503160661 := …  -- left out, as it's much like another proof
theorem Nopt.and1f7df7df7df7df (w : ℕ) : Numerics.oand1f7df7df7df7df w = w / 281474976710656 % 32 * 281474976710656 + (w / 4398046511104 % 32 * 4398046511104 + (w / 68719476736 % 32 * 68719476736 + (w / 1073741824 % 32 * 1073741824 + (w / 16777216 % 32 * 16777216 + (w / 262144 % 32 * 262144 + (w / 4096 % 32 * 4096 + (w / 64 % 32 * 64 + (w / 1 % 32 * 1)))))))) ∧ Numerics.oand1f7df7df7df7df w ≤ 8864227837999071 := by
  rw [Numerics.oand1f7df7df7df7df, Nopt.field1f000000000000]
  --> ⊢ Numerics.ojoin (Numerics.oand7df7df7df7df w) (w / 281474976710656 % 32 * 281474976710656) = … ∧ Numerics.ojoin (Numerics.oand7df7df7df7df w) (w / 281474976710656 % 32 * 281474976710656) ≤ 8864227837999071
  exact Nopt.join (Nopt.and7df7df7df7df w) (by omega) (by decide)
theorem Nopt.and20820820820820 (w : ℕ) : Numerics.oand20820820820820 w = w / 9007199254740992 % 2 * 9007199254740992 + (w / 140737488355328 % 2 * 140737488355328 + (w / 2199023255552 % 2 * 2199023255552 + (w / 34359738368 % 2 * 34359738368 + (w / 536870912 % 2 * 536870912 + (w / 8388608 % 2 * 8388608 + (w / 131072 % 2 * 131072 + (w / 2048 % 2 * 2048 + (w / 32 % 2 * 32)))))))) ∧ Numerics.oand20820820820820 w ≤ 9150170671482912 := …  -- left out, as it's much like another proof
theorem Nopt.and2a2a2a2a2a2a2a (w : ℕ) : Numerics.oand2a2a2a2a2a2a2a w = w / 9007199254740992 % 2 * 9007199254740992 + (w / 2251799813685248 % 2 * 2251799813685248 + (w / 562949953421312 % 2 * 562949953421312 + (w / 35184372088832 % 2 * 35184372088832 + (w / 8796093022208 % 2 * 8796093022208 + (w / 2199023255552 % 2 * 2199023255552 + (w / 137438953472 % 2 * 137438953472 + (w / 34359738368 % 2 * 34359738368 + (w / 8589934592 % 2 * 8589934592 + (w / 536870912 % 2 * 536870912 + (w / 134217728 % 2 * 134217728 + (w / 33554432 % 2 * 33554432 + (w / 2097152 % 2 * 2097152 + (w / 524288 % 2 * 524288 + (w / 131072 % 2 * 131072 + (w / 8192 % 2 * 8192 + (w / 2048 % 2 * 2048 + (w / 512 % 2 * 512 + (w / 32 % 2 * 32 + (w / 8 % 2 * 8 + (w / 2 % 2 * 2)))))))))))))))))))) ∧ Numerics.oand2a2a2a2a2a2a2a w ≤ 11868309606246954 := by
  rw [Numerics.oand2a2a2a2a2a2a2a, Nopt.field20000000000000]
  --> ⊢ Numerics.ojoin (Numerics.oanda2a2a2a2a2a2a w) (w / 9007199254740992 % 2 * 9007199254740992) = … ∧ Numerics.ojoin (Numerics.oanda2a2a2a2a2a2a w) (w / 9007199254740992 % 2 * 9007199254740992) ≤ 11868309606246954
  exact Nopt.join (Nopt.anda2a2a2a2a2a2a w) (by omega) (by decide)
theorem Nopt.and40404040404040 (w : ℕ) : Numerics.oand40404040404040 w = w / 18014398509481984 % 2 * 18014398509481984 + (w / 70368744177664 % 2 * 70368744177664 + (w / 274877906944 % 2 * 274877906944 + (w / 1073741824 % 2 * 1073741824 + (w / 4194304 % 2 * 4194304 + (w / 16384 % 2 * 16384 + (w / 64 % 2 * 64)))))) ∧ Numerics.oand40404040404040 w ≤ 18085043209519168 := …  -- left out, as it's much like another proof
theorem Nopt.and55555555555555 (w : ℕ) : Numerics.oand55555555555555 w = w / 18014398509481984 % 2 * 18014398509481984 + (w / 4503599627370496 % 2 * 4503599627370496 + (w / 1125899906842624 % 2 * 1125899906842624 + (w / 281474976710656 % 2 * 281474976710656 + (w / 70368744177664 % 2 * 70368744177664 + (w / 17592186044416 % 2 * 17592186044416 + (w / 4398046511104 % 2 * 4398046511104 + (w / 1099511627776 % 2 * 1099511627776 + (w / 274877906944 % 2 * 274877906944 + (w / 68719476736 % 2 * 68719476736 + (w / 17179869184 % 2 * 17179869184 + (w / 4294967296 % 2 * 4294967296 + (w / 1073741824 % 2 * 1073741824 + (w / 268435456 % 2 * 268435456 + (w / 67108864 % 2 * 67108864 + (w / 16777216 % 2 * 16777216 + (w / 4194304 % 2 * 4194304 + (w / 1048576 % 2 * 1048576 + (w / 262144 % 2 * 262144 + (w / 65536 % 2 * 65536 + (w / 16384 % 2 * 16384 + (w / 4096 % 2 * 4096 + (w / 1024 % 2 * 1024 + (w / 256 % 2 * 256 + (w / 64 % 2 * 64 + (w / 16 % 2 * 16 + (w / 4 % 2 * 4 + (w / 1 % 2 * 1))))))))))))))))))))))))))) ∧ Numerics.oand55555555555555 w ≤ 24019198012642645 := …  -- left out, as it's much like another proof
theorem Nopt.and7f7f7f7f7f7f7f (w : ℕ) : Numerics.oand7f7f7f7f7f7f7f w = w / 281474976710656 % 128 * 281474976710656 + (w / 1099511627776 % 128 * 1099511627776 + (w / 4294967296 % 128 * 4294967296 + (w / 16777216 % 128 * 16777216 + (w / 65536 % 128 * 65536 + (w / 256 % 128 * 256 + (w / 1 % 128 * 1)))))) ∧ Numerics.oand7f7f7f7f7f7f7f w ≤ 35887507618889599 := by
  rw [Numerics.oand7f7f7f7f7f7f7f, Nopt.field7f000000000000]
  --> ⊢ Numerics.ojoin (Numerics.oand7f7f7f7f7f7f w) (w / 281474976710656 % 128 * 281474976710656) = … ∧ Numerics.ojoin (Numerics.oand7f7f7f7f7f7f w) (w / 281474976710656 % 128 * 281474976710656) ≤ 35887507618889599
  exact Nopt.join (Nopt.and7f7f7f7f7f7f w) (by omega) (by decide)

-- Left out here: 7 repetitive declarations (and101010101010101, oand101010101010101, and115151515151515, …, and555555555555555).
theorem Nopt.and7df7df7df7df7df (w : ℕ) : Numerics.oand7df7df7df7df7df w = w / 18014398509481984 % 32 * 18014398509481984 + (w / 281474976710656 % 32 * 281474976710656 + (w / 4398046511104 % 32 * 4398046511104 + (w / 68719476736 % 32 * 68719476736 + (w / 1073741824 % 32 * 1073741824 + (w / 16777216 % 32 * 16777216 + (w / 262144 % 32 * 262144 + (w / 4096 % 32 * 4096 + (w / 64 % 32 * 64 + (w / 1 % 32 * 1))))))))) ∧ Numerics.oand7df7df7df7df7df w ≤ 567310581631940575 := by
  rw [Numerics.oand7df7df7df7df7df, Nopt.field7c0000000000000]
  --> ⊢ Numerics.ojoin (Numerics.oand1f7df7df7df7df w) (w / 18014398509481984 % 32 * 18014398509481984) = … ∧ Numerics.ojoin (Numerics.oand1f7df7df7df7df w) (w / 18014398509481984 % 32 * 18014398509481984) ≤ 567310581631940575
  exact Nopt.join (Nopt.and1f7df7df7df7df w) (by omega) (by decide)
theorem Nopt.Link.Numerics.oand7df7df7df7df7df : Numerics.oand7df7df7df7df7df = Numerics.and7df7df7df7df7df := by
  funext w; rw [(Nopt.and7df7df7df7df7df w).1, Numerics.and7df7df7df7df7df]; ac_rfl
theorem Nopt.and820820820820820 (w : ℕ) : Numerics.oand820820820820820 w = w / 576460752303423488 % 2 * 576460752303423488 + (w / 9007199254740992 % 2 * 9007199254740992 + (w / 140737488355328 % 2 * 140737488355328 + (w / 2199023255552 % 2 * 2199023255552 + (w / 34359738368 % 2 * 34359738368 + (w / 536870912 % 2 * 536870912 + (w / 8388608 % 2 * 8388608 + (w / 131072 % 2 * 131072 + (w / 2048 % 2 * 2048 + (w / 32 % 2 * 32))))))))) ∧ Numerics.oand820820820820820 w ≤ 585610922974906400 := …  -- left out, as it's much like another proof
theorem Nopt.Link.Numerics.oand820820820820820 : Numerics.oand820820820820820 = Numerics.and820820820820820 := by
  funext w; rw [(Nopt.and820820820820820 w).1, Numerics.and820820820820820]; ac_rfl
theorem Nopt.anda2a2a2a2a2a2a2a (w : ℕ) : Numerics.oanda2a2a2a2a2a2a2a w = w / 576460752303423488 % 2 * 576460752303423488 + (w / 144115188075855872 % 2 * 144115188075855872 + (w / 9007199254740992 % 2 * 9007199254740992 + (w / 2251799813685248 % 2 * 2251799813685248 + (w / 562949953421312 % 2 * 562949953421312 + (w / 35184372088832 % 2 * 35184372088832 + (w / 8796093022208 % 2 * 8796093022208 + (w / 2199023255552 % 2 * 2199023255552 + (w / 137438953472 % 2 * 137438953472 + (w / 34359738368 % 2 * 34359738368 + (w / 8589934592 % 2 * 8589934592 + (w / 536870912 % 2 * 536870912 + (w / 134217728 % 2 * 134217728 + (w / 33554432 % 2 * 33554432 + (w / 2097152 % 2 * 2097152 + (w / 524288 % 2 * 524288 + (w / 131072 % 2 * 131072 + (w / 8192 % 2 * 8192 + (w / 2048 % 2 * 2048 + (w / 512 % 2 * 512 + (w / 32 % 2 * 32 + (w / 8 % 2 * 8 + (w / 2 % 2 * 2)))))))))))))))))))))) ∧ Numerics.oanda2a2a2a2a2a2a2a w ≤ 732444249985526314 := by
  rw [Numerics.oanda2a2a2a2a2a2a2a, Nopt.field800000000000000]
  --> ⊢ Numerics.ojoin (Numerics.oand22a2a2a2a2a2a2a w) (w / 576460752303423488 % 2 * 576460752303423488) = … ∧ Numerics.ojoin (Numerics.oand22a2a2a2a2a2a2a w) (w / 576460752303423488 % 2 * 576460752303423488) ≤ 732444249985526314
  exact Nopt.join (Nopt.and22a2a2a2a2a2a2a w) (by omega) (by decide)
theorem Nopt.and1515151515151515 (w : ℕ) : Numerics.oand1515151515151515 w = w / 1152921504606846976 % 2 * 1152921504606846976 + (w / 288230376151711744 % 2 * 288230376151711744 + (w / 72057594037927936 % 2 * 72057594037927936 + (w / 4503599627370496 % 2 * 4503599627370496 + (w / 1125899906842624 % 2 * 1125899906842624 + (w / 281474976710656 % 2 * 281474976710656 + (w / 17592186044416 % 2 * 17592186044416 + (w / 4398046511104 % 2 * 4398046511104 + (w / 1099511627776 % 2 * 1099511627776 + (w / 68719476736 % 2 * 68719476736 + (w / 17179869184 % 2 * 17179869184 + (w / 4294967296 % 2 * 4294967296 + (w / 268435456 % 2 * 268435456 + (w / 67108864 % 2 * 67108864 + (w / 16777216 % 2 * 16777216 + (w / 1048576 % 2 * 1048576 + (w / 262144 % 2 * 262144 + (w / 65536 % 2 * 65536 + (w / 4096 % 2 * 4096 + (w / 1024 % 2 * 1024 + (w / 256 % 2 * 256 + (w / 16 % 2 * 16 + (w / 4 % 2 * 4 + (w / 1 % 2 * 1))))))))))))))))))))))) ∧ Numerics.oand1515151515151515 w ≤ 1519143629599610133 := …  -- left out, as it's much like another proof
theorem Nopt.Link.Numerics.oand1515151515151515 : Numerics.oand1515151515151515 = Numerics.and1515151515151515 := by
  funext w; rw [(Nopt.and1515151515151515 w).1, Numerics.and1515151515151515]; ac_rfl
theorem Nopt.and1555555555555555 (w : ℕ) : Numerics.oand1555555555555555 w = w / 1152921504606846976 % 2 * 1152921504606846976 + (w / 288230376151711744 % 2 * 288230376151711744 + (w / 72057594037927936 % 2 * 72057594037927936 + (w / 18014398509481984 % 2 * 18014398509481984 + (w / 4503599627370496 % 2 * 4503599627370496 + (w / 1125899906842624 % 2 * 1125899906842624 + (w / 281474976710656 % 2 * 281474976710656 + (w / 70368744177664 % 2 * 70368744177664 + (w / 17592186044416 % 2 * 17592186044416 + (w / 4398046511104 % 2 * 4398046511104 + (w / 1099511627776 % 2 * 1099511627776 + (w / 274877906944 % 2 * 274877906944 + (w / 68719476736 % 2 * 68719476736 + (w / 17179869184 % 2 * 17179869184 + (w / 4294967296 % 2 * 4294967296 + (w / 1073741824 % 2 * 1073741824 + (w / 268435456 % 2 * 268435456 + (w / 67108864 % 2 * 67108864 + (w / 16777216 % 2 * 16777216 + (w / 4194304 % 2 * 4194304 + (w / 1048576 % 2 * 1048576 + (w / 262144 % 2 * 262144 + (w / 65536 % 2 * 65536 + (w / 16384 % 2 * 16384 + (w / 4096 % 2 * 4096 + (w / 1024 % 2 * 1024 + (w / 256 % 2 * 256 + (w / 64 % 2 * 64 + (w / 16 % 2 * 16 + (w / 4 % 2 * 4 + (w / 1 % 2 * 1)))))))))))))))))))))))))))))) ∧ Numerics.oand1555555555555555 w ≤ 1537228672809129301 := …  -- left out, as it's much like another proof
theorem Nopt.and2a2a2a2a2a2a2a2a (w : ℕ) : Numerics.oand2a2a2a2a2a2a2a2a w = w / 2305843009213693952 % 2 * 2305843009213693952 + (w / 576460752303423488 % 2 * 576460752303423488 + (w / 144115188075855872 % 2 * 144115188075855872 + (w / 9007199254740992 % 2 * 9007199254740992 + (w / 2251799813685248 % 2 * 2251799813685248 + (w / 562949953421312 % 2 * 562949953421312 + (w / 35184372088832 % 2 * 35184372088832 + (w / 8796093022208 % 2 * 8796093022208 + (w / 2199023255552 % 2 * 2199023255552 + (w / 137438953472 % 2 * 137438953472 + (w / 34359738368 % 2 * 34359738368 + (w / 8589934592 % 2 * 8589934592 + (w / 536870912 % 2 * 536870912 + (w / 134217728 % 2 * 134217728 + (w / 33554432 % 2 * 33554432 + (w / 2097152 % 2 * 2097152 + (w / 524288 % 2 * 524288 + (w / 131072 % 2 * 131072 + (w / 8192 % 2 * 8192 + (w / 2048 % 2 * 2048 + (w / 512 % 2 * 512 + (w / 32 % 2 * 32 + (w / 8 % 2 * 8 + (w / 2 % 2 * 2))))))))))))))))))))))) ∧ Numerics.oand2a2a2a2a2a2a2a2a w ≤ 3038287259199220266 := by
  rw [Numerics.oand2a2a2a2a2a2a2a2a, Nopt.field2000000000000000]
  --> ⊢ Numerics.ojoin (Numerics.oanda2a2a2a2a2a2a2a w) (w / 2305843009213693952 % 2 * 2305843009213693952) = … ∧ Numerics.ojoin (Numerics.oanda2a2a2a2a2a2a2a w) (w / 2305843009213693952 % 2 * 2305843009213693952) ≤ 3038287259199220266
  exact Nopt.join (Nopt.anda2a2a2a2a2a2a2a w) (by omega) (by decide)
theorem Nopt.Link.Numerics.oand2a2a2a2a2a2a2a2a : Numerics.oand2a2a2a2a2a2a2a2a = Numerics.and2a2a2a2a2a2a2a2a := by
  funext w; rw [(Nopt.and2a2a2a2a2a2a2a2a w).1, Numerics.and2a2a2a2a2a2a2a2a]; ac_rfl
theorem Nopt.and4040404040404040 (w : ℕ) : Numerics.oand4040404040404040 w = w / 4611686018427387904 % 2 * 4611686018427387904 + (w / 18014398509481984 % 2 * 18014398509481984 + (w / 70368744177664 % 2 * 70368744177664 + (w / 274877906944 % 2 * 274877906944 + (w / 1073741824 % 2 * 1073741824 + (w / 4194304 % 2 * 4194304 + (w / 16384 % 2 * 16384 + (w / 64 % 2 * 64))))))) ∧ Numerics.oand4040404040404040 w ≤ 4629771061636907072 := …  -- left out, as it's much like another proof
theorem Nopt.Link.Numerics.oand4040404040404040 : Numerics.oand4040404040404040 = Numerics.and4040404040404040 := by
  funext w; rw [(Nopt.and4040404040404040 w).1, Numerics.and4040404040404040]; ac_rfl
theorem Nopt.and5555555555555555 (w : ℕ) : Numerics.oand5555555555555555 w = w / 4611686018427387904 % 2 * 4611686018427387904 + (w / 1152921504606846976 % 2 * 1152921504606846976 + (w / 288230376151711744 % 2 * 288230376151711744 + (w / 72057594037927936 % 2 * 72057594037927936 + (w / 18014398509481984 % 2 * 18014398509481984 + (w / 4503599627370496 % 2 * 4503599627370496 + (w / 1125899906842624 % 2 * 1125899906842624 + (w / 281474976710656 % 2 * 281474976710656 + (w / 70368744177664 % 2 * 70368744177664 + (w / 17592186044416 % 2 * 17592186044416 + (w / 4398046511104 % 2 * 4398046511104 + (w / 1099511627776 % 2 * 1099511627776 + (w / 274877906944 % 2 * 274877906944 + (w / 68719476736 % 2 * 68719476736 + (w / 17179869184 % 2 * 17179869184 + (w / 4294967296 % 2 * 4294967296 + (w / 1073741824 % 2 * 1073741824 + (w / 268435456 % 2 * 268435456 + (w / 67108864 % 2 * 67108864 + (w / 16777216 % 2 * 16777216 + (w / 4194304 % 2 * 4194304 + (w / 1048576 % 2 * 1048576 + (w / 262144 % 2 * 262144 + (w / 65536 % 2 * 65536 + (w / 16384 % 2 * 16384 + (w / 4096 % 2 * 4096 + (w / 1024 % 2 * 1024 + (w / 256 % 2 * 256 + (w / 64 % 2 * 64 + (w / 16 % 2 * 16 + (w / 4 % 2 * 4 + (w / 1 % 2 * 1))))))))))))))))))))))))))))))) ∧ Numerics.oand5555555555555555 w ≤ 6148914691236517205 := …  -- left out, as it's much like another proof
theorem Nopt.Link.Numerics.oand5555555555555555 : Numerics.oand5555555555555555 = Numerics.and5555555555555555 := by
  funext w; rw [(Nopt.and5555555555555555 w).1, Numerics.and5555555555555555]; ac_rfl
theorem Nopt.and7f7f7f7f7f7f7f7f (w : ℕ) : Numerics.oand7f7f7f7f7f7f7f7f w = w / 72057594037927936 % 128 * 72057594037927936 + (w / 281474976710656 % 128 * 281474976710656 + (w / 1099511627776 % 128 * 1099511627776 + (w / 4294967296 % 128 * 4294967296 + (w / 16777216 % 128 * 16777216 + (w / 65536 % 128 * 65536 + (w / 256 % 128 * 256 + (w / 1 % 128 * 1))))))) ∧ Numerics.oand7f7f7f7f7f7f7f7f w ≤ 9187201950435737471 := by
  rw [Numerics.oand7f7f7f7f7f7f7f7f, Nopt.field7f00000000000000]
  --> ⊢ Numerics.ojoin (Numerics.oand7f7f7f7f7f7f7f w) (w / 72057594037927936 % 128 * 72057594037927936) = … ∧ Numerics.ojoin (Numerics.oand7f7f7f7f7f7f7f w) (w / 72057594037927936 % 128 * 72057594037927936) ≤ 9187201950435737471
  exact Nopt.join (Nopt.and7f7f7f7f7f7f7f w) (by omega) (by decide)
theorem Nopt.Link.Numerics.oand7f7f7f7f7f7f7f7f : Numerics.oand7f7f7f7f7f7f7f7f = Numerics.and7f7f7f7f7f7f7f7f := by
  funext w; rw [(Nopt.and7f7f7f7f7f7f7f7f w).1, Numerics.and7f7f7f7f7f7f7f7f]; ac_rfl
theorem Nopt.Link.Numerics.o_packed : Numerics.o_packed = Numerics.«packed» := by
  delta Numerics.«packed»; /-> ⊢ _root_.Numerics.o_packed = ↑Sealed.packed -/ exact Nopt.Sealed.«packed».2
nopt_link 0 : Eq Numerics.o_AXES (Numerics.«AXES» )
nopt_link 0 : Eq Numerics.o_xv (fun x0 : ℕ => fun x1 : ℕ => Numerics.«xv» x0 x1)
nopt_link 0 : Eq Numerics.o_tollAt (fun x0 : ℕ => fun x1 : ℕ => Numerics.«tollAt» x0 x1)
theorem Nopt.Link.Numerics.o_split : Numerics.o_split = Numerics.«split» := by
  delta Numerics.«split»; exact Nopt.Sealed.«split».2
nopt_link 0 : Eq Numerics.o_neighbour (fun x0 : ℕ => fun x1 : ℕ => Numerics.«neighbour» x0 x1)
nopt_link 0 : Eq Numerics.o_rise (fun x0 : ℕ => fun x1 : ℕ => Numerics.«rise» x0 x1)
nopt_link 0 : Eq Numerics.o_SHAPES (Numerics.«SHAPES» )
nopt_link 0 : Eq Numerics.o_JOBS (Numerics.«JOBS» )
nopt_link 0 : Eq Numerics.o_GUESSED (Numerics.«GUESSED» )
nopt_link 0 : Eq Numerics.o_BLOCKS (Numerics.«BLOCKS» )
nopt_link 0 : Eq Numerics.o_pow64 (fun x0 : ℕ => Numerics.«pow64» x0)
nopt_link 0 : Eq Numerics.o_pow16 (fun x0 : ℕ => Numerics.«pow16» x0)
nopt_link 0 : Eq Numerics.o_armAt (fun x0 : ℕ => fun x1 : ℕ => Numerics.«armAt» x0 x1)
theorem Nopt.Link.Numerics.o_perm : Numerics.o_perm = Numerics.«perm» := by
  delta Numerics.«perm»; exact Nopt.Sealed.«perm».2
theorem Nopt.Link.Numerics.o_block : Numerics.o_block = Numerics.«block» := by
  delta Numerics.«block»; exact Nopt.Sealed.«block».2
nopt_link 0 : Eq Numerics.o_descOk (fun x0 : ℕ => fun x1 : ℕ => Numerics.«descOk» x0 x1)
theorem Nopt.Link.Numerics.o_find : Numerics.o_find = Numerics.«find» := by
  delta Numerics.«find»; exact Nopt.Sealed.«find».2
nopt_link 0 : Eq Numerics.o_GAIN (Numerics.«GAIN» )
nopt_link 0 : Eq Numerics.o_CORE (Numerics.«CORE» )
nopt_link 0 : Eq Numerics.o_SWEEPS (Numerics.«SWEEPS» )
nopt_link 0 : Eq Numerics.o_locate (fun x0 : ℕ => fun x1 : ℕ => Numerics.«locate» x0 x1)
nopt_link 0 : Eq Numerics.o_after (fun x0 : ℕ => fun x1 : ℕ => Numerics.«after» x0 x1)
nopt_link 0 : Eq Numerics.o_linked (fun x0 : ℕ => fun x1 : ℕ => Numerics.«linked» x0 x1)
nopt_link 0 : Eq Numerics.o_nearLinks (fun x0 : ℕ => Numerics.«nearLinks» x0)
nopt_link 0 : Eq Numerics.o_farLinks (fun x0 : ℕ => Numerics.«farLinks» x0)
theorem Nopt.Link.Numerics.o_begins : Numerics.o_begins = Numerics.«begins» := by
  delta Numerics.«begins»; /-> ⊢ _root_.Numerics.o_begins = ↑Sealed.begins -/ exact Nopt.Sealed.«begins».2
nopt_link 0 : Eq Numerics.o_ageAt (fun x0 : ℕ => fun x1 : ℕ => Numerics.«ageAt» x0 x1)
theorem Nopt.Link.Numerics.o_halves : Numerics.o_halves = Numerics.«halves» := by
  delta Numerics.«halves»; /-> ⊢ _root_.Numerics.o_halves = ↑Sealed.halves -/ exact Nopt.Sealed.«halves».2
nopt_link 0 : Eq Numerics.o_link (fun x0 : ℕ => fun x1 : ℕ => Numerics.«link» x0 x1)
nopt_link 0 : Eq Numerics.o_notes (fun x0 : ℕ => Numerics.«notes» x0)
theorem Nopt.Link.Numerics.o_lineAges : Numerics.o_lineAges = Numerics.«lineAges» := by
  delta Numerics.«lineAges»; /-> ⊢ _root_.Numerics.o_lineAges = ↑Sealed.lineAges -/ exact Nopt.Sealed.«lineAges».2

-- Left out here: 202 repetitive declarations (o_loosest, o_bisect, o_moveAt, …, Q_nice).
namespace Base
open Function Finset
noncomputable section
variable {x y : St} {f : St → ℝ}

/-- Splitting one coordinate into any number of values. The mean may be rounded down. -/
theorem Nice.split_sum (hf : Nice f) (hx : Cube x) (i : Fin 10) {κ : Type} (s : Finset κ) (w z : κ → ℝ)
    (hw : ∀ k ∈ s, 0 ≤ w k) (h1 : ∑ k ∈ s, w k = 1) (hz : ∀ k ∈ s, 0 ≤ z k ∧ z k ≤ 1)
    (hm : ∑ k ∈ s, w k * z k ≤ x i) : f x ≤ ∑ k ∈ s, w k * f (update x i (z k)) := …  -- left out, as it's much like another proof

-- Left out here: 25 repetitive declarations (split, jensen_aux, jensen, …, le_value).
end
noncomputable section

/-- What a success of arm `i` today is worth, compared with a failure. -/
def DD (i : Fin 10) (x : St) : ℝ := 1 + G i (age 1 x) - B i (age 1 x)
/-- `G j` as a function of tomorrow's state: `G j x = CC j (age 1 x)`. -/
def CC (j : Fin 10) (y : St) : ℝ := qq j - value + qq j * G j y + be j * B j y
/-- The mean of `r ^ K`, where a good arm `j` has `K ≥ 0` more good days. -/
def runMean (j : Fin 10) (r : ℝ) : ℝ := be j / (1 - qq j * r)

variable {x y : St}

theorem G_eq_CC (hx : Cube x) (j : Fin 10) : G j x = CC j (age 1 x) := G_eq hx j
@[simp] theorem CC_update (j : Fin 10) (x : St) (t : ℝ) : CC j (update x j t) = CC j x := by simp [CC]

theorem CC_hasSum (hx : Cube x) (j : Fin 10) :
    HasSum (fun n => qq j ^ n * be j * B j (age n x)) (CC j x - (qq j - value) / be j) := by
  rw [← hasSum_nat_add_iff' 1]
  --> ⊢ HasSum (fun n => qq j ^ (n + 1) * be j * B j (age (n + 1) x)) (CC j x - (qq j - value) / be j - ∑ i ∈ range 1, qq j ^ i * be j * B j (age i x))
  have e : CC j x - (qq j - value) / be j - be j * B j x = qq j * (G j x - (qq j - value) / be j) := by
    have := be_pos j
    --> this : 0 < be j
    rw [CC, qq_eq]; field_simp; /-> ⊢ be j * (1 - be j - value + (1 - be j) * G j x + be j * B j x) - (1 - be j - value) - be j ^ 2 * B j x = (1 - be j) * (be j * G j x - (1 - be j - value)) -/ ring
  simpa [e, pow_succ', mul_assoc] using (G_hasSum hx j).mul_left (qq j)

theorem runMean_hasSum (j : Fin 10) {r : ℝ} (hr : 0 ≤ r ∧ r ≤ 1) (c : ℝ) :
    HasSum (fun n => qq j ^ n * be j * (r ^ n * c)) (runMean j r * c) := by
  have := (hasSum_geometric_of_lt_one (mul_nonneg (qq_pos j).le hr.1)
    (mul_lt_one_of_nonneg_of_lt_one_left (qq_pos j).le (qq_lt_one j) hr.2)).mul_right (be j * c)
  --> this : HasSum (fun i => (qq j * r) ^ i * (be j * c)) ((1 - qq j * r)⁻¹ * (be j * c))
  rw [runMean, div_eq_inv_mul, mul_assoc]
  --> ⊢ HasSum (fun n => qq j ^ n * be j * (r ^ n * c)) ((1 - qq j * r)⁻¹ * (be j * c))
  exact this.congr_fun fun n => by ring

theorem runMean_mem (j : Fin 10) {r : ℝ} (hr : 0 ≤ r ∧ r ≤ 1) : 0 ≤ runMean j r ∧ runMean j r ≤ 1 := by
  have : be j ≤ 1 - qq j * r := by nlinarith [qq_eq j, qq_pos j]
  exact ⟨div_nonneg (be_pos j).le ((be_pos j).le.trans this), div_le_one_of_le₀ this ((be_pos j).le.trans this)⟩

theorem run_const (i : Fin 10) : (qq i - value) / be i = (1 - value) / be i - 1 := by
  have := be_pos i
  --> this : 0 < be i
  rw [qq_eq]; field_simp; /-> ⊢ 1 - be i - value = 1 - value - be i -/ ring

theorem one_sub_value_pos : 0 < 1 - value := by linarith [value_le]

theorem le_DD (hx : Cube x) (i : Fin 10) : (1 - value) / be i ≤ DD i x := by
  have h := hx.age 1
  --> h : Cube (age 1 x)
  unfold DD
  --> ⊢ (1 - value) / be i ≤ 1 + G i (age 1 x) - B i (age 1 x)
  linarith [G_ge h i, (B_nice i).anti (h.age 1) h (age_le h 1), run_const i]

theorem sum_lip0_le {e : ℝ} (he : 0 ≤ e) (h : ∀ k, y k - x k ≤ e) : ∑ i, lip0 i * max (y i - x i) 0 ≤ 17 * e := by
  refine (sum_le_sum fun i _ => mul_le_mul_of_nonneg_left (max_le (h i) he)
    (div_pos (pii_pos i) (sub_pos.2 (lam_lt_one i))).le).trans ?_
  --> ⊢ ∑ i, pii i / (1 - lam i) * e ≤ 17 * e
  norm_num [Fin.sum_univ_succ, pii, lam]
  --> ⊢ 600 / 289 * e + (2 * e + (1000 / 529 * e + (300 / 169 * e + (1400 / 841 * e + (25 / 16 * e + (72 / 49 * e + (500 / 361 * e + (2200 / 1681 * e + 150 / 121 * e)))))))) ≤ 17 * e
  linarith

theorem V_le_add (hx : Cube x) (hy : Cube y) {e : ℝ} (he : 0 ≤ e) (h : ∀ k, y k - x k ≤ e) : V x ≤ V y + 17 * e := by
  linarith [V_lip hx hy, sum_lip0_le he h]

/-- A set of states that play cannot leave, on which `|∂V/∂x i| ≤ L i`. -/
structure Region (R : St → Prop) (L : St) : Prop where
  cube : ∀ {x}, R x → Cube x
  next : ∀ {x}, R x → ∀ i n, R (update (age n (age 1 x)) i (lam i))
  nonneg : ∀ i, 0 ≤ L i
  slope : ∀ {x}, R x → ∀ i, pii i * DD i x ≤ L i

theorem lam_le_max (i : Fin 10) : lam i ≤ 0.915 := by unfold lam; /-> ⊢ (183 - 3 * ↑↑i) / 200 ≤ 0.915 -/ linarith [val_nonneg i]

theorem le_of_forall_pow {a b c : ℝ} (h : ∀ n : ℕ, a ≤ b + 17 * 0.915 ^ n * c) : a ≤ b := by
  have t0 := tendsto_pow_atTop_nhds_zero_of_lt_one (r := (0.915 : ℝ)) (by norm_num) (by norm_num)
  --> t0 : Filter.Tendsto (fun n => 0.915 ^ n) Filter.atTop (nhds 0)
  simpa using ge_of_tendsto' (((t0.const_mul 17).mul_const c).const_add b) h

variable {R : St → Prop} {L : St}

/-- The arms are picked at distinct times `τ k`, and each pick may start a run, which discounts the rest by `s`. -/
theorem Region.order (hR : Region R L) {s F : ℝ} (hs : 0 < s) (hx : Cube x) (hy : R y) (hxy : ∀ k, x k ≤ y k)
    (hp : ∀ k, x k = y k ∨ 1 - pr x k * (1 - 0.915 * runMean k 0.915) ≤ s)
    (hF : ∀ τ : Fin 10 → ℕ, Injective τ → ∑ k, L k * (y k - x k) * (s * lam k) ^ τ k ≤ F) : V x ≤ V y + F := by
  refine le_of_forall_pow (c := 1) fun N => ?_
  --> N : ℕ  ⊢ V x ≤ V y + F + 17 * 0.915 ^ N * 1
  have he : ∀ k, y k - x k ≤ 1 := fun k => by linarith [(hx k).1, (hR.cube hy k).2]
  generalize (1 : ℝ) = e at he ⊢
  --> e : ℝ;  he : ∀ (k : Fin 10), y k - x k ≤ e  ⊢ V x ≤ V y + F + 17 * 0.915 ^ N * e
  induction N generalizing x y F e with
  | zero =>
    --> ⊢ V x ≤ V y + F + 17 * 0.915 ^ 0 * e
    have : 0 ≤ F := le_trans (sum_nonneg fun k _ => mul_nonneg (mul_nonneg (hR.nonneg k) (sub_nonneg.2 (hxy k)))
      (pow_pos (mul_pos hs (lam_pos k)) _).le) (hF _ Fin.val_injective)
    linarith [V_le_add hx (hR.cube hy) (by linarith [hxy 0, he 0]) he]
  | succ N ih =>
    --> ih : ∀ {x y : St} {F : ℝ}, Cube x → R y → (∀ (k : Fin 10), x k ≤ y k) → (∀ (k : Fin 10), x k = y k ∨ 1 - pr x k * (1 - 0.915 * runMean k 0.915) ≤ s) → (∀ (τ : Fin 10 → ℕ), Injective τ → ∑ k, L k * (y k - x k) * (s * lam k) ^ τ k ≤ F) → ∀ (e : ℝ), (∀ (k : Fin 10), y k - x k ≤ e) → V x ≤ V y + F + 17 * 0.915 ^ N * e
    --> ⊢ V x ≤ V y + F + 17 * 0.915 ^ (N + 1) * e
    rw [V_eq hx]
    --> ⊢ Q (opt x) x ≤ V y + F + 17 * 0.915 ^ (N + 1) * e
    generalize opt x = i
    --> i : Fin 10  ⊢ Q i x ≤ V y + F + 17 * 0.915 ^ (N + 1) * e
    have hr : (0 : ℝ) ≤ 0.915 ∧ (0.915 : ℝ) ≤ 1 := by norm_num
    have hg k : 0 ≤ 1 - 0.915 * runMean k 0.915 := by linarith [runMean_mem k hr]
    have h0 k n : 0 ≤ L k * (y k - x k) * (s * lam k) ^ n :=
      mul_nonneg (mul_nonneg (hR.nonneg k) (sub_nonneg.2 (hxy k))) (pow_pos (mul_pos hs (lam_pos k)) _).le
    obtain ⟨F', s', h1, h2, h3⟩ : ∃ F' s', 1 - pr x i * (1 - 0.915 * runMean i 0.915) ≤ s' ∧
        L i * (y i - x i) + s' * F' = F ∧ ∀ τ : Fin 10 → ℕ, Injective τ →
        ∑ k ∈ univ.erase i, L k * (y k - x k) * (s * lam k) ^ τ k * lam k ≤ F' := by
      rcases hp i with h | h
      --> h : x i = y i
      · refine ⟨F, 1, by linarith [mul_nonneg (pr_nonneg hx i) (hg i)], by simp [h], fun τ hτ => ?_⟩
        --> τ : Fin 10 → ℕ;  hτ : Injective τ
        --> ⊢ ∑ k ∈ univ.erase i, L k * (y k - x k) * (s * lam k) ^ τ k * lam k ≤ F
        exact (sum_le_sum fun k _ => mul_le_of_le_one_right (h0 k _) (lam_mem k).2).trans
          ((sum_le_univ_sum_of_nonneg fun k => h0 k _).trans (hF τ hτ))
      --> h : 1 - pr x i * (1 - 0.915 * runMean i 0.915) ≤ s
      · refine ⟨(F - L i * (y i - x i)) / s, s, h, by field_simp; ring, fun τ hτ => ?_⟩
        --> τ : Fin 10 → ℕ;  hτ : Injective τ
        --> ⊢ ∑ k ∈ univ.erase i, L k * (y k - x k) * (s * lam k) ^ τ k * lam k ≤ (F - L i * (y i - x i)) / s
        have := hF (fun k => if k = i then 0 else τ k + 1) fun a b => by grind
        --> this : (∑ k, L k * (y k - x k) * (s * lam k) ^ if k = i then 0 else τ k + 1) ≤ F
        rw [← add_sum_erase _ _ (mem_univ i), if_pos rfl, pow_zero, mul_one] at this
        --> this : (L i * (y i - x i) + ∑ x_1 ∈ univ.erase i, L x_1 * (y x_1 - x x_1) * (s * lam x_1) ^ if x_1 = i then 0 else τ x_1 + 1) ≤ F
        rw [le_div_iff₀ hs, le_sub_iff_add_le', sum_mul]
        --> ⊢ L i * (y i - x i) + ∑ i ∈ univ.erase i, L i * (y i - x i) * (s * lam i) ^ τ i * lam i * s ≤ F
        refine le_of_eq_of_le (congrArg _ (sum_congr rfl fun k hk => ?_)) this
        --> k : Fin 10;  hk : k ∈ univ.erase i
        --> ⊢ L k * (y k - x k) * (s * lam k) ^ τ k * lam k * s = L k * (y k - x k) * (s * lam k) ^ if k = i then 0 else τ k + 1
        rw [if_neg (ne_of_mem_erase hk)]; /-> ⊢ L k * (y k - x k) * (s * lam k) ^ τ k * lam k * s = L k * (y k - x k) * (s * lam k) ^ (τ k + 1) -/ ring
    have hF' : 0 ≤ F' := le_trans (sum_nonneg fun k _ => mul_nonneg (h0 k _) (lam_pos k).le) (h3 _ Fin.val_injective)
    have hB n : B i (age n (age 1 x)) - B i (age n (age 1 y)) ≤ 0.915 ^ n * F' + 17 * 0.915 ^ N * (0.915 * e) := by
      rw [sub_le_iff_le_add', ← add_assoc]
      --> ⊢ B i (age n (age 1 x)) ≤ B i (age n (age 1 y)) + 0.915 ^ n * F' + 17 * 0.915 ^ N * (0.915 * e)
      have hd k : update (age n (age 1 y)) i (lam i) k - update (age n (age 1 x)) i (lam i) k =
          if k ≠ i then lam k ^ n * (lam k * (y k - x k)) else 0 := by
        rcases eq_or_ne k i with rfl | h <;> simp [age, mul_sub, *]
      have hd0 k := mul_nonneg (lam_pos k).le (sub_nonneg.2 (hxy k))
      --> hd0 : ∀ (k : Fin 10), 0 ≤ lam k * (y k - x k)
      refine ih (((hx.age 1).age n).update i (lam_mem i)) (hR.next hy i n) (fun k => ?_) (fun k => ?_)
        (fun τ hτ => ?_) _ fun k => ?_
      --> k : Fin 10  ⊢ update (age n (age 1 x)) i (lam i) k ≤ update (age n (age 1 y)) i (lam i) k
      · rw [← sub_nonneg, hd]
        --> ⊢ 0 ≤ if k ≠ i then lam k ^ n * (lam k * (y k - x k)) else 0
        exact ite_nonneg (mul_nonneg (lam_pow_mem k n).1 (hd0 k)) le_rfl
      --> k : Fin 10
      --> ⊢ update (age n (age 1 x)) i (lam i) k = update (age n (age 1 y)) i (lam i) k ∨ 1 - pr (update (age n (age 1 x)) i (lam i)) k * (1 - 0.915 * runMean k 0.915) ≤ s
      · rcases eq_or_ne k i with rfl | h
        --> h1 : 1 - pr x k * (1 - 0.915 * runMean k 0.915) ≤ s';  h2 : L k * (y k - x k) + s' * F' = F
        --> h3 : ∀ (τ : Fin 10 → ℕ), Injective τ → ∑ k ∈ univ.erase k, L k * (y k - x k) * (s * lam k) ^ τ k * lam k ≤ F'
        --> hd : ∀ (k_1 : Fin 10), update (age n (age 1 y)) k (lam k) k_1 - update (age n (age 1 x)) k (lam k) k_1 = if k_1 ≠ k then lam k_1 ^ n * (lam k_1 * (y k_1 - x k_1)) else 0
        --> ⊢ update (age n (age 1 x)) k (lam k) k = update (age n (age 1 y)) k (lam k) k ∨ 1 - pr (update (age n (age 1 x)) k (lam k)) k * (1 - 0.915 * runMean k 0.915) ≤ s
        · simp
        --> h : k ≠ i
        refine (hp k).imp (fun e => by simp [h, age, e]) (le_trans ?_)
        --> ⊢ … ≤ 1 - pr x k * (1 - 0.915 * runMean k 0.915)
        have := hg k
        --> this : 0 ≤ 1 - 0.915 * runMean k 0.915
        have := pii_pos k
        --> this : 0 < pii k
        simp only [pr, update_of_ne h, age_age]
        --> ⊢ 1 - pii k * (1 - age (1 + n) x k) * (1 - 0.915 * runMean k 0.915) ≤ 1 - pii k * (1 - x k) * (1 - 0.915 * runMean k 0.915)
        gcongr
        --> ⊢ age (1 + n) x k ≤ x k
        exact age_le hx _ k
      --> τ : Fin 10 → ℕ;  hτ : Injective τ
      --> ⊢ ∑ k, L k * (update (age n (age 1 y)) i (lam i) k - update (age n (age 1 x)) i (lam i) k) * (s * lam k) ^ τ k ≤ 0.915 ^ n * F'
      · refine le_trans ?_ (mul_le_mul_of_nonneg_left (h3 τ hτ) (by positivity))
        --> ⊢ … ≤ 0.915 ^ n * ∑ k ∈ univ.erase i, L k * (y k - x k) * (s * lam k) ^ τ k * lam k
        simp only [hd, mul_ite, ite_mul, mul_zero, zero_mul, ← sum_filter, filter_ne', mul_sum]
        --> ⊢ ∑ x_1 ∈ univ.erase i, L x_1 * (lam x_1 ^ n * (lam x_1 * (y x_1 - x x_1))) * (s * lam x_1) ^ τ x_1 ≤ ∑ i ∈ univ.erase i, 0.915 ^ n * (L i * (y i - x i) * (s * lam i) ^ τ i * lam i)
        refine sum_le_sum fun k _ => ?_
        --> k : Fin 10;  x✝ : k ∈ univ.erase i
        --> ⊢ L k * (lam k ^ n * (lam k * (y k - x k))) * (s * lam k) ^ τ k ≤ 0.915 ^ n * (L k * (y k - x k) * (s * lam k) ^ τ k * lam k)
        linarith [mul_le_mul_of_nonneg_right (pow_le_pow_left₀ (lam_pos k).le (lam_le_max k) n)
          (mul_nonneg (h0 k (τ k)) (lam_pos k).le)]
      --> k : Fin 10  ⊢ update (age n (age 1 y)) i (lam i) k - update (age n (age 1 x)) i (lam i) k ≤ 0.915 * e
      · refine le_trans ?_ (mul_le_mul (lam_le_max k) (he k) (sub_nonneg.2 (hxy k)) hr.1)
        --> ⊢ update (age n (age 1 y)) i (lam i) k - update (age n (age 1 x)) i (lam i) k ≤ lam k * (y k - x k)
        rw [hd]; split_ifs
        --> h✝ : k ≠ i  ⊢ lam k ^ n * (lam k * (y k - x k)) ≤ lam k * (y k - x k)
        exacts [mul_le_of_le_one_left (hd0 k) (lam_pow_mem k n).2, hd0 k]
    have hG := hasSum_le (fun n => by
        --> n : ℕ
        --> ⊢ qq i ^ n * be i * B i (age (n + 1) (age 1 x)) - qq i ^ n * be i * B i (age (n + 1) (age 1 y)) ≤ qq i ^ n * be i * (0.915 ^ n * (0.915 * F')) + qq i ^ n * be i * (17 * 0.915 ^ N * (0.915 * e))
        have := mul_le_mul_of_nonneg_left (hB (n + 1)) (mul_pos (pow_pos (qq_pos i) n) (be_pos i)).le
        --> this : qq i ^ n * be i * (B i (age (n + 1) (age 1 x)) - B i (age (n + 1) (age 1 y))) ≤ qq i ^ n * be i * (0.915 ^ (n + 1) * F' + 17 * 0.915 ^ N * (0.915 * e))
        rw [pow_succ] at this; /-> this : … ≤ qq i ^ n * be i * (0.915 ^ n * 0.915 * F' + 17 * 0.915 ^ N * (0.915 * e)) -/ linarith)
      ((G_hasSum (hx.age 1) i).sub (G_hasSum ((hR.cube hy).age 1) i))
      ((runMean_hasSum i hr (0.915 * F')).add (hasSum_qq i (17 * 0.915 ^ N * (0.915 * e))))
    --> hG : G i (age 1 x) - (qq i - value) / be i - (G i (age 1 y) - (qq i - value) / be i) ≤ runMean i 0.915 * (0.915 * F') + 17 * 0.915 ^ N * (0.915 * e)
    have a1 := mul_le_mul_of_nonneg_left hG (pr_nonneg hx i)
    --> a1 : pr x i * (G i (age 1 x) - (qq i - value) / be i - (G i (age 1 y) - (qq i - value) / be i)) ≤ pr x i * (runMean i 0.915 * (0.915 * F') + 17 * 0.915 ^ N * (0.915 * e))
    have a2 := mul_le_mul_of_nonneg_left (hB 0) (sub_pos.2 (pr_lt_one hx i)).le
    --> a2 : (1 - pr x i) * (B i (age 0 (age 1 x)) - B i (age 0 (age 1 y))) ≤ (1 - pr x i) * (0.915 ^ 0 * F' + 17 * 0.915 ^ N * (0.915 * e))
    have a3 := mul_le_mul_of_nonneg_left (hR.slope hy i) (sub_nonneg.2 (hxy i))
    --> a3 : (y i - x i) * (pii i * DD i y) ≤ (y i - x i) * L i
    have a4 := mul_le_mul_of_nonneg_left h1 hF'
    --> a4 : F' * (1 - pr x i * (1 - 0.915 * runMean i 0.915)) ≤ F' * s'
    have a5 := Q_le_V (hR.cube hy) i
    --> a5 : Q i y ≤ V y
    simp only [Q, DD, pr, age_zero, pow_succ, pow_zero] at a1 a2 a3 a4 a5 ⊢
    --> a1 : pii i * (1 - x i) * … ≤ pii i * (1 - x i) * …
    --> a3 : (y i - x i) * (pii i * (1 + G i (age 1 y) - B i (age 1 y))) ≤ (y i - x i) * L i
    --> a4 : F' * (1 - pii i * (1 - x i) * (1 - 0.915 * runMean i 0.915)) ≤ F' * s'
    --> a5 : pii i * (1 - y i) - value + pii i * (1 - y i) * G i (age 1 y) + (1 - pii i * (1 - y i)) * B i (age 1 y) ≤ V y
    --> a2 : (1 - pii i * (1 - x i)) * (B i (age 1 x) - B i (age 1 y)) ≤ (1 - pii i * (1 - x i)) * (1 * F' + 17 * 0.915 ^ N * (0.915 * e))
    --> ⊢ pii i * (1 - x i) - value + pii i * (1 - x i) * G i (age 1 x) + (1 - pii i * (1 - x i)) * B i (age 1 x) ≤ V y + F + 17 * (0.915 ^ N * 0.915) * e
    linear_combination a1 + a2 + a3 + a4 + a5 + h2

theorem Region.lip (hR : Region R L) (hx : Cube x) (hy : R y) : V x ≤ V y + ∑ k, L k * max (y k - x k) 0 := by
  have hm : Cube fun k => min (x k) (y k) := fun k => ⟨le_min (hx k).1 (hR.cube hy k).1, min_le_of_left_le (hx k).2⟩
  refine (V_nice.anti hm hx fun k => min_le_left _ _).trans (hR.order one_pos hm hy (fun k => min_le_right _ _)
    (fun k => .inr ?_) fun τ _ => sum_le_sum fun k _ => ?_)
  --> k : Fin 10  ⊢ 1 - pr (fun k => min (x k) (y k)) k * (1 - 0.915 * runMean k 0.915) ≤ 1
  · nlinarith [pr_nonneg hm k, runMean_mem k (r := 0.915) (by norm_num)]
  --> τ : Fin 10 → ℕ;  x✝¹ : Injective τ;  k : Fin 10;  x✝ : k ∈ univ
  --> ⊢ L k * (y k - min (x k) (y k)) * (1 * lam k) ^ τ k ≤ L k * max (y k - x k) 0
  · rw [← max_sub_sub_left, sub_self, one_mul]
    --> ⊢ L k * max (y k - x k) 0 * lam k ^ τ k ≤ L k * max (y k - x k) 0
    exact mul_le_of_le_one_right (mul_nonneg (hR.nonneg k) (le_max_right _ _)) (lam_pow_mem k _).2

/-- Arm `k` has age at least `t k + 1`, and the ages up to `T` are distinct. -/
def Sparse (T : ℕ) (x : St) : Prop :=
  ∃ t : Fin 10 → ℕ, (∀ k, 0 ≤ x k ∧ x k ≤ lam k ^ (t k + 1)) ∧ ∀ k l, t k = t l → t k < T → k = l

variable {T : ℕ}

theorem Sparse.cube : Sparse T x → Cube x := fun ⟨_, h, _⟩ k => ⟨(h k).1, (h k).2.trans (lam_pow_mem k _).2⟩

theorem Sparse.next (h : Sparse T x) (i : Fin 10) (n : ℕ) : Sparse T (update (age n (age 1 x)) i (lam i)) := by
  have hc := h.cube.age 1
  --> hc : Cube (age 1 x)
  obtain ⟨t, h, ht⟩ := h
  --> t : Fin 10 → ℕ;  h : ∀ (k : Fin 10), 0 ≤ x k ∧ x k ≤ lam k ^ (t k + 1)
  --> ht : ∀ (k l : Fin 10), t k = t l → t k < T → k = l
  refine ⟨fun k => if k = i then 0 else t k + 1, fun k => ⟨((hc.age n).update i (lam_mem i) k).1, ?_⟩,
    fun k l => by have := ht k l; /-> k l : Fin 10;  this : t k = t l → t k < T → k = l  ⊢ (fun k => if k = i then 0 else t k + 1) k = (fun k => if k = i then 0 else t k + 1) l → (fun k => if k = i then 0 else t k + 1) k < T → k = l -/ grind⟩
  --> k : Fin 10
  --> ⊢ update (age n (age 1 x)) i (lam i) k ≤ lam k ^ ((fun k => if k = i then 0 else t k + 1) k + 1)
  rcases eq_or_ne k i with rfl | hk
  --> ⊢ update (age n (age 1 x)) k (lam k) k ≤ lam k ^ ((fun k_1 => if k_1 = k then 0 else t k_1 + 1) k + 1)
  · simp
  --> hk : k ≠ i
  simp only [update_of_ne hk, if_neg hk]
  --> ⊢ age n (age 1 x) k ≤ lam k ^ (t k + 1 + 1)
  refine (age_le hc n k).trans ?_
  --> ⊢ age 1 x k ≤ lam k ^ (t k + 1 + 1)
  rw [age, pow_one, pow_succ']
  --> ⊢ lam k * x k ≤ lam k * lam k ^ (t k + 1)
  exact mul_le_mul_of_nonneg_left (h k).2 (lam_pos k).le

theorem sparse_zero (h : ∀ k, 0 ≤ x k ∧ x k ≤ lam k) : Sparse 0 x := ⟨0, by simpa, by simp⟩

theorem sparse_one {j : Fin 10} (h : ∀ k, k ≠ j → 0 ≤ x k ∧ x k ≤ lam k ^ 2) : Sparse 1 (update x j (lam j)) :=
  ⟨fun k => if k = j then 0 else 1, fun k => by rcases eq_or_ne k j with rfl | hk <;> simp [(lam_pos _).le, *], by grind⟩

def slot (T : ℕ) (l : List ℕ) (t : ℕ) : ℕ := cond (Nat.ble T t) 0 (l.getD t 0)

theorem sum_slot_le (l : List ℕ) (s : Finset (Fin 10)) {t : Fin 10 → ℕ} (h : ∀ k l, t k = t l → t k < T → k = l) :
    ∑ k ∈ s, slot T l (min (t k) T) ≤ ∑ n ∈ range T, l.getD n 0 := by
  refine le_of_eq_of_le ?_ (sum_le_sum_of_subset (s := (s.filter (t · < T)).image t) (by grind))
  --> ⊢ ∑ k ∈ s, slot T l (min (t k) T) = ∑ x ∈ image t ({x ∈ s | t x < T}), l.getD x 0
  rw [sum_image fun k hk l _ e => h k l e (mem_filter.1 hk).2, sum_filter]
  --> ⊢ ∑ k ∈ s, slot T l (min (t k) T) = ∑ a ∈ s, if t a < T then l.getD (t a) 0 else 0
  refine sum_congr rfl fun k _ => ?_
  --> k : Fin 10;  x✝ : k ∈ s  ⊢ slot T l (min (t k) T) = if t k < T then l.getD (t k) 0 else 0
  simp only [slot, Bool.cond_eq_ite, Nat.ble_eq]
  --> ⊢ (if T ≤ min (t k) T then 0 else l.getD (min (t k) T) 0) = if t k < T then l.getD (t k) 0 else 0
  grind

/-- Dual prices of arms, ages and pick times, for a run of given length. -/
structure Prices where
  s : ℕ
  arm : List ℕ
  age : List ℕ
  time : List ℕ

def Prices.total (c : Prices) (T : ℕ) (i : Fin 10) : ℕ :=
  ∑ k ∈ univ.erase i, c.arm.getD k 0 + ∑ n ∈ range T, c.age.getD n 0 + ∑ n ∈ range 8, c.time.getD n 0

def Prices.ok (c : Prices) (T K e k : ℕ) : Bool :=
  (List.range (T + 1)).all fun t => (List.range 9).all fun n => Nat.ble
    (((e * (200 ^ (K + 1) - if K < 16 then (183 - 3 * k) ^ (K + 1) else 0)).mul
      ((183 - 3 * k).pow (t + 2))).mul ((c.s * (183 - 3 * k)).pow n))
    ((((c.arm.getD k 0).add (slot T c.age t)).add (slot 8 c.time n)).mul
      (((200 ^ (K + 1)).mul (Nat.pow 200 (t + 2))).mul (Nat.pow 2000000 n)))

def SlopeCert (T : ℕ) (e : Fin 10 → ℕ) (c : ℕ → Prices) : Prop := ∀ k : Fin 10,
  let b : ℚ := (k.val + 7) / 100; let p : ℚ := (k.val + 3) / (3 * k.val + 17)
  10000 ≤ e k ∧ e k ≤ 50000 ∧ (∀ K < 17, 0 < (c K).s ∧ (c K).s ≤ 10000 ∧ (c K).ok T K (e k) k ∧
    1 - p * (1 - ((183 - 3 * k.val) / 200) ^ (K + 3)) * (1 - 0.915 * (b / (1 - (1 - b) * 0.915))) ≤ (c K).s / 10000) ∧
  p * (10000 / b + ∑ K ∈ range 16, (1 - b) ^ K * b * (c K).total T k + (1 - b) ^ 16 * (c 16).total T k) ≤ e k

variable {e : Fin 10 → ℕ} {c : ℕ → Prices}

theorem SlopeCert.run (h : SlopeCert T e c) {a : ℝ} (ha : 0 ≤ a) (hR : Region (Sparse T) fun k => a * e k)
    (hx : Sparse T x) (i : Fin 10) {K : ℕ} (hK : K < 17) :
    B i (if K < 16 then age (K + 1) (age 1 x) else 0) ≤ B i (age 1 x) + a * (c K).total T i := by
  have hc := hx.cube.age 1
  --> hc : Cube (age 1 x)
  have hy := hx.next i 0
  --> hy : Sparse T (update (age 0 (age 1 x)) i (lam i))
  rw [age_zero] at hy
  --> hy : Sparse T (update (age 1 x) i (lam i))
  obtain ⟨t, ht, hinj⟩ := hx
  --> t : Fin 10 → ℕ;  ht : ∀ (k : Fin 10), 0 ≤ x k ∧ x k ≤ lam k ^ (t k + 1)
  --> hinj : ∀ (k l : Fin 10), t k = t l → t k < T → k = l
  obtain ⟨s0, s1, -⟩ := (h 0).2.2.1 K hK
  --> s0 : 0 < (c K).s;  s1 : (c K).s ≤ 10000
  let r (k : Fin 10) : ℝ := if K < 16 then lam k ^ (K + 1) else 0
  have r0 k : 0 ≤ r k := ite_nonneg (lam_pow_mem k _).1 le_rfl
  have r2 k : r k ≤ lam k ^ (K + 1) := by simp only [r]; split_ifs; /-> h✝ : K < 16  ⊢ lam k ^ (K + 1) ≤ lam k ^ (K + 1) -/ exacts [le_rfl, (lam_pow_mem k _).1]
  have r1 k := (r2 k).trans (lam_pow_mem k _).2
  --> r1 : ∀ (k : Fin 10), r k ≤ 1
  have hz k : age 1 x k ≤ lam k ^ (t k + 2) := by
    rw [age, pow_one, pow_succ']; /-> ⊢ lam k * x k ≤ lam k * lam k ^ (t k + 1) -/ exact mul_le_mul_of_nonneg_left (ht k).2 (lam_pos k).le
  have hpow k {m n : ℕ} (h : m ≤ n) := pow_le_pow_of_le_one (lam_mem k).1 (lam_mem k).2 h
  --> hpow : ∀ (k : Fin 10) {m n : ℕ}, m ≤ n → lam k ^ n ≤ lam k ^ m
  rw [show (if K < 16 then age (K + 1) (age 1 x) else 0) = fun k => r k * age 1 x k by
    ext; simp only [r]; /-> ⊢ (if K < 16 then age (K + 1) (age 1 x) else 0) x✝ = (if K < 16 then lam x✝ ^ (K + 1) else 0) * age 1 x x✝ -/ split_ifs <;> simp [age]]
  --> ⊢ (B i fun k => r k * age 1 x k) ≤ B i (age 1 x) + a * ↑((c K).total T i)
  refine hR.order (s := (c K).s / 10000) (by positivity)
    (Cube.update (fun k => ⟨mul_nonneg (r0 k) (hc k).1, mul_le_one₀ (r1 k) (hc k).1 (hc k).2⟩) i (lam_mem i)) hy
    (update_le_update_iff.2 ⟨le_rfl, fun k _ => mul_le_of_le_one_left (hc k).1 (r1 k)⟩) (fun k => ?_) fun τ hτ => ?_
  --> k : Fin 10
  --> ⊢ update (fun k => r k * age 1 x k) i (lam i) k = update (age 1 x) i (lam i) k ∨ 1 - pr (update (fun k => r k * age 1 x k) i (lam i)) k * (1 - 0.915 * runMean k 0.915) ≤ ↑(c K).s / 10000
  · rcases eq_or_ne k i with rfl | hk
    --> hy : Sparse T (update (age 1 x) k (lam k))
    --> ⊢ update (fun k => r k * age 1 x k) k (lam k) k = update (age 1 x) k (lam k) k ∨ 1 - pr (update (fun k => r k * age 1 x k) k (lam k)) k * (1 - 0.915 * runMean k 0.915) ≤ ↑(c K).s / 10000
    · simp
    --> hk : k ≠ i
    have := (Rat.cast_le (K := ℝ)).2 ((h k).2.2.1 K hK).2.2.2
    --> this : ↑(1 - (↑↑k + 3) / (3 * ↑↑k + 17) * (1 - ((183 - 3 * ↑↑k) / 200) ^ (K + 3)) * (1 - 0.915 * ((↑↑k + 7) / 100 / (1 - (1 - (↑↑k + 7) / 100) * 0.915)))) ≤ ↑(↑(c K).s / 10000)
    push_cast at this
    --> this : 1 - … ≤ ↑(c K).s / 10000
    rw [← pii, ← be, ← lam, ← qq_eq, ← runMean] at this
    --> this : 1 - pii k * (1 - lam k ^ (K + 3)) * (1 - 0.915 * runMean k 0.915) ≤ ↑(c K).s / 10000
    refine .inr (le_trans ?_ this)
    --> ⊢ … ≤ 1 - pii k * (1 - lam k ^ (K + 3)) * (1 - 0.915 * runMean k 0.915)
    have := pii_pos k
    --> this : 0 < pii k
    have : 0 ≤ 1 - 0.915 * runMean k 0.915 := by linarith [runMean_mem k (r := 0.915) (by norm_num)]
    rw [pr, update_of_ne hk, pow_add _ (K + 1) 2]
    --> ⊢ 1 - pii k * (1 - r k * age 1 x k) * (1 - 0.915 * runMean k 0.915) ≤ 1 - pii k * (1 - lam k ^ (K + 1) * lam k ^ 2) * (1 - 0.915 * runMean k 0.915)
    gcongr
    --> ⊢ 0 ≤ age 1 x k
    exacts [(hc k).1, (lam_pow_mem k _).1, r2 k, (hz k).trans (hpow k (by omega))]
  --> τ : Fin 10 → ℕ;  hτ : Injective τ
  --> ⊢ ∑ k, a * ↑(e k) * (update (age 1 x) i (lam i) k - update (fun k => r k * age 1 x k) i (lam i) k) * (↑(c K).s / 10000 * lam k) ^ τ k ≤ a * ↑((c K).total T i)
  have := (Nat.cast_le (α := ℝ)).2 (add_le_add (add_le_add (le_refl (∑ k ∈ univ.erase i, (c K).arm.getD k 0))
    (sum_slot_le (c K).age (univ.erase i) hinj)) (sum_slot_le (T := 8) (c K).time (univ.erase i) fun k l e _ => hτ e))
  --> this : ↑(∑ k ∈ univ.erase i, (c K).arm.getD (↑k) 0 + ∑ k ∈ univ.erase i, slot T (c K).age (min (t k) T) + ∑ k ∈ univ.erase i, slot 8 (c K).time (min (τ k) 8)) ≤ ↑(∑ k ∈ univ.erase i, (c K).arm.getD (↑k) 0 + ∑ n ∈ range T, (c K).age.getD n 0 + ∑ n ∈ range 8, (c K).time.getD n 0)
  refine le_trans ?_ (mul_le_mul_of_nonneg_left this ha)
  --> ⊢ … ≤ a * ↑(∑ k ∈ univ.erase i, (c K).arm.getD (↑k) 0 + ∑ k ∈ univ.erase i, slot T (c K).age (min (t k) T) + ∑ k ∈ univ.erase i, slot 8 (c K).time (min (τ k) 8))
  rw [← sum_add_distrib, ← sum_add_distrib, Nat.cast_sum, mul_sum, ← sum_erase (a := i) _ (by simp)]
  --> ⊢ ∑ x_1 ∈ univ.erase i, a * ↑(e x_1) * (update (age 1 x) i (lam i) x_1 - update (fun k => r k * age 1 x k) i (lam i) x_1) * (↑(c K).s / 10000 * lam x_1) ^ τ x_1 ≤ ∑ i ∈ univ.erase i, a * ↑((c K).arm.getD (↑i) 0 + slot T (c K).age (min (t i) T) + slot 8 (c K).time (min (τ i) 8))
  refine sum_le_sum fun k hk => ?_
  --> k : Fin 10;  hk : k ∈ univ.erase i
  --> ⊢ a * ↑(e k) * (update (age 1 x) i (lam i) k - update (fun k => r k * age 1 x k) i (lam i) k) * (↑(c K).s / 10000 * lam k) ^ τ k ≤ a * ↑((c K).arm.getD (↑k) 0 + slot T (c K).age (min (t k) T) + slot 8 (c K).time (min (τ k) 8))
  have hok := (Nat.cast_le (α := ℝ)).2 <| Nat.le_of_ble_eq_true <| List.all_eq_true.1
    (List.all_eq_true.1 ((h k).2.2.1 K hK).2.2.1 (min (t k) T) (by simp)) (min (τ k) 8) (by simp)
  --> hok : ↑(((e k * (200 ^ (K + 1) - if K < 16 then (183 - 3 * ↑k) ^ (K + 1) else 0)).mul ((183 - 3 * ↑k).pow (min (t k) T + 2))).mul (((c K).s * (183 - 3 * ↑k)).pow (min (τ k) 8))) ≤ ↑(((((c K).arm.getD (↑k) 0).add (slot T (c K).age (min (t k) T))).add (slot 8 (c K).time (min (τ k) 8))).mul (((200 ^ (K + 1)).mul (Nat.pow 200 (min (t k) T + 2))).mul (Nat.pow 2000000 (min (τ k) 8))))
  have el : ((183 - 3 * k.val : ℕ) : ℝ) = 200 * lam k := by rw [Nat.cast_sub (by omega), lam]; push_cast; /-> ⊢ 183 - 3 * ↑↑k = 200 * ((183 - 3 * ↑↑k) / 200) -/ ring
  have er : ((200 ^ (K + 1) - if K < 16 then (183 - 3 * k.val) ^ (K + 1) else 0 : ℕ) : ℝ) = 200 ^ (K + 1) * (1 - r k) := by
    simp only [r]; split_ifs
    --> h✝ : K < 16  ⊢ ↑(200 ^ (K + 1) - (183 - 3 * ↑k) ^ (K + 1)) = 200 ^ (K + 1) * (1 - lam k ^ (K + 1))
    · rw [Nat.cast_sub (Nat.pow_le_pow_left (by omega) _), Nat.cast_pow, Nat.cast_pow, el]; push_cast; /-> ⊢ 200 ^ (K + 1) - (200 * lam k) ^ (K + 1) = 200 ^ (K + 1) * (1 - lam k ^ (K + 1)) -/ ring
    --> h✝ : ¬K < 16  ⊢ ↑(200 ^ (K + 1) - 0) = 200 ^ (K + 1) * (1 - 0)
    · simp
  simp only [Nat.mul_eq, Nat.add_eq, Nat.pow_eq, Nat.cast_mul, er, Nat.cast_pow, el, Nat.cast_ofNat] at hok
  --> hok : ↑(e k) * (200 ^ (K + 1) * (1 - r k)) * (200 * lam k) ^ (min (t k) T + 2) * (↑(c K).s * (200 * lam k)) ^ min (τ k) 8 ≤ ↑((c K).arm.getD (↑k) 0 + slot T (c K).age (min (t k) T) + slot 8 (c K).time (min (τ k) 8)) * (200 ^ (K + 1) * 200 ^ (min (t k) T + 2) * 2000000 ^ min (τ k) 8)
  rw [show (c K).s * (200 * lam k) = 2000000 * ((c K).s / 10000 * lam k) by ring, mul_pow] at hok
  --> hok : … * (200 ^ (min (t k) T + 2) * lam k ^ (min (t k) T + 2)) * (2000000 * (↑(c K).s / 10000 * lam k)) ^ min (τ k) 8 ≤ …
  have hs : (c K).s / 10000 * lam k ≤ 1 :=
    mul_le_one₀ (div_le_one_of_le₀ (by exact_mod_cast s1) (by norm_num)) (lam_mem k).1 (lam_mem k).2
  have := lam_pos k
  --> this : 0 < lam k
  have := sub_nonneg.2 (r1 k)
  --> this : 0 ≤ 1 - r k
  simp only [update_of_ne (ne_of_mem_erase hk)]
  --> ⊢ a * ↑(e k) * (age 1 x k - r k * age 1 x k) * (↑(c K).s / 10000 * lam k) ^ τ k ≤ …
  calc _ = a * (e k * (1 - r k) * age 1 x k * ((c K).s / 10000 * lam k) ^ τ k) := by ring
    _ ≤ a * (e k * (1 - r k) * lam k ^ (min (t k) T + 2) * ((c K).s / 10000 * lam k) ^ min (τ k) 8) := by
      gcongr _ * (_ * ?_ * ?_)
      --> ⊢ age 1 x k ≤ lam k ^ (min (t k) T + 2)
      exacts [(hz k).trans (hpow k (by omega)), pow_le_pow_of_le_one (by positivity) hs (min_le_left _ _)]
    _ ≤ _ := mul_le_mul_of_nonneg_left (le_of_mul_le_mul_right (le_of_eq_of_le (by rw [mul_pow (2000000 : ℝ)]; ring) hok)
      (by positivity)) ha

theorem SlopeCert.step (h : SlopeCert T e c) {a : ℝ} (ha : 0 ≤ a) (hR : Region (Sparse T) fun k => a * e k)
    (hx : Sparse T x) (i : Fin 10) : pii i * DD i x ≤ a * e i - (10000 * a - (1 - value)) * (pii i / be i) := by
  have hc := hx.cube.age 1
  --> hc : Cube (age 1 x)
  have h0 := (Rat.cast_le (K := ℝ)).2 (h i).2.2.2
  --> h0 : ↑((↑↑i + 3) / (3 * ↑↑i + 17) * (10000 / ((↑↑i + 7) / 100) + ∑ K ∈ range 16, (1 - (↑↑i + 7) / 100) ^ K * ((↑↑i + 7) / 100) * ↑((c K).total T i) + (1 - (↑↑i + 7) / 100) ^ 16 * ↑((c 16).total T i))) ≤ ↑↑(e i)
  push_cast at h0
  --> h0 : (↑↑i + 3) / (3 * ↑↑i + 17) * (10000 / ((↑↑i + 7) / 100) + ∑ x ∈ range 16, (1 - (↑↑i + 7) / 100) ^ x * ((↑↑i + 7) / 100) * ↑((c x).total T i) + …) ≤ ↑(e i)
  rw [← pii, ← be, ← qq_eq] at h0
  --> h0 : pii i * (10000 / be i + ∑ x ∈ range 16, qq i ^ x * be i * ↑((c x).total T i) + qq i ^ 16 * ↑((c 16).total T i)) ≤ ↑(e i)
  have h1 := h.run ha hR hx i (K := 16) (by omega)
  --> h1 : B i (if 16 < 16 then age (16 + 1) (age 1 x) else 0) ≤ B i (age 1 x) + a * ↑((c 16).total T i)
  rw [if_neg (by omega)] at h1
  --> h1 : B i 0 ≤ B i (age 1 x) + a * ↑((c 16).total T i)
  have h2 (n : ℕ) (hn : n ≤ 16) : ∑ K ∈ range n, qq i ^ K * be i * B i (age (K + 1) (age 1 x)) ≤
      (1 - qq i ^ n) * B i (age 1 x) + a * ∑ K ∈ range n, qq i ^ K * be i * (c K).total T i := by
    induction n with
    --> hn : 0 ≤ 16  ⊢ ∑ K ∈ range 0, … ≤ (1 - qq i ^ 0) * B i (age 1 x) + a * ∑ K ∈ range 0, …
    | zero => simp
    | succ n ih =>
      --> ih : n ≤ 16 → ∑ K ∈ range n, qq i ^ K * be i * B i (age (K + 1) (age 1 x)) ≤ (1 - qq i ^ n) * B i (age 1 x) + a * ∑ K ∈ range n, qq i ^ K * be i * ↑((c K).total T i)
      --> hn : n + 1 ≤ 16
      --> ⊢ ∑ K ∈ range (n + 1), … ≤ (1 - qq i ^ (n + 1)) * B i (age 1 x) + a * ∑ K ∈ range (n + 1), …
      have h1 := h.run ha hR hx i (K := n) (by omega)
      --> h1 : B i (if n < 16 then age (n + 1) (age 1 x) else 0) ≤ B i (age 1 x) + a * ↑((c n).total T i)
      rw [if_pos (by omega)] at h1
      --> h1 : B i (age (n + 1) (age 1 x)) ≤ B i (age 1 x) + a * ↑((c n).total T i)
      rw [sum_range_succ, sum_range_succ]
      --> ⊢ ∑ x_1 ∈ range n, qq i ^ x_1 * be i * B i (age (x_1 + 1) (age 1 x)) + qq i ^ n * be i * B i (age (n + 1) (age 1 x)) ≤ … + a * (∑ x ∈ range n, qq i ^ x * be i * ↑((c x).total T i) + qq i ^ n * be i * ↑((c n).total T i))
      linear_combination ih (by omega) + mul_le_mul_of_nonneg_left h1 (mul_pos (pow_pos (qq_pos i) n) (be_pos i)).le +
        qq i ^ n * B i (age 1 x) * qq_eq i
  have := pii_pos i
  --> this : 0 < pii i
  have := qq_pos i
  --> this : 0 < qq i
  rw [DD, G_unroll hc i 16]
  --> ⊢ pii i * (1 + ((1 - qq i ^ 16) * ((qq i - value) / be i) + ∑ k ∈ range 16, qq i ^ k * be i * B i (age (k + 1) (age 1 x)) + qq i ^ 16 * G i (age 16 (age 1 x))) - B i (age 1 x)) ≤ …
  linear_combination a * h0 + pii i * (h2 16 le_rfl + qq i ^ 16 * (G_le (hc.age 16) i + h1) + run_const i)

theorem SlopeCert.region (h : SlopeCert T e c) : Region (Sparse T) fun k => (1 - value) * (e k / 10000) := by
  have u0 := one_sub_value_pos
  --> u0 : 0 < 1 - value
  have e0 k : (10000 : ℝ) ≤ e k := by exact_mod_cast (h k).1
  have e1 k : (e k : ℝ) ≤ 50000 := by exact_mod_cast (h k).2.1
  have ep k : 0 < (e k : ℝ) / 10000 := by linarith [e0 k]
  have hb i : 1 ≤ pii i / be i ∧ (be i)⁻¹ ≤ 15 := by fin_cases i <;> norm_num [pii, be]
  refine ⟨Sparse.cube, Sparse.next, fun k => by positivity, fun {x} hx i => (div_le_iff₀ (ep i)).1 ?_⟩
  --> x : St;  hx : Sparse T x;  i : Fin 10  ⊢ pii i * DD i x / (↑(e i) / 10000) ≤ 1 - value
  refine le_of_contract (P := fun a : St × Fin 10 => Sparse T a.1) (F := fun a => pii a.2 * DD a.2 a.1 / (e a.2 / 10000))
    (C := 32) (r := 0.8) (by norm_num) (by norm_num) (by norm_num) ?_ ?_ (x, i) hx <;>
    simp only [Prod.forall, div_le_iff₀ (ep _)]
  --> ⊢ ∀ (a : St) (b : Fin 10), Sparse T a → pii b * DD b a ≤ (1 - value + 32) * (↑(e b) / 10000)
  · intro x i hx
    --> hx✝ : Sparse T x✝  ⊢ pii i * DD i x ≤ (1 - value + 32) * (↑(e i) / 10000)
    have hc := hx.cube.age 1
    --> hc : Cube (age 1 x)
    have h1 : -17 ≤ B i (age 1 x) := V_ge (hc.update i (lam_mem i))
    have h2 : B i 0 ≤ 0 := V_nonpos (cube_zero.update i (lam_mem i))
    have h3 : (1 - value) / be i ≤ 15 := by rw [div_eq_mul_inv]; /-> ⊢ (1 - value) * (be i)⁻¹ ≤ 15 -/ nlinarith [hb i, le_value]
    have : DD i x ≤ 32 := by unfold DD; /-> ⊢ 1 + G i (age 1 x) - B i (age 1 x) ≤ 32 -/ linarith [G_le hc i, run_const i]
    nlinarith [pii_pos i, pii_lt_one i, e0 i]
  --> ⊢ ∀ (e_1 : ℝ), 0 ≤ e_1 → (∀ (a : St) (b : Fin 10), Sparse T a → pii b * DD b a ≤ (1 - value + e_1) * (↑(e b) / 10000)) → ∀ (a : St) (b : Fin 10), Sparse T a → pii b * DD b a ≤ (1 - value + 0.8 * e_1) * (↑(e b) / 10000)
  · intro d hd ih x i hx
    --> hx✝ : Sparse T x✝;  d : ℝ;  hd : 0 ≤ d
    --> ih : ∀ (a : St) (b : Fin 10), Sparse T a → pii b * DD b a ≤ (1 - value + d) * (↑(e b) / 10000)
    --> ⊢ pii i * DD i x ≤ (1 - value + 0.8 * d) * (↑(e i) / 10000)
    have := h.step (a := (1 - value + d) / 10000) (by positivity)
      ⟨Sparse.cube, Sparse.next, fun k => by positivity, fun hx i => by linarith [ih _ i hx]⟩ hx i
    --> this : pii i * DD i x ≤ (1 - value + d) / 10000 * ↑(e i) - (10000 * ((1 - value + d) / 10000) - (1 - value)) * (pii i / be i)
    nlinarith [hb i, e1 i]

end
end Base

end

section -- Base.Anchor


/-! Guess and verify. `P m` says that every guessed entry bounds the bias up to `m`. The anchors do so by assumption. -/
namespace Base

variable {x : St} {P : ℝ → Prop} {M δ : ℝ}

theorem B_mem (hx : Cube x) (j : Fin 10) : -17 ≤ B j x ∧ B j x ≤ 0 :=
  ⟨V_ge (hx.update j (lam_mem j)), V_nonpos (hx.update j (lam_mem j))⟩

theorem B_le_G (hx : Cube x) (j : Fin 10) : B j x ≤ G j x := by
  have : 0 ≤ (qq j - value) / be j := div_nonneg (by unfold qq; linarith [val_le j, value_le]) (be_pos j).le
  linarith [G_ge hx j, (B_nice j).anti (hx.age 1) hx (age_le hx 1)]

theorem G_mem (hx : Cube x) (j : Fin 10) : -17 ≤ G j x ∧ G j x ≤ 10 := by
  have : (qq j - value) / be j ≤ 10 := by rw [div_le_iff₀ (be_pos j), qq, be]; /-> ⊢ (93 - ↑↑j) / 100 - value ≤ 10 * ((↑↑j + 7) / 100) -/ linarith [val_nonneg j, le_value]
  constructor <;> linarith [G_le hx j, B_mem cube_zero j, B_le_G hx j, B_mem hx j]

theorem CC_mem (hx : Cube x) (j : Fin 10) : -18 ≤ CC j x ∧ CC j x ≤ 11 := by
  unfold CC
  --> ⊢ -18 ≤ qq j - value + qq j * G j x + be j * B j x ∧ qq j - value + qq j * G j x + be j * B j x ≤ 11
  constructor <;> nlinarith [G_mem hx j, B_mem hx j, qq_pos j, be_pos j, qq_eq j, le_value, value_le]

theorem descent {m : ℝ} (hδ : 0 < δ) (top : ∀ m' ≥ M, P m') (step : ∀ m' ≥ m, P (m' + δ) → P m') : P m := by
  obtain ⟨n, hn⟩ := Archimedean.arch (M - m) hδ
  --> n : ℕ;  hn : M - m ≤ n • δ
  induction n generalizing m with
  --> hn : M - m ≤ 0 • δ
  | zero => exact top m (by simpa using hn)
  --> ih : ∀ {m : ℝ}, (∀ m' ≥ m, P (m' + δ) → P m') → M - m ≤ n • δ → P m;  hn : M - m ≤ (n + 1) • δ
  | succ n ih => exact step m le_rfl (ih (fun m' h => step m' (by linarith)) (by rw [succ_nsmul] at hn; /-> hn : M - m ≤ n • δ + δ  ⊢ M - (m + δ) ≤ n • δ -/ linarith))

/-- Without anchors, the descent never ends. -/
theorem descent_all (hδ : 0 < δ) (top : ∀ m ≥ M, P m) (step : ∀ m, P (m + δ) → P m) (m : ℝ) : P m :=
  descent hδ top fun m' _ => step m'

end Base

end

section -- Fast.Lanes


/-! Words that hold `n` fixed-point upper bounds as digits in base `b`, and recursive tables. Fast/Example.lean shows their use. -/
namespace Fast
open Finset

def pack (b n : ℕ) (a : ℕ → ℕ) : ℕ := ∑ k ∈ range n, b ^ k * a k
def lane (b w k : ℕ) : ℕ := w / b ^ k % b
/-- `w & MASK`, where MASK has `m - 1` in each lane. -/
def mask (b n m w : ℕ) : ℕ := pack b n fun k => w / b ^ k % m

variable {b n m d c k v w s t : ℕ} {x y : ℕ → ℝ}

theorem pack_succ (a : ℕ → ℕ) : pack b (n + 1) a = b * pack b n (fun k => a (k + 1)) + a 0 := by
  simp [pack, sum_range_succ', mul_sum, pow_succ', mul_assoc]

theorem lane_pack {a : ℕ → ℕ} (h : ∀ k < n, a k < b) (hk : k < n) : lane b (pack b n a) k = a k := by
  induction n generalizing a k with
  --> h : ∀ k < 0, a k < b;  hk : k < 0  ⊢ lane b (pack b 0 a) k = a k
  | zero => omega
  | succ n ih =>
    --> ih : ∀ {k : ℕ} {a : ℕ → ℕ}, (∀ k < n, a k < b) → k < n → lane b (pack b n a) k = a k
    --> h : ∀ k < n + 1, a k < b;  hk : k < n + 1  ⊢ lane b (pack b (n + 1) a) k = a k
    have h0 := h 0 n.succ_pos
    --> h0 : a 0 < b
    rcases k with _ | k
    --> hk : 0 < n + 1  ⊢ lane b (pack b (n + 1) a) 0 = a 0
    · simp [lane, pack_succ, Nat.mod_eq_of_lt h0]
    --> hk : k + 1 < n + 1  ⊢ lane b (pack b (n + 1) a) (k + 1) = a (k + 1)
    · rw [lane, pow_succ', ← Nat.div_div_eq_div_mul, pack_succ, Nat.mul_add_div (by omega), Nat.div_eq_of_lt h0]
      --> ⊢ ((pack b n fun k => a (k + 1)) + 0) / b ^ k % b = a (k + 1)
      exact ih (fun k hk => h _ (by omega)) (by omega)

theorem pack_lane (h : w < b ^ n) : pack b n (lane b w) = w := by
  suffices pack b n (lane b w) = w % b ^ n by rw [this, Nat.mod_eq_of_lt h]
  clear h
  induction n with
  --> ⊢ pack b 0 (lane b w) = w % b ^ 0
  | zero => simp [pack, Nat.mod_one]
  --> ih : pack b n (lane b w) = w % b ^ n  ⊢ pack b (n + 1) (lane b w) = w % b ^ (n + 1)
  | succ n ih => rw [Nat.mod_pow_succ, ← ih]; /-> ⊢ pack b (n + 1) (lane b w) = pack b n (lane b w) + b ^ n * (w / b ^ n % b) -/ exact sum_range_succ _ n

/-- Lane `k` of `w` lies between `x k` and `t`. The rules track `t`, which must be below `b` only where lanes are separated. -/
def Above (b n w t : ℕ) (x : ℕ → ℝ) : Prop := ∃ a, w = pack b n a ∧ ∀ k < n, x k ≤ a k ∧ a k ≤ t

namespace Above

theorem of {a : ℕ → ℕ} (h : ∀ k < n, x k ≤ a k ∧ a k ≤ t) : Above b n (pack b n a) t x := ⟨a, rfl, h⟩

theorem ofLanes (hw : w < b ^ n) (h : ∀ k < n, x k ≤ lane b w k ∧ lane b w k ≤ t) : Above b n w t x := ⟨_, (pack_lane hw).symm, h⟩

theorem const (c : ℕ) : Above b n (pack b n fun _ => c) c fun _ => c := of fun _ _ => ⟨le_rfl, le_rfl⟩

theorem mono (h : Above b n w s x) (hs : s ≤ t) (hx : ∀ k < n, y k ≤ x k) : Above b n w t y :=
  let ⟨a, e, h⟩ := h; ⟨a, e, fun k hk => ⟨(hx k hk).trans (h k hk).1, (h k hk).2.trans hs⟩⟩

theorem add (h : Above b n v s x) (h' : Above b n w t y) : Above b n (v + w) (s + t) fun k => x k + y k := by
  obtain ⟨a, rfl, h⟩ := h
  --> a : ℕ → ℕ;  h : ∀ k < n, x k ≤ ↑(a k) ∧ a k ≤ s
  --> ⊢ Above b n (pack b n a + w) (s + t) fun k => x k + y k
  obtain ⟨a', rfl, h'⟩ := h'
  --> a' : ℕ → ℕ;  h' : ∀ k < n, y k ≤ ↑(a' k) ∧ a' k ≤ t
  --> ⊢ Above b n (pack b n a + pack b n a') (s + t) fun k => x k + y k
  refine ⟨fun k => a k + a' k, by simp [pack, mul_add, sum_add_distrib], fun k hk => ⟨?_, add_le_add (h k hk).2 (h' k hk).2⟩⟩
  --> k : ℕ;  hk : k < n  ⊢ (fun k => x k + y k) k ≤ ↑((fun k => a k + a' k) k)
  exact_mod_cast add_le_add (h k hk).1 (h' k hk).1

theorem mul (c : ℕ) (h : Above b n w t x) : Above b n (c * w) (c * t) fun k => c * x k := by
  obtain ⟨a, rfl, h⟩ := h
  --> a : ℕ → ℕ;  h : ∀ k < n, x k ≤ ↑(a k) ∧ a k ≤ t
  --> ⊢ Above b n (c * pack b n a) (c * t) fun k => ↑c * x k
  refine ⟨fun k => c * a k, by simp [pack, mul_sum, mul_left_comm], fun k hk => ⟨?_, Nat.mul_le_mul_left c (h k hk).2⟩⟩
  --> k : ℕ;  hk : k < n  ⊢ (fun k => ↑c * x k) k ≤ ↑((fun k => c * a k) k)
  exact_mod_cast mul_le_mul_of_nonneg_left (h k hk).1 c.cast_nonneg

theorem sum {w t : ℕ → ℕ} {x : ℕ → ℕ → ℝ} (h : ∀ i < m, Above b n (w i) (t i) (x i)) :
    Above b n (∑ i ∈ range m, w i) (∑ i ∈ range m, t i) fun k => ∑ i ∈ range m, x i k := by
  induction m with
  --> h : ∀ i < 0, Above b n (w i) (t i) (x i)
  --> ⊢ Above b n (∑ i ∈ range 0, w i) (∑ i ∈ range 0, t i) fun k => ∑ i ∈ range 0, x i k
  | zero => simpa [pack] using const (b := b) (n := n) 0
  --> ih : (∀ i < m, Above b n (w i) (t i) (x i)) → Above b n (∑ i ∈ range m, w i) (∑ i ∈ range m, t i) fun k => ∑ i ∈ range m, x i k
  --> h : ∀ i < m + 1, Above b n (w i) (t i) (x i)
  --> ⊢ Above b n (∑ i ∈ range (m + 1), w i) (∑ i ∈ range (m + 1), t i) fun k => ∑ i ∈ range (m + 1), x i k
  | succ m ih => simpa only [sum_range_succ] using (ih fun i hi => h i (by omega)).add (h m (by omega))

theorem get (h : Above b n w t x) (ht : t < b) (hk : k < n) : x k ≤ lane b w k ∧ lane b w k ≤ t := by
  obtain ⟨a, rfl, h⟩ := h
  --> a : ℕ → ℕ;  h : ∀ k < n, x k ≤ ↑(a k) ∧ a k ≤ t
  --> ⊢ x k ≤ ↑(lane b (pack b n a) k) ∧ lane b (pack b n a) k ≤ t
  rw [lane_pack (fun k hk => (h k hk).2.trans_lt ht) hk]
  --> ⊢ x k ≤ ↑(a k) ∧ a k ≤ t
  exact h k hk

/-- Divides each lane by `d`, rounding up. -/
theorem div (h : Above b n w (d * t) x) (hd : 0 < d) (hb : b = d * m) (ht : t < m) :
    Above b n (mask b n m (((pack b n fun _ => d - 1) + w) / d)) t fun k => x k / d := by
  have room : d - 1 + d * t < d * (t + 1) := by rw [mul_add]; /-> ⊢ d - 1 + d * t < d * t + d * 1 -/ omega
  refine of fun k hk => ?_
  --> k : ℕ;  hk : k < n
  --> ⊢ x k / ↑d ≤ ↑(((pack b n fun x => d - 1) + w) / d / b ^ k % m) ∧ ((pack b n fun x => d - 1) + w) / d / b ^ k % m ≤ t
  obtain ⟨low, high⟩ := ((const (d - 1)).add h).get (room.trans_le (hb ▸ Nat.mul_le_mul_left d ht)) hk
  --> low : ↑(d - 1) + x k ≤ ↑(lane b ((pack b n fun x => d - 1) + w) k)
  --> high : lane b ((pack b n fun x => d - 1) + w) k ≤ d - 1 + d * t
  generalize pack b n _ + w = v at *
  --> v : ℕ;  low : ↑(d - 1) + x k ≤ ↑(lane b v k);  high : lane b v k ≤ d - 1 + d * t
  --> ⊢ x k / ↑d ≤ ↑(v / d / b ^ k % m) ∧ v / d / b ^ k % m ≤ t
  rw [Nat.div_right_comm, ← Nat.mod_mul_right_div_self, ← hb, ← lane]
  --> ⊢ x k / ↑d ≤ ↑(lane b v k / d) ∧ lane b v k / d ≤ t
  generalize lane b v k = a at *
  --> a : ℕ;  low : ↑(d - 1) + x k ≤ ↑a;  high : a ≤ d - 1 + d * t  ⊢ x k / ↑d ≤ ↑(a / d) ∧ a / d ≤ t
  refine ⟨?_, Nat.le_of_lt_succ (Nat.div_lt_of_lt_mul (high.trans_lt room))⟩
  --> ⊢ x k / ↑d ≤ ↑(a / d)
  have : (a : ℝ) ≤ (d - 1 : ℕ) + (a / d : ℕ) * d := by have := a.lt_div_mul_add hd; norm_cast; /-> this : a < a / d * d + d  ⊢ a ≤ d - 1 + a / d * d -/ omega
  rw [div_le_iff₀ (by positivity)]
  --> ⊢ x k ≤ ↑(a / d) * ↑d
  linarith

/-- One test bounds all lanes. -/
theorem lt (h : Above b n w t x) (hb : b = d * m) (ht : t < b) (test : mask b n m (w / d) = 0) (hk : k < n) : x k < d := by
  rw [mask, pack, sum_eq_zero_iff] at test
  --> test : ∀ i ∈ range n, b ^ i * (w / d / b ^ i % m) = 0
  have := test k (mem_range.2 hk)
  --> this : b ^ k * (w / d / b ^ k % m) = 0
  rw [Nat.div_right_comm, ← Nat.mod_mul_right_div_self, ← hb, ← lane, mul_eq_zero_iff_left (pow_ne_zero _ (by omega))] at this
  --> this : lane b w k / d = 0
  exact (h.get ht hk).1.trans_lt (mod_cast Nat.lt_of_div_eq_zero (by nlinarith) this)

end Above

/-- What entry `n` of a recursive table sees of it: `lambda k: T(k) if k < n else 0`. -/
def past (T : ℕ → ℕ) (n k : ℕ) : ℕ := if k < n then T k else 0

theorem past_eq {T : ℕ → ℕ} (h : k < n) : past T n k = T k := if_pos h

/-- Two runs agree for as long as their machines do: for instance, until they use different random numbers. -/
theorem run_congr {T T' : ℕ → ℕ} {f f' : (ℕ → ℕ) → ℕ → ℕ} (h : ∀ n, T n = f (past T n) n) (h' : ∀ n, T' n = f' (past T' n) n)
    (same : ∀ n < m, ∀ P, f P n = f' P n) : ∀ n < m, T n = T' n := by
  intro n
  --> n : ℕ  ⊢ n < m → T n = T' n
  induction n using Nat.strong_induction_on with | _ n ih =>
  --> ih : ∀ m_1 < n, m_1 < m → T m_1 = T' m_1
  intro hn
  --> hn : n < m
  rw [h, h', same n hn]
  --> ⊢ f' (past T n) n = f' (past T' n) n
  exact congrArg (f' · n) (funext fun k => ite_congr rfl (fun hk => ih k hk (hk.trans hn)) fun _ => rfl)

end Fast

end

section -- J2.Engine.Node




/-! Packed nodes, what is assumed of the tables, and the Bellman inequality. -/
open Lean in run_cmd
  for line in ["target lookB lookG picks anchors anchorLo anchorHi anchorValue since older advance armOf odds steep rate level accurate",
    "prob gap distance alone calm rise bounty summit atLeast atMost getG getB withG withB backup getT getDays getMask claim two wants bit NONE learn search",
    "byte sinceAt tomorrow trial prune pruned auditRate penalty spot bet other audit finish play lead peek retained levy step parent action label kind start phase stack used nextCoin extend stronger survey outcome stayed played",
    "position view wealth span rootSpan spare raffle home entry duties ones meets copies launches turn sound routine booked lastLink payoff chain batches opening rows reserve batch errand chores"] do
    for n in line.splitOn do modifyEnv (addAlias · (.str `Engine n) (.str `Numerics ("mc_" ++ n)))

namespace Engine
open Base Finset Function
noncomputable section

variable {lo hi lo' hi' i j k a p t : ℕ} {m z : ℝ} {x y : St}

def X (lo hi : ℕ) : St := fun i => level i (since lo hi i)
/-- The state after `k` days on arm `j`. -/
abbrev Xon (lo hi j k : ℕ) : St := X (advance lo 0 j k) (advance hi 5 j k)
def Z (m : ℝ) (j : ℕ) (x : St) (a : ℕ) : ℝ :=
  2 ^ 24 * ((if a < 10 then Q (Fin.ofNat 10 a) x else G (Fin.ofNat 10 j) x) - m)
def ZB (m : ℝ) (x : St) : ℝ := 2 ^ 24 * (V x - m)
/-- The values at a row, given its words 4 and 5. -/
def Zat (m : ℝ) (lo hi : ℕ) : ℕ → ℝ := Z m (lead lo) (X lo hi)

def Node (j lo hi : ℕ) : Prop := j < 10 ∧ since lo hi j = 0 ∧ lo < 2 ^ 40 ∧ hi < 2 ^ 40

/-- The picks outside the mask are worth at most `t`. -/
def Rest (m : ℝ) (j lo hi mask t : ℕ) : Prop := ∀ a < 10, bit mask a = 1 ∨ Z m j (X lo hi) a ≤ t

theorem bit_eq (mask a : ℕ) : bit mask a = mask / 2 ^ min a 15 % 2 := by
  rw [bit, two, show 32768 = 2 ^ (min a 15 + (15 - a)) from congrArg (2 ^ ·) (by omega : 15 = _), pow_add,
    Nat.mul_div_mul_right _ _ (by simp)]

theorem rest_all : Rest m j lo hi 1023 t := fun a ha => .inl (by revert a; /-> ⊢ ∀ a < 10, Numerics.mc_bit 1023 a = 1 -/ decide)

structure Bounds (m : ℝ) (j lo hi ups : ℕ) : Prop where
  good : Z m j (X lo hi) 10 ≤ getG ups
  bad : ZB m (X lo hi) ≤ getB ups
  rest : ∀ t, Rest m j lo hi (picks (ups % 2 ^ 17) t j lo hi % 1024) t

/-- What the deterministic tables give if the bound is false, with `m` the worst error of any anchor. -/
structure Tables (m : ℝ) : Prop where
  checked : accurate = 1
  gain : target ≤ 2 ^ 24 * value
  top : ∀ {j lo hi}, Node j lo hi → Bounds m j lo hi NONE
  lookB : ∀ {j lo hi}, Node j lo hi → Bounds m j lo hi (lookB j lo hi)
  lookG : ∀ {tables j lo hi}, j < 10 → Z m j (X lo hi) 10 ≤ lookG tables j lo hi
  anchor : ∃ c < anchors, anchorValue c ≤ Z m (lead (anchorLo c)) (X (anchorLo c) (anchorHi c)) 10

theorem older_lt (t i j k : ℕ) : older t i j k < 256 := by grind [older]

theorem advance_bytes (w i j k : ℕ) : advance w i j k < 2 ^ 40 ∧ advance w i j k % 256 = older (w % 256) i j k ∧
    advance w i j k / 256 % 256 = older (w / 256 % 256) (i + 1) j k ∧
    advance w i j k / 65536 % 256 = older (w / 65536 % 256) (i + 2) j k ∧
    advance w i j k / 16777216 % 256 = older (w / 16777216 % 256) (i + 3) j k ∧
    advance w i j k / 4294967296 % 256 = older (w / 4294967296 % 256) (i + 4) j k := by
  have := older_lt (w % 256) i j k
  --> this : Numerics.mc_older (w % 256) i j k < 256
  have h n d := older_lt (w / n % 256) (i + d) j k
  --> h : ∀ (n d : ℕ), Numerics.mc_older (w / n % 256) (i + d) j k < 256
  have := h 256 1; have := h 65536 2; have := h 16777216 3; have := h 4294967296 4
  --> this✝² : Numerics.mc_older (w / 256 % 256) (i + 1) j k < 256
  --> this✝¹ : Numerics.mc_older (w / 65536 % 256) (i + 2) j k < 256
  --> this✝ : Numerics.mc_older (w / 16777216 % 256) (i + 3) j k < 256
  --> this : Numerics.mc_older (w / 4294967296 % 256) (i + 4) j k < 256
  unfold advance; and_intros <;> omega

@[simp] theorem advance_advance (w i j k l : ℕ) : advance (advance w i j k) i j l = advance w i j (k + l) := by
  have e t i : older (older t i j k) i j l = older t i j (k + l) := by unfold older; /-> ⊢ (if i = j then 0 else min ((if i = j then 0 else min (t + k) 255) + l) 255) = if i = j then 0 else min (t + (k + l)) 255 -/ split_ifs <;> omega
  rw [advance]; simp only [advance_bytes, e]; /-> ⊢ Numerics.mc_older (w % 256) i j (k + l) + 256 * Numerics.mc_older (w / 256 % 256) (i + 1) j (k + l) + 65536 * Numerics.mc_older (w / 65536 % 256) (i + 2) j (k + l) + 16777216 * Numerics.mc_older (w / 16777216 % 256) (i + 3) j (k + l) + 4294967296 * Numerics.mc_older (w / 4294967296 % 256) (i + 4) j (k + l) = Numerics.mc_advance w i j (k + l) -/ rw [advance]

theorem since_advance (h : i < 10) : since (advance lo 0 j k) (advance hi 5 j k) i = older (since lo hi i) i j k := by
  interval_cases i <;> simp [since, advance_bytes]

theorem sinceAt_eq (h : j < 10) : sinceAt lo hi j = since lo hi j := by interval_cases j <;> simp [sinceAt, since, byte]

open Fast in
theorem all_older (w : ℕ) : w % 2 ^ 40 + mask 256 5 2 ((2 ^ 40 - 1 - (mask 256 5 128 (w / 2) + mask 256 5 2 w)) / 128) =
    pack 256 5 fun k => min (lane 256 w k + 1) 255 := by
  have add f g : pack 256 5 f + pack 256 5 g = pack 256 5 fun k => f k + g k := by simp only [pack, mul_add, sum_add_distrib]
  have same {f g : ℕ → ℕ} (h : ∀ k < 5, f k = g k) : pack 256 5 f = pack 256 5 g := sum_congr rfl fun k hk => by rw [h k (mem_range.1 hk)]
  rw [Nat.sub_eq_of_eq_add (a := 2 ^ 40 - 1) (c := pack 256 5 fun k => 255 - (lane 256 w k + 1) / 2),
    show w % 2 ^ 40 = pack 256 5 (lane 256 w) by simp [pack, lane, sum_range_succ]; omega, mask, add]
  --> ⊢ (pack 256 5 fun k => lane 256 w k + (pack 256 5 fun k => 255 - (lane 256 w k + 1) / 2) / 128 / 256 ^ k % 2) = …
  · refine same fun k hk => ?_
    --> k : ℕ;  hk : k < 5  ⊢ … = min (lane 256 w k + 1) 255
    rw [Nat.div_right_comm, ← Nat.mod_mul_right_div_self, ← lane, lane_pack (by omega) hk, lane]; /-> ⊢ w / 256 ^ k % 256 + (255 - (w / 256 ^ k % 256 + 1) / 2) / 128 = min (w / 256 ^ k % 256 + 1) 255 -/ omega
  --> ⊢ 2 ^ 40 - 1 = (pack 256 5 fun k => 255 - (lane 256 w k + 1) / 2) + (mask 256 5 128 (w / 2) + mask 256 5 2 w)
  · rw [mask, mask, add, add, same (g := fun _ => 255) fun k _ => by rw [lane, Nat.div_right_comm w]; omega]; /-> ⊢ 2 ^ 40 - 1 = pack 256 5 fun x => 255 -/ rfl

theorem tomorrow_eq (h : j < 10) : tomorrow lo hi 0 j = advance lo 0 j 1 ∧ tomorrow lo hi 5 j = advance hi 5 j 1 := by
  have e w : Numerics.and101010101 w = Fast.mask 256 5 2 w ∧ Numerics.and7f7f7f7f7f w = Fast.mask 256 5 128 w := by
    simp [Numerics.and101010101, Numerics.and7f7f7f7f7f, Fast.mask, Fast.pack, sum_range_succ]
  simp only [tomorrow, e, all_older, sinceAt_eq h]
  --> ⊢ (Fast.pack 256 5 fun k => min (Fast.lane 256 (if True then lo else hi) k + 1) 255) - min (Numerics.mc_since lo hi j + 1) 255 * Numerics.mc_byte (16 + 0 / 5 * 16 + j % 16) = Numerics.mc_advance lo 0 j 1 ∧ (Fast.pack 256 5 fun k => min (Fast.lane 256 (if 5 = 0 then lo else hi) k + 1) 255) - min (Numerics.mc_since lo hi j + 1) 255 * Numerics.mc_byte (16 + 5 / 5 * 16 + j % 16) = Numerics.mc_advance hi 5 j 1
  have b : ∀ i ∈ [0, 5], ∀ j < 10, byte (16 + i / 5 * 16 + j % 16) = Fast.pack 256 5 fun k => if i + k = j then 1 else 0 := by decide +kernel
  have a w i : advance w i j 1 = Fast.pack 256 5 fun k => older (Fast.lane 256 w k) (i + k) j 1 := by simp [advance, Fast.pack, Fast.lane, sum_range_succ]
  have s k (hk : k < 5) : since lo hi (0 + k) = Fast.lane 256 lo k ∧ since lo hi (5 + k) = Fast.lane 256 hi k := by interval_cases k <;> exact ⟨rfl, rfl⟩
  constructor <;> refine Nat.sub_eq_of_eq_add ?_ <;> rw [b _ (by simp) j h, a] <;> simp only [Fast.pack, mul_sum, ← sum_add_distrib, older, Nat.reduceEqDiff, if_true, if_false] <;>
    exact sum_congr rfl fun k hk => by split_ifs with c; exacts [by simp only [← c, s k (mem_range.1 hk)]; ring, by simp only [mul_zero, add_zero]]

theorem node_advance (h : j < 10) : Node j (advance lo 0 j k) (advance hi 5 j k) :=
  ⟨h, by simp [since_advance h, older], (advance_bytes ..).1, (advance_bytes ..).1⟩

theorem X_congr (h : lo % 2 ^ 40 = lo' % 2 ^ 40) (h' : hi % 2 ^ 40 = hi' % 2 ^ 40) : X lo hi = X lo' hi' :=
  funext fun i => congrArg (level i) (by unfold since; /-> ⊢ ((if ↑i < 5 then lo else hi) / if ↑i % 5 = 0 then 1 else if ↑i % 5 = 1 then 256 else if ↑i % 5 = 2 then 65536 else if ↑i % 5 = 3 then 16777216 else 4294967296) % 256 = ((if ↑i < 5 then lo' else hi') / if ↑i % 5 = 0 then 1 else if ↑i % 5 = 1 then 256 else if ↑i % 5 = 2 then 65536 else if ↑i % 5 = 3 then 16777216 else 4294967296) % 256 -/ split_ifs <;> omega)

theorem since_lt (lo hi i : ℕ) : since lo hi i < 256 := Nat.mod_lt _ (by simp)
theorem level_eq (i : Fin 10) (t : ℕ) : level i t = if t < 255 then lam i ^ (t + 1) else 0 := rfl
theorem level_anti (i : Fin 10) : Antitone (level i) := fun s t h => by
  --> ⊢ Numerics.mc_level (↑i) t ≤ Numerics.mc_level (↑i) s
  simp only [level_eq]; split_ifs
  --> h✝¹ : t < 255;  h✝ : s < 255  ⊢ lam i ^ (t + 1) ≤ lam i ^ (s + 1)
  exacts [pow_le_pow_of_le_one (lam_mem i).1 (lam_mem i).2 (by omega), by omega, (lam_pow_mem i _).1, le_rfl]

theorem sparse_X (lo hi : ℕ) : Sparse 0 (X lo hi) :=
  sparse_zero fun i => ⟨level_anti i (Nat.le_of_lt_succ (since_lt ..)), (level_anti i (Nat.zero_le _)).trans_eq (pow_one _)⟩
theorem cube_X (lo hi : ℕ) : Cube (X lo hi) := (sparse_X lo hi).cube

theorem Z_le_ZB (hx : Cube x) (h : a < 10) : Z m j x a ≤ ZB m x := by
  rw [Z, if_pos h, ZB]; /-> ⊢ 2 ^ 24 * (Q (Fin.ofNat 10 a) x - m) ≤ 2 ^ 24 * (V x - m) -/ linarith [Q_le_V hx (.ofNat 10 a)]
theorem exists_ZB (hx : Cube x) (m : ℝ) (j : ℕ) : ∃ a < 10, ZB m x = Z m j x a :=
  ⟨opt x, by simp [Z, ZB, V_eq hx]⟩
theorem Z_ten : Z m j x 10 = 2 ^ 24 * (G (.ofNat 10 j) x - m) := rfl

theorem Node.ZB_le (h : Node j lo hi) (m : ℝ) : ZB m (X lo hi) ≤ Z m j (X lo hi) 10 := by
  lift j to Fin 10 using h.1
  --> j : Fin 10;  h : Node (↑j) lo hi  ⊢ ZB m (X lo hi) ≤ Z m (↑j) (X lo hi) 10
  have := B_le_G (cube_X lo hi) j
  --> this : B j (X lo hi) ≤ G j (X lo hi)
  rw [B, update_eq_self_iff.2 (by simp [X, h.2.1, level_eq])] at this
  --> this : V (X lo hi) ≤ G j (X lo hi)
  simpa [ZB, Z_ten]

/-- `z` is at most the value of a pick that leads to `x` and succeeds with chance `p`. -/
def Backs (m : ℝ) (p j : ℕ) (x : St) (z : ℝ) : Prop :=
  p ≤ 2 ^ 28 ∧ 2 ^ 28 * (z + target - ZB m x) ≤ p * (2 ^ 24 + Z m j x 10 - ZB m x)

theorem lead_lt (lo : ℕ) : lead lo < 10 := min_lt_of_left_lt (by simp)
theorem armOf_lt (h : j < 10) : armOf a j < 10 := by grind [armOf]

theorem of_ite_eq_one {P : Prop} {_ : Decidable P} (h : (if P then 1 else 0) = 1) : P := by simpa using h

def Rounds (p : ℕ) (q : ℝ) : Prop := 268435456 * q ≤ p ∧ p ≤ 268435456 * q + 2 ∧ p < 268435456

theorem Tables.rounds (H : Tables m) (lo hi : ℕ) (i : Fin 10) : Rounds (odds (256 * i + since lo hi i)) (pr (X lo hi) i) :=
  of_ite_eq_one ((of_ite_eq_one H.checked i i.2).2.1 _ (since_lt lo hi i))

theorem Tables.exists_chance (H : Tables m) {i : Fin 10} (e : armOf a j = i) (lo hi : ℕ) :
    ∃ q ≥ 0, Rounds (prob a j lo hi) q ∧ Z m j (X lo hi) a = 2 ^ 24 * (q * DD i (X lo hi) + B i (age 1 (X lo hi)) - value - m) := by
  rw [prob, e, Z]
  --> ⊢ ∃ q ≥ 0, Rounds (Numerics.mc_odds (if a < 10 then 256 * a + Numerics.mc_sinceAt lo hi ↑i else 2560 + j)) q ∧ 2 ^ 24 * ((if a < 10 then Q (Fin.ofNat 10 a) (X lo hi) else G (Fin.ofNat 10 j) (X lo hi)) - m) = …
  unfold armOf at e
  --> e : (if a < 10 then a else j) = ↑i
  split_ifs at e ⊢ <;> rw [e, Fin.ofNat_val_eq_self]
  --> h✝ : a < 10;  e : a = ↑i
  --> ⊢ ∃ q ≥ 0, Rounds (Numerics.mc_odds (256 * ↑i + Numerics.mc_sinceAt lo hi ↑i)) q ∧ 2 ^ 24 * (Q i (X lo hi) - m) = …
  · exact ⟨_, pr_nonneg (cube_X lo hi) i, sinceAt_eq i.2 ▸ H.rounds lo hi i, by unfold Q DD; /-> ⊢ 2 ^ 24 * (pr (X lo hi) i - value + pr (X lo hi) i * G i (age 1 (X lo hi)) + (1 - pr (X lo hi) i) * B i (age 1 (X lo hi)) - m) = 2 ^ 24 * (pr (X lo hi) i * (1 + G i (age 1 (X lo hi)) - B i (age 1 (X lo hi))) + B i (age 1 (X lo hi)) - value - m) -/ ring⟩
  --> h✝ : ¬a < 10;  e : j = ↑i
  --> ⊢ ∃ q ≥ 0, Rounds (Numerics.mc_odds (2560 + ↑i)) q ∧ 2 ^ 24 * (G i (X lo hi) - m) = …
  · exact ⟨_, (qq_pos i).le, of_ite_eq_one (of_ite_eq_one H.checked i i.2).1, by rw [G_eq (cube_X lo hi), DD, qq_eq]; /-> ⊢ 2 ^ 24 * (1 - be i - value + (1 - be i) * G i (age 1 (X lo hi)) + be i * B i (age 1 (X lo hi)) - m) = 2 ^ 24 * ((1 - be i) * (1 + G i (age 1 (X lo hi)) - B i (age 1 (X lo hi))) + B i (age 1 (X lo hi)) - value - m) -/ ring⟩

theorem le_Xon (m : ℝ) (lo hi : ℕ) (i : Fin 10) :
    2 ^ 24 * (G i (age 1 (X lo hi)) - m) ≤ Z m i (Xon lo hi i 1) 10 ∧ 2 ^ 24 * (B i (age 1 (X lo hi)) - m) ≤ ZB m (Xon lo hi i 1) := by
  have le {f} (hf : Nice f) := hf.anti (x := Xon lo hi i 1) (cube_X _ _) (((cube_X lo hi).age 1).update i (lam_mem i)) fun k => by
    --> f : St → ℝ;  hf : Nice f;  k : Fin 10  ⊢ Xon lo hi (↑i) 1 k ≤ update (age 1 (X lo hi)) i (lam i) k
    simp only [X, since_advance k.2, older, update_apply, Fin.val_inj, age]
    --> ⊢ Numerics.mc_level (↑k) (if k = i then 0 else min (Numerics.mc_since lo hi ↑k + 1) 255) ≤ if k = i then lam i else lam k ^ 1 * Numerics.mc_level (↑k) (Numerics.mc_since lo hi ↑k)
    split_ifs with e
    --> e : k = i  ⊢ Numerics.mc_level (↑k) 0 ≤ lam i
    · simp [level_eq, e]
    --> e : ¬k = i  ⊢ Numerics.mc_level (↑k) (min (Numerics.mc_since lo hi ↑k + 1) 255) ≤ …
    have := lam_pos k
    --> this : 0 < lam k
    simp only [level_eq]; split_ifs
    --> h✝¹ : min (Numerics.mc_since lo hi ↑k + 1) 255 < 255;  h✝ : Numerics.mc_since lo hi ↑k < 255
    --> ⊢ lam k ^ (min (Numerics.mc_since lo hi ↑k + 1) 255 + 1) ≤ lam k ^ 1 * lam k ^ (Numerics.mc_since lo hi ↑k + 1)
    exacts [le_of_eq (by rw [min_eq_left (by omega)]; ring), by omega, by positivity, by simp]
  --> le : ∀ {f : St → ℝ}, Nice f → f (update (age 1 (X lo hi)) i (lam i)) ≤ f (Xon lo hi (↑i) 1)
  exact ⟨by simpa [Z_ten] using le (G_nice i), by simpa [ZB, B] using le V_nice⟩

theorem DD_nonneg (lo hi : ℕ) (i : Fin 10) : 0 ≤ DD i (X lo hi) := (div_pos one_sub_value_pos (be_pos i)).le.trans (le_DD (cube_X lo hi) i)

theorem Tables.backs (H : Tables m) (hj : j < 10) (a lo hi : ℕ) :
    Backs m (prob a j lo hi) (armOf a j) (Xon lo hi (armOf a j) 1) (Z m j (X lo hi) a) := by
  obtain ⟨i, e⟩ : ∃ i : Fin 10, armOf a j = i := ⟨⟨_, armOf_lt hj⟩, rfl⟩
  obtain ⟨q, q0, ⟨hq, -, hp⟩, hZ⟩ := H.exists_chance e lo hi
  --> q : ℝ;  q0 : q ≥ 0
  --> hZ : Z m j (X lo hi) a = 2 ^ 24 * (q * DD i (X lo hi) + B i (age 1 (X lo hi)) - value - m)
  --> hq : 268435456 * q ≤ ↑(Numerics.mc_prob a j lo hi);  hp : Numerics.mc_prob a j lo hi < 268435456
  obtain ⟨hG, hB⟩ := le_Xon m lo hi i
  --> hG : 2 ^ 24 * (G i (age 1 (X lo hi)) - m) ≤ Z m (↑i) (Xon lo hi (↑i) 1) 10
  --> hB : 2 ^ 24 * (B i (age 1 (X lo hi)) - m) ≤ ZB m (Xon lo hi (↑i) 1)
  have h := (node_advance (lo := lo) (hi := hi) (k := 1) i.2).ZB_le m
  --> h : ZB m (X (Numerics.mc_advance lo 0 (↑i) 1) (Numerics.mc_advance hi 5 (↑i) 1)) ≤ Z m (↑i) (X (Numerics.mc_advance lo 0 (↑i) 1) (Numerics.mc_advance hi 5 (↑i) 1)) 10
  rw [hZ, e, DD]
  --> ⊢ Backs m (Numerics.mc_prob a j lo hi) (↑i) (Xon lo hi (↑i) 1) (2 ^ 24 * (q * (1 + G i (age 1 (X lo hi)) - B i (age 1 (X lo hi))) + B i (age 1 (X lo hi)) - value - m))
  refine ⟨hp.le, le_trans ?_ (mul_le_mul_of_nonneg_right hq (by linarith))⟩
  --> ⊢ 2 ^ 28 * (2 ^ 24 * … + ↑Numerics.mc_target - ZB m (Xon lo hi (↑i) 1)) ≤ 268435456 * q * (2 ^ 24 + Z m (↑i) (Xon lo hi (↑i) 1) 10 - ZB m (Xon lo hi (↑i) 1))
  have : 0 ≤ 1 - q := by rify at hp; /-> hp : ↑(Numerics.mc_prob a j lo hi) < 268435456 -/ linarith
  linear_combination 2 ^ 28 * (H.gain + q * hG + (1 - q) * hB)

end
end Engine

end

section -- J2.Engine.Search


/-! Certified bounds: lookups, backups and lookahead. -/
namespace Engine
open Base Finset

variable {lo hi j k a p t ups mask b : ℕ} {m z : ℝ}

theorem lt_of_bit (h : bit mask a = 1) (hk : mask < 2 ^ k) (h15 : k ≤ 15 := by decide) : a < k := by
  by_contra! ha
  --> ha : k ≤ a  ⊢ False
  rw [bit_eq, Nat.div_eq_of_lt (hk.trans_le (Nat.pow_le_pow_right two_pos (le_min ha h15)))] at h
  --> h : 0 % 2 = 1
  cases h

theorem bit_clear (ha : a ≤ 15) (hb : b ≤ 15) (ne : b ≠ a) : bit (mask - two a * bit mask a) b = bit mask b := by
  simp only [bit_eq, two, min_eq_left ha, min_eq_left hb]
  --> ⊢ (mask - 2 ^ a * (mask / 2 ^ a % 2)) / 2 ^ b % 2 = mask / 2 ^ b % 2
  obtain l | l := ne.lt_or_gt <;> obtain ⟨d, rfl⟩ := Nat.exists_eq_add_of_le l
  --> d : ℕ;  ha : b.succ + d ≤ 15;  ne : b ≠ b.succ + d;  l : b < b.succ + d
  --> ⊢ (mask - 2 ^ (b.succ + d) * (mask / 2 ^ (b.succ + d) % 2)) / 2 ^ b % 2 = mask / 2 ^ b % 2
  · rw [pow_add, pow_succ, mul_assoc, mul_assoc, Nat.sub_mul_div, mul_assoc, Nat.sub_mul_mod]
    --> ⊢ 2 * (2 ^ d * (mask / (2 ^ b * (2 * 2 ^ d)) % 2)) ≤ mask / 2 ^ b
    grw [Nat.mod_le, ← mul_assoc, ← Nat.div_div_eq_div_mul, Nat.mul_div_le]
  --> d : ℕ;  hb : a.succ + d ≤ 15;  ne : a.succ + d ≠ a;  l : a < a.succ + d
  --> ⊢ (mask - 2 ^ a * (mask / 2 ^ a % 2)) / 2 ^ (a.succ + d) % 2 = mask / 2 ^ (a.succ + d) % 2
  · simp only [pow_add, pow_succ, ← Nat.div_div_eq_div_mul, Nat.sub_mul_div]
    --> ⊢ (mask / 2 ^ a - mask / 2 ^ a % 2) / 2 / 2 ^ d % 2 = mask / 2 ^ a / 2 / 2 ^ d % 2
    generalize mask / 2 ^ a = y; congr 2; /-> y : ℕ  ⊢ (y - y % 2) / 2 = y / 2 -/ omega

theorem Backs.le_backup (h : Backs m p j (X lo hi) z) (P : Bounds m j lo hi ups) : z ≤ backup p ups := by
  have : p * (2 ^ 24 + getG ups) + (2 ^ 28 - p) * getB ups ≤ 2 ^ 28 * (backup p ups + target) := by unfold backup; /-> ⊢ … ≤ 2 ^ 28 * ((p * (2 ^ 24 + Numerics.mc_getG ups) + (2 ^ 28 - p) * Numerics.mc_getB ups) / 2 ^ 28 + 1 - Numerics.mc_target + Numerics.mc_target) -/ omega
  have h1 := h.1
  --> h1 : p ≤ 2 ^ 28
  rify [h1] at this; rify at h1
  --> this : ↑p * (2 ^ 24 + ↑(Numerics.mc_getG ups)) + (2 ^ 28 - ↑p) * ↑(Numerics.mc_getB ups) ≤ 2 ^ 28 * (↑(Numerics.mc_backup p ups) + ↑Numerics.mc_target)
  --> h1 : ↑p ≤ 2 ^ 28
  have := sub_nonneg.2 h1
  --> this : 0 ≤ 2 ^ 28 - ↑p
  linarith [h.2, mul_le_mul_of_nonneg_left P.1 p.cast_nonneg, mul_le_mul_of_nonneg_left P.2 this]

theorem le_of_min_le (h : z ≤ a) (h' : z ≤ b) (l : min a b ≤ k) : z ≤ k := le_trans (by simp [*]) (Nat.cast_le.2 l)

theorem Bounds.with_G (P : Bounds m j lo hi ups) (h : Z m j (X lo hi) 10 ≤ b) : Bounds m j lo hi (withG ups b) :=
  ⟨le_of_min_le P.1 h (by unfold getG withG; omega), P.2.trans (Nat.cast_le.2 (by unfold getB withG; /-> ⊢ 8 * (ups / 2 ^ 17 % 2 ^ 23) ≤ 8 * ((2 ^ 40 * min (ups / 2 ^ 40) ((7 + b) / 8) + ups % 2 ^ 40) / 2 ^ 17 % 2 ^ 23) -/ omega)),
    by rw [show withG ups b % 2 ^ 17 = ups % 2 ^ 17 by unfold withG; omega]; /-> ⊢ ∀ (t : ℕ), Rest m j lo hi (Numerics.mc_picks (ups % 2 ^ 17) t j lo hi % 1024) t -/ exact P.3⟩

theorem Bounds.with_B (P : Bounds m j lo hi ups) (h : ZB m (X lo hi) ≤ b) : Bounds m j lo hi (withB ups b) :=
  ⟨P.1.trans (Nat.cast_le.2 (by unfold getG withB; omega)), le_of_min_le P.2 h (by unfold getB withB; /-> ⊢ min (8 * (ups / 2 ^ 17 % 2 ^ 23)) b ≤ 8 * ((2 ^ 40 * (ups / 2 ^ 40) + 2 ^ 17 * min (ups / 2 ^ 17 % 2 ^ 23) ((7 + b) / 8) + ups % 2 ^ 17) / 2 ^ 17 % 2 ^ 23) -/ omega),
    by rw [show withB ups b % 2 ^ 17 = ups % 2 ^ 17 by unfold withB; omega]; exact P.3⟩

theorem le_unless {goal : ℕ} {f : ℕ → ℕ} (h : z ≤ backup p ups) (h' : z ≤ backup p (f ups)) : z ≤ Numerics.mc_unless goal p ups f := by
  rw [Numerics.mc_unless]; /-> ⊢ z ≤ ↑(if Numerics.mc_backup p ups ≤ goal / 2 ^ 37 then Numerics.mc_backup p ups else Numerics.mc_backup p (f ups)) -/ split <;> assumption

namespace Tables
variable (H : Tables m)
include H

theorem learn_ok (N : Node j lo hi) (P : Bounds m j lo hi ups) : Bounds m j lo hi (learn ups k j lo hi) := by
  unfold learn; extract_lets new
  --> new : ℕ
  --> ⊢ Bounds m j lo hi (if k < 2 then new else Numerics.mc_withG new (Numerics.mc_lookG (k / 2) j lo hi))
  have P : Bounds m j lo hi new := iteInduction (fun _ => (H.lookB N).with_G P.1) fun _ => P
  exact iteInduction (fun _ => P) fun _ => P.with_G (H.lookG N.1)

theorem search_ok {fuel goal last : ℕ} (N : Node j lo hi) (P : Bounds m j lo hi ups) (R : Rest m j lo hi mask t) :
    Bounds m j lo hi (search fuel goal last j lo hi p ups mask t) := by
  induction fuel using Nat.strong_induction_on generalizing goal last j lo hi p ups mask t with | _ fuel ih =>
  --> ih : ∀ m_1 < fuel, ∀ {lo hi j p t ups mask goal last : ℕ}, Node j lo hi → Bounds m j lo hi ups → Rest m j lo hi mask t → Bounds m j lo hi (Numerics.mc_search m_1 goal last j lo hi p ups mask t)
  unfold search
  extract_lets new cmd a below q
  --> new cmd a : ℕ;  below : ℕ → ℕ → ℕ → ℕ;  q : ℕ  ⊢ (long)
  replace P : Bounds m j lo hi new := iteInduction (fun e => P.with_B <| by
    --> e : mask = 0  ⊢ ZB m (X lo hi) ≤ ↑t
    obtain ⟨a, ha, e'⟩ := exists_ZB (cube_X lo hi) m j
    --> ha : a < 10;  e' : ZB m (X lo hi) = Z m j (X lo hi) a
    simpa [e, e', bit_eq] using R a ha) fun _ => P
  refine iteInduction (fun _ => P) fun go => ?_
  --> go : ¬(fuel = 0 ∨ 12 < a)  ⊢ (long)
  replace ih := @ih (fuel - 1) (by omega)
  --> ih : ∀ {lo hi j p t ups mask goal last : ℕ}, Node j lo hi → Bounds m j lo hi ups → Rest m j lo hi mask t → Bounds m j lo hi (Numerics.mc_search (fuel - 1) goal last j lo hi p ups mask t)
  --> ⊢ (long)
  have N' := node_advance (lo := lo) (hi := hi) (k := 1) (armOf_lt (a := a) N.1)
  --> N' : Node (Numerics.mc_armOf a j) (Numerics.mc_advance lo 0 (Numerics.mc_armOf a j) 1) (Numerics.mc_advance hi 5 (Numerics.mc_armOf a j) 1)
  --> ⊢ (long)
  have hq : Z m j (X lo hi) a ≤ q := by
    have B := H.backs N.1 a lo hi
    --> B : Backs m (Numerics.mc_prob a j lo hi) (Numerics.mc_armOf a j) (Xon lo hi (Numerics.mc_armOf a j) 1) (Z m j (X lo hi) a)
    have P := iteInduction (c := cmd / 16 % 128 = 1) (fun _ => H.lookB N') fun _ => H.learn_ok (k := cmd / 16 % 128) N' (H.top N')
    simp only [q, below, tomorrow_eq (armOf_lt N.1)]
    exact le_unless (B.le_backup P) (B.le_backup (iteInduction (fun _ => ih N' P rest_all) (by omega)))
  clear_value q below a cmd new
  refine iteInduction (fun _ => ih N P (P.3 _)) fun _ => iteInduction (fun _ => ih N (H.learn_ok N P) R) fun _ => ih N (P.with_G ?_) fun b hb => ?_
  --> x✝¹ : ¬a = 12;  x✝ : ¬a = 11  ⊢ Z m j (X lo hi) 10 ≤ ↑(q + 2 ^ 27 * (10 - a))
  · obtain rfl | _ := eq_or_ne a 10
    --> go : ¬(fuel = 0 ∨ 12 < 10)
    --> N' : Node (Numerics.mc_armOf 10 j) (Numerics.mc_advance lo 0 (Numerics.mc_armOf 10 j) 1) (Numerics.mc_advance hi 5 (Numerics.mc_armOf 10 j) 1)
    --> hq : Z m j (X lo hi) 10 ≤ ↑q;  x✝¹ : ¬10 = 12;  x✝ : ¬10 = 11
    --> ⊢ Z m j (X lo hi) 10 ≤ ↑(q + 2 ^ 27 * (10 - 10))
    exacts [by simpa, (H.top N).1.trans (Nat.cast_le.2 (by unfold getG NONE; /-> go : ¬(fuel = 0 ∨ 12 < a);  N' : Node (Numerics.mc_armOf a j) (Numerics.mc_advance lo 0 (Numerics.mc_armOf a j) 1) (Numerics.mc_advance hi 5 (Numerics.mc_armOf a j) 1);  hq : Z m j (X lo hi) a ≤ ↑q;  h✝ : a ≠ 10  ⊢ 8 * (18446744073709551615 / 2 ^ 40) ≤ q + 2 ^ 27 * (10 - a) -/ omega))]
  --> x✝¹ : ¬a = 12;  x✝ : ¬a = 11;  b : ℕ;  hb : b < 10
  --> ⊢ Numerics.mc_bit (mask - Numerics.mc_two a * Numerics.mc_bit mask a) b = 1 ∨ Z m j (X lo hi) b ≤ ↑(max t (q * min 1 (10 - a)))
  obtain rfl | ne := eq_or_ne b a
  --> go : ¬(fuel = 0 ∨ 12 < b)
  --> N' : Node (Numerics.mc_armOf b j) (Numerics.mc_advance lo 0 (Numerics.mc_armOf b j) 1) (Numerics.mc_advance hi 5 (Numerics.mc_armOf b j) 1)
  --> hq : Z m j (X lo hi) b ≤ ↑q;  x✝¹ : ¬b = 12;  x✝ : ¬b = 11
  --> ⊢ Numerics.mc_bit (mask - Numerics.mc_two b * Numerics.mc_bit mask b) b = 1 ∨ Z m j (X lo hi) b ≤ ↑(max t (q * min 1 (10 - b)))
  · exact .inr (hq.trans (Nat.cast_le.2 (by rw [min_eq_left] <;> omega)))
  --> ne : b ≠ a
  · rw [bit_clear (by omega) (by omega) ne]; /-> ⊢ Numerics.mc_bit mask b = 1 ∨ Z m j (X lo hi) b ≤ ↑(max t (q * min 1 (10 - a))) -/ exact (R b hb).imp id (·.trans (by simp))

theorem audit_ok (N : Node j lo hi) (P : Bounds m j lo hi ups) :
    (if k = 0 then Z m j (X lo hi) 10 else ZB m (X lo hi)) ≤ t + audit k t b j lo hi p ups := by
  obtain ⟨s, P, h⟩ : ∃ s, Bounds m j lo hi s ∧ other k s ≤ t + audit k t b j lo hi p ups := by
    unfold audit; split_ifs with c
    --> c : Numerics.mc_other k ups ≤ t  ⊢ ∃ s, Bounds m j lo hi s ∧ Numerics.mc_other k s ≤ t + 0
    exacts [⟨_, P, c⟩, ⟨_, H.search_ok N P rest_all, le_add_tsub⟩]
  grw [← Nat.cast_add, ← h, other]; split
  --> h✝ : k = 0  ⊢ Z m j (X lo hi) 10 ≤ ↑(Numerics.mc_getG s)
  exacts [P.1, P.2]

theorem prune_ok (R : Rest m j lo hi mask t) : prune k mask lo hi t ≤ mask ∧ Rest m j lo hi (prune k mask lo hi t) t := by
  induction k using Nat.strong_induction_on generalizing mask with | _ k ih =>
  --> ih : ∀ m_1 < k, ∀ {mask : ℕ}, Rest m j lo hi mask t → Numerics.mc_prune m_1 mask lo hi t ≤ mask ∧ Rest m j lo hi (Numerics.mc_prune m_1 mask lo hi t) t
  unfold prune; extract_lets a left
  --> a left : ℕ
  --> ⊢ (if k = 0 ∨ k ≤ Numerics.mc_two a then left else Numerics.mc_prune (k - 1 - (Numerics.mc_two a - 1)) left lo hi t) ≤ mask ∧ Rest m j lo hi (if k = 0 ∨ k ≤ Numerics.mc_two a then left else Numerics.mc_prune (k - 1 - (Numerics.mc_two a - 1)) left lo hi t) t
  have ha : a < 10 := min_lt_of_left_lt (by simp)
  have ⟨le, R⟩ := iteInduction (motive := fun x => x ≤ mask ∧ Rest m j lo hi x t) (c := t < trial a (prob a 0 lo hi) (tomorrow lo hi 0 a) (tomorrow lo hi 5 a) t)
    (fun _ => ⟨le_rfl, R⟩) fun c => ⟨mask.sub_le (two a * bit mask a), fun b hb => by
      --> c : ¬t < Numerics.mc_trial a (Numerics.mc_prob a 0 lo hi) (Numerics.mc_tomorrow lo hi 0 a) (Numerics.mc_tomorrow lo hi 5 a) t
      --> b : ℕ;  hb : b < 10
      --> ⊢ Numerics.mc_bit (mask - Numerics.mc_two a * Numerics.mc_bit mask a) b = 1 ∨ Z m j (X lo hi) b ≤ ↑t
      clear_value a
      obtain rfl | ne := eq_or_ne b a
      swap; /-> ne : b ≠ a -/ · rw [bit_clear (by omega) (by omega) ne]; /-> ⊢ Numerics.mc_bit mask b = 1 ∨ Z m j (X lo hi) b ≤ ↑t -/ exact R b hb
      --> ha : b < 10
      --> c : ¬t < Numerics.mc_trial b (Numerics.mc_prob b 0 lo hi) (Numerics.mc_tomorrow lo hi 0 b) (Numerics.mc_tomorrow lo hi 5 b) t
      --> ⊢ Numerics.mc_bit (mask - Numerics.mc_two b * Numerics.mc_bit mask b) b = 1 ∨ Z m j (X lo hi) b ≤ ↑t
      have N := node_advance (lo := lo) (hi := hi) (k := 1) ha
      --> N : Node b (Numerics.mc_advance lo 0 b 1) (Numerics.mc_advance hi 5 b 1)
      have B := H.backs (j := 0) (by simp) b lo hi
      --> B : Backs m (Numerics.mc_prob b 0 lo hi) (Numerics.mc_armOf b 0) (Xon lo hi (Numerics.mc_armOf b 0) 1) (Z m 0 (X lo hi) b)
      simp only [armOf, Z, if_pos ha, tomorrow_eq ha] at B c ⊢
      --> B : Backs m (Numerics.mc_prob b 0 lo hi) b (Xon lo hi b 1) (2 ^ 24 * (Q (Fin.ofNat 10 b) (X lo hi) - m))
      --> c : ¬t < Numerics.mc_trial b (Numerics.mc_prob b 0 lo hi) (Numerics.mc_advance lo 0 b 1) (Numerics.mc_advance hi 5 b 1) t
      --> ⊢ … ∨ 2 ^ 24 * (Q (Fin.ofNat 10 b) (X lo hi) - m) ≤ ↑t
      exact .inr ((Nat.cast_le.2 (not_lt.1 c)).trans' (le_unless (B.le_backup (H.lookB N)) (B.le_backup (H.search_ok N (H.lookB N) rest_all))))⟩
  --> le : (if t < Numerics.mc_trial a (Numerics.mc_prob a 0 lo hi) (Numerics.mc_tomorrow lo hi 0 a) (Numerics.mc_tomorrow lo hi 5 a) t then mask else mask - Numerics.mc_two a * Numerics.mc_bit mask a) ≤ mask
  --> R : Rest m j lo hi (if t < Numerics.mc_trial a (Numerics.mc_prob a 0 lo hi) (Numerics.mc_tomorrow lo hi 0 a) (Numerics.mc_tomorrow lo hi 5 a) t then mask else mask - Numerics.mc_two a * Numerics.mc_bit mask a) t
  split
  --> h✝ : k = 0 ∨ k ≤ Numerics.mc_two a  ⊢ left ≤ mask ∧ Rest m j lo hi left t
  exacts [⟨le, R⟩, (ih _ (by omega) R).imp_left (·.trans le)]

theorem pruned_ok (R : Rest m j lo hi mask t) (k : ℕ) : pruned mask k lo hi t ≤ mask ∧ Rest m j lo hi (pruned mask k lo hi t) t := by
  rw [pruned]; split
  --> h✝ : Numerics.mc_without (mask % 32 + k % 32 * 32) + 32 * Numerics.mc_without (mask / 32 + Numerics.and3e0 k) = 0
  --> ⊢ mask ≤ mask ∧ Rest m j lo hi mask t
  exacts [⟨le_rfl, R⟩, H.prune_ok R]

theorem backs_stay (hj : j < 10) : Backs m (odds (2560 + j)) j (Xon lo hi j (k + 1)) (Z m j (Xon lo hi j k) 10) := by
  simpa [prob, armOf, Xon] using H.backs hj 10 (advance lo 0 j k) (advance hi 5 j k)

end Tables

abbrev BoundsOn (m : ℝ) (lo hi j k : ℕ) := Bounds m j (advance lo 0 j k) (advance hi 5 j k)

theorem Tables.peek_ok (H : Tables m) (a lo hi : ℕ) : BoundsOn m lo hi (armOf a (lead lo)) 1 (peek a lo hi) :=
  iteInduction (fun h => by simpa only [armOf, if_pos h, tomorrow_eq h] using H.lookB (node_advance h)) fun _ => H.top (node_advance (armOf_lt (lead_lt lo)))

end Engine

end

section -- J2.Engine.Bet


/-! A fair bet doesn't raise a claim's mean worth. -/
namespace Engine
open Base Finset
noncomputable section

variable {lo hi j k n a p t tG tB r c days ups mask tag d M own : ℕ} {m y z : ℝ} {x : St} {Y : ℕ → ℕ → ℝ}

def clip (r t : ℕ) (z : ℝ) : ℝ := max 0 (min r (t + r - z))

/-- The worth of a claim, times `r`, if action `a` has value `Y days a`. -/
def worth (r : ℕ) (Y : ℕ → ℕ → ℝ) (c : ℕ) : ℝ :=
  if c = 1 then 0 else {a ∈ range 11 | bit (getMask c) a = 1}.fold min r fun a => clip r (getT c) (Y (getDays c) a)

theorem clip_nonneg : 0 ≤ clip r t z := le_max_left ..
theorem clip_le : clip r t z ≤ r := by simp [clip]
theorem clip_eq (h : z ≤ t) : clip r t z = r := by rw [clip, min_eq_left (by linarith)]; /-> ⊢ max 0 ↑r = ↑r -/ simp
theorem clip_le_sub (h : z ≤ t + r) : clip r t z ≤ t + r - z := by simpa [clip]
theorem clip_lost (h : ¬z ≤ t + r) : clip r t z = 0 := max_eq_left (min_le_of_right_le (by linarith))

theorem worth_le_iff : worth r Y c ≤ z ↔ c = 1 ∧ 0 ≤ z ∨ r ≤ z ∨ ∃ a, bit (getMask c) a = 1 ∧ clip r (getT c) (Y (getDays c) a) ≤ z := by
  have lt a (h : bit (getMask c) a = 1) : a < 11 := lt_of_bit h (Nat.mod_lt _ (by simp))
  have := r.cast_nonneg (α := ℝ)
  --> this : 0 ≤ ↑r
  unfold worth; split_ifs
  --> h✝ : c = 1
  --> ⊢ 0 ≤ z ↔ c = 1 ∧ 0 ≤ z ∨ ↑r ≤ z ∨ ∃ a, Numerics.mc_bit (Numerics.mc_getMask c) a = 1 ∧ clip r (Numerics.mc_getT c) (Y (Numerics.mc_getDays c) a) ≤ z
  · grind [clip_nonneg]
  --> h✝ : ¬c = 1
  --> ⊢ fold min (↑r) (fun a => …) ({a ∈ range 11 | Numerics.mc_bit (Numerics.mc_getMask c) a = 1}) ≤ z ↔ c = 1 ∧ 0 ≤ z ∨ ↑r ≤ z ∨ ∃ a, Numerics.mc_bit (Numerics.mc_getMask c) a = 1 ∧ clip r (Numerics.mc_getT c) (Y (Numerics.mc_getDays c) a) ≤ z
  · rw [fold_min_le]; /-> ⊢ (↑r ≤ z ∨ ∃ x ∈ {a ∈ range 11 | …}, clip r (Numerics.mc_getT c) (Y (Numerics.mc_getDays c) x) ≤ z) ↔ … -/ grind

theorem worth_nonneg : 0 ≤ worth r Y c := by
  unfold worth; /-> ⊢ 0 ≤ if c = 1 then 0 else fold min (↑r) (fun a => clip r (Numerics.mc_getT c) (Y (Numerics.mc_getDays c) a)) ({a ∈ range 11 | Numerics.mc_bit (Numerics.mc_getMask c) a = 1}) -/ split_ifs <;> simp [le_fold_min, clip_nonneg]
theorem worth_le : worth r Y c ≤ r := worth_le_iff.2 (.inr (.inl le_rfl))
theorem worth_settled (h : z ≤ t) : worth r Y c ≤ clip r t z := clip_eq h ▸ worth_le

theorem worth_claim (ht : t < 2 ^ 27) (hd : days < 64) (hm : mask < 2048) (h : bit mask a = 1) :
    worth r Y (claim t days mask tag) ≤ clip r t (Y days a) := by
  have : mask ≠ 0 := by rintro rfl; /-> hm : 0 < 2048;  h : Numerics.mc_bit 0 a = 1  ⊢ False -/ simp [bit_eq] at h
  have : getT (claim t days mask tag) = t ∧ getDays (claim t days mask tag) = days ∧ getMask (claim t days mask tag) = mask := by
    rw [claim, if_neg this, getT, getDays, getMask]; /-> ⊢ (t + 2 ^ 27 * days + 2 ^ 33 * (tag % 2 ^ 19) + 2 ^ 52 * mask + 2 ^ 63 * (tag / 2 ^ 19 % 2)) % 2 ^ 27 = t ∧ (t + 2 ^ 27 * days + 2 ^ 33 * (tag % 2 ^ 19) + 2 ^ 52 * mask + 2 ^ 63 * (tag / 2 ^ 19 % 2)) / 2 ^ 27 % 64 = days ∧ (t + 2 ^ 27 * days + 2 ^ 33 * (tag % 2 ^ 19) + 2 ^ 52 * mask + 2 ^ 63 * (tag / 2 ^ 19 % 2)) / 2 ^ 52 % 2048 = mask -/ omega
  exact worth_le_iff.2 (.inr (.inr ⟨a, by simpa [this]⟩))

theorem sum_le_mul {f : ℕ → ℝ} (h : ∀ u, f u ≤ z) : ∑ u ∈ range n, f u ≤ n * z := by
  simpa using sum_le_sum (s := range n) fun u _ => h u

/-- The most that a claim with deficit `d` may be worth. -/
def quota (r t d : ℕ) (z : ℝ) : ℝ := max (clip r t z) (r - d)

theorem quota_le (h : z ≤ c) : quota r t (c - t) z ≤ clip r t z := by
  have : (c : ℝ) ≤ (c - t : ℕ) + t := mod_cast le_tsub_add
  exact max_le le_rfl (le_max_of_le_right (le_min (by simp) (by linarith)))

theorem quota_min (h : z ≤ c) : quota r t (min d (c - t)) z ≤ quota r t d z :=
  min_rec' (quota r t · z ≤ _) le_rfl (le_max_of_le_left (quota_le h))

/-- The claims `f u s` are worth at most `y` on average. -/
structure Mean (r : ℕ) (Y : ℕ → ℕ → ℝ) (n M : ℕ) (f : ℕ → ℕ → ℕ) (y : ℝ) : Prop where
  le : ∑ s ∈ range M, ∑ u ∈ range n, worth r Y (f u s) ≤ M * (n * y)

variable {f g : ℕ → ℕ → ℕ}

theorem Mean.mono (h : Mean r Y n M f y) (l : y ≤ z) : Mean r Y n M f z := ⟨by grw [h.1, l]⟩
theorem Mean.all (h : ∀ u s, worth r Y (f u s) ≤ y) : Mean r Y n M f y := ⟨sum_le_mul fun _ => sum_le_mul fun _ => h ..⟩
theorem Mean.drop (h : d = 0) : Mean r Y n M f (quota r t d z) := .all fun _ _ => by simp [quota, h, worth_le]
theorem Mean.ite {P : Prop} {_ : Decidable P} (h1 : P → Mean r Y n M f y) (h2 : ¬P → Mean r Y n M g y) :
    Mean r Y n M (fun u s => if P then f u s else g u s) y := by
  split_ifs with h; /-> h : P  ⊢ Mean r Y n M (fun u s => f u s) y -/ exacts [h1 h, h2 h]

theorem le_mul_succ (h : 0 < k) (n : ℕ) : n ≤ k * (n / k + 1) := (Nat.lt_mul_div_succ n h).le

theorem checks_spec (hr : 0 < r) (hc : (15 + M * auditRate (own + k) own d r a) / 16 = c) (x : ℕ) : c ≤ M ∧
    (own * M = own * c ∨ M * ((own + k) * d) ≤ M * (k * r) + c * (own * r)) ∧
    (own * c = 0 ∨ M * (x * k) ≤ own * c * penalty x (own + k) own M c) := by
  rw [auditRate] at hc
  --> hc : (15 + M * if (own + k) * d ≤ (own + k - own) * r then 0 else min 16 (16 * ((own + k) * d - (own + k - own) * r) / (own * r) + 1 + a)) / 16 = c
  simp only [penalty, Nat.add_sub_cancel_left] at hc ⊢
  --> hc : (15 + M * if (own + k) * d ≤ k * r then 0 else min 16 (16 * ((own + k) * d - k * r) / (own * r) + 1 + a)) / 16 = c
  --> ⊢ c ≤ M ∧ … ∧ (own * c = 0 ∨ M * (x * k) ≤ own * c * if x = 0 then 0 else (x * k / own + 1) * M / c + 1)
  generalize (own + k) * d = A, k * r = B at hc ⊢
  --> A B : ℕ;  hc : (15 + M * if A ≤ B then 0 else min 16 (16 * (A - B) / (own * r) + 1 + a)) / 16 = c
  --> ⊢ c ≤ M ∧ (own * M = own * c ∨ M * A ≤ M * B + c * (own * r)) ∧ …
  generalize e : ite (A ≤ B) 0 _ = q at hc
  --> q : ℕ;  e : (if A ≤ B then 0 else min 16 (16 * (A - B) / (own * r) + 1 + a)) = q
  --> hc : (15 + M * q) / 16 = c
  have := Nat.mul_le_mul_left M (show q ≤ 16 by split_ifs at e <;> omega)
  --> this : M * q ≤ M * 16
  refine ⟨by omega, ?_⟩
  --> ⊢ (own * M = own * c ∨ M * A ≤ M * B + c * (own * r)) ∧ (own * c = 0 ∨ M * (x * k) ≤ own * c * if x = 0 then 0 else (x * k / own + 1) * M / c + 1)
  obtain rfl | pos := own.eq_zero_or_pos
  --> e : (if A ≤ B then 0 else min 16 (16 * (A - B) / (0 * r) + 1 + a)) = q
  --> ⊢ (0 * M = 0 * c ∨ M * A ≤ M * B + c * (0 * r)) ∧ (0 * c = 0 ∨ M * (x * k) ≤ 0 * c * if x = 0 then 0 else (x * k / 0 + 1) * M / c + 1)
  · simp
  --> pos : own > 0
  constructor
  --> ⊢ own * M = own * c ∨ M * A ≤ M * B + c * (own * r)
  · split_ifs at e with l
    --> l : A ≤ B;  e : 0 = q
    · exact .inr (le_add_right (by gcongr))
    --> l : ¬A ≤ B;  e : min 16 (16 * (A - B) / (own * r) + 1 + a) = q
    obtain ⟨rfl, -⟩ | ⟨e, -⟩ := min_eq_iff.1 e
    --> hc : (15 + M * 16) / 16 = c;  this : M * 16 ≤ M * 16
    --> e : min 16 (16 * (A - B) / (own * r) + 1 + a) = 16
    · exact .inl (by congr; /-> ⊢ M = c -/ omega)
    --> e : 16 * (A - B) / (own * r) + 1 + a = q
    have h1 := (le_mul_succ (mul_pos pos hr) _).trans (Nat.mul_le_mul_left _ (Nat.le.intro e))
    --> h1 : 16 * (A - B) ≤ own * r * q
    have h2 : M * q ≤ 16 * c := by omega
    right; /-> ⊢ M * A ≤ M * B + c * (own * r) -/ linarith [Nat.mul_le_mul_left M h1, Nat.mul_le_mul_left (own * r) h2, Nat.mul_le_mul_left M (le_tsub_add (b := A) (a := B))]
  --> ⊢ own * c = 0 ∨ M * (x * k) ≤ own * c * if x = 0 then 0 else (x * k / own + 1) * M / c + 1
  refine c.eq_zero_or_pos.imp (by simp [·]) fun h => ?_
  --> h : c > 0  ⊢ M * (x * k) ≤ own * c * if x = 0 then 0 else (x * k / own + 1) * M / c + 1
  split
  --> h✝ : x = 0  ⊢ M * (x * k) ≤ own * c * 0
  · simp [*]
  --> h✝ : ¬x = 0  ⊢ M * (x * k) ≤ own * c * ((x * k / own + 1) * M / c + 1)
  grw [mul_assoc, ← le_mul_succ h, ← mul_assoc own, ← le_mul_succ pos, mul_comm]

/-- `S` is the total worth on one side of a bet. The other side has `k` values of `u`, and is `y` above its roof. -/
structure Side (r M d own k t : ℕ) (z y S : ℝ) : Prop where
  full : S ≤ M * (own * r)
  cases : S ≤ M * (own * r - (own + k) * d) ∨ S ≤ M * (own * clip r t z) ∧
    (S ≤ 0 ∨ S ≤ M * ((own + k) * (r - d)) ∨ S ≤ M * (own * (t + r - z) - k * y))

theorem side_spot {x : ℕ → ℕ} {go : ℕ → ℕ → ℕ → ℕ → ℕ → ℕ} (hr : 0 < r) (hn : own + k = n) (hx : ∀ q, y ≤ x q)
    (h : ∀ M d, ∀ t' ≤ t, Mean r Y own M (go · M · t' d) (quota r t' d z)) (M d a : ℕ) :
    Side r M d own k t z y (∑ s ∈ range M, ∑ u ∈ range own, worth r Y
      (spot n own M s (auditRate n own d r a) x fun M s e => if t < e then 1 else go u M s (t - e) (n * d / own + 1 + e))) := by
  refine ⟨(Mean.all fun _ _ => worth_le).1, ?_⟩
  subst hn
  obtain rfl | pos := own.eq_zero_or_pos
  --> h : ∀ (M d t' : ℕ), t' ≤ t → Mean r Y 0 M (fun x1 x2 => go x1 M x2 t' d) (quota r t' d z)  ⊢ (long)
  · simp
  --> pos : own > 0  ⊢ (long)
  have hd := le_mul_succ pos ((own + k) * d)
  --> hd : (own + k) * d ≤ own * ((own + k) * d / own + 1)  ⊢ (long)
  obtain ⟨h1, h2, h3⟩ := checks_spec (M := M) (own := own) (k := k) (d := d) (a := a) hr rfl (x (auditRate (own + k) own d r a))
  --> h1 : (15 + M * Numerics.mc_auditRate (own + k) own d r a) / 16 ≤ M
  --> h2 : own * M = own * ((15 + M * Numerics.mc_auditRate (own + k) own d r a) / 16) ∨ M * ((own + k) * d) ≤ M * (k * r) + (15 + M * Numerics.mc_auditRate (own + k) own d r a) / 16 * (own * r)
  --> h3 : own * ((15 + M * Numerics.mc_auditRate (own + k) own d r a) / 16) = 0 ∨ M * (x (Numerics.mc_auditRate (own + k) own d r a) * k) ≤ own * ((15 + M * Numerics.mc_auditRate (own + k) own d r a) / 16) * Numerics.mc_penalty (x (Numerics.mc_auditRate (own + k) own d r a)) (own + k) own M ((15 + M * Numerics.mc_auditRate (own + k) own d r a) / 16)
  --> ⊢ (long)
  simp only [spot]
  generalize auditRate _ _ _ _ _ = q, _ / own + 1 = d' at *
  --> q d' : ℕ;  hd : (own + k) * d ≤ own * d';  h1 : (15 + M * q) / 16 ≤ M
  --> h2 : own * M = own * ((15 + M * q) / 16) ∨ M * ((own + k) * d) ≤ M * (k * r) + (15 + M * q) / 16 * (own * r)
  --> h3 : own * ((15 + M * q) / 16) = 0 ∨ M * (x q * k) ≤ own * ((15 + M * q) / 16) * Numerics.mc_penalty (x q) (own + k) own M ((15 + M * q) / 16)
  --> ⊢ (long)
  generalize (15 + M * q) / 16 = c at *
  --> c : ℕ;  h1 : c ≤ M;  h2 : own * M = own * c ∨ M * ((own + k) * d) ≤ M * (k * r) + c * (own * r)
  --> h3 : own * c = 0 ∨ M * (x q * k) ≤ own * c * Numerics.mc_penalty (x q) (own + k) own M c  ⊢ (long)
  generalize penalty _ _ _ _ _ = e at *
  --> e : ℕ;  h3 : own * c = 0 ∨ M * (x q * k) ≤ own * c * e  ⊢ (long)
  have K M e : Mean r Y own M (if t < e then 1 else go · M · (t - e) (d' + e)) (max (clip r t (z + e)) (r - d' - e)) :=
    .ite (fun _ => .all (by simp [worth, clip_nonneg])) fun l => (h M _ _ (t.sub_le e)).mono <| le_of_eq <| by
      --> h1 : c ≤ M✝;  h2 : own * M✝ = own * c ∨ M✝ * ((own + k) * d) ≤ M✝ * (k * r) + c * (own * r)
      --> h3 : own * c = 0 ∨ M✝ * (x q * k) ≤ own * c * e✝;  l : ¬t < e
      --> ⊢ quota r (t - e) (d' + e) z = max (clip r t (z + ↑e)) (↑r - ↑d' - ↑e)
      rw [quota, clip, clip, Nat.cast_sub (not_lt.1 l), Nat.cast_add]; /-> ⊢ max (max 0 (min (↑r) (↑t - ↑e + ↑r - z))) (↑r - (↑d' + ↑e)) = max (max 0 (min (↑r) (↑t + ↑r - (z + ↑e)))) (↑r - ↑d' - ↑e) -/ ring_nf
  obtain ⟨l, rfl⟩ := Nat.exists_eq_add_of_le h1
  --> l : ℕ;  h1 : c ≤ c + l
  --> h2 : own * (c + l) = own * c ∨ (c + l) * ((own + k) * d) ≤ (c + l) * (k * r) + c * (own * r)
  --> h3 : own * c = 0 ∨ (c + l) * (x q * k) ≤ own * c * e  ⊢ (long)
  rw [sum_range_add, sum_congr rfl fun s hs => by simp only [mem_range.1 hs, if_true]; /-> s : ℕ;  hs : s ∈ range c  ⊢ ∑ x ∈ range own, worth r Y (if t < e then 1 else go x c s (t - e) (d' + e)) = ?m.350 s -/ rfl]
  simp only [(c.le_add_right _).not_gt, if_false, Nat.add_sub_cancel_left]
  have le := add_le_add (K c e).1 (K l 0).1
  --> le : ∑ s ∈ range c, ∑ u ∈ range own, worth r Y (if t < e then 1 else go u c s (t - e) (d' + e)) + ∑ s ∈ range l, ∑ u ∈ range own, worth r Y (if t < 0 then 1 else go u l s (t - 0) (d' + 0)) ≤ ↑c * (↑own * max (clip r t (z + ↑e)) (↑r - ↑d' - ↑e)) + ↑l * (↑own * max (clip r t (z + ↑0)) (↑r - ↑d' - ↑0))
  --> ⊢ (long)
  generalize (∑ s ∈ range c, _ + _ : ℝ) = S at le ⊢
  --> S : ℝ
  --> le : S ≤ ↑c * (↑own * max (clip r t (z + ↑e)) (↑r - ↑d' - ↑e)) + ↑l * (↑own * max (clip r t (z + ↑0)) (↑r - ↑d' - ↑0))
  --> ⊢ S ≤ ↑(c + l) * (↑own * ↑r - (↑own + ↑k) * ↑d) ∨ S ≤ ↑(c + l) * (↑own * clip r t z) ∧ (S ≤ 0 ∨ S ≤ ↑(c + l) * ((↑own + ↑k) * (↑r - ↑d)) ∨ S ≤ ↑(c + l) * (↑own * (↑t + ↑r - z) - ↑k * y))
  rw [Nat.cast_zero, add_zero, sub_zero] at le
  --> le : S ≤ ↑c * (↑own * max (clip r t (z + ↑e)) (↑r - ↑d' - ↑e)) + ↑l * (↑own * max (clip r t z) (↑r - ↑d'))
  rify at hd h2 h3
  --> hd : (↑own + ↑k) * ↑d ≤ ↑own * ↑d'
  --> h2 : ↑own * (↑c + ↑l) = ↑own * ↑c ∨ (↑c + ↑l) * ((↑own + ↑k) * ↑d) ≤ (↑c + ↑l) * (↑k * ↑r) + ↑c * (↑own * ↑r)
  --> h3 : ↑own * ↑c = 0 ∨ (↑c + ↑l) * (↑(x q) * ↑k) ≤ ↑own * ↑c * ↑e
  have e0 := e.cast_nonneg (α := ℝ)
  --> e0 : 0 ≤ ↑e
  have lip : clip r t z - e ≤ clip r t (z + e) ∧ clip r t (z + e) ≤ clip r t z := by clear * - e0; grind [clip]
  push_cast
  --> ⊢ S ≤ (↑c + ↑l) * (↑own * ↑r - (↑own + ↑k) * ↑d) ∨ S ≤ (↑c + ↑l) * (↑own * clip r t z) ∧ (S ≤ 0 ∨ S ≤ (↑c + ↑l) * ((↑own + ↑k) * (↑r - ↑d)) ∨ S ≤ (↑c + ↑l) * (↑own * (↑t + ↑r - z) - ↑k * y))
  obtain o | o := le_total (clip r t z) (r - d')
  --> o : clip r t z ≤ ↑r - ↑d'
  · grw [lip.2, o, sub_le_self _ e0, max_self] at le
    --> le : S ≤ ↑c * (↑own * (↑r - ↑d')) + ↑l * (↑own * (↑r - ↑d'))
    exact .inl (by linear_combination le + (c + l : ℝ) * hd)
  --> o : ↑r - ↑d' ≤ clip r t z
  rw [max_eq_left o, max_eq_left (by linarith)] at le
  --> le : S ≤ ↑c * (↑own * clip r t (z + ↑e)) + ↑l * (↑own * clip r t z)
  refine .inr ⟨by grw [le, lip.2, add_mul], ?_⟩
  --> ⊢ S ≤ 0 ∨ S ≤ (↑c + ↑l) * ((↑own + ↑k) * (↑r - ↑d)) ∨ S ≤ (↑c + ↑l) * (↑own * (↑t + ↑r - z) - ↑k * y)
  by_cases zero : c * (own * clip r t (z + e)) = 0
  --> zero : ↑c * (↑own * clip r t (z + ↑e)) = 0
  · grw [zero, clip_le] at le
    --> le : S ≤ 0 + ↑l * (↑own * ↑r)
    exact h2.imp (by linear_combination le + r * ·) fun h => .inl (by linear_combination le + h)
  --> zero : ¬↑c * (↑own * clip r t (z + ↑e)) = 0
  have alive : z + e ≤ t + r := by_contra fun h => zero (by simp [clip_lost h])
  grw [clip_le_sub alive, clip_le_sub (by linarith)] at le
  --> le : S ≤ ↑c * (↑own * (↑t + ↑r - (z + ↑e))) + ↑l * (↑own * (↑t + ↑r - z))
  exact .inr (.inr (by linear_combination le + h3.resolve_left (fun h => zero (by linear_combination clip r t (z + e) * h)) + (c + l : ℝ) * k * hx q))

theorem Side.add {l : ℕ} {zG zB S S' : ℝ} (G : Side r M d k l tG zG (zB - (tB + r : ℕ)) S) (B : Side r M d l k tB zB (zG - (tG + r : ℕ)) S')
    (fair : k * (tG - zG) + l * (tB - zB) ≤ (k + l) * (t - z)) : S + S' ≤ M * ((k + l : ℕ) * quota r t d z) := by
  have h := mul_le_mul_of_nonneg_left fair M.cast_nonneg
  --> h : ↑M * (↑k * (↑tG - zG) + ↑l * (↑tB - zB)) ≤ ↑M * ((↑k + ↑l) * (↑t - z))
  obtain ⟨g, G⟩ := G; obtain ⟨b, B⟩ := B
  --> g : S ≤ ↑M * (↑k * ↑r)
  --> G : S ≤ ↑M * (↑k * ↑r - (↑k + ↑l) * ↑d) ∨ S ≤ ↑M * (↑k * clip r tG zG) ∧ (S ≤ 0 ∨ S ≤ ↑M * ((↑k + ↑l) * (↑r - ↑d)) ∨ S ≤ ↑M * (↑k * (↑tG + ↑r - zG) - ↑l * (zB - ↑(tB + r))))
  --> b : S' ≤ ↑M * (↑l * ↑r)
  --> B : S' ≤ ↑M * (↑l * ↑r - (↑l + ↑k) * ↑d) ∨ S' ≤ ↑M * (↑l * clip r tB zB) ∧ (S' ≤ 0 ∨ S' ≤ ↑M * ((↑l + ↑k) * (↑r - ↑d)) ∨ S' ≤ ↑M * (↑l * (↑tB + ↑r - zB) - ↑k * (zG - ↑(tG + r))))
  simp only [quota, clip, mul_max_of_nonneg, mul_min_of_nonneg, Nat.cast_nonneg, le_max_iff, le_min_iff] at G B ⊢
  --> G : S ≤ ↑M * (↑k * ↑r - (↑k + ↑l) * ↑d) ∨ (S ≤ ↑M * (↑k * 0) ∨ S ≤ ↑M * (↑k * ↑r) ∧ S ≤ ↑M * (↑k * (↑tG + ↑r - zG))) ∧ …
  --> B : … ∨ (S' ≤ ↑M * (↑l * 0) ∨ S' ≤ ↑M * (↑l * ↑r) ∧ S' ≤ ↑M * (↑l * (↑tB + ↑r - zB))) ∧ …
  --> ⊢ (S + S' ≤ ↑M * (↑(k + l) * 0) ∨ S + S' ≤ ↑M * (↑(k + l) * ↑r) ∧ S + S' ≤ ↑M * (↑(k + l) * (↑t + ↑r - z))) ∨ S + S' ≤ ↑M * (↑(k + l) * (↑r - ↑d))
  push_cast at G B ⊢
  --> G : S ≤ ↑M * (↑k * ↑r - (↑k + ↑l) * ↑d) ∨ … ∧ (S ≤ 0 ∨ S ≤ ↑M * ((↑k + ↑l) * (↑r - ↑d)) ∨ S ≤ ↑M * (↑k * (↑tG + ↑r - zG) - ↑l * (zB - (↑tB + ↑r))))
  --> B : … ∨ … ∧ (S' ≤ 0 ∨ S' ≤ ↑M * ((↑l + ↑k) * (↑r - ↑d)) ∨ S' ≤ ↑M * (↑l * (↑tB + ↑r - zB) - ↑k * (zG - (↑tG + ↑r))))
  --> ⊢ (S + S' ≤ ↑M * ((↑k + ↑l) * 0) ∨ S + S' ≤ ↑M * ((↑k + ↑l) * ↑r) ∧ S + S' ≤ ↑M * ((↑k + ↑l) * (↑t + ↑r - z))) ∨ S + S' ≤ ↑M * ((↑k + ↑l) * (↑r - ↑d))
  by_contra! no
  --> no : (↑M * ((↑k + ↑l) * 0) < S + S' ∧ (S + S' ≤ ↑M * ((↑k + ↑l) * ↑r) → ↑M * ((↑k + ↑l) * (↑t + ↑r - z)) < S + S')) ∧ ↑M * ((↑k + ↑l) * (↑r - ↑d)) < S + S'
  --> ⊢ False
  have := no.1.2 (by linarith)
  --> this : ↑M * ((↑k + ↑l) * (↑t + ↑r - z)) < S + S'
  rcases G with G | ⟨G1, G2⟩; /-> G : S ≤ ↑M * (↑k * ↑r - (↑k + ↑l) * ↑d) -/ linarith
  --> G1 : S ≤ ↑M * (↑k * 0) ∨ S ≤ ↑M * (↑k * ↑r) ∧ S ≤ ↑M * (↑k * (↑tG + ↑r - zG))
  --> G2 : S ≤ 0 ∨ S ≤ ↑M * ((↑k + ↑l) * (↑r - ↑d)) ∨ S ≤ ↑M * (↑k * (↑tG + ↑r - zG) - ↑l * (zB - (↑tB + ↑r)))
  rcases B with B | ⟨B1, B2⟩; /-> B : S' ≤ ↑M * (↑l * ↑r - (↑l + ↑k) * ↑d) -/ linarith
  --> B1 : S' ≤ ↑M * (↑l * 0) ∨ S' ≤ ↑M * (↑l * ↑r) ∧ S' ≤ ↑M * (↑l * (↑tB + ↑r - zB))
  --> B2 : S' ≤ 0 ∨ S' ≤ ↑M * ((↑l + ↑k) * (↑r - ↑d)) ∨ S' ≤ ↑M * (↑l * (↑tB + ↑r - zB) - ↑k * (zG - (↑tG + ↑r)))
  rcases G1 with G1 | G1; /-> G1 : S ≤ ↑M * (↑k * 0) -/ rcases B2 with _ | _ | _ <;> linarith
  --> G1 : S ≤ ↑M * (↑k * ↑r) ∧ S ≤ ↑M * (↑k * (↑tG + ↑r - zG))
  rcases B1 with B1 | B1; /-> B1 : S' ≤ ↑M * (↑l * 0) -/ rcases G2 with _ | _ | _ <;> linarith
  --> B1 : S' ≤ ↑M * (↑l * ↑r) ∧ S' ≤ ↑M * (↑l * (↑tB + ↑r - zB))
  linarith

theorem Backs.mean_bet (h : Backs m p j x z) (hx : ZB m x ≤ Z m j x 10) (hr : 0 < r) (hk : n * p ≤ 2 ^ 28 * k) (hn : k ≤ n)
    (fair : k * tG + (2 ^ 24 * k + (n - k) * tB) ≤ n * (t + target)) {excess : ℕ → ℕ → ℕ → ℕ} {go : ℕ → ℕ → ℕ → ℕ → ℕ → ℕ → ℕ}
    (cap : ∀ g t q, (if g = 0 then Z m j x 10 else ZB m x) ≤ (t : ℕ) + excess g t q)
    (good : ∀ M d, ∀ t ≤ tG, Mean r Y k M (go · 1 M · t d) (quota r t d (Z m j x 10)))
    (bad : ∀ u M s d, ∀ t ≤ tB, worth r Y (go u 0 M s t d) ≤ clip r t (ZB m x)) :
    Mean r Y n M (fun u s => bet (if u < k then 1 else 0) n k M s tG tB d r a excess (go u)) (quota r t d z) := by
  have e := Nat.add_sub_of_le hn
  --> e : k + (n - k) = n
  have G := side_spot hr e (fun q => sub_le_iff_le_add'.2 (cap 1 (tB + r) q)) good M d a
  --> G : Side r M d k (n - k) tG (Z m j x 10) ((if 1 = 0 then Z m j x 10 else ZB m x) - ↑(tB + r)) (∑ s ∈ range M, ∑ u ∈ range k, worth r Y (Numerics.mc_spot n k M s (Numerics.mc_auditRate n k d r a) (excess 1 (tB + r)) fun M s e => if tG < e then 1 else go u 1 M s (tG - e) (n * d / k + 1 + e)))
  have B := side_spot hr (Nat.sub_add_cancel hn) (fun q => sub_le_iff_le_add'.2 (cap 0 (tG + r) q))
    (fun M d t ht => .all fun u s => le_max_of_le_left (bad (k + u) M s d t ht)) M d a
  --> B : Side r M d (n - k) k tB (ZB m x) ((if 0 = 0 then Z m j x 10 else ZB m x) - ↑(tG + r)) (∑ s ∈ range M, ∑ u ∈ range (n - k), worth r Y (Numerics.mc_spot n (n - k) M s (Numerics.mc_auditRate n (n - k) d r a) (excess 0 (tG + r)) fun M s e => if tB < e then 1 else go (k + u) 0 M s (tB - e) (n * d / (n - k) + 1 + e)))
  refine ⟨le_of_eq_of_le ?_ ((G.add B ?_).trans_eq (by rw [e]))⟩
  · rw [← sum_add_distrib]
    refine sum_congr rfl fun s _ => ?_
    --> s : ℕ;  x✝ : s ∈ range M  ⊢ (long)
    rw [← sum_range_add_sum_Ico _ hn, sum_Ico_eq_sum_range]
    exact congrArg₂ _ (sum_congr rfl fun u hu => by simp [bet, mem_range.1 hu]) (by simp [bet])
  --> ⊢ ↑k * (↑tG - Z m j x 10) + ↑(n - k) * (↑tB - if 1 = 0 then Z m j x 10 else ZB m x) ≤ (↑k + ↑(n - k)) * (↑t - z)
  rw [if_neg one_ne_zero]
  --> ⊢ ↑k * (↑tG - Z m j x 10) + ↑(n - k) * (↑tB - ZB m x) ≤ (↑k + ↑(n - k)) * (↑t - z)
  rify [hn] at fair hk ⊢
  --> fair : ↑k * ↑tG + (2 ^ 24 * ↑k + (↑n - ↑k) * ↑tB) ≤ ↑n * (↑t + ↑Numerics.mc_target)
  --> hk : ↑n * ↑p ≤ 2 ^ 28 * ↑k
  --> ⊢ ↑k * (↑tG - Z m j x 10) + (↑n - ↑k) * (↑tB - ZB m x) ≤ (↑k + (↑n - ↑k)) * (↑t - z)
  have : 0 ≤ 2 ^ 24 + Z m j x 10 - ZB m x := by linarith
  linear_combination fair + ((n : ℝ) * h.2 + (2 ^ 24 + Z m j x 10 - ZB m x) * hk) / 2 ^ 28

end
end Engine

end

section -- J2.Engine.Play


/-! Playing a claim doesn't raise its mean worth. -/
namespace Engine
open Base Finset
noncomputable section

variable {lo hi j k n a p t tG tB r c days ups mask tag M : ℕ} {m y z : ℝ} {x : St} {Y : ℕ → ℕ → ℝ}

theorem Tables.worth_finish (H : Tables m) (N : Node j lo hi) (P : Bounds m j lo hi ups)
    (hY : Y days = Z m j (X lo hi)) (ht : t < 2 ^ 27) (hd : days < 64) (good : ℕ) :
    worth r Y (finish tag good j lo hi days t ups) ≤ clip r t (if good = 0 then ZB m (X lo hi) else Z m j (X lo hi) 10) := by
  unfold finish; extract_lets read s
  --> read s : ℕ
  --> ⊢ worth r Y (if good = 0 then if t < Numerics.mc_getB s then Numerics.mc_claim t days (Numerics.mc_pruned (Numerics.mc_picks (s % 2 ^ 17) t j lo hi % 1024) (tag / 2 ^ 27) lo hi t) tag else 0 else if t < Numerics.mc_getG s then Numerics.mc_claim t days 1024 tag else 0) ≤ …
  replace P : Bounds m j lo hi s := iteInduction (fun _ => H.learn_ok N P) fun _ => H.search_ok N (H.learn_ok N P) rest_all
  clear_value s
  obtain ⟨a, ha, e⟩ := exists_ZB (cube_X lo hi) m j
  --> a : ℕ;  ha : a < 10;  e : ZB m (X lo hi) = Z m j (X lo hi) a
  have ⟨le, R⟩ := H.pruned_ok (P.3 t) (tag / 2 ^ 27)
  --> le : Numerics.mc_pruned (Numerics.mc_picks (s % 2 ^ 17) t j lo hi % 1024) (tag / 2 ^ 27) lo hi t ≤ Numerics.mc_picks (s % 2 ^ 17) t j lo hi % 1024
  --> R : Rest m j lo hi (Numerics.mc_pruned (Numerics.mc_picks (s % 2 ^ 17) t j lo hi % 1024) (tag / 2 ^ 27) lo hi t) t
  split_ifs
  --> h✝¹ : good = 0;  h✝ : t < Numerics.mc_getB s
  --> ⊢ worth r Y (Numerics.mc_claim t days … tag) ≤ clip r t (ZB m (X lo hi))
  exacts [e ▸ (R a ha).elim (fun h => hY ▸ worth_claim (h := h) ht hd (by omega)) worth_settled,
    worth_settled (P.2.trans (by norm_cast; /-> h✝ : ¬t < Numerics.mc_getB s  ⊢ Numerics.mc_getB s ≤ t -/ omega)),
    hY ▸ worth_claim ht hd (by simp) (by simp [bit_eq]), worth_settled (P.1.trans (by norm_cast; /-> h✝¹ : ¬good = 0;  h✝ : ¬t < Numerics.mc_getG s  ⊢ Numerics.mc_getG s ≤ t -/ omega))]

attribute [local irreducible] Numerics.mc_advance Numerics.mc_claim Numerics.mc_finish Numerics.mc_audit

theorem Tables.worth_play (H : Tables m) (hr : 0 < r) {fuel rule plan carry old last limit : ℕ} (hj : j < 10)
    (hY : ∀ k, Y (k + 1) = Z m j (Xon lo hi j (k + 1))) (ha : a < 10 ∨ a = 10 ∧ p = odds (2560 + j)) (ht : t < 2 ^ 27) (hd : days < 64)
    (B : Backs m p j (Xon lo hi j (days + 1)) (Y days a))
    (P : BoundsOn m lo hi j (days + 1) ups) :
    Mean r Y n M (fun u s => play fuel rule plan carry old last a j (advance lo 0 j (days + 1)) (advance hi 5 j (days + 1)) days p n u M s t r
      limit ups) (quota r t limit (Y days a)) := by
  induction fuel using Nat.strong_induction_on generalizing carry old last days n M t limit ups with | _ fuel ih =>
  --> ih : ∀ m_1 < fuel, ∀ {n t days ups M carry old last limit : ℕ}, t < 2 ^ 27 → days < 64 → Backs m p j (Xon lo hi j (days + 1)) (Y days a) → BoundsOn m lo hi j (days + 1) ups → Mean r Y n M (fun u s => Numerics.mc_play m_1 rule plan carry old last a j (Numerics.mc_advance lo 0 j (days + 1)) (Numerics.mc_advance hi 5 j (days + 1)) days p n u M s t r limit ups) (quota r t limit (Y days a))
  have N {k} := node_advance (lo := lo) (hi := hi) (k := k) hj
  --> N : ∀ {k : ℕ}, Node j (Numerics.mc_advance lo 0 j k) (Numerics.mc_advance hi 5 j k)
  have exit {tag d} : Mean r Y n M (fun _ _ => claim t days (two a) tag) (quota r t d (Y days a)) := by
    have : ∀ a < 11, two a < 2048 ∧ bit (two a) a = 1 := by decide
    exact .all fun _ _ => le_max_of_le_left (worth_claim ht hd (this a (by omega)).1 (this a (by omega)).2)
  --> exit : ∀ {tag d : ℕ}, Mean r Y n M (fun x x_1 => Numerics.mc_claim t days (Numerics.mc_two a) tag) (quota r t d (Y days a))
  refine .mono ?_ (quota_min (B.le_backup P))
  --> ⊢ Mean r Y n M … (quota r t (min limit (Numerics.mc_backup p ups - t)) (Y days a))
  unfold play
  extract_lets d hint note cmd k tB cost tG
  --> d hint note cmd k tB cost tG : ℕ  ⊢ (long)
  refine .ite .drop fun _ => .ite (fun _ => exit) fun go => ?_
  --> x✝ : ¬d = 0;  go : ¬(fuel = 0 ∨ days = 63 ∨ cmd % 4 = 0)  ⊢ (long)
  have hd' : days + 1 < 64 := by clear * - go hd; omega
  replace ih := @ih (fuel - 1) (by clear * - go; /-> ⊢ fuel - 1 < fuel -/ omega)
  --> ih : ∀ {n t days ups M carry old last limit : ℕ}, t < 2 ^ 27 → days < 64 → … → BoundsOn m lo hi j (days + 1) ups → Mean r Y n M (fun u s => Numerics.mc_play (fuel - 1) rule plan carry old last a j … … days p n u M s t r limit ups) (quota r t limit (Y days a))
  --> ⊢ (long)
  refine .ite (fun _ => ih ht hd B (iteInduction (fun _ => H.search_ok N P rest_all) fun _ => H.learn_ok N P))
    fun _ => .ite (fun _ => exit) fun ok => ?_
  --> x✝ : ¬cmd % 4 ≠ 3;  ok : ¬n * (t + Numerics.mc_target) < cost  ⊢ (long)
  have hG : tG < 2 ^ 27 := min_lt_of_left_lt (by simp)
  have F {t tag} (ht : t < _) := H.worth_finish (r := r) (tag := tag) N P (hY _) ht hd'
  --> F : ∀ {t tag : ℕ}, t < 2 ^ 27 → ∀ (good : ℕ), worth r Y (Numerics.mc_finish tag good j (Numerics.mc_advance lo 0 j (days + 1)) (Numerics.mc_advance hi 5 j (days + 1)) (days + 1) t ups) ≤ clip r t (if good = 0 then ZB m (X (Numerics.mc_advance lo 0 j (days + 1)) (Numerics.mc_advance hi 5 j (days + 1))) else Z m j (X (Numerics.mc_advance lo 0 j (days + 1)) (Numerics.mc_advance hi 5 j (days + 1))) 10)
  --> ⊢ (long)
  have hp := Nat.mul_le_mul_left n B.1
  --> hp : n * p ≤ n * 2 ^ 28  ⊢ (long)
  refine B.mean_bet (k := k) (tG := tG) (tB := tB) (N.ZB_le m) hr (by simp only [k]; clear * -; omega) (by simp only [k]; clear * - hp; /-> ⊢ (268435455 + n * p) / 2 ^ 28 ≤ n -/ omega)
    (Nat.add_le_of_le_sub (not_lt.1 ok) ((Nat.mul_le_mul_left k (min_le_right ..)).trans (Nat.mul_div_le ..))) (fun _ _ _ => H.audit_ok N (H.learn_ok N P))
    (fun M d t ht => ?_) fun u M s d t ht => by rw [if_pos (.inl rfl)]; exact F (ht.trans_lt (Nat.mod_lt _ (by simp))) 0
  --> ht✝ : t✝ < 2 ^ 27
  --> exit : ∀ {tag d : ℕ}, Mean r Y n M✝ (fun x x_1 => Numerics.mc_claim t✝ days (Numerics.mc_two a) tag) (quota r t✝ d (Y days a))
  --> x✝¹ : ¬d✝ = 0;  ok : ¬n * (t✝ + Numerics.mc_target) < cost;  ht : t ≤ tG  ⊢ (long)
  replace hG := ht.trans_lt hG
  --> hG : t < 2 ^ 27  ⊢ (long)
  refine .ite (fun _ => .all fun _ _ => le_max_of_le_left (F hG 1)) fun run => ?_
  --> run : ¬(1 = 0 ∨ a < 10)
  --> ⊢ Mean r Y k M (fun x1 x2 => Numerics.mc_play (fuel - 1) rule plan hint note cmd a j (Numerics.mc_tomorrow … … 0 j) (Numerics.mc_tomorrow (Numerics.mc_advance lo 0 j (days + 1)) (Numerics.mc_advance hi 5 j (days + 1)) 5 j) (days + 1) p k x1 M x2 t r (min d (Numerics.mc_getG ups - t)) Numerics.mc_NONE) (quota r t d (Z m j (Xon lo hi j (days + 1)) 10))
  obtain ⟨rfl, rfl⟩ := ha.resolve_left (run ∘ .inr)
  --> exit : ∀ {tag d : ℕ}, Mean r Y n M✝ (fun x x_1 => Numerics.mc_claim t✝ days (Numerics.mc_two 10) tag) (quota r t✝ d (Y days 10))
  --> run : ¬(1 = 0 ∨ 10 < 10);  hp : n * Numerics.mc_odds (2560 + j) ≤ n * 2 ^ 28
  --> ha : 10 < 10 ∨ 10 = 10 ∧ Numerics.mc_odds (2560 + j) = Numerics.mc_odds (2560 + j)
  --> B : Backs m (Numerics.mc_odds (2560 + j)) j (Xon lo hi j (days + 1)) (Y days 10)
  --> ih : ∀ {n t days ups M carry old last limit : ℕ}, t < 2 ^ 27 → days < 64 → Backs m (Numerics.mc_odds (2560 + j)) j (Xon lo hi j (days + 1)) (Y days 10) → BoundsOn m lo hi j (days + 1) ups → Mean r Y n M (fun u s => Numerics.mc_play (fuel - 1) rule plan carry old last 10 j … … days (Numerics.mc_odds (2560 + j)) n u M s t r limit ups) (quota r t limit (Y days 10))
  --> ⊢ Mean r Y k M (fun x1 x2 => Numerics.mc_play (fuel - 1) rule plan hint note cmd 10 j … … (days + 1) (Numerics.mc_odds (2560 + j)) k x1 M x2 t r (min d✝ (Numerics.mc_getG ups - t)) Numerics.mc_NONE) (quota r t d✝ (Z m j (Xon lo hi j (days + 1)) 10))
  simp only [tomorrow_eq hj, advance_advance]
  --> ⊢ Mean r Y k M (fun x1 x2 => Numerics.mc_play (fuel - 1) rule plan hint note cmd 10 j (Numerics.mc_advance lo 0 j (days + 1 + 1)) (Numerics.mc_advance hi 5 j (days + 1 + 1)) (days + 1) (Numerics.mc_odds (2560 + j)) k x1 M x2 t r (min d✝ (Numerics.mc_getG ups - t)) Numerics.mc_NONE) …
  refine .mono ?_ (quota_min P.1)
  --> ⊢ Mean r Y k M … (quota r t (min d✝ (Numerics.mc_getG ups - t)) (Z m j (Xon lo hi j (days + 1)) 10))
  exact hY _ ▸ ih hG hd' (hY _ ▸ H.backs_stay hj) (H.top N)

def Zafter (m : ℝ) (lo hi a : ℕ) : ℕ → ℕ → ℝ
  | 0 => Zat m lo hi
  | k + 1 => Z m (armOf a (lead lo)) (Xon lo hi (armOf a (lead lo)) (k + 1))

theorem Zat_position : Zat m (position 4 c lo hi a) (position 5 c lo hi a) = Zafter m lo hi a (getDays c) := by
  have e n : Numerics.mc_moved lo hi 0 (armOf a (lead lo)) n = advance lo 0 (armOf a (lead lo)) n ∧
      Numerics.mc_moved lo hi 5 (armOf a (lead lo)) n = advance hi 5 (armOf a (lead lo)) n := by
    simp +contextual [Numerics.mc_moved, stayed, tomorrow_eq (armOf_lt (lead_lt lo))]
  simp only [position, e]
  cases getDays c with
  | zero => simp [Zafter]
  | succ k =>
    --> k : ℕ  ⊢ (long)
    have := armOf_lt (a := a) (lead_lt lo)
    --> this : Numerics.mc_armOf a (Numerics.mc_lead lo) < 10  ⊢ (long)
    have := (advance_bytes lo 0 (armOf a (lead lo)) (k + 1)).1
    --> this : Numerics.mc_advance lo 0 (Numerics.mc_armOf a (Numerics.mc_lead lo)) (k + 1) < 2 ^ 40
    --> ⊢ (long)
    simp only [Zafter, Zat, Nat.reduceEqDiff, Nat.add_one_ne_zero, if_true, if_false]
    exact congrArg₂ (Z m) (by rw [lead]; omega) (X_congr (by omega) (by omega))

theorem Mean.coin {f : ℕ → ℕ → ℕ} (h : Mean r Y n M f y) : ∑ u ∈ range (n * M), worth r Y (f (u / M) (u % M)) ≤ (n * M : ℕ) * y := by
  refine le_of_eq_of_le ?_ (h.1.trans_eq (by push_cast; /-> ⊢ ↑M * (↑n * y) = ↑n * ↑M * y -/ ring))
  --> ⊢ ∑ u ∈ range (n * M), worth r Y (f (u / M) (u % M)) = ∑ s ∈ range M, ∑ u ∈ range n, worth r Y (f u s)
  simp only [sum_range]
  --> ⊢ ∑ i, worth r Y (f (↑i / M) (↑i % M)) = ∑ i, ∑ i_1, worth r Y (f ↑i_1 ↑i)
  rw [← Fintype.sum_prod_type_right', ← finProdFinEquiv.symm.sum_comp]; /-> ⊢ … = ∑ i, worth r Y (f ↑(finProdFinEquiv.symm i).1 ↑(finProdFinEquiv.symm i).2) -/ rfl

theorem ite_swap {P Q : Prop} {_ : Decidable P} {_ : Decidable Q} : (if P then 0 else if Q then 0 else n) = if Q then 0 else if P then 0 else n := by
  split_ifs <;> rfl

def Keeps (r M k t : ℕ) (z : ℝ) : Prop := k = M ∨ 0 < k ∧ k ≤ M ∧ M * (z - t) ≤ k * r

theorem keeps (h : z ≤ c) (hn : n ≤ r) (hM : 0 < M) : Keeps r M (if c - t < n then M * (c - t) / n + 1 else M) t z := by
  refine iteInduction (motive := (Keeps r M · t z)) (fun l => .inr ⟨by simp, Nat.div_lt_of_lt_mul (by rw [mul_comm]; gcongr), ?_⟩) fun _ => .inl rfl
  --> l : c - t < n  ⊢ ↑M * (z - ↑t) ≤ ↑(M * (c - t) / n + 1) * ↑r
  have : (c : ℝ) ≤ (c - t : ℕ) + t := mod_cast le_tsub_add
  grw [h, this, add_sub_cancel_right, ← hn, mul_comm _ (n : ℝ)]
  --> ⊢ ↑M * ↑(c - t) ≤ ↑n * ↑(M * (c - t) / n + 1)
  exact_mod_cast le_mul_succ (by omega) _

theorem Mean.gamble {f : ℕ → ℕ → ℕ} {d : ℕ} (hk : Keeps r M k t z) (hz : z ≤ c) (hd : c - t = d)
    (h : Mean r Y n k f (quota r (t - levy d k M) (d + levy d k M) z)) :
    Mean r Y n M (fun u s => if k < M ∧ k ≤ s then 0 else if d = 0 then 0 else if t < levy d k M then 1 else f u s) (clip r t z) := by
  have he : k < M → 0 < k → d * (M - k) ≤ k * levy d k M := fun l p => by rw [levy, if_pos l]; /-> l : k < M;  p : 0 < k  ⊢ d * (M - k) ≤ k * (d * (M - k) / k + 1) -/ exact le_mul_succ p _
  have h0 : k = M → levy d k M = 0 := fun e => if_neg (by omega)
  generalize levy d k M = e at *
  --> e : ℕ;  h : Mean r Y n k f (quota r (t - e) (d + e) z);  he : k < M → 0 < k → d * (M - k) ≤ k * e
  --> h0 : k = M → e = 0
  --> ⊢ Mean r Y n M (fun u s => if k < M ∧ k ≤ s then 0 else if d = 0 then 0 else if t < e then 1 else f u s) (clip r t z)
  replace hz : z ≤ d + t := hz.trans (by norm_cast; /-> ⊢ c ≤ d + t -/ omega)
  have e0 := e.cast_nonneg (α := ℝ)
  --> e0 : 0 ≤ ↑e
  obtain rfl | pos := eq_or_ne d 0
  --> hd : c - t = 0;  h : Mean r Y n k f (quota r (t - e) (0 + e) z)
  --> he : k < M → 0 < k → 0 * (M - k) ≤ k * e;  hz : z ≤ ↑0 + ↑t
  --> ⊢ Mean r Y n M (fun u s => if k < M ∧ k ≤ s then 0 else if 0 = 0 then 0 else if t < e then 1 else f u s) (clip r t z)
  · exact .all fun _ _ => worth_settled (by simpa using hz)
  --> pos : d ≠ 0
  replace h : Mean r Y n k (if t < e then 1 else f · ·) (clip r t (z + e)) := .ite (fun _ => .all (by simp [worth, clip_nonneg])) fun l => h.mono <| by
    --> l : ¬t < e  ⊢ quota r (t - e) (d + e) z ≤ clip r t (z + ↑e)
    rw [quota, clip, clip, Nat.cast_sub (not_lt.1 l), Nat.cast_add]
    --> ⊢ max (max 0 (min (↑r) (↑t - ↑e + ↑r - z))) (↑r - (↑d + ↑e)) ≤ max 0 (min (↑r) (↑t + ↑r - (z + ↑e)))
    exact max_le (le_of_eq (by ring_nf)) (le_max_of_le_right (le_min (by linarith [d.cast_nonneg (α := ℝ)]) (by linarith)))
  obtain rfl | ne := eq_or_ne k M
  --> hk : Keeps r k k t z;  he : k < k → 0 < k → d * (k - k) ≤ k * e;  h0 : k = k → e = 0
  --> ⊢ Mean r Y n k (fun u s => if k < k ∧ k ≤ s then 0 else …) (clip r t z)
  · simpa [h0, pos] using h
  --> ne : k ≠ M
  obtain ⟨p, le, hk⟩ := hk.resolve_left ne
  --> p : 0 < k;  le : k ≤ M;  hk : ↑M * (z - ↑t) ≤ ↑k * ↑r
  replace he := he (by omega) p
  --> he : d * (M - k) ≤ k * e
  have lt := le.lt_of_ne ne
  --> lt : k < M
  obtain ⟨l, rfl⟩ := Nat.exists_eq_add_of_le le
  --> l : ℕ;  hk✝ : Keeps r (k + l) k t z;  h0 : k = k + l → e = 0;  ne : k ≠ k + l;  le : k ≤ k + l
  --> hk : ↑(k + l) * (z - ↑t) ≤ ↑k * ↑r;  he : d * (k + l - k) ≤ k * e;  lt : k < k + l
  --> ⊢ Mean r Y n (k + l) (fun u s => if k < k + l ∧ k ≤ s then 0 else …) (clip r t z)
  constructor
  --> ⊢ ∑ s ∈ range (k + l), ∑ u ∈ range n, worth r Y (if k < k + l ∧ k ≤ s then 0 else …) ≤ ↑(k + l) * (↑n * clip r t z)
  rw [sum_range_add, sum_congr rfl fun s hs => by simp only [(mem_range.1 hs).not_ge, pos, and_false, if_false]; /-> s : ℕ;  hs : s ∈ range k  ⊢ ∑ x ∈ range n, worth r Y (if t < e then 1 else f x s) = ?m.406 s -/ rfl]
  --> ⊢ ∑ s ∈ range k, ∑ x ∈ range n, worth r Y (if t < e then 1 else f x s) + ∑ x ∈ range l, ∑ u ∈ range n, worth r Y (if k < k + l ∧ k ≤ k + x then 0 else if d = 0 then 0 else if t < e then 1 else f u (k + x)) ≤ ↑(k + l) * (↑n * clip r t z)
  refine (add_le_add h.1 (Mean.all fun _ _ => worth_le).1).trans ?_
  --> ⊢ ↑k * (↑n * clip r t (z + ↑e)) + ↑l * (↑n * ↑r) ≤ ↑(k + l) * (↑n * clip r t z)
  suffices k * clip r t (z + e) + l * r ≤ (k + l : ℕ) * clip r t z by linear_combination (n : ℝ) * this
  rw [Nat.add_sub_cancel_left] at he
  --> he : d * l ≤ k * e
  rify at he hk ⊢
  --> he : ↑d * ↑l ≤ ↑k * ↑e;  hk : (↑k + ↑l) * (z - ↑t) ≤ ↑k * ↑r
  --> ⊢ ↑k * clip r t (z + ↑e) + ↑l * ↑r ≤ (↑k + ↑l) * clip r t z
  obtain o | o := le_total z t
  --> o : z ≤ ↑t
  · grw [clip_eq o, clip_le, add_mul]
  --> o : ↑t ≤ z
  grw [← show t + r - z ≤ clip r t z from le_max_of_le_right (le_min (by linarith) le_rfl)]
  --> ⊢ ↑k * clip r t (z + ↑e) + ↑l * ↑r ≤ (↑k + ↑l) * (↑t + ↑r - z)
  by_cases alive : z + e ≤ t + r
  --> alive : z + ↑e ≤ ↑t + ↑r
  · grw [clip_le_sub alive]; /-> ⊢ ↑k * (↑t + ↑r - (z + ↑e)) + ↑l * ↑r ≤ (↑k + ↑l) * (↑t + ↑r - z) -/ linear_combination he + (l : ℝ) * hz
  --> alive : ¬z + ↑e ≤ ↑t + ↑r
  · rw [clip_lost alive]; /-> ⊢ ↑k * 0 + ↑l * ↑r ≤ (↑k + ↑l) * (↑t + ↑r - z) -/ linear_combination hk

theorem Tables.worth_step (H : Tables m) (hr : 0 < r) (ha : a < 11) (fuel rule counts news c lo hi : ℕ) :
    ∑ u ∈ range (2 ^ 63), worth r (Zafter m lo hi a) (let k := retained r counts a c lo hi (peek a lo hi)
      if k < 2 ^ 31 ∧ k ≤ u % 2 ^ 31 then 0 else step u k fuel rule r counts news c lo hi a (peek a lo hi)) ≤
      (2 ^ 63 : ℕ) * clip r (getT c) (Zat m lo hi a) := by
  have hj := armOf_lt (a := a) (lead_lt lo)
  --> hj : Numerics.mc_armOf a (Numerics.mc_lead lo) < 10
  have N {k} := node_advance (lo := lo) (hi := hi) (k := k) hj
  --> N : ∀ {k : ℕ}, Node (Numerics.mc_armOf a (Numerics.mc_lead lo)) (Numerics.mc_advance lo 0 (Numerics.mc_armOf a (Numerics.mc_lead lo)) k) (Numerics.mc_advance hi 5 (Numerics.mc_armOf a (Numerics.mc_lead lo)) k)
  have B := H.backs (lead_lt lo) a lo hi
  --> B : Backs m (Numerics.mc_prob a (Numerics.mc_lead lo) lo hi) (Numerics.mc_armOf a (Numerics.mc_lead lo)) (Xon lo hi (Numerics.mc_armOf a (Numerics.mc_lead lo)) 1) (Z m (Numerics.mc_lead lo) (X lo hi) a)
  have K : Keeps r (2 ^ 31) (retained r counts a c lo hi (peek a lo hi)) (getT c) (Zat m lo hi a) :=
    keeps (M := 2147483648) (B.le_backup (H.peek_ok a lo hi)) (min_le_left ..) (by simp)
  generalize retained r counts a c lo hi (peek a lo hi) = k at K ⊢
  --> k : ℕ;  K : Keeps r (2 ^ 31) k (Numerics.mc_getT c) (Zat m lo hi a)
  --> ⊢ ∑ u ∈ range (2 ^ 63), worth r (Zafter m lo hi a) (let k := k; …) ≤ …
  dsimp only
  --> ⊢ ∑ u ∈ range (2 ^ 63), worth r (Zafter m lo hi a) (if k < 2 ^ 31 ∧ k ≤ u % 2 ^ 31 then 0 else …) ≤ …
  unfold step
  revert K
  rw [show 2 ^ 63 = 2 ^ 32 * 2 ^ 31 from rfl]
  generalize 2 ^ 32 = n, 2 ^ 31 = M
  --> n M : ℕ  ⊢ (long)
  intro K
  --> K : Keeps r M k (Numerics.mc_getT c) (Zat m lo hi a)  ⊢ (long)
  extract_lets j lo' hi' p plan ups limit fine
  --> j lo' hi' p plan ups limit fine : ℕ
  --> ⊢ ∑ u ∈ range (n * M), worth r (Zafter m lo hi a) (if k < M ∧ k ≤ u % M then 0 else if limit = 0 then 0 else if Numerics.mc_getT c < fine then 1 else Numerics.mc_play fuel rule (plan - fine / 128 * 2 ^ 27) 0 0 0 a j lo' hi' 0 p n (u / M) k (u % M) (Numerics.mc_getT c - fine) r (limit + fine) ups) ≤ ↑(n * M) * …
  obtain ⟨e : lo' = _, e' : hi' = _⟩ := tomorrow_eq (lo := lo) (hi := hi) hj
  --> e : lo' = Numerics.mc_advance lo 0 (Numerics.mc_armOf a (Numerics.mc_lead lo)) 1
  --> e' : hi' = Numerics.mc_advance hi 5 (Numerics.mc_armOf a (Numerics.mc_lead lo)) 1
  have P := H.peek_ok a lo hi
  --> P : BoundsOn m lo hi (Numerics.mc_armOf a (Numerics.mc_lead lo)) 1 (Numerics.mc_peek a lo hi)
  replace P : BoundsOn m lo hi j 1 ups := iteInduction (fun _ => by rw [e, e']; exact H.search_ok N P rest_all) fun _ => P
  clear_value ups lo' hi'; subst e e'
  refine Mean.coin (f := fun u s => if k < M ∧ k ≤ s then 0 else if limit = 0 then 0 else if getT c < fine then 1 else play _ _ _ _ _ _ _ _ _ _ _ _ n u k s ..)
    (.gamble K ?_ (show _ - _ = limit from rfl) ?_)
  swap
  · exact H.worth_play (days := 0) hr hj (fun _ => rfl) (by grind only [prob, armOf]) (Nat.sub_lt_of_lt (Nat.mod_lt _ (by simp))) (by simp) B P
  --> ⊢ Zat m lo hi a ≤ ↑(if a < 10 then Numerics.mc_backup p ups else Numerics.mc_lookG (plan / 2 % 64) j lo hi)
  split
  --> h✝ : a < 10  ⊢ Zat m lo hi a ≤ ↑(Numerics.mc_backup p ups)
  · exact B.le_backup P
  --> h✝ : ¬a < 10  ⊢ Zat m lo hi a ≤ ↑(Numerics.mc_lookG (plan / 2 % 64) j lo hi)
  obtain rfl : a = 10 := by omega
  --> ⊢ Zat m lo hi 10 ≤ ↑(Numerics.mc_lookG (plan / 2 % 64) j lo hi)
  exact H.lookG hj

theorem Tables.raffle_eq (H : Tables m) {u : ℕ} (h : k ≠ 0 ∨ 2 ^ 63 / (r + n) * n ≤ u ∨ r < Zat m lo hi a - getT c) :
    raffle u n r k a c lo hi (peek a lo hi) = 1 := by
  have hj := armOf_lt (a := a) (lead_lt lo)
  --> hj : Numerics.mc_armOf a (Numerics.mc_lead lo) < 10
  simp only [raffle, tomorrow_eq hj]
  refine ite_eq_left_iff.2 fun no => if_neg fun le => ?_
  --> no : ¬(k ≠ 0 ∨ 2 ^ 63 / (r + n) * n ≤ u)
  --> le : Numerics.mc_backup (Numerics.mc_prob a (Numerics.mc_lead lo) lo hi) (Numerics.mc_search 2000 (Numerics.mc_ticket c r) 0 (Numerics.mc_armOf a (Numerics.mc_lead lo)) (Numerics.mc_advance lo 0 (Numerics.mc_armOf a (Numerics.mc_lead lo)) 1) (Numerics.mc_advance hi 5 (Numerics.mc_armOf a (Numerics.mc_lead lo)) 1) (Numerics.mc_prob a (Numerics.mc_lead lo) lo hi) (Numerics.mc_peek a lo hi) 1023 0) ≤ Numerics.mc_getT c + r
  --> ⊢ False
  have := ((H.backs (lead_lt lo) a lo hi).le_backup (H.search_ok (node_advance hj) (H.peek_ok a lo hi) rest_all)).trans (Nat.cast_le.2 le)
  --> this : Z m (Numerics.mc_lead lo) (X lo hi) a ≤ ↑(Numerics.mc_getT c + r)
  exact ((or_assoc.2 h).resolve_left no).not_ge (sub_le_iff_le_add'.2 (this.trans_eq (Nat.cast_add ..)))

theorem sum_raffle (hr : 0 < r) : ∑ u ∈ range M, (if M / (r + n) * n ≤ u ∨ r < z - t then clip r t z else r) ≤ M * (r / (r + n : ℕ) * clip (r + n) t z) := by
  obtain lost | ok := lt_or_ge (r : ℝ) (z - t)
  --> lost : ↑r < z - ↑t
  · exact sum_le_mul fun _ => by rw [if_pos (.inr lost), clip_lost (by linarith)]; /-> ⊢ 0 ≤ ↑r / ↑(r + n) * clip (r + n) t z -/ exact mul_nonneg (by positivity) clip_nonneg
  --> ok : z - ↑t ≤ ↑r
  have le : M / (r + n) * n * (r + n) ≤ M * n := by grw [mul_right_comm, Nat.div_mul_le_self]
  generalize M / (r + n) * n = k at le
  --> k : ℕ;  le : k * (r + n) ≤ M * n
  --> ⊢ (∑ u ∈ range M, if k ≤ u ∨ ↑r < z - ↑t then clip r t z else ↑r) ≤ ↑M * (↑r / ↑(r + n) * clip (r + n) t z)
  obtain ⟨l, rfl⟩ := Nat.exists_eq_add_of_le (show k ≤ M by nlinarith)
  --> l : ℕ;  le : k * (r + n) ≤ (k + l) * n
  --> ⊢ (∑ u ∈ range (k + l), …) ≤ ↑(k + l) * (↑r / ↑(r + n) * clip (r + n) t z)
  have e : clip (r + n) t z = clip r t z + n := by have := n.cast_nonneg (α := ℝ); have := r.cast_nonneg (α := ℝ); rw [clip, clip, Nat.cast_add]; clear le hr; /-> this✝ : 0 ≤ ↑n;  this : 0 ≤ ↑r  ⊢ max 0 (min (↑r + ↑n) (↑t + (↑r + ↑n) - z)) = max 0 (min (↑r) (↑t + ↑r - z)) + ↑n -/ grind
  rw [sum_range_add, sum_congr rfl fun u hu => if_neg (by simpa [ok] using hu), e, div_mul_eq_mul_div, ← mul_div_assoc, le_div_iff₀ (by positivity)]
  --> ⊢ (∑ x ∈ range k, ↑r + ∑ x ∈ range l, if k ≤ k + x ∨ ↑r < z - ↑t then clip r t z else ↑r) * ↑(r + n) ≤ ↑(k + l) * (↑r * (clip r t z + ↑n))
  rify at le
  --> le : ↑k * (↑r + ↑n) ≤ (↑k + ↑l) * ↑n
  have := sub_nonneg.2 (@clip_le t r z)
  --> this : 0 ≤ ↑r - clip r t z
  simp only [Nat.le_add_right, true_or, if_true, sum_const, card_range, nsmul_eq_mul, Nat.cast_add]
  --> ⊢ (↑k * ↑r + ↑l * clip r t z) * (↑r + ↑n) ≤ (↑k + ↑l) * (↑r * (clip r t z + ↑n))
  linear_combination (r - clip r t z) * le

end
end Engine

end

section -- J2.Engine.Rows


/-! What the final check says about a tape: segments are intervals, and every duty is met exactly once, in order. -/
namespace Engine
open Finset

variable {w : ℕ → ℕ} {v : ℕ → ℕ → ℕ} {p q r s a i k path col : ℕ}

structure Legal (w : ℕ → ℕ) : Prop where
  first : kind (w (6 * 0)) = 3
  last : kind (w (6 * rows)) = 3
  count : ∑ p ∈ range rows, (ones (duties w p) + (1 - meets w p)) = rows
  row : ∀ l < rows, sound w l ≠ 0

theorem of_ite_ne_zero {P : Prop} {_ : Decidable P} (h : (if P then 1 else 0) ≠ 0) : P := by simpa using h

theorem label_eq (l : ℕ) : label l = 4 * start l + kind l ∧ kind l < 4 := by unfold start kind; /-> ⊢ Numerics.mc_label l = 4 * (Numerics.mc_label l / 4) + Numerics.mc_label l % 4 ∧ Numerics.mc_label l % 4 < 4 -/ omega
theorem low_eq (l : ℕ) : l % 2 ^ 32 = 2 ^ 28 * action l + parent l ∧ parent l < 2 ^ 28 ∧ action l < 16 := by
  unfold action parent; /-> ⊢ l % 2 ^ 32 = 2 ^ 28 * (l / 2 ^ 28 % 16) + l % 2 ^ 28 ∧ l % 2 ^ 28 < 2 ^ 28 ∧ l / 2 ^ 28 % 16 < 16 -/ omega
theorem kind_congr (h : label p = label q) : kind p = kind q := by rw [kind, kind, h]
theorem start_congr (h : label p = label q) : start p = start q := by rw [start, start, h]

theorem sound_of_routine (h : routine w p = 1) : sound w p ≠ 0 := by
  refine (if_pos ?_).trans_ne one_ne_zero
  simp only [routine] at h
  split at h
  --> h✝ : Numerics.mc_kind (w (6 * (p + 1))) = 0;  h : 1 - Numerics.mc_meets w p = 1  ⊢ (long)
  · simp [*, show meets w p = 0 by omega]
  --> h✝ : ¬Numerics.mc_kind (w (6 * (p + 1))) = 0  ⊢ (long)
  obtain ⟨h1, h2, h3, h4, h5, h6, h7, h8, k, e, lt, ha, h⟩ := of_ite_eq_one h
  --> h1 : Numerics.mc_bit (Numerics.mc_wants (w (6 * Numerics.mc_parent (w (6 * (p + 1))) + 3))) (Numerics.mc_action (w (6 * (p + 1)))) = 1
  --> h2 : Numerics.mc_used (w (6 * Numerics.mc_parent (w (6 * (p + 1))) + 2)) (Numerics.mc_stack (w (6 * Numerics.mc_parent (w (6 * (p + 1))) + 2)) (Numerics.mc_action (w (6 * (p + 1))))) < 7
  --> h3 : w (6 * (p + 1) + 3) ≠ 1;  h4 : w (6 * (p + 1) + 2) = w (6 * p + 2)
  --> h5 : Numerics.mc_label (w (6 * Numerics.mc_parent (w (6 * (p + 1))))) = Numerics.mc_label (w (6 * Numerics.mc_parent (w (6 * p))))
  --> h6 : Numerics.mc_kind (w (6 * Numerics.mc_parent (w (6 * (p + 1))))) ≠ 0
  --> h7 : Numerics.mc_kind (w (6 * Numerics.mc_parent (w (6 * (p + 1))))) ≠ 3
  --> h8 : Numerics.mc_phase (w (6 * Numerics.mc_parent (w (6 * (p + 1))) + 2)) ≤ p
  --> k : Numerics.mc_kind (w (6 * (p + 1))) = 2;  e : w (6 * (p + 1)) / 2 ^ 28 = w (6 * p) / 2 ^ 28
  --> lt : w (6 * p) < w (6 * (p + 1));  ha : Numerics.mc_action (w (6 * (p + 1))) < 11
  --> h : Numerics.mc_parent (w (6 * (p + 1))) < Numerics.mc_start (w (6 * (p + 1))) ∧ Numerics.mc_parent (w (6 * (p + 1))) ≤ p
  --> ⊢ (long)
  obtain ⟨l, a, lt⟩ : label (w (6 * p)) = label (w (6 * (p + 1))) ∧ action (w (6 * p)) = action (w (6 * (p + 1))) ∧
    w (6 * p) % 2 ^ 32 < w (6 * (p + 1)) % 2 ^ 32 := by unfold label action; /-> ⊢ w (6 * p) / 2 ^ 32 = w (6 * (p + 1)) / 2 ^ 32 ∧ w (6 * p) / 2 ^ 28 % 16 = w (6 * (p + 1)) / 2 ^ 28 % 16 ∧ … -/ omega
  simp [-Nat.reducePow, meets, duties, turn, home, k, l, a, lt.ne', lt.le, ha, h1, h2, h3, h4, h5, start_congr h5, h6, h7, h8, h]

theorem payoff_le {c : ℝ} (hc : 0 ≤ c) (h : Legal w → wealth w rows ≤ c) : payoff w ≤ c := by
  unfold payoff; split_ifs with l
  swap; /-> l : ¬(Numerics.mc_kind (w 0) = 3 ∧ Numerics.mc_kind (w (6 * Numerics.mc_rows)) = 3 ∧ ∑ row_ ∈ range Numerics.mc_rows, Numerics.mc_booked w row_ = Numerics.mc_rows)  ⊢ ↑0 ≤ c -/ simpa
  --> l : Numerics.mc_kind (w 0) = 3 ∧ Numerics.mc_kind (w (6 * Numerics.mc_rows)) = 3 ∧ ∑ row_ ∈ range Numerics.mc_rows, Numerics.mc_booked w row_ = Numerics.mc_rows
  --> ⊢ ↑(Numerics.mc_wealth w Numerics.mc_rows) ≤ c
  have ok p (hp : p ∈ range rows) : routine w p = 1 ∨ sound w p ≠ 0 := by_contra fun no => by
    --> p : ℕ;  hp : p ∈ range Numerics.mc_rows
    --> no : ¬(Numerics.mc_routine w p = 1 ∨ Numerics.mc_sound w p ≠ 0)  ⊢ False
    have := (single_le_sum (by simp) hp).trans l.2.2.le
    --> this : Numerics.mc_booked w p ≤ Numerics.mc_rows
    simp only [booked, if_neg no] at this
    --> this : Numerics.mc_ones (Numerics.mc_duties w p) + (1 - Numerics.mc_meets w p) + (Numerics.mc_rows + 1) ≤ Numerics.mc_rows
    omega
  exact h ⟨l.1, l.2.1, (sum_congr rfl fun p hp => by simp only [booked, if_pos (ok p hp), add_zero]).trans l.2.2,
    fun p hp => (ok p (mem_range.2 hp)).elim sound_of_routine id⟩

def Meets (w : ℕ → ℕ) (r : ℕ) : Prop := r ≤ rows ∧ w (6 * r) % 2 ^ 32 ≠ w (6 * (r - 1)) % 2 ^ 32
def Holds (w : ℕ → ℕ) (p : ℕ) : Prop := p ≤ rows ∧ kind (w (6 * p)) ≠ 0 ∧ kind (w (6 * p)) ≠ 3
noncomputable def key (w : ℕ → ℕ) (r : ℕ) : ℕ := 2 ^ 32 * turn w (w (6 * r)) + w (6 * r) % 2 ^ 32

theorem turn_congr (h : p % 2 ^ 32 = q % 2 ^ 32) : turn w p = turn w q := by
  have := low_eq p; have := low_eq q
  --> this✝ : p % 2 ^ 32 = 2 ^ 28 * Numerics.mc_action p + Numerics.mc_parent p ∧ Numerics.mc_parent p < 2 ^ 28 ∧ Numerics.mc_action p < 16
  --> this : q % 2 ^ 32 = 2 ^ 28 * Numerics.mc_action q + Numerics.mc_parent q ∧ Numerics.mc_parent q < 2 ^ 28 ∧ Numerics.mc_action q < 16
  rw [turn, turn, show parent p = parent q by omega, show action p = action q by omega]

theorem Holds.duties_eq (h : Holds w p) : duties w p = wants (w (6 * p + 3)) := by simp [duties, h.2]

theorem bit_marker (h : bit 4096 a = 1) : ¬a < 11 := fun l => by interval_cases a <;> simp [bit_eq] at h

/-- Children belong to the same segment iff they have the same origin. -/
noncomputable def origin (w : ℕ → ℕ) (r : ℕ) : ℕ × ℕ := (action (w (6 * r)), label (w (6 * parent (w (6 * r)))))

structure Child (w : ℕ → ℕ) (r p a : ℕ) : Prop where
  met : Meets w r
  action_lt : a < 11
  holds : Holds w p
  wanted : bit (wants (w (6 * p + 3))) a = 1
  joins : if origin w r = origin w (r - 1) then label (w (6 * r)) = label (w (6 * (r - 1))) else start (w (6 * r)) = r
  rest : p < start (w (6 * r)) ∧ home w p < r ∧ used (w (6 * p + 2)) (stack (w (6 * p + 2)) a) < 7 ∧ w (6 * r + 3) ≠ 1

/-- Row `p` is row `i` of a segment that looks like `v`. -/
structure At (w : ℕ → ℕ) (path : ℕ) (v : ℕ → ℕ → ℕ) (i p : ℕ) : Prop where
  holds : Holds w p
  path_eq : w (6 * p + 2) = path
  view_eq : view w (rows + 1) (label (w (6 * p))) = v
  index : start (w (6 * p)) + i = p

theorem At.word (h : At w path v i p) (col : ℕ) (hc : 3 ≤ col ∧ col < 6 := by decide) : w (6 * p + col) = v i col := by
  rw [← h.view_eq, view, ← start, h.index, if_pos ⟨hc.1, hc.2, Nat.lt_succ_of_le h.holds.1, rfl⟩]

namespace Legal
variable (L : Legal w)
include L

theorem segment (h : Holds w p) : start (w (6 * p)) ≤ p ∧
    ∀ q, start (w (6 * p)) ≤ q → q ≤ p → label (w (6 * q)) = label (w (6 * p)) ∧ w (6 * q + 2) = w (6 * p + 2) := by
  induction p with
  --> h : Holds w 0
  --> ⊢ Numerics.mc_start (w (6 * 0)) ≤ 0 ∧ ∀ (q : ℕ), Numerics.mc_start (w (6 * 0)) ≤ q → q ≤ 0 → Numerics.mc_label (w (6 * q)) = Numerics.mc_label (w (6 * 0)) ∧ w (6 * q + 2) = w (6 * 0 + 2)
  | zero => exact (h.2.2 L.first).elim
  | succ p ih =>
    --> ih : Holds w p → Numerics.mc_start (w (6 * p)) ≤ p ∧ ∀ (q : ℕ), Numerics.mc_start (w (6 * p)) ≤ q → q ≤ p → Numerics.mc_label (w (6 * q)) = Numerics.mc_label (w (6 * p)) ∧ w (6 * q + 2) = w (6 * p + 2)
    --> h : Holds w (p + 1)
    --> ⊢ Numerics.mc_start (w (6 * (p + 1))) ≤ p + 1 ∧ ∀ (q : ℕ), Numerics.mc_start (w (6 * (p + 1))) ≤ q → q ≤ p + 1 → Numerics.mc_label (w (6 * q)) = Numerics.mc_label (w (6 * (p + 1))) ∧ w (6 * q + 2) = w (6 * (p + 1) + 2)
    obtain e | ⟨e, e'⟩ := ((of_ite_ne_zero (L.row p h.1)).1.resolve_left h.2.1).resolve_left h.2.2
    --> e : Numerics.mc_start (w (6 * (p + 1))) = p + 1
    · grind only
    --> e : Numerics.mc_label (w (6 * (p + 1))) = Numerics.mc_label (w (6 * p))
    --> e' : w (6 * (p + 1) + 2) = w (6 * p + 2)
    · have := ih ⟨Nat.le_of_succ_le h.1, kind_congr e ▸ h.2⟩
      --> this : Numerics.mc_start (w (6 * p)) ≤ p ∧ ∀ (q : ℕ), Numerics.mc_start (w (6 * p)) ≤ q → q ≤ p → Numerics.mc_label (w (6 * q)) = Numerics.mc_label (w (6 * p)) ∧ w (6 * q + 2) = w (6 * p + 2)
      have := start_congr e
      --> this : Numerics.mc_start (w (6 * (p + 1))) = Numerics.mc_start (w (6 * p))
      grind only

theorem root (hp : p ≤ rows) (h : kind (w (6 * p)) = 1) : p < home w p ∧ home w p ≤ rows ∧ kind (w (6 * home w p)) = 3 := by
  cases p with
  --> hp : 0 ≤ Numerics.mc_rows;  h : Numerics.mc_kind (w (6 * 0)) = 1
  --> ⊢ 0 < Numerics.mc_home w 0 ∧ Numerics.mc_home w 0 ≤ Numerics.mc_rows ∧ Numerics.mc_kind (w (6 * Numerics.mc_home w 0)) = 3
  | zero => cases h ▸ L.first
  --> hp : p + 1 ≤ Numerics.mc_rows;  h : Numerics.mc_kind (w (6 * (p + 1))) = 1
  --> ⊢ p + 1 < Numerics.mc_home w (p + 1) ∧ Numerics.mc_home w (p + 1) ≤ Numerics.mc_rows ∧ Numerics.mc_kind (w (6 * Numerics.mc_home w (p + 1))) = 3
  | succ p => exact (of_ite_ne_zero (L.row p hp)).2.1.resolve_left (· h)

theorem view_stop (h : Holds w p) (hs : p < s) (hs' : s ≤ rows) (ne : label (w (6 * s)) ≠ label (w (6 * p))) :
    view w s (label (w (6 * p))) = view w (rows + 1) (label (w (6 * p))) := by
  ext i col
  --> i col : ℕ
  --> ⊢ Numerics.mc_view w s (Numerics.mc_label (w (6 * p))) i col = Numerics.mc_view w (Numerics.mc_rows + 1) (Numerics.mc_label (w (6 * p))) i col
  refine if_congr (and_congr_right' (and_congr_right' (and_congr_left fun e => ⟨by omega, fun l => ?_⟩))) rfl rfl
  --> e : Numerics.mc_label (w (6 * (Numerics.mc_label (w (6 * p)) / 4 + i))) = Numerics.mc_label (w (6 * p))
  --> l : Numerics.mc_label (w (6 * p)) / 4 + i < Numerics.mc_rows + 1
  --> ⊢ Numerics.mc_label (w (6 * p)) / 4 + i < s
  have := (L.segment ⟨Nat.le_of_lt_succ l, kind_congr e ▸ h.2⟩).2 s
  --> this : Numerics.mc_start (w (6 * (Numerics.mc_label (w (6 * p)) / 4 + i))) ≤ s → s ≤ Numerics.mc_label (w (6 * p)) / 4 + i → Numerics.mc_label (w (6 * s)) = Numerics.mc_label (w (6 * (Numerics.mc_label (w (6 * p)) / 4 + i))) ∧ w (6 * s + 2) = w (6 * (Numerics.mc_label (w (6 * p)) / 4 + i) + 2)
  have := (L.segment h).1
  --> this : Numerics.mc_start (w (6 * p)) ≤ p
  have := start_congr e
  --> this : Numerics.mc_start (w (6 * (Numerics.mc_label (w (6 * p)) / 4 + i))) = Numerics.mc_start (w (6 * p))
  omega

theorem at_self (h : Holds w p) : At w (w (6 * p + 2)) (view w (rows + 1) (label (w (6 * p)))) (p - start (w (6 * p))) p :=
  ⟨h, rfl, rfl, Nat.add_sub_of_le (L.segment h).1⟩

theorem at_label (h : At w path v i p) (hq : q ≤ rows) (e : label (w (6 * q)) = label (w (6 * p))) : At w path v (q - start (w (6 * p))) q := by
  have H : Holds w q := ⟨hq, kind_congr e ▸ h.holds.2⟩
  have first {p} (H : Holds w p) := ((L.segment H).2 _ le_rfl (L.segment H).1).2
  --> first : ∀ {p : ℕ}, Holds w p → w (6 * Numerics.mc_start (w (6 * p)) + 2) = w (6 * p + 2)
  have := L.at_self H
  --> this : At w (w (6 * q + 2)) (Numerics.mc_view w (Numerics.mc_rows + 1) (Numerics.mc_label (w (6 * q)))) (q - Numerics.mc_start (w (6 * q))) q
  rwa [← first H, start_congr e, first h.holds, e, h.path_eq, h.view_eq] at this

theorem at_wanted (h : At w path v i p) (hk : bit (wants (v k 3)) a = 1) :
    ∃ q, At w path v k q ∧ label (w (6 * q)) = label (w (6 * p)) := by
  rw [← h.view_eq, view, ← start] at hk
  --> hk : Numerics.mc_bit (Numerics.mc_wants (if 3 ≤ 3 ∧ 3 < 6 ∧ Numerics.mc_start (w (6 * p)) + k < Numerics.mc_rows + 1 ∧ Numerics.mc_label (w (6 * (Numerics.mc_start (w (6 * p)) + k))) = Numerics.mc_label (w (6 * p)) then w (6 * (Numerics.mc_start (w (6 * p)) + k) + 3) else 0)) a = 1
  split_ifs at hk with c
  --> c : 3 ≤ 3 ∧ 3 < 6 ∧ Numerics.mc_start (w (6 * p)) + k < Numerics.mc_rows + 1 ∧ Numerics.mc_label (w (6 * (Numerics.mc_start (w (6 * p)) + k))) = Numerics.mc_label (w (6 * p))
  --> hk : Numerics.mc_bit (Numerics.mc_wants (w (6 * (Numerics.mc_start (w (6 * p)) + k) + 3))) a = 1
  · exact ⟨_, by simpa using L.at_label h (by omega) c.2.2.2, c.2.2.2⟩
  --> c : ¬(3 ≤ 3 ∧ 3 < 6 ∧ Numerics.mc_start (w (6 * p)) + k < Numerics.mc_rows + 1 ∧ Numerics.mc_label (w (6 * (Numerics.mc_start (w (6 * p)) + k))) = Numerics.mc_label (w (6 * p)))
  --> hk : Numerics.mc_bit (Numerics.mc_wants 0) a = 1
  · simp [wants, bit_eq] at hk

theorem meeting (h : Meets w r) : parent (w (6 * r)) < r ∧ bit (duties w (parent (w (6 * r)))) (action (w (6 * r))) = 1 ∧ key w (r - 1) < key w r ∧
    if action (w (6 * r)) < 11 then kind (w (6 * r)) = 2 ∧ Child w r (parent (w (6 * r))) (action (w (6 * r)))
    else if action (w (6 * r)) = 11 then copies w (parent (w (6 * r))) r = 1
    else kind (w (6 * r)) = 3 ∧ (wealth w r ≤ wealth w (parent (w (6 * r))) ∨ ∀ c < anchors, ∃ q ≤ r, launches w (parent (w (6 * r))) r q c ≠ 0) := by
  obtain _ | l := r
  --> h : Meets w 0  ⊢ (long)
  · exact (h.2 rfl).elim
  --> l : ℕ;  h : Meets w (l + 1)  ⊢ (long)
  have ne := h.2
  --> ne : w (6 * (l + 1)) % 2 ^ 32 ≠ w (6 * (l + 1 - 1)) % 2 ^ 32  ⊢ (long)
  have c := (of_ite_ne_zero (L.row l h.1)).2.2
  rw [Nat.add_sub_cancel] at ne ⊢
  --> ne : w (6 * (l + 1)) % 2 ^ 32 ≠ w (6 * l) % 2 ^ 32  ⊢ (long)
  rw [meets, if_neg ne, if_neg one_ne_zero] at c
  obtain ⟨h1, h2, h3, c⟩ := c
  --> h1 : Numerics.mc_parent (w (6 * (l + 1))) < l + 1
  --> h2 : Numerics.mc_bit (Numerics.mc_duties w (Numerics.mc_parent (w (6 * (l + 1))))) (Numerics.mc_action (w (6 * (l + 1)))) = 1
  --> h3 : Numerics.mc_turn w (w (6 * l)) + min 1 (w (6 * l) % 2 ^ 32 - w (6 * (l + 1)) % 2 ^ 32) ≤ Numerics.mc_turn w (w (6 * (l + 1)))
  --> ⊢ (long)
  refine ⟨h1, h2, by unfold key; omega, ?_⟩
  split
  --> h✝ : Numerics.mc_action (w (6 * (l + 1))) < 11
  --> ⊢ Numerics.mc_kind (w (6 * (l + 1))) = 2 ∧ Child w (l + 1) (Numerics.mc_parent (w (6 * (l + 1)))) (Numerics.mc_action (w (6 * (l + 1))))
  next ha =>
    --> ha : Numerics.mc_action (w (6 * (l + 1))) < 11
    rw [if_pos ha] at c
    have H : Holds w (parent (w (6 * (l + 1)))) := ⟨h1.le.trans h.1, fun e => by simp [duties, e, bit_eq] at h2,
      fun e => bit_marker (by simpa [duties, e] using h2) ha⟩
    exact ⟨c.1, h, ha, H, H.duties_eq ▸ h2, by simpa only [origin, Prod.mk.injEq, Nat.add_sub_cancel] using c.2.1, c.2.2⟩
  --> h✝ : ¬Numerics.mc_action (w (6 * (l + 1))) < 11
  --> ⊢ if Numerics.mc_action (w (6 * (l + 1))) = 11 then Numerics.mc_copies w (Numerics.mc_parent (w (6 * (l + 1)))) (l + 1) = 1 else Numerics.mc_kind (w (6 * (l + 1))) = 3 ∧ (Numerics.mc_wealth w (l + 1) ≤ Numerics.mc_wealth w (Numerics.mc_parent (w (6 * (l + 1)))) ∨ ∀ c < Numerics.mc_anchors, ∃ q ≤ l + 1, Numerics.mc_launches w (Numerics.mc_parent (w (6 * (l + 1)))) (l + 1) q c ≠ 0)
  next ha =>
    --> ha : ¬Numerics.mc_action (w (6 * (l + 1))) < 11
    rw [if_neg ha] at c
    --> c : if Numerics.mc_action (w (6 * (l + 1))) = 11 then Numerics.mc_copies w (Numerics.mc_parent (w (6 * (l + 1)))) (l + 1) = 1 else Numerics.mc_kind (w (6 * (l + 1))) = 3 ∧ (Numerics.mc_wealth w (l + 1) ≤ Numerics.mc_wealth w (Numerics.mc_parent (w (6 * (l + 1)))) ∨ ∏ c_ ∈ range Numerics.mc_anchors, Numerics.mc_launches w (Numerics.mc_parent (w (6 * (l + 1)))) (l + 1) (l + 1 - Numerics.mc_anchorRow c_) c_ ≠ 0)
    split_ifs at c ⊢
    --> h✝ : Numerics.mc_action (w (6 * (l + 1))) = 11
    --> c : Numerics.mc_copies w (Numerics.mc_parent (w (6 * (l + 1)))) (l + 1) = 1
    --> ⊢ Numerics.mc_copies w (Numerics.mc_parent (w (6 * (l + 1)))) (l + 1) = 1
    exacts [c, ⟨c.1, c.2.imp id fun h c hc => ⟨_, Nat.sub_le .., prod_ne_zero_iff.1 h c (mem_range.2 hc)⟩⟩]

theorem child (hr : r ≤ rows) (h : kind (w (6 * r)) = 2) : Child w r (parent (w (6 * r))) (action (w (6 * r))) := by
  have M : Meets w r := ⟨hr, fun e => by
    --> e : w (6 * r) % 2 ^ 32 = w (6 * (r - 1)) % 2 ^ 32  ⊢ False
    obtain _ | l := r
    --> hr : 0 ≤ Numerics.mc_rows;  h : Numerics.mc_kind (w (6 * 0)) = 2
    --> e : w (6 * 0) % 2 ^ 32 = w (6 * (0 - 1)) % 2 ^ 32
    · cases h ▸ L.first
    --> l : ℕ;  hr : l + 1 ≤ Numerics.mc_rows;  h : Numerics.mc_kind (w (6 * (l + 1))) = 2
    --> e : w (6 * (l + 1)) % 2 ^ 32 = w (6 * (l + 1 - 1)) % 2 ^ 32
    have c := (of_ite_ne_zero (L.row l hr)).2.2
    rw [if_pos (show meets w l = 0 from if_pos e)] at c
    --> c : Numerics.mc_kind (w (6 * (l + 1))) < 2
    omega⟩
  have c := (L.meeting M).2.2.2
  split_ifs at c
  --> h✝ : Numerics.mc_action (w (6 * r)) < 11
  --> c : Numerics.mc_kind (w (6 * r)) = 2 ∧ Child w r (Numerics.mc_parent (w (6 * r))) (Numerics.mc_action (w (6 * r)))
  exacts [c.2, absurd (of_ite_eq_one c).1 (by omega), by omega]

theorem key_le (h : r ≤ s) (hs : s ≤ rows) : key w r ≤ key w s := by
  induction s, h using Nat.le_induction with
  --> hs : r ≤ Numerics.mc_rows  ⊢ key w r ≤ key w r
  | base => rfl
  | succ s _ ih =>
    --> ih : s ≤ Numerics.mc_rows → key w r ≤ key w s;  hs : s + 1 ≤ Numerics.mc_rows
    --> ⊢ key w r ≤ key w (s + 1)
    refine (ih (by omega)).trans ?_
    --> ⊢ key w s ≤ key w (s + 1)
    by_cases e : w (6 * (s + 1)) % 2 ^ 32 = w (6 * s) % 2 ^ 32
    --> e : w (6 * (s + 1)) % 2 ^ 32 = w (6 * s) % 2 ^ 32
    · rw [key, key, e, turn_congr e]
    --> e : ¬w (6 * (s + 1)) % 2 ^ 32 = w (6 * s) % 2 ^ 32
    · exact (L.meeting ⟨hs, e⟩).2.2.1.le

theorem key_lt (h : r < s) (M : Meets w s) : key w r < key w s :=
  (L.key_le (by omega) ((Nat.sub_le ..).trans M.1)).trans_lt (L.meeting M).2.2.1

theorem met (hp : p < rows) (ha : a < 16) (h : bit (duties w p) a = 1) : ∃ r, Meets w r ∧ parent (w (6 * r)) = p ∧ action (w (6 * r)) = a := by
  classical
  obtain ⟨l, hl, e⟩ := surj_on_of_inj_on_of_card_le (s := {l ∈ range rows | Meets w (l + 1)})
    (t := {x ∈ range rows ×ˢ range 16 | bit (duties w x.1) x.2 = 1}) (fun l _ => (parent (w (6 * (l + 1))), action (w (6 * (l + 1)))))
    (fun l hl => by
      --> l : ℕ;  hl : l ∈ {l ∈ range Numerics.mc_rows | Meets w (l + 1)}
      --> ⊢ (Numerics.mc_parent (w (6 * (l + 1))), Numerics.mc_action (w (6 * (l + 1)))) ∈ {x ∈ range Numerics.mc_rows ×ˢ range 16 | Numerics.mc_bit (Numerics.mc_duties w x.1) x.2 = 1}
      obtain ⟨h1, h2, -⟩ := L.meeting (mem_filter.1 hl).2
      --> h1 : Numerics.mc_parent (w (6 * (l + 1))) < l + 1
      --> h2 : Numerics.mc_bit (Numerics.mc_duties w (Numerics.mc_parent (w (6 * (l + 1))))) (Numerics.mc_action (w (6 * (l + 1)))) = 1
      have := (low_eq (w (6 * (l + 1)))).2.2
      --> this : Numerics.mc_action (w (6 * (l + 1))) < 16
      grind)
    (fun l k hl hk e => by
      --> l k : ℕ;  hl : l ∈ {l ∈ range Numerics.mc_rows | Meets w (l + 1)}
      --> hk : k ∈ {l ∈ range Numerics.mc_rows | Meets w (l + 1)}
      --> e : (Numerics.mc_parent (w (6 * (l + 1))), Numerics.mc_action (w (6 * (l + 1)))) = (Numerics.mc_parent (w (6 * (k + 1))), Numerics.mc_action (w (6 * (k + 1))))
      --> ⊢ l = k
      rw [Prod.mk.injEq] at e
      --> e : … = … ∧ Numerics.mc_action (w (6 * (l + 1))) = …
      have e : w (6 * (l + 1)) % 2 ^ 32 = w (6 * (k + 1)) % 2 ^ 32 := by rw [(low_eq _).1, (low_eq _).1, e.1, e.2]
      have : key w (l + 1) = key w (k + 1) := by rw [key, key, e, turn_congr e]
      have := (L.key_lt (r := l + 1) · (mem_filter.1 hk).2)
      --> this : l + 1 < k + 1 → key w (l + 1) < key w (k + 1)
      have := (L.key_lt (r := k + 1) · (mem_filter.1 hl).2)
      --> this : k + 1 < l + 1 → key w (k + 1) < key w (l + 1)
      omega)
    (by
      --> ⊢ #({x ∈ range Numerics.mc_rows ×ˢ range 16 | Numerics.mc_bit (Numerics.mc_duties w x.1) x.2 = 1}) ≤ #({l ∈ range Numerics.mc_rows | Meets w (l + 1)})
      rw [card_filter, card_filter, sum_product]
      --> ⊢ (∑ x ∈ range Numerics.mc_rows, ∑ y ∈ range 16, if Numerics.mc_bit (Numerics.mc_duties w (x, y).1) (x, y).2 = 1 then 1 else 0) ≤ ∑ i ∈ range Numerics.mc_rows, if Meets w (i + 1) then 1 else 0
      refine le_of_add_le_add_right (a := ∑ p ∈ range rows, (1 - meets w p)) ?_
      --> ⊢ … + ∑ p ∈ range Numerics.mc_rows, (1 - Numerics.mc_meets w p) ≤ (∑ i ∈ range Numerics.mc_rows, if Meets w (i + 1) then 1 else 0) + ∑ p ∈ range Numerics.mc_rows, (1 - Numerics.mc_meets w p)
      rw [← sum_add_distrib, ← sum_add_distrib]
      --> ⊢ ∑ x ∈ range Numerics.mc_rows, ((∑ y ∈ range 16, …) + (1 - Numerics.mc_meets w x)) ≤ ∑ x ∈ range Numerics.mc_rows, ((if Meets w (x + 1) then 1 else 0) + (1 - Numerics.mc_meets w x))
      refine (sum_le_sum fun p _ => Nat.add_le_add_right (sum_le_sum fun a _ => ?_) _).trans (L.count.le.trans
        (le_trans (by simp) (card_nsmul_le_sum _ _ 1 fun l hl => ?_)))
      --> hp : p✝ < Numerics.mc_rows;  ha : a✝ < 16;  h : Numerics.mc_bit (Numerics.mc_duties w p✝) a✝ = 1
      --> x✝¹ : p ∈ range Numerics.mc_rows;  x✝ : a ∈ range 16
      --> ⊢ (if Numerics.mc_bit (Numerics.mc_duties w (p, a).1) (p, a).2 = 1 then 1 else 0) ≤ Numerics.mc_bit (Numerics.mc_duties w p) a
      · grind only
      --> l : ℕ;  hl : l ∈ range Numerics.mc_rows
      --> ⊢ 1 ≤ (if Meets w (l + 1) then 1 else 0) + (1 - Numerics.mc_meets w l)
      · simp only [Meets, meets, Nat.add_sub_cancel, Nat.add_one_le_iff, mem_range.1 hl, true_and]
        --> ⊢ 0 < (if w (6 * (l + 1)) % 2 ^ 32 ≠ w (6 * l) % 2 ^ 32 then 1 else 0) + (1 - if w (6 * (l + 1)) % 2 ^ 32 = w (6 * l) % 2 ^ 32 then 0 else 1)
        split_ifs <;> omega)
    (p, a) (by simp [*])
  --> l : ℕ;  hl : l ∈ {l ∈ range Numerics.mc_rows | Meets w (l + 1)}
  --> e : (p, a) = (Numerics.mc_parent (w (6 * (l + 1))), Numerics.mc_action (w (6 * (l + 1))))
  exact ⟨_, (mem_filter.1 hl).2, Prod.mk.inj e.symm⟩

theorem met_wants (H : Holds w p) (h : bit (wants (w (6 * p + 3))) a = 1) : ∃ r, Meets w r ∧ parent (w (6 * r)) = p ∧ action (w (6 * r)) = a :=
  L.met (H.1.lt_of_ne fun e => H.2.2 (e ▸ L.last)) (Nat.lt_succ_of_lt (lt_of_bit h (min_lt_of_right_lt (by simp)))) (H.duties_eq ▸ h)

theorem origin_start (hr : r ≤ rows) (h : kind (w (6 * r)) = 2) : origin w (start (w (6 * r))) = origin w r := by
  induction r with
  --> hr : 0 ≤ Numerics.mc_rows;  h : Numerics.mc_kind (w (6 * 0)) = 2
  --> ⊢ origin w (Numerics.mc_start (w (6 * 0))) = origin w 0
  | zero => cases h ▸ L.first
  | succ r ih =>
    --> ih : r ≤ Numerics.mc_rows → Numerics.mc_kind (w (6 * r)) = 2 → origin w (Numerics.mc_start (w (6 * r))) = origin w r
    --> hr : r + 1 ≤ Numerics.mc_rows;  h : Numerics.mc_kind (w (6 * (r + 1))) = 2
    --> ⊢ origin w (Numerics.mc_start (w (6 * (r + 1)))) = origin w (r + 1)
    have j := (L.child hr h).joins
    --> j : if origin w (r + 1) = origin w (r + 1 - 1) then Numerics.mc_label (w (6 * (r + 1))) = Numerics.mc_label (w (6 * (r + 1 - 1))) else Numerics.mc_start (w (6 * (r + 1))) = r + 1
    rw [Nat.add_sub_cancel] at j
    --> j : if origin w (r + 1) = origin w r then Numerics.mc_label (w (6 * (r + 1))) = Numerics.mc_label (w (6 * r)) else …
    split_ifs at j with e
    --> e : origin w (r + 1) = origin w r
    --> j : Numerics.mc_label (w (6 * (r + 1))) = Numerics.mc_label (w (6 * r))
    · rw [e, start_congr j, ih (by omega) (kind_congr j ▸ h)]
    --> e : ¬origin w (r + 1) = origin w r;  j : Numerics.mc_start (w (6 * (r + 1))) = r + 1
    · rw [j]

theorem siblings (lt : r < s) (hs : s ≤ rows) (kr : kind (w (6 * r)) = 2) (ks : kind (w (6 * s)) = 2) (e : origin w r = origin w s) :
    label (w (6 * r)) = label (w (6 * s)) ∧ parent (w (6 * r)) < parent (w (6 * s)) := by
  induction s with
  --> lt : r < 0;  hs : 0 ≤ Numerics.mc_rows;  ks : Numerics.mc_kind (w (6 * 0)) = 2
  --> e : origin w r = origin w 0
  --> ⊢ Numerics.mc_label (w (6 * r)) = Numerics.mc_label (w (6 * 0)) ∧ Numerics.mc_parent (w (6 * r)) < Numerics.mc_parent (w (6 * 0))
  | zero => omega
  | succ s ih =>
    --> ih : r < s → s ≤ Numerics.mc_rows → Numerics.mc_kind (w (6 * s)) = 2 → origin w r = origin w s → Numerics.mc_label (w (6 * r)) = Numerics.mc_label (w (6 * s)) ∧ Numerics.mc_parent (w (6 * r)) < Numerics.mc_parent (w (6 * s))
    --> lt : r < s + 1;  hs : s + 1 ≤ Numerics.mc_rows;  ks : Numerics.mc_kind (w (6 * (s + 1))) = 2
    --> e : origin w r = origin w (s + 1)
    --> ⊢ Numerics.mc_label (w (6 * r)) = Numerics.mc_label (w (6 * (s + 1))) ∧ Numerics.mc_parent (w (6 * r)) < Numerics.mc_parent (w (6 * (s + 1)))
    have C := L.child hs ks
    --> C : Child w (s + 1) (Numerics.mc_parent (w (6 * (s + 1)))) (Numerics.mc_action (w (6 * (s + 1))))
    have k1 := L.key_le (Nat.le_of_lt_succ lt) (by omega)
    --> k1 : key w r ≤ key w s
    have k2 := L.key_lt (lt_add_one s) C.met
    --> k2 : key w s < key w (s + 1)
    obtain ⟨e1, e2⟩ := Prod.mk.inj e
    --> e1 : Numerics.mc_action (w (6 * r)) = Numerics.mc_action (w (6 * (s + 1)))
    --> e2 : Numerics.mc_label (w (6 * Numerics.mc_parent (w (6 * r)))) = Numerics.mc_label (w (6 * Numerics.mc_parent (w (6 * (s + 1)))))
    have : turn w (w (6 * r)) = turn w (w (6 * (s + 1))) := by simp only [turn, e1, C.action_lt, if_true, start_congr e2]
    have := low_eq (w (6 * r)); have := low_eq (w (6 * s)); have := low_eq (w (6 * (s + 1)))
    --> this✝¹ : w (6 * r) % 2 ^ 32 = 2 ^ 28 * Numerics.mc_action (w (6 * r)) + Numerics.mc_parent (w (6 * r)) ∧ Numerics.mc_parent (w (6 * r)) < 2 ^ 28 ∧ Numerics.mc_action (w (6 * r)) < 16
    --> this✝ : w (6 * s) % 2 ^ 32 = 2 ^ 28 * Numerics.mc_action (w (6 * s)) + Numerics.mc_parent (w (6 * s)) ∧ Numerics.mc_parent (w (6 * s)) < 2 ^ 28 ∧ Numerics.mc_action (w (6 * s)) < 16
    --> this : w (6 * (s + 1)) % 2 ^ 32 = 2 ^ 28 * Numerics.mc_action (w (6 * (s + 1))) + Numerics.mc_parent (w (6 * (s + 1))) ∧ Numerics.mc_parent (w (6 * (s + 1))) < 2 ^ 28 ∧ Numerics.mc_action (w (6 * (s + 1))) < 16
    have := start_congr e2 ▸ (L.segment (L.child (by omega) kr).holds).1
    --> this : Numerics.mc_start (w (6 * Numerics.mc_parent (w (6 * (s + 1))))) ≤ Numerics.mc_parent (w (6 * r))
    unfold key at k1 k2
    --> k1 : 2 ^ 32 * Numerics.mc_turn w (w (6 * r)) + w (6 * r) % 2 ^ 32 ≤ 2 ^ 32 * Numerics.mc_turn w (w (6 * s)) + w (6 * s) % 2 ^ 32
    --> k2 : 2 ^ 32 * Numerics.mc_turn w (w (6 * s)) + w (6 * s) % 2 ^ 32 < 2 ^ 32 * Numerics.mc_turn w (w (6 * (s + 1))) + w (6 * (s + 1)) % 2 ^ 32
    have o : origin w (s + 1) = origin w s := Prod.ext (by simp only [origin]; omega) ((L.segment C.holds).2 _ (by omega) (by omega)).1.symm
    have j := C.joins
    --> j : if origin w (s + 1) = origin w (s + 1 - 1) then Numerics.mc_label (w (6 * (s + 1))) = Numerics.mc_label (w (6 * (s + 1 - 1))) else Numerics.mc_start (w (6 * (s + 1))) = s + 1
    rw [Nat.add_sub_cancel, if_pos o] at j
    --> j : Numerics.mc_label (w (6 * (s + 1))) = Numerics.mc_label (w (6 * s))
    refine ⟨.trans ?_ j.symm, by omega⟩
    --> ⊢ Numerics.mc_label (w (6 * r)) = Numerics.mc_label (w (6 * s))
    obtain lt | rfl := Nat.lt_succ_iff_lt_or_eq.1 lt
    --> lt : r < s
    exacts [(ih lt (by omega) (kind_congr j ▸ ks) (e.trans o)).1, rfl]

/-- The children of a segment by one action form a segment, in the same order. -/
theorem children (h : At w path v i p) (ha : a < 11) (hi : bit (wants (v i 3)) a = 1) : ∃ (name : ℕ) (Kid : ℕ → ℕ → Prop),
    (∀ k, bit (wants (v k 3)) a = 1 → ∃ r, Kid r k) ∧ (∀ r ≤ rows, label (w (6 * r)) = name → ∃ k, Kid r k) ∧
    ∀ r k, Kid r k → r ≤ rows ∧ label (w (6 * r)) = name ∧ kind (w (6 * r)) = 2 ∧ action (w (6 * r)) = a ∧ At w path v k (parent (w (6 * r))) ∧
      bit (wants (v k 3)) a = 1 ∧ name / 4 + Nat.count (fun k => bit (wants (v k 3)) a = 1) k = r := by
  let Kid r k := r ≤ rows ∧ kind (w (6 * r)) = 2 ∧ origin w r = (a, label (w (6 * p))) ∧ parent (w (6 * r)) - start (w (6 * p)) = k
  have down k (hk : bit (wants (v k 3)) a = 1) : ∃ r, Kid r k := by
    obtain ⟨q, A, e⟩ := L.at_wanted h hk
    --> q : ℕ;  A : At w path v k q;  e : Numerics.mc_label (w (6 * q)) = Numerics.mc_label (w (6 * p))
    obtain ⟨r, M, rfl, rfl⟩ := L.met_wants A.holds (A.word 3 ▸ hk)
    --> r : ℕ;  M : Meets w r;  A : At w path v k (Numerics.mc_parent (w (6 * r)))
    --> e : Numerics.mc_label (w (6 * Numerics.mc_parent (w (6 * r)))) = Numerics.mc_label (w (6 * p))
    --> ha : Numerics.mc_action (w (6 * r)) < 11
    --> hi : Numerics.mc_bit (Numerics.mc_wants (v i 3)) (Numerics.mc_action (w (6 * r))) = 1
    --> hk : Numerics.mc_bit (Numerics.mc_wants (v k 3)) (Numerics.mc_action (w (6 * r))) = 1
    exact ⟨r, M.1, (if_pos ha ▸ (L.meeting M).2.2.2).1, congrArg _ e, by have := start_congr e ▸ A.index; /-> this : Numerics.mc_start (w (6 * p)) + k = Numerics.mc_parent (w (6 * r))  ⊢ Numerics.mc_parent (w (6 * r)) - Numerics.mc_start (w (6 * p)) = k -/ omega⟩
  have up {r k} (K : Kid r k) : At w path v k (parent (w (6 * r))) ∧ bit (wants (v k 3)) a = 1 ∧ start (w (6 * p)) + k = parent (w (6 * r)) := by
    obtain ⟨hr, kr, o, rfl⟩ := K
    --> hr : r ≤ Numerics.mc_rows;  kr : Numerics.mc_kind (w (6 * r)) = 2
    --> o : origin w r = (a, Numerics.mc_label (w (6 * p)))
    --> ⊢ At w path v (Numerics.mc_parent (w (6 * r)) - Numerics.mc_start (w (6 * p))) (Numerics.mc_parent (w (6 * r))) ∧ Numerics.mc_bit (Numerics.mc_wants (v (Numerics.mc_parent (w (6 * r)) - Numerics.mc_start (w (6 * p))) 3)) a = 1 ∧ Numerics.mc_start (w (6 * p)) + (Numerics.mc_parent (w (6 * r)) - Numerics.mc_start (w (6 * p))) = Numerics.mc_parent (w (6 * r))
    obtain ⟨rfl, e⟩ := Prod.mk.inj o
    --> e : Numerics.mc_label (w (6 * Numerics.mc_parent (w (6 * r)))) = Numerics.mc_label (w (6 * p))
    --> ha : Numerics.mc_action (w (6 * r)) < 11
    --> hi : Numerics.mc_bit (Numerics.mc_wants (v i 3)) (Numerics.mc_action (w (6 * r))) = 1
    --> down : ∀ (k : ℕ), Numerics.mc_bit (Numerics.mc_wants (v k 3)) (Numerics.mc_action (w (6 * r))) = 1 → ∃ r, Kid r k
    --> o : origin w r = (Numerics.mc_action (w (6 * r)), Numerics.mc_label (w (6 * p)))
    --> ⊢ … ∧ Numerics.mc_bit … (Numerics.mc_action (w (6 * r))) = 1 ∧ …
    have A := L.at_label h (L.child hr kr).holds.1 e
    --> A : At w path v (Numerics.mc_parent (w (6 * r)) - Numerics.mc_start (w (6 * p))) (Numerics.mc_parent (w (6 * r)))
    exact ⟨A, A.word 3 ▸ (L.child hr kr).wanted, by simpa only [start_congr e] using A.index⟩
  have mono {r k s l} (K : Kid r k) (K' : Kid s l) : label (w (6 * r)) = label (w (6 * s)) ∧ (r < s ↔ k < l) := by
    have := (up K).2.2; have := (up K').2.2
    --> this✝ : Numerics.mc_start (w (6 * p)) + k = Numerics.mc_parent (w (6 * r))
    --> this : Numerics.mc_start (w (6 * p)) + l = Numerics.mc_parent (w (6 * s))
    have := (L.siblings · K'.1 K.2.1 K'.2.1 (K.2.2.1.trans K'.2.2.1.symm))
    --> this : r < s → Numerics.mc_label (w (6 * r)) = Numerics.mc_label (w (6 * s)) ∧ Numerics.mc_parent (w (6 * r)) < Numerics.mc_parent (w (6 * s))
    have := (L.siblings · K.1 K'.2.1 K.2.1 (K'.2.2.1.trans K.2.2.1.symm))
    --> this : s < r → Numerics.mc_label (w (6 * s)) = Numerics.mc_label (w (6 * r)) ∧ Numerics.mc_parent (w (6 * s)) < Numerics.mc_parent (w (6 * r))
    obtain rfl | _ := eq_or_ne r s <;> omega
  have side {r k} (K : Kid r k) s (hs : s ≤ rows) (e : label (w (6 * s)) = label (w (6 * r))) : Kid s _ :=
    have ks := (kind_congr e).trans K.2.1
    ⟨hs, ks, by rw [← L.origin_start hs ks, start_congr e, L.origin_start K.1 K.2.1, K.2.2.1], rfl⟩
  --> side : ∀ {r k : ℕ}, Kid r k → ∀ s ≤ Numerics.mc_rows, Numerics.mc_label (w (6 * s)) = Numerics.mc_label (w (6 * r)) → Kid s (Numerics.mc_parent (w (6 * s)) - Numerics.mc_start (w (6 * p)))
  obtain ⟨r₀, K₀⟩ := down i hi
  --> r₀ : ℕ;  K₀ : Kid r₀ i
  refine ⟨_, Kid, down, fun r hr e => ⟨_, side K₀ r hr e⟩, fun r k K => ⟨K.1, (mono K K₀).1, K.2.1, (Prod.mk.inj K.2.2.1).1, (up K).1, (up K).2.1, ?_⟩⟩
  --> r k : ℕ;  K : Kid r k  ⊢ Numerics.mc_label (w (6 * r₀)) / 4 + … = r
  have seg {r k} (K : Kid r k) := L.segment ⟨K.1, by simp [K.2.1]⟩
  --> seg : ∀ {r k : ℕ}, Kid r k → Numerics.mc_start (w (6 * r)) ≤ r ∧ ∀ (q : ℕ), Numerics.mc_start (w (6 * r)) ≤ q → q ≤ r → Numerics.mc_label (w (6 * q)) = Numerics.mc_label (w (6 * r)) ∧ w (6 * q + 2) = w (6 * r + 2)
  have kid s (hs : s ∈ Ico (start (w (6 * r))) r) := side K s ((mem_Ico.1 hs).2.le.trans K.1) ((seg K).2 s (mem_Ico.1 hs).1 (mem_Ico.1 hs).2.le).1
  --> kid : ∀ s ∈ Ico (Numerics.mc_start (w (6 * r))) r, Kid s (Numerics.mc_parent (w (6 * s)) - Numerics.mc_start (w (6 * p)))
  rw [(mono K₀ K).1, ← start, Nat.count_eq_card_filter_range, ← card_bij (s := Ico (start (w (6 * r))) r) fun s _ => parent (w (6 * s)) - start (w (6 * p)),
    Nat.card_Ico, Nat.add_sub_of_le (seg K).1]
  --> ⊢ ∀ a_1 ∈ Ico (Numerics.mc_start (w (6 * r))) r, Numerics.mc_parent (w (6 * a_1)) - Numerics.mc_start (w (6 * p)) ∈ {x ∈ range k | Numerics.mc_bit (Numerics.mc_wants (v x 3)) a = 1}
  · exact fun s hs => mem_filter.2 ⟨mem_range.2 ((mono (kid s hs) K).2.1 (mem_Ico.1 hs).2), (up (kid s hs)).2.1⟩
  --> ⊢ ∀ a₁ ∈ Ico (Numerics.mc_start (w (6 * r))) r, ∀ a₂ ∈ Ico (Numerics.mc_start (w (6 * r))) r, Numerics.mc_parent (w (6 * a₁)) - Numerics.mc_start (w (6 * p)) = Numerics.mc_parent (w (6 * a₂)) - Numerics.mc_start (w (6 * p)) → a₁ = a₂
  · intro s hs t ht e
    --> s : ℕ;  hs : s ∈ Ico (Numerics.mc_start (w (6 * r))) r;  t : ℕ
    --> ht : t ∈ Ico (Numerics.mc_start (w (6 * r))) r
    --> e : Numerics.mc_parent (w (6 * s)) - Numerics.mc_start (w (6 * p)) = Numerics.mc_parent (w (6 * t)) - Numerics.mc_start (w (6 * p))
    --> ⊢ s = t
    have := mono (kid s hs) (kid t ht); have := mono (kid t ht) (kid s hs)
    --> this✝ : Numerics.mc_label (w (6 * s)) = Numerics.mc_label (w (6 * t)) ∧ (s < t ↔ Numerics.mc_parent (w (6 * s)) - Numerics.mc_start (w (6 * p)) < Numerics.mc_parent (w (6 * t)) - Numerics.mc_start (w (6 * p)))
    --> this : Numerics.mc_label (w (6 * t)) = Numerics.mc_label (w (6 * s)) ∧ (t < s ↔ Numerics.mc_parent (w (6 * t)) - Numerics.mc_start (w (6 * p)) < Numerics.mc_parent (w (6 * s)) - Numerics.mc_start (w (6 * p)))
    omega
  --> ⊢ ∀ b ∈ {x ∈ range k | Numerics.mc_bit (Numerics.mc_wants (v x 3)) a = 1}, ∃ a, ∃ (_ : a ∈ Ico (Numerics.mc_start (w (6 * r))) r), Numerics.mc_parent (w (6 * a)) - Numerics.mc_start (w (6 * p)) = b
  · intro l hl
    --> l : ℕ;  hl : l ∈ {x ∈ range k | Numerics.mc_bit (Numerics.mc_wants (v x 3)) a = 1}
    --> ⊢ ∃ a, ∃ (_ : …), … = l
    rw [mem_filter, mem_range] at hl
    --> hl : l < k ∧ Numerics.mc_bit (Numerics.mc_wants (v l 3)) a = 1
    obtain ⟨s, S⟩ := down l hl.2
    --> s : ℕ;  S : Kid s l
    exact ⟨s, mem_Ico.2 ⟨start_congr (mono S K).1 ▸ (seg S).1, (mono S K).2.2 hl.1⟩, S.2.2.2⟩

end Legal
end Engine

end

section -- J2.Engine.Tape


/-! The tape as a function of the coins. Whatever the scheduler does, a child segment depends only on its parent, its marker and one coin. -/
namespace Engine
open Finset
noncomputable section

class Chain where goal : ℕ

variable [C : Chain] {w w' ω ω' : ℕ → ℕ} {v : ℕ → ℕ → ℕ} {p r s a i e n path : ℕ}

def entryAt (ω w : ℕ → ℕ) (r col : ℕ) : ℕ := entry ω w r col (w (6 * (r - (1 - col)))) (label (w (6 * (r - (1 - col)))) % 16)
def tape (ω : ℕ → ℕ) (n : ℕ) : ℕ := if n < 6 then opening C.goal n else entryAt ω (fun k => if k < n then tape ω k else 0) (n / 6) (n % 6)

/-- A chain reads finitely many coins. -/
def finite (ω : ℕ → ℕ) (k : ℕ) : ℕ := ω (min k (128 * (rows + 1)))
def filled (ω : ℕ → ℕ) : ℕ → ℕ := tape (finite ω)

theorem chain_eq (d : Chance.Draw) : chain C.goal d = (reserve + payoff (filled (Chance.randint d · (2 ^ 63)))) / (reserve + opening C.goal 2) := by
  have : Numerics.mc_chain.tape_ C.goal d = tape fun k => Chance.randint d (min k (128 * (rows + 1))) (2 ^ 63) := funext fun n => by
    --> n : ℕ
    --> ⊢ Numerics.mc_chain.tape_ Chain.goal d n = tape (fun k => Chance.randint d (min k (128 * (Numerics.mc_rows + 1))) (2 ^ 63)) n
    induction n using Nat.strong_induction_on with | _ n ih =>
    --> ih : ∀ m < n, Numerics.mc_chain.tape_ Chain.goal d m = tape (fun k => Chance.randint d (min k (128 * (Numerics.mc_rows + 1))) (2 ^ 63)) m
    rw [tape, Numerics.mc_chain.tape_]
    have e : (if n % 6 = 0 then n - 6 else 6 * (n / 6)) = 6 * (n / 6 - (1 - n % 6)) := by split <;> omega
    simp +contextual only [ih, entryAt, lastLink, e, if_false]
  rw [chain, this, Nat.cast_add, Nat.cast_add, filled, finite.eq_unfold]

theorem stack_lt (path a : ℕ) : stack path a < 11 := min_lt_of_left_lt (by simp)
theorem used_lt (path s : ℕ) : used path s < 8 := Nat.mod_lt _ (by simp)

theorem tape_causal (h : ∀ k < 128 * e, ω k = ω' k) : ∀ n < 6 * e + 6, tape ω n = tape ω' n := by
  intro n hn
  --> n : ℕ;  hn : n < 6 * e + 6
  induction n using Nat.strong_induction_on with | _ n ih =>
  --> ih : ∀ m < n, m < 6 * e + 6 → tape ω m = tape ω' m
  have eq P : entryAt ω P (n / 6) (n % 6) = entryAt ω' P (n / 6) (n % 6) := by
    unfold entryAt entry
    iterate 3 refine ite_congr rfl (fun _ => rfl) fun _ => ?_
    --> x✝² : ¬(n % 6 < 2 ∨ Numerics.mc_kind (P (6 * (n / 6 - (1 - n % 6)))) ≠ 2);  x✝¹ : ¬3 < n % 6
    --> x✝ : ¬n % 6 = 2
    --> ⊢ (if Numerics.mc_home P (Numerics.mc_parent (P (6 * (n / 6 - (1 - n % 6))))) < n / 6 then Numerics.mc_played ω P (P (6 * (n / 6 - (1 - n % 6)))) (Numerics.mc_parent (P (6 * (n / 6 - (1 - n % 6))))) else 0) = if Numerics.mc_home P (Numerics.mc_parent (P (6 * (n / 6 - (1 - n % 6))))) < n / 6 then Numerics.mc_played ω' P (P (6 * (n / 6 - (1 - n % 6)))) (Numerics.mc_parent (P (6 * (n / 6 - (1 - n % 6))))) else 0
    refine ite_congr rfl (fun c => ?_) fun _ => rfl
    --> c : Numerics.mc_home P (Numerics.mc_parent (P (6 * (n / 6 - (1 - n % 6))))) < n / 6
    --> ⊢ Numerics.mc_played ω P (P (6 * (n / 6 - (1 - n % 6)))) (Numerics.mc_parent (P (6 * (n / 6 - (1 - n % 6))))) = Numerics.mc_played ω' P (P (6 * (n / 6 - (1 - n % 6)))) (Numerics.mc_parent (P (6 * (n / 6 - (1 - n % 6)))))
    rw [played, played, outcome, outcome, h (nextCoin ..), h (_ + 127)] <;> rw [home] at c
    --> c : Numerics.mc_phase (P (6 * Numerics.mc_parent (P (6 * (n / 6 - (1 - n % 6)))) + 2)) < n / 6
    --> ⊢ 128 * Numerics.mc_phase (P (6 * Numerics.mc_parent (P (6 * (n / 6 - (1 - n % 6)))) + 2)) + 127 < 128 * e
    · omega
    --> c : Numerics.mc_phase (P (6 * Numerics.mc_parent (P (6 * (n / 6 - (1 - n % 6)))) + 2)) < n / 6
    --> ⊢ Numerics.mc_nextCoin (P (6 * Numerics.mc_parent (P (6 * (n / 6 - (1 - n % 6)))) + 2)) (Numerics.mc_action (P (6 * (n / 6 - (1 - n % 6))))) < 128 * e
    grw [nextCoin, used_lt, stack_lt]; /-> ⊢ 128 * Numerics.mc_phase … + 8 * 11 + 8 ≤ 128 * e -/ omega
  rw [tape, tape, eq]
  --> ⊢ (if n < 6 then Numerics.mc_opening Chain.goal n else entryAt ω' (fun k => if k < n then tape ω k else 0) (n / 6) (n % 6)) = if n < 6 then Numerics.mc_opening Chain.goal n else entryAt ω' (fun k => if k < n then tape ω' k else 0) (n / 6) (n % 6)
  simp +contextual only [fun k hk => ih k hk (hk.trans hn)]

theorem view_congr (h : ∀ k < 6 * s, w k = w' k) : view w s n = view w' s n := by
  ext i col; unfold view; /-> i col : ℕ  ⊢ (if 3 ≤ col ∧ col < 6 ∧ n / 4 + i < s ∧ Numerics.mc_label (w (6 * (n / 4 + i))) = n then w (6 * (n / 4 + i) + col) else 0) = if 3 ≤ col ∧ col < 6 ∧ n / 4 + i < s ∧ Numerics.mc_label (w' (6 * (n / 4 + i))) = n then w' (6 * (n / 4 + i) + col) else 0 -/ grind only

def kidRow (out : ℕ → ℕ) (v : ℕ → ℕ → ℕ) (a i col : ℕ) : ℕ := if col = 3 then out i else position col (out i) (v i 4) (v i 5) a

open Classical in
def kids (out : ℕ → ℕ) (v : ℕ → ℕ → ℕ) (a n col : ℕ) : ℕ :=
  let P k := bit (wants (v k 3)) a = 1
  if 3 ≤ col ∧ col < 6 ∧ ∃ k, P k ∧ Nat.count P k = n then kidRow out v a (Nat.nth P n) col else 0

theorem kids_count {out : ℕ → ℕ} (h : bit (wants (v i 3)) a = 1) {col : ℕ} (hc : 3 ≤ col) (hc' : col < 6) :
    kids out v a (Nat.count (fun k => bit (wants (v k 3)) a = 1) i) col = kidRow out v a i col := by
  rw [kids, if_pos ⟨hc, hc', i, h, rfl⟩, Nat.nth_count]; /-> ⊢ Numerics.mc_bit (Numerics.mc_wants (v i 3)) a = 1 -/ exact h

theorem survey_congr {raw : ℕ → ℕ → ℕ} (h : ∀ n, v n 5 ≠ 0 → ∀ k col, k ≤ n → 3 ≤ col → col < 6 → raw k col = v k col) (rule path i a c lo hi ups : ℕ) :
    survey v raw rule path i a c lo hi ups = survey v v rule path i a c lo hi ups := by
  unfold survey; extract_lets n peep found k peep' found' k'
  --> n : ℕ;  peep : ℕ → ℕ → ℕ → ℕ → ℕ;  found k : ℕ;  peep' : ℕ → ℕ → ℕ → ℕ → ℕ;  found' k' : ℕ
  --> ⊢ (if found % 2 ^ 32 ≠ 0 ∧ k < n ∧ Numerics.mc_stronger a ups c lo hi (raw k 3) (raw k 4) (raw k 5) = 1 then 0 else found / 2 ^ 32 + 1) = if found' % 2 ^ 32 ≠ 0 ∧ k' < n ∧ Numerics.mc_stronger a ups c lo hi (v k' 3) (v k' 4) (v k' 5) = 1 then 0 else found' / 2 ^ 32 + 1
  have e k col : k < n → 3 ≤ col → col < 6 → raw k col = v k col :=
    iteInduction (motive := (k < · → _)) (fun c l => h _ c k col (Nat.le_of_lt_succ l)) (by simp)
  have : peep = peep' := by
    ext; simp only [peep, peep']; clear_value n
    --> ⊢ (raw (x✝³ + x✝¹) x✝ * if 3 ≤ x✝ ∧ x✝ < 6 ∧ x✝¹ ≤ x✝² ∧ x✝³ + x✝² < n then 1 else 0) = v (x✝³ + x✝¹) x✝ * if 3 ≤ x✝ ∧ x✝ < 6 ∧ x✝¹ ≤ x✝² ∧ x✝³ + x✝² < n then 1 else 0
    split
    --> h✝ : 3 ≤ x✝ ∧ x✝ < 6 ∧ x✝¹ ≤ x✝² ∧ x✝³ + x✝² < n  ⊢ raw (x✝³ + x✝¹) x✝ * 1 = v (x✝³ + x✝¹) x✝ * 1
    exacts [by rw [e] <;> omega, rfl]
  simp only [k, k', show found = found' by simp only [found, found', this]]
  exact if_congr (and_congr_right' (and_congr_right fun l => by simp (disch := decide) only [e _ _ l])) rfl rfl

def outcomeOf (ω : ℕ → ℕ) (rule r path : ℕ) (v : ℕ → ℕ → ℕ) (i a : ℕ) : ℕ := outcome ω v v rule r path i a (v i 3) (v i 4) (v i 5)

theorem Legal.in_view (L : Legal w) (H : Holds w p) (hs : s ≤ rows) (h : view w s (label (w (6 * p))) n 5 ≠ 0) (hi : i ≤ n) :
    start (w (6 * p)) + i < s ∧ label (w (6 * (start (w (6 * p)) + i))) = label (w (6 * p)) := by
  obtain ⟨-, -, lt, e⟩ := (ite_ne_right_iff.1 h).1
  --> lt : Numerics.mc_label (w (6 * p)) / 4 + n < s
  --> e : Numerics.mc_label (w (6 * (Numerics.mc_label (w (6 * p)) / 4 + n))) = Numerics.mc_label (w (6 * p))
  rw [← start] at lt e
  --> lt : Numerics.mc_start (w (6 * p)) + n < s
  --> e : Numerics.mc_label (w (6 * (Numerics.mc_start (w (6 * p)) + n))) = Numerics.mc_label (w (6 * p))
  exact ⟨by omega, ((L.segment ⟨by omega, kind_congr e ▸ H.2⟩).2 _ (by simp [start_congr e]) (by omega)).1.trans e⟩

theorem Legal.child_words (L : Legal w) (hw : w = tape ω) (hr : r ≤ rows) (kr : kind (w (6 * r)) = 2) (ar : action (w (6 * r)) = a)
    (A : At w path v i (parent (w (6 * r)))) (col : ℕ) (hc : 2 ≤ col) (hc' : col < 6) :
    w (6 * r + col) = if col = 2 then extend path a else kidRow (outcomeOf ω (w (6 * phase path + 4)) (span w (phase path)) path v · a) v a i col := by
  induction col using Nat.strong_induction_on with | _ col ih =>
  --> ih : ∀ m < col, 2 ≤ m → m < 6 → w (6 * r + m) = if m = 2 then Numerics.mc_extend path a else kidRow (fun x => outcomeOf ω (w (6 * Numerics.mc_phase path + 4)) (Numerics.mc_span w (Numerics.mc_phase path)) path v x a) v a i m
  obtain ⟨h1, h2, -⟩ := (L.child hr kr).rest
  --> h1 : Numerics.mc_parent (w (6 * r)) < Numerics.mc_start (w (6 * r))
  --> h2 : Numerics.mc_home w (Numerics.mc_parent (w (6 * r))) < r
  obtain ⟨h3, h4⟩ := L.segment ⟨hr, by simp [kr]⟩
  --> h3 : Numerics.mc_start (w (6 * r)) ≤ r
  --> h4 : ∀ (q : ℕ), Numerics.mc_start (w (6 * r)) ≤ q → q ≤ r → Numerics.mc_label (w (6 * q)) = Numerics.mc_label (w (6 * r)) ∧ w (6 * q + 2) = w (6 * r + 2)
  obtain ⟨P, e, hP⟩ : ∃ P, w (6 * r + col) = entryAt ω P r col ∧ ∀ k < 6 * r + col, P k = w k :=
    ⟨fun k => if k < 6 * r + col then w k else 0, by rw [hw, tape, if_neg (by omega)]; congr 1 <;> omega, fun _ => (if_pos ·)⟩
  have ix := A.index
  --> ix : Numerics.mc_start (w (6 * Numerics.mc_parent (w (6 * r)))) + i = Numerics.mc_parent (w (6 * r))
  have V := (L.view_stop A.holds h1 (by omega) fun e => by have := start_congr ((h4 _ le_rfl h3).1.symm.trans e); omega).trans A.view_eq
  --> V : Numerics.mc_view w (Numerics.mc_start (w (6 * r))) (Numerics.mc_label (w (6 * Numerics.mc_parent (w (6 * r))))) = v
  have S := survey_congr (v := v) (raw := fun k col => P (6 * (start (w (6 * parent (w (6 * r)))) + k) + col)) fun n hn k col hk c c' => by
    --> ih : ∀ m < col✝, …;  hc : 2 ≤ col✝;  hc' : col✝ < 6;  e : w (6 * r + col✝) = entryAt ω P r col✝
    --> hP : ∀ k < 6 * r + col✝, P k = w k;  n : ℕ;  hn : v n 5 ≠ 0;  k : ℕ;  hk : k ≤ n;  c : 3 ≤ col
    --> c' : col < 6
    --> ⊢ P (6 * (Numerics.mc_start (w (6 * Numerics.mc_parent (w (6 * r)))) + k) + col) = v k col
    have h := L.in_view A.holds (by omega) (V ▸ hn) hk
    --> h : Numerics.mc_start (w (6 * Numerics.mc_parent (w (6 * r)))) + k < Numerics.mc_start (w (6 * r)) ∧ Numerics.mc_label (w (6 * (Numerics.mc_start (w (6 * Numerics.mc_parent (w (6 * r)))) + k))) = Numerics.mc_label (w (6 * Numerics.mc_parent (w (6 * r))))
    exact (hP _ (by omega)).trans (V ▸ (if_pos ⟨c, c', h⟩).symm)
  --> S : ∀ (rule path i a c lo hi ups : ℕ), Numerics.mc_survey v (fun k col => P (6 * (Numerics.mc_start (w (6 * Numerics.mc_parent (w (6 * r)))) + k) + col)) rule path i a c lo hi ups = Numerics.mc_survey v v rule path i a c lo hi ups
  rw [← view_congr fun k hk => hP k (by omega)] at V
  --> V : Numerics.mc_view P (Numerics.mc_start (w (6 * r))) … = v
  rw [home, A.path_eq] at h2
  --> h2 : Numerics.mc_phase path < r
  rw [e, entryAt, show r - (1 - col) = r by omega, entry]
  simp (disch := omega) only [home, span, hP, A.path_eq, kr, ar, played, V, S, outcomeOf, outcome, Nat.sub_eq_of_eq_add' ix.symm,
    A.word 3, A.word 4, A.word 5, kidRow, if_pos h2]
  have out := ih 3
  --> out : 3 < col → 2 ≤ 3 → 3 < 6 → w (6 * r + 3) = if 3 = 2 then Numerics.mc_extend path a else kidRow (fun x => outcomeOf ω (w (6 * Numerics.mc_phase path + 4)) (Numerics.mc_span w (Numerics.mc_phase path)) path v x a) v a i 3
  --> ⊢ (long)
  interval_cases col <;> simp [out, kidRow, span, outcomeOf, outcome]

/-- The child segment, as a function of the parent segment and the coins. -/
theorem Legal.at_kids (L : Legal w) (hw : w = tape ω) (h : At w path v i p) (ha : a < 11) (hi : bit (wants (v i 3)) a = 1) {out : ℕ → ℕ}
    (ho : (outcomeOf ω (w (6 * phase path + 4)) (span w (phase path)) path v · a) = out) : used path (stack path a) < 7 ∧ out i ≠ 1 ∧
    ∃ r, At w (extend path a) (kids out v a) (Nat.count (fun k => bit (wants (v k 3)) a = 1) i) r := by
  obtain ⟨name, Kid, down, side, up⟩ := L.children h ha hi
  --> name : ℕ;  Kid : ℕ → ℕ → Prop
  --> down : ∀ (k : ℕ), Numerics.mc_bit (Numerics.mc_wants (v k 3)) a = 1 → ∃ r, Kid r k
  --> side : ∀ r ≤ Numerics.mc_rows, Numerics.mc_label (w (6 * r)) = name → ∃ k, Kid r k
  --> up : ∀ (r k : ℕ), Kid r k → r ≤ Numerics.mc_rows ∧ Numerics.mc_label (w (6 * r)) = name ∧ Numerics.mc_kind (w (6 * r)) = 2 ∧ Numerics.mc_action (w (6 * r)) = a ∧ At w path v k (Numerics.mc_parent (w (6 * r))) ∧ Numerics.mc_bit (Numerics.mc_wants (v k 3)) a = 1 ∧ name / 4 + Nat.count (fun k => Numerics.mc_bit (Numerics.mc_wants (v k 3)) a = 1) k = r
  obtain ⟨r, K⟩ := down i hi
  --> r : ℕ;  K : Kid r i
  obtain ⟨hr, rfl, kr, ar, A, -, ix⟩ := up r i K
  --> hr : r ≤ Numerics.mc_rows
  --> side : ∀ r_1 ≤ Numerics.mc_rows, Numerics.mc_label (w (6 * r_1)) = Numerics.mc_label (w (6 * r)) → ∃ k, Kid r_1 k
  --> up : ∀ (r_1 k : ℕ), Kid r_1 k → r_1 ≤ Numerics.mc_rows ∧ Numerics.mc_label (w (6 * r_1)) = Numerics.mc_label (w (6 * r)) ∧ Numerics.mc_kind (w (6 * r_1)) = 2 ∧ Numerics.mc_action (w (6 * r_1)) = a ∧ At w path v k (Numerics.mc_parent (w (6 * r_1))) ∧ … ∧ Numerics.mc_label (w (6 * r)) / 4 + … = r_1
  --> kr : Numerics.mc_kind (w (6 * r)) = 2;  ar : Numerics.mc_action (w (6 * r)) = a
  --> A : At w path v i (Numerics.mc_parent (w (6 * r)))
  --> ix : Numerics.mc_label (w (6 * r)) / 4 + Nat.count (fun k => Numerics.mc_bit (Numerics.mc_wants (v k 3)) a = 1) i = r
  have W := ho ▸ L.child_words hw hr kr ar A
  --> W : ∀ (col : ℕ), 2 ≤ col → col < 6 → w (6 * r + col) = if col = 2 then Numerics.mc_extend path a else kidRow out v a i col
  obtain ⟨-, -, h1, h2⟩ := (L.child hr kr).rest
  --> h1 : Numerics.mc_used (w (6 * Numerics.mc_parent (w (6 * r)) + 2)) (Numerics.mc_stack (w (6 * Numerics.mc_parent (w (6 * r)) + 2)) (Numerics.mc_action (w (6 * r)))) < 7
  --> h2 : w (6 * r + 3) ≠ 1
  refine ⟨by rwa [A.path_eq, ar] at h1, by simpa [W, kidRow] using h2, r, ⟨hr, by simp [kr]⟩, by simp [W], ?_, ix⟩
  --> ⊢ Numerics.mc_view w (Numerics.mc_rows + 1) (Numerics.mc_label (w (6 * r))) = kids out v a
  ext n col
  --> n col : ℕ
  --> ⊢ Numerics.mc_view w (Numerics.mc_rows + 1) (Numerics.mc_label (w (6 * r))) n col = kids out v a n col
  classical
  refine ite_congr (propext (and_congr_right' (and_congr_right' ⟨fun ⟨h1, h2⟩ => ?_, ?_⟩))) (fun ⟨c, c', k, hk, e⟩ => ?_) fun _ => rfl
  --> x✝ : Numerics.mc_label (w (6 * r)) / 4 + n < Numerics.mc_rows + 1 ∧ Numerics.mc_label (w (6 * (Numerics.mc_label (w (6 * r)) / 4 + n))) = Numerics.mc_label (w (6 * r))
  --> h1 : Numerics.mc_label (w (6 * r)) / 4 + n < Numerics.mc_rows + 1
  --> h2 : Numerics.mc_label (w (6 * (Numerics.mc_label (w (6 * r)) / 4 + n))) = Numerics.mc_label (w (6 * r))
  --> ⊢ ∃ k, (fun k => Numerics.mc_bit (Numerics.mc_wants (v k 3)) a = 1) k ∧ Nat.count (fun k => Numerics.mc_bit (Numerics.mc_wants (v k 3)) a = 1) k = n
  · obtain ⟨k, K⟩ := side _ (by omega) h2
    --> k : ℕ;  K : Kid (Numerics.mc_label (w (6 * r)) / 4 + n) k
    have := (up _ k K).2.2.2.2.2
    --> this : Numerics.mc_bit (Numerics.mc_wants (v k 3)) a = 1 ∧ Numerics.mc_label (w (6 * r)) / 4 + Nat.count (fun k => Numerics.mc_bit (Numerics.mc_wants (v k 3)) a = 1) k = Numerics.mc_label (w (6 * r)) / 4 + n
    exact ⟨k, this.1, Nat.add_left_cancel this.2⟩
  --> ⊢ (∃ k, (fun k => Numerics.mc_bit (Numerics.mc_wants (v k 3)) a = 1) k ∧ Nat.count (fun k => Numerics.mc_bit (Numerics.mc_wants (v k 3)) a = 1) k = n) → Numerics.mc_label (w (6 * r)) / 4 + n < Numerics.mc_rows + 1 ∧ Numerics.mc_label (w (6 * (Numerics.mc_label (w (6 * r)) / 4 + n))) = Numerics.mc_label (w (6 * r))
  · rintro ⟨k, hk, rfl⟩
    --> k : ℕ;  hk : Numerics.mc_bit (Numerics.mc_wants (v k 3)) a = 1
    --> ⊢ Numerics.mc_label (w (6 * r)) / 4 + … < Numerics.mc_rows + 1 ∧ Numerics.mc_label (w (6 * (Numerics.mc_label (w (6 * r)) / 4 + Nat.count (fun k => Numerics.mc_bit (Numerics.mc_wants (v k 3)) a = 1) k))) = Numerics.mc_label (w (6 * r))
    obtain ⟨s, S⟩ := down k hk
    --> s : ℕ;  S : Kid s k
    obtain ⟨h1, h2, -, -, -, -, rfl⟩ := up s k S
    --> S : Kid (Numerics.mc_label (w (6 * r)) / 4 + Nat.count (fun k => Numerics.mc_bit (Numerics.mc_wants (v k 3)) a = 1) k) k
    --> h1 : Numerics.mc_label (w (6 * r)) / 4 + Nat.count (fun k => Numerics.mc_bit (Numerics.mc_wants (v k 3)) a = 1) k ≤ Numerics.mc_rows
    --> h2 : Numerics.mc_label (w (6 * (Numerics.mc_label (w (6 * r)) / 4 + Nat.count (fun k => Numerics.mc_bit (Numerics.mc_wants (v k 3)) a = 1) k))) = Numerics.mc_label (w (6 * r))
    exact ⟨Nat.lt_succ_of_le h1, h2⟩
  --> x✝ : 3 ≤ col ∧ col < 6 ∧ ∃ k, (fun k => Numerics.mc_bit (Numerics.mc_wants (v k 3)) a = 1) k ∧ Nat.count (fun k => Numerics.mc_bit (Numerics.mc_wants (v k 3)) a = 1) k = n
  --> c : 3 ≤ col;  c' : col < 6;  k : ℕ
  --> hk : (fun k => Numerics.mc_bit (Numerics.mc_wants (v k 3)) a = 1) k
  --> e : Nat.count (fun k => Numerics.mc_bit (Numerics.mc_wants (v k 3)) a = 1) k = n
  --> ⊢ w (6 * (Numerics.mc_label (w (6 * r)) / 4 + n) + col) = kidRow out v a (Nat.nth (fun k => Numerics.mc_bit (Numerics.mc_wants (v k 3)) a = 1) n) col
  · obtain ⟨s, S⟩ := down k hk
    --> s : ℕ;  S : Kid s k
    obtain ⟨hs, -, ks, as, A, -, ix⟩ := up s k S
    --> hs : s ≤ Numerics.mc_rows;  ks : Numerics.mc_kind (w (6 * s)) = 2
    --> as : Numerics.mc_action (w (6 * s)) = a;  A : At w path v k (Numerics.mc_parent (w (6 * s)))
    --> ix : Numerics.mc_label (w (6 * r)) / 4 + Nat.count … k = s
    rw [← e, ix, L.child_words hw hs ks as A col (by omega) c', if_neg (by omega), ho, Nat.nth_count]; /-> ⊢ Numerics.mc_bit (Numerics.mc_wants (v k 3)) a = 1 -/ exact hk

theorem used_extend (h : used path (stack path a) < 7) : path < extend path a ∧ phase (extend path a) = phase path ∧
    ∀ s, used (extend path a) s = used path s + if s = stack path a then 1 else 0 := by
  have lt := stack_lt path a
  --> lt : Numerics.mc_stack path a < 11
  simp only [used, extend, two, phase, pow_mul, show 2 ^ 3 = 8 from rfl] at h ⊢
  --> h : path / 8 ^ Numerics.mc_stack path a % 8 < 7
  --> ⊢ path < path + 8 ^ Numerics.mc_stack path a ∧ (path + 8 ^ Numerics.mc_stack path a) / 2 ^ 33 = path / 2 ^ 33 ∧ ∀ (s : ℕ), (path + 8 ^ Numerics.mc_stack path a) / 8 ^ s % 8 = path / 8 ^ s % 8 + …
  generalize stack path a = g at h lt
  --> g : ℕ;  h : path / 8 ^ g % 8 < 7;  lt : g < 11
  --> ⊢ path < path + 8 ^ g ∧ (path + 8 ^ g) / 2 ^ 33 = path / 2 ^ 33 ∧ ∀ (s : ℕ), (path + 8 ^ g) / 8 ^ s % 8 = path / 8 ^ s % 8 + if s = g then 1 else 0
  have high s (hs : g < s) : (path + 8 ^ g) / 8 ^ s = path / 8 ^ s := by
    obtain ⟨d, rfl⟩ := Nat.exists_eq_add_of_le hs
    --> d : ℕ;  hs : g < g.succ + d  ⊢ (path + 8 ^ g) / 8 ^ (g.succ + d) = path / 8 ^ (g.succ + d)
    simp only [pow_add, pow_succ, ← Nat.div_div_eq_div_mul]
    --> ⊢ (path + 8 ^ g) / 8 ^ g / 8 / 8 ^ d = path / 8 ^ g / 8 / 8 ^ d
    rw [Nat.add_div_right _ (by simp)]; congr 1; /-> ⊢ (path / 8 ^ g + 1) / 8 = path / 8 ^ g / 8 -/ omega
  refine ⟨by simp, high 11 lt, fun s => ?_⟩
  --> s : ℕ
  obtain hs | rfl | hs := lt_trichotomy s g
  --> hs : s < g
  · obtain ⟨d, rfl⟩ := Nat.exists_eq_add_of_lt hs
    --> d : ℕ;  h : path / 8 ^ (s + d + 1) % 8 < 7;  lt : s + d + 1 < 11
    --> high : ∀ (s_1 : ℕ), s + d + 1 < s_1 → (path + 8 ^ (s + d + 1)) / 8 ^ s_1 = path / 8 ^ s_1
    --> hs : s < s + d + 1
    --> ⊢ (path + 8 ^ (s + d + 1)) / 8 ^ s % 8 = path / 8 ^ s % 8 + if s = s + d + 1 then 1 else 0
    rw [if_neg hs.ne, add_assoc, pow_add, Nat.add_mul_div_left _ _ (by simp)]; /-> ⊢ (path / 8 ^ s + 8 ^ (d + 1)) % 8 = path / 8 ^ s % 8 + 0 -/ omega
  --> h : path / 8 ^ s % 8 < 7;  lt : s < 11
  --> high : ∀ (s_1 : ℕ), s < s_1 → (path + 8 ^ s) / 8 ^ s_1 = path / 8 ^ s_1
  --> ⊢ (path + 8 ^ s) / 8 ^ s % 8 = path / 8 ^ s % 8 + if s = s then 1 else 0
  · rw [Nat.add_div_right _ (by simp), if_pos rfl]; /-> ⊢ (path / 8 ^ s + 1) % 8 = path / 8 ^ s % 8 + 1 -/ omega
  --> hs : g < s
  · rw [high s hs, if_neg hs.ne', add_zero]

/-- Of this phase's coins, `S` has only the raffle's and those that the path has used, and it has none of later phases. -/
def Spent (S : Finset ℕ) (path : ℕ) : Prop :=
  ∀ k ∈ S, (k < 128 * phase path ∨ k = 128 * phase path + 127) ∨ ∃ s < 11, ∃ n < used path s, k = 128 * phase path + 8 * s + n

variable {S : Finset ℕ}

theorem Spent.subset (h : Spent S path) : S ⊆ range (128 * (phase path + 1)) := by grind [Spent, used_lt]

theorem Spent.fresh (h : Spent S path) (a : ℕ) : nextCoin path a ∉ S := fun hk => by
  --> ⊢ False
  obtain l | ⟨s, -, n, hn, e⟩ := h _ hk <;> unfold nextCoin at *
  --> hk : 128 * Numerics.mc_phase path + 8 * Numerics.mc_stack path a + Numerics.mc_used path (Numerics.mc_stack path a) ∈ S
  --> l : 128 * Numerics.mc_phase path + 8 * Numerics.mc_stack path a + Numerics.mc_used path (Numerics.mc_stack path a) < 128 * Numerics.mc_phase path ∨ 128 * Numerics.mc_phase path + 8 * Numerics.mc_stack path a + Numerics.mc_used path (Numerics.mc_stack path a) = 128 * Numerics.mc_phase path + 127
  · have := stack_lt path a; have := used_lt path (stack path a); /-> this✝ : Numerics.mc_stack path a < 11;  this : Numerics.mc_used path (Numerics.mc_stack path a) < 8 -/ omega
  --> hk : 128 * Numerics.mc_phase path + 8 * Numerics.mc_stack path a + Numerics.mc_used path (Numerics.mc_stack path a) ∈ S
  --> s n : ℕ;  hn : n < Numerics.mc_used path s
  --> e : 128 * Numerics.mc_phase path + 8 * Numerics.mc_stack path a + Numerics.mc_used path (Numerics.mc_stack path a) = 128 * Numerics.mc_phase path + 8 * s + n
  have := used_lt path s; have := used_lt path (stack path a)
  --> this✝ : Numerics.mc_used path s < 8;  this : Numerics.mc_used path (Numerics.mc_stack path a) < 8
  obtain rfl : s = stack path a := by omega
  omega

theorem Spent.next (h : Spent S path) (h7 : used path (stack path a) < 7) : Spent (insert (nextCoin path a) S) (extend path a) := by
  simp only [Spent, forall_mem_insert, (used_extend h7).2]
  exact ⟨.inr ⟨_, stack_lt path a, _, by simp, rfl⟩, fun k hk => (h k hk).imp id fun ⟨s, hs, n, hn, e⟩ => ⟨s, hs, n, by omega, e⟩⟩

end
end Engine

end

section -- J2.Engine.Twin


/-! If a claim is false, then a stronger one is more so. -/
namespace Engine
open Base Finset Function

variable {lo hi lo' hi' a c c' ups : ℕ} {m z : ℝ} {x y d θ : St} {R Θ : ℝ}

theorem bias_good (hx : Cube x) (le : x ≤ pii) (k : Fin 10) : bias (update x k 1) ≤ 1 - value + G k 0 := by
  have c := cube_pii.update k one_mem01
  --> c : Cube (update pii k 1)
  have h := worth_le_one c
  --> h : Base.worth (update pii k 1) ≤ 1
  rw [Base.worth, tom_update, tom_pii, tomorrow_one] at h
  --> h : bias (update pii k 1) + value - bias (update pii k (qq k)) ≤ 1
  rw [G, show pr 0 = pii by ext; /-> ⊢ pr 0 x✝ = pii x✝ -/ simp [pr]]
  --> ⊢ bias (update x k 1) ≤ 1 - value + bias (update pii k (qq k))
  linarith [bias_mono (hx.update k one_mem01) c (update_le_update_iff.2 ⟨le_rfl, fun j _ => le j⟩)]

theorem bias_chord (hx : Cube x) (hy : Cube y) (le : x ≤ pii) (θ0 : ∀ k, 0 ≤ θ k) (θ1 : ∑ k, θ k ≤ 1) (hθ : ∀ k, x k - y k ≤ θ k * (1 - pii k)) :
    bias x - bias y ≤ ∑ k, θ k * (1 - value + G k 0 - bias y) := by
  obtain ⟨w, hw, wx, wy, hθ⟩ : ∃ w, Cube w ∧ w ≤ x ∧ w ≤ y ∧ ∀ k, x k - w k ≤ θ k * (1 - pii k) :=
    ⟨x ⊓ y, fun k => ⟨le_min (hx k).1 (hy k).1, min_le_of_left_le (hx k).2⟩, inf_le_left, inf_le_right,
      fun k => min_rec' (x k - · ≤ _) ((sub_self _).trans_le (mul_nonneg (θ0 k) (sub_pos.2 (pii_lt_one k)).le)) (hθ k)⟩
  have key (s : Finset (Fin 10)) : bias (s.piecewise x w) - bias w ≤ ∑ k ∈ s, θ k * (1 - value + G k 0 - bias w) := by
    induction s using Finset.induction with
    --> ⊢ bias (∅.piecewise x w) - bias w ≤ ∑ k ∈ ∅, θ k * (1 - value + G k 0 - bias w)
    | empty => simp
    | insert i s hi ih =>
      --> i : Fin 10;  hi : i ∉ s
      --> ih : bias (s.piecewise x w) - bias w ≤ ∑ k ∈ s, θ k * (1 - value + G k 0 - bias w)
      --> ⊢ bias ((insert i s).piecewise x w) - bias w ≤ ∑ k ∈ insert i s, θ k * (1 - value + G k 0 - bias w)
      obtain ⟨l, u⟩ := s.piecewise_mem_Icc' wx
      --> l : w ≤ s.piecewise x w;  u : s.piecewise x w ≤ x
      have e := s.piecewise_eq_of_notMem x w hi
      --> e : s.piecewise x w i = w i
      rw [piecewise_insert, sum_insert hi]
      --> ⊢ bias (update (s.piecewise x w) i (x i)) - bias w ≤ θ i * (1 - value + G i 0 - bias w) + ∑ x ∈ s, θ x * (1 - value + G x 0 - bias w)
      generalize s.piecewise x w = v at ih l u e
      --> v : Fin 10 → ℝ;  ih : bias v - bias w ≤ ∑ k ∈ s, θ k * (1 - value + G k 0 - bias w);  l : w ≤ v
      --> u : v ≤ x;  e : v i = w i  ⊢ bias (update v i (x i)) - bias w ≤ …
      have hv : Cube v := fun k => ⟨(hw k).1.trans (l k), (u k).trans (hx k).2⟩
      have h := (bias_tame v hv i).three (hv i).1 (u i) (hx i).2 le_rfl
      --> h : (1 - v i) * bias (update v i (x i)) ≤ (1 - x i) * bias (update v i (v i)) + (x i - v i) * bias (update v i 1)
      have up := sub_nonneg.2 (bias_mono hv (hv.update i one_mem01) (le_update_self_iff.2 (hv i).2))
      --> up : 0 ≤ bias (update v i 1) - bias v
      have step : x i - v i ≤ θ i * (1 - v i) := by linear_combination hθ i - e + mul_le_mul_of_nonneg_left (u.trans le i) (θ0 i)
      have : bias (update v i (x i)) - bias v ≤ θ i * (bias (update v i 1) - bias v) :=
        le_of_mul_le_mul_left (by rw [update_eq_self] at h; linear_combination h + mul_le_mul_of_nonneg_right step up) (sub_pos.2 ((u.trans le i).trans_lt (pii_lt_one i)))
      linear_combination this + ih + mul_le_mul_of_nonneg_left (sub_le_sub (bias_good hv (u.trans le) i) (bias_mono hw hv l)) (θ0 i)
  have h := key univ
  --> h : bias (univ.piecewise x w) - bias w ≤ ∑ k, θ k * (1 - value + G k 0 - bias w)
  simp only [piecewise_univ, mul_sub _ _ (bias _), sum_sub_distrib, ← sum_mul] at h ⊢
  --> h : bias x - bias w ≤ ∑ x, θ x * (1 - value + G x 0) - (∑ i, θ i) * bias w
  --> ⊢ bias x - bias y ≤ ∑ x, θ x * (1 - value + G x 0) - (∑ i, θ i) * bias y
  linear_combination h + mul_le_mul_of_nonneg_left (bias_mono hw hy wy) (sub_nonneg.2 θ1)

theorem chord_next (hx : Cube x) (hy : Cube y) (i : Fin 10) (hR : B i 0 ≤ R) (θ0 : ∀ k, 0 ≤ θ k) (hΘ : ∑ k, θ k ≤ Θ) (Θ1 : Θ ≤ 1)
    (hθ : ∀ k ≠ i, lam k * (pr x k - pr y k) ≤ θ k * (1 - pii k)) (hd : ∀ k, θ k * (1 - value + G k 0 - R) ≤ d k) :
    G i (age 1 x) - G i (age 1 y) ≤ ∑ k, runMean i (lam k) * (lam k * d k) + Θ * (R - (G i (age 1 y) - (qq i - value) / be i)) ∧
    B i (age 1 x) - B i (age 1 y) ≤ ∑ k, d k + Θ * (R - B i (age 1 y)) := by
  have hB n : B i (age n (age 1 x)) - B i (age n (age 1 y)) ≤ ∑ k, lam k ^ n * d k + Θ * (R - B i (age n (age 1 y))) := by
    have c {x} (hx : Cube x) := ((hx.age 1).age n).update i (lam_mem i)
    --> c : ∀ {x : St}, Cube x → Cube (update (age n (age 1 x)) i (lam i))
    have l k := (lam_pow_mem k n).1
    --> l : ∀ (k : Fin 10), 0 ≤ lam k ^ n
    have s := (sum_le_sum fun k _ => mul_le_of_le_one_left (θ0 k) (lam_pow_mem k n).2).trans hΘ
    --> s : ∑ i, lam i ^ n * θ i ≤ Θ
    have r := sub_nonneg.2 (((B_nice i).anti cube_zero ((hy.age 1).age n) fun k => ((hy.age 1).age n k).1).trans hR)
    --> r : 0 ≤ R - B i (age n (age 1 y))
    grw [← s, sum_mul, ← sum_add_distrib]
    --> ⊢ … ≤ ∑ x, (lam x ^ n * d x + lam x ^ n * θ x * (R - B i (age n (age 1 y))))
    simp only [B, V]
    --> ⊢ bias (pr (update (age n (age 1 x)) i (lam i))) - bias (pr (update (age n (age 1 y)) i (lam i))) ≤ ∑ x, (lam x ^ n * d x + lam x ^ n * θ x * (R - bias (pr (update (age n (age 1 y)) i (lam i)))))
    refine (bias_chord (cube_pr (c hx)) (cube_pr (c hy)) (pr_le (c hx)) (fun k => mul_nonneg (l k) (θ0 k)) (s.trans Θ1) fun k => ?_).trans
      (sum_le_sum fun k _ => by linear_combination mul_le_mul_of_nonneg_left (hd k) (l k))
    --> k : Fin 10  ⊢ pr … k - pr … k ≤ lam k ^ n * θ k * (1 - pii k)
    obtain rfl | ne := eq_or_ne k i
    --> hR : B k 0 ≤ R
    --> hθ : ∀ (k_1 : Fin 10), k_1 ≠ k → lam k_1 * (pr x k_1 - pr y k_1) ≤ θ k_1 * (1 - pii k_1)
    --> c : ∀ {x : St}, Cube x → Cube (update (age n (age 1 x)) k (lam k));  r : 0 ≤ R - B k (age n (age 1 y))
    --> ⊢ pr (update (age n (age 1 x)) k (lam k)) k - pr (update (age n (age 1 y)) k (lam k)) k ≤ lam k ^ n * θ k * (1 - pii k)
    · simpa [pr] using mul_nonneg (mul_nonneg (l k) (θ0 k)) (sub_pos.2 (pii_lt_one k)).le
    --> ne : k ≠ i
    have := mul_le_mul_of_nonneg_left (hθ k ne) (l k)
    --> this : lam k ^ n * (lam k * (pr x k - pr y k)) ≤ lam k ^ n * (θ k * (1 - pii k))
    simp only [pr, update_of_ne ne, age] at this ⊢
    --> this : lam k ^ n * (lam k * (pii k * (1 - x k) - pii k * (1 - y k))) ≤ lam k ^ n * (θ k * (1 - pii k))
    --> ⊢ pii k * (1 - lam k ^ n * (lam k ^ 1 * x k)) - pii k * (1 - lam k ^ n * (lam k ^ 1 * y k)) ≤ lam k ^ n * θ k * (1 - pii k)
    linear_combination this
  have sx := G_hasSum (hx.age 1) i; have sy := G_hasSum (hy.age 1) i
  --> sx : HasSum (fun k => qq i ^ k * be i * B i (age (k + 1) (age 1 x))) (G i (age 1 x) - (qq i - value) / be i)
  --> sy : HasSum (fun k => qq i ^ k * be i * B i (age (k + 1) (age 1 y))) (G i (age 1 y) - (qq i - value) / be i)
  refine ⟨(sub_sub_sub_cancel_right ..).ge.trans (hasSum_le (fun n => ?_) (sx.sub sy)
    ((hasSum_sum fun k _ => runMean_hasSum i (lam_mem k) _).add (((hasSum_qq i R).sub sy).mul_left Θ))), by simpa only [age_zero, pow_zero, one_mul] using hB 0⟩
  --> n : ℕ
  --> ⊢ qq i ^ n * be i * B i (age (n + 1) (age 1 x)) - qq i ^ n * be i * B i (age (n + 1) (age 1 y)) ≤ ∑ i_1, qq i ^ n * be i * (lam i_1 ^ n * (lam i_1 * d i_1)) + Θ * (qq i ^ n * be i * R - qq i ^ n * be i * B i (age (n + 1) (age 1 y)))
  have := mul_le_mul_of_nonneg_left (hB (n + 1)) (mul_pos (pow_pos (qq_pos i) n) (be_pos i)).le
  --> this : qq i ^ n * be i * (B i (age (n + 1) (age 1 x)) - B i (age (n + 1) (age 1 y))) ≤ qq i ^ n * be i * (∑ k, lam k ^ (n + 1) * d k + Θ * (R - B i (age (n + 1) (age 1 y))))
  simp only [pow_succ, mul_assoc] at this
  --> this : qq i ^ n * (be i * …) ≤ qq i ^ n * (be i * (∑ x, lam x ^ n * (lam x * d x) + …))
  rw [← mul_sum]; /-> ⊢ … ≤ qq i ^ n * be i * ∑ i, lam i ^ n * (lam i * d i) + … -/ linear_combination this

theorem Tables.le_alone (H : Tables m) (i : Fin 10) :
    2 ^ 24 * (G i 0 - m) ≤ Numerics.mc_lookG 30 i (alone 0 i) (alone 5 i) ∧ 2 ^ 24 * (B i 0 - m) ≤ getB (Numerics.mc_lookB i (alone 0 i) (alone 5 i)) := by
  have h := le_Xon m 1099511627775 1099511627775 i
  --> h : 2 ^ 24 * (G i (age 1 (X 1099511627775 1099511627775)) - m) ≤ Z m (↑i) (Xon 1099511627775 1099511627775 (↑i) 1) 10 ∧ 2 ^ 24 * (B i (age 1 (X 1099511627775 1099511627775)) - m) ≤ ZB m (Xon 1099511627775 1099511627775 (↑i) 1)
  rw [show X _ _ = 0 from funext fun k => if_neg (by revert k; decide), age_zero_right] at h
  --> h : 2 ^ 24 * (G i 0 - m) ≤ … ∧ 2 ^ 24 * (B i 0 - m) ≤ …
  simp only [alone, tomorrow_eq i.2]
  --> ⊢ 2 ^ 24 * (G i 0 - m) ≤ ↑(Numerics.mc_lookG 30 (↑i) (Numerics.mc_advance 1099511627775 0 (↑i) 1) (Numerics.mc_advance 1099511627775 5 (↑i) 1)) ∧ 2 ^ 24 * (B i 0 - m) ≤ ↑(Numerics.mc_getB (Numerics.mc_lookB (↑i) (Numerics.mc_advance 1099511627775 0 (↑i) 1) (Numerics.mc_advance 1099511627775 5 (↑i) 1)))
  exact ⟨h.1.trans (H.lookG i.2), h.2.trans (H.lookB (node_advance i.2)).bad⟩

theorem Tables.calm_ok (H : Tables m) (i : Fin 10) : B i 0 ≤ calm i / 2 ^ 24 + m ∧ (qq i - value) / be i ≤ bounty i / 2 ^ 24 - 1 := by
  obtain ⟨h1, h2⟩ := (of_ite_eq_one ((of_ite_eq_one H.checked i i.2).2.2 i i.2)).2.2.2
  --> h1 : Numerics.mc_getB (Numerics.mc_lookB (↑i) (Numerics.mc_alone 0 ↑i) (Numerics.mc_alone 5 ↑i)) ≤ Numerics.mc_calm ↑i
  --> h2 : 1677721600 ≤ (7 + ↑i) * Numerics.mc_bounty ↑i + 100 * Numerics.mc_target
  rify at h1 h2
  --> h1 : ↑(Numerics.mc_getB …) ≤ ↑(Numerics.mc_calm ↑i)
  --> h2 : 1677721600 ≤ (7 + ↑↑i) * ↑(Numerics.mc_bounty ↑i) + 100 * ↑Numerics.mc_target
  rw [div_le_iff₀ (be_pos i), qq, be]
  --> ⊢ … ∧ (93 - ↑↑i) / 100 - value ≤ (↑(Numerics.mc_bounty ↑i) / 2 ^ 24 - 1) * ((↑↑i + 7) / 100)
  exact ⟨by linear_combination ((H.le_alone i).2 + h1) / 2 ^ 24, by linear_combination (H.gain + h2 / 100) / 2 ^ 24⟩

theorem Tables.le_distance (H : Tables m) {i : Fin 10} (h : distance i 2 lo hi lo' hi' ≤ 16777216) :
    G i (age 1 (X lo hi)) - G i (age 1 (X lo' hi')) ≤ distance i 1 lo hi lo' hi' / 2 ^ 24 + distance i 2 lo hi lo' hi' / 2 ^ 24 * (calm i / 2 ^ 24 + m - (G i (age 1 (X lo' hi')) - (bounty i / 2 ^ 24 - 1))) ∧
    B i (age 1 (X lo hi)) - B i (age 1 (X lo' hi')) ≤ distance i 0 lo hi lo' hi' / 2 ^ 24 + distance i 2 lo hi lo' hi' / 2 ^ 24 * (calm i / 2 ^ 24 + m - B i (age 1 (X lo' hi'))) := by
  have ok (k : Fin 10) := of_ite_eq_one ((of_ite_eq_one H.checked k k.2).2.2 i i.2)
  let f e (k : Fin 10) : ℝ := steep (30 * i + 3 * k + e) * gap k lo hi lo' hi' / 2 ^ 44
  have up e : ∑ k, f e k ≤ (distance i e lo hi lo' hi' : ℝ) / 2 ^ 24 := by
    have (n : ℕ) : (n : ℝ) / 2 ^ 44 ≤ (n / 2 ^ 20 + 1 : ℕ) / 2 ^ 24 := by clear * -; field_simp; norm_cast; /-> ⊢ n ≤ 2 ^ 20 * (n / 2 ^ 20 + 1) -/ omega
    rw [distance]
    --> ⊢ ∑ k, f e k ≤ ↑((∑ i_ ∈ range 10, Numerics.mc_steep (30 * ↑i + 3 * i_ + e) * Numerics.mc_gap i_ lo hi lo' hi') / 2 ^ 20 + 1) / 2 ^ 24
    exact le_of_eq_of_le (by simp only [f, sum_range, Nat.cast_sum, Nat.cast_mul, sum_div]) (this _)
  refine (chord_next (θ := f 2) (d := f 0) (cube_X lo hi) (cube_X lo' hi') i (H.calm_ok i).1 (fun k => by positivity) (up 2)
    (div_le_one_of_le₀ (mod_cast h) (by simp)) (fun k ne => ?_) fun k => ?_).imp
    (·.trans (add_le_add ((sum_le_sum fun k _ => ?_).trans (up 1)) (by grw [(H.calm_ok i).2]))) (·.trans (add_le_add_left (up 0) _)) <;> simp only [f]
  --> k : Fin 10;  ne : k ≠ i
  --> ⊢ lam k * (pr (X lo hi) k - pr (X lo' hi') k) ≤ ↑(Numerics.mc_steep (30 * ↑i + 3 * ↑k + 2)) * ↑(Numerics.mc_gap (↑k) lo hi lo' hi') / 2 ^ 44 * (1 - pii k)
  · have h1 : _ * lam k ≤ (1 - pii k) * _ := (ok k).1.resolve_left (Fin.val_ne_of_ne ne)
    --> h1 : 65536 * lam k ≤ (1 - pii k) * ↑(Numerics.mc_steep (30 * ↑i + 3 * ↑k + 2))
    have h2 : (2 + odds (256 * k + since lo hi k) : ℝ) ≤ gap k lo hi lo' hi' + odds (256 * k + since lo' hi' k) := mod_cast le_tsub_add
    have := lam_pos k
    --> this : 0 < lam k
    linear_combination lam k * ((H.rounds lo hi k).1 + (H.rounds lo' hi' k).2.1 + h2) / 2 ^ 28 + (gap k lo hi lo' hi' : ℝ) * h1 / 2 ^ 44
  --> k : Fin 10
  --> ⊢ ↑(Numerics.mc_steep (30 * ↑i + 3 * ↑k + 2)) * ↑(Numerics.mc_gap (↑k) lo hi lo' hi') / 2 ^ 44 * (1 - value + G k 0 - (↑(Numerics.mc_calm ↑i) / 2 ^ 24 + m)) ≤ ↑(Numerics.mc_steep (30 * ↑i + 3 * ↑k + 0)) * ↑(Numerics.mc_gap (↑k) lo hi lo' hi') / 2 ^ 44
  · have h1 := (ok k).2.1
    --> h1 : Numerics.mc_steep (30 * ↑i + 3 * ↑k + 2) * Numerics.mc_rise ↑i ↑k ≤ 16777216 * Numerics.mc_steep (30 * ↑i + 3 * ↑k)
    have h2 := tsub_le_iff_right.1 (Numerics.mc_rise.eq_1 i k).ge
    --> h2 : 16777216 + Numerics.mc_lookG 30 (↑k) (Numerics.mc_alone 0 ↑k) (Numerics.mc_alone 5 ↑k) ≤ Numerics.mc_rise ↑i ↑k + (Numerics.mc_target + Numerics.mc_calm ↑i)
    rify at h1 h2
    --> h1 : ↑(Numerics.mc_steep (30 * ↑i + 3 * ↑k + 2)) * ↑(Numerics.mc_rise ↑i ↑k) ≤ 16777216 * ↑(Numerics.mc_steep (30 * ↑i + 3 * ↑k))
    --> h2 : 16777216 + ↑(Numerics.mc_lookG 30 (↑k) (Numerics.mc_alone 0 ↑k) (Numerics.mc_alone 5 ↑k)) ≤ ↑(Numerics.mc_rise ↑i ↑k) + (↑Numerics.mc_target + ↑(Numerics.mc_calm ↑i))
    rw [add_zero]
    --> ⊢ … ≤ ↑(Numerics.mc_steep (30 * ↑i + 3 * ↑k)) * … / 2 ^ 44
    linear_combination (gap k lo hi lo' hi' : ℝ) * (h1 + (steep (30 * i + 3 * k + 2) : ℝ) * (h2 + (H.le_alone k).1 + H.gain)) / 2 ^ 68
  --> x✝¹ : G i (age 1 (X lo hi)) - G i (age 1 (X lo' hi')) ≤ ∑ k, runMean i (lam k) * (lam k * f 0 k) + ↑(Numerics.mc_distance (↑i) 2 lo hi lo' hi') / 2 ^ 24 * (↑(Numerics.mc_calm ↑i) / 2 ^ 24 + m - (G i (age 1 (X lo' hi')) - (qq i - value) / be i))
  --> k : Fin 10;  x✝ : k ∈ univ
  --> ⊢ runMean i (lam k) * (lam k * (↑(Numerics.mc_steep (30 * ↑i + 3 * ↑k + 0)) * ↑(Numerics.mc_gap (↑k) lo hi lo' hi') / 2 ^ 44)) ≤ ↑(Numerics.mc_steep (30 * ↑i + 3 * ↑k + 1)) * ↑(Numerics.mc_gap (↑k) lo hi lo' hi') / 2 ^ 44
  · grw [← (ok k).2.2.1]; /-> ⊢ … ≤ (↑↑i + 7) / 100 / (1 - (93 - ↑↑i) / 100 * Numerics.mc_rate ↑k) * Numerics.mc_rate ↑k * ↑(Numerics.mc_steep (30 * ↑i + 3 * ↑k)) * … / 2 ^ 44 -/ exact le_of_eq (by simp only [runMean, be, qq, lam, rate, add_zero]; /-> ⊢ (↑↑i + 7) / 100 / (1 - (93 - ↑↑i) / 100 * ((183 - 3 * ↑↑k) / 200)) * ((183 - 3 * ↑↑k) / 200 * (… * … / 2 ^ 44)) = (↑↑i + 7) / 100 / (1 - (93 - ↑↑i) / 100 * ((183 - 3 * ↑↑k) / 200)) * ((183 - 3 * ↑↑k) / 200) * ↑(Numerics.mc_steep (30 * ↑i + 3 * ↑k)) * ↑(Numerics.mc_gap (↑k) lo hi lo' hi') / 2 ^ 44 -/ ring)

theorem cast_tsub_eq (a b : ℕ) : ((a - b : ℕ) : ℝ) = max (a - b : ℝ) 0 := by
  obtain h | h := le_total a b <;> simp [h]

theorem Tables.le_stronger (H : Tables m) (h : stronger a ups c lo hi c' lo' hi' = 1) (P : BoundsOn m lo hi (armOf a (lead lo)) 1 ups)
    (no : getT c ≤ Zat m lo hi a) : bit (wants c') a = 1 ∧ Zat m lo hi a - getT c + 1 ≤ Zat m lo' hi' a - getT c' := by
  obtain ⟨i, e⟩ : ∃ i : Fin 10, armOf a (lead lo) = i := ⟨⟨_, armOf_lt (lead_lt lo)⟩, rfl⟩
  simp only [stronger, e] at h P
  --> P : BoundsOn m lo hi (↑i) 1 ups
  obtain ⟨want, e', small, le⟩ := of_ite_eq_one h
  --> want : Numerics.mc_bit (Numerics.mc_wants c') a = 1
  --> e' : Numerics.mc_armOf a (Numerics.mc_lead lo') = ↑i
  --> small : Numerics.mc_distance (↑i) 2 lo hi lo' hi' ≤ 16777216
  obtain ⟨s, -, ⟨hs, -, p1⟩, hZ⟩ := H.exists_chance e lo hi
  --> s : ℝ
  --> hZ : Z m (Numerics.mc_lead lo) (X lo hi) a = 2 ^ 24 * (s * DD i (X lo hi) + B i (age 1 (X lo hi)) - value - m)
  --> hs : 268435456 * s ≤ ↑(Numerics.mc_prob a (Numerics.mc_lead lo) lo hi)
  --> p1 : Numerics.mc_prob a (Numerics.mc_lead lo) lo hi < 268435456
  obtain ⟨s', s0, ⟨-, hs', q1⟩, hZ'⟩ := H.exists_chance e' lo' hi'
  --> s' : ℝ;  s0 : s' ≥ 0
  --> hZ' : Z m (Numerics.mc_lead lo') (X lo' hi') a = 2 ^ 24 * (s' * DD i (X lo' hi') + B i (age 1 (X lo' hi')) - value - m)
  --> hs' : ↑(Numerics.mc_prob a (Numerics.mc_lead lo') lo' hi') ≤ 268435456 * s' + 2
  --> q1 : Numerics.mc_prob a (Numerics.mc_lead lo') lo' hi' < 268435456
  replace hs' : (prob a (lead lo') lo' hi' - 2 : ℕ) ≤ 268435456 * s' := by simpa [cast_tsub_eq, s0]
  replace q1 : _ ≤ 2 ^ 28 := (Nat.sub_le _ 2).trans q1.le
  --> q1 : Numerics.mc_prob a (Numerics.mc_lead lo') lo' hi' - 2 ≤ 2 ^ 28
  generalize prob a (lead lo) lo hi = p, prob a (lead lo') lo' hi' - 2 = q at hs hs' p1 q1 le
  --> p q : ℕ;  hs : 268435456 * s ≤ ↑p;  hs' : ↑q ≤ 268435456 * s';  p1 : p < 268435456;  q1 : q ≤ 2 ^ 28
  --> le : 2 ^ 28 * (Numerics.mc_getT c' + 1) + ((p - q) * Numerics.mc_atMost p ups c + 16 * Numerics.mc_distance (↑i) 2 lo hi lo' hi' * (Numerics.mc_summit (↑i) q - Numerics.mc_getT c') + (2 ^ 28 - q) * Numerics.mc_distance (↑i) 0 lo hi lo' hi' + q * Numerics.mc_distance (↑i) 1 lo hi lo' hi') ≤ 2 ^ 28 * Numerics.mc_getT c + (q - p) * Numerics.mc_atLeast p ups c
  obtain ⟨hG, hB⟩ := le_Xon m lo hi i
  --> hG : 2 ^ 24 * (G i (age 1 (X lo hi)) - m) ≤ Z m (↑i) (Xon lo hi (↑i) 1) 10
  --> hB : 2 ^ 24 * (B i (age 1 (X lo hi)) - m) ≤ ZB m (Xon lo hi (↑i) 1)
  obtain ⟨dG, dB⟩ := H.le_distance small
  --> dG : G i (age 1 (X lo hi)) - G i (age 1 (X lo' hi')) ≤ ↑(Numerics.mc_distance (↑i) 1 lo hi lo' hi') / 2 ^ 24 + ↑(Numerics.mc_distance (↑i) 2 lo hi lo' hi') / 2 ^ 24 * (↑(Numerics.mc_calm ↑i) / 2 ^ 24 + m - (G i (age 1 (X lo' hi')) - (↑(Numerics.mc_bounty ↑i) / 2 ^ 24 - 1)))
  --> dB : B i (age 1 (X lo hi)) - B i (age 1 (X lo' hi')) ≤ ↑(Numerics.mc_distance (↑i) 0 lo hi lo' hi') / 2 ^ 24 + ↑(Numerics.mc_distance (↑i) 2 lo hi lo' hi') / 2 ^ 24 * (↑(Numerics.mc_calm ↑i) / 2 ^ 24 + m - B i (age 1 (X lo' hi')))
  have D := DD_nonneg lo hi i; have D' := DD_nonneg lo' hi' i
  --> D : 0 ≤ DD i (X lo hi);  D' : 0 ≤ DD i (X lo' hi')
  simp only [Zat, hZ, hZ'] at no ⊢
  --> no : ↑(Numerics.mc_getT c) ≤ 2 ^ 24 * (s * DD i (X lo hi) + B i (age 1 (X lo hi)) - value - m)
  --> ⊢ … ∧ 2 ^ 24 * (s * DD i (X lo hi) + B i (age 1 (X lo hi)) - value - m) - ↑(Numerics.mc_getT c) + 1 ≤ 2 ^ 24 * (s' * DD i (X lo' hi') + B i (age 1 (X lo' hi')) - value - m) - ↑(Numerics.mc_getT c')
  have low : atLeast p ups c ≤ 2 ^ 24 * DD i (X lo hi) := by
    refine Nat.cast_div_le.trans (div_le_of_le_mul₀ (by simp) (by positivity) ?_)
    --> ⊢ ↑(2 ^ 28 * (Numerics.mc_getT c + Numerics.mc_target - Numerics.mc_getB ups)) ≤ 2 ^ 24 * DD i (X lo hi) * ↑p
    push_cast [cast_tsub_eq]
    --> ⊢ 268435456 * max (↑(Numerics.mc_getT c) + ↑Numerics.mc_target - ↑(Numerics.mc_getB ups)) 0 ≤ 2 ^ 24 * DD i (X lo hi) * ↑p
    exact max_rec' (_ * · ≤ _) (by linear_combination 2 ^ 28 * (no + H.gain + hB + P.2) + 2 ^ 24 * DD i (X lo hi) * hs) (by rw [mul_zero]; /-> ⊢ 0 ≤ 2 ^ 24 * DD i (X lo hi) * ↑p -/ positivity)
  have eq x : DD i x = 1 + G i (age 1 x) - B i (age 1 x) := rfl
  have high : 2 ^ 24 * DD i (X lo hi) ≤ atMost p ups c := by
    have h : _ < (268435456 - p) * atMost p ups c := Nat.lt_mul_div_succ _ (Nat.sub_pos_of_lt p1)
    --> h : 2 ^ 28 * (2 ^ 24 + Numerics.mc_getG ups - (Numerics.mc_getT c + Numerics.mc_target)) < (268435456 - p) * Numerics.mc_atMost p ups c
    rify at h
    --> h : 2 ^ 28 * ↑… < ↑(268435456 - p) * ↑(Numerics.mc_atMost p ups c)
    grw [Nat.cast_sub p1.le, cast_tsub_eq, ← le_max_left] at h
    --> h : 2 ^ 28 * (↑(2 ^ 24 + Numerics.mc_getG ups) - ↑…) < (↑268435456 - ↑p) * ↑(Numerics.mc_atMost p ups c)
    rify at h p1
    --> h : 2 ^ 28 * (2 ^ 24 + ↑(Numerics.mc_getG ups) - (↑(Numerics.mc_getT c) + ↑Numerics.mc_target)) < (268435456 - ↑p) * ↑(Numerics.mc_atMost p ups c)
    --> p1 : ↑p < 268435456
    exact le_of_mul_le_mul_left (by linear_combination h + 2 ^ 28 * (no + H.gain + hG + P.1) + 2 ^ 24 * DD i (X lo hi) * hs + 2 ^ 52 * eq (X lo hi)) (sub_pos.2 p1)
  have pq : p - q + q = q - p + p := by clear * -; omega
  rify [q1] at le pq; rify at q1
  --> le : 2 ^ 28 * (↑(Numerics.mc_getT c') + 1) + (↑(p - q) * ↑(Numerics.mc_atMost p ups c) + 16 * ↑(Numerics.mc_distance (↑i) 2 lo hi lo' hi') * ↑… + (2 ^ 28 - ↑q) * ↑(Numerics.mc_distance (↑i) 0 lo hi lo' hi') + ↑q * ↑(Numerics.mc_distance (↑i) 1 lo hi lo' hi')) ≤ 2 ^ 28 * ↑(Numerics.mc_getT c) + ↑(q - p) * ↑(Numerics.mc_atLeast p ups c)
  --> pq : ↑(p - q) + ↑q = ↑(q - p) + ↑p;  q1 : ↑q ≤ 2 ^ 28
  have := sub_nonneg.2 q1
  --> this : 0 ≤ 2 ^ 28 - ↑q
  have top : 2 ^ 28 * calm i + q * bounty i ≤ 2 ^ 28 * (summit i q - getT c' + getT c' + target) := by
    rw [summit]; clear * -; /-> ⊢ … ≤ 2 ^ 28 * (Numerics.mc_calm ↑i + q * Numerics.mc_bounty ↑i / 2 ^ 28 + 1 - Numerics.mc_target - Numerics.mc_getT c' + Numerics.mc_getT c' + Numerics.mc_target) -/ omega
  have mix {e f Θ : ℝ} (h0 : 0 ≤ Θ) (h1 : Θ ≤ 2 ^ 24) (he : 0 < e) (h : 2 ^ 24 * e ≤ (2 ^ 24 - Θ) * f) : e ≤ f := by
    linear_combination (h + mul_nonneg h0 (pos_of_mul_pos_right (h.trans_lt' (by positivity)) (sub_nonneg.2 h1)).le) / 2 ^ 24
  generalize summit i q - getT c' = depth, distance i 2 lo hi lo' hi' = Θ at top le small dG dB
  --> depth Θ : ℕ;  top : … ≤ 2 ^ 28 * (depth + Numerics.mc_getT c' + Numerics.mc_target)
  --> le : … + (… + 16 * ↑Θ * ↑depth + … + …) ≤ …;  small : Θ ≤ 16777216;  dG : … ≤ … + ↑Θ / 2 ^ 24 * …
  --> dB : … ≤ … + ↑Θ / 2 ^ 24 * …
  rify at top
  --> top : 2 ^ 28 * ↑(Numerics.mc_calm ↑i) + ↑q * ↑(Numerics.mc_bounty ↑i) ≤ 2 ^ 28 * (↑depth + ↑(Numerics.mc_getT c') + ↑Numerics.mc_target)
  refine ⟨want, mix Θ.cast_nonneg (mod_cast small) (by linear_combination no) ?_⟩
  --> ⊢ 2 ^ 24 * (… + 1) ≤ (2 ^ 24 - ↑Θ) * (… - ↑(Numerics.mc_getT c'))
  linear_combination (le + ((q - p : ℕ) : ℝ) * low + ((p - q : ℕ) : ℝ) * high) / 16 + (Θ : ℝ) * (top / 2 ^ 28 + H.gain) +
    2 ^ 20 * (DD i (X lo hi) * (hs - pq) + (2 ^ 28 - q : ℝ) * dB + (q : ℝ) * (dG + eq (X lo hi))) +
    (mul_le_mul_of_nonneg_left hs' (mul_nonneg D' (sub_nonneg.2 (mod_cast small : (Θ : ℝ) ≤ 2 ^ 24))) - (2 ^ 24 - Θ : ℝ) * q * eq (X lo' hi')) / 16

theorem Tables.exists_stronger {v : ℕ → ℕ → ℕ} {rule path i : ℕ} (H : Tables m) (h : survey v v rule path i a c lo hi (peek a lo hi) = 0)
    (no : getT c ≤ Zat m lo hi a) : ∃ k, bit (wants (v k 3)) a = 1 ∧ Zat m lo hi a - getT c + 1 ≤ Zat m (v k 4) (v k 5) a - getT (v k 3) := by
  rw [survey] at h
  exact ⟨_, H.le_stronger ((Nat.zero_ne_add_one _).ite_eq_left_iff.1 h).2.2 (H.peek_ok ..) no⟩

/-- This falls along a chain of stronger claims. -/
noncomputable def doubt (z : ℝ) : ℕ := ⌊2 ^ 29 - z⌋₊

theorem Tables.doubt_lt (H : Tables m) (h : z + 1 ≤ Zat m lo hi a - c) : doubt (Zat m lo hi a - c) < doubt z := by
  have B := H.backs (lead_lt lo) a lo hi
  --> B : Backs m (Numerics.mc_prob a (Numerics.mc_lead lo) lo hi) (Numerics.mc_armOf a (Numerics.mc_lead lo)) (Xon lo hi (Numerics.mc_armOf a (Numerics.mc_lead lo)) 1) (Z m (Numerics.mc_lead lo) (X lo hi) a)
  have : backup (prob a (lead lo) lo hi) NONE ≤ 2 ^ 29 := by have := B.1; simp only [backup, getG, getB, NONE]; /-> this : Numerics.mc_prob a (Numerics.mc_lead lo) lo hi ≤ 2 ^ 28  ⊢ (Numerics.mc_prob a (Numerics.mc_lead lo) lo hi * (2 ^ 24 + 8 * (18446744073709551615 / 2 ^ 40)) + (2 ^ 28 - Numerics.mc_prob a (Numerics.mc_lead lo) lo hi) * (8 * (18446744073709551615 / 2 ^ 17 % 2 ^ 23))) / 2 ^ 28 + 1 - Numerics.mc_target ≤ 2 ^ 29 -/ omega
  have : Zat m lo hi a ≤ 2 ^ 29 := (B.le_backup (H.top (node_advance (armOf_lt (lead_lt lo))))).trans (mod_cast this)
  rw [doubt, ← Nat.add_one_le_iff, ← Nat.floor_add_one (by linarith [c.cast_nonneg (α := ℝ)])]
  --> ⊢ ⌊2 ^ 29 - (Zat m lo hi a - ↑c) + 1⌋₊ ≤ doubt z
  exact Nat.floor_le_floor (by linarith)

-- Left out here: 33 repetitive declarations (Key, Reads, const, …, not_passes).
end Engine
namespace Prob
open MeasureTheory Chance Finset Function

def Agree (S : Finset ℕ) (ω₀ ω : ℕ → ℕ) : Prop := ∀ k ∈ S, ω k = ω₀ k

/-- Given that the coins in `S` are as in `ω₀`, the mean of `X` is at most `c`. -/
def Given (n : ℕ) (X : (ℕ → ℕ) → ℝ) (S : Finset ℕ) (ω₀ : ℕ → ℕ) (c : ℝ) : Prop :=
  ExpLE (fun d => (∏ k ∈ S, if randint d k n = ω₀ k then (n : ℝ) else 0) * X (randint d · n)) c

variable {n k u : ℕ} {X : (ℕ → ℕ) → ℝ} {S T : Finset ℕ} {ω₀ ω : ℕ → ℕ} {c c' : ℝ}

theorem Agree.of_insert (h : Agree (insert k S) (update ω₀ k u) ω) (hk : k ∉ S) : ω k = u ∧ Agree S ω₀ ω := by
  grind [Agree]

theorem Given.expLE (h : Given n X ∅ ω₀ c) : ExpLE (fun d => X (randint d · n)) c := by simpa [Given] using h

theorem Given.mono (h : Given n X S ω₀ c) (hc : c ≤ c') : Given n X S ω₀ c' := ExpLE.mono h (fun _ => le_rfl) hc

theorem Given.sure (hn : 0 < n) (hc : 0 ≤ c) (h : ∀ ω, Agree S ω₀ ω → X ω ≤ c) : Given n X S ω₀ c := by
  let F (S : Finset ℕ) (d : Draw) := ∏ k ∈ S, if randint d k n = ω₀ k then (n : ℝ) else 0
  have key S : Reads {k | k.2 ∈ S} (F S) ∧ ∫ d, F S d ∂law ≤ 1 := by
    induction S using Finset.cons_induction with
    --> h : ∀ (ω : ℕ → ℕ), Agree S ω₀ ω → X ω ≤ c  ⊢ Reads {k | k.2 ∈ ∅} (F ∅) ∧ ∫ (d : Draw), F ∅ d ∂law ≤ 1
    | empty => exact ⟨.const _, by simp [F]⟩
    | cons k S hk ih =>
      --> k : ℕ;  hk : k ∉ S;  ih : Reads {k | k.2 ∈ S} (F S) ∧ ∫ (d : Draw), F S d ∂law ≤ 1
      --> ⊢ Reads {k_1 | k_1.2 ∈ cons k S hk} (F (cons k S hk)) ∧ ∫ (d : Draw), F (cons k S hk) d ∂law ≤ 1
      have r := (Reads.randint (S := {i | i.2 = k}) n rfl).comp fun u => if u = ω₀ k then (n : ℝ) else 0
      --> r : Reads {i | i.2 = k} fun d => if randint d k n = ω₀ k then ↑n else 0
      simp only [F, prod_cons]
      --> ⊢ (Reads {k_1 | k_1.2 ∈ cons k S hk} fun d => (if randint d k n = ω₀ k then ↑n else 0) * ∏ x ∈ S, if randint d x n = ω₀ x then ↑n else 0) ∧ ∫ (d : Draw), (if randint d k n = ω₀ k then ↑n else 0) * ∏ x ∈ S, if randint d x n = ω₀ x then ↑n else 0 ∂law ≤ 1
      refine ⟨(r.mono (by grind)).comp₂ (ih.1.mono (by grind)) (· * ·), ?_⟩
      --> ⊢ ∫ (d : Draw), (if randint d k n = ω₀ k then ↑n else 0) * ∏ x ∈ S, if randint d x n = ω₀ x then ↑n else 0 ∂law ≤ 1
      rw [r.integral_mul ih.1 (by grind), integral_randint (fun u => if u = ω₀ k then (n : ℝ) else 0) k hn, sum_ite_eq']
      --> ⊢ (if ω₀ k ∈ range n then ↑n else 0) / ↑n * ∫ (d : Draw), F S d ∂law ≤ 1
      exact mul_le_one₀ (by split_ifs <;> simp [div_self_le_one]) (by positivity) ih.2
  refine (((key S).1.expLE (key S).2).const_mul hc).mono (fun d => ?_) (by simp)
  --> d : Draw
  --> ⊢ ((∏ k ∈ S, if randint d k n = ω₀ k then ↑n else 0) * X fun x => randint d x n) ≤ c * F S d
  simp only [F, prod_ite_zero, mul_comm c]
  --> ⊢ ((if ∀ i ∈ S, randint d i n = ω₀ i then ∏ i ∈ S, ↑n else 0) * X fun x => randint d x n) ≤ (if ∀ i ∈ S, randint d i n = ω₀ i then ∏ i ∈ S, ↑n else 0) * c
  split_ifs with a
  --> a : ∀ i ∈ S, randint d i n = ω₀ i  ⊢ ((∏ i ∈ S, ↑n) * X fun x => randint d x n) ≤ (∏ i ∈ S, ↑n) * c
  exacts [mul_le_mul_of_nonneg_left (h _ a) (by positivity), by simp]

theorem Given.toss (hn : 0 < n) (hk : k ∉ S) {f : ℕ → ℝ} (hf : ∑ u ∈ range n, f u ≤ n * c)
    (h : ∀ u, Given n X (insert k S) (update ω₀ k u) (f u)) : Given n X S ω₀ c := by
  refine ((ExpLE.sum (range n) fun u _ => h u).div_const n.cast_nonneg).mono (fun d => ?_)
    ((div_le_iff₀' (by positivity)).2 hf)
  --> d : Draw
  --> ⊢ ((∏ k ∈ S, if randint d k n = ω₀ k then ↑n else 0) * X fun x => randint d x n) ≤ (∑ i ∈ range n, (∏ k_1 ∈ insert k S, if randint d k_1 n = update ω₀ k i k_1 then ↑n else 0) * X fun x => randint d x n) / ↑n
  have e u : ∀ i ∈ S, update ω₀ k u i = ω₀ i := by grind
  simp +contextual [prod_insert hk, e, randint_lt d k hn, mul_assoc, hn.ne']

theorem Given.reveal {S ω₀} (hn : 0 < n) (hS : S ⊆ T) (h : ∀ ω, Agree S ω₀ ω → Given n X T ω c) : Given n X S ω₀ c := by
  obtain rfl | hT := hS.eq_or_ssubset
  --> hS : S ⊆ S;  h : ∀ (ω : ℕ → ℕ), Agree S ω₀ ω → Given n X S ω c
  · exact h _ fun _ _ => rfl
  --> hT : S ⊂ T
  obtain ⟨k, h1, h2⟩ := exists_of_ssubset hT
  --> k : ℕ;  h1 : k ∈ T;  h2 : k ∉ S
  exact .toss hn h2 (f := fun _ => c) (by simp) fun u =>
    .reveal hn (insert_subset h1 hS) fun ω a => h ω (a.of_insert h2).2
termination_by #T - #S
decreasing_by grind [card_lt_card hT]

end Prob

end

section -- Prob.Fair


/-! Bets whose outcomes are measurable, so that the next bet may depend on them in any way. -/
namespace Prob
open MeasureTheory Chance Finset

theorem Reads.coins (N n : ℕ) (X : (ℕ → ℕ) → ℝ) : Reads .univ fun d => X fun k => Chance.randint d (min k N) n :=
  (Reads.pi fun k : Fin (N + 1) => .randint (j := k) n (Set.mem_univ _)).comp fun ω => X fun k => ω ⟨min k N, by omega⟩

def Fair (f : Draw → ℝ) (x : ℝ) : Prop := Reads .univ f ∧ (∀ d, 0 ≤ f d) ∧ ExpLE f x

variable {x : ℝ}

theorem Fair.const (hx : 0 ≤ x) : Fair (fun _ => x) x := ⟨.const _, fun _ => hx, .const _⟩

theorem Fair.prod (n : ℕ) {f : ℕ → Draw → ℝ} (h : ∀ i, Fair (f i) 1) : Fair (fun d => ∏ i ∈ range n, f i (part d i)) 1 := by
  refine ⟨?_, fun d => prod_nonneg fun i _ => (h i).2.1 _, by simpa using ExpLE.prod_part n (fun i _ => (h i).2.1) fun i _ => (h i).2.2⟩
  --> ⊢ Reads Set.univ fun d => ∏ i ∈ range n, f i (part d i)
  simpa only [prod_range] using (Reads.pi fun i : Fin n => ((h i).1.part_head i).univ).comp fun y => ∏ i, y i

theorem Fair.bind {f : Draw → ℝ} {g : ℝ → Draw → ℝ} (hf : Fair f 1) (hg : ∀ x, 0 ≤ x → Fair (g x) x) (hx : 0 ≤ x) :
    Fair (fun d => g (x * f (part d 0)) (part d 1)) x := by
  have pos d := mul_nonneg hx (hf.2.1 (part d 0))
  --> pos : ∀ (d : Draw), 0 ≤ x * f (part d 0)
  have R := (hf.1.part_head 0).comp (x * ·)
  --> R : Reads {k | k.1.headD 0 = 0} fun d => x * f (part d 0)
  choose r _ G r' l e using fun y => hg |y| (abs_nonneg y)
  --> r : ∀ (y : ℝ), Reads Set.univ (g |y|);  h✝ : ∀ (y : ℝ) (d : Draw), 0 ≤ g |y| d;  G : ℝ → Draw → ℝ
  --> r' : ∀ (y : ℝ), Reads Set.univ (G y);  l : ∀ (y : ℝ) (d : Draw), g |y| d ≤ G y d
  --> e : ∀ (y : ℝ), ∫ (d : Draw), G y d ∂law ≤ |y|
  have mean {f c} (r : Reads .univ f) : ExpLE f c → ∫ d, f d ∂law ≤ c := fun ⟨F, r', l, e⟩ => (integral_mono r.integrable r'.integrable l).trans e
  have B := R.univ.bind fun y => ((r y).part_head 1).univ
  --> B : Reads Set.univ fun d => g |x * f (part d 0)| (part d 1)
  suffices ExpLE _ x from by simp only [abs_of_nonneg (pos _)] at B; /-> this : ExpLE ?m.192 x;  B : Reads Set.univ fun d => g (x * f (part d 0)) (part d 1) -/ exact ⟨B, fun d => (hg _ (pos d)).2.1 _, this⟩
  --> ⊢ ExpLE (fun d => g (x * f (part d 0)) (part d 1)) x
  refine (B.expLE ?_).mono (fun d => by rw [abs_of_nonneg (pos d)]) (mean R.univ (by simpa using (hf.2.2.part 0).const_mul hx))
  --> ⊢ ∫ (d : Draw), g |x * f (part d 0)| (part d 1) ∂law ≤ ∫ (d : Draw), x * f (part d 0) ∂law
  rw [R.integral_bind (fun y => (r y).part_head 1) (by grind)]
  --> ⊢ ∫ (d : Draw), ∫ (e : Draw), g |x * f (part d 0)| (part e 1) ∂law ∂law ≤ ∫ (d : Draw), x * f (part d 0) ∂law
  exact integral_mono (R.comp fun y => ∫ d, g |y| (part d 1) ∂law).integrable R.integrable fun d =>
    (integral_part (r _) 1).trans_le ((mean (r _) ⟨_, r' _, l _, e _⟩).trans (abs_of_nonneg (pos d)).le)

end Prob

end

section -- J2.Engine.Main





/-! If the bound is false then, whatever a claim is worth, the chain's mean payoff is at most that. We follow the worst claim, and reveal only the coins it uses. -/
namespace Engine
open Finset Prob Chance
noncomputable section

variable {w ω₀ : ℕ → ℕ} {p a e e' W r rule t : ℕ} {m c c' z : ℝ} {S : Finset ℕ}

def stake (W r t : ℕ) (z : ℝ) : ℝ := W / r * clip r t z
def stakeAt (m : ℝ) (w : ℕ → ℕ) (p a : ℕ) : ℝ :=
  stake (wealth w (home w p)) (rootSpan w (home w p)) (getT (w (6 * p + 3))) (Zat m (w (6 * p + 4)) (w (6 * p + 5)) a)

theorem stake_nonneg : 0 ≤ stake W r t z := mul_nonneg (by positivity) clip_nonneg
theorem stake_eq (hr : 0 < r) : stake W r t z = max 0 (min (W : ℝ) (W / r * (t + r - z))) := by
  rw [stake, clip, mul_max_of_nonneg _ _ (by positivity), mul_min_of_nonneg _ _ (by positivity), mul_zero, div_mul_cancel₀ _ (by positivity)]

theorem stake_copy {W' r' t' : ℕ} (hr : 0 < r) (hr' : 0 < r') (h1 : t' + r' ≤ t + r) (h2 : W * t' + W' * r ≤ W * (t + r)) :
    W ≤ stake W r t z ∨ stake W' r' t' z ≤ stake W r t z := by
  rw [stake_eq hr, stake_eq hr']
  --> ⊢ ↑W ≤ max 0 (min (↑W) (↑W / ↑r * (↑t + ↑r - z))) ∨ max 0 (min (↑W') (↑W' / ↑r' * (↑t' + ↑r' - z))) ≤ max 0 (min (↑W) (↑W / ↑r * (↑t + ↑r - z)))
  refine (min_choice (W : ℝ) (W / r * (t + r - z))).imp (by simp [·]) fun e => ?_
  --> e : min (↑W) (↑W / ↑r * (↑t + ↑r - z)) = ↑W / ↑r * (↑t + ↑r - z)
  --> ⊢ max 0 (min (↑W') (↑W' / ↑r' * (↑t' + ↑r' - z))) ≤ max 0 (min (↑W) (↑W / ↑r * (↑t + ↑r - z)))
  have : (W : ℝ) = W / r * r := by field_simp
  have e' : (W' : ℝ) = W' / r' * r' := by field_simp
  have s : (0 : ℝ) ≤ W / r := by positivity
  have s' : (0 : ℝ) ≤ W' / r' := by positivity
  rify at h1 h2 hr hr'
  --> h1 : ↑t' + ↑r' ≤ ↑t + ↑r;  h2 : ↑W * ↑t' + ↑W' * ↑r ≤ ↑W * (↑t + ↑r);  hr : 0 < ↑r;  hr' : 0 < ↑r'
  have h3 : W' ≤ W / r * (t + r - t' : ℝ) := by rw [div_mul_eq_mul_div, le_div_iff₀ hr]; /-> ⊢ ↑W' * ↑r ≤ ↑W * (↑t + ↑r - ↑t') -/ linarith
  rw [e, max_le_iff, le_max_iff (a := min _ _), min_le_iff, min_le_iff]
  --> ⊢ 0 ≤ max 0 (↑W / ↑r * (↑t + ↑r - z)) ∧ ((↑W' ≤ 0 ∨ ↑W' / ↑r' * (↑t' + ↑r' - z) ≤ 0) ∨ ↑W' ≤ ↑W / ↑r * (↑t + ↑r - z) ∨ ↑W' / ↑r' * (↑t' + ↑r' - z) ≤ ↑W / ↑r * (↑t + ↑r - z))
  generalize (W / r : ℝ) = x, (W' / r' : ℝ) = y at e' s s' h3 ⊢
  --> x y : ℝ;  e' : ↑W' = y * ↑r';  s : 0 ≤ x;  s' : 0 ≤ y;  h3 : ↑W' ≤ x * (↑t + ↑r - ↑t')
  --> ⊢ 0 ≤ max 0 (x * (↑t + ↑r - z)) ∧ ((↑W' ≤ 0 ∨ y * (↑t' + ↑r' - z) ≤ 0) ∨ ↑W' ≤ x * (↑t + ↑r - z) ∨ y * (↑t' + ↑r' - z) ≤ x * (↑t + ↑r - z))
  refine ⟨le_max_left .., ?_⟩
  --> ⊢ (↑W' ≤ 0 ∨ y * (↑t' + ↑r' - z) ≤ 0) ∨ ↑W' ≤ x * (↑t + ↑r - z) ∨ y * (↑t' + ↑r' - z) ≤ x * (↑t + ↑r - z)
  obtain l | l := le_total z t'
  --> l : z ≤ ↑t'
  · exact .inr (.inl (by linear_combination h3 + x * l))
  --> l : ↑t' ≤ z
  obtain u | u := le_total (t' + r' - z) 0
  --> u : ↑t' + ↑r' - z ≤ 0
  · exact .inl (.inr (by linear_combination y * u))
  --> u : 0 ≤ ↑t' + ↑r' - z
  have := sub_nonneg.2 l
  --> this : 0 ≤ z - ↑t'
  exact .inr (.inr (le_of_mul_le_mul_left (by linear_combination (t' + r' - z) * (h3 - e') + x * (z - t') * h1) hr'))

/-- The final wealth is at most `c`, or a root of a phase from `e` on is worth at most `c`. -/
def Later (m : ℝ) (w : ℕ → ℕ) (e : ℕ) (c : ℝ) : Prop := wealth w rows ≤ c ∨
  ∃ p ≤ rows, ∃ a, kind (w (6 * p)) = 1 ∧ bit (getMask (w (6 * p + 3))) a = 1 ∧ e ≤ home w p ∧ stakeAt m w p a ≤ c

theorem Later.mono (h : Later m w e c) (he : e' ≤ e) (hc : c ≤ c') : Later m w e' c' :=
  h.imp (·.trans hc) fun ⟨p, hp, a, k, b, l, s⟩ => ⟨p, hp, a, k, b, he.trans l, s.trans hc⟩

theorem span_pos : 0 < span w e := Nat.succ_pos _
theorem rootSpan_pos : 0 < rootSpan w e := Nat.add_pos_left span_pos _

theorem Legal.later_marker {e} (L : Legal w) (H : Tables m) (he : e ≤ rows) (ke : kind (w (6 * e)) = 3) : Later m w (e + 1) (wealth w e) := by
  obtain eq | lt := he.eq_or_lt
  --> eq : e = Numerics.mc_rows
  · exact .inl (by rw [eq])
  --> lt : e < Numerics.mc_rows
  obtain ⟨r, M, pr, ar⟩ := L.met (a := 12) lt (by simp) (by simp [duties, ke, bit_eq])
  --> r : ℕ;  M : Meets w r;  pr : Numerics.mc_parent (w (6 * r)) = e
  --> ar : Numerics.mc_action (w (6 * r)) = 12
  obtain ⟨er, -, -, h⟩ := L.meeting M
  --> er : Numerics.mc_parent (w (6 * r)) < r
  rw [ar, if_neg (by simp), if_neg (by simp)] at h
  --> h : Numerics.mc_kind (w (6 * r)) = 3 ∧ (Numerics.mc_wealth w r ≤ Numerics.mc_wealth w (Numerics.mc_parent (w (6 * r))) ∨ ∀ c < Numerics.mc_anchors, ∃ q ≤ r, Numerics.mc_launches w (Numerics.mc_parent (w (6 * r))) r q c ≠ 0)
  rw [pr] at h er
  --> er : e < r
  --> h : Numerics.mc_kind (w (6 * r)) = 3 ∧ (Numerics.mc_wealth w r ≤ Numerics.mc_wealth w e ∨ ∀ c < Numerics.mc_anchors, ∃ q ≤ r, Numerics.mc_launches w e r q c ≠ 0)
  obtain ⟨kr, h | h⟩ := h
  --> kr : Numerics.mc_kind (w (6 * r)) = 3;  h : Numerics.mc_wealth w r ≤ Numerics.mc_wealth w e
  · exact (L.later_marker H M.1 kr).mono (by omega) (Nat.cast_le.2 h)
  --> kr : Numerics.mc_kind (w (6 * r)) = 3
  --> h : ∀ c < Numerics.mc_anchors, ∃ q ≤ r, Numerics.mc_launches w e r q c ≠ 0
  obtain ⟨c, hc, worst⟩ := H.anchor
  --> c : ℕ;  hc : c < Numerics.mc_anchors
  --> worst : ↑(Numerics.mc_anchorValue c) ≤ Z m (Numerics.mc_lead (Numerics.mc_anchorLo c)) (X (Numerics.mc_anchorLo c) (Numerics.mc_anchorHi c)) 10
  obtain ⟨q, hq, h⟩ := h c hc
  --> q : ℕ;  hq : q ≤ r;  h : Numerics.mc_launches w e r q c ≠ 0
  obtain ⟨kq, h1, h2, h3, h4, h5⟩ := of_ite_ne_zero h
  --> kq : Numerics.mc_kind (w (6 * q)) = 1;  h1 : Numerics.mc_home w q = r
  --> h2 : w (6 * q + 4) = Numerics.mc_anchorLo c;  h3 : w (6 * q + 5) % 2 ^ 40 = Numerics.mc_anchorHi c
  --> h4 : Numerics.mc_getMask (w (6 * q + 3)) = 1024
  --> h5 : Numerics.mc_wealth w r * (Numerics.mc_getT (w (6 * q + 3)) + Numerics.mc_rootSpan w r - Numerics.mc_anchorValue c) ≤ Numerics.mc_wealth w e * Numerics.mc_rootSpan w r
  refine .inr ⟨q, hq.trans M.1, 10, kq, by simp [h4, bit_eq], by omega, ?_⟩
  --> ⊢ stakeAt m w q 10 ≤ ↑(Numerics.mc_wealth w e)
  rw [stakeAt, stake_eq rootSpan_pos, h1, h2, Zat, X_congr (hi' := anchorHi c) rfl (by omega)]
  --> ⊢ max 0 (min (↑(Numerics.mc_wealth w r)) (↑(Numerics.mc_wealth w r) / ↑(Numerics.mc_rootSpan w r) * (↑(Numerics.mc_getT (w (6 * q + 3))) + ↑(Numerics.mc_rootSpan w r) - Z m (Numerics.mc_lead (Numerics.mc_anchorLo c)) (X (Numerics.mc_anchorLo c) (Numerics.mc_anchorHi c)) 10))) ≤ ↑(Numerics.mc_wealth w e)
  refine max_le (by simp) (min_le_of_right_le ?_)
  --> ⊢ … * … ≤ ↑(Numerics.mc_wealth w e)
  rw [div_mul_eq_mul_div, div_le_iff₀ (Nat.cast_pos.2 rootSpan_pos)]
  --> ⊢ ↑(Numerics.mc_wealth w r) * … ≤ ↑(Numerics.mc_wealth w e) * ↑(Numerics.mc_rootSpan w r)
  rify at h5
  --> h5 : ↑(Numerics.mc_wealth w r) * ↑… ≤ ↑(Numerics.mc_wealth w e) * ↑(Numerics.mc_rootSpan w r)
  grw [← h5, ← worst]
  --> ⊢ ↑(Numerics.mc_wealth w r) * (… - ↑(Numerics.mc_anchorValue c)) ≤ ↑(Numerics.mc_wealth w r) * ↑(Numerics.mc_getT (w (6 * q + 3)) + Numerics.mc_rootSpan w r - Numerics.mc_anchorValue c)
  gcongr
  --> ⊢ … - ↑(Numerics.mc_anchorValue c) ≤ …
  exact sub_le_iff_le_add.2 (mod_cast le_tsub_add)
termination_by rows - e

theorem Legal.later_exit (L : Legal w) (H : Tables m) (hp : Holds w p) (he : home w p ≤ rows) (ke : kind (w (6 * home w p)) = 3)
    (exit : wants (w (6 * p + 3)) = 2048) (ha : bit (getMask (w (6 * p + 3))) a = 1) :
    Later m w (home w p + 1) (stake (wealth w (home w p)) (span w (home w p)) (getT (w (6 * p + 3))) (Zat m (w (6 * p + 4)) (w (6 * p + 5)) a)) := by
  obtain ⟨r, M, pr, ar⟩ := L.met_wants (a := 11) hp (by simp [exit, bit_eq])
  --> r : ℕ;  M : Meets w r;  pr : Numerics.mc_parent (w (6 * r)) = p
  --> ar : Numerics.mc_action (w (6 * r)) = 11
  have h := (L.meeting M).2.2.2
  rw [ar, pr, if_neg (by simp), if_pos rfl] at h
  --> h : Numerics.mc_copies w p r = 1
  obtain ⟨kr, h1, h2, h3, h4, h5, h6⟩ := of_ite_eq_one h
  --> kr : Numerics.mc_kind (w (6 * r)) = 1;  h1 : Numerics.mc_home w p < Numerics.mc_home w r
  --> h2 : w (6 * r + 4) = w (6 * p + 4);  h3 : w (6 * r + 5) = w (6 * p + 5)
  --> h4 : Numerics.mc_getMask (w (6 * r + 3)) = Numerics.mc_getMask (w (6 * p + 3))
  --> h5 : Numerics.mc_getT (w (6 * r + 3)) + Numerics.mc_rootSpan w (Numerics.mc_home w r) ≤ Numerics.mc_getT (w (6 * p + 3)) + Numerics.mc_span w (Numerics.mc_home w p)
  --> h6 : Numerics.mc_wealth w (Numerics.mc_home w p) * Numerics.mc_getT (w (6 * r + 3)) + Numerics.mc_wealth w (Numerics.mc_home w r) * Numerics.mc_span w (Numerics.mc_home w p) ≤ Numerics.mc_wealth w (Numerics.mc_home w p) * (Numerics.mc_getT (w (6 * p + 3)) + Numerics.mc_span w (Numerics.mc_home w p))
  exact (stake_copy span_pos rootSpan_pos h5 h6).elim ((L.later_marker H he ke).mono le_rfl)
    fun h => .inr ⟨r, M.1, a, kr, h4 ▸ ha, h1, by rwa [stakeAt, h2, h3]⟩

section
variable [C : Chain]

abbrev Pays := Given (2 ^ 63) fun ω => payoff (filled ω)

/-- `P` holds of every legal tape that the known coins allow. -/
def Surely (S : Finset ℕ) (ω₀ : ℕ → ℕ) (P : (ℕ → ℕ) → Prop) : Prop := ∀ ω, Agree S ω₀ ω → Legal (filled ω) → P (filled ω)

theorem Pays.of_legal (hc : 0 ≤ c) (h : ∀ ω, Agree S ω₀ ω → Legal (filled ω) → Pays S ω₀ c) : Pays S ω₀ c :=
  by_contra fun no => no (.sure (by simp) hc fun ω a => payoff_le hc fun L => (no (h ω a L)).elim)

def From (m : ℝ) (e : ℕ) : Prop := ∀ ⦃S ω₀ c⦄, 0 ≤ c → S ⊆ range (128 * e) → Surely S ω₀ (Later m · e c) → Pays S ω₀ c

def Marker (w : ℕ → ℕ) (e W r rule : ℕ) : Prop := e ≤ rows ∧ kind (w (6 * e)) = 3 ∧ wealth w e = W ∧ span w e = r ∧ w (6 * e + 4) = rule

theorem From.full (next : From m (e + 1)) (H : Tables m) (hr : 0 < r) (hS : S ⊆ range (128 * (e + 1))) (hz : r ≤ z)
    (h : Surely S ω₀ (Marker · e W r rule)) : Pays S ω₀ (W / r * z) := by
  refine (next W.cast_nonneg hS fun ω ag L => ?_).mono (by grw [← hz, div_mul_cancel₀ _ (by positivity)])
  --> ω : ℕ → ℕ;  ag : Agree S ω₀ ω;  L : Legal (filled ω)  ⊢ (fun x => Later m x (e + 1) ↑W) (filled ω)
  obtain ⟨h1, h2, rfl, -⟩ := h ω ag L
  --> h1 : e ≤ Numerics.mc_rows;  h2 : Numerics.mc_kind (filled ω (6 * e)) = 3
  --> h : Surely S ω₀ fun x => Marker x e (Numerics.mc_wealth (filled ω) e) r rule
  --> ⊢ Later m (filled ω) (e + 1) ↑(Numerics.mc_wealth (filled ω) e)
  exact L.later_marker H h1 h2

theorem Tables.tree {S ω₀ path v i a} (H : Tables m) (hr : 0 < r) (next : From m (e + 1)) (he : phase path = e) (hS : Spent S path)
    (ha : bit (getMask (v i 3)) a = 1) (h : Surely S ω₀ fun w => Marker w e W r rule ∧ ∃ p, At w path v i p) (seen : 128 * e + 127 ∈ S)
    (stays : path % 2 ^ 33 ≠ 0 ∨ 2 ^ 63 / (r + spare rule) * spare rule ≤ ω₀ (128 * e + 127) ∨ r < Zat m (v i 4) (v i 5) a - getT (v i 3)) :
    Pays S ω₀ (stake W r (getT (v i 3)) (Zat m (v i 4) (v i 5) a)) := by
  have a11 : a < 11 := lt_of_bit ha (Nat.mod_lt _ (by simp))
  have split c : wants c = 2048 ∨ wants c = getMask c := by unfold wants getMask; /-> ⊢ min (c / 2 ^ 52) 2048 = 2048 ∨ min (c / 2 ^ 52) 2048 = c / 2 ^ 52 % 2048 -/ omega
  obtain exit | live := split (v i 3)
  --> exit : Numerics.mc_wants (v i 3) = 2048
  · refine next stake_nonneg (he ▸ hS.subset) fun ω ag L => ?_
    --> ω : ℕ → ℕ;  ag : Agree S ω₀ ω;  L : Legal (filled ω)
    --> ⊢ (fun x => Later m x (e + 1) (stake W r (Numerics.mc_getT (v i 3)) (Zat m (v i 4) (v i 5) a))) (filled ω)
    obtain ⟨⟨h1, h2, h3, h4, -⟩, p, A⟩ := h ω ag L
    --> h1 : e ≤ Numerics.mc_rows;  h2 : Numerics.mc_kind (filled ω (6 * e)) = 3
    --> h3 : Numerics.mc_wealth (filled ω) e = W;  h4 : Numerics.mc_span (filled ω) e = r;  p : ℕ
    --> A : At (filled ω) path v i p
    --> ⊢ Later m (filled ω) (e + 1) (stake W r (Numerics.mc_getT (v i 3)) (Zat m (v i 4) (v i 5) a))
    have := L.later_exit (a := a) H A.holds
    rw [home, A.path_eq, he, A.word 3, A.word 4, A.word 5, h3, h4] at this
    --> this : e ≤ Numerics.mc_rows → Numerics.mc_kind (filled ω (6 * e)) = 3 → Numerics.mc_wants (v i 3) = 2048 → Numerics.mc_bit (Numerics.mc_getMask (v i 3)) a = 1 → Later m (filled ω) (e + 1) (stake W r (Numerics.mc_getT (v i 3)) (Zat m (v i 4) (v i 5) a))
    exact this h1 h2 exit ha
  --> live : Numerics.mc_wants (v i 3) = Numerics.mc_getMask (v i 3)
  rw [← live] at ha
  --> ha : Numerics.mc_bit (Numerics.mc_wants (v i 3)) a = 1
  have lt : nextCoin path a < 128 * e + 127 := by grw [nextCoin, used_lt, stack_lt, he]; /-> ⊢ 128 * e + 8 * 11 + 8 ≤ 128 * e + 127 -/ omega
  obtain ⟨out, ho⟩ : ∃ out : ℕ → ℕ → ℕ, ∀ ω k, ω (128 * e + 127) = ω₀ (128 * e + 127) → outcomeOf ω rule r path v k a = out (ω (nextCoin path a)) k :=
    ⟨fun u k => outcomeOf (Function.update (fun _ => u) (128 * e + 127) (ω₀ (128 * e + 127))) rule r path v k a,
      fun _ _ h => by simp only [outcomeOf, outcome, he, h, Function.update_self, Function.update_of_ne lt.ne]⟩
  have eq u := (ho (Function.update (fun _ => u) _ _) i (Function.update_self ..)).symm
  --> eq : ∀ (u : ℕ), out (Function.update (fun x => u) (128 * e + 127) (ω₀ (128 * e + 127)) (Numerics.mc_nextCoin path a)) i = outcomeOf (Function.update (fun x => u) (128 * e + 127) (ω₀ (128 * e + 127))) rule r path v i a
  simp only [outcomeOf, outcome, he, Function.update_self, Function.update_of_ne lt.ne, H.raffle_eq stays, ite_self, mul_one] at eq
  replace eq u := (eq u).trans ite_swap
  split_ifs at eq with c
  --> c : Numerics.mc_survey v v rule path i a (v i 3) (v i 4) (v i 5) (Numerics.mc_peek a (v i 4) (v i 5)) = 0
  --> eq : ∀ (u : ℕ), out u i = 0
  · obtain yes | no := le_total (Zat m (v i 4) (v i 5) a) (getT (v i 3))
    --> yes : Zat m (v i 4) (v i 5) a ≤ ↑(Numerics.mc_getT (v i 3))
    · exact next.full H hr (he ▸ hS.subset) (clip_eq yes).ge fun ω ag L => (h ω ag L).1
    --> no : ↑(Numerics.mc_getT (v i 3)) ≤ Zat m (v i 4) (v i 5) a
    obtain ⟨k, hk, le⟩ := H.exists_stronger c no
    --> k : ℕ;  hk : Numerics.mc_bit (Numerics.mc_wants (v k 3)) a = 1
    --> le : Zat m (v i 4) (v i 5) a - ↑(Numerics.mc_getT (v i 3)) + 1 ≤ Zat m (v k 4) (v k 5) a - ↑(Numerics.mc_getT (v k 3))
    have := H.doubt_lt le
    --> this : doubt (Zat m (v k 4) (v k 5) a - ↑(Numerics.mc_getT (v k 3))) < doubt (Zat m (v i 4) (v i 5) a - ↑(Numerics.mc_getT (v i 3)))
    refine (H.tree (v := v) (i := k) (a := a) hr next he hS ?_ (fun ω ag L => (h ω ag L).imp id fun ⟨p, A⟩ => (L.at_wanted A hk).imp fun _ => And.left) seen
      (stays.imp id (.imp id fun _ => by linarith))).mono ?_
    --> ⊢ Numerics.mc_bit (Numerics.mc_getMask (v k 3)) a = 1
    · exact (split (v k 3)).elim (fun e => by rw [e] at hk; clear * - hk a11; interval_cases a <;> simp [bit_eq] at hk) (· ▸ hk)
    --> ⊢ stake W r (Numerics.mc_getT (v k 3)) (Zat m (v k 4) (v k 5) a) ≤ stake W r (Numerics.mc_getT (v i 3)) (Zat m (v i 4) (v i 5) a)
    unfold stake clip
    --> ⊢ ↑W / ↑r * max 0 (min (↑r) (↑(Numerics.mc_getT (v k 3)) + ↑r - Zat m (v k 4) (v k 5) a)) ≤ ↑W / ↑r * max 0 (min (↑r) (↑(Numerics.mc_getT (v i 3)) + ↑r - Zat m (v i 4) (v i 5) a))
    gcongr _ * max _ (min _ ?_)
    --> ⊢ ↑(Numerics.mc_getT (v k 3)) + ↑r - Zat m (v k 4) (v k 5) a ≤ ↑(Numerics.mc_getT (v i 3)) + ↑r - Zat m (v i 4) (v i 5) a
    linarith
  --> c : ¬Numerics.mc_survey v v rule path i a (v i 3) (v i 4) (v i 5) (Numerics.mc_peek a (v i 4) (v i 5)) = 0
  refine .toss (by simp) (hS.fresh a) (f := fun u => W / r * worth r (Zafter m (v i 4) (v i 5) a) (out u i)) ?_ fun u => ?_
  --> ⊢ ∑ u ∈ range (2 ^ 63), ↑W / ↑r * worth r (Zafter m (v i 4) (v i 5) a) (out u i) ≤ ↑(2 ^ 63) * stake W r (Numerics.mc_getT (v i 3)) (Zat m (v i 4) (v i 5) a)
  · simp only [← mul_sum, eq]
    grw [H.worth_step hr a11, stake, mul_left_comm]
  --> u : ℕ
  --> ⊢ Given (2 ^ 63) (fun ω => ↑(Numerics.mc_payoff (filled ω))) (insert (Numerics.mc_nextCoin path a) S) (Function.update ω₀ (Numerics.mc_nextCoin path a) u) (↑W / ↑r * worth r (Zafter m (v i 4) (v i 5) a) (out u i))
  have h0 : 0 ≤ W / r * worth r (Zafter m (v i 4) (v i 5) a) (out u i) := mul_nonneg (by positivity) worth_nonneg
  have K ω (ag : Agree _ (Function.update ω₀ _ u) ω) (L : Legal (filled ω)) :=
    have ag := ag.of_insert (hS.fresh a)
    have h := h ω ag.2 L
    And.intro h.1 (L.at_kids (out := out u) rfl h.2.choose_spec a11 ha (by
      --> ω : ℕ → ℕ
      --> ag✝ : Agree (insert (Numerics.mc_nextCoin path a) S) (Function.update ω₀ (Numerics.mc_nextCoin path a) u) ω
      --> L : Legal (filled ω);  ag : ω (Numerics.mc_nextCoin path a) = u ∧ Agree S ω₀ ω
      --> h : (fun w => Marker w e W r rule ∧ ∃ p, At w path v i p) (filled ω)
      --> ⊢ (fun x => outcomeOf (finite ω) (filled ω (6 * Numerics.mc_phase path + 4)) (Numerics.mc_span (filled ω) (Numerics.mc_phase path)) path v x a) = out u
      have F {k} (l : k ≤ 128 * e + 127) : finite ω k = ω k := congrArg ω (min_eq_left (by grw [l, h.1.1]; /-> k : ℕ;  l : k ≤ 128 * e + 127  ⊢ 128 * Numerics.mc_rows + 127 ≤ 128 * (Numerics.mc_rows + 1) -/ omega))
      simp only [he, h.1.2.2.2, fun k => ho _ k ((F le_rfl).trans (ag.2 _ seen)), F lt.le, ag.1]))
  --> K : ∀ (ω : ℕ → ℕ), Agree (insert (Numerics.mc_nextCoin path a) S) (Function.update ω₀ (Numerics.mc_nextCoin path a) u) ω → Legal (filled ω) → Marker (filled ω) e W r rule ∧ Numerics.mc_used path (Numerics.mc_stack path a) < 7 ∧ out u i ≠ 1 ∧ ∃ r, At (filled ω) (Numerics.mc_extend path a) (kids (out u) v a) (Nat.count (fun k => Numerics.mc_bit (Numerics.mc_wants (v k 3)) a = 1) i) r
  refine Pays.of_legal h0 fun ω ag L => ?_
  --> ω : ℕ → ℕ
  --> ag : Agree (insert (Numerics.mc_nextCoin path a) S) (Function.update ω₀ (Numerics.mc_nextCoin path a) u) ω
  --> L : Legal (filled ω)
  --> ⊢ Pays (insert (Numerics.mc_nextCoin path a) S) (Function.update ω₀ (Numerics.mc_nextCoin path a) u) (↑W / ↑r * worth r (Zafter m (v i 4) (v i 5) a) (out u i))
  obtain ⟨M, h7, ok, -⟩ := K ω ag L
  --> M : Marker (filled ω) e W r rule;  h7 : Numerics.mc_used path (Numerics.mc_stack path a) < 7
  --> ok : out u i ≠ 1
  obtain fail | full | ⟨b, hb, le⟩ := worth_le_iff.1 (le_refl (worth r (Zafter m (v i 4) (v i 5) a) (out u i)))
  --> fail : out u i = 1 ∧ 0 ≤ worth r (Zafter m (v i 4) (v i 5) a) (out u i)
  · exact (ok fail.1).elim
  --> full : ↑r ≤ worth r (Zafter m (v i 4) (v i 5) a) (out u i)
  · exact next.full H hr (he ▸ (used_extend h7).2.1 ▸ (hS.next h7).subset) full fun ω ag L => (K ω ag L).1
  --> b : ℕ;  hb : Numerics.mc_bit (Numerics.mc_getMask (out u i)) b = 1
  --> le : clip r (Numerics.mc_getT (out u i)) (Zafter m (v i 4) (v i 5) a (Numerics.mc_getDays (out u i)) b) ≤ worth r (Zafter m (v i 4) (v i 5) a) (out u i)
  have ⟨_, inner⟩ : 2 ^ 33 * (e + 1) - extend path a < 2 ^ 33 * (e + 1) - path ∧ extend path a % 2 ^ 33 ≠ 0 := by have ⟨_, same, _⟩ := used_extend h7; unfold phase at he same; /-> he : path / 2 ^ 33 = e;  left✝ : path < Numerics.mc_extend path a;  same : Numerics.mc_extend path a / 2 ^ 33 = path / 2 ^ 33;  right✝ : ∀ (s : ℕ), Numerics.mc_used (Numerics.mc_extend path a) s = Numerics.mc_used path s + if s = Numerics.mc_stack path a then 1 else 0 -/ omega
  refine (H.tree (a := b) hr next ((used_extend h7).2.1.trans he) (hS.next h7) ?_ (fun ω ag L => (K ω ag L).imp id (·.2.2)) (mem_insert_of_mem seen) (.inl inner)).mono ?_
  --> ⊢ Numerics.mc_bit (Numerics.mc_getMask (kids (out u) v a (Nat.count (fun k => Numerics.mc_bit (Numerics.mc_wants (v k 3)) a = 1) i) 3)) b = 1
  · simpa [kids_count ha, kidRow]
  --> ⊢ stake W r (Numerics.mc_getT (kids (out u) v a (Nat.count (fun k => Numerics.mc_bit (Numerics.mc_wants (v k 3)) a = 1) i) 3)) (Zat m (kids (out u) v a (Nat.count (fun k => Numerics.mc_bit (Numerics.mc_wants (v k 3)) a = 1) i) 4) (kids (out u) v a (Nat.count (fun k => Numerics.mc_bit (Numerics.mc_wants (v k 3)) a = 1) i) 5) b) ≤ ↑W / ↑r * …
  · grw [← le]; /-> ⊢ … ≤ ↑W / ↑r * clip r (Numerics.mc_getT (out u i)) (Zafter m (v i 4) (v i 5) a (Numerics.mc_getDays (out u i)) b) -/ simp [kids_count ha, kidRow, Zat_position, stake]
termination_by (2 ^ 33 * (e + 1) - path, doubt (Zat m (v i 4) (v i 5) a - getT (v i 3)))
decreasing_by all_goals simp only [Prod.lex_def, true_and]; omega

theorem Tables.root {path v i} (H : Tables m) (hr : 0 < r) (next : From m (e + 1)) (he : phase path = e) (ha : bit (getMask (v i 3)) a = 1)
    (h : Surely (range (128 * e)) ω₀ fun w => Marker w e W r rule ∧ ∃ p, At w path v i p) :
    Pays (range (128 * e)) ω₀ (stake W (r + spare rule) (getT (v i 3)) (Zat m (v i 4) (v i 5) a)) := by
  have fresh : 128 * e + 127 ∉ range (128 * e) := by simp
  refine .toss (by simp) fresh ((mul_sum _ _ (W / r : ℝ)).ge.trans ((mul_le_mul_of_nonneg_left
    (sum_raffle (n := spare rule) (t := getT (v i 3)) (z := Zat m (v i 4) (v i 5) a) hr) (by positivity)).trans_eq (by rw [stake]; field_simp))) fun u => ?_
  --> u : ℕ
  --> ⊢ Given (2 ^ 63) (fun ω => ↑(Numerics.mc_payoff (filled ω))) (insert (128 * e + 127) (range (128 * e))) (Function.update ω₀ (128 * e + 127) u) (↑W / ↑r * if 2 ^ 63 / (r + Numerics.mc_spare rule) * Numerics.mc_spare rule ≤ u ∨ ↑r < Zat m (v i 4) (v i 5) a - ↑(Numerics.mc_getT (v i 3)) then clip r (Numerics.mc_getT (v i 3)) (Zat m (v i 4) (v i 5) a) else ↑r)
  have K ω (ag : Agree _ (Function.update ω₀ _ u) ω) := h ω (ag.of_insert fresh).2
  --> K : ∀ (ω : ℕ → ℕ), Agree (insert (128 * e + 127) (range (128 * e))) (Function.update ω₀ (128 * e + 127) u) ω → Legal (filled ω) → (fun w => Marker w e W r rule ∧ ∃ p, At w path v i p) (filled ω)
  have hS : Spent (insert (128 * e + 127) (range (128 * e))) path := fun k hk => .inl (by simpa [he, or_comm] using hk)
  split_ifs with c
  --> c : 2 ^ 63 / (r + Numerics.mc_spare rule) * Numerics.mc_spare rule ≤ u ∨ ↑r < Zat m (v i 4) (v i 5) a - ↑(Numerics.mc_getT (v i 3))
  --> ⊢ Given (2 ^ 63) … … … (↑W / ↑r * …)
  · exact H.tree hr next he hS ha K (mem_insert_self ..) (.inr (by rwa [Function.update_self]))
  --> c : ¬(2 ^ 63 / (r + Numerics.mc_spare rule) * Numerics.mc_spare rule ≤ u ∨ ↑r < Zat m (v i 4) (v i 5) a - ↑(Numerics.mc_getT (v i 3)))
  --> ⊢ Given (2 ^ 63) … … … (↑W / ↑r * ↑r)
  · exact next.full H hr (by simpa only [he] using hS.subset) le_rfl fun ω ag L => (K ω ag L).1

theorem Tables.from (H : Tables m) (e : ℕ) : From m e := by
  intro S ω₀ c hc hS h
  --> S : Finset ℕ;  ω₀ : ℕ → ℕ;  c : ℝ;  hc : 0 ≤ c;  hS : S ⊆ range (128 * e)
  --> h : Surely S ω₀ fun x => Later m x e c  ⊢ Pays S ω₀ c
  obtain he | he := lt_or_ge rows e
  --> he : Numerics.mc_rows < e
  · exact .sure (by simp) hc fun ω a => payoff_le hc fun L => (h ω a L).resolve_right fun ⟨p, hp, _, kp, _, _, _⟩ => by
      --> ω : ℕ → ℕ;  a : Agree S ω₀ ω;  L : Legal (filled ω)
      --> x✝ : ∃ p ≤ Numerics.mc_rows, ∃ a, Numerics.mc_kind (filled ω (6 * p)) = 1 ∧ Numerics.mc_bit (Numerics.mc_getMask (filled ω (6 * p + 3))) a = 1 ∧ e ≤ Numerics.mc_home (filled ω) p ∧ stakeAt m (filled ω) p a ≤ c
      --> p : ℕ;  hp : p ≤ Numerics.mc_rows;  kp : Numerics.mc_kind (filled ω (6 * p)) = 1
      --> left✝¹ : Numerics.mc_bit (Numerics.mc_getMask (filled ω (6 * p + 3))) w✝ = 1
      --> left✝ : e ≤ Numerics.mc_home (filled ω) p;  right✝ : stakeAt m (filled ω) p w✝ ≤ c  ⊢ False
      have := L.root hp kp; /-> this : p < Numerics.mc_home (filled ω) p ∧ Numerics.mc_home (filled ω) p ≤ Numerics.mc_rows ∧ Numerics.mc_kind (filled ω (6 * Numerics.mc_home (filled ω) p)) = 3 -/ omega
  --> he : e ≤ Numerics.mc_rows
  have next := H.from (e + 1)
  --> next : From m (e + 1)
  refine .reveal (by simp) hS fun ω₁ a₁ => by_contra fun no => no (next hc (by simp) fun ω ag L => ?_)
  --> ω₁ : ℕ → ℕ;  a₁ : Agree S ω₀ ω₁
  --> no : ¬Given (2 ^ 63) (fun ω => ↑(Numerics.mc_payoff (filled ω))) (range (128 * e)) ω₁ c;  ω : ℕ → ℕ
  --> ag : Agree (range (128 * e)) ω₁ ω;  L : Legal (filled ω)  ⊢ (fun x => Later m x (e + 1) c) (filled ω)
  refine (h ω (fun k hk => (ag k (hS hk)).trans (a₁ k hk)) L).imp id fun ⟨p, hp, a, kp, ha, le, st⟩ =>
    ⟨p, hp, a, kp, ha, le.lt_of_ne fun eq => no (Given.mono ?_ st), st⟩
  --> x✝ : ∃ p ≤ Numerics.mc_rows, ∃ a, Numerics.mc_kind (filled ω (6 * p)) = 1 ∧ Numerics.mc_bit (Numerics.mc_getMask (filled ω (6 * p + 3))) a = 1 ∧ e ≤ Numerics.mc_home (filled ω) p ∧ stakeAt m (filled ω) p a ≤ c
  --> p : ℕ;  hp : p ≤ Numerics.mc_rows;  a : ℕ;  kp : Numerics.mc_kind (filled ω (6 * p)) = 1
  --> ha : Numerics.mc_bit (Numerics.mc_getMask (filled ω (6 * p + 3))) a = 1
  --> le : e ≤ Numerics.mc_home (filled ω) p;  st : stakeAt m (filled ω) p a ≤ c
  --> eq : e = Numerics.mc_home (filled ω) p
  --> ⊢ Given (2 ^ 63) (fun ω => ↑(Numerics.mc_payoff (filled ω))) (range (128 * e)) ω₁ (stakeAt m (filled ω) p a)
  obtain ⟨lt, -, ke⟩ := eq ▸ L.root hp kp
  --> lt : p < e;  ke : Numerics.mc_kind (filled ω (6 * e)) = 3
  have K : Surely (range (128 * e)) ω₁ fun w => Marker w e (wealth (filled ω) e) (span (filled ω) e) (filled ω (6 * e + 4)) ∧
      At w (filled ω (6 * p + 2)) (view (filled ω) e (label (filled ω (6 * p)))) (p - start (filled ω (6 * p))) p := fun ω' ag' L' => by
    --> ω' : ℕ → ℕ;  ag' : Agree (range (128 * e)) ω₁ ω';  L' : Legal (filled ω')
    --> ⊢ (fun w => Marker w e (Numerics.mc_wealth (filled ω) e) (Numerics.mc_span (filled ω) e) (filled ω (6 * e + 4)) ∧ At w (filled ω (6 * p + 2)) (Numerics.mc_view (filled ω) e (Numerics.mc_label (filled ω (6 * p)))) (p - Numerics.mc_start (filled ω (6 * p))) p) (filled ω')
    have same : ∀ n < 6 * e + 6, filled ω n = filled ω' n :=
      tape_causal fun k hk => (ag _ (mem_range.2 (min_lt_of_left_lt hk))).trans (ag' _ (mem_range.2 (min_lt_of_left_lt hk))).symm
    rw [view_congr fun k hk => same k (by omega)]
    --> ⊢ (fun w => … ∧ At w (filled ω (6 * p + 2)) (Numerics.mc_view (filled ω') e …) … p) (filled ω')
    simp (disch := omega) only [Marker, wealth, span, same] at kp ke ⊢
    --> kp : Numerics.mc_kind (filled ω' (6 * p)) = 1;  ke : Numerics.mc_kind (filled ω' (6 * e)) = 3
    --> ⊢ (e ≤ Numerics.mc_rows ∧ Numerics.mc_kind (filled ω' (6 * e)) = 3 ∧ True ∧ True ∧ True) ∧ At (filled ω') (filled ω' (6 * p + 2)) (Numerics.mc_view (filled ω') e (Numerics.mc_label (filled ω' (6 * p)))) (p - Numerics.mc_start (filled ω' (6 * p))) p
    have hp : Holds (filled ω') p := ⟨hp, by simp [kp]⟩
    rw [L'.view_stop hp lt he fun h => by have := kind_congr h; /-> h : Numerics.mc_label (filled ω' (6 * e)) = Numerics.mc_label (filled ω' (6 * p));  this : Numerics.mc_kind (filled ω' (6 * e)) = Numerics.mc_kind (filled ω' (6 * p))  ⊢ False -/ omega]
    --> ⊢ … ∧ At (filled ω') (filled ω' (6 * p + 2)) (Numerics.mc_view (filled ω') (Numerics.mc_rows + 1) …) … p
    exact ⟨by simp [he, ke], L'.at_self hp⟩
  have A := (K ω ag L).2
  --> A : At (filled ω) (filled ω (6 * p + 2)) (Numerics.mc_view (filled ω) e (Numerics.mc_label (filled ω (6 * p)))) (p - Numerics.mc_start (filled ω (6 * p))) p
  rw [stakeAt, ← eq, A.word 3, A.word 4, A.word 5]
  exact H.root span_pos next eq.symm (A.word 3 ▸ ha) fun ω ag L => (K ω ag L).imp id (⟨p, ·⟩)
termination_by rows + 1 - e

theorem Tables.fair_chain (H : Tables m) : Fair (chain C.goal) 1 := by
  have h := Given.expLE (H.from 1 (ω₀ := 0) (opening C.goal 2).cast_nonneg (empty_subset _) fun ω _ L =>
    (L.later_marker H (Nat.zero_le _) L.first).mono le_rfl (by rw [wealth, filled, tape]; /-> ω : ℕ → ℕ;  x✝ : Agree ∅ 0 ω;  L : Legal (filled ω)  ⊢ ↑(if 6 * 0 + 2 < 6 then Numerics.mc_opening Chain.goal (6 * 0 + 2) else entryAt (finite ω) (fun k => if k < 6 * 0 + 2 then tape (finite ω) k else 0) ((6 * 0 + 2) / 6) ((6 * 0 + 2) % 6)) ≤ ↑(Numerics.mc_opening Chain.goal 2) -/ simp))
  --> h : ExpLE (fun d => ↑(Numerics.mc_payoff (filled fun x => randint d x (2 ^ 63)))) ↑(Numerics.mc_opening Chain.goal 2)
  rw [funext chain_eq]
  --> ⊢ Fair (fun x => (↑Numerics.mc_reserve + ↑(Numerics.mc_payoff (filled fun x_1 => randint x x_1 (2 ^ 63)))) / (↑Numerics.mc_reserve + ↑(Numerics.mc_opening Chain.goal 2))) 1
  exact ⟨Reads.coins _ _ fun ω => ((reserve + payoff (tape ω)) / (reserve + opening C.goal 2) : ℝ), fun _ => by positivity,
    (((ExpLE.const reserve).add h).div_const (by positivity)).mono (fun _ => le_rfl) (div_self_le_one _)⟩
end

theorem Tables.fair_lane (H : Tables m) (e : ℕ) (x : ℝ) : Fair (Numerics.mc_lane e · x) 1 := by
  refine .prod _ (f := fun i d => if errand (8 * e + i) x = 0 then 1 else chain (errand (8 * e + i) x) d) fun i => ?_
  --> i : ℕ
  --> ⊢ Fair (fun d => if Numerics.mc_errand (8 * e + i) x = 0 then 1 else Numerics.mc_chain (Numerics.mc_errand (8 * e + i) x) d) 1
  split_ifs
  --> h✝ : Numerics.mc_errand (8 * e + i) x = 0  ⊢ Fair (fun d => 1) 1
  exacts [.const zero_le_one, H.fair_chain (C := ⟨_⟩)]

theorem Tables.fair_batches (H : Tables m) (left : ℕ) (x : ℝ) (hx : 0 ≤ x) : Fair (batches left · x) x := by
  unfold batches; split
  --> h✝ : left = 0  ⊢ Fair (fun x_1 => x) x
  · exact .const hx
  --> h✝ : ¬left = 0
  --> ⊢ Fair (fun x_1 => Numerics.mc_batches (left - 1) (part x_1 1) (x * Numerics.mc_batch (left - 1) (part x_1 0) x)) x
  refine Fair.bind (f := (batch _ · x)) (.prod _ (f := fun e d => if chores (64 * (left - 1) + e) = 0 then 0 else Numerics.mc_lane e d x)
    fun e => ?_) (H.fair_batches (left - 1)) hx
  --> e : ℕ
  --> ⊢ Fair (fun d => if Numerics.mc_chores (64 * (left - 1) + e) = 0 then 0 else Numerics.mc_lane e d x) 1
  split_ifs
  --> h✝ : Numerics.mc_chores (64 * (left - 1) + e) = 0  ⊢ Fair (fun d => 0) 1
  exacts [⟨.const _, by simp, (ExpLE.const 1).mono (by simp) le_rfl⟩, H.fair_lane e x]
termination_by left

theorem chores_done {d : Draw} (h : batches e d c ≠ 0) : c ≠ 0 ∧ ∀ s < 64 * e, chores s ≠ 0 := by
  induction e generalizing d c with
  --> h : Numerics.mc_batches 0 d c ≠ 0  ⊢ c ≠ 0 ∧ ∀ s < 64 * 0, Numerics.mc_chores s ≠ 0
  | zero => unfold batches at h; /-> h : (if 0 = 0 then c else Numerics.mc_batches (0 - 1) (part d 1) (c * Numerics.mc_batch (0 - 1) (part d 0) c)) ≠ 0 -/ simpa using h
  | succ e ih =>
    --> ih : ∀ {c : ℝ} {d : Draw}, Numerics.mc_batches e d c ≠ 0 → c ≠ 0 ∧ ∀ s < 64 * e, Numerics.mc_chores s ≠ 0
    --> h : Numerics.mc_batches (e + 1) d c ≠ 0  ⊢ c ≠ 0 ∧ ∀ s < 64 * (e + 1), Numerics.mc_chores s ≠ 0
    rw [batches, if_neg (by simp), Nat.add_sub_cancel] at h
    --> h : Numerics.mc_batches e (part d 1) (c * Numerics.mc_batch e (part d 0) c) ≠ 0
    obtain ⟨h, ih⟩ := ih h
    --> h : c * Numerics.mc_batch e (part d 0) c ≠ 0;  ih : ∀ s < 64 * e, Numerics.mc_chores s ≠ 0
    refine ⟨left_ne_zero_of_mul h, fun s hs no => ih s (by_contra fun _ => right_ne_zero_of_mul h ?_) no⟩
    --> s : ℕ;  hs : s < 64 * (e + 1);  no : Numerics.mc_chores s = 0;  x✝ : ¬s < 64 * e
    --> ⊢ Numerics.mc_batch e (part d 0) c = 0
    exact prod_eq_zero (i := s - 64 * e) (mem_range.2 (by omega)) (if_pos (by rwa [Nat.add_sub_cancel' (by omega)]))

theorem Tables.unlikely (H : Tables m) {P : Draw → Prop} (h : ∀ d, P d → 1000000000 ≤ batches e d 1) :
    ¬(1 : ℝ) / 10 ^ 9 < law.real {d | P d} := by
  obtain ⟨-, h0, E⟩ := H.fair_batches e 1 zero_le_one
  --> h0 : ∀ (d : Draw), 0 ≤ (fun x => Numerics.mc_batches e x 1) d
  --> E : ExpLE (fun x => Numerics.mc_batches e x 1) 1
  exact (E.markov h0 (by simp) fun d hd => by norm_num [h d hd]).not_gt

end
end Engine

end

section -- Base.Tilt


/-! Jensen's inequality along a chain of states, whose mean is a little lower than `x`. The player on the chain copies the optimal
play at `x`. A failure of arm `i` raises the mean of arm `k`. The margin `e i k` absorbs some of that, and the rest is undone by
shrinking arm `k` towards `lo k`, which is paid for by cashing the margin `e k i` on arm `i`. -/
namespace Base
open Function Finset
noncomputable section

variable {S T : ℕ} {w : ℕ → ℝ} {X : ℕ → St} {x y lo hi ell : St} {e : Fin 10 → St} {C d : ℝ}

def wmean (S : ℕ) (w : ℕ → ℝ) (X : ℕ → St) (k : Fin 10) : ℝ := ∑ r ∈ range S, w r * X r k

structure Tilt (ell : St) (S : ℕ) (w : ℕ → ℝ) (X : ℕ → St) (x lo hi : St) (e : Fin 10 → St) : Prop where
  w0 : ∀ r, 0 ≤ w r
  w1 : ∑ r ∈ range S, w r = 1
  chain : Antitone X
  lo0 : ∀ k, 0 ≤ lo k
  box : ∀ r k, lo k ≤ X r k ∧ X r k ≤ hi k
  e0 : ∀ i k, 0 ≤ e i k
  mean : ∀ k, wmean S w X k + ∑ i, e i k ≤ x k
  pay : ∀ i k, k ≠ i → be i * (lam k * ell k) *
    (min ((hi i - wmean S w X i) * (x k - lo k)) ((hi k - wmean S w X k) * (x i - lo i)) - (be i / al i + lo i) * e i k) ≤ e k i

theorem wsum_affine (h : ∑ r ∈ range S, w r = 1) {f g : ℕ → ℝ} (a b : ℝ) (e : ∀ r, g r = a * f r + b) :
    ∑ r ∈ range S, w r * g r = a * ∑ r ∈ range S, w r * f r + b := by
  simp only [e, mul_add, sum_add_distrib, ← sum_mul, h, mul_left_comm _ a, ← mul_sum, one_mul]

theorem Sparse.mono (h : Sparse T y) (hx : ∀ k, 0 ≤ x k ∧ x k ≤ y k) : Sparse T x :=
  let ⟨t, h, ht⟩ := h; ⟨t, fun k => ⟨(hx k).1, (hx k).2.trans (h k).2⟩, ht⟩

/-- The state `n` days later, when arm `j` has just been seen bad. -/
def later (j : Fin 10) (n : ℕ) (x : St) : St := update (age n x) j (lam j)

theorem Cube.later (h : Cube x) (j : Fin 10) (n : ℕ) : Cube (later j n x) := (h.age n).update j (lam_mem j)

theorem Sparse.succ (h : Sparse T x) (j : Fin 10) : Sparse (T + 1) (later j 1 x) := by
  have hc := h.cube.later j 1
  --> hc : Cube (later j 1 x)
  obtain ⟨t, h, ht⟩ := h
  --> t : Fin 10 → ℕ;  h : ∀ (k : Fin 10), 0 ≤ x k ∧ x k ≤ lam k ^ (t k + 1)
  --> ht : ∀ (k l : Fin 10), t k = t l → t k < T → k = l
  refine ⟨fun k => if k = j then 0 else t k + 1, fun k => ⟨(hc k).1, ?_⟩, fun k l => by have := ht k l; /-> k l : Fin 10;  this : t k = t l → t k < T → k = l  ⊢ (fun k => if k = j then 0 else t k + 1) k = (fun k => if k = j then 0 else t k + 1) l → (fun k => if k = j then 0 else t k + 1) k < T + 1 → k = l -/ grind⟩
  --> k : Fin 10  ⊢ later j 1 x k ≤ lam k ^ ((fun k => if k = j then 0 else t k + 1) k + 1)
  by_cases c : k = j <;> simp [later, age, pow_succ' _ (_ + 1), lam_pos, c, h k]

/-- What the passing of time does to a state. -/
def Flow (φ : St → St) : Prop := ∀ k, ∃ u v : ℝ, 0 ≤ u ∧ u ≤ 1 ∧ 0 ≤ v ∧ ∀ y, φ y k = u * y k + v

theorem flow_age (n : ℕ) : Flow (age n) := fun k => ⟨_, 0, (lam_pow_mem k n).1, (lam_pow_mem k n).2, by simp [age]⟩

theorem flow_later (j : Fin 10) (n : ℕ) : Flow (later j n) := fun k => by
  --> ⊢ ∃ u v, 0 ≤ u ∧ u ≤ 1 ∧ 0 ≤ v ∧ ∀ (y : St), later j n y k = u * y k + v
  rcases eq_or_ne k j with rfl | h
  --> ⊢ ∃ u v, 0 ≤ u ∧ u ≤ 1 ∧ 0 ≤ v ∧ ∀ (y : St), later k n y k = u * y k + v
  · exact ⟨0, lam k, by simp [later, lam_mem]⟩
  --> h : k ≠ j
  · simpa only [later, update_of_ne h] using flow_age n k

namespace Tilt
variable (h : Tilt ell S w X x lo hi e)
include h

theorem sum_le {f g : ℕ → ℝ} (hf : ∀ r, f r ≤ g r) : ∑ r ∈ range S, w r * f r ≤ ∑ r ∈ range S, w r * g r :=
  sum_le_sum fun r _ => mul_le_mul_of_nonneg_left (hf r) (h.w0 r)

theorem lo_le (k : Fin 10) : lo k ≤ wmean S w X k := by
  simpa [← sum_mul, h.w1, wmean] using h.sum_le fun r => (h.box r k).1

theorem le_x (k : Fin 10) : wmean S w X k ≤ x k := le_of_add_le_of_nonneg_left (h.mean k) (sum_nonneg fun i _ => h.e0 i k)

theorem mul_le {f g : ℕ → ℝ} {a b : ℝ} (H : ∀ r, 0 ≤ (f r - a) * (g r - b)) :
    b * ∑ r ∈ range S, w r * f r + (a * ∑ r ∈ range S, w r * g r + -(a * b)) ≤ ∑ r ∈ range S, w r * (f r * g r) := by
  rw [← wsum_affine h.w1 a _ fun _ => rfl, mul_sum, ← sum_add_distrib]
  --> ⊢ ∑ x ∈ range S, (b * (w x * f x) + w x * (a * g x + -(a * b))) ≤ ∑ r ∈ range S, w r * (f r * g r)
  exact sum_le_sum fun r _ => by linarith [mul_nonneg (h.w0 r) (H r)]

theorem chebyshev {f g : ℕ → ℝ} (H : ∀ r r', r ≤ r' → 0 ≤ (f r - f r') * (g r - g r')) :
    (∑ r ∈ range S, w r * f r) * ∑ r ∈ range S, w r * g r ≤ ∑ r ∈ range S, w r * (f r * g r) := by
  have := h.sum_le fun r' => h.mul_le (f := f) (g := g) (a := f r') (b := g r') fun r => by
    --> r' r : ℕ  ⊢ 0 ≤ (f r - f r') * (g r - g r')
    rcases le_total r r' with c | c <;> linarith [H _ _ c]
  --> this : ∑ r ∈ range S, w r * (g r * ∑ r ∈ range S, w r * f r + (f r * ∑ r ∈ range S, w r * g r + -(f r * g r))) ≤ ∑ r ∈ range S, w r * ∑ r ∈ range S, w r * (f r * g r)
  simp only [mul_add, sum_add_distrib, ← mul_assoc, ← sum_mul, h.w1, mul_neg, sum_neg_distrib] at this ⊢
  --> this : (∑ i ∈ range S, w i * g i) * ∑ r ∈ range S, w r * f r + ((∑ i ∈ range S, w i * f i) * ∑ r ∈ range S, w r * g r + -∑ x ∈ range S, w x * f x * g x) ≤ 1 * ∑ x ∈ range S, w x * f x * g x
  --> ⊢ (∑ r ∈ range S, w r * f r) * ∑ r ∈ range S, w r * g r ≤ ∑ x ∈ range S, w x * f x * g x
  linarith

theorem map (hl : ∀ k, 0 ≤ ell k) {φ : St → St} (hφ : Flow φ) : ∃ e', Tilt ell S w (fun r => φ (X r)) (φ x) (φ lo) (φ hi) e' := by
  choose u v u0 u1 v0 hφ using hφ
  --> u v : Fin 10 → ℝ;  u0 : ∀ (k : Fin 10), 0 ≤ u k;  u1 : ∀ (k : Fin 10), u k ≤ 1
  --> v0 : ∀ (k : Fin 10), 0 ≤ v k;  hφ : ∀ (k : Fin 10) (y : St), φ y k = u k * y k + v k
  have mono {y z : St} {k} (c : y k ≤ z k) : φ y k ≤ φ z k := by have := u0 k; /-> this : 0 ≤ u k -/ grw [hφ, hφ, c]
  have m k : wmean S w (fun r => φ (X r)) k = u k * wmean S w X k + v k := wsum_affine h.w1 _ _ fun _ => hφ k _
  refine ⟨fun i k => u k * e i k, h.w0, h.w1, fun _ _ c k => mono (h.chain c k), fun k => ?_,
    fun r k => (h.box r k).imp mono mono, fun i k => mul_nonneg (u0 k) (h.e0 i k), fun k => ?_,
    fun i k c => ?_⟩ <;> have := u0 k <;> (try simp only [m]) <;> simp only [hφ]
  --> k : Fin 10;  this : 0 ≤ u k  ⊢ 0 ≤ u k * lo k + v k
  · linear_combination v0 k + u k * h.lo0 k
  --> k : Fin 10;  this : 0 ≤ u k  ⊢ u k * wmean S w X k + v k + ∑ i, u k * e i k ≤ u k * x k + v k
  · rw [← mul_sum]
    --> ⊢ u k * wmean S w X k + v k + u k * ∑ i, e i k ≤ u k * x k + v k
    linear_combination u k * h.mean k
  --> i k : Fin 10;  c : k ≠ i;  this : 0 ≤ u k
  --> ⊢ be i * (lam k * ell k) * (min ((u i * hi i + v i - (u i * wmean S w X i + v i)) * (u k * x k + v k - (u k * lo k + v k))) ((u k * hi k + v k - (u k * wmean S w X k + v k)) * (u i * x i + v i - (u i * lo i + v i))) - (be i / al i + (u i * lo i + v i)) * (u k * e i k)) ≤ u i * e k i
  · have p := mul_nonneg (u0 i) (u0 k)
    --> p : 0 ≤ u i * u k
    have B := mul_nonneg (be_pos i).le (mul_nonneg (lam_pos k).le (hl k))
    --> B : 0 ≤ be i * (lam k * ell k)
    have H := mul_le_mul_of_nonneg_left (h.pay i k c) p
    --> H : u i * u k * (be i * (lam k * ell k) * (min ((hi i - wmean S w X i) * (x k - lo k)) ((hi k - wmean S w X k) * (x i - lo i)) - (be i / al i + lo i) * e i k)) ≤ u i * u k * e k i
    rw [mul_left_comm (u i * u k), mul_sub (u i * u k), mul_min_of_nonneg _ _ p] at H
    --> H : be i * (lam k * ell k) * (min (u i * u k * …) (u i * u k * …) - u i * u k * ((be i / al i + lo i) * e i k)) ≤ u i * u k * e k i
    have := u0 i; have := h.e0 i k; have := h.e0 k i; have := be_pos i; have := al_pos i
    --> this✝³ : 0 ≤ u i;  this✝² : 0 ≤ e i k;  this✝¹ : 0 ≤ e k i;  this✝ : 0 < be i;  this : 0 < al i
    generalize be i * (lam k * ell k) = b at B H
    --> b : ℝ;  B : 0 ≤ b;  H : b * … ≤ u i * u k * e k i  ⊢ b * … ≤ u i * e k i
    linear_combination (norm := (apply le_of_eq; ring_nf)) H + b * u k * e i k * (be i / al i * u1 i + v0 i) + u i * e k i * u1 k

theorem posterior (hl : ∀ k, 0 ≤ ell k) (hX : ∀ r, Cube (X r)) (hm : Cube (wmean S w X)) (j : Fin 10) :
    ∃ w' Y hi' e', Tilt ell S w' Y x lo hi' e' ∧ Y ≤ X ∧ (∀ r, (1 - pr (wmean S w X) j) * w' r = w r * (1 - pr (X r) j)) ∧
      ∀ k ≠ j, be j * (lam k * ell k) * ((1 - pr (wmean S w X) j) * (wmean S w' X k - wmean S w' Y k)) ≤ pii j * e k j := by
  have q0 := sub_pos.2 (pr_lt_one hm j)
  --> q0 : 0 < 1 - pr (wmean S w X) j
  have := pii_pos j
  --> this : 0 < pii j
  have c0 i k : 0 ≤ be i * (lam k * ell k) := mul_nonneg (be_pos i).le (mul_nonneg (lam_pos k).le (hl k))
  obtain ⟨w', hw⟩ : ∃ w' : ℕ → ℝ, ∀ r, (1 - pr (wmean S w X) j) * w' r = w r * (1 - pr (X r) j) :=
    ⟨_, fun r => mul_div_cancel₀ _ q0.ne'⟩
  have w1 : ∑ r ∈ range S, w' r = 1 := mul_left_cancel₀ q0.ne' <| by
    --> ⊢ (1 - pr (wmean S w X) j) * ∑ r ∈ range S, w' r = (1 - pr (wmean S w X) j) * 1
    simp only [mul_sum, hw]
    --> ⊢ ∑ x ∈ range S, w x * (1 - pr (X x) j) = (1 - pr (wmean S w X) j) * 1
    rw [wsum_affine (f := (X · j)) h.w1 (pii j) (1 - pii j) fun r => by unfold pr; ring, pr, wmean]; /-> ⊢ pii j * ∑ r ∈ range S, w r * X r j + (1 - pii j) = (1 - pii j * (1 - ∑ r ∈ range S, w r * X r j)) * 1 -/ ring
  have up k : (1 - pr (wmean S w X) j) * (wmean S w' X k - wmean S w X k) =
      pii j * (∑ r ∈ range S, w r * (X r j * X r k) - wmean S w X j * wmean S w X k) := by
    have : (1 - pr (wmean S w X) j) * wmean S w' X k = (1 - pii j) * wmean S w X k + pii j * ∑ r ∈ range S, w r * (X r j * X r k) := by
      simp only [wmean, mul_sum, ← sum_add_distrib, ← mul_assoc, hw]
      --> ⊢ ∑ x ∈ range S, w x * (1 - pr (X x) j) * X x k = ∑ x ∈ range S, ((1 - pii j) * w x * X x k + pii j * w x * X x j * X x k)
      exact sum_congr rfl fun r _ => by unfold pr; /-> r : ℕ;  x✝ : r ∈ range S  ⊢ w r * (1 - pii j * (1 - X r j)) * X r k = (1 - pii j) * w r * X r k + pii j * w r * X r j * X r k -/ ring
    rw [mul_sub, this, pr]; /-> ⊢ (1 - pii j) * wmean S w X k + pii j * … - (1 - pii j * (1 - wmean S w X j)) * wmean S w X k = pii j * (∑ r ∈ range S, w r * (X r j * X r k) - wmean S w X j * wmean S w X k) -/ ring
  have le k : wmean S w X k ≤ wmean S w' X k := sub_nonneg.1 <| nonneg_of_mul_nonneg_right (up k ▸ mul_nonneg this.le
    (sub_nonneg.2 (h.chebyshev fun _ _ c => mul_nonneg (sub_nonneg.2 (h.chain c j)) (sub_nonneg.2 (h.chain c k))))) q0
  have cov i k : ∑ r ∈ range S, w r * (X r i * X r k) - wmean S w X i * wmean S w X k ≤ (hi i - wmean S w X i) * (x k - lo k) := by
    have a1 := h.mul_le (f := (-X · i)) fun r => mul_nonneg (sub_nonneg.2 (neg_le_neg (h.box r i).2)) (sub_nonneg.2 (h.box r k).1)
    --> a1 : lo k * ∑ r ∈ range S, w r * -X r i + (-hi i * ∑ r ∈ range S, w r * X r k + -(-hi i * lo k)) ≤ ∑ r ∈ range S, w r * (-X r i * X r k)
    have a2 := mul_nonneg (sub_nonneg.2 (h.sum_le fun r => (h.box r i).2)) (sub_nonneg.2 (h.le_x k))
    --> a2 : 0 ≤ (∑ r ∈ range S, w r * hi i - ∑ r ∈ range S, w r * X r i) * (x k - wmean S w X k)
    simp only [mul_neg, neg_mul, sum_neg_distrib, ← sum_mul, h.w1, wmean] at a1 a2 ⊢
    --> a1 : -(lo k * ∑ x ∈ range S, w x * X x i) + (-(hi i * ∑ r ∈ range S, w r * X r k) + - -(hi i * lo k)) ≤ -∑ x ∈ range S, w x * (X x i * X x k)
    --> a2 : 0 ≤ (1 * hi i - ∑ r ∈ range S, w r * X r i) * (x k - ∑ r ∈ range S, w r * X r k)
    --> ⊢ … - (∑ r ∈ range S, w r * X r i) * ∑ r ∈ range S, w r * X r k ≤ (hi i - ∑ r ∈ range S, w r * X r i) * (x k - lo k)
    linarith
  have lt k := le_min (le k) (le_add_of_nonneg_right (h.e0 j k))
  --> lt : ∀ (k : Fin 10), wmean S w X k ≤ min (wmean S w' X k) (wmean S w X k + e j k)
  have (k : Fin 10) : ∃ θ ∈ Set.Icc (0 : ℝ) 1, (k = j → θ = 0) ∧
      (k ≠ j → lo k + θ * (wmean S w' X k - lo k) = min (wmean S w' X k) (wmean S w X k + e j k)) := by
    by_cases c : k = j
    --> c : k = j
    · exact ⟨0, by simp [c]⟩
    --> c : ¬k = j
    obtain ⟨θ, h1, h2⟩ := segment_eq_image' ℝ (lo k) _ ▸ Icc_subset_segment ⟨(h.lo_le k).trans (lt k), min_le_left _ _⟩
    --> θ : ℝ;  h1 : θ ∈ Set.Icc 0 1
    --> h2 : (fun θ => lo k + θ • (wmean S w' X k - lo k)) θ = min (wmean S w' X k) (wmean S w X k + e j k)
    exact ⟨θ, h1, c.elim, fun _ => h2⟩
  choose θ θ01 θj θk using this
  --> this : 0 < pii j;  θ : Fin 10 → ℝ;  θ01 : ∀ (k : Fin 10), θ k ∈ Set.Icc 0 1
  --> θj : ∀ (k : Fin 10), k = j → θ k = 0
  --> θk : ∀ (k : Fin 10), k ≠ j → lo k + θ k * (wmean S w' X k - lo k) = min (wmean S w' X k) (wmean S w X k + e j k)
  have m k : wmean S w' (fun r k => lo k + θ k * (X r k - lo k)) k = lo k + θ k * (wmean S w' X k - lo k) :=
    (wsum_affine (f := (X · k)) w1 (θ k) (lo k - θ k * lo k) fun r => by ring).trans (by unfold wmean; /-> k : Fin 10  ⊢ θ k * ∑ r ∈ range S, w' r * X r k + (lo k - θ k * lo k) = lo k + θ k * (∑ r ∈ range S, w' r * X r k - lo k) -/ ring)
  have hY r k : lo k + θ k * (X r k - lo k) ≤ X r k := by nlinarith [(θ01 k).2, h.box r k]
  have x0 k := sub_nonneg.2 ((h.lo_le k).trans (h.le_x k))
  --> x0 : ∀ (k : Fin 10), 0 ≤ x k - lo k
  refine ⟨w', _, update hi j (lo j), fun i k => if i ≠ j then e i k else 0,
    ⟨fun r => nonneg_of_mul_nonneg_right (hw r ▸ mul_nonneg (h.w0 r) (sub_pos.2 (pr_lt_one (hX r) j)).le) q0, w1,
      fun _ _ c k => ?_, h.lo0, fun r k => ⟨?_, ?_⟩, fun i k => ite_nonneg (h.e0 i k) le_rfl, fun k => ?_, fun i k c => ?_⟩,
    hY, hw, fun k c => ?_⟩
  --> c : x✝¹ ≤ x✝;  k : Fin 10  ⊢ lo k + θ k * (X x✝ k - lo k) ≤ lo k + θ k * (X x✝¹ k - lo k)
  · have := (θ01 k).1; /-> this : 0 ≤ θ k -/ linear_combination θ k * h.chain c k
  --> r : ℕ;  k : Fin 10  ⊢ lo k ≤ lo k + θ k * (X r k - lo k)
  · have := (θ01 k).1; linear_combination θ k * (h.box r k).1
  --> r : ℕ;  k : Fin 10  ⊢ lo k + θ k * (X r k - lo k) ≤ update hi j (lo j) k
  · rcases eq_or_ne k j with rfl | c
    --> q0 : 0 < 1 - pr (wmean S w X) k;  this : 0 < pii k
    --> hw : ∀ (r : ℕ), (1 - pr (wmean S w X) k) * w' r = w r * (1 - pr (X r) k)
    --> up : ∀ (k_1 : Fin 10), (1 - pr (wmean S w X) k) * (wmean S w' X k_1 - wmean S w X k_1) = pii k * (∑ r ∈ range S, w r * (X r k * X r k_1) - wmean S w X k * wmean S w X k_1)
    --> lt : ∀ (k_1 : Fin 10), wmean S w X k_1 ≤ min (wmean S w' X k_1) (wmean S w X k_1 + e k k_1)
    --> θj : ∀ (k_1 : Fin 10), k_1 = k → θ k_1 = 0
    --> θk : ∀ (k_1 : Fin 10), k_1 ≠ k → lo k_1 + θ k_1 * (wmean S w' X k_1 - lo k_1) = min (wmean S w' X k_1) (wmean S w X k_1 + e k k_1)
    --> ⊢ lo k + θ k * (X r k - lo k) ≤ update hi k (lo k) k
    · simp [θj]
    --> c : k ≠ j
    · simpa [c] using (hY r k).trans (h.box r k).2
  --> k : Fin 10
  --> ⊢ (wmean S w' (fun i i_1 => lo i_1 + θ i_1 * (X i i_1 - lo i_1)) k + ∑ i, if i ≠ j then e i k else 0) ≤ x k
  · rw [m, ← sum_filter, filter_ne', sum_erase_eq_sub (mem_univ j)]
    --> ⊢ lo k + θ k * (wmean S w' X k - lo k) + (∑ x, e x k - e j k) ≤ x k
    by_cases c : k = j
    --> c : k = j
    · rw [θj k c]; /-> ⊢ lo k + 0 * (wmean S w' X k - lo k) + (∑ x, e x k - e j k) ≤ x k -/ linarith [h.mean k, h.lo_le k, h.e0 j k]
    --> c : ¬k = j
    · grw [θk k c, min_le_right]; /-> ⊢ wmean S w X k + e j k + (∑ x, e x k - e j k) ≤ x k -/ linarith [h.mean k]
  --> i k : Fin 10;  c : k ≠ i
  --> ⊢ be i * (lam k * ell k) * (min ((update hi j (lo j) i - wmean S w' (fun i i_1 => lo i_1 + θ i_1 * (X i i_1 - lo i_1)) i) * (x k - lo k)) ((update hi j (lo j) k - wmean S w' (fun i i_1 => lo i_1 + θ i_1 * (X i i_1 - lo i_1)) k) * (x i - lo i)) - (be i / al i + lo i) * if i ≠ j then e i k else 0) ≤ if k ≠ j then e k i else 0
  · simp only [m]
    --> ⊢ be i * (lam k * ell k) * (min ((update hi j (lo j) i - (lo i + θ i * (wmean S w' X i - lo i))) * (x k - lo k)) ((update hi j (lo j) k - (lo k + θ k * (wmean S w' X k - lo k))) * (x i - lo i)) - …) ≤ if k ≠ j then e k i else 0
    have := c0 i k; have := x0 i; have := x0 k; have := h.lo0 i; have := be_pos i; have := al_pos i
    --> this✝⁴ : 0 ≤ be i * (lam k * ell k);  this✝³ : 0 ≤ x i - lo i;  this✝² : 0 ≤ x k - lo k
    --> this✝¹ : 0 ≤ lo i;  this✝ : 0 < be i;  this : 0 < al i
    rcases eq_or_ne i j with rfl | ci
    --> q0 : 0 < 1 - pr (wmean S w X) i;  this : 0 < pii i
    --> hw : ∀ (r : ℕ), (1 - pr (wmean S w X) i) * w' r = w r * (1 - pr (X r) i)
    --> up : ∀ (k : Fin 10), (1 - pr (wmean S w X) i) * (wmean S w' X k - wmean S w X k) = pii i * (∑ r ∈ range S, w r * (X r i * X r k) - wmean S w X i * wmean S w X k)
    --> lt : ∀ (k : Fin 10), wmean S w X k ≤ min (wmean S w' X k) (wmean S w X k + e i k)
    --> θj : ∀ (k : Fin 10), k = i → θ k = 0
    --> θk : ∀ (k : Fin 10), k ≠ i → lo k + θ k * (wmean S w' X k - lo k) = min (wmean S w' X k) (wmean S w X k + e i k)
    --> ⊢ be i * (lam k * ell k) * (min ((update hi i (lo i) i - …) * (x k - lo k)) ((update hi i (lo i) k - …) * (x i - lo i)) - (be i / al i + lo i) * if i ≠ i then e i k else 0) ≤ if k ≠ i then e k i else 0
    · grw [min_le_left]; /-> ⊢ be i * (lam k * ell k) * (… * (x k - lo k) - …) ≤ if k ≠ i then e k i else 0 -/ simp [θj, c, h.e0]
    --> ci : i ≠ j
    rcases eq_or_ne k j with rfl | ck
    --> q0 : 0 < 1 - pr (wmean S w X) k;  this : 0 < pii k
    --> hw : ∀ (r : ℕ), (1 - pr (wmean S w X) k) * w' r = w r * (1 - pr (X r) k)
    --> up : ∀ (k_1 : Fin 10), (1 - pr (wmean S w X) k) * (wmean S w' X k_1 - wmean S w X k_1) = pii k * (∑ r ∈ range S, w r * (X r k * X r k_1) - wmean S w X k * wmean S w X k_1)
    --> lt : ∀ (k_1 : Fin 10), wmean S w X k_1 ≤ min (wmean S w' X k_1) (wmean S w X k_1 + e k k_1)
    --> θj : ∀ (k_1 : Fin 10), k_1 = k → θ k_1 = 0
    --> θk : ∀ (k_1 : Fin 10), k_1 ≠ k → lo k_1 + θ k_1 * (wmean S w' X k_1 - lo k_1) = min (wmean S w' X k_1) (wmean S w X k_1 + e k k_1)
    --> ci : i ≠ k
    --> ⊢ be i * (lam k * ell k) * (min ((update hi k (lo k) i - …) * (x k - lo k)) ((update hi k (lo k) k - …) * (x i - lo i)) - (be i / al i + lo i) * if i ≠ k then e i k else 0) ≤ if k ≠ k then e k i else 0
    · grw [min_le_right, if_pos ci, ← h.e0 i k]; /-> ⊢ be i * (lam k * ell k) * (… * (x i - lo i) - (be i / al i + lo i) * 0) ≤ if k ≠ k then e k i else 0 -/ simp [θj]
    --> ck : k ≠ j
    grw [if_pos ci, if_pos ck, update_of_ne ci, update_of_ne ck, θk i ci, θk k ck, ← lt, ← lt]
    --> ⊢ be i * (lam k * ell k) * (min ((hi i - wmean S w X i) * (x k - lo k)) ((hi k - wmean S w X k) * (x i - lo i)) - (be i / al i + lo i) * e i k) ≤ e k i
    exact h.pay i k c
  --> k : Fin 10;  c : k ≠ j
  --> ⊢ be j * (lam k * ell k) * ((1 - pr (wmean S w X) j) * (wmean S w' X k - wmean S w' (fun i i_1 => lo i_1 + θ i_1 * (X i i_1 - lo i_1)) k)) ≤ pii j * e k j
  · have := c0 j k; have := h.e0 j k; have := h.e0 k j
    --> this✝¹ : 0 ≤ be j * (lam k * ell k);  this✝ : 0 ≤ e j k;  this : 0 ≤ e k j
    rw [m, θk k c, min_def]
    --> ⊢ be j * (lam k * ell k) * ((1 - pr (wmean S w X) j) * (wmean S w' X k - if wmean S w' X k ≤ wmean S w X k + e j k then wmean S w' X k else wmean S w X k + e j k)) ≤ pii j * e k j
    split_ifs
    --> h✝ : wmean S w' X k ≤ wmean S w X k + e j k
    --> ⊢ be j * (lam k * ell k) * ((1 - pr (wmean S w X) j) * (wmean S w' X k - wmean S w' X k)) ≤ pii j * e k j
    · rw [sub_self, mul_zero, mul_zero]; /-> ⊢ 0 ≤ pii j * e k j -/ positivity
    --> h✝ : ¬wmean S w' X k ≤ wmean S w X k + e j k
    --> ⊢ be j * (lam k * ell k) * ((1 - pr (wmean S w X) j) * (wmean S w' X k - (wmean S w X k + e j k))) ≤ pii j * e k j
    have a1 := le_min (cov j k) (le_of_eq_of_le (by simp only [mul_comm]) (cov k j))
    --> a1 : ∑ r ∈ range S, w r * (X r j * X r k) - wmean S w X j * wmean S w X k ≤ min ((hi j - wmean S w X j) * (x k - lo k)) ((hi k - wmean S w X k) * (x j - lo j))
    have a2 : pii j * (be j / al j + lo j) ≤ 1 - pr (wmean S w X) j := by
      have := sub_pos.2 (lam_lt_one j)
      --> this : 0 < 1 - lam j
      grw [h.lo_le j, pr, al_eq, be_eq]; /-> ⊢ pii j * ((1 - pii j) * (1 - lam j) / (pii j * (1 - lam j)) + wmean S w X j) ≤ 1 - pii j * (1 - wmean S w X j) -/ exact le_of_eq (by field_simp; /-> ⊢ 1 - pii j + pii j * wmean S w X j = 1 - pii j * (1 - wmean S w X j) -/ ring)
    linear_combination pii j * h.pay j k c + be j * (lam k * ell k) * (up k + pii j * a1 + e j k * a2)

theorem run (hx : Cube x) (hX : ∀ r, Cube (X r)) {j : Fin 10}
    (H : ∀ n, B j (age n x) ≤ ∑ r ∈ range S, w r * B j (age n (X r)) + C) : G j x ≤ ∑ r ∈ range S, w r * G j (X r) + C := by
  have := hasSum_le (fun n => (mul_le_mul_of_nonneg_left (H (n + 1)) (mul_pos (pow_pos (qq_pos j) n) (be_pos j)).le).trans_eq
      (by simp only [mul_add, mul_sum, mul_left_comm (w _)]))
    (G_hasSum hx j) ((hasSum_sum (s := range S) fun r _ => (G_hasSum (hX r) j).mul_left (w r)).add (hasSum_qq j C))
  --> this : G j x - (qq j - value) / be j ≤ ∑ i ∈ range S, w i * (G j (X i) - (qq j - value) / be j) + C
  simp only [mul_sub, sum_sub_distrib, ← sum_mul, h.w1] at this
  --> this : G j x - (qq j - value) / be j ≤ ∑ x ∈ range S, w x * G j (X x) - 1 * ((qq j - value) / be j) + C
  linarith

end Tilt

/-- The induction hypothesis. The error `C` will tend to 0. -/
def Nearly (ell : St) (T : ℕ) (f : St → ℝ) (C : ℝ) : Prop :=
  ∀ ⦃S w X x lo hi e⦄ ⦃d : ℝ⦄, Tilt ell S w X x lo hi e → Cube x → (∀ r, Sparse T (X r)) → 0 ≤ d → (∀ r k, X r k - x k ≤ d) →
    f x ≤ ∑ r ∈ range S, w r * f (X r) + C * d

variable (hR : Region (Sparse (T + 1)) fun k => (1 - value) * ell k)
include hR

theorem Nearly.step (H : Nearly ell T V C) (j : Fin 10) : Nearly ell T (Q j) (C * 0.915) := by
  intro S w X x lo hi e d h hx hX hd hXd
  --> S : ℕ;  w : ℕ → ℝ;  X : ℕ → St;  x lo hi : St;  e : Fin 10 → St;  d : ℝ;  h : Tilt ell S w X x lo hi e
  --> hx : Cube x;  hX : ∀ (r : ℕ), Sparse T (X r);  hd : 0 ≤ d
  --> hXd : ∀ (r : ℕ) (k : Fin 10), X r k - x k ≤ d
  --> ⊢ Q j x ≤ ∑ r ∈ range S, w r * Q j (X r) + C * 0.915 * d
  have u0 := one_sub_value_pos
  --> u0 : 0 < 1 - value
  have hm : Cube (wmean S w X) := fun k => ⟨(h.lo0 k).trans (h.lo_le k), (h.le_x k).trans (hx k).2⟩
  have hl k := nonneg_of_mul_nonneg_right (hR.nonneg k) u0
  --> hl : ∀ (k : Fin 10), 0 ≤ ell k
  have hc r := (hX r).cube
  --> hc : ∀ (r : ℕ), Cube (X r)
  have sp {w Y hi e} (h : Tilt ell S w Y x lo hi e) (hY : Y ≤ X) r := (hX r).mono fun k => ⟨(h.lo0 k).trans (h.box r k).1, hY r k⟩
  --> sp : ∀ {w : ℕ → ℝ} {Y : ℕ → St} {hi : St} {e : Fin 10 → St}, Tilt ell S w Y x lo hi e → Y ≤ X → ∀ (r : ℕ), Sparse T (Y r)
  have HB {w Y hi e} (h : Tilt ell S w Y x lo hi e) (hY : Y ≤ X) n :
      B j (age n (age 1 x)) ≤ ∑ r ∈ range S, w r * B j (age n (age 1 (Y r))) + C * (0.915 * d) := by
    refine H ((h.map hl (flow_age 1)).choose_spec.map hl (flow_later j n)).choose_spec ((hx.age 1).later j n)
      (fun r => (sp h hY r).next j n) (by positivity) fun r k => ?_
    --> r : ℕ;  k : Fin 10
    --> ⊢ update (age n (age 1 (Y r))) j (lam j) k - update (age n (age 1 x)) j (lam j) k ≤ 0.915 * d
    rcases eq_or_ne k j with rfl | c
    --> ⊢ update (age n (age 1 (Y r))) k (lam k) k - update (age n (age 1 x)) k (lam k) k ≤ 0.915 * d
    · simp only [update_self]; /-> ⊢ lam k - lam k ≤ 0.915 * d -/ linarith
    --> c : k ≠ j
    simp only [update_of_ne c, age]
    --> ⊢ lam k ^ n * (lam k ^ 1 * Y r k) - lam k ^ n * (lam k ^ 1 * x k) ≤ 0.915 * d
    have := lam_pos k
    --> this : 0 < lam k
    linear_combination lam k ^ n * lam k * (hXd r k + hY r k) + lam k * d * (lam_pow_mem k n).2 + d * lam_le_max k
  obtain ⟨w', Y, hi', e', h', hY, hw, hp⟩ := h.posterior hl hc hm j
  --> w' : ℕ → ℝ;  Y : ℕ → St;  hi' : St;  e' : Fin 10 → St;  h' : Tilt ell S w' Y x lo hi' e';  hY : Y ≤ X
  --> hw : ∀ (r : ℕ), (1 - pr (wmean S w X) j) * w' r = w r * (1 - pr (X r) j)
  --> hp : ∀ (k : Fin 10), k ≠ j → be j * (lam k * ell k) * ((1 - pr (wmean S w X) j) * (wmean S w' X k - wmean S w' Y k)) ≤ pii j * e k j
  have a1 := (h.map hl (flow_age 1)).choose_spec.run (hx.age 1) (fun r => (hc r).age 1) (HB h le_rfl)
  --> a1 : G j (age 1 x) ≤ ∑ r ∈ range S, w r * G j (age 1 (X r)) + C * (0.915 * d)
  have a2 := h.chebyshev (f := (X · j)) (g := fun r => -G j (age 1 (X r))) fun r r' c =>
    mul_nonneg (sub_nonneg.2 (h.chain c j)) (sub_nonneg.2 (neg_le_neg ((G_nice j).anti ((hc r').age 1) ((hc r).age 1)
      fun k => mul_le_mul_of_nonneg_left (h.chain c k) (lam_pow_mem k 1).1)))
  --> a2 : (∑ r ∈ range S, w r * X r j) * ∑ r ∈ range S, w r * -G j (age 1 (X r)) ≤ ∑ r ∈ range S, w r * (X r j * -G j (age 1 (X r)))
  have a3 := HB h' hY 0
  --> a3 : B j (age 0 (age 1 x)) ≤ ∑ r ∈ range S, w' r * B j (age 0 (age 1 (Y r))) + C * (0.915 * d)
  let L (k : Fin 10) := if k = j then 0 else (1 - value) * ell k * lam k
  have a4 := h'.sum_le (f := fun r => B j (age 1 (Y r))) (g := fun r => B j (age 1 (X r)) + ∑ k, (X r k - Y r k) * L k) fun r =>
    (hR.lip ((sp h' hY r).cube.later j 1) ((hX r).succ j)).trans_eq <| congrArg _ <|
      sum_congr rfl fun k _ => by
        --> r : ℕ;  k : Fin 10;  x✝ : k ∈ univ
        --> ⊢ (1 - value) * ell k * max (later j 1 (X r) k - later j 1 (Y r) k) 0 = (X r k - Y r k) * L k
        by_cases c : k = j <;> simp [L, later, c, age, lam_pos, hY r k]; /-> c : ¬k = j  ⊢ (1 - value) * ell k * (lam k * X r k - lam k * Y r k) = (X r k - Y r k) * ((1 - value) * ell k * lam k) -/ ring
  --> a4 : ∑ r ∈ range S, w' r * B j (age 1 (Y r)) ≤ ∑ r ∈ range S, w' r * (B j (age 1 (X r)) + ∑ k, (X r k - Y r k) * L k)
  have a5 : (1 - pr (wmean S w X) j) * ∑ r ∈ range S, w' r * ∑ k, (X r k - Y r k) * L k ≤
      pii j * ((1 - value) / be j) * ∑ k, e k j := by
    simp only [mul_sum _ _ (w' _), ← mul_assoc, mul_sub]
    --> ⊢ (1 - pr (wmean S w X) j) * ∑ x ∈ range S, ∑ x_1, (w' x * X x x_1 - w' x * Y x x_1) * L x_1 ≤ …
    rw [sum_comm, mul_sum, mul_sum]
    --> ⊢ ∑ i, (1 - pr (wmean S w X) j) * ∑ x ∈ range S, (w' x * X x i - w' x * Y x i) * L i ≤ ∑ i, pii j * ((1 - value) / be j) * e i j
    refine sum_le_sum fun k _ => ?_
    --> k : Fin 10;  x✝ : k ∈ univ
    --> ⊢ (1 - pr (wmean S w X) j) * ∑ x ∈ range S, (w' x * X x k - w' x * Y x k) * L k ≤ pii j * ((1 - value) / be j) * e k j
    have := pii_pos j; have := be_pos j; have := h.e0 k j
    --> this✝¹ : 0 < pii j;  this✝ : 0 < be j;  this : 0 ≤ e k j
    simp only [← sum_mul, sum_sub_distrib, L]
    --> ⊢ (1 - pr (wmean S w X) j) * ((∑ x ∈ range S, w' x * X x k - ∑ x ∈ range S, w' x * Y x k) * if k = j then 0 else (1 - value) * ell k * lam k) ≤ …
    split_ifs with c
    --> c : k = j  ⊢ (1 - pr (wmean S w X) j) * (… * 0) ≤ …
    · simp only [mul_zero]; /-> ⊢ 0 ≤ pii j * ((1 - value) / be j) * e k j -/ positivity
    --> c : ¬k = j  ⊢ (1 - pr (wmean S w X) j) * (… * ((1 - value) * ell k * lam k)) ≤ …
    · convert mul_le_mul_of_nonneg_left (hp k c) (div_pos u0 (be_pos j)).le using 1
      --> ⊢ … = (1 - value) / be j * (be j * (lam k * ell k) * ((1 - pr (wmean S w X) j) * (wmean S w' X k - wmean S w' Y k)))
      · unfold wmean; /-> ⊢ (1 - pr (fun k => ∑ r ∈ range S, w r * X r k) j) * … = (1 - value) / be j * (be j * (lam k * ell k) * ((1 - pr (fun k => ∑ r ∈ range S, w r * X r k) j) * (∑ r ∈ range S, w' r * X r k - ∑ r ∈ range S, w' r * Y r k))) -/ field_simp
      --> ⊢ pii j * ((1 - value) / be j) * e k j = (1 - value) / be j * (pii j * e k j)
      · ring
  have a6 := mul_le_mul (le_sub_iff_add_le'.2 (h.mean j)) (le_DD hx j) (div_pos u0 (be_pos j)).le (sub_nonneg.2 (h.le_x j))
  --> a6 : (∑ i, e i j) * ((1 - value) / be j) ≤ (x j - wmean S w X j) * DD j x
  have a7 : ∑ r ∈ range S, w r * Q j (X r) = (pii j - value) * ∑ r ∈ range S, w r - pii j * wmean S w X j +
      pii j * ∑ r ∈ range S, w r * G j (age 1 (X r)) + pii j * ∑ r ∈ range S, w r * (X r j * -G j (age 1 (X r))) +
      (1 - pr (wmean S w X) j) * ∑ r ∈ range S, w' r * B j (age 1 (X r)) := by
    simp only [wmean, mul_sum, ← sum_add_distrib, ← sum_sub_distrib, ← mul_assoc, hw]
    --> ⊢ ∑ r ∈ range S, w r * Q j (X r) = ∑ x ∈ range S, ((pii j - value) * w x - pii j * w x * X x j + pii j * w x * G j (age 1 (X x)) + pii j * w x * X x j * -G j (age 1 (X x)) + w x * (1 - pr (X x) j) * B j (age 1 (X x)))
    exact sum_congr rfl fun r _ => by unfold Q pr; /-> r : ℕ;  x✝ : r ∈ range S  ⊢ w r * (pii j * (1 - X r j) - value + pii j * (1 - X r j) * G j (age 1 (X r)) + (1 - pii j * (1 - X r j)) * B j (age 1 (X r))) = (pii j - value) * w r - pii j * w r * X r j + pii j * w r * G j (age 1 (X r)) + pii j * w r * X r j * -G j (age 1 (X r)) + w r * (1 - pii j * (1 - X r j)) * B j (age 1 (X r)) -/ ring
  simp only [age_zero, mul_add (w' _), sum_add_distrib, mul_neg (w _), sum_neg_distrib] at a2 a3 a4
  --> a2 : (∑ r ∈ range S, w r * X r j) * -∑ x ∈ range S, w x * G j (age 1 (X x)) ≤ …
  --> a3 : B j (age 1 x) ≤ ∑ x ∈ range S, w' x * B j (age 1 (Y x)) + C * (0.915 * d)
  --> a4 : … ≤ ∑ x ∈ range S, w' x * B j (age 1 (X x)) + ∑ x ∈ range S, w' x * ∑ k, (X x k - Y x k) * L k
  have a1 := mul_le_mul_of_nonneg_left a1 (pr_nonneg hm j)
  --> a1 : pr (wmean S w X) j * G j (age 1 x) ≤ pr (wmean S w X) j * (… + C * (0.915 * d))
  have a3 := mul_le_mul_of_nonneg_left (add_le_add a3 a4) (sub_pos.2 (pr_lt_one hm j)).le
  --> a3 : (1 - pr (wmean S w X) j) * (B j (age 1 x) + ∑ r ∈ range S, w' r * B j (age 1 (Y r))) ≤ (1 - pr (wmean S w X) j) * (… + (∑ x ∈ range S, w' x * B j (age 1 (X x)) + ∑ x ∈ range S, w' x * ∑ k, (X x k - Y x k) * L k))
  have := pii_pos j
  --> this : 0 < pii j
  rw [a7, h.w1, Q]
  --> ⊢ pr x j - value + pr x j * G j (age 1 x) + (1 - pr x j) * B j (age 1 x) ≤ (pii j - value) * 1 - pii j * wmean S w X j + pii j * ∑ r ∈ range S, w r * G j (age 1 (X r)) + pii j * ∑ r ∈ range S, w r * (X r j * -G j (age 1 (X r))) + (1 - pr (wmean S w X) j) * ∑ r ∈ range S, w' r * B j (age 1 (X r)) + C * 0.915 * d
  simp only [pr, wmean, DD] at a1 a3 a5 a6 ⊢
  --> a5 : (1 - pii j * (1 - ∑ r ∈ range S, w r * X r j)) * … ≤ …
  --> a6 : (∑ i, e i j) * ((1 - value) / be j) ≤ (x j - ∑ r ∈ range S, w r * X r j) * (1 + G j (age 1 x) - B j (age 1 x))
  --> a1 : pii j * (1 - ∑ r ∈ range S, w r * X r j) * G j (age 1 x) ≤ pii j * (1 - ∑ r ∈ range S, w r * X r j) * …
  --> a3 : (1 - pii j * (1 - ∑ r ∈ range S, w r * X r j)) * … ≤ (1 - pii j * (1 - ∑ r ∈ range S, w r * X r j)) * (∑ r ∈ range S, w' r * B j (age 1 (Y r)) + C * (0.915 * d) + …)
  --> ⊢ pii j * (1 - x j) - value + pii j * (1 - x j) * G j (age 1 x) + (1 - pii j * (1 - x j)) * B j (age 1 x) ≤ (pii j - value) * 1 - pii j * ∑ r ∈ range S, w r * X r j + … + … + (1 - pii j * (1 - ∑ r ∈ range S, w r * X r j)) * … + C * 0.915 * d
  linear_combination a1 + a3 + a5 + pii j * (a2 + a6)

theorem Region.nearly : Nearly ell T V 0 := by
  have key (N : ℕ) : Nearly ell T V (17 * 0.915 ^ N) := by
    induction N with intro S w X x lo hi e d h hx hX hd hXd
    --> S : ℕ;  w : ℕ → ℝ;  X : ℕ → St;  x lo hi : St;  e : Fin 10 → St;  d : ℝ;  h : Tilt ell S w X x lo hi e
    --> hx : Cube x;  hX : ∀ (r : ℕ), Sparse T (X r);  hd : 0 ≤ d
    --> hXd : ∀ (r : ℕ) (k : Fin 10), X r k - x k ≤ d
    --> ⊢ V x ≤ ∑ r ∈ range S, w r * V (X r) + 17 * 0.915 ^ 0 * d
    | zero => simpa [mul_add, sum_add_distrib, ← sum_mul, h.w1] using h.sum_le fun r => V_le_add hx (hX r).cube hd (hXd r)
    | succ N ih =>
      --> ih : Nearly ell T V (17 * 0.915 ^ N);  S : ℕ;  w : ℕ → ℝ;  X : ℕ → St;  x lo hi : St;  e : Fin 10 → St
      --> d : ℝ;  h : Tilt ell S w X x lo hi e;  hx : Cube x;  hX : ∀ (r : ℕ), Sparse T (X r);  hd : 0 ≤ d
      --> hXd : ∀ (r : ℕ) (k : Fin 10), X r k - x k ≤ d
      --> ⊢ V x ≤ ∑ r ∈ range S, w r * V (X r) + 17 * 0.915 ^ (N + 1) * d
      grw [V_eq hx, ih.step hR _ h hx hX hd hXd, h.sum_le fun r => Q_le_V (hX r).cube (opt x), pow_succ, mul_assoc 17]
  intro S w X x lo hi e d h hx hX hd hXd
  --> S : ℕ;  w : ℕ → ℝ;  X : ℕ → St;  x lo hi : St;  e : Fin 10 → St;  d : ℝ;  h : Tilt ell S w X x lo hi e
  --> hx : Cube x;  hX : ∀ (r : ℕ), Sparse T (X r);  hd : 0 ≤ d
  --> hXd : ∀ (r : ℕ) (k : Fin 10), X r k - x k ≤ d  ⊢ V x ≤ ∑ r ∈ range S, w r * V (X r) + 0 * d
  simpa using le_of_forall_pow fun N => key N h hx hX hd hXd

theorem Region.tilt (h : Tilt ell S w X x lo hi e) (hx : Cube x) (hX : ∀ r, Sparse T (X r)) (j : Fin 10) :
    Q j x ≤ ∑ r ∈ range S, w r * Q j (X r) := by
  simpa using hR.nearly.step hR j h hx hX zero_le_one fun r k => by linarith [hx k, (hX r).cube k]

end
end Base

end

section -- Base.Ell


/-! Generated by work/helper1/slope.py. On `Sparse T`, `|∂V/∂x k| ≤ (1 - value) * (ellT k / 10000)`. -/
namespace Base

def ell0 (k : Fin 10) : ℕ := [41100, 42400, 42500, 42000, 41300, 40300, 39300, 38300, 37300, 36300].getD k 0
def prices0 : List Prices := [
  ⟨9765, [1189, 1223, 1211, 1169, 1117, 1049, 986, 935, 909, 935], [], [3924, 2843, 2053, 1463, 1011, 660, 38… (a table of numbers)
theorem region0 : Region (Sparse 0) fun k => (1 - value) * (ell0 k / 10000) :=
  SlopeCert.region (c := (prices0.getD · ⟨0, [], [], []⟩)) (by unfold SlopeCert; decide +kernel)

def ell3 (k : Fin 10) : ℕ := [35790, 36610, 36420, 35760, 34880, 33890, 32860, 31820, 30800, 29820].getD k 0
def prices3 : List Prices := [
  ⟨9765, [794, 782, 733, 662, 577, 484, 397, 337, 265, 266], [1374, 746, 291], [2352, 1459, 1042, 768, 546, 3… (a table of numbers)
theorem region3 : Region (Sparse 3) fun k => (1 - value) * (ell3 k / 10000) := …  -- left out, as it's much like another proof

def ell8 (k : Fin 10) : ℕ := [35000, 35800, 35500, 34800, 33900, 32900, 31900, 30800, 29800, 28800].getD k 0
def prices8 : List Prices := [
  ⟨9765, [548, 514, 453, 380, 306, 238, 175, 110, 82, 75], [1816, 1037, 701, 436, 283, 174, 96, 32], [1964, 1… (a table of numbers)
theorem region8 : Region (Sparse 8) fun k => (1 - value) * (ell8 k / 10000) := …  -- left out, as it's much like another proof

end Base

end

section -- Base.Stencil



/-! Simplex interpolation: make a `Stencil` with `stencil_vtx` or `stencil_sorted`, and apply it to a `Mixable` function. -/
namespace Base
open Function Finset
noncomputable section

variable {S : ℕ} {X : ℕ → St} {x lo hi : St} {φ ψ : St → St} {f g : St → ℝ} {j k : Fin 10} {W : Fin 10 → ℕ}

/-- `x` is no better than `X r` for a uniform `r < S`, now or later. -/
def Stencil (S : ℕ) (X : ℕ → St) (x : St) : Prop :=
  ∀ ⦃φ⦄, Flow φ → Cube (φ x) → (∀ r, Sparse 2 (φ (X r))) → ∀ a, S * Q a (φ x) ≤ ∑ r ∈ range S, Q a (φ (X r))

theorem Flow.comp (h : Flow φ) (h' : Flow ψ) : Flow fun y => φ (ψ y) := fun k =>
  let ⟨u, v, u0, u1, v0, e⟩ := h k; let ⟨u', v', u0', u1', v0', e'⟩ := h' k
  ⟨u * u', u * v' + v, by positivity, mul_le_one₀ u1 u0' u1', by positivity, fun y => by simp only [e, e']; /-> ⊢ u * (u' * y k + v') + v = u * u' * y k + (u * v' + v) -/ ring⟩

theorem flow_add {z : St} (h : ∀ k, 0 ≤ z k) : Flow (· + z) := fun k => ⟨1, z k, by simp [h]⟩

theorem Flow.mono (h : Flow φ) (hx : ∀ k, 0 ≤ lo k ∧ lo k ≤ x k) (k : Fin 10) : 0 ≤ φ lo k ∧ φ lo k ≤ φ x k := by
  obtain ⟨u, v, u0, -, v0, e⟩ := h k
  --> u v : ℝ;  u0 : 0 ≤ u;  v0 : 0 ≤ v;  e : ∀ (y : St), φ y k = u * y k + v
  simp only [e]; /-> ⊢ 0 ≤ u * lo k + v ∧ u * lo k + v ≤ u * x k + v -/ constructor <;> nlinarith [hx k]

theorem Stencil.map (h : Stencil S X x) (hψ : Flow ψ) : Stencil S (fun r => ψ (X r)) (ψ x) := fun _ hφ => h (hφ.comp hψ)

theorem Stencil.mono (h : Stencil S X lo) (hx : ∀ k, 0 ≤ lo k ∧ lo k ≤ x k) : Stencil S X x := fun φ hφ hc hX a => by
  --> ⊢ ↑S * Q a (φ x) ≤ ∑ r ∈ range S, Q a (φ (X r))
  have m := hφ.mono hx
  --> m : ∀ (k : Fin 10), 0 ≤ φ lo k ∧ φ lo k ≤ φ x k
  have c : Cube (φ lo) := fun k => ⟨(m k).1, (m k).2.trans (hc k).2⟩
  grw [(Q_nice a).anti c hc fun k => (m k).2, h hφ c hX]

theorem stencil_self : Stencil S (fun _ => x) x := by simp [Stencil]

/-- The corner of the box that `r` selects. -/
def corner (lo hi : St) (W : Fin 10 → ℕ) (r : ℕ) : St := fun i => if r < W i then hi i else lo i

/-- The mean of arm `k` is to be lowered by `c i k` times its covariance with arm `i`. -/
def Fees (lo : St) (c : Fin 10 → St) : Prop :=
  ∀ i k, 0 ≤ c i k ∧ (k ≠ i → be i * (lam k * (ell3 k / 10000)) * (1 - (be i / al i + lo i) * c i k) ≤ c k i)

theorem stencil_vtx {c : Fin 10 → St} (hc : Fees lo c) (box : ∀ k, 0 ≤ lo k ∧ lo k ≤ hi k ∧ lo k ≤ x k ∧ W k ≤ S)
    (mean : ∀ k, W k ≠ 0 → (hi k - lo k) * W k + ∑ i, c i k *
      min ((hi i - lo i) * (S - W i) * (x k - lo k)) ((hi k - lo k) * (S - W k) * (x i - lo i)) ≤ S * (x k - lo k)) :
    Stencil S (corner lo hi W) x := by
  rcases S.eq_zero_or_pos with rfl | hS
  --> box : ∀ (k : Fin 10), 0 ≤ lo k ∧ lo k ≤ hi k ∧ lo k ≤ x k ∧ W k ≤ 0
  --> mean : ∀ (k : Fin 10), W k ≠ 0 → (hi k - lo k) * ↑(W k) + ∑ i, c i k * min ((hi i - lo i) * (↑0 - ↑(W i)) * (x k - lo k)) ((hi k - lo k) * (↑0 - ↑(W k)) * (x i - lo i)) ≤ ↑0 * (x k - lo k)
  --> ⊢ Stencil 0 (corner lo hi W) x
  · simp [Stencil]
  --> hS : S > 0
  have hS : (0 : ℝ) < S := mod_cast hS
  choose lo0 lohi lox hW using box
  --> lo0 : ∀ (k : Fin 10), 0 ≤ lo k;  lohi : ∀ (k : Fin 10), lo k ≤ hi k;  lox : ∀ (k : Fin 10), lo k ≤ x k
  --> hW : ∀ (k : Fin 10), W k ≤ S
  let y k := if W k = 0 then lo k else x k
  have y0 k : 0 ≤ y k - lo k := by grind
  have y1 k : y k ≤ x k := by grind
  have n0 k : 0 ≤ (hi k - lo k) * (S - W k) := mul_nonneg (sub_nonneg.2 (lohi k)) (sub_nonneg.2 (mod_cast hW k))
  let N i k := min ((hi i - lo i) * (S - W i) * (y k - lo k)) ((hi k - lo k) * (S - W k) * (y i - lo i))
  have N0 i k : 0 ≤ N i k / S := div_nonneg (le_min (mul_nonneg (n0 i) (y0 k)) (mul_nonneg (n0 k) (y0 i))) hS.le
  have w1 : ∑ _r ∈ range S, (S : ℝ)⁻¹ = 1 := by simp [hS.ne']
  have m k : wmean S (fun _ => (S : ℝ)⁻¹) (corner lo hi W) k = (hi k - lo k) * (W k / S) + lo k := by
    rw [wmean, wsum_affine w1 (f := fun r => if r < W k then 1 else 0) (hi k - lo k) (lo k) (by grind [corner]), ← mul_sum,
      sum_boole, show (range S).filter (· < W k) = range (W k) by grind, card_range, inv_mul_eq_div]
  --> m : ∀ (k : Fin 10), wmean S (fun x => (↑S)⁻¹) (corner lo hi W) k = (hi k - lo k) * (↑(W k) / ↑S) + lo k
  suffices T : Tilt (ell3 · / 10000) S (fun _ => (S : ℝ)⁻¹) (corner lo hi W) y lo hi fun i k => c i k * (N i k / S) by
    --> T : Tilt (fun x => ↑(ell3 x) / 10000) S (fun x => (↑S)⁻¹) (corner lo hi W) y lo hi fun i k => c i k * (N i k / ↑S)
    refine .mono (lo := y) (fun φ hφ hc hX a => ?_) fun k => ⟨by linarith [y0 k, lo0 k], y1 k⟩
    --> φ : St → St;  hφ : Flow φ;  hc : Cube (φ y);  hX : ∀ (r : ℕ), Sparse 2 (φ (corner lo hi W r))
    --> a : Fin 10  ⊢ ↑S * Q a (φ y) ≤ ∑ r ∈ range S, Q a (φ (corner lo hi W r))
    rw [← le_inv_mul_iff₀ hS, mul_sum]
    --> ⊢ Q a (φ y) ≤ ∑ i ∈ range S, (↑S)⁻¹ * Q a (φ (corner lo hi W i))
    exact region3.tilt (T.map (fun _ => by positivity) hφ).choose_spec hc hX a
  --> ⊢ Tilt (fun x => ↑(ell3 x) / 10000) S (fun x => (↑S)⁻¹) (corner lo hi W) y lo hi fun i k => c i k * (N i k / ↑S)
  refine ⟨fun _ => by positivity, w1, fun r r' h k => by grind [corner], lo0, by grind [corner],
    fun i k => mul_nonneg (hc i k).1 (N0 i k), fun k => ?_, fun i k h => ?_⟩
  --> k : Fin 10  ⊢ wmean S (fun x => (↑S)⁻¹) (corner lo hi W) k + ∑ i, c i k * (N i k / ↑S) ≤ y k
  · suffices (hi k - lo k) * W k + ∑ i, c i k * N i k ≤ S * (y k - lo k) by
      --> this : (hi k - lo k) * ↑(W k) + ∑ i, c i k * N i k ≤ ↑S * (y k - lo k)
      simp only [m, ← mul_div_assoc, ← sum_div]
      --> ⊢ (hi k - lo k) * ↑(W k) / ↑S + lo k + (∑ i, c i k * N i k) / ↑S ≤ y k
      linear_combination (div_le_iff₀' hS).2 this
    by_cases z : W k = 0
    --> z : W k = 0
    · simpa [z, y] using sum_nonpos fun i _ => mul_nonpos_of_nonneg_of_nonpos (hc i k).1 (by simp [N, y, z])
    --> z : ¬W k = 0
    simp only [N, show y k = x k from if_neg z]
    --> ⊢ (hi k - lo k) * ↑(W k) + ∑ x_1, c x_1 k * min ((hi x_1 - lo x_1) * (↑S - ↑(W x_1)) * (x k - lo k)) ((hi k - lo k) * (↑S - ↑(W k)) * (y x_1 - lo x_1)) ≤ ↑S * (x k - lo k)
    refine le_trans ?_ (mean k z)
    --> ⊢ … ≤ (hi k - lo k) * ↑(W k) + ∑ i, c i k * min ((hi i - lo i) * (↑S - ↑(W i)) * (x k - lo k)) ((hi k - lo k) * (↑S - ↑(W k)) * (x i - lo i))
    gcongr with i
    --> i : Fin 10;  a✝ : i ∈ univ  ⊢ 0 ≤ c i k
    exacts [(hc i k).1, n0 k, y1 i]
  --> i k : Fin 10;  h : k ≠ i
  --> ⊢ be i * (lam k * (↑(ell3 k) / 10000)) * (min ((hi i - wmean S (fun x => (↑S)⁻¹) (corner lo hi W) i) * (y k - lo k)) ((hi k - wmean S (fun x => (↑S)⁻¹) (corner lo hi W) k) * (y i - lo i)) - (be i / al i + lo i) * (c i k * (N i k / ↑S))) ≤ c k i * (N k i / ↑S)
  · have e i k : (hi i - ((hi i - lo i) * (W i / S) + lo i)) * (y k - lo k) = (hi i - lo i) * (S - W i) * (y k - lo k) / S := by
      field_simp; /-> ⊢ (hi i * ↑S - ((hi i - lo i) * ↑(W i) + lo i * ↑S)) * (y k - lo k) = (hi i - lo i) * (y k - lo k) * (↑S - ↑(W i)) -/ ring
    rw [m, m, e, e, min_div_div_right hS.le, show N k i = N i k from min_comm _ _]
    --> ⊢ … * (min ((hi i - lo i) * (↑S - ↑(W i)) * (y k - lo k)) ((hi k - lo k) * (↑S - ↑(W k)) * (y i - lo i)) / ↑S - …) ≤ c k i * (N i k / ↑S)
    exact le_of_eq_of_le (by simp only [N]; ring) (mul_le_mul_of_nonneg_right ((hc i k).2 h) (N0 i k))

/-- Arm `k` can pay alone for the pair, at the rate `toll i (lo i) * max 0.1 (be k)`. -/
def toll (i : Fin 10) (lo : ℝ) : ℝ := max (lam i * (ell3 i / 10000)) (10 / (be i / al i + lo))

theorem fees_of_rank {rank : Fin 10 → ℕ} (h : Injective rank) (h0 : ∀ k, 0 ≤ lo k) :
    Fees lo fun i k => if rank i < rank k then max 0.1 (be k) * toll i (lo i) else 0 := fun i k => by
  --> ⊢ 0 ≤ (fun i k => if rank i < rank k then max 0.1 (be k) * toll i (lo i) else 0) i k ∧ (k ≠ i → be i * (lam k * (↑(ell3 k) / 10000)) * (1 - (be i / al i + lo i) * (fun i k => if rank i < rank k then max 0.1 (be k) * toll i (lo i) else 0) i k) ≤ (fun i k => if rank i < rank k then max 0.1 (be k) * toll i (lo i) else 0) k i)
  have := al_pos i; have := be_pos i; have := lam_pos k; have := h0 i
  --> this✝² : 0 < al i;  this✝¹ : 0 < be i;  this✝ : 0 < lam k;  this : 0 ≤ lo i
  unfold toll
  refine ⟨by positivity, fun ne => ?_⟩
  --> ne : k ≠ i
  --> ⊢ … * (1 - (be i / al i + lo i) * (fun i k => if rank i < rank k then max 0.1 (be k) * max (lam i * (↑(ell3 i) / 10000)) (10 / (be i / al i + lo i)) else 0) i k) ≤ (fun i k => if rank i < rank k then max 0.1 (be k) * max (lam i * (↑(ell3 i) / 10000)) (10 / (be i / al i + lo i)) else 0) k i
  rcases (h.ne ne).symm.lt_or_gt with c | c <;> simp only [if_pos c, if_neg c.asymm]
  --> c : rank i < rank k  ⊢ … * (1 - (be i / al i + lo i) * (max 0.1 (be k) * …)) ≤ 0
  · grw [← le_max_right (lam i * _), ← le_max_left]; field_simp; /-> ⊢ be i * lam k * ↑(ell3 k) * (1 - 0.1 * 10) ≤ 10000 * 0 -/ norm_num
  --> c : rank k < rank i
  --> ⊢ … * (1 - (be i / al i + lo i) * 0) ≤ max 0.1 (be i) * max (lam k * (↑(ell3 k) / 10000)) (10 / (be k / al k + lo k))
  · grw [← le_max_left (lam k * _), ← le_max_right]; /-> ⊢ be i * (lam k * (↑(ell3 k) / 10000)) * (1 - (be i / al i + lo i) * 0) ≤ be i * (lam k * (↑(ell3 k) / 10000)) -/ simp

/-- Valid for any ranking, and sharp if `W` falls with the rank. -/
theorem stencil_sorted {rank : Fin 10 → ℕ} (h : Injective rank) (box : ∀ k, 0 ≤ lo k ∧ lo k ≤ hi k ∧ lo k ≤ x k ∧ W k ≤ S)
    (mean : ∀ k, W k ≠ 0 → (hi k - lo k) * W k ≤
      (x k - lo k) * (S - max 0.1 (be k) * ∑ i with rank i < rank k, toll i (lo i) * (hi i - lo i) * (S - W i))) :
    Stencil S (corner lo hi W) x := by
  have hc := fees_of_rank h fun k => (box k).1
  --> hc : Fees lo fun i k => if rank i < rank k then max 0.1 (be k) * toll i (lo i) else 0
  refine stencil_vtx hc box fun k z => ?_
  --> k : Fin 10;  z : W k ≠ 0
  --> ⊢ (hi k - lo k) * ↑(W k) + ∑ i, (if rank i < rank k then max 0.1 (be k) * toll i (lo i) else 0) * min ((hi i - lo i) * (↑S - ↑(W i)) * (x k - lo k)) ((hi k - lo k) * (↑S - ↑(W k)) * (x i - lo i)) ≤ ↑S * (x k - lo k)
  grw [sum_le_sum fun i _ => mul_le_mul_of_nonneg_left (min_le_left _ _) (hc i k).1]
  --> ⊢ (hi k - lo k) * ↑(W k) + ∑ i, (fun i k => if rank i < rank k then max 0.1 (be k) * toll i (lo i) else 0) i k * … ≤ ↑S * (x k - lo k)
  simp only [ite_mul, zero_mul, ← sum_filter, mul_assoc (max _ _), ← mul_sum]
  --> ⊢ (hi k - lo k) * ↑(W k) + max 0.1 (be k) * ∑ i with rank i < rank k, toll i (lo i) * … ≤ ↑S * (x k - lo k)
  simp only [← mul_assoc, ← sum_mul]
  --> ⊢ (hi k - lo k) * ↑(W k) + (max 0.1 (be k) * ∑ i with rank i < rank k, toll i (lo i) * (hi i - lo i) * (↑S - ↑(W i))) * (x k - lo k) ≤ ↑S * (x k - lo k)
  linarith [mean k z]

/-- No arm but `j` was seen yesterday, and at most one the day before. -/
def Old (j : Fin 10) (x : St) : Prop := Cube x ∧ Sparse 2 (later j 0 x)

theorem Old.age (h : Old j x) (n : ℕ) : Old j (age n x) := ⟨h.1.age n, h.2.mono fun k =>
  ⟨((h.1.age n).later j 0 k).1, by by_cases c : k = j <;> simp [later, c, age_le h.1]⟩⟩

/-- The state after a day on which some other arm than `j` is picked, `j` having been bad the day before. -/
def leave (j : Fin 10) (x : St) : St := age 1 (later j 0 x)

theorem Old.leave (h : Old j x) (a : Fin 10) : Old a (leave j x) := ⟨(h.1.later j 0).age 1, h.2.next a 0⟩

def Mixable (j : Fin 10) (f : St → ℝ) : Prop :=
  ∀ ⦃S X x⦄, Stencil S X x → Cube x → (∀ r, Old j (X r)) → S * f x ≤ ∑ r ∈ range S, f (X r)

theorem Mixable.age (h : Mixable j f) (n : ℕ) : Mixable j fun x => f (age n x) :=
  fun _ _ _ H hx hX => h (H.map (flow_age n)) (hx.age n) fun r => (hX r).age n

theorem Mixable.leave (h : Mixable k f) (j : Fin 10) : Mixable j fun x => f (leave j x) :=
  fun _ _ _ H hx hX => h (H.map ((flow_age 1).comp (flow_later j 0))) ((hx.later j 0).age 1) fun r => (hX r).leave k

theorem Mixable.mix (hf : Mixable j f) (hg : Mixable j g) (c : ℝ) {a b : ℝ} (ha : 0 ≤ a) (hb : 0 ≤ b) :
    Mixable j fun x => c + a * f x + b * g x := fun _ _ _ H hx hX => by
  --> ⊢ ↑x✝² * (fun x => c + a * f x + b * g x) x✝ ≤ ∑ r ∈ range x✝², (fun x => c + a * f x + b * g x) (x✝¹ r)
  simp only [sum_add_distrib, ← mul_sum, sum_const, card_range, nsmul_eq_mul]
  --> ⊢ ↑x✝² * (c + a * f x✝ + b * g x✝) ≤ ↑x✝² * c + a * ∑ i ∈ range x✝², f (x✝¹ i) + b * ∑ i ∈ range x✝², g (x✝¹ i)
  linear_combination a * hf H hx hX + b * hg H hx hX

theorem mixable_Q (j a : Fin 10) : Mixable j fun x => Q a (later j 0 x) :=
  fun _ _ _ H hx hX => H (flow_later j 0) (hx.later j 0) (fun r => (hX r).2) a

theorem B_eq (j : Fin 10) (x : St) : B j x = V (later j 0 x) := by rw [later, age_zero, B]

theorem mixable_B (j : Fin 10) : Mixable j (B j) := fun _ _ _ H hx hX => by
  --> ⊢ ↑x✝² * B j x✝ ≤ ∑ r ∈ range x✝², B j (x✝¹ r)
  simp only [B_eq, V_eq (hx.later j 0)]
  --> ⊢ ↑x✝² * Q (opt (later j 0 x✝)) (later j 0 x✝) ≤ ∑ x ∈ range x✝², V (later j 0 (x✝¹ x))
  exact (mixable_Q j _ H hx hX).trans (sum_le_sum fun r _ => Q_le_V (hX r).2.cube _)

theorem mixable_G (j : Fin 10) : Mixable j (G j) := fun S X x H hx hX => by
  --> ⊢ ↑S * G j x ≤ ∑ r ∈ range S, G j (X r)
  simpa [mul_sub] using hasSum_le (fun n => by
      --> n : ℕ
      --> ⊢ ↑S * (qq j ^ n * be j * B j (age (n + 1) x)) ≤ ∑ i ∈ range S, qq j ^ n * be j * B j (age (n + 1) (X i))
      rw [← mul_sum, mul_left_comm]
      --> ⊢ qq j ^ n * be j * (↑S * B j (age (n + 1) x)) ≤ qq j ^ n * be j * ∑ i ∈ range S, B j (age (n + 1) (X i))
      exact mul_le_mul_of_nonneg_left ((mixable_B j).age _ H hx hX) (mul_pos (pow_pos (qq_pos j) n) (be_pos j)).le)
    ((G_hasSum hx j).mul_left (S : ℝ)) (hasSum_sum (s := range S) fun r _ => G_hasSum (hX r).1 j)

theorem mixable_CC (j : Fin 10) : Mixable j (CC j) := (mixable_G j).mix (mixable_B j) _ (qq_pos j).le (be_pos j).le

end
end Base

end

section -- J2.Sweep.Kuhn



/-! The functions of stencil.num. -/
namespace Sweep
open Base Numerics Finset Function
noncomputable section

/-- `(by fact F : pattern)` finds an assertion. -/
macro "fact " F:ident : tactic =>
  `(tactic| (have F := $F; unfold Facts0 at F; repeat first | with_reducible exact F.1 | replace F := F.2))

theorem xv_eq (i : Fin 10) (t : ℕ) : xv i t = if t < 63 then lam i ^ t else 0 := rfl

theorem xv_mem (i : Fin 10) (t : ℕ) : 0 ≤ xv i t ∧ xv i t ≤ 1 := by
  rw [xv_eq]; split_ifs; /-> h✝ : t < 63  ⊢ 0 ≤ lam i ^ t ∧ lam i ^ t ≤ 1 -/ exacts [lam_pow_mem _ _, by simp]

theorem xv_anti (i : Fin 10) {t u : ℕ} (h : min t 63 ≤ u) : xv i u ≤ xv i t := by
  rw [xv_eq]; split_ifs with c
  --> c : u < 63  ⊢ lam i ^ u ≤ xv (↑i) t
  · rw [xv_eq, if_pos (by omega)]; /-> ⊢ lam i ^ u ≤ lam i ^ t -/ exact pow_le_pow_of_le_one (lam_mem i).1 (lam_mem i).2 (by omega)
  --> c : ¬u < 63  ⊢ 0 ≤ xv (↑i) t
  · exact (xv_mem i t).1

/-- The state with ages `t`. -/
def ofAges (t : ℕ → ℕ) : St := fun i => xv i (t i)

theorem cube_ofAges (t : ℕ → ℕ) : Cube (ofAges t) := fun _ => xv_mem _ _

theorem wire_perm (n : ℕ) (f : ℕ → ℕ) (c : ℕ) : ∃ σ : Equiv.Perm ℕ, ∀ k, (n ≤ k → σ k = k) ∧ wire c n f (σ k) = f k := by
  induction c with
  --> ⊢ ∃ σ, ∀ (k : ℕ), (n ≤ k → σ k = k) ∧ wire 0 n f (σ k) = f k
  | zero => exact ⟨1, fun k => by rw [wire]; /-> k : ℕ  ⊢ (n ≤ k → 1 k = k) ∧ (if 0 % 30 = 0 then f (1 k) else exchange n (comparator (0 - 1) / 10) (comparator (0 - 1) % 10) (fun i => wire (0 - 1) n f i) (1 k)) = f k -/ simp⟩
  | succ c ih =>
    --> ih : ∃ σ, ∀ (k : ℕ), (n ≤ k → σ k = k) ∧ wire c n f (σ k) = f k
    --> ⊢ ∃ σ, ∀ (k : ℕ), (n ≤ k → σ k = k) ∧ wire (c + 1) n f (σ k) = f k
    by_cases z : (c + 1) % 30 = 0
    --> z : (c + 1) % 30 = 0
    · exact ⟨1, fun k => by rw [wire]; /-> k : ℕ  ⊢ (n ≤ k → 1 k = k) ∧ (if (c + 1) % 30 = 0 then f (1 k) else exchange n (comparator (c + 1 - 1) / 10) (comparator (c + 1 - 1) % 10) (fun i => wire (c + 1 - 1) n f i) (1 k)) = f k -/ simp [z]⟩
    --> z : ¬(c + 1) % 30 = 0
    obtain ⟨σ, h⟩ := ih
    --> σ : Equiv.Perm ℕ;  h : ∀ (k : ℕ), (n ≤ k → σ k = k) ∧ wire c n f (σ k) = f k
    have (a b : ℕ) (g : ℕ → ℕ) : ∃ τ : Equiv.Perm ℕ, ∀ k, (n ≤ k → τ k = k) ∧ exchange n a b g (τ k) = g k := by
      by_cases h : n ≤ max a b ∨ g b ≤ g a
      --> h : n ≤ max a b ∨ g b ≤ g a
      · exact ⟨.refl _, by grind [exchange]⟩
      --> h : ¬(n ≤ max a b ∨ g b ≤ g a)
      · exact ⟨.swap a b, by grind [exchange]⟩
    obtain ⟨τ, h'⟩ := this (comparator c / 10) (comparator c % 10) (wire c n f)
    --> τ : Equiv.Perm ℕ
    --> h' : ∀ (k : ℕ), (n ≤ k → τ k = k) ∧ exchange n (comparator c / 10) (comparator c % 10) (wire c n f) (τ k) = wire c n f k
    refine ⟨σ.trans τ, fun k => ⟨by grind, ?_⟩⟩
    --> k : ℕ  ⊢ wire (c + 1) n f ((Equiv.trans σ τ) k) = f k
    rw [wire, if_neg z]
    --> ⊢ exchange n (comparator (c + 1 - 1) / 10) (comparator (c + 1 - 1) % 10) (fun i => wire (c + 1 - 1) n f i) ((Equiv.trans σ τ) k) = f k
    exact (h' _).2.trans (h k).2

variable {m n N S : ℕ} {s f g : ℕ → ℕ} {lo hi x : St}

/-- The first `m` values of `s` are drawn without replacement from the first `n` of `f`. -/
def Drawn (m : ℕ) (s : ℕ → ℕ) (n : ℕ) (f : ℕ → ℕ) : Prop := ∃ σ : Equiv.Perm ℕ, ∀ i, σ i < m → i < n ∧ s (σ i) = f i

theorem drawn_wire (c : ℕ) : Drawn n (wire c n f) n f :=
  (wire_perm n f c).imp fun _ h i hi => ⟨by have := (h i).1; omega, (h i).2⟩

/-- The kernel must never compare two different `wire 29`: it would unfold them for ever. -/
theorem drawn_ranked : Drawn n (ranked n f g) n fun i => split (f i / 2 ^ 32 + g i) + f i % 2 ^ 26 :=
  (drawn_wire 29).imp fun _ h i hi => by rw [ranked]; /-> ⊢ i < n ∧ wire 29 n (fun i => split (f i / 2 ^ 32 + g i) + f i % 2 ^ 26) (x✝ i) = (fun i => split (f i / 2 ^ 32 + g i) + f i % 2 ^ 26) i -/ exact h i hi

theorem Drawn.mono {s' : ℕ → ℕ} (D : Drawn m s n f) (hs : ∀ k < N, k < m ∧ s' k = s k) (hf : ∀ i, f i = g i) : Drawn N s' n g :=
  D.imp (by grind)

theorem Drawn.le (D : Drawn m s n f) (h : N ≤ m) : Drawn N s n f := D.mono (by omega) fun _ => rfl

theorem Drawn.trans : Drawn m s n f → Drawn n f N g → Drawn m s N g := fun ⟨σ, _⟩ ⟨τ, _⟩ => ⟨τ.trans σ, by grind⟩

theorem drawn_merge (H : ∀ z < 2, Drawn m (fun i => s (2 * i + z)) n fun i => f (2 * i + z)) : Drawn (2 * m) s (2 * n) f := by
  choose! σ H using H
  --> σ : ℕ → Equiv.Perm ℕ
  --> H : ∀ z < 2, ∀ (i : ℕ), (σ z) i < m → i < n ∧ (fun i => s (2 * i + z)) ((σ z) i) = (fun i => f (2 * i + z)) i
  refine ⟨⟨fun k => 2 * σ (k % 2) (k / 2) + k % 2, fun k => 2 * (σ (k % 2)).symm (k / 2) + k % 2, ?_, ?_⟩, fun k => ?_⟩
  --> ⊢ LeftInverse (fun k => 2 * (Equiv.symm (σ (k % 2))) (k / 2) + k % 2) fun k => 2 * (σ (k % 2)) (k / 2) + k % 2
  iterate 2 intro k; simp [Nat.mul_add_div, Nat.div_add_mod]
  --> k : ℕ
  --> ⊢ { toFun := fun k => 2 * (σ (k % 2)) (k / 2) + k % 2, invFun := fun k => 2 * (Equiv.symm (σ (k % 2))) (k / 2) + k % 2, left_inv := ⋯, right_inv := ⋯ } k < 2 * m → k < 2 * n ∧ s ({ toFun := fun k => 2 * (σ (k % 2)) (k / 2) + k % 2, invFun := fun k => 2 * (Equiv.symm (σ (k % 2))) (k / 2) + k % 2, left_inv := ⋯, right_inv := ⋯ } k) = f k
  have := H (k % 2) (by omega) (k / 2)
  --> this : (σ (k % 2)) (k / 2) < m → k / 2 < n ∧ (fun i => s (2 * i + k % 2)) ((σ (k % 2)) (k / 2)) = (fun i => f (2 * i + k % 2)) (k / 2)
  simp only [Equiv.coe_fn_mk, Nat.div_add_mod] at this ⊢; /-> this : (σ (k % 2)) (k / 2) < m → k / 2 < n ∧ s (2 * (σ (k % 2)) (k / 2) + k % 2) = f k  ⊢ 2 * (σ (k % 2)) (k / 2) + k % 2 < 2 * m → k < 2 * n ∧ s (2 * (σ (k % 2)) (k / 2) + k % 2) = f k -/ omega

/-- The key `e` describes how to split `x` between `lo` and `hi`. -/
structure Cell (i : Fin 10) (e : ℕ) (lo hi x : ℝ) : Prop where
  box : 0 ≤ lo ∧ lo ≤ hi ∧ lo ≤ x
  weight : (e / 2 ^ 48 : ℕ) * (hi - lo) ≤ 2 ^ 15 * (x - lo)
  width : 327.68 * (toll i lo * (hi - lo)) ≤ (e / 2 ^ 31 % 1024 : ℕ)
  fee : e / 2 ^ 48 ≠ 0 → 4 * max 10 (i.1 + 7) ≤ e / 2 ^ 41 % 128

theorem toll_le (i : Fin 10) (t : ℕ) : 327.68 * toll i (xv i t) ≤ tollAt i t := by
  rw [toll, tollAt, mul_max_of_nonneg _ _ (by norm_num)]
  --> ⊢ max (327.68 * (lam i * (↑(ell3 i) / 10000))) (327.68 * (10 / (be i / al i + xv (↑i) t))) ≤ max (↑(tollFloor ↑i)) (16384 / (10 * ↑(↑i + 7) / ↑(↑i + 3) + 5 * xv (↑i) t))
  refine max_le_max (by fin_cases i <;> norm_num [lam, ell3, tollFloor]) (le_of_eq ?_)
  --> ⊢ 327.68 * (10 / (be i / al i + xv (↑i) t)) = 16384 / (10 * ↑(↑i + 7) / ↑(↑i + 3) + 5 * xv (↑i) t)
  have := (xv_mem i t).1
  --> this : 0 ≤ xv (↑i) t
  rw [al, be]; push_cast; field_simp; /-> ⊢ 327.68 * 10 * 100 * (10 * (↑↑i + 7) + (↑↑i + 3) * xv (↑i) t * 5) = ((↑↑i + 7) * 200 + 100 * (↑↑i + 3) * xv (↑i) t) * 16384 -/ ring

theorem Cell.rate {i : Fin 10} {e : ℕ} {lo hi x : ℝ} (h : Cell i e lo hi x) (z : e / 2 ^ 48 ≠ 0) : 400 * max 0.1 (be i) ≤ (e / 2 ^ 41 % 128 : ℕ) := by
  have := h.fee z
  --> this : 4 * max 10 (↑i + 7) ≤ e / 2 ^ 41 % 128
  generalize e / 2 ^ 41 % 128 = b at this
  --> b : ℕ;  this : 4 * max 10 (↑i + 7) ≤ b  ⊢ 400 * max 0.1 (be i) ≤ ↑b
  obtain ⟨h1, h2⟩ : 40 ≤ b ∧ 4 * i.1 + 28 ≤ b := by omega
  rify at h1 h2
  --> h1 : 40 ≤ ↑b;  h2 : 4 * ↑↑i + 28 ≤ ↑b
  rw [be, max_def]; /-> ⊢ (400 * if 0.1 ≤ (↑↑i + 7) / 100 then (↑↑i + 7) / 100 else 0.1) ≤ ↑b -/ split <;> linarith only [h1, h2]

theorem tilt_zero : tilt 0 S 0 s = S := by rw [tilt]; /-> ⊢ (if 0 = 0 then if 0 = 0 then S else 0 else tilted S 0 (s (0 - 1)) (tilt (0 - 1) S 0 s) (tilt (0 - 1) S 1 s)) = S -/ rfl

theorem tilt_succ (k : ℕ) : tilt (k + 1) S 0 s =
    min (tilt k S 0 s) (s k / 2 ^ 48 * (2 ^ 17 * S - s k / 2 ^ 41 % 128 * tilt k S 1 s) / 2 ^ 32) := by
  rw [tilt, if_neg k.succ_ne_zero, tilted, if_pos rfl, Nat.add_sub_cancel]

theorem tilt_load (k : ℕ) : tilt k S 1 s = ∑ i ∈ range k, s i / 2 ^ 31 % 1024 * (S - tilt (i + 1) S 0 s) := by
  induction k with rw [tilt]
  --> ⊢ (if 0 = 0 then if 1 = 0 then S else 0 else tilted S 1 (s (0 - 1)) (tilt (0 - 1) S 0 s) (tilt (0 - 1) S 1 s)) = ∑ i ∈ range 0, …
  | zero => rfl
  --> ih : tilt k S 1 s = ∑ i ∈ range k, s i / 2 ^ 31 % 1024 * (S - tilt (i + 1) S 0 s)
  --> ⊢ (if k + 1 = 0 then if 1 = 0 then S else 0 else tilted S 1 (s (k + 1 - 1)) (tilt (k + 1 - 1) S 0 s) (tilt (k + 1 - 1) S 1 s)) = ∑ i ∈ range (k + 1), …
  | succ k ih => rw [sum_range_succ, ← ih, tilt_succ, if_neg k.succ_ne_zero, tilted, if_neg one_ne_zero, Nat.add_sub_cancel]

theorem tilt_anti : Antitone (tilt · S 0 s) := antitone_nat_of_succ_le fun k => (tilt_succ k).trans_le (min_le_left _ _)
theorem tilt_le (k : ℕ) : tilt k S 0 s ≤ S := (tilt_anti k.zero_le).trans_eq tilt_zero
theorem tilt_stop {k : ℕ} (h : s k / 2 ^ 48 = 0) : tilt (k + 1) S 0 s = 0 := by rw [tilt_succ, h]; /-> ⊢ min (tilt k S 0 s) (0 * (2 ^ 17 * S - s k / 2 ^ 41 % 128 * tilt k S 1 s) / 2 ^ 32) = 0 -/ simp

/-- The weight of the younger neighbour, for the key of rank `k`. -/
def young (n S : ℕ) (s : ℕ → ℕ) (k : ℕ) : ℕ := if k < n then tilt (k + 1) S 0 s else 0

theorem walk_eq (v : ℕ → ℕ) (k p : ℕ) : walk n k S s v p =
    ∑ r ∈ range (tilt k S 0 s), v (p + ∑ i ∈ Ico k (k + n), (if r < tilt (i + 1) S 0 s then 1 else 0) * (s i % 2 ^ 26)) := by
  induction n generalizing k p with rw [walk]
  --> ⊢ (if 0 = 0 ∨ s k < 2 ^ 48 then tilt k S 0 s * v p else (tilt k S 0 s - tilt (k + 1) S 0 s) * v p + walk (0 - 1) (k + 1) S s v (p + s k % 2 ^ 26)) = ∑ r ∈ range (tilt k S 0 s), v (p + ∑ i ∈ Ico k (k + 0), …)
  | zero => simp
  | succ n ih =>
    --> ih : ∀ (k p : ℕ), walk n k S s v p = ∑ r ∈ range (tilt k S 0 s), v (p + ∑ i ∈ Ico k (k + n), (if r < tilt (i + 1) S 0 s then 1 else 0) * (s i % 2 ^ 26))
    --> ⊢ (if n + 1 = 0 ∨ s k < 2 ^ 48 then tilt k S 0 s * v p else (tilt k S 0 s - tilt (k + 1) S 0 s) * v p + walk (n + 1 - 1) (k + 1) S s v (p + s k % 2 ^ 26)) = ∑ r ∈ range (tilt k S 0 s), v (p + ∑ i ∈ Ico k (k + (n + 1)), …)
    rw [← sum_range_add_sum_Ico _ (tilt_anti k.le_succ), sum_eq_card_nsmul (s := Ico (tilt _ S 0 s) _) (b := v p) fun r hr => by
      --> r : ℕ;  hr : r ∈ Ico (tilt k.succ S 0 s) ((fun x => tilt x S 0 s) k)
      --> ⊢ v (p + ∑ i ∈ Ico k (k + (n + 1)), (if r < tilt (i + 1) S 0 s then 1 else 0) * (s i % 2 ^ 26)) = v p
      rw [sum_eq_zero fun i hi => by
        --> i : ℕ;  hi : i ∈ Ico k (k + (n + 1))
        --> ⊢ (if r < tilt (i + 1) S 0 s then 1 else 0) * (s i % 2 ^ 26) = 0
        rw [if_neg ((tilt_anti (Nat.succ_le_succ (mem_Ico.1 hi).1)).trans (mem_Ico.1 hr).1).not_gt, zero_mul], add_zero]]
    --> ⊢ … = ∑ k_1 ∈ range ((fun x => tilt x S 0 s) k.succ), v (p + ∑ i ∈ Ico k (k + (n + 1)), (if k_1 < tilt (i + 1) S 0 s then 1 else 0) * (s i % 2 ^ 26)) + #(Ico (tilt k.succ S 0 s) ((fun x => tilt x S 0 s) k)) • v p
    by_cases h : s k < 2 ^ 48
    --> h : s k < 2 ^ 48
    · rw [if_pos (.inr h)]; /-> ⊢ tilt k S 0 s * v p = … -/ simp [tilt_stop (Nat.div_eq_of_lt h)]
    --> h : ¬s k < 2 ^ 48
    rw [if_neg (by omega), Nat.add_sub_cancel, ih, add_comm, Nat.card_Ico]
    --> ⊢ ∑ r ∈ range (tilt (k + 1) S 0 s), v (p + s k % 2 ^ 26 + ∑ i ∈ Ico (k + 1) (k + 1 + n), (if r < tilt (i + 1) S 0 s then 1 else 0) * (s i % 2 ^ 26)) + … = … + ((fun x => tilt x S 0 s) k - tilt k.succ S 0 s) • v p
    refine congrArg (· + _) (sum_congr rfl fun r hr => ?_)
    --> r : ℕ;  hr : r ∈ range ((fun x => tilt x S 0 s) k.succ)
    --> ⊢ … = v (p + ∑ i ∈ Ico k (k + (n + 1)), (if r < tilt (i + 1) S 0 s then 1 else 0) * (s i % 2 ^ 26))
    rw [sum_eq_sum_Ico_succ_bot (a := k) (by omega), if_pos (mem_range.1 hr), one_mul, add_assoc, add_right_comm k, add_assoc k]

theorem walk_flat (v : ℕ → ℕ) (k p : ℕ) :
    walk n k S s v p = ∑ u ∈ range (n + 1), share (k + n) S s (k + u) * v (p + ∑ i ∈ range u, s (k + i) % 2 ^ 26) := by
  induction n generalizing k p with rw [walk, sum_range_succ']
  --> ⊢ (if 0 = 0 ∨ s k < 2 ^ 48 then tilt k S 0 s * v p else (tilt k S 0 s - tilt (k + 1) S 0 s) * v p + walk (0 - 1) (k + 1) S s v (p + s k % 2 ^ 26)) = ∑ k_1 ∈ range 0, share (k + 0) S s (k + (k_1 + 1)) * v (p + ∑ i ∈ range (k_1 + 1), s (k + i) % 2 ^ 26) + share (k + 0) S s (k + 0) * v (p + ∑ i ∈ range 0, s (k + i) % 2 ^ 26)
  | zero => simp [share]
  | succ n ih =>
    --> ih : ∀ (k p : ℕ), walk n k S s v p = ∑ u ∈ range (n + 1), share (k + n) S s (k + u) * v (p + ∑ i ∈ range u, s (k + i) % 2 ^ 26)
    --> ⊢ (if n + 1 = 0 ∨ s k < 2 ^ 48 then tilt k S 0 s * v p else (tilt k S 0 s - tilt (k + 1) S 0 s) * v p + walk (n + 1 - 1) (k + 1) S s v (p + s k % 2 ^ 26)) = ∑ k_1 ∈ range (n + 1), share (k + (n + 1)) S s (k + (k_1 + 1)) * v (p + ∑ i ∈ range (k_1 + 1), s (k + i) % 2 ^ 26) + share (k + (n + 1)) S s (k + 0) * v (p + ∑ i ∈ range 0, s (k + i) % 2 ^ 26)
    by_cases h : s k < 2 ^ 48
    --> h : s k < 2 ^ 48
    · have (u : ℕ) : tilt (k + (u + 1)) S 0 s = 0 :=
        Nat.le_zero.1 ((tilt_anti (by omega)).trans_eq (tilt_stop (Nat.div_eq_of_lt h)))
      rw [if_pos (.inr h)]; simp [share, this]
    --> h : ¬s k < 2 ^ 48
    · rw [if_neg (by omega), Nat.add_sub_cancel, ih, add_comm]
      --> ⊢ ∑ u ∈ range (n + 1), share (k + 1 + n) S s (k + 1 + u) * v (p + s k % 2 ^ 26 + ∑ i ∈ range u, s (k + 1 + i) % 2 ^ 26) + … = …
      refine congrArg₂ _ (sum_congr rfl fun u _ => ?_) (by simp [share])
      --> u : ℕ;  x✝ : u ∈ range (n + 1)
      --> ⊢ … = share (k + (n + 1)) S s (k + (u + 1)) * v (p + ∑ i ∈ range (u + 1), s (k + i) % 2 ^ 26)
      simp only [sum_range_succ', add_assoc, add_comm 1, add_zero, add_comm (s k % _)]

theorem hop_eq {tests : ℕ} (h : tests < 10 ^ n) (s v : ℕ → ℕ) (k p total room : ℕ) :
    ∃ m ≤ n, hop tests k s v p total room = total + walk m k (2 ^ 15) s v p := by
  induction n using Nat.strong_induction_on generalizing tests k p total with | _ n ih
  --> ih : ∀ m < n, ∀ {tests : ℕ}, tests < 10 ^ m → ∀ (k p total : ℕ), ∃ m_1 ≤ m, hop tests k s v p total room = total + walk m_1 k (2 ^ 15) s v p
  have stop : ∃ m ≤ n, total + tilt k (2 ^ 15) 0 s * v p = total + walk m k (2 ^ 15) s v p := ⟨0, n.zero_le, by rw [walk, if_pos (.inl rfl)]⟩
  rw [hop]
  --> ⊢ ∃ m ≤ n, (if tests = 0 ∨ tests % 10 = 2 ∧ s k < 2 ^ 48 ∨ 2 < tests % 10 ∧ min (total + tilt k (2 ^ 15) 0 s * v p - room) (if tests % 10 = 3 then s k / 2 ^ 48 else 1) = 0 then total + tilt k (2 ^ 15) 0 s * v p else hop (tests / 10) (k + 1) s v (p + if tests % 10 % 3 = 1 ∧ s k < 2 ^ 48 then 0 else s k % 2 ^ 26) (total + (tilt k (2 ^ 15) 0 s - tilt (k + 1) (2 ^ 15) 0 s) * v p) room) = total + walk m k (2 ^ 15) s v p
  refine iteInduction (motive := (∃ m ≤ n, · = total + walk m k _ s v p)) (fun _ => stop) fun go => ?_
  --> go : ¬(tests = 0 ∨ tests % 10 = 2 ∧ s k < 2 ^ 48 ∨ 2 < tests % 10 ∧ min (total + tilt k (2 ^ 15) 0 s * v p - room) (if tests % 10 = 3 then s k / 2 ^ 48 else 1) = 0)
  --> ⊢ ∃ m ≤ n, … = total + walk m k (2 ^ 15) s v p
  obtain _ | n := n
  --> ih : ∀ m < 0, ∀ {tests : ℕ}, tests < 10 ^ m → ∀ (k p total : ℕ), ∃ m_1 ≤ m, hop tests k s v p total room = total + walk m_1 k (2 ^ 15) s v p
  --> h : tests < 10 ^ 0
  --> stop : ∃ m ≤ 0, total + tilt k (2 ^ 15) 0 s * v p = total + walk m k (2 ^ 15) s v p
  --> ⊢ ∃ m ≤ 0, hop (tests / 10) (k + 1) s v (p + if tests % 10 % 3 = 1 ∧ s k < 2 ^ 48 then 0 else s k % 2 ^ 26) (total + (tilt k (2 ^ 15) 0 s - tilt (k + 1) (2 ^ 15) 0 s) * v p) room = total + walk m k (2 ^ 15) s v p
  · exact (go (.inl (Nat.lt_one_iff.1 h))).elim
  --> ih : ∀ m < n + 1, …;  h : tests < 10 ^ (n + 1)
  --> stop : ∃ m ≤ n + 1, total + tilt k (2 ^ 15) 0 s * v p = total + walk m k (2 ^ 15) s v p
  --> ⊢ ∃ m ≤ n + 1, …
  choose m le e using fun p total => ih n n.lt_succ_self (tests := tests / 10) (by clear * - h; omega) (k + 1) p total
  --> m : ℕ → ℕ → ℕ;  le : ∀ (p total : ℕ), m p total ≤ n
  --> e : ∀ (p total : ℕ), hop (tests / 10) (k + 1) s v p total room = total + walk (m p total) (k + 1) (2 ^ 15) s v p
  rw [e]
  --> ⊢ ∃ m_1 ≤ n + 1, total + … + walk (m (p + if tests % 10 % 3 = 1 ∧ s k < 2 ^ 48 then 0 else s k % 2 ^ 26) (total + (tilt k (2 ^ 15) 0 s - tilt (k + 1) (2 ^ 15) 0 s) * v p)) (k + 1) (2 ^ 15) s v (p + if tests % 10 % 3 = 1 ∧ s k < 2 ^ 48 then 0 else s k % 2 ^ 26) = total + walk m_1 k (2 ^ 15) s v p
  by_cases z : s k < 2 ^ 48
  --> z : s k < 2 ^ 48
  · rwa [walk_eq, tilt_stop (Nat.div_eq_of_lt z), sum_range_zero, add_zero, Nat.sub_zero]
  --> z : ¬s k < 2 ^ 48
  · exact ⟨_ + 1, Nat.succ_le_succ (le (p + s k % 2 ^ 26) (total + (tilt k (2 ^ 15) 0 s - tilt (k + 1) (2 ^ 15) 0 s) * v p)), by
      --> ⊢ … = total + walk (m (p + s k % 2 ^ 26) (total + (tilt k (2 ^ 15) 0 s - tilt (k + 1) (2 ^ 15) 0 s) * v p) + 1) k (2 ^ 15) s v p
      rw [if_neg (z ·.2), walk.eq_1 _ k, if_neg (not_or_intro (Nat.succ_ne_zero _) z), Nat.add_sub_cancel, add_assoc]⟩

theorem tilt_stencil' {rank e : Fin 10 → ℕ} (inj : Injective rank)
    (h : ∀ i, Cell i (if rank i < n then s (rank i) else e i) (lo i) (hi i) (x i)) :
    Stencil S (corner lo hi fun i => young n S s (rank i)) x := by
  refine stencil_sorted inj (fun k => by have := (h k).box; grind [young, tilt_le]) fun k z => ?_
  --> k : Fin 10;  z : young n S s (rank k) ≠ 0
  --> ⊢ (hi k - lo k) * ↑(young n S s (rank k)) ≤ (x k - lo k) * (↑S - max 0.1 (be k) * ∑ i with rank i < rank k, toll i (lo i) * (hi i - lo i) * (↑S - ↑(young n S s (rank i))))
  obtain ⟨hk, z⟩ := ite_ne_right_iff.1 z
  --> hk : rank k < n;  z : tilt (rank k + 1) S 0 s ≠ 0
  obtain ⟨⟨-, b1, b2⟩, hw, -, -⟩ := if_pos hk ▸ h k
  --> hw : ↑(s (rank k) / 2 ^ 48) * (hi k - lo k) ≤ 2 ^ 15 * (x k - lo k);  b1 : lo k ≤ hi k
  --> b2 : lo k ≤ x k
  have load : 327.68 * ∑ i with rank i < rank k, toll i (lo i) * (hi i - lo i) * (S - young n S s (rank i)) ≤ tilt (rank k) S 1 s := by
    grw [tilt_load, ← sum_le_sum_of_subset (s := (univ.filter (rank · < rank k)).image rank) (t := range _) (by grind),
      sum_image inj.injOn, Nat.cast_sum, mul_sum]
    --> ⊢ ∑ i with rank i < rank k, 327.68 * (toll i (lo i) * (hi i - lo i) * (↑S - ↑(young n S s (rank i)))) ≤ ∑ x with rank x < rank k, ↑(s (rank x) / 2 ^ 31 % 1024 * (S - tilt (rank x + 1) S 0 s))
    refine sum_le_sum fun i c => ?_
    --> i : Fin 10;  c : i ∈ {i | rank i < rank k}
    --> ⊢ … ≤ ↑(s (rank i) / 2 ^ 31 % 1024 * (S - tilt (rank i + 1) S 0 s))
    have c := (mem_filter.1 c).2.trans hk
    --> c : rank i < n
    grw [young, if_pos c, ← Nat.cast_sub (tilt_le _), ← mul_assoc, (h i).width, if_pos c, Nat.cast_mul]
  have fee := (if_pos hk ▸ h k).rate (mt tilt_stop z)
  --> fee : 400 * max 0.1 (be k) ≤ ↑(s (rank k) / 2 ^ 41 % 128)
  have hW := ((tilt_succ (S := S) (s := s) (rank k)).trans_le (min_le_right _ _))
  --> hW : tilt (rank k + 1) S 0 s ≤ s (rank k) / 2 ^ 48 * (2 ^ 17 * S - s (rank k) / 2 ^ 41 % 128 * tilt (rank k) S 1 s) / 2 ^ 32
  rw [young, if_pos hk]
  --> ⊢ (hi k - lo k) * ↑(tilt (rank k + 1) S 0 s) ≤ …
  generalize tilt (rank k + 1) S 0 s = W, tilt (rank k) S 1 s = A, s (rank k) / 2 ^ 41 % 128 = b, s (rank k) / 2 ^ 48 = w at *
  --> W A b w : ℕ;  z : W ≠ 0;  hw : ↑w * (hi k - lo k) ≤ 2 ^ 15 * (x k - lo k)
  --> load : 327.68 * ∑ i with rank i < rank k, toll i (lo i) * (hi i - lo i) * (↑S - ↑(young n S s (rank i))) ≤ ↑A
  --> fee : 400 * max 0.1 (be k) ≤ ↑b;  hW : W ≤ w * (2 ^ 17 * S - b * A) / 2 ^ 32
  --> ⊢ (hi k - lo k) * ↑W ≤ …
  have le : b * A ≤ 2 ^ 17 * S := le_of_not_ge fun c => z (by rw [Nat.sub_eq_zero_of_le c] at hW; /-> hW : W ≤ w * 0 / 2 ^ 32;  c : 2 ^ 17 * S ≤ b * A  ⊢ W = 0 -/ simpa using hW)
  rw [Nat.le_div_iff_mul_le (by simp)] at hW
  --> hW : W * 2 ^ 32 ≤ w * (2 ^ 17 * S - b * A)
  rify [le] at hW
  --> hW : ↑W * 2 ^ 32 ≤ ↑w * (2 ^ 17 * ↑S - ↑b * ↑A)
  rify at le
  --> le : ↑b * ↑A ≤ 2 ^ 17 * ↑S
  have := sub_nonneg.2 b1; have := sub_nonneg.2 b2
  --> this✝ : 0 ≤ hi k - lo k;  this : 0 ≤ x k - lo k
  linear_combination ((hi k - lo k) * hW + mul_le_mul_of_nonneg_left hw (sub_nonneg.2 le)) / 2 ^ 32 +
    (x k - lo k) * (max 0.1 (be k) * load / 327.68 + (A : ℝ) * fee / 2 ^ 17)

theorem tilt_stencil {rank : Fin 10 → ℕ} (inj : Injective rank) (h : ∀ i, Cell i (if rank i < n then s (rank i) else 0) (lo i) (hi i) (x i)) :
    Stencil S (corner lo hi fun i => young n S s (rank i)) x := tilt_stencil' inj h

/-- The keys `s'` may be used in place of `s`. -/
structure Lighter (n S : ℕ) (s s' : ℕ → ℕ) : Prop where
  low : ∀ k, s' k % 2 ^ 26 = s k % 2 ^ 26
  stop : ∀ k, s k / 2 ^ 48 = 0 → s' k / 2 ^ 48 = 0
  stencil : ∀ {lo hi x : St} {rank e : Fin 10 → ℕ} {m}, m ≤ n → Injective rank → (∀ i, Cell i (if rank i < m then s (rank i) else e i) (lo i) (hi i) (x i)) →
    Stencil S (corner lo hi fun i => young m S s' (rank i)) x

theorem lighter_self : Lighter n S s s := ⟨fun _ => rfl, fun _ => id, fun _ => tilt_stencil'⟩

theorem Lighter.le (L : Lighter n S s g) (h : m ≤ n) : Lighter m S s g := ⟨L.1, L.2, fun c => L.3 (c.trans h)⟩

theorem paid_spec {W e A B : ℕ} (h : W ≤ paid e A B) (z : W ≠ 0) :
    2 ^ 32 * W + (e / 2 ^ 41 % 128 : ℕ) * ((e / 2 ^ 48 : ℕ) * A + (2 ^ 15 - W) * B) ≤ (2 ^ 32 * (e / 2 ^ 48 : ℕ) : ℝ) := by
  rw [paid, Nat.le_div_iff_mul_le (by simp)] at h
  --> h : W * max 1 (2 ^ 32 - e / 2 ^ 41 % 128 * B) ≤ e / 2 ^ 48 * (2 ^ 32 - e / 2 ^ 41 % 128 * A) - 2 ^ 15 * (e / 2 ^ 41 % 128 * B)
  generalize e / 2 ^ 41 % 128 = f, e / 2 ^ 48 = w at *
  --> f w : ℕ;  h : W * max 1 (2 ^ 32 - f * B) ≤ w * (2 ^ 32 - f * A) - 2 ^ 15 * (f * B)
  --> ⊢ 2 ^ 32 * ↑W + ↑f * (↑w * ↑A + (2 ^ 15 - ↑W) * ↑B) ≤ 2 ^ 32 * ↑w
  have h1 := Nat.lt_of_sub_pos (h.trans_lt' (by positivity))
  --> h1 : 2 ^ 15 * (f * B) < w * (2 ^ 32 - f * A)
  have h2 := (Nat.lt_of_sub_pos (Nat.pos_of_mul_pos_left h1.pos)).le
  --> h2 : f * A ≤ 2 ^ 32
  grw [← le_max_right] at h
  --> h : W * (2 ^ 32 - f * B) ≤ w * (2 ^ 32 - f * A) - 2 ^ 15 * (f * B)
  have h3 := le_tsub_add (b := 2 ^ 32) (a := f * B)
  --> h3 : 2 ^ 32 ≤ 2 ^ 32 - f * B + f * B
  rify [h1.le, h2] at h h3
  --> h : ↑W * ↑(2 ^ 32 - f * B) ≤ ↑w * (2 ^ 32 - ↑f * ↑A) - 2 ^ 15 * (↑f * ↑B)
  --> h3 : 2 ^ 32 ≤ ↑(2 ^ 32 - f * B) + ↑f * ↑B
  linear_combination h + (W : ℝ) * h3

/-- The bill `u` of the arm of rank `k` is split between earlier and later ranks. -/
theorem pays {rank : Fin 10 → ℕ} {k : ℕ} {d W w f : ℝ} {a b : ℕ → ℝ} {u : Fin 10 → ℝ} (inj : Injective rank) (hm : m ≤ n) (hd : 0 ≤ d)
    (H : 2 ^ 32 * W + f * (∑ q ∈ range k, a q + ∑ q ∈ range (n - (k + 1)), b q) ≤ 2 ^ 32 * w) (h0 : ∀ q, 0 ≤ f * if q < k then a q else if k < q then b (q - (k + 1)) else 0)
    (h : ∀ i, u i ≤ d / 2 ^ 32 * if rank i < m then f * if rank i < k then a (rank i) else if k < rank i then b (rank i - (k + 1)) else 0 else 0) :
    d * W + ∑ i, u i ≤ 2 ^ 15 * (d * w / 2 ^ 15) := by
  have := sum_le_sum_of_subset_of_nonneg (s := (univ.filter (rank · < m)).image rank) (t := range (k + 1 + (n - (k + 1)))) (by clear * - hm; grind) fun q _ _ => h0 q
  --> this : (∑ i ∈ image rank {x | rank x < m}, f * if i < k then a i else if k < i then b (i - (k + 1)) else 0) ≤ ∑ i ∈ range (k + 1 + (n - (k + 1))), f * if i < k then a i else if k < i then b (i - (k + 1)) else 0
  rw [sum_image inj.injOn, sum_filter, ← mul_sum, sum_range_add, sum_range_succ, sum_ite_of_true fun _ => mem_range.1] at this
  --> this : (∑ a_1, if rank a_1 < m then f * if rank a_1 < k then a (rank a_1) else if k < rank a_1 then b (rank a_1 - (k + 1)) else 0 else 0) ≤ f * ((∑ x ∈ range k, a x + if k < k then a k else if k < k then b (k - (k + 1)) else 0) + ∑ x ∈ range (n - (k + 1)), if k + 1 + x < k then a (k + 1 + x) else if k < k + 1 + x then b (k + 1 + x - (k + 1)) else 0)
  grw [sum_le_sum fun i _ => h i, ← mul_sum, this]
  --> ⊢ d * W + d / 2 ^ 32 * (f * ((∑ x ∈ range k, a x + if k < k then a k else if k < k then b (k - (k + 1)) else 0) + ∑ x ∈ range (n - (k + 1)), if k + 1 + x < k then a (k + 1 + x) else if k < k + 1 + x then b (k + 1 + x - (k + 1)) else 0)) ≤ 2 ^ 15 * (d * w / 2 ^ 15)
  simp only [show ∀ q, k < k + 1 + q ∧ ¬k + 1 + q < k by omega, lt_irrefl, add_zero, if_true, if_false, Nat.add_sub_cancel_left]
  --> ⊢ d * W + d / 2 ^ 32 * (f * (∑ x ∈ range k, a x + ∑ x ∈ range (n - (k + 1)), b x)) ≤ 2 ^ 15 * (d * w / 2 ^ 15)
  linear_combination d * H / 2 ^ 32

theorem lighter_fair : Lighter n (2 ^ 15) s (fair n s) := by
  have top k : fair n s k / 2 ^ 48 = fairWeight (k + 1) n s ∧ fair n s k / 2 ^ 41 % 128 = 0 := by rw [fair]; /-> ⊢ (2 ^ 48 * fairWeight (k + 1) n s + s k % 2 ^ 31) / 2 ^ 48 = fairWeight (k + 1) n s ∧ (2 ^ 48 * fairWeight (k + 1) n s + s k % 2 ^ 31) / 2 ^ 41 % 128 = 0 -/ omega
  have step k := le_min_iff.1 ((fairWeight.eq_1 (k + 1) n s).trans (if_neg k.succ_ne_zero)).le
  simp only [Nat.add_sub_cancel] at step
  --> step : ∀ (k : ℕ), fairWeight (k + 1) n s ≤ fairWeight k n s ∧ fairWeight (k + 1) n s ≤ paid (s k) (∑ x ∈ range k, if x + 1 < k + 1 then (if flatness (s x) ≤ flatness (s k) then 1 else 0) * (s x / 2 ^ 31 % 1024 * (2 ^ 15 - fairWeight (x + 1) n s)) else 0) (∑ x ∈ range (n - (k + 1)), (if flatness (s k) ≤ flatness (s (k + 1 + x)) then 0 else 1) * (s (k + 1 + x) / 2 ^ 31 % 1024 * (s (k + 1 + x) / 2 ^ 48)))
  have same k : tilt k (2 ^ 15) 0 (fair n s) = fairWeight k n s := by
    induction k with
    --> ⊢ tilt 0 (2 ^ 15) 0 (fair n s) = fairWeight 0 n s
    | zero => rw [tilt_zero, fairWeight]; /-> ⊢ 2 ^ 15 = if 0 = 0 then 2 ^ 15 else min (fairWeight (0 - 1) n s) (paid (s (0 - 1)) (∑ q ∈ range (0 - 1), if q + 1 < 0 then (if flatness (s q) ≤ flatness (s (0 - 1)) then 1 else 0) * (s q / 2 ^ 31 % 1024 * (2 ^ 15 - fairWeight (q + 1) n s)) else 0) (∑ q ∈ range (n - 0), (if flatness (s (0 - 1)) ≤ flatness (s (0 + q)) then 0 else 1) * (s (0 + q) / 2 ^ 31 % 1024 * (s (0 + q) / 2 ^ 48)))) -/ rfl
    --> ih : tilt k (2 ^ 15) 0 (fair n s) = fairWeight k n s
    --> ⊢ tilt (k + 1) (2 ^ 15) 0 (fair n s) = fairWeight (k + 1) n s
    | succ k ih => rw [tilt_succ, ih, (top k).1, (top k).2]; /-> ⊢ min (fairWeight k n s) (fairWeight (k + 1) n s * (2 ^ 17 * 2 ^ 15 - 0 * tilt k (2 ^ 15) 1 (fair n s)) / 2 ^ 32) = fairWeight (k + 1) n s -/ simpa using (step k).1
  have stop k (z : s k / 2 ^ 48 = 0) : fairWeight (k + 1) n s = 0 := Nat.le_zero.1 ((step k).2.trans (by rw [paid, z]; /-> k : ℕ;  z : s k / 2 ^ 48 = 0  ⊢ (long) -/ simp))
  have most k : fairWeight k n s ≤ 2 ^ 15 := same k ▸ tilt_le k
  refine ⟨fun k => by rw [fair]; clear * -; omega, fun k z => (top k).1.trans (stop k z), fun {lo hi x rank e m} hm inj h => ?_⟩
  --> lo hi x : St;  rank e : Fin 10 → ℕ;  m : ℕ;  hm : m ≤ n;  inj : Injective rank
  --> h : ∀ (i : Fin 10), Cell i (if rank i < m then s (rank i) else e i) (lo i) (hi i) (x i)
  --> ⊢ Stencil (2 ^ 15) (Base.corner lo hi fun i => young m (2 ^ 15) (fair n s) (rank i)) x
  obtain ⟨w, hw⟩ : ∃ w : Fin 10 → ℕ, ∀ i, w i = (if rank i < m then s (rank i) else e i) / 2 ^ 48 := ⟨_, fun _ => rfl⟩
  have d0 i := sub_nonneg.2 (h i).box.2.1
  --> d0 : ∀ (i : Fin 10), 0 ≤ hi i - lo i
  let y i := lo i + if rank i < m then (hi i - lo i) * w i / 2 ^ 15 else 0
  have y0 i : lo i ≤ y i := le_add_of_nonneg_right (by have := d0 i; /-> i : Fin 10;  this : 0 ≤ hi i - lo i  ⊢ 0 ≤ if rank i < m then (hi i - lo i) * ↑(w i) / 2 ^ 15 else 0 -/ positivity)
  obtain ⟨ρ, hρ⟩ : ∃ ρ : Fin 10 → ℕ, ∀ i k, ρ i < ρ k ↔
      if rank i < rank k then flatness (s (rank i)) ≤ flatness (s (rank k)) else flatness (s (rank i)) < flatness (s (rank k)) := by
    obtain ⟨N, hN⟩ := Finite.exists_le rank
    --> N : ℕ;  hN : ∀ (i : Fin 10), rank i ≤ N
    refine ⟨fun i => (N + 1) * flatness (s (rank i)) + rank i, fun i k => ?_⟩
    --> i k : Fin 10
    --> ⊢ (fun i => (N + 1) * flatness (s (rank i)) + rank i) i < (fun i => (N + 1) * flatness (s (rank i)) + rank i) k ↔ …
    dsimp only; split <;> refine ⟨fun c => by_contra fun z => ?_, fun c => ?_⟩ <;> (try push Not at z) <;>
      first | nlinarith only [c, z, hN i, hN k, ‹rank i < _›] | nlinarith only [c, z, not_lt.1 ‹¬rank i < _›] | nlinarith only [c, ‹rank i < _›] | nlinarith only [c, hN i, (rank k).zero_le]
  have hc := fees_of_rank (rank := ρ) (fun i k c => inj (by have := hρ i k; have h := hρ k i; clear * - this h c; grind)) fun k => (h k).box.1
  --> hc : Fees lo fun i k => if ρ i < ρ k then max 0.1 (be k) * toll i (lo i) else 0
  refine (stencil_vtx (x := y) hc (fun k => ⟨(h k).box.1, (h k).box.2.1, y0 k, by clear * -; grind [young, tilt_le]⟩) fun k z => ?_).mono
    fun k => ⟨(h k).box.1.trans (y0 k), by have := hw k ▸ (h k).weight; dsimp only [y]; /-> k : Fin 10;  this : ↑(w k) * (hi k - lo k) ≤ 2 ^ 15 * (x k - lo k)  ⊢ (lo k + if rank k < m then (hi k - lo k) * ↑(w k) / 2 ^ 15 else 0) ≤ x k -/ split <;> linarith only [this, (h k).box.2.2]⟩
  --> k : Fin 10;  z : young m (2 ^ 15) (fair n s) (rank k) ≠ 0
  --> ⊢ (hi k - lo k) * ↑(young m (2 ^ 15) (fair n s) (rank k)) + ∑ i, (if ρ i < ρ k then max 0.1 (be k) * toll i (lo i) else 0) * min ((hi i - lo i) * (↑(2 ^ 15) - ↑(young m (2 ^ 15) (fair n s) (rank i))) * (y k - lo k)) ((hi k - lo k) * (↑(2 ^ 15) - ↑(young m (2 ^ 15) (fair n s) (rank k))) * (y i - lo i)) ≤ ↑(2 ^ 15) * (y k - lo k)
  simp only [young, same, y, add_sub_cancel_left, Nat.cast_pow, Nat.cast_ofNat] at z ⊢
  --> z : (if rank k < m then fairWeight (rank k + 1) n s else 0) ≠ 0  ⊢ (long)
  obtain ⟨hk, z⟩ := ite_ne_right_iff.1 z
  --> hk : rank k < m;  z : fairWeight (rank k + 1) n s ≠ 0  ⊢ (long)
  have fee := (if_pos hk ▸ h k).rate (mt (stop _) z)
  --> fee : 400 * max 0.1 (be k) ≤ ↑(s (rank k) / 2 ^ 41 % 128)  ⊢ (long)
  have H := paid_spec (step _).2 z
  have wk := (hw k).trans (congrArg (· / _) (if_pos hk))
  --> wk : w k = s (rank k) / 2 ^ 48  ⊢ (long)
  simp only [if_pos hk, ← wk, Nat.cast_sum] at H ⊢
  --> ⊢ (hi k - lo k) * ↑(fairWeight (rank k + 1) n s) + ∑ x, (if ρ x < ρ k then max 0.1 (be k) * toll x (lo x) else 0) * min ((hi x - lo x) * (2 ^ 15 - ↑(if rank x < m then fairWeight (rank x + 1) n s else 0)) * ((hi k - lo k) * ↑(w k) / 2 ^ 15)) ((hi k - lo k) * (2 ^ 15 - ↑(fairWeight (rank k + 1) n s)) * if rank x < m then (hi x - lo x) * ↑(w x) / 2 ^ 15 else 0) ≤ 2 ^ 15 * ((hi k - lo k) * ↑(w k) / 2 ^ 15)
  generalize s (rank k) / 2 ^ 41 % 128 = f at fee H
  --> f : ℕ;  fee : 400 * max 0.1 (be k) ≤ ↑f
  have room q : (0 : ℝ) ≤ 2 ^ 15 - fairWeight q n s := sub_nonneg.2 (mod_cast most q)
  have dk := d0 k
  --> dk : 0 ≤ hi k - lo k
  have rk := room (rank k + 1)
  --> rk : 0 ≤ 2 ^ 15 - ↑(fairWeight (rank k + 1) n s)
  rw [mul_sum, mul_sum] at H
  refine pays inj hm dk H (fun _ => by positivity) fun i => ?_
  --> i : Fin 10  ⊢ (long)
  have di := d0 i
  --> di : 0 ≤ hi i - lo i  ⊢ (long)
  have c0 := (hc i k).1
  --> c0 : 0 ≤ (fun i k => if ρ i < ρ k then max 0.1 (be k) * toll i (lo i) else 0) i k  ⊢ (long)
  by_cases lt : rank i < m
  swap
  --> lt : ¬rank i < m  ⊢ (long)
  · exact (mul_le_mul_of_nonneg_left (min_le_right _ _) c0).trans (by simp [lt])
  --> lt : rank i < m  ⊢ (long)
  have key := mul_le_mul_of_nonneg fee (if_pos lt ▸ h i).width (by positivity) (by positivity)
  --> key : 400 * max 0.1 (be k) * (327.68 * (toll i (lo i) * (hi i - lo i))) ≤ ↑f * ↑(s (rank i) / 2 ^ 31 % 1024)
  --> ⊢ (long)
  have ri := room (rank i + 1)
  --> ri : 0 ≤ 2 ^ 15 - ↑(fairWeight (rank i + 1) n s)  ⊢ (long)
  simp only [hρ, if_pos lt, hw i, Nat.add_lt_add_iff_right]
  by_cases c : rank i < rank k <;> simp only [c, if_true, if_false]
  --> c : rank i < rank k  ⊢ (long)
  · split_ifs; swap; /-> h✝ : ¬flatness (s (rank i)) ≤ flatness (s (rank k))  ⊢ 0 * min ((hi i - lo i) * (2 ^ 15 - ↑(fairWeight (rank i + 1) n s)) * ((hi k - lo k) * ↑(w k) / 2 ^ 15)) (… * ((hi i - lo i) * ↑(s (rank i) / 2 ^ 48) / 2 ^ 15)) ≤ (hi k - lo k) / 2 ^ 32 * (↑f * (↑(w k) * ↑(0 * (s (rank i) / 2 ^ 31 % 1024 * (2 ^ 15 - fairWeight (rank i + 1) n s))))) -/ simp
    --> h✝ : flatness (s (rank i)) ≤ flatness (s (rank k))
    --> ⊢ max 0.1 (be k) * toll i (lo i) * min ((hi i - lo i) * (2 ^ 15 - ↑(fairWeight (rank i + 1) n s)) * ((hi k - lo k) * ↑(w k) / 2 ^ 15)) (… * ((hi i - lo i) * ↑(s (rank i) / 2 ^ 48) / 2 ^ 15)) ≤ (hi k - lo k) / 2 ^ 32 * (↑f * (↑(w k) * ↑(1 * (s (rank i) / 2 ^ 31 % 1024 * (2 ^ 15 - fairWeight (rank i + 1) n s)))))
    simp only [hρ, if_pos c, if_pos ‹flatness _ ≤ _›] at c0
    --> c0 : 0 ≤ max 0.1 (be k) * toll i (lo i)
    grw [min_le_left, one_mul, Nat.cast_mul, Nat.cast_sub (most _), Nat.cast_pow, Nat.cast_ofNat]
    --> ⊢ max 0.1 (be k) * toll i (lo i) * … ≤ (hi k - lo k) / 2 ^ 32 * (↑f * (↑(w k) * (↑(s (rank i) / 2 ^ 31 % 1024) * (2 ^ 15 - ↑(fairWeight (rank i + 1) n s)))))
    linear_combination (2 ^ 15 - fairWeight (rank i + 1) n s) * (hi k - lo k) * w k * key / 2 ^ 32
  --> c : ¬rank i < rank k  ⊢ (long)
  · simp only [← Nat.not_lt, ite_not]
    obtain c' | c' := (not_lt.1 c).eq_or_lt
    --> c' : rank k = rank i  ⊢ (long)
    · simp [c']
    --> c' : rank k < rank i  ⊢ (long)
    rw [if_pos c', Nat.add_sub_cancel' c']
    split_ifs; swap; /-> h✝ : ¬flatness (s (rank i)) < flatness (s (rank k))  ⊢ 0 * min ((hi i - lo i) * (2 ^ 15 - ↑(fairWeight (rank i + 1) n s)) * ((hi k - lo k) * ↑(w k) / 2 ^ 15)) (… * ((hi i - lo i) * ↑(s (rank i) / 2 ^ 48) / 2 ^ 15)) ≤ (hi k - lo k) / 2 ^ 32 * (↑f * ((2 ^ 15 - ↑(fairWeight (rank k + 1) n s)) * ↑(0 * (s (rank i) / 2 ^ 31 % 1024 * (s (rank i) / 2 ^ 48))))) -/ simp
    --> h✝ : flatness (s (rank i)) < flatness (s (rank k))
    --> ⊢ max 0.1 (be k) * toll i (lo i) * min ((hi i - lo i) * (2 ^ 15 - ↑(fairWeight (rank i + 1) n s)) * ((hi k - lo k) * ↑(w k) / 2 ^ 15)) (… * ((hi i - lo i) * ↑(s (rank i) / 2 ^ 48) / 2 ^ 15)) ≤ (hi k - lo k) / 2 ^ 32 * (↑f * ((2 ^ 15 - ↑(fairWeight (rank k + 1) n s)) * ↑(1 * (s (rank i) / 2 ^ 31 % 1024 * (s (rank i) / 2 ^ 48)))))
    simp only [hρ, if_neg c, if_pos ‹flatness _ < _›] at c0
    --> c0 : 0 ≤ max 0.1 (be k) * toll i (lo i)
    grw [min_le_right, one_mul, Nat.cast_mul]
    --> ⊢ max 0.1 (be k) * toll i (lo i) * … ≤ (hi k - lo k) / 2 ^ 32 * (↑f * (… * (↑(s (rank i) / 2 ^ 31 % 1024) * ↑(s (rank i) / 2 ^ 48))))
    linear_combination (2 ^ 15 - fairWeight (rank k + 1) n s) * (hi k - lo k) * (s (rank i) / 2 ^ 48 : ℕ) * key / 2 ^ 32

/-- Arm `i` has the key `f (slot i)`, if `slot i < n`. -/
theorem walk_stencil {slot : Fin 10 → ℕ} (inj : Injective slot) (D : Drawn m s n f) (L : Lighter m S s g)
    (h : ∀ i, Cell i (if slot i < n then f (slot i) else 0) (lo i) (hi i) (x i)) :
    ∃ W : ℕ → ℕ, Stencil S (corner lo hi fun i => W (slot i)) x ∧ (∀ i, n ≤ i ∨ f i / 2 ^ 48 = 0 → W i = 0) ∧
      ∀ v p, walk m 0 S g v p = ∑ r ∈ range S, v (p + ∑ i ∈ range n, (if r < W i then 1 else 0) * (f i % 2 ^ 26)) := by
  choose σ lt e using D
  --> σ : Equiv.Perm ℕ;  lt : ∀ (i : ℕ), σ i < m → i < n;  e : ∀ (i : ℕ), σ i < m → s (σ i) = f i
  refine ⟨fun i => young m S g (σ i), L.stencil (e := fun i => if slot i < n then f (slot i) else 0) le_rfl (σ.injective.comp inj)
    fun i => by have := h i; grind, fun i z => ite_eq_right_iff.2 fun c => tilt_stop (L.stop _ (e i c ▸ z.resolve_left (lt i c).not_ge)), fun v p => ?_⟩
  --> v : ℕ → ℕ;  p : ℕ
  --> ⊢ walk m 0 S g v p = ∑ r ∈ range S, v (p + ∑ i ∈ range n, (if r < (fun i => young m S g (σ i)) i then 1 else 0) * (f i % 2 ^ 26))
  rw [walk_eq, tilt_zero, zero_add, ← range_eq_Ico]
  --> ⊢ ∑ r ∈ range S, v (p + ∑ i ∈ range m, (if r < tilt (i + 1) S 0 g then 1 else 0) * (g i % 2 ^ 26)) = …
  congr! 3 with r
  --> r : ℕ;  a✝ : r ∈ range S
  --> ⊢ ∑ i ∈ range m, (if r < tilt (i + 1) S 0 g then 1 else 0) * (g i % 2 ^ 26) = ∑ i ∈ range n, (if r < (fun i => young m S g (σ i)) i then 1 else 0) * (f i % 2 ^ 26)
  refine sum_of_injOn σ.symm σ.symm.injective.injOn (fun k hk => by simpa using lt _ (by simpa using hk))
    (fun i _ hi => by simp at hi; simp [young, hi.not_gt]) fun k hk => ?_
  --> k : ℕ;  hk : k ∈ range m
  --> ⊢ (if r < tilt (k + 1) S 0 g then 1 else 0) * (g k % 2 ^ 26) = (if r < (fun i => young m S g (σ i)) ((Equiv.symm σ) k) then 1 else 0) * (f ((Equiv.symm σ) k) % 2 ^ 26)
  rw [L.low, ← e _ (by simpa using hk), σ.apply_symm_apply]
  --> ⊢ … * (s k % 2 ^ 26) = … * (s k % 2 ^ 26)
  simp only [σ.apply_symm_apply, young, mem_range.1 hk, if_true]

/-- `p` points to an axis of arm `i` with `n` points. -/
def Axis (i p n : ℕ) : Prop := ∃ a, p = SPAN * a ∧ a < AXES ∧ axisArm a = i ∧ n = axisLen a

/-- The word `e` splits age `y` on the axis at `p`. -/
structure Entry (i : Fin 10) (p n e y : ℕ) : Prop where
  low : e % 2 ^ 26 = 0
  lt : e / 2 ^ 26 % 32 + min 1 (e / 2 ^ 48) < n
  cell : Cell i e (xv i (grid (p + e / 2 ^ 26 % 32))) (xv i (grid (p + (e / 2 ^ 26 % 32 + min 1 (e / 2 ^ 48))))) (xv i y)

variable {i : Fin 10} {p t y : ℕ}

theorem Axis.points {i : ℕ} (h : Axis i p n) (F : Facts0) : 0 < n ∧ grid p = 63 ∧ ∀ c < n, 3 ≤ grid (p + c) ∧ grid (p + c) < 64 := by
  obtain ⟨a, rfl, h, -, rfl⟩ := h
  --> a : ℕ;  h : a < AXES
  --> ⊢ 0 < axisLen a ∧ grid (SPAN * a) = 63 ∧ ∀ c < axisLen a, 3 ≤ grid (SPAN * a + c) ∧ grid (SPAN * a + c) < 64
  have H := (by fact F : ∀ a < AXES, _ ∧ _)
  --> H : ∀ a < AXES, 0 < axisLen a ∧ grid (SPAN * a) = 63 ∧ ∀ c < axisLen a, 3 ≤ grid (SPAN * a + c) ∧ grid (SPAN * a + c) < 64
  exact H a h

theorem Axis.entry (h : Axis i p n) (F : Facts0) (hy : min y 63 ≤ t) (ht : t < SPAN) : Entry i p n (split (p + t)) y := by
  obtain ⟨a, rfl, h, hi, rfl⟩ := h
  --> a : ℕ;  h : a < AXES;  hi : axisArm a = ↑i  ⊢ Entry i (SPAN * a) (axisLen a) (split (SPAN * a + t)) y
  have H := (by fact F : ∀ e < SPAN * AXES, _ ∧ _)
  specialize H (SPAN * a + t) (by nlinarith)
  simp only [rise, neighbour, Nat.mul_add_div ht.pos, Nat.div_eq_of_lt ht, Nat.mul_add_mod, Nat.mod_eq_of_lt ht, Nat.add_sub_cancel,
    hi, Nat.zero_min, add_zero] at H
  generalize split _ = e at H ⊢
  --> e : ℕ  ⊢ Entry i (SPAN * a) (axisLen a) e y
  obtain ⟨h0, h1, h2, h3⟩ := H
  --> h0 : e % 2 ^ 26 = 0;  h1 : e / 2 ^ 26 % 32 + min 1 (e / 2 ^ 48) < axisLen a
  --> h2 : min t 63 ≤ grid (SPAN * a + e / 2 ^ 26 % 32)
  have := (xv_anti i h2).trans (xv_anti i hy)
  --> this : xv (↑i) (grid (SPAN * a + e / 2 ^ 26 % 32)) ≤ xv (↑i) y
  refine ⟨h0, h1, ?_⟩
  --> ⊢ Cell i e (xv (↑i) (grid (SPAN * a + e / 2 ^ 26 % 32))) (xv (↑i) (grid (SPAN * a + (e / 2 ^ 26 % 32 + min 1 (e / 2 ^ 48))))) (xv (↑i) y)
  generalize e / 2 ^ 26 % 32 = c at *
  --> c : ℕ;  h1 : c + min 1 (e / 2 ^ 48) < axisLen a;  h2 : min t 63 ≤ grid (SPAN * a + c)
  --> this : xv (↑i) (grid (SPAN * a + c)) ≤ xv (↑i) y
  --> ⊢ Cell i e (xv (↑i) (grid (SPAN * a + c))) (xv (↑i) (grid (SPAN * a + (c + min 1 (e / 2 ^ 48))))) (xv (↑i) y)
  rcases h3 with z | ⟨h3, h4, h5, h6⟩
  --> z : e / 2 ^ 48 = 0
  · constructor <;> simp only [z] <;> simp [xv_mem, this]
  --> h3 : grid (SPAN * a + (c + min 1 (e / 2 ^ 48))) ≤ grid (SPAN * a + c)
  --> h4 : ↑(e / 2 ^ 48) * (xv (↑i) (grid (SPAN * a + (c + min 1 (e / 2 ^ 48)))) - xv (↑i) (grid (SPAN * a + c))) ≤ ↑(2 ^ 15) * (xv (↑i) t - xv (↑i) (grid (SPAN * a + c)))
  --> h5 : tollAt (↑i) (grid (SPAN * a + c)) * (xv (↑i) (grid (SPAN * a + (c + min 1 (e / 2 ^ 48)))) - xv (↑i) (grid (SPAN * a + c))) ≤ ↑(e / 2 ^ 31 % 1024)
  --> h6 : 4 * max 10 (↑i + 7) ≤ e / 2 ^ 41 % 128
  · have le := xv_anti i (min_le_of_left_le h3)
    --> le : xv (↑i) (grid (SPAN * a + c)) ≤ xv (↑i) (grid (SPAN * a + (c + min 1 (e / 2 ^ 48))))
    refine ⟨⟨(xv_mem _ _).1, le, this⟩, ?_, ?_, fun _ => h6⟩
    --> ⊢ ↑(e / 2 ^ 48) * (xv (↑i) … - xv (↑i) (grid (SPAN * a + c))) ≤ 2 ^ 15 * (xv (↑i) y - xv (↑i) (grid (SPAN * a + c)))
    · grw [← xv_anti i hy]; /-> ⊢ … ≤ 2 ^ 15 * (xv (↑i) t - xv (↑i) (grid (SPAN * a + c))) -/ exact mod_cast h4
    --> ⊢ 327.68 * (toll i (xv (↑i) (grid (SPAN * a + c))) * (xv (↑i) … - xv (↑i) (grid (SPAN * a + c)))) ≤ ↑(e / 2 ^ 31 % 1024)
    · rw [← mul_assoc]; /-> ⊢ 327.68 * … * … ≤ ↑(e / 2 ^ 31 % 1024) -/ exact (mul_le_mul_of_nonneg_right (toll_le _ _) (sub_nonneg.2 le)).trans h5

theorem Cell.add {e d : ℕ} {lo hi x : ℝ} (h : Cell i e lo hi x) (he : e % 2 ^ 26 = 0) : Cell i (e + d % 2 ^ 26) lo hi x := by
  have : (e + d % 2 ^ 26) / 2 ^ 48 = e / 2 ^ 48 ∧ (e + d % 2 ^ 26) / 2 ^ 41 = e / 2 ^ 41 ∧ (e + d % 2 ^ 26) / 2 ^ 31 = e / 2 ^ 31 := by
    omega
  refine ⟨h.1, ?_, ?_, ?_⟩ <;> simp only [this]
  --> ⊢ ↑(e / 2 ^ 48) * (hi - lo) ≤ 2 ^ 15 * (x - lo)
  exacts [h.2, h.3, h.4]

/-- A lookup is an average over points `c r` of the grid. Slot `k < n` holds `arm k`, and the other arms go to point 0. -/
theorem stencil_spec (F : Facts0) {arm t D len y : ℕ → ℕ} (hD : ∀ i < 10, Axis i (D i / 2 ^ 32) (len i))
    (inj : Set.InjOn arm (range n)) (h : ∀ k < n, arm k < 10 ∧ min (y (arm k)) 63 ≤ t k ∧ t k < SPAN)
    (keys : Drawn m s n fun k => split (D (arm k) / 2 ^ 32 + t k) + D (arm k) % 2 ^ 26) (L : Lighter m S s g) :
    ∃ c : ℕ → ℕ → ℕ, (∀ r, ∀ i < 10, c r i < len i) ∧ Stencil S (fun r => ofAges fun i => grid (D i / 2 ^ 32 + c r i)) (ofAges y) ∧
      ∀ v p, walk m 0 S g v (p + origin n (fun k => D (arm k)) t) = ∑ r ∈ range S, v (p + ∑ i ∈ range 10, c r i * (D i % 2 ^ 26)) := by
  have (i : ℕ) : ∃ k, k < n ∧ arm k = i ∨ k = n + i ∧ ∀ k < n, arm k ≠ i := by
    by_cases! c : ∃ k < n, arm k = i
    --> c : ∃ k < n, arm k = i
    exacts [c.imp fun _ => .inl, ⟨_, .inr ⟨rfl, c⟩⟩]
  choose slot hs using this
  --> slot : ℕ → ℕ;  hs : ∀ (i : ℕ), slot i < n ∧ arm (slot i) = i ∨ slot i = n + i ∧ ∀ k < n, arm k ≠ i
  have back k (hk : k < n) : slot (arm k) = k :=
    let c := (hs (arm k)).resolve_right (·.2 k hk rfl); inj (by simp [c.1]) (by simpa) c.2
  obtain ⟨E, hE⟩ : ∃ E : ℕ → ℕ, ∀ i, E i = if slot i < n then split (D i / 2 ^ 32 + t (slot i)) else 0 := ⟨_, fun _ => rfl⟩
  have ent (i : Fin 10) : Entry i (D i / 2 ^ 32) (len i) (E i) (y i) := by
    rw [hE]; split_ifs with c
    --> c : slot ↑i < n  ⊢ Entry i (D ↑i / 2 ^ 32) (len ↑i) (split (D ↑i / 2 ^ 32 + t (slot ↑i))) (y ↑i)
    · have := (h _ c).2
      --> this : min (y (arm (slot ↑i))) 63 ≤ t (slot ↑i) ∧ t (slot ↑i) < SPAN
      rw [show arm (slot i) = i by have := hs i; omega] at this
      --> this : min (y ↑i) 63 ≤ t (slot ↑i) ∧ t (slot ↑i) < SPAN
      exact (hD i i.2).entry F this.1 this.2
    --> c : ¬slot ↑i < n  ⊢ Entry i (D ↑i / 2 ^ 32) (len ↑i) 0 (y ↑i)
    · obtain ⟨h1, h2, -⟩ := (hD i i.2).points F
      --> h1 : 0 < len ↑i;  h2 : grid (D ↑i / 2 ^ 32) = 63
      generalize D i / 2 ^ 32 = p at h2
      --> p : ℕ;  h2 : grid p = 63  ⊢ Entry i p (len ↑i) 0 (y ↑i)
      refine ⟨rfl, h1, ?_, ?_, ?_, ?_⟩ <;> simp [h2, xv_mem, xv_anti]
  obtain ⟨W, h1, h2, h3⟩ := walk_stencil (slot := (slot ·)) (n := n) (fun i k e => by have := hs i; have := hs k; /-> i k : Fin 10;  e : (fun x => slot ↑x) i = (fun x => slot ↑x) k;  this✝ : slot ↑i < n ∧ arm (slot ↑i) = ↑i ∨ slot ↑i = n + ↑i ∧ ∀ k < n, arm k ≠ ↑i;  this : slot ↑k < n ∧ arm (slot ↑k) = ↑k ∨ slot ↑k = n + ↑k ∧ ∀ k_1 < n, arm k_1 ≠ ↑k  ⊢ i = k -/ grind)
    keys L fun i =>
      iteInduction (motive := (Cell i · _ _ _)) (fun c => Eq.subst (motive := (Cell i · _ _ _))
        (by rw [hE, if_pos c, show arm (slot i) = i by have := hs i; omega]) ((ent i).cell.add (d := D i) (ent i).low))
        fun c => Eq.subst (motive := (Cell i · _ _ _)) ((hE i).trans (if_neg c)) (ent i).cell
  --> W : ℕ → ℕ
  --> h1 : Stencil S (Base.corner (fun i => xv (↑i) (grid (D ↑i / 2 ^ 32 + E ↑i / 2 ^ 26 % 32))) (fun i => xv (↑i) (grid (D ↑i / 2 ^ 32 + (E ↑i / 2 ^ 26 % 32 + min 1 (E ↑i / 2 ^ 48))))) fun i => W (slot ↑i)) fun i => xv (↑i) (y ↑i)
  --> h2 : ∀ (i : ℕ), n ≤ i ∨ (split (D (arm i) / 2 ^ 32 + t i) + D (arm i) % 2 ^ 26) / 2 ^ 48 = 0 → W i = 0
  --> h3 : ∀ (v : ℕ → ℕ) (p : ℕ), walk m 0 S g v p = ∑ r ∈ range S, v (p + ∑ i ∈ range n, (if r < W i then 1 else 0) * ((split (D (arm i) / 2 ^ 32 + t i) + D (arm i) % 2 ^ 26) % 2 ^ 26))
  have up {r i} (hi : i < 10) (c : r < W (slot i)) : slot i < n ∧ min 1 (E i / 2 ^ 48) = 1 := by
    have h2 := h2 (slot i)
    --> h2 : n ≤ slot i ∨ (split (D (arm (slot i)) / 2 ^ 32 + t (slot i)) + D (arm (slot i)) % 2 ^ 26) / 2 ^ 48 = 0 → W (slot i) = 0
    have c : slot i < n := by omega
    have : E i % 2 ^ 26 = 0 := (ent ⟨i, hi⟩).low
    rw [show arm (slot i) = i by have := hs i; omega, ← (hE i).trans (if_pos c)] at h2
    --> h2 : n ≤ slot i ∨ (E i + D i % 2 ^ 26) / 2 ^ 48 = 0 → W (slot i) = 0
    omega
  refine ⟨fun r i => E i / 2 ^ 26 % 32 + if r < W (slot i) then 1 else 0,
    fun r i hi => (ent ⟨i, hi⟩).lt.trans_le' (by dsimp only; split_ifs with c; exacts [by rw [(up hi c).2], by omega]), ?_, fun v p => ?_⟩
  --> ⊢ Stencil S (fun r => ofAges fun i => grid (D i / 2 ^ 32 + (fun r i => E i / 2 ^ 26 % 32 + if r < W (slot i) then 1 else 0) r i)) (ofAges y)
  · refine Eq.subst (motive := (Stencil S · _)) ?_ h1
    --> ⊢ (Base.corner (fun i => xv (↑i) (grid (D ↑i / 2 ^ 32 + E ↑i / 2 ^ 26 % 32))) (fun i => xv (↑i) (grid (D ↑i / 2 ^ 32 + (E ↑i / 2 ^ 26 % 32 + min 1 (E ↑i / 2 ^ 48))))) fun i => W (slot ↑i)) = fun r => …
    ext r i; simp only [Base.corner, ofAges]; split_ifs with c
    --> r : ℕ;  i : Fin 10;  c : r < W (slot ↑i)
    --> ⊢ … = xv (↑i) (grid (D ↑i / 2 ^ 32 + (E ↑i / 2 ^ 26 % 32 + 1)))
    exacts [by rw [(up i.2 c).2], rfl]
  --> v : ℕ → ℕ;  p : ℕ
  --> ⊢ … = ∑ r ∈ range S, v (p + ∑ i ∈ range 10, (fun r i => E i / 2 ^ 26 % 32 + if r < W (slot i) then 1 else 0) r i * (D i % 2 ^ 26))
  refine (h3 v _).trans (sum_congr rfl fun r _ => ?_)
  --> r : ℕ;  x✝ : r ∈ range S
  --> ⊢ v (p + origin n (fun k => D (arm k)) t + ∑ i ∈ range n, (if r < W i then 1 else 0) * ((split (D (arm i) / 2 ^ 32 + t i) + D (arm i) % 2 ^ 26) % 2 ^ 26)) = …
  rw [← sum_subset (s₁ := (range n).image arm) (s₂ := range 10) (by grind) fun i hi c => ?_, sum_image inj, origin, add_assoc,
    ← sum_add_distrib]
  --> ⊢ v (p + ∑ x ∈ range n, (split (D (arm x) / 2 ^ 32 + t x) / 2 ^ 26 % 32 * (D (arm x) % 2 ^ 26) + (if r < W x then 1 else 0) * ((split (D (arm x) / 2 ^ 32 + t x) + D (arm x) % 2 ^ 26) % 2 ^ 26))) = v (p + ∑ x ∈ range n, … r (arm x) * (D (arm x) % 2 ^ 26))
  · congr! 3 with k hk
    --> k : ℕ;  hk : k ∈ range n
    --> ⊢ split (D (arm k) / 2 ^ 32 + t k) / 2 ^ 26 % 32 * (D (arm k) % 2 ^ 26) + (if r < W k then 1 else 0) * ((split (D (arm k) / 2 ^ 32 + t k) + D (arm k) % 2 ^ 26) % 2 ^ 26) = … r (arm k) * (D (arm k) % 2 ^ 26)
    have hk := mem_range.1 hk
    --> hk : k < n
    have : E (arm k) % 2 ^ 26 = 0 := (ent ⟨_, (h k hk).1⟩).low
    simp only [hE, back k hk, if_pos hk] at this ⊢
    --> this : split (D (arm k) / 2 ^ 32 + t k) % 2 ^ 26 = 0
    --> ⊢ … = (split (D (arm k) / 2 ^ 32 + t k) / 2 ^ 26 % 32 + if r < W k then 1 else 0) * (D (arm k) % 2 ^ 26)
    rw [add_mul, ← Nat.mod_add_mod, this, zero_add, Nat.mod_mod]
  --> i : ℕ;  hi : i ∈ range 10;  c : i ∉ image arm (range n)
  --> ⊢ (fun r i => E i / 2 ^ 26 % 32 + if r < W (slot i) then 1 else 0) r i * (D i % 2 ^ 26) = 0
  · have c : ¬slot i < n := fun z => c (mem_image.2 ⟨_, mem_range.2 z, by have := hs i; /-> z : slot i < n;  this : slot i < n ∧ arm (slot i) = i ∨ slot i = n + i ∧ ∀ k < n, arm k ≠ i  ⊢ arm (slot i) = i -/ omega⟩)
    simp only [hE, if_neg c, if_neg fun z => c (up (r := r) (mem_range.1 hi) z).1]; /-> ⊢ (0 / 2 ^ 26 % 32 + 0) * (D i % 2 ^ 26) = 0 -/ simp

end
end Sweep

end

section -- J2.Sweep.Digits


/-! Reading and changing the digits of a word. -/
namespace Fast
open Finset

variable {b n i x y : ℕ} {f : ℕ → ℕ}

theorem pack_lt (h : ∀ k < n, f k < b) : pack b n f < b ^ n := by
  induction n with
  --> h : ∀ k < 0, f k < b  ⊢ pack b 0 f < b ^ 0
  | zero => simp [pack]
  | succ n ih =>
    --> ih : (∀ k < n, f k < b) → pack b n f < b ^ n;  h : ∀ k < n + 1, f k < b
    --> ⊢ pack b (n + 1) f < b ^ (n + 1)
    rw [pack, sum_range_succ, ← pack, pow_succ]
    --> ⊢ pack b n f + b ^ n * f n < b ^ n * b
    linarith [ih fun k hk => h k (by omega), Nat.mul_le_mul_left (b ^ n) (Nat.add_one_le_of_lt (h n n.lt_succ_self))]

theorem lane_div (b x n i : ℕ) : lane b (x / b ^ n) i = lane b x (n + i) := by rw [lane, lane, Nat.div_div_eq_div_mul, pow_add]

theorem lane_mod (h : i < n) : lane b (x % b ^ n) i = lane b x i := by
  simp only [lane, ← Nat.mod_mul_right_div_self, ← pow_succ, Nat.mod_mod_of_dvd _ (pow_dvd_pow b h)]

theorem unpack (e : x = pack b n f + b ^ n * y) (h : ∀ k < n, f k < b) : x / b ^ n = y ∧ ∀ k < n, lane b x k = f k := by
  have lt := pack_lt h
  --> lt : pack b n f < b ^ n
  refine ⟨by rw [e, Nat.add_mul_div_left _ _ lt.pos, Nat.div_eq_of_lt lt, zero_add], fun k hk => ?_⟩
  --> k : ℕ;  hk : k < n
  rw [← lane_mod hk, e, Nat.add_mul_mod_self_left, lane_mod hk, lane_pack h hk]

theorem lane_add (hi : i < n) (h : lane b x i + y < b) :
    (x + y * b ^ i) / b ^ n = x / b ^ n ∧ ∀ k < n, lane b (x + y * b ^ i) k = lane b x k + if k = i then y else 0 := by
  refine unpack ?_ fun k _ => by split_ifs with c; /-> k : ℕ;  x✝ : k < n;  c : k = i  ⊢ lane b x k + y < b -/ exacts [c ▸ h, Nat.mod_lt _ h.pos]
  --> ⊢ x + y * b ^ i = (pack b n fun k => lane b x k + if k = i then y else 0) + b ^ n * (x / b ^ n)
  have : pack b n (lane b x) = x % b ^ n := by
    rw [← pack_lane (Nat.mod_lt x (pow_pos h.pos n))]
    --> ⊢ pack b n (lane b x) = pack b n (lane b (x % b ^ n))
    exact sum_congr rfl fun k hk => by rw [lane_mod (mem_range.1 hk)]
  simp only [pack, mul_add, sum_add_distrib, mul_ite, mul_zero, sum_ite_eq', mem_range, if_pos hi] at this ⊢
  --> this : ∑ k ∈ range n, b ^ k * lane b x k = x % b ^ n
  --> ⊢ x + y * b ^ i = ∑ x_1 ∈ range n, b ^ x_1 * lane b x x_1 + b ^ i * y + b ^ n * (x / b ^ n)
  linarith [x.mod_add_div (b ^ n)]

end Fast

end

section -- J2.Sweep.Blocks



/-! What the points of a block are, and what a lookup in it bounds (blocks.num). -/
namespace Sweep
open Base Numerics Finset
noncomputable section

variable {h p b s n k tests room : ℕ} {j a : Fin 10} {t u c arm τ v keys used : ℕ → ℕ} {L : (ℕ → ℕ) → ℕ}

theorem ageAt_eq : ageAt = ageOf := rfl
theorem armAt_eq : armAt = armOf := rfl
theorem ageOf_le (s i : ℕ) : ageOf s i ≤ 63 := Nat.le_of_lt_succ (Nat.mod_lt _ (by simp))
theorem ofAges_congr (h : ∀ i < 10, t i = u i) : ofAges t = ofAges u := funext fun i => congrArg _ (h i i.2)
theorem ite_one {P : Prop} [Decidable P] : (if P then 1 else 0) = 1 ↔ P := by simp
theorem ite_zero {P : Prop} [Decidable P] : (if P then 0 else 1) = 0 ↔ P := by simp

def place (h : ℕ) (c : ℕ → ℕ) : ℕ := h % 2 ^ 32 + ∑ i ∈ range 10, c i * stride h i
def agesAt (b : ℕ) (c : ℕ → ℕ) (i : ℕ) : ℕ := if ageOf (cap b) i < 63 then ageOf (cap b) i else knot (home b) i (c i)
def nextAges (t : ℕ → ℕ) (a i : ℕ) : ℕ := if i = a then 1 else min (t i + 1) 63

structure Inside (b : ℕ) (j : Fin 10) (c : ℕ → ℕ) : Prop where
  lt : b < BLOCKS
  last : cap b / 2 ^ 60 = j
  fits : ∀ i < 10, c i < length (home b) i

/-- Address `p` of the block at `h` is for the ages `t`, with `j` seen yesterday. -/
inductive Point (j : Fin 10) : (h : ℕ) → (t : ℕ → ℕ) → (p : ℕ) → Prop
  | mk {b : ℕ} {c : ℕ → ℕ} : Inside b j c → Point j (home b) (agesAt b c) (place (home b) c)

def Covers (j : Fin 10) (h : ℕ) (t : ℕ → ℕ) : Prop :=
  ∃ b < BLOCKS, h = home b ∧ cap b / 2 ^ 60 = j ∧ ∀ i < 10, t i ≤ ageOf (cap b) i

theorem block_axis (F : Facts0) (hb : b < BLOCKS) (i : ℕ) (hi : i < 10) : Axis i (desc (home b) i / 2 ^ 32) (length (home b) i) := by
  have h1 := (by fact F : ∀ b < BLOCKS, _ ∧ _)
  --> h1 : ∀ b < BLOCKS, home b / 2 ^ 36 < SHAPES ∧ cap b / 2 ^ 60 < 10 ∧ (b < GUESSED ∨ tableOf (home b) < 10) ∧ capOk (cap b) = 1
  have h2 := (by fact F : ∀ s < SHAPES, ∀ i < 10, _ = 1)
  --> h2 : ∀ s < SHAPES, ∀ i < 10, descOk i (shape (16 * s + i)) = 1
  exact ⟨_, ite_one.1 (h2 _ (h1 b hb).1 i hi)⟩

theorem Inside.ages (I : Inside b j c) (F : Facts0) {i : ℕ} (hi : i < 10) :
    agesAt b c i ≤ ageOf (cap b) i ∧ (i = j → agesAt b c i = 1) ∧ (i ≠ j → 2 ≤ agesAt b c i) := by
  have h1 := (by fact F : ∀ b < BLOCKS, _ ∧ _)
  --> h1 : ∀ b < BLOCKS, home b / 2 ^ 36 < SHAPES ∧ cap b / 2 ^ 60 < 10 ∧ (b < GUESSED ∨ tableOf (home b) < 10) ∧ capOk (cap b) = 1
  have h1 := ite_one.1 (h1 b I.lt).2.2.2 i hi
  --> h1 : min (ageOf (cap b) i) 2 = if i = cap b / 2 ^ 60 then 1 else 2
  have := ((block_axis F I.lt i hi).points F).2.2 _ (I.fits i hi)
  --> this : 3 ≤ grid (desc (home b) i / 2 ^ 32 + c i) ∧ grid (desc (home b) i / 2 ^ 32 + c i) < 64
  rw [I.last] at h1
  --> h1 : min (ageOf (cap b) i) 2 = if i = ↑j then 1 else 2
  unfold agesAt knot; /-> ⊢ (if ageOf (cap b) i < 63 then ageOf (cap b) i else grid (desc (home b) i / 2 ^ 32 + c i)) ≤ ageOf (cap b) i ∧ (i = ↑j → (if ageOf (cap b) i < 63 then ageOf (cap b) i else grid (desc (home b) i / 2 ^ 32 + c i)) = 1) ∧ (i ≠ ↑j → 2 ≤ if ageOf (cap b) i < 63 then ageOf (cap b) i else grid (desc (home b) i / 2 ^ 32 + c i)) -/ split_ifs at h1 ⊢ <;> omega

theorem twos (F : Facts0) (hb : b < BLOCKS) : #{i ∈ range 10 | ageOf (cap b) i = 2} ≤ if b < JOBS then 0 else 1 := by
  have H := (by fact F : ∀ b < BLOCKS, _ ≤ if b < JOBS then 0 else 1)
  --> H : ∀ b < BLOCKS, twoDays (cap b) ≤ if b < JOBS then 0 else 1
  exact (card_filter _ _).trans_le (H b hb)

theorem old_of_cap (F : Facts0) (hb : b < BLOCKS) (hj : cap b / 2 ^ 60 = j) (h : ∀ i < 10, i ≠ j.1 → min 3 (ageOf (cap b) i) ≤ t i) : Old j (ofAges t) := by
  have h1 := (by fact F : ∀ b < BLOCKS, _ ∧ _)

  --> h1 : ∀ b < BLOCKS, home b / 2 ^ 36 < SHAPES ∧ cap b / 2 ^ 60 < 10 ∧ (b < GUESSED ∨ tableOf (home b) < 10) ∧ capOk (cap b) = 1
  replace h1 (i : Fin 10) := ite_one.1 (h1 b hb).2.2.2 i i.2
  --> h1 : ∀ (i : Fin 10), min (ageOf (cap b) ↑i) 2 = if ↑i = cap b / 2 ^ 60 then 1 else 2
  have h2 := card_le_one.1 ((twos F hb).trans (by split <;> simp))
  --> h2 : ∀ a ∈ {i ∈ range 10 | ageOf (cap b) i = 2}, ∀ b_1 ∈ {i ∈ range 10 | ageOf (cap b) i = 2}, a = b_1
  simp only [mem_filter, mem_range] at h2
  --> h2 : ∀ (a : ℕ), a < 10 ∧ ageOf (cap b) a = 2 → ∀ (b_1 : ℕ), b_1 < 10 ∧ ageOf (cap b) b_1 = 2 → a = b_1
  rw [hj] at h1
  --> h1 : ∀ (i : Fin 10), min (ageOf (cap b) ↑i) 2 = if ↑i = ↑j then 1 else 2
  generalize ageOf (cap b) = u at *
  --> u : ℕ → ℕ;  h : ∀ i < 10, i ≠ ↑j → min 3 (u i) ≤ t i
  --> h1 : ∀ (i : Fin 10), min (u ↑i) 2 = if ↑i = ↑j then 1 else 2
  --> h2 : ∀ (a : ℕ), a < 10 ∧ u a = 2 → ∀ (b : ℕ), b < 10 ∧ u b = 2 → a = b
  refine ⟨cube_ofAges _, fun i => min 3 (u i) - 1, fun i => ⟨((cube_ofAges t).later j 0 i).1, ?_⟩, fun i k => ?_⟩ <;> have hi := h1 i
  --> i : Fin 10;  hi : min (u ↑i) 2 = if ↑i = ↑j then 1 else 2
  --> ⊢ later j 0 (ofAges t) i ≤ lam i ^ ((fun i => min 3 (u ↑i) - 1) i + 1)
  · rw [later, age_zero, Function.update_apply]; split_ifs with c
    --> c : i = j  ⊢ lam j ≤ lam i ^ ((fun i => min 3 (u ↑i) - 1) i + 1)
    · subst c; /-> hj : cap b / 2 ^ 60 = ↑i;  h : ∀ i_1 < 10, i_1 ≠ ↑i → min 3 (u i_1) ≤ t i_1;  h1 : ∀ (i_1 : Fin 10), min (u ↑i_1) 2 = if ↑i_1 = ↑i then 1 else 2;  hi : min (u ↑i) 2 = if ↑i = ↑i then 1 else 2  ⊢ lam i ≤ lam i ^ ((fun i => min 3 (u ↑i) - 1) i + 1) -/ simp [show u i = 1 by rw [if_pos rfl] at hi; /-> hi : min (u ↑i) 2 = 1 -/ omega]
    --> c : ¬i = j  ⊢ ofAges t i ≤ lam i ^ ((fun i => min 3 (u ↑i) - 1) i + 1)
    · exact (xv_anti i (by have := h i i.2; dsimp only; split_ifs at hi <;> omega)).trans_eq (if_pos (by dsimp only; /-> ⊢ min 3 (u ↑i) - 1 + 1 < 63 -/ omega))
  --> i k : Fin 10;  hi : min (u ↑i) 2 = if ↑i = ↑j then 1 else 2
  --> ⊢ (fun i => min 3 (u ↑i) - 1) i = (fun i => min 3 (u ↑i) - 1) k → (fun i => min 3 (u ↑i) - 1) i < 2 → i = k
  · have hk := h1 k; have := (h2 i · k); dsimp only; /-> hk : min (u ↑k) 2 = if ↑k = ↑j then 1 else 2;  this : ↑i < 10 ∧ u ↑i = 2 → ↑k < 10 ∧ u ↑k = 2 → ↑i = ↑k  ⊢ min 3 (u ↑i) - 1 = min 3 (u ↑k) - 1 → min 3 (u ↑i) - 1 < 2 → i = k -/ split_ifs at hi hk <;> omega

theorem Inside.three (I : Inside b j c) (F : Facts0) (i : ℕ) (hi : i < 10) : min 3 (ageOf (cap b) i) ≤ agesAt b c i :=
  iteInduction (fun _ => min_le_right _ _) fun _ => min_le_of_left_le (((block_axis F I.lt i hi).points F).2.2 _ (I.fits i hi)).1

theorem Point.old (P : Point j h t p) (F : Facts0) : Old j (ofAges t) := let ⟨I⟩ := P; old_of_cap F I.lt I.last fun i hi _ => I.three F i hi

theorem Inside.start (I : Inside b j c) (F : Facts0) (job : b < JOBS) {i : ℕ} (hi : i < 10) (ne : i ≠ j) : 3 ≤ agesAt b c i := by
  have := filter_eq_empty_iff.1 (card_eq_zero.1 (Nat.le_zero.1 ((twos F I.lt).trans_eq (if_pos job)))) (mem_range.2 hi)
  --> this : ¬ageOf (cap b) i = 2
  have := I.three F i hi; have := I.ages F hi; /-> this✝ : min 3 (ageOf (cap b) i) ≤ agesAt b c i;  this : agesAt b c i ≤ ageOf (cap b) i ∧ (i = ↑j → agesAt b c i = 1) ∧ (i ≠ ↑j → 2 ≤ agesAt b c i) -/ omega

theorem Point.one (P : Point j h t p) (F : Facts0) : t j = 1 := let ⟨I⟩ := P; (I.ages F j.2).2.1 rfl

theorem later_ofAges (h : t j = 1) : later j 0 (ofAges t) = ofAges t := by simp [later, ofAges, h, xv_eq]

theorem covers_locate {kind : ℕ} (h : locate kind s ≠ 0) (hj : s / 2 ^ 60 = j) (ht : ∀ i < 10, t i ≤ ageOf s i) :
    Covers j (locate kind s) t := by
  obtain ⟨c, -⟩ := ite_ne_right_iff.1 h
  --> c : find kind s < BLOCKS ∧ cap (find kind s) / 2 ^ 60 = s / 2 ^ 60 ∧ ∑ i ∈ range 10, (ageOf s i - ageOf (cap (find kind s)) i) = 0
  exact ⟨_, c.1, if_pos c, c.2.1.trans hj, fun i hi => (ht i hi).trans (Nat.le_of_sub_eq_zero (sum_eq_zero_iff.1 c.2.2 i (by simpa)))⟩

theorem after_spec (s : ℕ) (a : Fin 10) : after s a / 2 ^ 60 = a ∧ ∀ i < 10, ageOf (after s a) i = nextAges (ageOf s) a i :=
  Fast.unpack (b := 64) rfl (by grind [nextAges])

theorem covers_after {kind : ℕ} (h : locate kind (after s a) ≠ 0) (ht : ∀ i < 10, t i ≤ ageOf s i) : Covers a (locate kind (after s a)) (nextAges t a) :=
  covers_locate h (after_spec s a).1 fun i hi => by rw [(after_spec s a).2 i hi]; /-> ⊢ nextAges t (↑a) i ≤ nextAges (ageOf s) (↑a) i -/ grind [nextAges]

/-- `L v` adds up `v` over a stencil for `t` in the block at `h`. -/
def Reads (j : Fin 10) (h : ℕ) (t : ℕ → ℕ) (L : (ℕ → ℕ) → ℕ) : Prop :=
  ∀ ⦃f⦄ ⦃v : ℕ → ℕ⦄, Mixable j f → (∀ u p, Point j h u p → f (ofAges u) ≤ v p) → 2 ^ 15 * f (ofAges t) ≤ L v

/-- Slot `k < n` holds `arm k`, with an age `τ k` that is safe for `t`. -/
def Seats (n : ℕ) (arm τ t : ℕ → ℕ) : Prop := Set.InjOn arm (range n) ∧ ∀ k < n, arm k < 10 ∧ min (t (arm k)) 63 ≤ τ k ∧ τ k < 88

/-- Like `Covers`, for a lookup at `u`, which may give any ages to the exact arms. -/
def CoversAt (j : Fin 10) (h : ℕ) (t u : ℕ → ℕ) : Prop :=
  ∃ b < BLOCKS, h = home b ∧ cap b / 2 ^ 60 = j ∧ ∀ i < 10, t i ≤ ageOf (cap b) i ∧ (¬ageOf (cap b) i < 63 → t i ≤ u i)

theorem CoversAt.walk {m : ℕ} (le : m ≤ k) (H : CoversAt j h t u) (F : Facts0) (S : Seats n arm τ u) (D : Drawn k keys n fun i => split (desc h (arm i) / 2 ^ 32 + τ i) + desc h (arm i) % 2 ^ 26)
    (L : Lighter k (2 ^ 15) keys used) : Reads j h t fun v => walk m 0 (2 ^ 15) used v (h % 2 ^ 32 + origin n (fun i => desc h (arm i)) τ) := by
  obtain ⟨b, hb, rfl, hj, ht⟩ := H
  --> b : ℕ;  hb : b < BLOCKS
  --> D : Drawn k keys n fun i => split (desc (home b) (arm i) / 2 ^ 32 + τ i) + desc (home b) (arm i) % 2 ^ 26
  --> hj : cap b / 2 ^ 60 = ↑j;  ht : ∀ i < 10, t i ≤ ageOf (cap b) i ∧ (¬ageOf (cap b) i < 63 → t i ≤ u i)
  --> ⊢ Reads j (home b) t fun v => Numerics.walk m 0 (2 ^ 15) used v (home b % 2 ^ 32 + origin n (fun i => desc (home b) (arm i)) τ)
  obtain ⟨c, fits, st, e⟩ := stencil_spec F (block_axis F hb) S.1 S.2 (D.le le) (L.le le)
  --> c : ℕ → ℕ → ℕ;  fits : ∀ (r i : ℕ), i < 10 → c r i < length (home b) i
  --> st : Stencil (2 ^ 15) (fun r => ofAges fun i => grid (desc (home b) i / 2 ^ 32 + c r i)) (ofAges u)
  --> e : ∀ (v : ℕ → ℕ) (p : ℕ), Numerics.walk m 0 (2 ^ 15) used v (p + origin n (fun k => desc (home b) (arm k)) τ) = ∑ r ∈ range (2 ^ 15), v (p + ∑ i ∈ range 10, c r i * (desc (home b) i % 2 ^ 26))
  intro f v hf hv
  --> f : St → ℝ;  v : ℕ → ℕ;  hf : Mixable j f
  --> hv : ∀ (u : ℕ → ℕ) (p : ℕ), Point j (home b) u p → f (ofAges u) ≤ ↑(v p)
  --> ⊢ 2 ^ 15 * f (ofAges t) ≤ ↑((fun v => …) v)
  have P r := Point.mk ⟨hb, hj, fits r⟩
  --> P : ∀ (r : ℕ), Point j (home b) (agesAt b (c r)) (place (home b) (c r))
  have st := (st.map (ψ := fun x i => if ageOf (cap b) i < 63 then xv i (ageOf (cap b) i) else x i) fun i => by
      --> i : Fin 10
      --> ⊢ ∃ u v, 0 ≤ u ∧ u ≤ 1 ∧ 0 ≤ v ∧ ∀ (y : St), (fun x i => if ageOf (cap b) ↑i < 63 then xv (↑i) (ageOf (cap b) ↑i) else x i) y i = u * y i + v
      dsimp only; split_ifs
      --> h✝ : ageOf (cap b) ↑i < 63
      --> ⊢ ∃ u v, 0 ≤ u ∧ u ≤ 1 ∧ 0 ≤ v ∧ ∀ (y : St), xv (↑i) (ageOf (cap b) ↑i) = u * y i + v
      exacts [⟨0, xv i (ageOf (cap b) i), by simp [xv_mem]⟩, ⟨1, 0, by simp⟩]).mono (x := ofAges t) fun i => by
    --> i : Fin 10
    --> ⊢ (0 ≤ if ageOf (cap b) ↑i < 63 then xv (↑i) (ageOf (cap b) ↑i) else ofAges u i) ∧ (if ageOf (cap b) ↑i < 63 then xv (↑i) (ageOf (cap b) ↑i) else ofAges u i) ≤ ofAges t i
    split_ifs
    --> h✝ : ageOf (cap b) ↑i < 63
    --> ⊢ 0 ≤ xv (↑i) (ageOf (cap b) ↑i) ∧ xv (↑i) (ageOf (cap b) ↑i) ≤ ofAges t i
    exacts [⟨(xv_mem _ _).1, xv_anti i (min_le_of_left_le (ht i i.2).1)⟩, ⟨(xv_mem _ _).1, xv_anti i (min_le_of_left_le ((ht i i.2).2 ‹_›))⟩]
  --> st : Stencil (2 ^ 15) (fun r i => if ageOf (cap b) ↑i < 63 then xv (↑i) (ageOf (cap b) ↑i) else ofAges (fun i => …) i) (ofAges t)
  simp only [ofAges, ← apply_ite] at st
  --> st : Stencil (2 ^ 15) (fun r i => xv (↑i) (if ageOf (cap b) ↑i < 63 then ageOf (cap b) ↑i else grid (desc (home b) ↑i / 2 ^ 32 + c r ↑i))) (ofAges t)
  simp only [e, Nat.cast_sum]
  --> ⊢ 2 ^ 15 * f (ofAges t) ≤ ∑ x ∈ range (2 ^ 15), ↑(v (home b % 2 ^ 32 + ∑ i ∈ range 10, c x i * (desc (home b) i % 2 ^ 26)))
  exact le_of_eq_of_le (by rw [Nat.cast_pow, Nat.cast_ofNat])
    ((hf st (cube_ofAges t) fun r => (P r).old F).trans (sum_le_sum fun r _ => hv _ _ (P r)))

theorem CoversAt.hop (H : CoversAt j h t u) (F : Facts0) (S : Seats n arm τ u) (D : Drawn k keys n fun i => split (desc h (arm i) / 2 ^ 32 + τ i) + desc h (arm i) % 2 ^ 26)
    (lt : tests < 10 ^ k) (e : p = origin n (fun i => desc h (arm i)) τ) (L : Lighter k (2 ^ 15) keys used := by exact lighter_self) :
    Reads j h t fun v => hop tests 0 used v (h % 2 ^ 32 + p) 0 room := fun _ v hf hv => by
  --> ⊢ 2 ^ 15 * x✝ (ofAges t) ≤ ↑((fun v => Numerics.hop tests 0 used v (h % 2 ^ 32 + p) 0 room) v)
  obtain ⟨m, le, eq⟩ := hop_eq lt used v 0 (h % 2 ^ 32 + p) 0 room
  --> m : ℕ;  le : m ≤ k
  --> eq : Numerics.hop tests 0 used v (h % 2 ^ 32 + p) 0 room = 0 + Numerics.walk m 0 (2 ^ 15) used v (h % 2 ^ 32 + p)
  simp only [eq, zero_add]
  --> ⊢ 2 ^ 15 * x✝ (ofAges t) ≤ ↑(Numerics.walk m 0 (2 ^ 15) used v (h % 2 ^ 32 + p))
  exact e ▸ H.walk le F S D L hf hv

theorem Covers.at (H : Covers j h t) : CoversAt j h t t := by simpa [CoversAt, Covers] using H

theorem Covers.look (H : Covers j h t) (F : Facts0) (S : Seats n arm τ t) (lt : tests < 10 ^ n := by simp) : Reads j h t (look n tests room h arm τ) := by
  unfold Numerics.look stencil; /-> ⊢ Reads j h t fun v => hop tests 0 (fun k => ranked n (fun k => desc h (arm k)) τ k) v (h % 2 ^ 32 + origin n (fun k => desc h (arm k)) τ) 0 room -/ exact H.at.hop F S drawn_ranked lt rfl

theorem seats_id (h : ∀ i, t i ≤ τ i ∧ τ i ≤ 64) : Seats 10 (fun i => i) τ t := ⟨Set.injOn_id _, by grind⟩

end
end Sweep

end

section -- J2.Sweep.Layout


/-! The checks on derived blocks imply that each entry finds its own ages, and reads the right entries. -/
namespace Sweep
open Base Numerics Finset
noncomputable section

variable {h b b' l n w i k s u y z tests : ℕ} {j a : Fin 10} {t c : ℕ → ℕ}
local notation "p₀" => place (home b) c
local notation "o₀" => home b % 2 ^ 32 % orders l

def IsPerm (w : ℕ) : Prop := ∀ k < 10, armOf w k < 10 ∧ ∃ i < 10, armOf w i = k

theorem IsPerm.image (H : IsPerm w) : (range 10).image (armOf w) = range 10 := by
  ext; simp only [mem_image, mem_range]; /-> ⊢ (∃ a < 10, armOf w a = a✝) ↔ a✝ < 10 -/ grind [IsPerm]

theorem IsPerm.inj (H : IsPerm w) (hn : n ≤ 10) : Set.InjOn (armOf w) (range n) :=
  (injOn_of_card_image_eq (by rw [H.image])).mono (by simpa)

theorem orders_dvd (l : ℕ) : orders l ∣ 720 := by unfold orders; /-> ⊢ (if l = 0 then 1 else if l = 1 then 1 else if l = 2 then 1 else if l = 3 then 2 else if l = 4 then 6 else if l = 5 then 24 else if l = 6 then 120 else 720) ∣ 720 -/ split_ifs <;> decide
theorem orders_pos (l : ℕ) : 0 < orders l := Nat.pos_of_dvd_of_pos (orders_dvd l) (by simp)
theorem armOf_div : armOf (w / 16 ^ n) i = armOf w (n + i) := Fast.lane_div _ _ _ _
theorem armOf_congr (e : w % 16 ^ n = u % 16 ^ n) (hk : k < n) : armOf w k = armOf u k := (Fast.lane_mod hk).symm.trans (e ▸ Fast.lane_mod hk)
theorem desc_congr (e : h / 2 ^ 36 = u / 2 ^ 36) : desc h = desc u := by unfold desc; /-> ⊢ (fun i => shape (16 * (h / 2 ^ 36) + i)) = fun i => shape (16 * (u / 2 ^ 36) + i) -/ rw [e]

theorem Inside.right (I : Inside b j c) (F : Facts0) (hw : ∀ k < n, armOf w k < 10) (H : errors n n b w z (64 ^ n * y) 0 = 0) :
    ∃ s, s / 64 ^ n = y ∧ (∀ k < n, ageOf s k = agesAt b c (armOf w k)) ∧ wrong b z s (∑ k ∈ range n, c (armOf w k) * stride (home b) (armOf w k)) = 0 := by
  have e k (hk : k ≤ n) : errors (n - k) n b w z (∑ i ∈ range k, 64 ^ i * agesAt b c (armOf w i) + 64 ^ n * y)
      (∑ i ∈ range k, c (armOf w i) * stride (home b) (armOf w i)) = 0 := by
    induction k with
    --> hk : 0 ≤ n
    --> ⊢ errors (n - 0) n b w z (∑ i ∈ range 0, 64 ^ i * agesAt b c (armOf w i) + 64 ^ n * y) (∑ i ∈ range 0, …) = 0
    | zero => simpa
    | succ k ih =>
      --> ih : k ≤ n → errors (n - k) n b w z (∑ i ∈ range k, 64 ^ i * agesAt b c (armOf w i) + 64 ^ n * y) (∑ i ∈ range k, c (armOf w i) * stride (home b) (armOf w i)) = 0
      --> hk : k + 1 ≤ n
      --> ⊢ errors (n - (k + 1)) n b w z (∑ i ∈ range (k + 1), 64 ^ i * agesAt b c (armOf w i) + 64 ^ n * y) (∑ i ∈ range (k + 1), …) = 0
      have ih := ih (by omega)
      --> ih : errors (n - k) n b w z (∑ i ∈ range k, 64 ^ i * agesAt b c (armOf w i) + 64 ^ n * y) (∑ i ∈ range k, c (armOf w i) * stride (home b) (armOf w i)) = 0
      rw [errors, if_neg (by omega), Nat.sub_sub_self (by omega)] at ih
      --> ih : ∑ c_1 ∈ range (length (home b) (w / pow16 k % 16)), errors (n - k - 1) n b w z (… + 64 ^ n * y + pow64 k * if cap b / pow64 (w / pow16 k % 16) % 64 < 63 then cap b / pow64 (w / pow16 k % 16) % 64 else knot (home b) (w / pow16 k % 16) c_1) (∑ i ∈ range k, … + c_1 * stride (home b) (w / pow16 k % 16)) = 0
      rw [sum_range_succ, sum_range_succ, add_right_comm]
      --> ⊢ errors (n - (k + 1)) n b w z (∑ x ∈ range k, 64 ^ x * agesAt b c (armOf w x) + 64 ^ n * y + 64 ^ k * agesAt b c (armOf w k)) (∑ x ∈ range k, c (armOf w x) * stride (home b) (armOf w x) + c (armOf w k) * stride (home b) (armOf w k)) = 0
      exact sum_eq_zero_iff.1 ih _ (mem_range.2 (I.fits _ (hw k hk)))
  have e := e n le_rfl
  --> e : errors (n - n) n b w z (∑ i ∈ range n, 64 ^ i * agesAt b c (armOf w i) + 64 ^ n * y) (∑ i ∈ range n, …) = 0
  rw [errors, if_pos n.sub_self] at e
  --> e : wrong b z … … = 0
  exact ⟨_, and_assoc.1 ⟨Fast.unpack rfl fun k hk => Nat.lt_succ_of_le ((I.ages F (hw k hk)).1.trans (ageOf_le _ _)), e⟩⟩

theorem ne_zero_of_table (H : tableOf h ≠ 0) : h ≠ 0 := by rintro rfl; /-> H : tableOf 0 ≠ 0  ⊢ False -/ exact H rfl

theorem linkAt_eq (hl : 0 < l) (hk : k < 2 + picks l) (h : linkAt l (port l b k) ≠ 0) : linkAt l (port l b k) = linked b k := by
  unfold linkAt port nearLinks farLinks picks at *
  --> hk : k < 2 + max (10 - l) 4
  --> h : (if l < 7 then if ((if l < 7 then 11 else 6) * b + k) / 11 < GUESSED then 0 else linked (((if l < 7 then 11 else 6) * b + k) / 11) (((if l < 7 then 11 else 6) * b + k) % 11) else if ((if l < 7 then 11 else 6) * b + k) / 6 < GUESSED then 0 else linked (((if l < 7 then 11 else 6) * b + k) / 6) (((if l < 7 then 11 else 6) * b + k) % 6)) ≠ 0
  --> ⊢ (if l < 7 then if ((if l < 7 then 11 else 6) * b + k) / 11 < GUESSED then 0 else linked (((if l < 7 then 11 else 6) * b + k) / 11) (((if l < 7 then 11 else 6) * b + k) % 11) else if ((if l < 7 then 11 else 6) * b + k) / 6 < GUESSED then 0 else linked (((if l < 7 then 11 else 6) * b + k) / 6) (((if l < 7 then 11 else 6) * b + k) % 6)) = linked b k
  split_ifs at h ⊢ <;> first | omega | apply congrArg₂ <;> omega

theorem half_add {x : ℕ → ℕ} (hx : x 0 / orders l < w / 2 ^ 32) (hy : x 1 % (orders l * (w / 2 ^ 32)) = 0) (hz : z < 2) :
    half l w (x 0 + x 1) z = half l w (x z) z := by
  obtain ⟨y, hy⟩ := Nat.dvd_of_mod_eq_zero hy
  --> y : ℕ;  hy : x 1 = orders l * (w / 2 ^ 32) * y
  unfold half; generalize w / 2 ^ 32 = n at *
  --> n : ℕ;  hx : x 0 / orders l < n;  hy✝ : x 1 % (orders l * n) = 0;  hy : x 1 = orders l * n * y
  --> ⊢ (w % 2 ^ 32 + pitch l * if z = 0 then (x 0 + x 1) / orders l % n else n + (x 0 + x 1) / orders l / n) = w % 2 ^ 32 + pitch l * if z = 0 then x z / orders l % n else n + x z / orders l / n
  interval_cases z <;> simp [hy, mul_assoc, Nat.add_mul_div_left, orders_pos, hx.pos, Nat.div_eq_of_lt hx]

theorem slotAt_spec : ∀ l < 7, 0 < l → ∀ u < 10, slotAt l u < 10 ∧ (u < 2 * quick l → slotAt l u < 2 * quick l) ∧ ∀ v < 10, slotAt l u = slotAt l v → u = v := by
  intro l _ _; /-> l : ℕ;  a✝¹ : l < 7;  a✝ : 0 < l -/ interval_cases l <;> decide

theorem breadth_le (l k : ℕ) : breadth l k ≤ 5 := by grind [breadth, quick]

theorem noteWord_eq (hu : u ≤ breadth l k) : noteWord l b s z k u = let d i := seated b (link b k) (ageOf s i) k (2 * i + z)
    if u = 0 then origin 5 d fun _ => 0 else ranked 5 d (fun _ => 0) (u - 1) := by
  have := hu.trans (breadth_le l k)
  --> this : u ≤ 5
  rw [noteWord, if_pos hu]
  interval_cases u <;> simp only [Nat.reduceEqDiff, if_true, if_false]

structure SlotOk (b l k a : ℕ) : Prop where
  lt : a < 10
  age : ageOf (cap b) a % 63 ≤ l
  dvd : stride (home b) a % orders l = 0
  same : shared l 0 ≤ k ∨ ageOf (cap (b - home b % 2 ^ 32 % orders l)) a = ageOf (cap b) a
  single : k < slots l ∨ length (home b) a = 1 ∧ ageOf (cap b) a = 10 - k
  silly : k < picks l ∨ allowance (link b 0) a = 0 ∧ odds (640 * l) / 2 ^ 32 ≤ odds (640 * l + (64 * a + (10 - k))) / 2 ^ 32
  onto : ∃ i < 10, armOf (perm b) i = k

structure BlockOk (b l o : ℕ) : Prop where
  le : o ≤ b
  first : home (b - o) = home b - o
  arms : perm (b - o) % 16 ^ shared l 0 = perm b % 16 ^ shared l 0
  errors : 0 < o ∨ classErrors l b = 0
  slot : ∀ k < 10, SlotOk b l k (armOf (perm b) k)
  link : ∀ k < 2 + picks l, linkOk l b o k ≠ 0

/-- A point of a derived block of level `l`. -/
structure Node (l b : ℕ) (j : Fin 10) (c : ℕ → ℕ) : Prop extends Inside b j c where
  F : Facts0
  table : tableOf (home b) = l
  pos : 0 < l
  le : l < 10

def HasLink (l k : ℕ) : Prop := k < 2 + picks l ∧ ¬(l = 1 ∧ k = 1)

structure Alike (l b b' k : ℕ) : Prop where
  table : tableOf (home b') = l
  isPerm : IsPerm (perm b')
  desc : desc (link b' k) = desc (link b k)
  arms : ∀ i < shared l k, armOf (perm b') i = armOf (perm b) i

/-- The part of the address that is due to `n` slots from `i`. -/
def offsetOf (b i n : ℕ) (c : ℕ → ℕ) : ℕ := ∑ k ∈ range n, c (armOf (perm b) (i + k)) * stride (home b) (armOf (perm b) (i + k))

namespace Node
variable (N : Node l b j c)
include N

theorem block : BlockOk b l o₀ := by
  have F := N.F
  --> F : Facts0
  have H := (by fact F : ∀ b < BLOCKS, _ ∨ _)
  --> H : ∀ b < BLOCKS, 9 < tableOf (home b) ∨ blockOk b = 1
  obtain ⟨-, h1, h2, h3, h4, H⟩ := N.table ▸ ite_one.1 ((H b N.lt).resolve_left (by have := N.le; have := N.table; /-> this✝ : l < 10;  this : tableOf (home b) = l  ⊢ ¬9 < tableOf (home b) -/ omega))
  --> h1 : home b % 2 ^ 32 % orders l ≤ b
  --> h2 : home (b - home b % 2 ^ 32 % orders l) = home b - home b % 2 ^ 32 % orders l
  --> h3 : perm (b - home b % 2 ^ 32 % orders l) % pow16 (shared l 0) = perm b % pow16 (shared l 0)
  --> h4 : 0 < home b % 2 ^ 32 % orders l ∨ classErrors l b = 0
  --> H : ∑ k ∈ range 10, (1 - slotOk l b (home b % 2 ^ 32 % orders l) k + ∏ i ∈ range 10, if armOf (perm b) i = k then 0 else 1) + ∑ k ∈ range (2 + picks l), (1 - linkOk l b (home b % 2 ^ 32 % orders l) k) = 0
  simp only [add_eq_zero, sum_eq_zero_iff, prod_eq_zero_iff, ite_zero, mem_range, Nat.sub_eq_zero_iff_le, Nat.one_le_iff_ne_zero] at H
  --> H : (∀ i < 10, slotOk l b (home b % 2 ^ 32 % orders l) i ≠ 0 ∧ ∃ a < 10, armOf (perm b) a = i) ∧ ∀ i < 2 + picks l, linkOk l b (home b % 2 ^ 32 % orders l) i ≠ 0
  exact ⟨h1, h2, h3, h4, fun k hk => let ⟨h1, h2, h3, h4, h5, h6⟩ := (ite_ne_right_iff.1 (H.1 k hk).1).1; ⟨h1, h2, h3, h4, h5, h6, (H.1 k hk).2⟩, H.2⟩

theorem slot (hk : k < 10) : SlotOk b l k (armOf (perm b) k) := N.block.slot k hk
theorem isPerm : IsPerm (perm b) := fun _ hk => ⟨(N.slot hk).lt, (N.slot hk).onto⟩
theorem age_le (hi : i < 10) : agesAt b c i ≤ 63 := (N.ages N.F hi).1.trans (ageOf_le _ _)

theorem exact (hk : k < 10) (h : slots l ≤ k) : c (armOf (perm b) k) = 0 ∧ agesAt b c (armOf (perm b) k) = 10 - k := by
  have := (N.slot hk).single; have := N.fits _ (N.slot hk).lt
  --> this✝ : k < slots l ∨ length (home b) (armOf (perm b) k) = 1 ∧ ageOf (cap b) (armOf (perm b) k) = 10 - k
  --> this : c (armOf (perm b) k) < length (home b) (armOf (perm b) k)
  rw [agesAt, if_pos] <;> omega

theorem other (lt : b' < BLOCKS) (e : tableOf (home b') = l) (fits : ∀ i < 10, t i < length (home b') i) : ∃ j, Node l b' j t := by
  have F := N.F
  --> F : Facts0
  have H := (by fact F : ∀ b < BLOCKS, _ ∧ _)
  --> H : ∀ b < BLOCKS, home b / 2 ^ 36 < SHAPES ∧ cap b / 2 ^ 60 < 10 ∧ (b < GUESSED ∨ tableOf (home b) < 10) ∧ capOk (cap b) = 1
  exact ⟨⟨_, (H _ lt).2.1⟩, ⟨lt, rfl, fits⟩, F, e, N.pos, N.le⟩

theorem alike (H : alike l b b' k ≠ 0) : Alike l b b' k :=
  let ⟨lt, h1, h2, h3⟩ := (ite_ne_right_iff.1 H).1
  ⟨h1, (N.other lt h1 fun i hi => ((block_axis N.F lt i hi).points N.F).1).choose_spec.isPerm, desc_congr h2, fun _ => armOf_congr h3⟩

theorem linkOk (L : HasLink l k) : tableOf (link b k) = target l k ∧
    (l < 7 → sectionOk l b o₀ k ≠ 0) ∧ (6 < l → 2 ≤ k → Numerics.alike l b (b - o₀) k ≠ 0) := by
  have := N.block.link k L.1
  --> this : Numerics.linkOk l b (home b % 2 ^ 32 % orders l) k ≠ 0
  rw [Numerics.linkOk, if_neg L.2] at this
  --> this : (if tableOf (link b k) ≠ target l k then 0 else if l < 7 then sectionOk l b (home b % 2 ^ 32 % orders l) k else if k < 2 then 1 else Numerics.alike l b (b - home b % 2 ^ 32 % orders l) k) ≠ 0
  split_ifs at this <;> omega

theorem base : tableOf (home (b - o₀)) = l ∧ desc (home (b - o₀)) = desc (home b) ∧ home (b - o₀) % 2 ^ 32 = home b % 2 ^ 32 - o₀ := by
  have := N.block.first; have := Nat.mod_le (home b % 2 ^ 32) (orders l)
  --> this✝ : home (b - home b % 2 ^ 32 % orders l) = home b - home b % 2 ^ 32 % orders l
  --> this : home b % 2 ^ 32 % orders l ≤ home b % 2 ^ 32
  exact ⟨.trans (congrArg (· % 16) (by omega)) N.table, desc_congr (by omega), by omega⟩

theorem dvd (h : i + n ≤ 10) : orders l ∣ offsetOf b i n c :=
  dvd_sum fun k hk => (Nat.dvd_of_mod_eq_zero (N.slot (by grind)).dvd).mul_left _

theorem position (h1 : slots l ≤ n) (h2 : n ≤ 10) :
    p₀ - home b % 2 ^ 32 = offsetOf b 0 n c ∧ p₀ % orders l = o₀ ∧ (home (b - o₀) % 2 ^ 32 + offsetOf b 0 n c) / 720 = p₀ / 720 := by
  have e : p₀ = home b % 2 ^ 32 + offsetOf b 0 n c := by
    simp only [offsetOf, zero_add]
    --> ⊢ p₀ = home b % 2 ^ 32 + ∑ x ∈ range n, c (armOf (perm b) x) * stride (home b) (armOf (perm b) x)
    rw [place, ← N.isPerm.image, sum_image (N.isPerm.inj le_rfl), sum_subset (range_mono h2) fun k hk h => by
      --> k : ℕ;  hk : k ∈ range 10;  h : k ∉ range n
      --> ⊢ c (armOf (perm b) k) * stride (home b) (armOf (perm b) k) = 0
      rw [(N.exact (mem_range.1 hk) (by grind)).1, zero_mul]]
  have e0 : p₀ % orders l = o₀ := by rw [e, ← Nat.add_mod_mod, Nat.mod_eq_zero_of_dvd (N.dvd (by omega)), add_zero]
  have := Nat.mod_mod_of_dvd p₀ (orders_dvd l) ▸ Nat.mod_le (p₀ % 720) (orders l)
  --> this : p₀ % orders l ≤ p₀ % 720
  have := Nat.mod_le (home b % 2 ^ 32) (orders l)
  --> this : home b % 2 ^ 32 % orders l ≤ home b % 2 ^ 32
  rw [N.base.2.2]; /-> ⊢ … ∧ … ∧ (home b % 2 ^ 32 - home b % 2 ^ 32 % orders l + offsetOf b 0 n c) / 720 = p₀ / 720 -/ omega

theorem wrong (h1 : i + n ≤ shared l 0) (H : classErrors l (b - o₀) = 0 → errors n n (b - o₀) (perm (b - o₀) / 16 ^ i) z 0 0 = 0) :
    ∃ s < 64 ^ n, (∀ k < n, ageOf s k = agesAt b c (armOf (perm b) (i + k))) ∧ wrong (b - o₀) z s (offsetOf b i n c) = 0 := by
  obtain ⟨e1, e2, e3⟩ := N.base
  --> e1 : tableOf (home (b - home b % 2 ^ 32 % orders l)) = l
  --> e2 : desc (home (b - home b % 2 ^ 32 % orders l)) = desc (home b)
  --> e3 : home (b - home b % 2 ^ 32 % orders l) % 2 ^ 32 = home b % 2 ^ 32 - home b % 2 ^ 32 % orders l
  have ten : shared l 0 ≤ 10 := by clear * -; grind [shared, quick]
  obtain ⟨_, M⟩ := N.other (t := c) ((Nat.sub_le _ _).trans_lt N.lt) e1 (by simpa only [length, e2] using N.fits)
  --> M : Node l (b - home b % 2 ^ 32 % orders l) w✝ c
  have arm k (hk : k < n) : armOf (perm (b - o₀) / 16 ^ i) k = armOf (perm b) (i + k) := armOf_div.trans (armOf_congr N.block.arms (by omega))
  obtain ⟨s, lt, hs, W⟩ := M.right (y := 0) N.F (fun k hk => arm k hk ▸ (N.slot (by omega)).lt)
    (H (M.block.errors.resolve_left (by rw [e3, Nat.mod_eq_zero_of_dvd (Nat.dvd_sub_mod _)]; /-> ⊢ ¬0 < 0 -/ simp)))
  --> s : ℕ;  lt : s / 64 ^ n = 0
  --> hs : ∀ k < n, ageOf s k = agesAt (b - home b % 2 ^ 32 % orders l) c (armOf (perm (b - home b % 2 ^ 32 % orders l) / 16 ^ i) k)
  --> W : Numerics.wrong (b - home b % 2 ^ 32 % orders l) z s (∑ k ∈ range n, c (armOf (perm (b - home b % 2 ^ 32 % orders l) / 16 ^ i) k) * stride (home (b - home b % 2 ^ 32 % orders l)) (armOf (perm (b - home b % 2 ^ 32 % orders l) / 16 ^ i) k)) = 0
  refine ⟨s, Nat.lt_of_div_eq_zero (by simp) lt, fun k hk => ?_, .trans (congrArg _ (sum_congr rfl fun k hk => ?_)) W⟩
  --> k : ℕ;  hk : k < n  ⊢ ageOf s k = agesAt b c (armOf (perm b) (i + k))
  · simp only [hs k hk, arm k hk, agesAt, knot, e2, (N.slot (k := i + k) (by omega)).same.resolve_left (by omega)]
  --> k : ℕ;  hk : k ∈ range n
  --> ⊢ c (armOf (perm b) (i + k)) * stride (home b) (armOf (perm b) (i + k)) = c (armOf (perm (b - home b % 2 ^ 32 % orders l) / 16 ^ i) k) * stride (home (b - home b % 2 ^ 32 % orders l)) (armOf (perm (b - home b % 2 ^ 32 % orders l) / 16 ^ i) k)
  · simp only [arm k (mem_range.1 hk), stride, e2]

theorem far (hl : 6 < l) : eldest l p₀ = b - o₀ ∧ p₀ < size l ∧ ∀ k < 10, ageIn (lineAges (line l p₀)) k = agesAt b c (armOf (perm b) k) := by
  have q : slots l ≤ 3 ∧ ¬10 < l ∧ ¬l = 10 ∧ ¬l < 7 := by have := N.le; rw [slots]; /-> this : l < 10  ⊢ max (10 - l) 3 ≤ 3 ∧ ¬10 < l ∧ ¬l = 10 ∧ ¬l < 7 -/ omega
  obtain ⟨s, -, hs, W⟩ := N.wrong (i := 0) (n := 3) (z := 0) (by simp [shared, hl]) (by simp [classErrors, q])
  --> s : ℕ;  hs : ∀ k < 3, ageOf s k = agesAt b c (armOf (perm b) (0 + k))
  --> W : Numerics.wrong (b - home b % 2 ^ 32 % orders l) 0 s (offsetOf b 0 3 c) = 0
  simp only [Numerics.wrong, N.base.1, q, if_false, eldest, line, N.position q.1 (by simp), ite_zero] at W
  --> W : lineOwner ((if l = 9 then 0 else lineStart l) + p₀ / 720) = b - home b % 2 ^ 32 % orders l ∧ lineAges ((if l = 9 then 0 else lineStart l) + p₀ / 720) = s ∧ p₀ / 720 < size l / 720
  refine ⟨W.1, Nat.lt_of_div_lt_div W.2.2, fun k hk => ?_⟩
  --> k : ℕ;  hk : k < 10
  rw [line, W.2.1, ageIn]; split
  --> h✝ : k < 3  ⊢ ageOf s k = agesAt b c (armOf (perm b) k)
  exacts [by rw [hs k ‹_›, zero_add], (N.exact hk (by omega)).2.symm]

theorem near (hl : l < 7) : eldest l p₀ = b - o₀ ∧ ∀ z < 2, ∃ s, (∀ k < quick l, ageOf s k = agesAt b c (armOf (perm b) (quick l * z + k))) ∧
    ∀ i < pitch l, notes (half l (folio (b - o₀)) (p₀ - home b % 2 ^ 32) z + i) = let y := legend (256 * l + i); noteWord l (b - o₀ + y / 128) s z (y / 8 % 16) (y % 8) := by
  have q : quick l ≤ 5 ∧ slots l ≤ quick l + quick l ∧ shared l 0 = 2 * quick l ∧ ¬10 < l ∧ ¬l = 10 := by clear N; grind [quick, slots, shared]
  choose! s lt hs W using fun z (hz : z < 2) => N.wrong (i := quick l * z) (n := quick l) (z := z) (by interval_cases z <;> omega)
    fun e => sum_eq_zero_iff.1 ((if_pos hl).symm.trans e) z (mem_range.2 hz)
  --> s : ℕ → ℕ;  lt : ∀ z < 2, s z < 64 ^ quick l
  --> hs : ∀ z < 2, ∀ k < quick l, ageOf (s z) k = agesAt b c (armOf (perm b) (quick l * z + k))
  --> W : ∀ z < 2, Numerics.wrong (b - home b % 2 ^ 32 % orders l) z (s z) (offsetOf b (quick l * z) (quick l) c) = 0
  simp only [Numerics.wrong, N.base.1, q, hl, if_true, if_false, wrongHalf, ite_zero, sum_eq_zero_iff, mem_range] at W
  obtain ⟨e1, -, e2⟩ := N.position q.2.1 (by omega)
  --> e1 : p₀ - home b % 2 ^ 32 = offsetOf b 0 (quick l + quick l) c
  --> e2 : (home (b - home b % 2 ^ 32 % orders l) % 2 ^ 32 + offsetOf b 0 (quick l + quick l) c) / 720 = p₀ / 720
  rw [show offsetOf b 0 _ c = offsetOf b (quick l * 0) (quick l) c + offsetOf b (quick l * 1) (quick l) c by simp [offsetOf, sum_range_add]] at e1 e2
  --> e1 : p₀ - home b % 2 ^ 32 = offsetOf b (quick l * 0) (quick l) c + offsetOf b (quick l * 1) (quick l) c
  --> e2 : (… + (offsetOf b (quick l * 0) (quick l) c + offsetOf b (quick l * 1) (quick l) c)) / 720 = p₀ / 720
  obtain ⟨-, h0⟩ := (W 0 two_pos).2.2.resolve_right (absurd ·.1 zero_ne_one)
  --> h0 : offsetOf b (quick l * 0) (quick l) c / orders l < folio (b - home b % 2 ^ 32 % orders l) / 2 ^ 32
  obtain ⟨-, h1, h2⟩ := (W 1 one_lt_two).2.2.resolve_left (absurd ·.1 one_ne_zero)
  --> h1 : offsetOf b (quick l * 1) (quick l) c % (orders l * (folio (b - home b % 2 ^ 32 % orders l) / 2 ^ 32)) = 0
  --> h2 : ∀ i < folio (b - home b % 2 ^ 32 % orders l) / 2 ^ 32, eldest l (home (b - home b % 2 ^ 32 % orders l) % 2 ^ 32 + offsetOf b (quick l * 1) (quick l) c + orders l * i) = b - home b % 2 ^ 32 % orders l
  refine ⟨.trans ?_ (h2 _ h0), fun z hz => ⟨s z, hs z hz, fun i hi => ?_⟩⟩
  --> ⊢ eldest l p₀ = eldest l (home (b - home b % 2 ^ 32 % orders l) % 2 ^ 32 + offsetOf b (quick l * 1) (quick l) c + orders l * (offsetOf b (quick l * 0) (quick l) c / orders l))
  · rw [Nat.mul_div_cancel' (N.dvd (by omega)), add_right_comm, add_assoc, eldest, eldest, line, line, e2]
  --> z : ℕ;  hz : z < 2;  i : ℕ;  hi : i < pitch l
  --> ⊢ … = let y := legend (256 * l + i); noteWord l … (s z) z (y / 8 % 16) (y % 8)
  have lt := (lt z hz).trans_le (Nat.pow_le_pow_right (by simp) q.1)
  --> lt : s z < 64 ^ 5
  have (b : ℕ) : (z + 2 * s z + 2 ^ 31 * b) / 2 ^ 31 = b ∧ (z + 2 * s z + 2 ^ 31 * b) / 2 % 2 ^ 30 = s z ∧ (z + 2 * s z + 2 ^ 31 * b) % 2 = z := by
    clear * - lt hz; omega
  simp only [e1, half_add (x := fun z => offsetOf b (quick l * z) (quick l) c) h0 h1 hz, notes, (W z hz).2.1 i hi, (W z hz).1, this, N.base.1, Nat.add_sub_cancel_left]

theorem order : p₀ % orders l = o₀ := (N.position (by grind [slots]) le_rfl).2.1
theorem eldest : eldest l p₀ = b - o₀ := (lt_or_ge l 7).elim (N.near · |>.1) (N.far · |>.1)
theorem owner : owner l p₀ = b := by rw [Numerics.owner, N.eldest, N.order, Nat.sub_add_cancel N.block.le]
theorem linkOf : linkOf l p₀ k = link b k := by rw [Numerics.linkOf, N.owner, link, N.table]

theorem note (hl : l < 7) (L : HasLink l k) : ∃ b', Alike l b b' k ∧ ∀ z < 2, ∃ s, (∀ i < quick l, ageOf s i = agesAt b c (armOf (perm b) (quick l * z + i))) ∧
    ∀ u < breadth l k + if k < 2 then 1 else 2, notes (clue l p₀ k z + u) = noteWord l b' s z k u := by
  obtain ⟨⟨le, e⟩, A⟩ := ite_ne_right_iff.1 ((N.linkOk L).2.1 hl)
  --> A : Numerics.alike l b (b - home b % 2 ^ 32 % orders l + legend (256 * l + «section» l (home b % 2 ^ 32 % orders l) k) / 128) k ≠ 0
  --> le : «section» l (home b % 2 ^ 32 % orders l) k + (breadth l k + if k < 2 then 1 else 2) ≤ pitch l
  --> e : (∑ u ∈ range (breadth l k + if k < 2 then 1 else 2), if legend (256 * l + («section» l (home b % 2 ^ 32 % orders l) k + u)) = u + 8 * k + 128 * (legend (256 * l + «section» l (home b % 2 ^ 32 % orders l) k) / 128) then 0 else 1) = 0
  refine ⟨_, N.alike A, fun z hz => ((N.near hl).2 z hz).imp fun s H => ⟨H.1, fun u hu => ?_⟩⟩
  --> z : ℕ;  hz : z < 2;  s : ℕ
  --> H : (∀ k < quick l, ageOf s k = agesAt b c (armOf (perm b) (quick l * z + k))) ∧ ∀ i < pitch l, notes (half l (folio (b - home b % 2 ^ 32 % orders l)) (p₀ - home b % 2 ^ 32) z + i) = have y := legend (256 * l + i); noteWord l (b - home b % 2 ^ 32 % orders l + y / 128) s z (y / 8 % 16) (y % 8)
  --> u : ℕ;  hu : u < breadth l k + if k < 2 then 1 else 2
  --> ⊢ notes (clue l p₀ k z + u) = noteWord l (b - home b % 2 ^ 32 % orders l + legend (256 * l + «section» l (home b % 2 ^ 32 % orders l) k) / 128) s z k u
  have (m : ℕ) : (u + 8 * k + 128 * m) / 128 = m ∧ (u + 8 * k + 128 * m) / 8 % 16 = k ∧ (u + 8 * k + 128 * m) % 8 = u := by
    clear * - hu L; have := breadth_le l k; /-> this : breadth l k ≤ 5 -/ grind [HasLink, picks]
  rw [clue, N.eldest, N.owner, N.order, add_assoc, H.2 _ ((Nat.add_lt_add_left hu _).trans_le le), ite_zero.1 (sum_eq_zero_iff.1 e u (mem_range.2 hu))]
  --> ⊢ (have y := u + 8 * k + 128 * (… / 128); noteWord l (b - home b % 2 ^ 32 % orders l + y / 128) s z (y / 8 % 16) (y % 8)) = noteWord l (b - home b % 2 ^ 32 % orders l + legend (256 * l + «section» l (home b % 2 ^ 32 % orders l) k) / 128) s z k u
  simp only [this]

theorem oddsOf (hk : k < picks l) : oddsOf l p₀ k = odds (640 * l + (64 * armOf (perm b) k + agesAt b c (armOf (perm b) k))) := by
  rw [Numerics.oddsOf]; split_ifs with hl h3
  --> hl : l < 7  ⊢ notes (clue l p₀ (2 + k) (k / quick l) + (1 + breadth l 2)) = …
  · obtain ⟨b', A, H⟩ := N.note (k := 2 + k) hl ⟨by omega, by omega⟩
    --> b' : ℕ;  A : Alike l b b' (2 + k)
    --> H : ∀ z < 2, ∃ s, (∀ i < quick l, ageOf s i = agesAt b c (armOf (perm b) (quick l * z + i))) ∧ ∀ u < breadth l (2 + k) + if 2 + k < 2 then 1 else 2, notes (clue l p₀ (2 + k) z + u) = noteWord l b' s z (2 + k) u
    have q : k < quick l * 2 ∧ k < shared l (2 + k) ∧ breadth l (2 + k) = breadth l 2 := by clear * - hl hk; grind [picks, quick, shared, breadth]
    obtain ⟨s, hs, e⟩ := H _ (Nat.div_lt_of_lt_mul q.1)
    --> s : ℕ;  hs : ∀ i < quick l, ageOf s i = agesAt b c (armOf (perm b) (quick l * (k / quick l) + i))
    --> e : ∀ u < breadth l (2 + k) + if 2 + k < 2 then 1 else 2, notes (clue l p₀ (2 + k) (k / quick l) + u) = noteWord l b' s (k / quick l) (2 + k) u
    rw [e _ (by split <;> omega), noteWord]
    simp only [q, add_le_iff_nonpos_left, Nat.reduceLeDiff, if_false, if_true, Nat.add_sub_cancel_left, armAt_eq, ageAt_eq, A.arms,
      hs _ (k.mod_lt (by omega)), Nat.div_add_mod]
  --> hl : ¬l < 7;  h3 : k < 3
  --> ⊢ lineOdds (4 * line l p₀ + k) = odds (640 * l + (64 * armOf (perm b) k + agesAt b c (armOf (perm b) k)))
  · obtain ⟨e : lineOwner _ = _, -, age⟩ := N.far (by omega)
    --> e : lineOwner (line l p₀) = b - home b % 2 ^ 32 % orders l
    --> age : ∀ k < 10, ageIn (lineAges (line l p₀)) k = agesAt b c (armOf (perm b) k)
    have (q : ℕ) : (4 * q + k) / 4 = q ∧ (4 * q + k) % 4 = k := by omega
    simp only [lineOdds, this, e, N.base.1, ← age k (by omega), ageIn, if_pos h3, armAt_eq, ageAt_eq, armOf_congr N.block.arms (h3.trans_eq (if_pos (by omega)).symm)]
  --> hl : ¬l < 7;  h3 : ¬k < 3
  --> ⊢ odds (640 * l + (64 * armOf (perm (Numerics.owner l p₀)) k + (10 - k))) = …
  · rw [picks] at hk
    --> hk : k < max (10 - l) 4
    rw [N.owner, (N.exact (by omega) (by rw [slots]; omega)).2]

theorem linked (L : HasLink l k) : link b k = linked b k ∧ linked b k ≠ 0 := by
  have ne := ne_zero_of_table ((N.linkOk L).1.trans_ne (by grind [target]))
  --> ne : link b k ≠ 0
  have e := linkAt_eq (N.table ▸ N.pos) (N.table ▸ L.1) ne
  --> e : linkAt (tableOf (home b)) (port (tableOf (home b)) b k) = Numerics.linked b k
  exact ⟨e, e ▸ ne⟩

theorem coversY : tableOf (link b 0) = 11 ∧ Covers j (link b 0) (agesAt b c) := by
  have L : HasLink l 0 := by simp [HasLink]
  obtain ⟨e, ne⟩ := N.linked L
  --> e : link b 0 = Numerics.linked b 0;  ne : Numerics.linked b 0 ≠ 0
  rw [Numerics.linked, if_pos rfl] at e ne
  --> e : link b 0 = locate 19 (cap b);  ne : locate 19 (cap b) ≠ 0
  exact ⟨(N.linkOk L).1, e ▸ covers_locate ne N.last fun i hi => (N.ages N.F hi).1⟩

theorem covers (L : HasLink l k) (h0 : k ≠ 0) (ha : (if k = 1 then j.1 else armOf (perm b) (k - 2)) = a) :
    tableOf (link b k) = target l k ∧ Covers a (link b k) (nextAges (agesAt b c) a) := by
  obtain ⟨e, ne⟩ := N.linked L
  --> e : link b k = Numerics.linked b k;  ne : Numerics.linked b k ≠ 0
  rw [Numerics.linked, if_neg h0, N.last, armAt_eq, ha] at e ne
  --> e : link b k = locate (if k = 1 then 20 else if target (tableOf (home b)) k < 9 then 18 else 0) (after (cap b) ↑a)
  --> ne : locate (if k = 1 then 20 else if target (tableOf (home b)) k < 9 then 18 else 0) (after (cap b) ↑a) ≠ 0
  exact ⟨(N.linkOk L).1, e ▸ covers_after ne fun i hi => (N.ages N.F hi).1⟩

theorem coversG (hl : l ≠ 1) : tableOf (link b 1) = 10 ∧ Covers j (link b 1) (nextAges (agesAt b c) j) :=
  N.covers ⟨by omega, (hl ·.1)⟩ one_ne_zero (if_pos rfl)

theorem seats (hl : 6 < l) (P : IsPerm w) (hn : n ≤ 10) (hw : ∀ k < n, armOf w k = armOf (perm b) k) (hk : k ≤ 1) (ht : ∀ i, t i ≤ agesAt b c i + k) :
    Seats n (armOf w) (fun i => ageIn (lineAges (line l p₀)) i + k) t :=
  ⟨P.inj hn, fun i hi => by
    --> ⊢ armOf w i < 10 ∧ min (t (armOf w i)) 63 ≤ (fun i => ageIn (lineAges (line l p₀)) i + k) i ∧ (fun i => ageIn (lineAges (line l p₀)) i + k) i < 88
    have lt := (N.slot (hi.trans_le hn)).lt; have := N.age_le lt; have := ht (armOf (perm b) i)
    --> lt : armOf (perm b) i < 10;  this✝ : agesAt b c (armOf (perm b) i) ≤ 63
    --> this : t (armOf (perm b) i) ≤ agesAt b c (armOf (perm b) i) + k
    simp only [hw i hi, (N.far hl).2.2 i (by omega)]; /-> ⊢ armOf (perm b) i < 10 ∧ min (t (armOf (perm b) i)) 63 ≤ agesAt b c (armOf (perm b) i) + k ∧ agesAt b c (armOf (perm b) i) + k < 88 -/ omega⟩

theorem replay (hl : 6 < l) (hk : k < picks l) (H : Covers a (link b (2 + k)) t) (ht : ∀ i, t i ≤ agesAt b c i + 1) :
    Reads a (link b (2 + k)) t (replay (steps l k) (16 * line l p₀ + 4 * k) (link b (2 + k))) := fun f v hf hv => by
  --> ⊢ 2 ^ 15 * f (ofAges t) ≤ ↑(Numerics.replay (steps l k) (16 * line l p₀ + 4 * k) (link b (2 + k)) v)
  have A := N.alike ((N.linkOk (k := 2 + k) ⟨by omega, by omega⟩).2.2 hl (by omega))
  --> A : Alike l b (b - home b % 2 ^ 32 % orders l) (2 + k)
  have k4 : k < 4 ∧ steps l k ≤ 3 := by clear * - hl hk; grind [picks, steps]
  refine (H.at.walk le_rfl N.F (N.seats hl A.isPerm (by simp) (fun i hi => A.arms i (hi.trans_eq (if_pos hl).symm)) le_rfl ht)
    (drawn_ranked.le k4.2) lighter_self hf hv).trans_eq (congrArg _ ((walk_flat ..).trans (sum_congr rfl fun u hu => .symm ?_)))
  --> u : ℕ;  hu : u ∈ range (steps l k + 1)  ⊢ (long)
  have e : lineOwner _ = _ := N.eldest
  --> e : lineOwner (line l p₀) = b - home b % 2 ^ 32 % orders l  ⊢ (long)
  generalize line _ _ = q at e
  --> q : ℕ;  e : lineOwner q = b - home b % 2 ^ 32 % orders l  ⊢ (long)
  have : (16 * q + 4 * k + u) / 16 = q ∧ (16 * q + 4 * k + u) / 4 % 4 = k ∧ (16 * q + 4 * k + u) % 4 = u ∧ u ∈ range 4 := by clear * - hu k4; grind
  have lt s : share (steps l k) (2 ^ 15) s u < 2 ^ 16 := ((Nat.sub_le _ _).trans (tilt_le u)).trans_lt (by simp)
  simp only [record, this, e, A.table, A.desc, ite_mul, one_mul, zero_mul, sum_ite_eq, if_true, vertex, Nat.add_mul_mod_self_left,
    Nat.mod_eq_of_lt (lt _), Nat.add_mul_div_left _ _ (lt id).pos, Nat.div_eq_of_lt (lt _), zero_add, ← add_assoc]
  exact ite_eq_right_iff.2 fun z => by rw [z.2, zero_mul]

theorem consult (hl : l < 7) (L : HasLink l k) (H : Covers a (link b k) t) (ht : ∀ i, t i ≤ agesAt b c i + min k 1) (hn : n ≤ breadth l k) (lt : tests < 10 ^ (2 * n)) :
    Reads a (link b k) t (consult n tests (link b k) (clue l p₀ k 0) (clue l p₀ k 1)) := by
  choose! b' A s hs e using N.note hl L
  --> b' : ℕ;  A : Alike l b b' k;  s : ℕ → ℕ
  --> hs : ∀ z < 2, ∀ i < quick l, ageOf (s z) i = agesAt b c (armOf (perm b) (quick l * z + i))
  --> e : ∀ z < 2, ∀ u < breadth l k + if k < 2 then 1 else 2, notes (clue l p₀ k z + u) = noteWord l b' (s z) z k u
  replace e z hz u (hu : u ≤ n) := (e z hz u (by split <;> omega)).trans (noteWord_eq (hu.trans hn))
  --> e : ∀ z < 2, ∀ u ≤ n, notes (clue l p₀ k z + u) = have d := fun i => seated b' (link b' k) (ageOf (s z) i) k (2 * i + z); if u = 0 then origin 5 d fun x => 0 else ranked 5 d (fun x => 0) (u - 1)
  have seat (d t : ℕ) : (d + 2 ^ 32 * t) / 2 ^ 32 + 0 = d / 2 ^ 32 + t ∧ (d + 2 ^ 32 * t) % 2 ^ 26 = d % 2 ^ 26 := by omega
  have side {z} (hz : z < 2) i : (2 * i + z) % 2 = z ∧ (2 * i + z) / 2 = i ∧ (2 * i + z + 2) % 2 = z ∧ (2 * i + z + 2) / 2 = i + 1 := by omega
  have S := slotAt_spec l hl N.pos
  --> S : ∀ u < 10, slotAt l u < 10 ∧ (u < 2 * quick l → slotAt l u < 2 * quick l) ∧ ∀ v < 10, slotAt l u = slotAt l v → u = v
  unfold Numerics.consult
  --> ⊢ Reads a (link b k) t fun v => have both := fun i => notes ((if i % 2 = 0 then clue l p₀ k 0 else clue l p₀ k 1) + i / 2); hop tests 0 (fun k => wire 43 (2 * n) (fun i => both (i + 2)) k) v (link b k % 2 ^ 32 + (both 0 + both 1)) 0 0
  refine H.at.hop (n := 2 * 5) (arm := fun u => armOf (perm b') (slotAt l u)) (τ := fun u => noted l (ageOf (s (u % 2)) (u / 2)) k u) N.F
    ⟨(A.isPerm.inj le_rfl).comp (fun u hu v hv => (S u (mem_range.1 hu)).2.2 v (mem_range.1 hv)) fun u hu => mem_range.2 (S u (mem_range.1 hu)).1, fun u hu => ?_⟩
    ((drawn_wire 43).trans (drawn_merge fun z hz => ?_)) lt ?_
  --> u : ℕ;  hu : u < 2 * 5
  --> ⊢ (fun u => armOf (perm b') (slotAt l u)) u < 10 ∧ min (t ((fun u => armOf (perm b') (slotAt l u)) u)) 63 ≤ (fun u => noted l (ageOf (s (u % 2)) (u / 2)) k u) u ∧ (fun u => noted l (ageOf (s (u % 2)) (u / 2)) k u) u < 88
  · have lt := (A.isPerm _ (S u hu).1).1
    --> lt : armOf (perm b') (slotAt l u) < 10
    suffices u < shared l k → (if u < 2 * quick l then ageOf (s (u % 2)) (u / 2) else 10 - u) = agesAt b c (armOf (perm b') (slotAt l u)) by
      --> this : u < shared l k → (if u < 2 * quick l then ageOf (s (u % 2)) (u / 2) else 10 - u) = agesAt b c (armOf (perm b') (slotAt l u))
      have := N.age_le lt; have := ht (armOf (perm b') (slotAt l u))
      --> this✝ : agesAt b c (armOf (perm b') (slotAt l u)) ≤ 63
      --> this : t (armOf (perm b') (slotAt l u)) ≤ agesAt b c (armOf (perm b') (slotAt l u)) + min k 1
      simp only [noted]; /-> ⊢ armOf (perm b') (slotAt l u) < 10 ∧ (min (t (armOf (perm b') (slotAt l u))) 63 ≤ if shared l k ≤ u then 63 else min k 1 + if u < 2 * quick l then ageOf (s (u % 2)) (u / 2) else 10 - u) ∧ (if shared l k ≤ u then 63 else min k 1 + if u < 2 * quick l then ageOf (s (u % 2)) (u / 2) else 10 - u) < 88 -/ split <;> omega
    have q : 2 * quick l ≤ shared l k ∧ slots l ≤ 2 * quick l := by clear * - hl; grind [quick, shared, slots]
    intro h; split_ifs with z
    --> h : u < shared l k;  z : u < 2 * quick l
    --> ⊢ ageOf (s (u % 2)) (u / 2) = agesAt b c (armOf (perm b') (slotAt l u))
    · rw [A.arms _ (((S u hu).2.1 z).trans_le q.1), hs _ (by omega) _ (by omega), slotAt, if_pos z]
    --> h : u < shared l k;  z : ¬u < 2 * quick l  ⊢ 10 - u = agesAt b c (armOf (perm b') (slotAt l u))
    · rw [slotAt, if_neg z, A.arms u h, (N.exact hu (by omega)).2]
  --> z : ℕ;  hz : z < 2
  --> ⊢ Drawn n (fun i => (fun i => …) (2 * i + z + 2)) 5 fun i => split (desc (link b k) (armOf (perm b') (slotAt l (2 * i + z))) / 2 ^ 32 + noted l (ageOf (s ((2 * i + z) % 2)) ((2 * i + z) / 2)) k (2 * i + z)) + desc (link b k) (armOf (perm b') (slotAt l (2 * i + z))) % 2 ^ 26
  · refine drawn_ranked.mono (fun i hi => ⟨by have := breadth_le l k; omega, .trans ?_ ((e z hz (i + 1) hi).trans (by
      --> i : ℕ;  hi : i < n
      --> ⊢ (have d := fun i => seated b' (link b' k) (ageOf (s z) i) k (2 * i + z); if i + 1 = 0 then origin 5 d fun x => 0 else ranked 5 d (fun x => 0) (i + 1 - 1)) = ranked 5 ?m.738 ?m.739 i
      rw [Nat.add_sub_cancel]; exact if_neg i.succ_ne_zero))⟩) fun i => ?_
    --> i : ℕ;  hi : i < n  ⊢ … = notes (clue l p₀ k z + (i + 1))
    · simp only [side hz]; /-> ⊢ notes ((if z = 0 then clue l p₀ k 0 else clue l p₀ k 1) + (i + 1)) = notes (clue l p₀ k z + (i + 1)) -/ interval_cases z <;> simp only [one_ne_zero, if_true, if_false]
    --> i : ℕ
    --> ⊢ split (seated b' (link b' k) (ageOf (s z) i) k (2 * i + z) / 2 ^ 32 + 0) + seated b' (link b' k) (ageOf (s z) i) k (2 * i + z) % 2 ^ 26 = …
    · simp only [seated, seat, side hz, A.table, A.desc, pow16, armOf]
  --> ⊢ (fun i => …) 0 + (fun i => notes ((if i % 2 = 0 then clue l p₀ k 0 else clue l p₀ k 1) + i / 2)) 1 = origin (2 * 5) (fun i => desc (link b k) (armOf (perm b') (slotAt l i))) fun u => noted l (ageOf (s (u % 2)) (u / 2)) k u
  · have halves (f : ℕ → ℕ) : ∑ u ∈ range (2 * 5), f u = ∑ i ∈ range 5, f (2 * i + 0) + ∑ i ∈ range 5, f (2 * i + 1) := by
      simp [sum_range_succ]; /-> ⊢ f 0 + f 1 + f 2 + f 3 + f 4 + f 5 + f 6 + f 7 + f 8 + f 9 = f 0 + f 2 + f 4 + f 6 + f 8 + (f 1 + f 3 + f 5 + f 7 + f 9) -/ ring
    simp only [Nat.reduceMod, Nat.reduceDiv, one_ne_zero, if_true, if_false, e 0 two_pos 0 n.zero_le, e 1 one_lt_two 0 n.zero_le, origin, halves,
      seated, seat, side two_pos, side one_lt_two, A.table, A.desc, pow16, armOf]

end Node
end
end Sweep

end

section -- J2.Sweep.Value



/-! Fixed-point bounds on the bias, the guessed claims, and what lookups and backups make of them. -/
namespace Sweep
open Base Numerics Finset
noncomputable section

variable {h p n e w l : ℕ} {j a : Fin 10} {t v : ℕ → ℕ} {L : (ℕ → ℕ) → ℕ} {m y z : ℝ} {x : St} {f : St → ℝ}

/-- `y - m` in units of `2⁻²¹`, rounded up. -/
def lev (m y : ℝ) : ℕ := ⌈2 ^ 21 * (y - m)⌉₊

theorem lev_le : lev m y ≤ n ↔ 2 ^ 21 * (y - m) ≤ n := Nat.ceil_le
theorem lev_mono (h : y ≤ z) : lev m y ≤ lev m z := Nat.ceil_mono (by linarith)
theorem lev_lower (h : lev (m + 1 / 2 ^ 21) y < n) : lev m y ≤ n := by
  have := lev_le.1 (le_refl (lev (m + 1 / 2 ^ 21) y))
  --> this : 2 ^ 21 * (y - (m + 1 / 2 ^ 21)) ≤ ↑(lev (m + 1 / 2 ^ 21) y)
  rw [Nat.lt_iff_add_one_le] at h; rify at h
  --> h : ↑(lev (m + 1 / 2 ^ 21) y) + 1 ≤ ↑n
  exact lev_le.2 (by linarith)

def Anchored (m : ℝ) : Prop :=
  ∀ c < ANCHORS, ∀ j : Fin 10, anchorKey c / 2 ^ 60 = j → lev m (CC j (ofAges (ageOf (anchorKey c)))) ≤ anchorValue c

/-- All guesses hold up to `m`. -/
structure Claims (m : ℝ) : Prop where
  F : Facts0
  gain : GAIN ≤ 2 ^ 21 * value
  top : lev m 0 ≤ 4193000
  run : ∀ ⦃j h t p⦄, Point j h t p → tableOf h = 10 → lev m (CC j (ofAges t)) ≤ guess p
  silly : ∀ ⦃j h t p⦄, Point j h t p → 10 < tableOf h → ∀ a : Fin 10, lev m (Q a (ofAges t)) ≤ guess p + allowance h a

theorem Claims.top_B (H : Claims m) (hx : Cube x) (j : Fin 10) : lev m (B j x) ≤ 4193000 := (lev_mono (B_mem hx j).2).trans H.top
theorem Claims.top_Q (H : Claims m) (hx : Cube x) (j : Fin 10) : lev m (Q j x) ≤ 4193000 :=
  (lev_mono ((Q_le_V hx j).trans (V_nonpos hx))).trans H.top

theorem Claims.top_G (H : Claims m) (hx : Cube x) (j : Fin 10) : lev m (G j x) ≤ 12582000 := by
  have F := H.F
  --> F : Facts0
  have g := (by fact F : _ < GAIN ∧ _)
  --> g : 1380000 < GAIN ∧ ∀ a < 10, lookPick (2 ^ 60 - 1) a TOP = 0
  have g := g.1; rify at g
  --> g : 1380000 < ↑GAIN
  have : (qq j - value) / be j ≤ 3.9 := by rw [div_le_iff₀ (be_pos j), qq, be]; /-> ⊢ (93 - ↑↑j) / 100 - value ≤ 3.9 * ((↑↑j + 7) / 100) -/ linarith [val_nonneg j, H.gain]
  have top := lev_le.1 H.top
  --> top : 2 ^ 21 * (0 - m) ≤ ↑4193000
  rw [lev_le]; push_cast at top ⊢; /-> top : 2 ^ 21 * (0 - m) ≤ 4193000  ⊢ 2 ^ 21 * (G j x - m) ≤ 12582000 -/ linarith [G_le hx j, B_mem cube_zero j]

theorem Claims.top_CC (H : Claims m) (hx : Cube x) (j : Fin 10) : lev m (CC j x) ≤ 12582000 := by
  refine (lev_mono ?_).trans (H.top_G cube_zero j)
  --> ⊢ CC j x ≤ G j 0
  have := qq_pos j; have := be_pos j
  --> this✝ : 0 < qq j;  this : 0 < be j
  grw [G_eq cube_zero, age_zero_right, CC, (G_nice j).anti cube_zero hx (hx · |>.1), (B_nice j).anti cube_zero hx (hx · |>.1)]

theorem Reads.lev (R : Reads j h t L) (hf : Mixable j f) (hv : ∀ u p, Point j h u p → lev m (f (ofAges u)) ≤ v p + n) :
    lev m (f (ofAges t)) ≤ (32767 + L v) / 2 ^ 15 + n := by
  have h1 := R (v := v) (hf.mix hf (-(2 ^ 21 * m + n)) (a := 2 ^ 21) (by simp) le_rfl) fun u p P => by
    --> u : ℕ → ℕ;  p : ℕ;  P : Point j h u p
    --> ⊢ -(2 ^ 21 * m + ↑n) + 2 ^ 21 * f (ofAges u) + 0 * f (ofAges u) ≤ ↑(v p)
    have := lev_le.1 (hv u p P); push_cast at this; /-> this : 2 ^ 21 * (f (ofAges u) - m) ≤ ↑(v p) + ↑n -/ linarith
  --> h1 : 2 ^ 15 * (-(2 ^ 21 * m + ↑n) + 2 ^ 21 * f (ofAges t) + 0 * f (ofAges t)) ≤ ↑(L v)
  have h2 : L v ≤ 2 ^ 15 * ((32767 + L v) / 2 ^ 15) := by omega
  generalize (32767 + L v) / 2 ^ 15 = q at h2
  --> q : ℕ;  h2 : L v ≤ 2 ^ 15 * q  ⊢ Sweep.lev m (f (ofAges t)) ≤ q + n
  rify at h2
  --> h2 : ↑(L v) ≤ 2 ^ 15 * ↑q
  rw [lev_le, Nat.cast_add]; /-> ⊢ 2 ^ 21 * (f (ofAges t) - m) ≤ ↑q + ↑n -/ linarith

theorem xv_shift (i : Fin 10) {t u : ℕ} (h : min (t + n) 63 ≤ u) : xv i u ≤ lam i ^ n * xv i t := by
  grw [xv_anti i h, xv_eq]
  --> ⊢ (if t + n < 63 then lam i ^ (t + n) else 0) ≤ lam i ^ n * xv (↑i) t
  split_ifs
  --> h✝ : t + n < 63  ⊢ lam i ^ (t + n) ≤ lam i ^ n * xv (↑i) t
  · rw [xv_eq, if_pos (by omega), pow_add, mul_comm]
  --> h✝ : ¬t + n < 63  ⊢ 0 ≤ lam i ^ n * xv (↑i) t
  · exact mul_nonneg (lam_pow_mem i n).1 (xv_mem i t).1

theorem le_next (hf : Nice f) (e : ∀ x t, f (Function.update x a t) = f x) : f (age 1 (ofAges t)) ≤ f (ofAges (nextAges t a)) := by
  rw [← e (age 1 _) 1]
  --> ⊢ f (Function.update (age 1 (ofAges t)) a 1) ≤ f (ofAges (nextAges t ↑a))
  exact hf.anti (cube_ofAges _) (((cube_ofAges t).age 1).update a (by simp))
    (le_update_iff.2 ⟨(cube_ofAges _ a).2, fun i c => xv_shift i (by grind [nextAges])⟩)

theorem G_le_next (j : Fin 10) (t : ℕ → ℕ) : G j (ofAges t) ≤ CC j (ofAges (nextAges t j)) := by
  have := qq_pos j; have := be_pos j
  --> this✝ : 0 < qq j;  this : 0 < be j
  grw [G_eq (cube_ofAges t), CC, le_next (G_nice j) (G_update j), le_next (B_nice j) (B_update j)]

def GB (m : ℝ) (j : Fin 10) (t : ℕ → ℕ) (w : ℕ) : Prop := lev m (G j (ofAges t)) ≤ gOf w ∧ lev m (B j (ofAges t)) ≤ bOf w

theorem Claims.none (H : Claims m) : GB m j t NONE :=
  ⟨(H.top_G (cube_ofAges t) j).trans (by simp [gOf, NONE]), (H.top_B (cube_ofAges t) j).trans (by simp [bOf, NONE])⟩

theorem word_ge (g b c : ℕ) :
    min g 12582000 ≤ gOf (word g b c) ∧ min b 4193000 ≤ bOf (word g b c) ∧ min c 4193000 ≤ cOf (word g b c) := by
  unfold gOf bOf cOf word; /-> ⊢ min g 12582000 ≤ (2 ^ 40 * min g (2 ^ 24 - 1) + 2 ^ 17 * min b (2 ^ 23 - 1) + min ((63 + c) / 64) (2 ^ 17 - 1)) / 2 ^ 40 ∧ min b 4193000 ≤ (2 ^ 40 * min g (2 ^ 24 - 1) + 2 ^ 17 * min b (2 ^ 23 - 1) + min ((63 + c) / 64) (2 ^ 17 - 1)) / 2 ^ 17 % 2 ^ 23 ∧ min c 4193000 ≤ 64 * ((2 ^ 40 * min g (2 ^ 24 - 1) + 2 ^ 17 * min b (2 ^ 23 - 1) + min ((63 + c) / 64) (2 ^ 17 - 1)) % 2 ^ 17) -/ omega

theorem Claims.word (H : Claims m) (one : t j = 1) {g b c : ℕ} (hg : lev m (G j (ofAges t)) ≤ g)
    (hb : ∀ a, lev m (Q a (ofAges t)) ≤ b) : GB m j t (word g b c) := by
  refine ⟨(le_min hg (H.top_G (cube_ofAges t) j)).trans (word_ge g b c).1, ?_⟩
  --> ⊢ lev m (B j (ofAges t)) ≤ bOf (Numerics.word g b c)
  rw [B_eq, later_ofAges one, V_eq (cube_ofAges t)]
  --> ⊢ lev m (Q (opt (ofAges t)) (ofAges t)) ≤ bOf (Numerics.word g b c)
  exact (le_min (hb _) (H.top_Q (cube_ofAges t) _)).trans (word_ge g b c).2.1

/-- What `mixed e` bounds. -/
def blend (m : ℝ) (e : ℕ) (j : Fin 10) (x : St) : ℝ :=
  -(2 ^ 45 * m) + 2 ^ 21 * (e % 2 ^ 24 : ℕ) * G j x + 2 ^ 21 * (2 ^ 24 - e % 2 ^ 24 : ℕ) * B j x

theorem cast_rest (e : ℕ) : ((2 ^ 24 - e % 2 ^ 24 : ℕ) : ℝ) + (e % 2 ^ 24 : ℕ) = 2 ^ 24 := by norm_cast; /-> ⊢ 2 ^ 24 - e % 2 ^ 24 + e % 2 ^ 24 = 2 ^ 24 -/ omega

theorem GB.blend (H : GB m j t w) (e : ℕ) : blend m e j (ofAges t) ≤ mixed e w := by
  rw [mixed, Nat.cast_add, Nat.cast_mul, Nat.cast_mul, Sweep.blend]
  --> ⊢ -(2 ^ 45 * m) + 2 ^ 21 * ↑(e % 2 ^ 24) * G j (ofAges t) + 2 ^ 21 * ↑(2 ^ 24 - e % 2 ^ 24) * B j (ofAges t) ≤ ↑(e % 2 ^ 24) * ↑(gOf w) + ↑(2 ^ 24 - e % 2 ^ 24) * ↑(bOf w)
  linear_combination ((e % 2 ^ 24 : ℕ) : ℝ) * lev_le.1 H.1 + ((2 ^ 24 - e % 2 ^ 24 : ℕ) : ℝ) * lev_le.1 H.2 + 2 ^ 21 * m * cast_rest e

theorem Reads.blend (R : Reads j h t L) (hv : ∀ u p, Point j h u p → GB m j u (v p)) (e : ℕ) :
    2 ^ 15 * blend m e j (ofAges t) ≤ L fun p => mixed e (v p) :=
  R ((mixable_G j).mix (mixable_B j) _ (by positivity) (by positivity)) fun u p P => (hv u p P).blend e

theorem odds_ge (F : Facts0) (hl : l < 10) (ht : t a ≤ 63) : 2 ^ 24 * pr (ofAges t) a ≤ (odds (640 * l + (64 * a + t a)) % 2 ^ 24 : ℕ) := by
  have H := (by fact F : ∀ l < 10, ∀ a < 10, ∀ t < 64, _ ≤ ((odds _ % _ : ℕ) : ℝ))
  --> H : ∀ l < 10, ∀ a < 10, ∀ t < 64, ↑(2 ^ 24) * ((↑a + 3) / (3 * ↑a + 17) * (1 - xv a t)) ≤ ↑(odds (640 * l + (64 * a + t)) % 2 ^ 24)
  exact le_of_eq_of_le (by rw [Nat.cast_pow]; rfl) (H l hl a a.2 (t a) (by omega))

theorem Claims.backup (H : Claims m) (he : 2 ^ 24 * pr (ofAges t) a ≤ (e % 2 ^ 24 : ℕ))
    (hn : 2 ^ 15 * blend m e a (ofAges (nextAges t a)) ≤ n) : lev m (Q a (ofAges t)) ≤ backup e n + 1 - GAIN := by
  have h1 : 2 ^ 36 * (e % 2 ^ 24) + n ≤ 2 ^ 39 * (Numerics.backup e n + 1 - GAIN + GAIN) := by simp only [Numerics.backup]; /-> ⊢ 2 ^ 36 * (e % 2 ^ 24) + n ≤ 2 ^ 39 * ((2 ^ 36 * (e % 2 ^ 24) + n) / 2 ^ 39 + 1 - GAIN + GAIN) -/ omega
  grw [blend, ← le_next (G_nice a) (G_update a), ← le_next (B_nice a) (B_update a), eq_sub_of_add_eq (cast_rest e)] at hn
  --> hn : 2 ^ 15 * (-(2 ^ 45 * m) + 2 ^ 21 * ↑(e % 2 ^ 24) * G a (age 1 (ofAges t)) + 2 ^ 21 * (2 ^ 24 - ↑(e % 2 ^ 24)) * B a (age 1 (ofAges t))) ≤ ↑n
  have h2 := mul_le_mul_of_nonneg_left he (sub_nonneg.2 (B_le_G ((cube_ofAges t).age 1) a))
  --> h2 : (G a (age 1 (ofAges t)) - B a (age 1 (ofAges t))) * (2 ^ 24 * pr (ofAges t) a) ≤ (G a (age 1 (ofAges t)) - B a (age 1 (ofAges t))) * ↑(e % 2 ^ 24)
  generalize e % 2 ^ 24 = P, Numerics.backup e n + 1 - GAIN = q at *
  --> P q : ℕ;  he : 2 ^ 24 * pr (ofAges t) a ≤ ↑P
  --> hn : 2 ^ 15 * (-(2 ^ 45 * m) + 2 ^ 21 * ↑P * G a (age 1 (ofAges t)) + 2 ^ 21 * (2 ^ 24 - ↑P) * B a (age 1 (ofAges t))) ≤ ↑n
  --> h1 : 2 ^ 36 * P + n ≤ 2 ^ 39 * (q + GAIN)
  --> h2 : (G a (age 1 (ofAges t)) - B a (age 1 (ofAges t))) * (2 ^ 24 * pr (ofAges t) a) ≤ (G a (age 1 (ofAges t)) - B a (age 1 (ofAges t))) * ↑P
  --> ⊢ lev m (Q a (ofAges t)) ≤ q
  rify at h1
  --> h1 : 2 ^ 36 * ↑P + ↑n ≤ 2 ^ 39 * (↑q + ↑GAIN)
  rw [lev_le, Q]; /-> ⊢ 2 ^ 21 * (pr (ofAges t) a - value + pr (ofAges t) a * G a (age 1 (ofAges t)) + (1 - pr (ofAges t) a) * B a (age 1 (ofAges t)) - m) ≤ ↑q -/ linarith [H.gain]

end
end Sweep

end

section -- J2.Sweep.Levels



/-! If the guesses hold, then so do the derived tables and the lookups at any key. -/
namespace Sweep
open Base Numerics Finset
noncomputable section

attribute [local irreducible] stencil locate link guessed oddsOf reached backup word seed latest
variable {h p n b l k s : ℕ} {j a : Fin 10} {t c u v : ℕ → ℕ} {m : ℝ}

theorem le_most (y : ℕ) (f : ℕ → ℕ) (n : ℕ) : y ≤ most n y f ∧ ∀ k < n, f k ≤ most n y f := by
  induction n with rw [most]
  --> ⊢ (y ≤ if 0 = 0 then y else max (most (0 - 1) y f) (f (0 - 1))) ∧ ∀ k < 0, f k ≤ if 0 = 0 then y else max (most (0 - 1) y f) (f (0 - 1))
  | zero => simp
  --> ih : y ≤ most n y f ∧ ∀ k < n, f k ≤ most n y f
  --> ⊢ (y ≤ if n + 1 = 0 then y else max (most (n + 1 - 1) y f) (f (n + 1 - 1))) ∧ ∀ k < n + 1, f k ≤ if n + 1 = 0 then y else max (most (n + 1 - 1) y f) (f (n + 1 - 1))
  | succ n ih => simp +contextual [-Order.lt_add_one_iff, Nat.forall_lt_succ_right, ih.1, ih.2]

theorem ofAges_top : ofAges (ageOf (2 ^ 60 - 1)) = 0 := ofAges_congr (u := fun _ => 63) (by unfold ageOf; /-> ⊢ ∀ i < 10, (2 ^ 60 - 1) / 64 ^ i % 64 = 63 -/ decide)

theorem allowance_le (h a : ℕ) : allowance h a ≤ desc h 10 := mul_le_of_le_one_right (Nat.zero_le _) (by omega)

def Holds (m : ℝ) (l : ℕ) (v : ℕ → ℕ) : Prop := ∀ ⦃j h⦄, tableOf h = l → ∀ t p, Point j h t p → GB m j t (v p)

structure Word (m : ℝ) (l : ℕ) (j : Fin 10) (t : ℕ → ℕ) (w : ℕ) : Prop where
  gb : GB m j t w
  q : ∀ a : Fin 10, lev m (Q a (ofAges t)) ≤ cOf w + odds (640 * l + (64 * a + t a)) / 2 ^ 32

def Valid (m : ℝ) (l : ℕ) (v : ℕ → ℕ) : Prop := ∀ ⦃j h⦄, tableOf h = l → ∀ t p, Point j h t p → Word m l j t (v p)

theorem Valid.holds (H : Valid m l v) : Holds m l v := fun _ _ e t p P => (H e t p P).1

set_option hygiene false in local notation "p₀" => place (home b) c

theorem nextAges_le (t : ℕ → ℕ) (a i : ℕ) : nextAges t a i ≤ t i + 1 := by grind [nextAges]

theorem lev_chord {w y z p q : ℕ} (a : Fin 10) (hw : w < 2 ^ 15) (le : (2 ^ 15 - w) * xv a y + w * xv a z ≤ 2 ^ 15 * xv a (t a))
    (h0 : lev m (CC j (Function.update (ofAges t) a (xv a y))) ≤ p) (h1 : lev m (CC j (Function.update (ofAges t) a (xv a z))) ≤ q) :
    lev m (CC j (ofAges t)) ≤ chord w p q := by
  have up : (2 ^ 15 - w) * p + w * q ≤ 2 ^ 15 * chord w p q := by rw [chord]; /-> ⊢ (2 ^ 15 - w) * p + w * q ≤ 2 ^ 15 * ((32767 + (2 ^ 15 - w) * p + w * q) / 2 ^ 15) -/ omega
  replace hw := hw.le
  --> hw : w ≤ 2 ^ 15
  simp only [← Nat.cast_le (α := ℝ), Nat.cast_add, Nat.cast_mul, Nat.cast_sub hw, Nat.cast_pow, Nat.cast_ofNat] at up hw
  --> up : (2 ^ 15 - ↑w) * ↑p + ↑w * ↑q ≤ 2 ^ 15 * ↑(chord w p q);  hw : ↑w ≤ 2 ^ 15
  have split {f} (hf : Nice f) := hf.split (cube_ofAges t) a (xv_mem a y) (xv_mem a z) (w := w / 2 ^ 15) ⟨by positivity, by linarith⟩ (by rw [ofAges]; /-> f : St → ℝ;  hf : Nice f  ⊢ (1 - ↑w / 2 ^ 15) * xv (↑a) y + ↑w / 2 ^ 15 * xv (↑a) z ≤ xv (↑a) (t ↑a) -/ linarith)
  --> split : ∀ {f : St → ℝ}, Nice f → f (ofAges t) ≤ (1 - ↑w / 2 ^ 15) * f (Function.update (ofAges t) a (xv (↑a) y)) + ↑w / 2 ^ 15 * f (Function.update (ofAges t) a (xv (↑a) z))
  refine lev_le.2 (le_of_mul_le_mul_left (le_trans ?_ up) (by simp))
  --> ⊢ 2 ^ 15 * (2 ^ 21 * (CC j (ofAges t) - m)) ≤ (2 ^ 15 - ↑w) * ↑p + ↑w * ↑q
  have := qq_pos j; have := be_pos j; have := sub_nonneg.2 hw
  --> this✝¹ : 0 < qq j;  this✝ : 0 < be j;  this : 0 ≤ 2 ^ 15 - ↑w
  simp only [lev_le, CC] at h0 h1 ⊢
  --> h0 : 2 ^ 21 * (qq j - value + qq j * G j … + be j * B j (Function.update (ofAges t) a (xv (↑a) y)) - m) ≤ ↑p
  --> h1 : 2 ^ 21 * (qq j - value + qq j * G j … + be j * B j (Function.update (ofAges t) a (xv (↑a) z)) - m) ≤ ↑q
  --> ⊢ 2 ^ 15 * (2 ^ 21 * (qq j - value + qq j * G j (ofAges t) + be j * B j (ofAges t) - m)) ≤ (2 ^ 15 - ↑w) * ↑p + ↑w * ↑q
  linear_combination (2 ^ 15 - w) * h0 + (w : ℝ) * h1 + 2 ^ 36 * (qq j * split (G_nice j) + be j * split (B_nice j))

theorem Covers.peel {h w x : ℕ} (C : Covers j h t) (M : Claims m) (T : tableOf h = 10) (S : Seats 6 (armOf w) (ageIn x · + 1) t) :
    lev m (CC j (ofAges t)) ≤ peel h w x := by
  rw [Numerics.peel]
  --> ⊢ lev m (CC j (ofAges t)) ≤ if loosest h w x < 6 then peeled h w x (loosest h w x) else 2 ^ 24
  generalize loosest h w x = k
  --> k : ℕ  ⊢ lev m (CC j (ofAges t)) ≤ if k < 6 then peeled h w x k else 2 ^ 24
  refine iteInduction (fun hk => ?_) fun _ => (M.top_CC (cube_ofAges _) j).trans (by simp)
  --> hk : k < 6  ⊢ lev m (CC j (ofAges t)) ≤ peeled h w x k
  obtain ⟨b, hb, rfl, hj, ht⟩ := C
  --> b : ℕ;  hb : b < BLOCKS;  T : tableOf (home b) = 10;  hj : cap b / 2 ^ 60 = ↑j
  --> ht : ∀ i < 10, t i ≤ ageOf (cap b) i  ⊢ lev m (CC j (ofAges t)) ≤ peeled (home b) w x k
  obtain ⟨ha, h1, h2⟩ := S.2 k hk
  --> ha : armOf w k < 10;  h1 : min (t (armOf w k)) 63 ≤ (fun x_1 => ageIn x x_1 + 1) k
  --> h2 : (fun x_1 => ageIn x x_1 + 1) k < 88
  have ax := block_axis M.F hb _ ha
  --> ax : Axis (armOf w k) (desc (home b) (armOf w k) / 2 ^ 32) (length (home b) (armOf w k))
  have E := ax.entry (i := ⟨_, ha⟩) M.F h1 h2
  --> E : Entry ⟨armOf w k, ha⟩ (desc (home b) (armOf w k) / 2 ^ 32) (length (home b) (armOf w k)) (split (desc (home b) (armOf w k) / 2 ^ 32 + (fun x_1 => ageIn x x_1 + 1) k)) (t (armOf w k))
  have pt {c} hc := ((ax.points M.F).2.2 c hc).2
  --> pt : ∀ {c : ℕ}, c < length (home b) (armOf w k) → grid (desc (home b) (armOf w k) / 2 ^ 32 + c) < 64
  have go {y u} (hy : y < 64) (C : CoversAt j (home b) u fun i => if i = armOf w k then y else t i) :
      lev m (CC j (ofAges u)) ≤ guessWith (home b) w x k y := by
    unfold guessWith Numerics.look stencil
    --> ⊢ lev m (CC j (ofAges u)) ≤ (32767 + hop 122221 0 (fun k_1 => ranked 6 (fun k => desc (home b) ((fun i => armOf w i) k)) (fun i => if i = k then y else ageIn x i + 1) k_1) guess (home b % 2 ^ 32 + origin 6 (fun k => desc (home b) ((fun i => armOf w i) k)) fun i => if i = k then y else ageIn x i + 1) 0 0) / 2 ^ 15
    refine ((C.hop M.F ⟨S.1, fun i hi => ?_⟩ drawn_ranked (by simp) rfl).lev (n := 0) (mixable_CC j) fun u p P => le_add_right (M.run P T)).trans_eq (add_zero _)
    --> i : ℕ;  hi : i < 6
    --> ⊢ armOf w i < 10 ∧ (min ((fun i => if i = armOf w k then y else t i) (armOf w i)) 63 ≤ if i = k then y else ageIn x i + 1) ∧ (if i = k then y else ageIn x i + 1) < 88
    have := S.2 i hi
    --> this : armOf w i < 10 ∧ min (t (armOf w i)) 63 ≤ (fun x_1 => ageIn x x_1 + 1) i ∧ (fun x_1 => ageIn x x_1 + 1) i < 88
    simp only [S.1.eq_iff (mem_range.2 hi) (mem_range.2 hk)] at this ⊢
    --> this : armOf w i < 10 ∧ min (t (armOf w i)) 63 ≤ ageIn x i + 1 ∧ ageIn x i + 1 < 88
    --> ⊢ armOf w i < 10 ∧ (min (if i = k then y else t (armOf w i)) 63 ≤ if i = k then y else ageIn x i + 1) ∧ …
    clear * - this hy; split <;> omega
  by_cases z : ageOf (cap b) (armOf w k) < 63
  --> z : ageOf (cap b) (armOf w k) < 63
  · have go {y} hy := go (y := y) (u := t) hy ⟨b, hb, rfl, hj, fun i hi => ⟨ht i hi, fun c => (if_neg fun e : i = armOf w k => c (e ▸ z)).ge⟩⟩
    --> go : ∀ {y : ℕ}, y < 64 → lev m (CC j (ofAges t)) ≤ guessWith (home b) w x k y
    rw [← Function.update_eq_self ⟨_, ha⟩ (ofAges t)] at go
    --> go : ∀ {y : ℕ}, y < 64 → lev m (CC j (Function.update (ofAges t) ⟨armOf w k, ha⟩ (ofAges t ⟨armOf w k, ha⟩))) ≤ guessWith (home b) w x k y
    exact lev_chord ⟨_, ha⟩ (Nat.mod_lt _ (by simp)) (le_of_eq (by ring)) (go (pt (Nat.lt_of_add_right_lt E.lt))) (go (pt E.lt))
  --> z : ¬ageOf (cap b) (armOf w k) < 63
  · have go {y} (hy : y < 64) : lev m (CC j (Function.update (ofAges t) ⟨_, ha⟩ (xv (armOf w k) y))) ≤ guessWith (home b) w x k y := by
      convert go hy ⟨b, hb, rfl, hj, fun i hi => ⟨iteInduction (motive := (· ≤ _)) (fun e => by rw [e]; omega) fun _ => ht i hi, fun _ => le_rfl⟩⟩
      --> ⊢ Function.update (ofAges t) ⟨armOf w k, ha⟩ (xv (armOf w k) y) = ofAges fun i => if i = armOf w k then y else t i
      ext i
      --> i : Fin 10
      --> ⊢ Function.update (ofAges t) ⟨armOf w k, ha⟩ (xv (armOf w k) y) i = ofAges (fun i => if i = armOf w k then y else t i) i
      by_cases z : i = armOf w k <;> simp [ofAges, Function.update_apply, Fin.ext_iff, z]
    --> go : ∀ {y : ℕ}, y < 64 → lev m (CC j (Function.update (ofAges t) ⟨armOf w k, ha⟩ (xv (armOf w k) y))) ≤ guessWith (home b) w x k y
    refine lev_chord ⟨_, ha⟩ (Nat.mod_lt (split (_ + (ageIn x k + 1)) / _) (by simp)) ?_ (go (pt (Nat.lt_of_add_right_lt E.lt))) (go (pt E.lt))
    rw [armAt_eq, ageAt_eq]
    simp only [ageIn] at E
    --> E : Entry ⟨armOf w k, ha⟩ … (length (home b) (armOf w k)) (split (desc (home b) (armOf w k) / 2 ^ 32 + ((if k < 3 then ageOf x k else 10 - k) + 1))) (t (armOf w k))
    --> ⊢ (long)
    linear_combination (mul_le_mul_of_nonneg_right (Nat.cast_le.2 (Nat.mod_le _ (2 ^ 15))) (sub_nonneg.2 E.cell.box.2.1)).trans E.cell.weight

namespace Node
variable (N : Node l b j c)
include N

theorem reached (hk : k < picks l) (ha : armOf (perm b) k = a) (hv : Holds m (target l (2 + k)) v) :
    2 ^ 15 * blend m (Numerics.oddsOf l p₀ k) a (ofAges (nextAges (agesAt b c) a)) ≤ reached l p₀ v k := by
  have L : HasLink l (2 + k) := ⟨by omega, by omega⟩
  obtain ⟨e, C⟩ := N.covers (a := a) L (by simp) (by grind)
  --> e : tableOf (link b (2 + k)) = target l (2 + k)
  --> C : Covers a (link b (2 + k)) (nextAges (agesAt b c) ↑a)
  have R {n tests} hn lt := (N.consult (n := n) (tests := tests) · L C (by simpa [show 1 ≤ 2 + k by omega] using nextAges_le _ _) hn lt |>.blend (hv e))
  --> R : ∀ {n tests : ℕ}, n ≤ breadth l (2 + k) → tests < 10 ^ (2 * n) → l < 7 → ∀ (e : ℕ), 2 ^ 15 * blend m e a (ofAges (nextAges (agesAt b c) ↑a)) ≤ ↑(Numerics.consult n tests (link b (2 + k)) (clue l p₀ (2 + k) 0) (clue l p₀ (2 + k) 1) fun p => mixed e (v p))
  simp only [Numerics.reached, N.linkOf, pickNear]
  split_ifs with hl h4
  --> hl : 6 < l
  --> ⊢ … ≤ ↑(Numerics.replay (steps l k) (16 * line l p₀ + 4 * k) (link b (2 + k)) fun a => mixed (Numerics.oddsOf l p₀ k) (v a))
  · exact (N.replay hl hk C (nextAges_le _ _)).blend (hv e) _
  --> hl : ¬6 < l;  h4 : 4 < l;  h✝ : l = 5
  --> ⊢ … ≤ ↑(Numerics.consult (breadth l 2) 2221 (link b (2 + k)) (clue l p₀ (2 + k) 0) (clue l p₀ (2 + k) 1) fun a => mixed (Numerics.oddsOf l p₀ k) (v a))
  iterate 2 exact R (by clear * -; grind [breadth]) (by interval_cases l <;> decide) (by omega) _
  --> hl : ¬6 < l;  h4 : ¬4 < l
  --> ⊢ … ≤ ↑(Numerics.consult 0 0 (link b (2 + k)) (clue l p₀ (2 + k) 0) (clue l p₀ (2 + k) 1) fun a => mixed (Numerics.oddsOf l p₀ k) (v a))
  · exact R (Nat.zero_le _) (Nat.pow_pos (by simp)) (by omega) _

theorem guessed (hk : k ≤ 1) (ne : ¬(l = 1 ∧ k = 1)) (C : Covers j (link b k) t) (ht : ∀ i, t i ≤ agesAt b c i + k) :
    ∀ ⦃f n⦄, Mixable j f → (∀ u p, Point j (link b k) u p → lev m (f (ofAges u)) ≤ guess p + n) → lev m (f (ofAges t)) ≤ guessed l p₀ k + n := by
  intro f n
  --> f : St → ℝ;  n : ℕ
  rw [Numerics.guessed, N.linkOf, N.owner, guessNear, guessFar]
  by_cases hl : l < 7
  --> hl : l < 7  ⊢ (long)
  · rw [if_pos hl]
    --> ⊢ Mixable j f → … → lev m (f (ofAges t)) ≤ (32767 + Numerics.consult (if l = 6 ∧ k = 0 then 2 else breadth l k) (if (if l = 6 ∧ k = 0 then 2 else breadth l k) = 5 then 121211111 else if (if l = 6 ∧ k = 0 then 2 else breadth l k) = 3 then 122211 else 2221) (link b k) (clue l p₀ k 0) (clue l p₀ k 1) guess) / 2 ^ 15 + n
    exact (N.consult hl ⟨by omega, ne⟩ C (by rwa [min_eq_left hk]) (by clear * -; grind [breadth]) (by clear * - hl hk; interval_cases l <;> interval_cases k <;> decide)).lev
  --> hl : ¬l < 7  ⊢ (long)
  · rw [if_neg hl]
    --> ⊢ Mixable j f → … → lev m (f (ofAges t)) ≤ (32767 + look (4 + 2 * k) (if k = 0 then 2221 else 122211) 0 (link b k) (fun k => armOf (perm b) k) (fun k_1 => ageIn (lineAges (line l p₀)) k_1 + k) guess) / 2 ^ 15 + n
    exact (C.look N.F (N.seats (by omega) N.isPerm (by omega) (fun _ _ => rfl) hk ht) (by interval_cases k <;> simp)).lev

variable (H : Claims m)
include H

theorem g_le (hl : l ≠ 1) : lev m (G j (ofAges (agesAt b c))) ≤ Numerics.guessed l p₀ 1 :=
  (lev_mono (G_le_next j _)).trans ((N.guessed le_rfl (hl ·.1) (N.coversG hl).2 (nextAges_le _ _) (n := 0) (mixable_CC j) fun u p P => le_add_right (H.run P (N.coversG hl).1)).trans_eq (add_zero _))

theorem y_le (a : Fin 10) : lev m (Q a (ofAges (agesAt b c))) ≤ Numerics.guessed l p₀ 0 + allowance (link b 0) a := by
  rw [← later_ofAges ((N.ages N.F j.2).2.1 rfl)]
  --> ⊢ lev m (Q a (later j 0 (ofAges (agesAt b c)))) ≤ Numerics.guessed l p₀ 0 + allowance (link b 0) ↑a
  have := N.guessed (m := m) (k := 0) (by simp) (by simp) N.coversY.2 (fun _ => Nat.le_add_right _ _) (n := allowance (link b 0) a) (mixable_Q j a) fun u p P => by
    --> u : ℕ → ℕ;  p : ℕ;  P : Point j (link b 0) u p
    --> ⊢ lev m (Q a (later j 0 (ofAges u))) ≤ guess p + allowance (link b 0) ↑a
    rw [later_ofAges (P.one N.F)]; /-> ⊢ lev m (Q a (ofAges u)) ≤ guess p + allowance (link b 0) ↑a -/ exact H.silly P (by simp [N.coversY.1]) a
  --> this : lev m (Q a (later j 0 (ofAges (agesAt b c)))) ≤ Numerics.guessed l p₀ 0 + allowance (link b 0) ↑a
  exact this

theorem q_le (a : Fin 10) :
    lev m (Q a (ofAges (agesAt b c))) ≤ Numerics.guessed l p₀ 0 ∧ odds (640 * l) / 2 ^ 32 ≤ odds (640 * l + (64 * a + agesAt b c a)) / 2 ^ 32 ∨
    ∃ k < picks l, Numerics.oddsOf l p₀ k = odds (640 * l + (64 * a + agesAt b c a)) ∧ ∀ ⦃v⦄, Holds m (target l (2 + k)) v →
      lev m (Q a (ofAges (agesAt b c))) ≤ backup (Numerics.oddsOf l p₀ k) (Numerics.reached l p₀ v k) + 1 - GAIN := by
  obtain ⟨k, hk, ha⟩ := (N.slot a.2).onto
  --> k : ℕ;  hk : k < 10;  ha : armOf (perm b) k = ↑a
  by_cases lt : k < picks l
  --> lt : k < picks l
  · have e := ha ▸ N.oddsOf lt
    --> e : Numerics.oddsOf l p₀ k = odds (640 * l + (64 * ↑a + agesAt b c ↑a))
    exact .inr ⟨k, lt, e, fun v hv => H.backup (e ▸ odds_ge N.F N.le (N.age_le a.2)) (N.reached lt ha hv)⟩
  --> lt : ¬k < picks l
  · obtain ⟨h1, h2⟩ := ha ▸ (N.slot hk).silly.resolve_left lt
    --> h1 : allowance (link b 0) ↑a = 0
    --> h2 : odds (640 * l) / 2 ^ 32 ≤ odds (640 * l + (64 * ↑a + (10 - k))) / 2 ^ 32
    refine .inl ⟨by have := N.y_le H a; omega, ?_⟩
    --> ⊢ odds (640 * l) / 2 ^ 32 ≤ odds (640 * l + (64 * ↑a + agesAt b c ↑a)) / 2 ^ 32
    rwa [← (N.exact hk (by grind [slots, picks])).2, ha] at h2

end Node

theorem Point.lt_core (P : Point j h t p) (F : Facts0) : tableOf h = 9 → p < CORE := by
  induction P with | mk I => exact fun e => (Node.far ⟨I, F, e, by simp, by simp⟩ (by simp)).2.1

namespace Claims
variable (H : Claims m)
include H

theorem lookCC (kind : ℕ) (hj : s / 2 ^ 60 = j) : lev m (CC j (ofAges (ageOf s))) ≤ lookCC kind s := by
  rw [Numerics.lookCC]
  --> ⊢ lev m (CC j (ofAges (ageOf s))) ≤ if tableOf (locate kind s) = 10 then (32767 + hop 22222111 0 (fun k => fair 8 (fun u => ranked 10 (fun i => desc (locate kind s) i) (fun i => ageOf s i) u) k) guess (locate kind s % 2 ^ 32 + origin 10 (fun i => desc (locate kind s) i) fun i => ageOf s i) 0 0) / 2 ^ 15 else 2 ^ 24
  refine iteInduction (fun e => ?_) fun _ => (H.top_CC (cube_ofAges _) j).trans (by simp)
  --> e : tableOf (locate kind s) = 10  ⊢ lev m (CC j (ofAges (ageOf s))) ≤ …
  exact (((covers_locate (ne_zero_of_table (by omega)) hj fun _ _ => le_rfl).at.hop H.F (seats_id fun i => ⟨le_rfl, (ageOf_le s i).step⟩)
    (drawn_ranked.le (N := 8) (by simp)) (by simp) rfl lighter_fair).lev (n := 0) (mixable_CC j)
    fun u p P => le_add_right (H.run P e)).trans_eq (add_zero _)

theorem peak : lev m (G j (ofAges t)) ≤ peak j := by
  refine (lev_mono ?_).trans (H.lookCC 21 (after_spec _ j).1)
  --> ⊢ G j (ofAges t) ≤ CC j (ofAges (ageOf (after (2 ^ 60 - 1) ↑j)))
  grw [ofAges_congr (after_spec _ j).2, ← G_le_next, ofAges_top]
  --> ⊢ G j (ofAges t) ≤ G j 0
  exact (G_nice j).anti cube_zero (cube_ofAges t) fun i => (xv_mem i _).1

theorem node (hv : Holds m (l + 1) v) (hu : Holds m 9 u) (hl : 0 < l ∧ l < 10 := by simp) : Valid m l fun p => node l p v u := by
  rintro j _ e _ _ @⟨b, c, I⟩
  --> j : Fin 10;  b : ℕ;  c : ℕ → ℕ;  I : Inside b j c;  e : tableOf (home b) = l
  --> ⊢ Word m l j (agesAt b c) ((fun p => Numerics.node l p v u) p₀)
  have N : Node l b j c := ⟨I, H.F, e, hl.1, hl.2⟩
  obtain ⟨f, hf⟩ : ∃ f : ℕ → ℕ, ∀ k, Numerics.backup (oddsOf l p₀ k) (if target l (2 + k) = l + 1 then reached l p₀ v k else reached l p₀ u k) = f k := ⟨_, fun _ => rfl⟩
  have q {k x} (h : ∀ ⦃v⦄, Holds m (target l (2 + k)) v → x ≤ Numerics.backup (oddsOf l p₀ k) (reached l p₀ v k) + 1 - GAIN) : x ≤ f k + 1 - GAIN := by
    rw [← hf]; split_ifs with z
    --> z : target l (2 + k) = l + 1  ⊢ x ≤ Numerics.backup (oddsOf l p₀ k) (reached l p₀ v k) + 1 - GAIN
    exacts [h (z ▸ hv), h (by rwa [show target l _ = 9 by clear * - z; /-> z : ¬target l (2 + k) = l + 1 -/ grind [target]])]
  simp only [Numerics.node, hf]
  --> ⊢ Word m l j (agesAt b c) (Numerics.word (if l = 1 then Numerics.peak (cap (owner l p₀) / 2 ^ 60) else guessed l p₀ 1) (max (guessed l p₀ 0) ((most (picks l) 0 fun k => f k) + 1 - GAIN)) (max (guessed l p₀ 0 - odds (640 * l) / 2 ^ 32) ((most (picks l) 0 fun k => f k + (2 ^ 32 - oddsOf l p₀ k / 2 ^ 32)) + 1 - (2 ^ 32 + GAIN))))
  refine ⟨H.word ((I.ages H.F j.2).2.1 rfl) (iteInduction (fun _ => by rw [N.owner, I.last]; exact H.peak) (N.g_le H))
    fun a => (N.q_le H a).elim (le_max_of_le_left ·.1) fun ⟨k, hk, _, h⟩ => (q h).trans (by grw [(le_most 0 f _).2 k hk, ← le_max_right]), fun a => ?_⟩
  --> a : Fin 10
  --> ⊢ lev m (Q a (ofAges (agesAt b c))) ≤ cOf … + odds (640 * l + (64 * ↑a + agesAt b c ↑a)) / 2 ^ 32
  have := H.top_Q (cube_ofAges (agesAt b c)) a
  --> this : lev m (Q a (ofAges (agesAt b c))) ≤ 4193000
  grw [← (word_ge _ _ _).2.2]
  --> ⊢ lev m (Q a (ofAges (agesAt b c))) ≤ min … 4193000 + …
  obtain h | ⟨k, hk, e, h⟩ := N.q_le H a
  --> h : lev m (Q a (ofAges (agesAt b c))) ≤ guessed l p₀ 0 ∧ odds (640 * l) / 2 ^ 32 ≤ odds (640 * l + (64 * ↑a + agesAt b c ↑a)) / 2 ^ 32
  · omega
  --> k : ℕ;  hk : k < picks l;  e : oddsOf l p₀ k = odds (640 * l + (64 * ↑a + agesAt b c ↑a))
  --> h : ∀ ⦃v : ℕ → ℕ⦄, Holds m (target l (2 + k)) v → lev m (Q a (ofAges (agesAt b c))) ≤ Numerics.backup (oddsOf l p₀ k) (reached l p₀ v k) + 1 - GAIN
  · have := q h
    --> this : lev m (Q a (ofAges (agesAt b c))) ≤ f k + 1 - GAIN
    grw [← (le_most _ _ _).2 k hk, e]; /-> ⊢ lev m (Q a (ofAges (agesAt b c))) ≤ min (max … (f k + (2 ^ 32 - …) + 1 - (2 ^ 32 + GAIN))) 4193000 + odds (640 * l + (64 * ↑a + agesAt b c ↑a)) / 2 ^ 32 -/ omega

theorem seed : Holds m 9 seed := by
  rintro j _ e _ _ @⟨b, c, I⟩
  --> j : Fin 10;  b : ℕ;  c : ℕ → ℕ;  I : Inside b j c;  e : tableOf (home b) = 9
  --> ⊢ GB m j (agesAt b c) (Numerics.seed p₀)
  have N : Node 9 b j c := ⟨I, H.F, e, by simp, by simp⟩
  rw [Numerics.seed, N.linkOf, N.linkOf, N.owner]
  --> ⊢ GB m j (agesAt b c) (Numerics.word (min (guessed 9 p₀ 1) (peel (link b 1) (perm b) (lineAges (line 9 p₀)))) (guessed 9 p₀ 0 + desc (link b 0) 10) (guessed 9 p₀ 0))
  have C := N.coversG (by simp)
  --> C : tableOf (link b 1) = 10 ∧ Covers j (link b 1) (nextAges (agesAt b c) ↑j)
  exact H.word ((I.ages H.F j.2).2.1 rfl) (le_min (N.g_le H (by simp)) ((lev_mono (G_le_next j _)).trans
    (C.2.peel H C.1 (N.seats (by simp) N.isPerm (by simp) (fun _ _ => rfl) le_rfl (nextAges_le _ _)))))
    fun a => (N.y_le H a).trans (Nat.add_le_add_left (allowance_le _ _) _)

theorem sweep (i : ℕ) : ∀ ⦃j h⦄, tableOf h = 9 → ∀ t p, Point j h t p → ∀ n, i = CORE * n + p → GB m j t (sweep i) := by
  induction i using Nat.strong_induction_on with | _ i ih
  --> ih : ∀ m_1 < i, ∀ ⦃j : Fin 10⦄ ⦃h : ℕ⦄, tableOf h = 9 → ∀ (t : ℕ → ℕ) (p : ℕ), Point j h t p → ∀ (n : ℕ), m_1 = CORE * n + p → GB m j t (Numerics.sweep m_1)
  intro j h e t p P n hi
  --> j : Fin 10;  h : ℕ;  e : tableOf h = 9;  t : ℕ → ℕ;  p : ℕ;  P : Point j h t p;  n : ℕ
  --> hi : i = CORE * n + p
  have g := (H.seed e t p P).1
  --> g : lev m (G j (ofAges t)) ≤ gOf (Numerics.seed p)
  revert hi g
  --> ⊢ i = CORE * n + p → lev m (G j (ofAges t)) ≤ gOf (Numerics.seed p) → GB m j t (Numerics.sweep i)
  obtain @⟨b, c, I⟩ := P
  --> b : ℕ;  c : ℕ → ℕ;  I : Inside b j c;  e : tableOf (home b) = 9
  --> ⊢ i = CORE * n + p₀ → lev m (G j (ofAges (agesAt b c))) ≤ gOf (Numerics.seed p₀) → GB m j (agesAt b c) (Numerics.sweep i)
  intro hi g
  --> hi : i = CORE * n + p₀;  g : lev m (G j (ofAges (agesAt b c))) ≤ gOf (Numerics.seed p₀)
  have N : Node 9 b j c := ⟨I, H.F, e, by simp, by simp⟩
  have hv x : Holds m 9 (latest (fun k => if k < i then Numerics.sweep k else 0) (i - p₀) (min p₀ x)) := fun j h e t p P => by
    --> I : Inside b j✝ c;  g : lev m (G j✝ (ofAges (agesAt b c))) ≤ gOf (Numerics.seed p₀)
    --> N : Node 9 b j✝ c;  x : ℕ;  e : tableOf h = 9
    --> ⊢ GB m j t (latest (fun k => if k < i then Numerics.sweep k else 0) (i - p₀) (min p₀ x) p)
    have : p < CORE := P.lt_core H.F e
    have lt := (N.far (by simp)).2.1
    --> lt : p₀ < size 9
    simp only [latest, show i - p₀ = CORE * n by omega]
    --> ⊢ GB m j t (if (if CORE * n < CORE then min p₀ x else NONE) ≤ p then Numerics.seed p else if (p + if p < min p₀ x then CORE * n else CORE * n - CORE) < i then Numerics.sweep (p + if p < min p₀ x then CORE * n else CORE * n - CORE) else 0)
    refine iteInduction (fun _ => H.seed e t p P) fun h1 => ?_
    --> h1 : ¬(if CORE * n < CORE then min p₀ x else NONE) ≤ p  ⊢ GB m j t (if … then … else 0)
    obtain ⟨k, hk, lt⟩ : ∃ k, (if p < min p₀ x then CORE * n else CORE * n - CORE) = CORE * k ∧ p + CORE * k < i := by
      split; /-> h✝ : p < min p₀ x  ⊢ ∃ k, CORE * n = CORE * k ∧ p + CORE * k < i -/ exacts [⟨n, by omega⟩, ⟨n - 1, by rw [Nat.mul_sub_one]; /-> h✝ : ¬p < min p₀ x  ⊢ CORE * n - CORE = CORE * n - CORE ∧ p + (CORE * n - CORE) < i -/ split_ifs at h1 <;> omega⟩]
    rw [hk, if_pos lt]; /-> ⊢ GB m j t (Numerics.sweep (p + CORE * k)) -/ exact ih _ lt e t p P k (add_comm _ _)
  have wrap n i : wrapped n i = i % CORE := by
    induction n generalizing i with rw [wrapped]
    --> hi : i✝ = CORE * n + p₀
    --> ⊢ (if 0 = 0 then i % CORE else if i < CORE then i else wrapped (0 - 1) (i - CORE)) = i % CORE
    | zero => rfl
    --> ih : ∀ (i : ℕ), wrapped n i = i % CORE
    --> ⊢ (if n + 1 = 0 then i % CORE else if i < CORE then i else wrapped (n + 1 - 1) (i - CORE)) = i % CORE
    | succ n ih => simp only [Nat.add_sub_cancel, ih, if_neg n.succ_ne_zero]; split; /-> h✝ : i < CORE  ⊢ i = i % CORE -/ exacts [(Nat.mod_eq_of_lt ‹_›).symm, (Nat.mod_eq_sub_mod (by omega)).symm]
  rw [Numerics.sweep, relax, wrap, show i % CORE = p₀ by rw [hi, Nat.mul_add_mod]; /-> ⊢ p₀ % CORE = p₀ -/ exact Nat.mod_eq_of_lt (N.far (by simp)).2.1]
  --> ⊢ GB m j (agesAt b c) (Numerics.word (gOf (Numerics.seed p₀)) (max (cOf (Numerics.seed p₀)) ((most 4 0 fun k => Numerics.backup (oddsOf 9 p₀ k) (reached 9 p₀ (fun a => latest (fun k => if k < i then Numerics.sweep k else 0) (i - p₀) (min p₀ (fence (p₀ / 720))) a) k)) + 1 - GAIN)) 0)
  refine H.word (t := agesAt b c) ((I.ages H.F j.2).2.1 rfl) g fun a => ?_
  --> a : Fin 10  ⊢ lev m (Q a (ofAges (agesAt b c))) ≤ max (cOf (Numerics.seed p₀)) …
  obtain h | ⟨k, hk : k < 4, -, h⟩ := N.q_le H a
  --> h : lev m (Q a (ofAges (agesAt b c))) ≤ guessed 9 p₀ 0 ∧ odds (640 * 9) / 2 ^ 32 ≤ odds (640 * 9 + (64 * ↑a + agesAt b c ↑a)) / 2 ^ 32
  · grw [← le_max_left, Numerics.seed, ← (word_ge _ _ _).2.2]; /-> ⊢ lev m (Q a (ofAges (agesAt b c))) ≤ min (guessed 9 p₀ 0) 4193000 -/ exact le_min h.1 (H.top_Q (cube_ofAges _) a)
  --> k : ℕ;  hk : k < 4
  --> h : ∀ ⦃v : ℕ → ℕ⦄, Holds m (target 9 (2 + k)) v → lev m (Q a (ofAges (agesAt b c))) ≤ Numerics.backup (oddsOf 9 p₀ k) (reached 9 p₀ v k) + 1 - GAIN
  · grw [← le_max_right, ← (le_most _ _ _).2 k hk]; /-> ⊢ lev m (Q a (ofAges (agesAt b c))) ≤ … + 1 - GAIN -/ exact h (by rw [show target 9 (2 + k) = 9 by clear * -; grind [target]]; /-> ⊢ Holds m 9 fun a => … -/ exact hv _)

theorem core : Holds m 9 core := fun _ _ e t p P => H.sweep _ e t p P _ rfl

theorem R8 : Valid m 8 R8 := H.node H.core H.core
theorem R7 : Valid m 7 R7 := H.node H.R8.holds H.core
theorem R6 : Valid m 6 R6 := H.node H.R7.holds H.core
theorem R5 : Valid m 5 R5 := H.node H.R6.holds H.core
theorem R4 : Valid m 4 R4 := H.node H.R5.holds H.core
theorem R3 : Valid m 3 R3 := H.node H.R4.holds H.core
theorem R2 : Valid m 2 R2 := H.node H.R3.holds H.core
theorem R1 : Valid m 1 R1 := H.node H.R2.holds H.core

theorem anyR (l : ℕ) : Valid m l (anyR l) := by
  intro j h e t p P
  --> j : Fin 10;  h : ℕ;  e : tableOf h = l;  t : ℕ → ℕ;  p : ℕ;  P : Point j h t p
  --> ⊢ Word m l j t (Numerics.anyR l p)
  have none : Word m l j t NONE := ⟨H.none, fun a => (H.top_Q (cube_ofAges t) a).trans (le_add_right (by simp [cOf, NONE]))⟩
  have go {k u w} (hu : Valid m k u) (hw : Word m l j t w) : Word m l j t (if l = k then u p else w) :=
    iteInduction (by rintro rfl; exact hu e t p P) fun _ => hw
  rw [Numerics.anyR]
  --> ⊢ Word m l j t (if l = 0 then NONE else if l = 1 then Numerics.R1 p else if l = 2 then Numerics.R2 p else if l = 3 then Numerics.R3 p else if l = 4 then Numerics.R4 p else if l = 5 then Numerics.R5 p else if l = 6 then Numerics.R6 p else if l = 7 then Numerics.R7 p else if l = 8 then Numerics.R8 p else NONE)
  exact iteInduction (fun _ => none) fun _ => go H.R1 <| go H.R2 <| go H.R3 <| go H.R4 <| go H.R5 <| go H.R6 <| go H.R7 <| go H.R8 none

theorem exceeds (C : h ≠ 0 → Covers a h (nextAges (ageOf s) a)) (e : exceeds h s a n = 0) : lev m (Q a (ofAges (ageOf s))) < n := by
  have := odds_ge (l := 0) H.F (by simp) (ageOf_le s a)
  --> this : 2 ^ 24 * pr (ofAges (ageOf s)) a ≤ ↑(odds (640 * 0 + (64 * ↑a + ageOf s ↑a)) % 2 ^ 24)
  rw [mul_zero, zero_add] at this
  --> this : 2 ^ 24 * pr (ofAges (ageOf s)) a ≤ ↑(odds (64 * ↑a + ageOf s ↑a) % 2 ^ 24)
  simp only [Numerics.exceeds, ite_zero, pow64, ← ageOf.eq_1] at e
  --> e : Numerics.backup (odds (64 * ↑a + ageOf s ↑a)) (look 10 113131314 (2 ^ 36 * (8 * (n + GAIN - 2) - odds (64 * ↑a + ageOf s ↑a) % 2 ^ 24)) h (fun i => i) (fun i => ageOf s i + 1) fun p => mixed (odds (64 * ↑a + ageOf s ↑a)) (Numerics.anyR (tableOf h) p)) + 1 - GAIN < n ∧ h ≠ 0
  exact e.1.trans_le' (H.backup this (((C e.2).look H.F (seats_id fun i => ⟨nextAges_le _ _ i, Nat.succ_le_succ (ageOf_le s i)⟩)).blend ((H.anyR _).holds rfl) _))

theorem lookPick (e : lookPick s a n = 0) : lev m (Q a (ofAges (ageOf s))) < n := H.exceeds (covers_after · fun _ _ => le_rfl) e

theorem wrongY (ht : ∀ i < 10, ageOf s i ≤ ageOf (cap b) i) (e : wrongY b s n = 0) (a : Fin 10) : lev m (Q a (ofAges (ageOf s))) < n + allowance (home b) a := by
  have e := sum_eq_zero_iff.1 (sum_eq_zero_iff.1 e (a / 5) (by grind)) (a % 5) (by grind)
  --> e : (fun a more => if TOP < more ∨ Numerics.exceeds (onward (10 * b + a)) s a (n + more) = 0 then 0 else Numerics.lookPick s a (n + more)) (5 * (↑a / 5) + ↑a % 5) (allowance (home b) (5 * (↑a / 5) + ↑a % 5)) = 0
  rw [Nat.div_add_mod] at e
  --> e : … (↑a) (allowance (home b) ↑a) = 0
  obtain ⟨h | h, -⟩ | ⟨-, h⟩ := ite_eq_iff.1 e
  --> h : TOP < allowance (home b) ↑a
  · exact (H.top_Q (cube_ofAges _) a).trans_lt (Nat.lt_add_left _ h)
  --> h : Numerics.exceeds (onward (10 * b + ↑a)) s (↑a) (n + allowance (home b) ↑a) = 0
  · rw [onward, show (10 * b + a) / 10 = b by omega, show (10 * b + a) % 10 = a by omega] at h
    --> h : Numerics.exceeds (if tableOf (home b) = 10 then 0 else locate 18 (after (cap b) ↑a)) s (↑a) (n + allowance (home b) ↑a) = 0
    exact H.exceeds (iteInduction (motive := fun h => h ≠ 0 → Covers a h _) (by simp) fun _ => (covers_after · ht)) h
  --> h : Numerics.lookPick s (↑a) (n + allowance (home b) ↑a) = 0
  · exact H.lookPick h

end Claims
end
end Sweep

end

section -- J2.Sweep.Descent


/-! The guesses hold up to any `m` up to which the anchors do. -/
namespace Sweep
open Base Numerics Finset

variable {h s v : ℕ} {j : Fin 10} {m : ℝ}

theorem Claims.dated (H : Claims m) (kind : ℕ) (hj : s / 2 ^ 60 = j) (a : Fin 10) (hv : v ≤ 63) :
    lev m (CC j (Function.update (ofAges (ageOf s)) a (xv a v))) ≤ Numerics.lookCC kind (dated s a v) := by
  obtain ⟨h1, h2⟩ : Numerics.dated s a v / 2 ^ 60 = s / 2 ^ 60 ∧ ∀ i < 10, ageOf (Numerics.dated s a v) i = if i = a then v else ageOf s i :=
    Fast.unpack (b := 64) rfl (by grind [ageOf_le])
  convert H.lookCC kind (h1.trans hj)
  --> ⊢ Function.update (ofAges (ageOf s)) a (xv (↑a) v) = ofAges (ageOf (Numerics.dated s (↑a) v))
  ext i
  --> i : Fin 10
  --> ⊢ Function.update (ofAges (ageOf s)) a (xv (↑a) v) i = ofAges (ageOf (Numerics.dated s (↑a) v)) i
  by_cases z : i = a <;> simp [ofAges, h2, z, Fin.val_inj]

theorem Claims.lookMove (H : Claims m) (kind : ℕ) (hj : s / 2 ^ 60 = j) (x : ℕ) : lev m (CC j (ofAges (ageOf s))) ≤ lookMove kind s x := by
  rw [Numerics.lookMove]
  --> ⊢ lev m (CC j (ofAges (ageOf s))) ≤ if ageOf x 2 < 10 ∧ ↑(2 ^ 15 - x / 2 ^ 18 % 2 ^ 15) * xv (ageOf x 2) (ageOf x 0) + ↑(x / 2 ^ 18 % 2 ^ 15) * xv (ageOf x 2) (ageOf x 1) ≤ ↑(2 ^ 15) * xv (ageOf x 2) (ageAt s (ageOf x 2)) then chord (x / 2 ^ 18 % 2 ^ 15) (Numerics.lookCC kind (Numerics.dated s (ageOf x 2) (ageOf x 0))) (Numerics.lookCC kind (Numerics.dated s (ageOf x 2) (ageOf x 1))) else 2 ^ 24
  refine iteInduction (fun ⟨ha, le⟩ => ?_) fun _ => (H.top_CC (cube_ofAges _) j).trans (by simp)
  --> x✝ : ageOf x 2 < 10 ∧ ↑(2 ^ 15 - x / 2 ^ 18 % 2 ^ 15) * xv (ageOf x 2) (ageOf x 0) + ↑(x / 2 ^ 18 % 2 ^ 15) * xv (ageOf x 2) (ageOf x 1) ≤ ↑(2 ^ 15) * xv (ageOf x 2) (ageAt s (ageOf x 2))
  --> ha : ageOf x 2 < 10
  --> le : ↑(2 ^ 15 - x / 2 ^ 18 % 2 ^ 15) * xv (ageOf x 2) (ageOf x 0) + ↑(x / 2 ^ 18 % 2 ^ 15) * xv (ageOf x 2) (ageOf x 1) ≤ ↑(2 ^ 15) * xv (ageOf x 2) (ageAt s (ageOf x 2))
  --> ⊢ lev m (CC j (ofAges (ageOf s))) ≤ …
  exact lev_chord ⟨_, ha⟩ (Nat.mod_lt _ (by simp)) (by rw [Nat.cast_sub (by omega)] at le; /-> le : (↑(2 ^ 15) - ↑(x / 2 ^ 18 % 2 ^ 15)) * xv (ageOf x 2) (ageOf x 0) + … ≤ …  ⊢ (2 ^ 15 - ↑(x / 2 ^ 18 % 2 ^ 15)) * xv (↑⟨ageOf x 2, ha⟩) (ageOf x 0) + ↑(x / 2 ^ 18 % 2 ^ 15) * xv (↑⟨ageOf x 2, ha⟩) (ageOf x 1) ≤ 2 ^ 15 * xv (↑⟨ageOf x 2, ha⟩) (ageOf s ↑⟨ageOf x 2, ha⟩) -/ exact_mod_cast le)
    (H.dated kind hj _ (ageOf_le x 0)) (H.dated kind hj _ (ageOf_le x 1))

theorem Claims.excuse (H : Claims (m + 1 / 2 ^ 21)) (A : Anchored m) (hj : s / 2 ^ 60 = j) (e : excuse h s v = 0) :
    lev m (CC j (ofAges (ageOf s))) ≤ v := by
  obtain ⟨h1, h2, h3⟩ | lt | lt := ite_zero.1 e
  --> h1 : bisect (2 ^ 16) 0 s < ANCHORS;  h2 : anchorKey (bisect (2 ^ 16) 0 s) = s
  --> h3 : anchorValue (bisect (2 ^ 16) 0 s) ≤ v
  · exact (h2 ▸ A _ h1 j) hj |>.trans h3
  --> lt : Numerics.lookMove (desc h 14) s (moveAt h s v) < v
  · exact lev_lower ((H.lookMove _ hj _).trans_lt lt)
  --> lt : Numerics.lookCC (desc h 12) s < v
  · exact lev_lower ((H.lookCC _ hj).trans_lt lt)

def JobsSound : Prop := ∀ ⦃m⦄, Claims (m + 1 / 2 ^ 21) → Anchored m → ∀ ⦃b j c⦄, Inside b j c → b < JOBS → tableOf (home b) = 10 →
  lev m (CC j (ofAges (agesAt b c))) ≤ guess (place (home b) c)

theorem Claims.lower (H : Claims (m + 1 / 2 ^ 21)) (J : JobsSound) (A : Anchored m) : Claims m := by
  have F := H.F
  --> F : Facts0
  have f1 := (by fact F : _ < GAIN ∧ _)
  --> f1 : 1380000 < GAIN ∧ ∀ a < 10, Numerics.lookPick (2 ^ 60 - 1) a TOP = 0
  have f2 := (by fact F : ∀ b < BLOCKS, _ ∧ _)
  --> f2 : ∀ b < BLOCKS, home b / 2 ^ 36 < SHAPES ∧ cap b / 2 ^ 60 < 10 ∧ (b < GUESSED ∨ tableOf (home b) < 10) ∧ capOk (cap b) = 1
  have f3 := (by fact F : ∀ b < GUESSED, _ ∨ _)
  --> f3 : ∀ b < GUESSED, b < JOBS ∧ tableOf (home b) = 10 ∨ errors 10 10 b 654820258320 0 (2 ^ 60 * (cap b / 2 ^ 60)) 0 = 0
  have arm : ∀ k < 10, armOf 654820258320 k = k := by decide
  replace f3 {b j c} (I : Inside b j c) (h : 10 ≤ tableOf (home b)) : b < JOBS ∧ tableOf (home b) = 10 ∨
      ∃ s : ℕ, s / 2 ^ 60 = j ∧ (∀ i < 10, ageOf s i = agesAt b c i) ∧ wrong b 0 s (∑ i ∈ range 10, c i * stride (home b) i) = 0 :=
    (f3 b ((f2 b I.lt).2.2.1.resolve_right h.not_gt)).imp_right fun z => by
      --> b : ℕ;  j : Fin 10;  c : ℕ → ℕ;  I : Inside b j c;  h : 10 ≤ tableOf (home b)
      --> z : errors 10 10 b 654820258320 0 (2 ^ 60 * (cap b / 2 ^ 60)) 0 = 0
      --> ⊢ ∃ s, s / 2 ^ 60 = ↑j ∧ (∀ i < 10, ageOf s i = agesAt b c i) ∧ wrong b 0 s (∑ i ∈ range 10, c i * stride (home b) i) = 0
      have := I.right F (fun k hk => (arm k hk).trans_lt hk) (I.last ▸ z)
      --> this : ∃ s, s / 64 ^ 10 = ↑j ∧ (∀ k < 10, ageOf s k = agesAt b c (armOf 654820258320 k)) ∧ wrong b 0 s (∑ k ∈ range 10, c (armOf 654820258320 k) * stride (home b) (armOf 654820258320 k)) = 0
      rw [sum_congr rfl fun k hk => by rw [arm k (mem_range.1 hk)]] at this
      --> this : ∃ s, s / 64 ^ 10 = ↑j ∧ … ∧ wrong b 0 s (∑ k ∈ range 10, c k * stride (home b) k) = 0
      simpa +contextual [arm] using this
  refine ⟨F, H.gain, lev_lower ?_, ?_, ?_⟩
  --> ⊢ lev (m + 1 / 2 ^ 21) 0 < 4193000
  · have := H.lookPick (f1.2 _ (opt 0).2)
    --> this : lev (m + 1 / 2 ^ 21) (Q (opt 0) (ofAges (ageOf (2 ^ 60 - 1)))) < TOP
    rwa [ofAges_top, ← V_eq cube_zero, V_zero] at this
  --> ⊢ ∀ ⦃j : Fin 10⦄ ⦃h : ℕ⦄ ⦃t : ℕ → ℕ⦄ ⦃p : ℕ⦄, Point j h t p → tableOf h = 10 → lev m (CC j (ofAges t)) ≤ guess p
  · rintro j _ _ _ ⟨I⟩ e
    --> j : Fin 10;  b✝ : ℕ;  c✝ : ℕ → ℕ;  I : Inside b✝ j c✝;  e : tableOf (home b✝) = 10
    --> ⊢ lev m (CC j (ofAges (agesAt b✝ c✝))) ≤ guess (place (home b✝) c✝)
    obtain z | ⟨s, h1, h2, h3⟩ := f3 I e.ge
    --> z : b✝ < JOBS ∧ tableOf (home b✝) = 10
    · exact J H A I z.1 e
    --> s : ℕ;  h1 : s / 2 ^ 60 = ↑j;  h2 : ∀ i < 10, ageOf s i = agesAt b✝ c✝ i
    --> h3 : wrong b✝ 0 s (∑ i ∈ range 10, c✝ i * stride (home b✝) i) = 0
    rw [wrong, if_neg (by omega), if_pos e] at h3
    --> h3 : Numerics.excuse (home b✝) s (guess (home b✝ % 2 ^ 32 + ∑ i ∈ range 10, c✝ i * stride (home b✝) i)) = 0
    exact ofAges_congr h2 ▸ H.excuse A h1 h3
  --> ⊢ ∀ ⦃j : Fin 10⦄ ⦃h : ℕ⦄ ⦃t : ℕ → ℕ⦄ ⦃p : ℕ⦄, Point j h t p → 10 < tableOf h → ∀ (a : Fin 10), lev m (Q a (ofAges t)) ≤ guess p + allowance h ↑a
  · rintro j _ _ _ ⟨I⟩ e a
    --> j : Fin 10;  b✝ : ℕ;  c✝ : ℕ → ℕ;  I : Inside b✝ j c✝;  e : 10 < tableOf (home b✝);  a : Fin 10
    --> ⊢ lev m (Q a (ofAges (agesAt b✝ c✝))) ≤ guess (place (home b✝) c✝) + allowance (home b✝) ↑a
    obtain ⟨s, -, h2, h3⟩ := (f3 I e.le).resolve_left (by omega)
    --> s : ℕ;  h2 : ∀ i < 10, ageOf s i = agesAt b✝ c✝ i
    --> h3 : wrong b✝ 0 s (∑ i ∈ range 10, c✝ i * stride (home b✝) i) = 0
    rw [wrong, if_pos e] at h3
    --> h3 : Numerics.wrongY b✝ s (guess (home b✝ % 2 ^ 32 + ∑ i ∈ range 10, c✝ i * stride (home b✝) i)) = 0
    exact ofAges_congr h2 ▸ lev_lower (H.wrongY (fun i hi => (h2 i hi).trans_le (I.ages F hi).1) h3 a)

theorem claims_of_jobs (J : JobsSound) (F : Facts0) (gain : GAIN ≤ 2 ^ 21 * value) (A : Anchored m) : Claims m := by
  refine descent (M := 11) (δ := 1 / 2 ^ 21) (by simp) (fun m h => ?_)
    fun m' h H => H.lower J fun c hc j hj => le_trans (Nat.ceil_mono (by linarith)) (A c hc j hj)
  --> A : Anchored m✝;  h : m ≥ 11
  have {y n} (hy : y ≤ 11) : lev m y ≤ n := lev_le.2 (by linarith [n.cast_nonneg (α := ℝ)])
  exact ⟨F, gain, this (by simp), fun j _ t _ _ _ => this (CC_mem (cube_ofAges t) j).2,
    fun _ _ t _ _ _ a => this (by linarith [Q_le_V (cube_ofAges t) a, V_nonpos (cube_ofAges t)])⟩

theorem upper_of_jobs (J : JobsSound) (F : Facts0) (none : ANCHORS = 0) : 2 ^ 21 * value < GAIN := by
  by_contra! gain
  --> gain : ↑GAIN ≤ 2 ^ 21 * value  ⊢ False
  have := lev_le.1 (claims_of_jobs (m := -9) J F gain (by simp [Anchored, none])).top
  --> this : 2 ^ 21 * (0 - -9) ≤ ↑4193000
  norm_num at this

end Sweep

end

section -- J2.Engine.Lookups



/-! The deterministic tables give the engine what it needs (tables.num). This file needs `join`. -/
namespace Sweep.Lookups
open Base Numerics Finset Fast
open Engine (X cube_X Bounds Tables)
noncomputable section

variable {s b q o w k n d lo hi : ℕ} {j : Fin 10} {m : ℝ} {f : St → ℝ} {t : ℕ → ℕ}

theorem key_spec (h : k < 10) : ageOf (mc_keyOf lo hi) k = min (mc_since lo hi k) 62 + 1 := by
  refine .trans (congrArg (Fast.lane 64 · k) (sum_congr rfl fun k _ => ?_)) (lane_pack (a := fun i => min (mc_since lo hi i) 62 + 1) (by omega) h)
  --> h : k✝ < 10;  x✝ : k ∈ range 10
  --> ⊢ mc_lanes (256 * k + mc_since lo hi k) = 64 ^ k * (fun i => min (mc_since lo hi i) 62 + 1) k
  have := Engine.since_lt lo hi k
  --> this : mc_since lo hi k < 256
  exact congrArg₂ (64 ^ · * ·) (by omega) (by dsimp only; /-> ⊢ min ((256 * k + mc_since lo hi k) % 256) 62 + 1 = min (mc_since lo hi k) 62 + 1 -/ omega)

theorem le_key (hf : Nice f) (lo hi : ℕ) : f (X lo hi) ≤ f (ofAges (ageOf (mc_keyOf lo hi))) :=
  hf.anti (cube_ofAges _) (cube_X _ _) fun i => by
    --> ⊢ ofAges (ageOf (mc_keyOf lo hi)) i ≤ X lo hi i
    rw [ofAges, key_spec i.2, xv_eq]; split
    --> h✝ : min (mc_since lo hi ↑i) 62 + 1 < 63  ⊢ lam i ^ (min (mc_since lo hi ↑i) 62 + 1) ≤ X lo hi i
    exacts [by rw [X, Engine.level_eq, if_pos (by omega), min_eq_left (by omega)], (cube_X _ _ i).1]

theorem checked (F : Facts0) : mc_tablesOk = 1 := by fact F

theorem track_fits (H : mc_allFit n w s ≠ 0) :
    mc_newest (mc_track n lo hi w) ≠ 0 → mc_fits (mc_track n lo hi w) (s + pack 64 n fun i => mc_rough (mc_since lo hi i)) ≠ 0 := by
  induction n using Nat.strong_induction_on generalizing w s with | _ n ih =>
  --> ih : ∀ m < n, ∀ {s w : ℕ}, mc_allFit m w s ≠ 0 → mc_newest (mc_track m lo hi w) ≠ 0 → mc_fits (mc_track m lo hi w) (s + pack 64 m fun i => mc_rough (mc_since lo hi i)) ≠ 0
  rw [mc_allFit] at H; rw [mc_track]; split
  --> H : (if mc_clash n w ≠ 0 then 1 else if n = 0 then if mc_newest w = 0 then 1 else mc_fits w s else ∏ t_ ∈ range 9, mc_allFit (n - 1) (w + mc_trail (256 * (n - 1) + t_)) (s + pow64 (n - 1) * mc_rough t_)) ≠ 0
  --> h✝ : mc_clash n w ≠ 0
  --> ⊢ mc_newest 0 ≠ 0 → mc_fits 0 (s + pack 64 n fun i => mc_rough (mc_since lo hi i)) ≠ 0
  · simp [mc_newest]
  --> H : (if mc_clash n w ≠ 0 then 1 else if n = 0 then if mc_newest w = 0 then 1 else mc_fits w s else ∏ t_ ∈ range 9, mc_allFit (n - 1) (w + mc_trail (256 * (n - 1) + t_)) (s + pow64 (n - 1) * mc_rough t_)) ≠ 0
  --> h✝ : ¬mc_clash n w ≠ 0
  --> ⊢ mc_newest (if n = 0 then w else mc_track (n - 1) lo hi (w + mc_trail (256 * (n - 1) + mc_since lo hi (n - 1)))) ≠ 0 → mc_fits (if n = 0 then w else mc_track (n - 1) lo hi (w + mc_trail (256 * (n - 1) + mc_since lo hi (n - 1)))) … ≠ 0
  rw [if_neg ‹_›] at H
  --> H : (if n = 0 then … else …) ≠ 0
  obtain _ | n := n
  --> ih : ∀ m < 0, ∀ {s w : ℕ}, mc_allFit m w s ≠ 0 → mc_newest (mc_track m lo hi w) ≠ 0 → mc_fits (mc_track m lo hi w) (s + pack 64 m fun i => mc_rough (mc_since lo hi i)) ≠ 0
  --> H : (if 0 = 0 then … else ∏ t_ ∈ range 9, mc_allFit (0 - 1) (w + mc_trail (256 * (0 - 1) + t_)) (s + pow64 (0 - 1) * mc_rough t_)) ≠ 0
  --> h✝ : ¬mc_clash 0 w ≠ 0
  --> ⊢ mc_newest (if 0 = 0 then w else mc_track (0 - 1) lo hi (w + mc_trail (256 * (0 - 1) + mc_since lo hi (0 - 1)))) ≠ 0 → mc_fits (if 0 = 0 then w else mc_track (0 - 1) lo hi (w + mc_trail (256 * (0 - 1) + mc_since lo hi (0 - 1)))) (s + pack 64 0 …) ≠ 0
  · exact fun c => by rwa [if_pos rfl, if_neg (by exact c)] at H
  --> ih : ∀ m < n + 1, …
  --> H : (if n + 1 = 0 then … else ∏ t_ ∈ range 9, mc_allFit (n + 1 - 1) (w + mc_trail (256 * (n + 1 - 1) + t_)) (s + pow64 (n + 1 - 1) * mc_rough t_)) ≠ 0
  --> h✝ : ¬mc_clash (n + 1) w ≠ 0
  --> ⊢ mc_newest (if n + 1 = 0 then w else mc_track (n + 1 - 1) lo hi (w + mc_trail (256 * (n + 1 - 1) + mc_since lo hi (n + 1 - 1)))) ≠ 0 → mc_fits (if n + 1 = 0 then w else mc_track (n + 1 - 1) lo hi (w + mc_trail (256 * (n + 1 - 1) + mc_since lo hi (n + 1 - 1)))) (s + pack 64 (n + 1) …) ≠ 0
  have lt := Engine.since_lt lo hi n
  --> lt : mc_since lo hi n < 256
  simp only [n.add_one_ne_zero, if_false, prod_ne_zero_iff, Nat.add_sub_cancel] at H ⊢
  --> H : ∀ a ∈ range 9, mc_allFit n (w + mc_trail (256 * n + a)) (s + pow64 n * mc_rough a) ≠ 0
  --> ⊢ mc_newest (mc_track n lo hi (w + mc_trail (256 * n + mc_since lo hi n))) ≠ 0 → mc_fits (mc_track n lo hi (w + mc_trail (256 * n + mc_since lo hi n))) … ≠ 0
  replace ih := ih n n.lt_succ_self (H (min (mc_since lo hi n) 8) (by simp))
  --> ih : mc_newest (mc_track n lo hi (w + mc_trail (256 * n + min (mc_since lo hi n) 8))) ≠ 0 → mc_fits (mc_track n lo hi (w + mc_trail (256 * n + min (mc_since lo hi n) 8))) (s + pow64 n * mc_rough (min (mc_since lo hi n) 8) + pack 64 n …) ≠ 0
  rw [pack, sum_range_succ, ← add_assoc, add_right_comm]
  --> ⊢ … → mc_fits … (s + 64 ^ n * mc_rough (mc_since lo hi n) + ∑ x ∈ range n, 64 ^ x * mc_rough (mc_since lo hi x)) ≠ 0
  generalize mc_since lo hi n = t at ih lt ⊢
  --> t : ℕ
  --> ih : mc_newest (mc_track n lo hi (w + mc_trail (256 * n + min t 8))) ≠ 0 → mc_fits (mc_track n lo hi (w + mc_trail (256 * n + min t 8))) (s + pow64 n * mc_rough (min t 8) + …) ≠ 0
  --> lt : t < 256
  --> ⊢ mc_newest (mc_track n lo hi (w + mc_trail (256 * n + t))) ≠ 0 → mc_fits (mc_track n lo hi (w + mc_trail (256 * n + t))) (s + 64 ^ n * mc_rough t + …) ≠ 0
  rwa [show mc_rough t = mc_rough (min t 8) by clear * -; grind [mc_rough],
    show mc_trail (256 * n + t) = mc_trail (256 * n + min t 8) from ite_congr (propext (by omega)) (fun _ => congrArg _ (by omega)) fun _ => rfl]

theorem tracked (F : Facts0) (h : mc_newest (mc_track 10 lo hi 0) = k + 1) : ∃ s, mc_fits (mc_track 10 lo hi 0) s ≠ 0 ∧
    ∀ i < 10, ageOf s i = ageOf (mc_keyOf lo hi) i ∨ 8 < ageOf (mc_keyOf lo hi) i ∧ ageOf s i = 63 :=
  ⟨_, track_fits (ite_one.1 (checked F)).1 (by omega), fun i hi => by
    --> ⊢ ageOf (0 + pack 64 10 fun i => mc_rough (mc_since lo hi✝ i)) i = ageOf (mc_keyOf lo hi✝) i ∨ 8 < ageOf (mc_keyOf lo hi✝) i ∧ ageOf (0 + pack 64 10 fun i => mc_rough (mc_since lo hi✝ i)) i = 63
    rw [key_spec hi, zero_add, ageOf, ← Fast.lane, lane_pack _ hi] <;> clear h <;> grind [mc_rough]⟩

theorem ageFor_eq (h : k < 10) : mc_ageFor s k = ageOf s k := by interval_cases k <;> simp [mc_ageFor, mc_aligner, ageOf] <;> omega

/-- 1 if point `r` of the `2¹⁵` takes leg `k`. -/
def moved (key : ℕ → ℕ) (r k : ℕ) : ℕ := if r < tilt (k + 1) (2 ^ 15) 0 key then 1 else 0

def total (key : ℕ → ℕ) (n q p k : ℕ) (f : ℕ → ℕ) : ℕ :=
  ∑ r ∈ range (tilt k (2 ^ 15) 0 key), f (p + ∑ i ∈ range n, moved key r i * (mc_seat q (key i % 16) % 2 ^ 26))

theorem roam_eq {k} (hk : k ≤ n) (f : ℕ → ℕ → ℕ) (done : ℕ → ℕ → ℕ → ℕ) (p a g b c : ℕ)
    (ha : tilt k (2 ^ 15) 0 t = 0 ∨ a = p + ∑ i ∈ range k, mc_seat q (t i % 16) % 2 ^ 26) : mc_roam (n - k) k q t f done a g b c =
    done (g + total t n q p k (f 0)) (b + total t n q p k (f 1)) (c + total t n q p k (f 2)) := by
  have anti := @tilt_anti (2 ^ 15) t
  --> anti : Antitone fun x => tilt x (2 ^ 15) 0 t
  have next {V} (h : V = tilt (k + 1) (2 ^ 15) 0 t ∨ n - k = 0) (f : ℕ → ℕ) :
      ∑ r ∈ Ico V (tilt k (2 ^ 15) 0 t), f (p + ∑ i ∈ range n, moved t r i * (mc_seat q (t i % 16) % 2 ^ 26)) =
      (tilt k (2 ^ 15) 0 t - V) * f a := by
    rcases ha with none | rfl
    --> none : tilt k (2 ^ 15) 0 t = 0
    · simp only [none, Ico_eq_empty_of_le V.zero_le, sum_empty, Nat.zero_sub, zero_mul]
    --> ⊢ … = (tilt k (2 ^ 15) 0 t - V) * f (p + ∑ i ∈ range k, mc_seat q (t i % 16) % 2 ^ 26)
    rw [← Nat.card_Ico]
    --> ⊢ … = #(Ico V (tilt k (2 ^ 15) 0 t)) * …
    refine sum_eq_card_nsmul fun r hr => ?_
    --> r : ℕ;  hr : r ∈ Ico V (tilt k (2 ^ 15) 0 t)
    --> ⊢ f (p + ∑ i ∈ range n, moved t r i * (mc_seat q (t i % 16) % 2 ^ 26)) = f (p + ∑ i ∈ range k, mc_seat q (t i % 16) % 2 ^ 26)
    simp only [moved, boole_mul, ← sum_filter]; congr 3; ext i
    --> i : ℕ  ⊢ i ∈ {a ∈ range n | r < tilt (a + 1) (2 ^ 15) 0 t} ↔ i ∈ range k
    have := @anti (i + 1) k; have := @anti (k + 1) (i + 1)
    --> this✝ : i + 1 ≤ k → (fun x => tilt x (2 ^ 15) 0 t) k ≤ (fun x => tilt x (2 ^ 15) 0 t) (i + 1)
    --> this : k + 1 ≤ i + 1 → (fun x => tilt x (2 ^ 15) 0 t) (i + 1) ≤ (fun x => tilt x (2 ^ 15) 0 t) (k + 1)
    simp only [mem_Ico, mem_filter, mem_range] at *; /-> this✝ : i + 1 ≤ k → tilt k (2 ^ 15) 0 t ≤ tilt (i + 1) (2 ^ 15) 0 t;  this : k + 1 ≤ i + 1 → tilt (i + 1) (2 ^ 15) 0 t ≤ tilt (k + 1) (2 ^ 15) 0 t;  hr : V ≤ r ∧ r < tilt k (2 ^ 15) 0 t  ⊢ i < n ∧ r < tilt (i + 1) (2 ^ 15) 0 t ↔ i < k -/ omega
  rw [mc_roam]; dsimp only; split
  --> h✝ : n - k = 0 ∨ mc_gate (n - k) k = 1 ∧ t k < 2 ^ 48
  --> ⊢ done (g + tilt k (2 ^ 15) 0 t * f 0 a) (b + tilt k (2 ^ 15) 0 t * f 1 a) (c + tilt k (2 ^ 15) 0 t * f 2 a) = …
  next stop => simp only [total, range_eq_Ico (tilt ..), next (stop.symm.imp_left fun h => (tilt_stop (Nat.div_eq_of_lt h.2)).symm), Nat.sub_zero]
  --> h✝ : ¬(n - k = 0 ∨ mc_gate (n - k) k = 1 ∧ t k < 2 ^ 48)
  --> ⊢ mc_roam (n - k - 1) (k + 1) q t f done (mc_onward (n - k) k q t a) (g + (tilt k (2 ^ 15) 0 t - tilt (k + 1) (2 ^ 15) 0 t) * f 0 a) (b + (tilt k (2 ^ 15) 0 t - tilt (k + 1) (2 ^ 15) 0 t) * f 1 a) (c + (tilt k (2 ^ 15) 0 t - tilt (k + 1) (2 ^ 15) 0 t) * f 2 a) = …
  next go =>
    --> go : ¬(n - k = 0 ∨ mc_gate (n - k) k = 1 ∧ t k < 2 ^ 48)
    have on : tilt (k + 1) (2 ^ 15) 0 t = 0 ∨ mc_onward (n - k) k q t a = p + ∑ i ∈ range (k + 1), mc_seat q (t i % 16) % 2 ^ 26 := by
      by_cases h : 2 ^ 48 ≤ t k
      --> h : 2 ^ 48 ≤ t k
      · refine ha.imp (fun e => Nat.le_zero.1 ((anti (k.le_add_right 1)).trans e.le)) fun e => ?_
        --> e : a = p + ∑ i ∈ range k, mc_seat q (t i % 16) % 2 ^ 26
        --> ⊢ mc_onward (n - k) k q t a = p + ∑ i ∈ range (k + 1), mc_seat q (t i % 16) % 2 ^ 26
        rw [mc_onward, if_pos (.inr h), e, sum_range_succ, mul_one, add_assoc]
      --> h : ¬2 ^ 48 ≤ t k
      · exact .inl (tilt_stop (Nat.div_eq_of_lt (not_le.1 h)))
    rw [Nat.sub_sub, roam_eq (by omega) f done p _ _ _ _ on]
    --> ⊢ done (g + … + total t n q p (k + 1) (f 0)) (b + … + total t n q p (k + 1) (f 1)) (c + … + total t n q p (k + 1) (f 2)) = …
    simp only [total, ← sum_range_add_sum_Ico _ (anti (k.le_add_right 1)), next (.inl rfl)]
    congr 1 <;> ring
termination_by n - k

theorem sum_seats {ρ f g : ℕ → ℕ} (u : ℕ → ℕ) (hn : n ≤ 10) (h : ∀ a < 10, ρ a < 10 ∧ u (ρ a) = a ∧ f (ρ a) = g a) (z : ∀ a < 10, ρ a < n ∨ g a = 0) :
    ∑ i ∈ range n, f i = ∑ a ∈ range 10, g a := by
  have inj : Set.InjOn ρ (range 10) := by intro a _ b _; /-> a : ℕ;  a✝¹ : a ∈ ↑(range 10);  b : ℕ;  a✝ : b ∈ ↑(range 10)  ⊢ ρ a = ρ b → a = b -/ grind
  have onto := surjOn_of_injOn_of_card_le (t := range 10) ρ (by intro; grind) inj le_rfl
  --> onto : Set.SurjOn ρ ↑(range 10) ↑(range 10)
  refine (sum_bij_ne_zero (fun a _ _ => ρ a) (by grind) (by grind) (fun i hi => ?_) (by grind)).symm
  --> i : ℕ;  hi : i ∈ range n  ⊢ f i ≠ 0 → ∃ a, ∃ (_ : a ∈ range 10) (_ : g a ≠ 0), ρ a = i
  obtain ⟨a, ha, rfl⟩ := @onto i (by grind)
  --> a : ℕ;  ha : a ∈ ↑(range 10);  hi : ρ a ∈ range n
  --> ⊢ f (ρ a) ≠ 0 → ∃ a_2, ∃ (_ : a_2 ∈ range 10) (_ : g a_2 ≠ 0), ρ a_2 = ρ a
  exact fun _ => ⟨a, ha, by grind, rfl⟩

/-- The points `c r` of block `b` are a stencil for `t`. -/
structure Spread (b : ℕ) (j : Fin 10) (t : ℕ → ℕ) (c : ℕ → ℕ → ℕ) : Prop where
  inside : ∀ r, Inside b j (c r)
  stencil : Stencil (2 ^ 15) (fun r => ofAges (agesAt b (c r))) (ofAges t)

theorem Spread.le {c} {v : ℕ → ℕ} (S : Spread b j t c) (F : Facts0) (hf : Mixable j f) (hv : ∀ r, lev m (f (ofAges (agesAt b (c r)))) ≤ v r) :
    2 ^ 36 * (f (ofAges t) - m) ≤ (∑ r ∈ range (2 ^ 15), v r : ℕ) := by
  grw [Nat.cast_sum, ← sum_le_sum fun r _ => lev_le.1 (hv r), ← mul_sum, sum_sub_distrib, ← hf S.2 (cube_ofAges _) fun r => (Point.mk (S.1 r)).old F]
  --> ⊢ 2 ^ 36 * (f (ofAges t) - m) ≤ 2 ^ 21 * (↑(2 ^ 15) * f (ofAges t) - ∑ x ∈ range (2 ^ 15), m)
  rw [sum_const, card_range, nsmul_eq_mul]; push_cast; /-> ⊢ 2 ^ 36 * (f (ofAges t) - m) ≤ 2 ^ 21 * (32768 * f (ofAges t) - 32768 * m) -/ linarith

theorem lev_up {y : ℝ} (h : 2 ^ 36 * (y - m) ≤ n) : lev m y ≤ (32767 + n) / 2 ^ 15 := by
  have : (n : ℝ) ≤ 2 ^ 15 * ((32767 + n) / 2 ^ 15 : ℕ) := by norm_cast; /-> ⊢ n ≤ 2 ^ 15 * ((32767 + n) / 2 ^ 15) -/ omega
  exact lev_le.2 (by linarith)

theorem spread (hb : b < BLOCKS) (hj : cap b / 2 ^ 60 = j) (ht : ∀ i < 10, t i ≤ ageOf (cap b) i) {e ρ key : ℕ → ℕ} (inj : (fun a : Fin 10 => ρ a).Injective)
    (E : ∀ a : Fin 10, Entry a (desc (home b) a / 2 ^ 32) (length (home b) a) (e a) (t a)) (hk : ∀ a < 10, key (ρ a) / 2 ^ 26 = e a / 2 ^ 26) :
    (∀ r, ∀ a < 10, moved key r (ρ a) ≤ min 1 (e a / 2 ^ 48)) ∧ Spread b j t fun r a => e a / 2 ^ 26 % 32 + moved key r (ρ a) := by
  have up {r a} (ha : a < 10) (c : r < tilt (ρ a + 1) (2 ^ 15) 0 key) : min 1 (e a / 2 ^ 48) = 1 := by
    have := mt tilt_stop c.pos.ne'; have := hk a ha; /-> this✝ : ¬key (ρ a) / 2 ^ 48 = 0;  this : key (ρ a) / 2 ^ 26 = e a / 2 ^ 26 -/ omega
  have le r a (ha : a < 10) : moved key r (ρ a) ≤ min 1 (e a / 2 ^ 48) := by rw [moved]; split; /-> h✝ : r < tilt (ρ a + 1) (2 ^ 15) 0 key  ⊢ 1 ≤ min 1 (e a / 2 ^ 48) -/ exacts [(up ha ‹_›).ge, Nat.zero_le _]
  refine ⟨le, fun r => ⟨hb, hj, fun a ha => (E ⟨a, ha⟩).lt.trans_le' (Nat.add_le_add_left (le r a ha) _)⟩, ?_⟩
  --> ⊢ Stencil (2 ^ 15) (fun r => ofAges (agesAt b fun a => e a / 2 ^ 26 % 32 + moved key r (ρ a))) (ofAges t)
  have st := tilt_stencil' (S := 2 ^ 15) (n := univ.sup (fun a : Fin 10 => ρ a) + 1) (s := key) (e := fun a => key (ρ a)) inj
    fun a => Eq.subst (motive := (Cell a · _ _ _)) (by have := (E a).low; have := hk a a.2; rw [ite_self]; omega) ((E a).cell.add (d := key (ρ a)) (E a).low)
  --> st : Stencil (2 ^ 15) (Base.corner (fun a => xv (↑a) (grid (desc (home b) ↑a / 2 ^ 32 + e ↑a / 2 ^ 26 % 32))) (fun a => xv (↑a) (grid (desc (home b) ↑a / 2 ^ 32 + (e ↑a / 2 ^ 26 % 32 + min 1 (e ↑a / 2 ^ 48))))) fun i => young ((univ.sup fun a => ρ ↑a) + 1) (2 ^ 15) key (ρ ↑i)) fun a => xv (↑a) (t ↑a)
  refine Eq.subst (motive := (Stencil _ · _)) ?_ ((st.map (ψ := fun x i => if ageOf (cap b) i < 63 then xv i (ageOf (cap b) i) else x i) fun i => ?_).mono fun i => ?_)
  --> ⊢ (fun r i => if ageOf (cap b) ↑i < 63 then xv (↑i) (ageOf (cap b) ↑i) else Base.corner (fun a => xv (↑a) (grid (desc (home b) ↑a / 2 ^ 32 + e ↑a / 2 ^ 26 % 32))) (fun a => xv (↑a) (grid (desc (home b) ↑a / 2 ^ 32 + (e ↑a / 2 ^ 26 % 32 + min 1 (e ↑a / 2 ^ 48))))) (fun i => young ((univ.sup fun a => ρ ↑a) + 1) (2 ^ 15) key (ρ ↑i)) r i) = fun r => …
  · ext r a; simp only [Base.corner, ofAges, agesAt, knot, young, moved, Nat.lt_add_one_iff, le_sup (f := fun a : Fin 10 => ρ a) (mem_univ a), if_true]
    --> r : ℕ;  a : Fin 10
    --> ⊢ (if ageOf (cap b) ↑a ≤ 62 then xv (↑a) (ageOf (cap b) ↑a) else if r < tilt (ρ ↑a + 1) (2 ^ 15) 0 key then … else xv (↑a) (grid (desc (home b) ↑a / 2 ^ 32 + e ↑a / 2 ^ 26 % 32))) = xv (↑a) (if ageOf (cap b) ↑a ≤ 62 then ageOf (cap b) ↑a else grid (desc (home b) ↑a / 2 ^ 32 + (e ↑a / 2 ^ 26 % 32 + if r < tilt (ρ ↑a + 1) (2 ^ 15) 0 key then 1 else 0)))
    split_ifs with _ c
    --> _ : ageOf (cap b) ↑a ≤ 62  ⊢ xv (↑a) (ageOf (cap b) ↑a) = xv (↑a) (ageOf (cap b) ↑a)
    exacts [rfl, by rw [up a.2 c], rfl]
  --> i : Fin 10
  --> ⊢ ∃ u v, 0 ≤ u ∧ u ≤ 1 ∧ 0 ≤ v ∧ ∀ (y : St), (fun x i => if ageOf (cap b) ↑i < 63 then xv (↑i) (ageOf (cap b) ↑i) else x i) y i = u * y i + v
  · dsimp only; split_ifs
    --> h✝ : ageOf (cap b) ↑i < 63
    --> ⊢ ∃ u v, 0 ≤ u ∧ u ≤ 1 ∧ 0 ≤ v ∧ ∀ (y : St), xv (↑i) (ageOf (cap b) ↑i) = u * y i + v
    exacts [⟨0, xv i (ageOf (cap b) i), by simp [xv_mem]⟩, ⟨1, 0, by simp⟩]
  --> i : Fin 10
  --> ⊢ (0 ≤ if ageOf (cap b) ↑i < 63 then xv (↑i) (ageOf (cap b) ↑i) else xv (↑i) (t ↑i)) ∧ (if ageOf (cap b) ↑i < 63 then xv (↑i) (ageOf (cap b) ↑i) else xv (↑i) (t ↑i)) ≤ ofAges t i
  · split_ifs
    --> h✝ : ageOf (cap b) ↑i < 63
    --> ⊢ 0 ≤ xv (↑i) (ageOf (cap b) ↑i) ∧ xv (↑i) (ageOf (cap b) ↑i) ≤ ofAges t i
    exacts [⟨(xv_mem _ _).1, xv_anti i (min_le_of_left_le (ht i i.2))⟩, ⟨(xv_mem _ _).1, le_rfl⟩]

theorem sum_moved (f : ℕ → ℕ) : ∑ r ∈ range (2 ^ 15), f (moved t r k) = tilt (k + 1) (2 ^ 15) 0 t * f 1 + (2 ^ 15 - tilt (k + 1) (2 ^ 15) 0 t) * f 0 := by
  rw [← sum_range_add_sum_Ico _ (tilt_le (s := t) (k + 1)), sum_eq_card_nsmul (b := f 1) (by grind [moved]), sum_eq_card_nsmul (b := f 0) (by grind [moved])]; /-> ⊢ #(range (tilt (k + 1) (2 ^ 15) 0 t)) • f 1 + #(Ico (tilt (k + 1) (2 ^ 15) 0 t) (2 ^ 15)) • f 0 = … -/ simp

theorem card_spec (F : Facts0) (D : mc_denotes q o (j + 1) ≠ 0) (hq : q < 2 ^ 17) (hn : min (mc_arity q) 9 ≤ n ∧ n ≤ 10) (hd : d ≤ 1)
    (ht : ∀ i < 10, t i ≤ ageOf (cap (mc_blockOf q o)) i) (hs : ∀ i, t i ≤ ageOf s i + d) :
    ∃ c, Spread (mc_blockOf q o) j t c ∧ tableOf (home (mc_blockOf q o)) = tableOf (mc_front q) ∧ desc (home (mc_blockOf q o)) = desc (mc_front q) ∧
      (∀ f done, mc_average n q o s d f done = let T i := 32767 + ∑ r ∈ range (2 ^ 15), f i (place (home (mc_blockOf q o)) (c r)); done (T 0) (T 1) (T 2)) ∧
      (d = 0 → tableOf (mc_front q) < 9 → ∃ x : ℕ → ℕ, (∀ room, mc_sift n q s room = pack 2 10 fun a => if room < x a then 1 else 0) ∧ ∀ a < 10,
        if length (mc_front q) a = 1 then x a = 0 else ∑ r ∈ range (2 ^ 15), mc_index (mc_front q) a (knot (mc_front q) a (c r a)) ≤ 512 * x a) := by
  obtain ⟨hb, hj, h1, h2⟩ := (ite_ne_right_iff.1 D).1
  --> hb : mc_blockOf q o < BLOCKS;  hj : cap (mc_blockOf q o) / 2 ^ 60 + 1 = ↑j + 1
  --> h1 : home (mc_blockOf q o) / 2 ^ 32 = mc_front q / 2 ^ 32
  --> h2 : home (mc_blockOf q o) % 2 ^ 32 = mc_front q % 2 ^ 32 + o
  obtain ⟨-, -, A, C⟩ := ite_one.1 (checked F)
  --> A : ∀ q_ < 2 ^ 17, ∀ a_ < 10, mc_armOk q_ (mc_front q_) a_ ≠ 0
  --> C : ∀ e_ < 88 * AXES, mc_cells e_ % 16 = 0 ∧ mc_cells e_ / 2 ^ 26 = split e_ / 2 ^ 26 ∧ (axisLen (e_ / 88) ≠ 1 ∨ mc_cells e_ = 0)
  replace A a ha := (ite_ne_right_iff.1 (A q hq a ha)).1
  --> A : ∀ a < 10, mc_arity q ≤ 9 ∧ desc (mc_front q) a < 2 ^ 52 ∧ ∑ k_ ∈ range 10, mc_seatOk q a k_ ≠ 0 ∧ (8 < tableOf (mc_front q) ∨ length (mc_front q) a = 1 ∨ ∏ t_ ∈ range 64, ∏ up_ ∈ range 2, mc_indexOk (mc_front q) a (desc (mc_front q) a / 2 ^ 32 + t_) up_ ≠ 0)
  choose! slot lt S using fun a ha => exists_ne_zero_of_sum_ne_zero (A a ha).2.2.1
  --> slot : ℕ → ℕ;  lt : ∀ a < 10, slot a ∈ range 10;  S : ∀ a < 10, mc_seatOk q a (slot a) ≠ 0
  replace S a ha := (ite_ne_right_iff.1 (S a ha)).1
  --> S : ∀ a < 10, mc_seat q (slot a) = 2 ^ 60 * a + desc (mc_front q) a ∧ (slot a < mc_arity q ∨ length (mc_front q) a = 1)
  choose σ fix K using wire_perm n (fun i => mc_cell q s d i + i) 29
  --> σ : Equiv.Perm ℕ;  fix : ∀ (k : ℕ), n ≤ k → σ k = k
  --> K : ∀ (k : ℕ), wire 29 n (fun i => mc_cell q s d i + i) (σ k) = mc_cell q s d k + k
  replace K k := (mc_leg.eq_1 ..).trans (K k)
  --> K : ∀ (k : ℕ), mc_leg n q s d (σ k) = mc_cell q s d k + k
  simp only [mc_average, mem_range] at lt ⊢
  --> lt : ∀ a < 10, slot a < 10  ⊢ (long)
  generalize mc_blockOf q o = b, mc_front q = h at *
  --> b h : ℕ;  ht : ∀ i < 10, t i ≤ ageOf (cap b) i;  hb : b < BLOCKS;  hj : cap b / 2 ^ 60 + 1 = ↑j + 1
  --> h1 : home b / 2 ^ 32 = h / 2 ^ 32;  h2 : home b % 2 ^ 32 = h % 2 ^ 32 + o
  --> A : ∀ a < 10, mc_arity q ≤ 9 ∧ desc h a < 2 ^ 52 ∧ … ∧ (8 < tableOf h ∨ length h a = 1 ∨ ∏ t_ ∈ range 64, ∏ up_ ∈ range 2, mc_indexOk h a (desc h a / 2 ^ 32 + t_) up_ ≠ 0)
  --> S : ∀ a < 10, mc_seat q (slot a) = 2 ^ 60 * a + desc h a ∧ (slot a < mc_arity q ∨ length h a = 1)
  --> ⊢ (long)
  generalize hkey : mc_leg n q s d = key at K ⊢
  --> key : ℕ → ℕ;  hkey : mc_leg n q s d = key;  K : ∀ (k : ℕ), key (σ k) = mc_cell q s d k + k  ⊢ (long)
  have same : desc (home b) = desc h := desc_congr (by omega)
  obtain ⟨e, he⟩ : ∃ e : ℕ → ℕ, ∀ a, desc h a / 2 ^ 32 + (ageOf s a + d) = e a := ⟨_, fun _ => rfl⟩
  replace C a (ha : a < 10) : mc_cell q s d (slot a) = mc_cells (e a) ∧ σ (slot a) < 10 ∧ key (σ (slot a)) % 16 = slot a ∧ key (σ (slot a)) / 16 = mc_cells (e a) / 16 ∧
      key (σ (slot a)) / 2 ^ 26 = split (e a) / 2 ^ 26 ∧ mc_cells (e a) / 2 ^ 26 = split (e a) / 2 ^ 26 ∧ e a - e a % SPAN = desc h a / 2 ^ 32 ∧
      mc_seat q (slot a) / 2 ^ 60 = a ∧ mc_seat q (slot a) % 2 ^ 26 = desc h a % 2 ^ 26 ∧
      (slot a < n ∧ σ (slot a) < n ∧ length h a ≠ 1 ∨ mc_cells (e a) = 0 ∧ split (e a) / 2 ^ 26 = 0) := by
    obtain ⟨x, h3, h4, -, h5⟩ := block_axis F hb a ha
    --> x : ℕ;  h3 : desc (home b) a / 2 ^ 32 = SPAN * x;  h4 : x < AXES;  h5 : length (home b) a = axisLen x
    rw [SPAN, same] at h3; rw [length, same, ← length] at h5; rw [SPAN]
    --> h3 : desc h a / 2 ^ 32 = 88 * x;  h5 : length h a = axisLen x
    --> ⊢ … ∧ σ (slot a) < 10 ∧ key (σ (slot a)) % 16 = slot a ∧ … ∧ … ∧ … ∧ e a - e a % 88 = desc h a / 2 ^ 32 ∧ …
    have := ageOf_le s a; have := he a; have := S a ha; have := lt a ha; have := (A a ha).1; have := (A a ha).2.1
    --> this✝⁴ : ageOf s a ≤ 63;  this✝³ : desc h a / 2 ^ 32 + (ageOf s a + d) = e a
    --> this✝² : mc_seat q (slot a) = 2 ^ 60 * a + desc h a ∧ (slot a < mc_arity q ∨ length h a = 1)
    --> this✝¹ : slot a < 10;  this✝ : mc_arity q ≤ 9;  this : desc h a < 2 ^ 52
    clear h1 h2 hj
    have : mc_cell q s d (slot a) = mc_cells (e a) := by rw [mc_cell, show mc_seat q (slot a) / 2 ^ 60 = a by omega, ageFor_eq ha]; /-> ⊢ mc_cells (mc_seat q (slot a) / 2 ^ 32 % 2 ^ 20 + (ageOf s a + d)) = mc_cells (e a) -/ exact congrArg _ (by omega)
    have := C (e a) (by omega)
    --> this : mc_cells (e a) % 16 = 0 ∧ mc_cells (e a) / 2 ^ 26 = split (e a) / 2 ^ 26 ∧ (axisLen (e a / 88) ≠ 1 ∨ mc_cells (e a) = 0)
    rw [show e a / 88 = x by omega] at this
    --> this : mc_cells (e a) % 16 = 0 ∧ … ∧ (axisLen x ≠ 1 ∨ mc_cells (e a) = 0)
    have := K (slot a); have := fun c => σ.injective (fix (σ (slot a)) c)
    --> this✝ : key (σ (slot a)) = mc_cell q s d (slot a) + slot a
    --> this : n ≤ σ (slot a) → σ (slot a) = slot a
    and_intros <;> omega
  have back a (ha : a < 10) : mc_seat q (key (σ (slot a)) % 16) / 2 ^ 60 = a := by simp only [C a ha]
  obtain ⟨le, P⟩ := spread (j := j) (e := fun a => split (e a)) (ρ := fun a => σ (slot a)) (key := key) hb (by omega) ht
    (fun a b h => Fin.ext (by rw [← back a a.2, show σ _ = _ from h, back b b.2]))
    (fun a => by rw [← he, ← same]; /-> a : Fin 10  ⊢ Entry a (desc (home b) ↑a / 2 ^ 32) (length (home b) ↑a) (split (desc (home b) ↑a / 2 ^ 32 + (ageOf s ↑a + d))) (t ↑a) -/ exact (block_axis F hb a a.2).entry F (min_le_of_left_le (hs a)) (by have := ageOf_le s a; rw [SPAN]; /-> this : ageOf s ↑a ≤ 63  ⊢ ageOf s ↑a + d < 88 -/ omega))
    fun a ha => by simp only [C a ha]
  --> le : ∀ (r a : ℕ), a < 10 → moved key r (σ (slot a)) ≤ min 1 (split (e a) / 2 ^ 48)
  --> P : Spread b j t fun r a => split (e a) / 2 ^ 26 % 32 + moved key r (σ (slot a))  ⊢ (long)
  have Z a ha := (C a ha).2.2.2.2.2.2.2.2.2
  --> Z : ∀ a < 10, slot a < n ∧ σ (slot a) < n ∧ length h a ≠ 1 ∨ mc_cells (e a) = 0 ∧ split (e a) / 2 ^ 26 = 0
  --> ⊢ (long)
  refine ⟨_, P, by rw [tableOf, h1, tableOf], same, fun f done => ?_, ?_⟩
  --> f : ℕ → ℕ → ℕ;  done : ℕ → ℕ → ℕ → ℕ  ⊢ (long)
  · have := fun p g b c => roam_eq (q := q) (t := key) n.zero_le f done p _ g b c (.inr rfl)
    --> this : ∀ (p g b c : ℕ), mc_roam (n - 0) 0 q key f done (p + ∑ i ∈ range 0, mc_seat q (key i % 16) % 2 ^ 26) g b c = done (g + total key n q p 0 (f 0)) (b + total key n q p 0 (f 1)) (c + total key n q p 0 (f 2))
    --> ⊢ (long)
    simp only [sum_range_zero, add_zero, Nat.sub_zero] at this
    --> this : ∀ (p g b c : ℕ), mc_roam n 0 q key f done p g b c = …  ⊢ (long)
    simp only [this, total, tilt_zero, place, h2, add_assoc, add_mul, sum_add_distrib, stride, same]
    rw [sum_seats (ρ := slot) (g := fun a => split (e a) / 2 ^ 26 % 32 * (desc h a % 2 ^ 26)) (mc_seat q · / 2 ^ 60) hn.2
      (fun a ha => by simp only [C a ha, lt a ha, and_self]) fun a ha => (Z a ha).imp (·.1) fun z => by rw [z.2, Nat.zero_mod, zero_mul]]
    simp only [fun r => sum_seats (ρ := fun a => σ (slot a)) (f := fun i => moved key r i * (mc_seat q (key i % 16) % 2 ^ 26))
      (g := fun a => moved key r (σ (slot a)) * (desc h a % 2 ^ 26)) (fun k => mc_seat q (key k % 16) / 2 ^ 60) hn.2 (fun a ha => by simp only [C a ha, and_self])
      fun a ha => (Z a ha).imp (·.2.1) fun z => mul_eq_zero_of_left (by have := le r a ha; clear * - this z; omega) _]
  --> ⊢ d = 0 → tableOf h < 9 → ∃ x, … ∧ ∀ a < 10, if length h a = 1 then x a = 0 else ∑ r ∈ range (2 ^ 15), mc_index h a (knot h a (split (e a) / 2 ^ 26 % 32 + moved key r (σ (slot a)))) ≤ 512 * x a
  rintro rfl hl
  --> hd : 0 ≤ 1;  hs : ∀ (i : ℕ), t i ≤ ageOf s i + 0;  hkey : mc_leg n q s 0 = key
  --> K : ∀ (k : ℕ), key (σ k) = mc_cell q s 0 k + k
  --> he : ∀ (a : ℕ), desc h a / 2 ^ 32 + (ageOf s a + 0) = e a
  --> C : ∀ a < 10, mc_cell q s 0 (slot a) = mc_cells (e a) ∧ …;  hl : tableOf h < 9
  refine ⟨fun a => ∑ r ∈ range (2 ^ 15), mc_indexIn (mc_cells (e a)) (moved key r (σ (slot a))), fun room => ?_, fun a ha => ?_⟩
  --> room : ℕ
  --> ⊢ mc_sift n q s room = pack 2 10 fun a => if room < (fun a => ∑ r ∈ range (2 ^ 15), mc_indexIn (mc_cells (e a)) (moved key r (σ (slot a)))) a then 1 else 0
  · rw [mc_sift, hkey]
    --> ⊢ ∑ i_ ∈ range n, mc_passes q (key i_) (tilt (i_ + 1) (2 ^ 15) 0 fun k_ => key k_) room = …
    exact sum_seats (ρ := fun a => σ (slot a)) (fun k => mc_seat q (key k % 16) / 2 ^ 60) hn.2
      (fun a ha => by simp only [sum_moved]; /-> a : ℕ;  ha : a < 10  ⊢ σ (slot a) < 10 ∧ mc_seat q (key (σ (slot a)) % 16) / 2 ^ 60 = a ∧ mc_passes q (key (σ (slot a))) (tilt (σ (slot a) + 1) (2 ^ 15) 0 fun k_ => key k_) room = 2 ^ a * if room < tilt (σ (slot a) + 1) (2 ^ 15) 0 key * mc_indexIn (mc_cells (e a)) 1 + (2 ^ 15 - tilt (σ (slot a) + 1) (2 ^ 15) 0 key) * mc_indexIn (mc_cells (e a)) 0 then 1 else 0 -/ simp only [mc_passes, mc_indexIn, C a ha, show mc_two a % 2 ^ 16 = 2 ^ a by clear * - ha; revert a; decide, and_self])
      fun a ha => (Z a ha).imp (·.2.1) fun z => by simp [z.1, mc_indexIn]
  --> a : ℕ;  ha : a < 10
  --> ⊢ if length h a = 1 then (fun a => ∑ r ∈ range (2 ^ 15), mc_indexIn (mc_cells (e a)) (moved key r (σ (slot a)))) a = 0 else … ≤ 512 * (fun a => ∑ r ∈ range (2 ^ 15), mc_indexIn (mc_cells (e a)) (moved key r (σ (slot a)))) a
  split_ifs with one
  --> one : length h a = 1
  --> ⊢ (fun a => ∑ r ∈ range (2 ^ 15), mc_indexIn (mc_cells (e a)) (moved key r (σ (slot a)))) a = 0
  · simp [((Z a ha).resolve_left (·.2.2 one)).1, mc_indexIn]
  --> one : ¬length h a = 1
  --> ⊢ ∑ r ∈ range (2 ^ 15), mc_index h a (knot h a (split (e a) / 2 ^ 26 % 32 + moved key r (σ (slot a)))) ≤ 512 * (fun a => ∑ r ∈ range (2 ^ 15), mc_indexIn (mc_cells (e a)) (moved key r (σ (slot a)))) a
  rw [mul_sum]; refine sum_le_sum fun r _ => ?_
  --> r : ℕ;  x✝ : r ∈ range (2 ^ 15)
  --> ⊢ mc_index h a (knot h a (split (e a) / 2 ^ 26 % 32 + moved key r (σ (slot a)))) ≤ 512 * mc_indexIn (mc_cells (e a)) (moved key r (σ (slot a)))
  have H := ((A a ha).2.2.2.resolve_left (by omega)).resolve_left one
  --> H : ∏ t_ ∈ range 64, ∏ up_ ∈ range 2, mc_indexOk h a (desc h a / 2 ^ 32 + t_) up_ ≠ 0
  have le := le_min_iff.1 (le r a ha)
  --> le : moved key r (σ (slot a)) ≤ 1 ∧ moved key r (σ (slot a)) ≤ split (e a) / 2 ^ 48
  simp only [prod_ne_zero_iff, mem_range_succ_iff] at H
  --> H : ∀ a_1 ≤ 63, ∀ a_3 ≤ 1, mc_indexOk h a (desc h a / 2 ^ 32 + a_1) a_3 ≠ 0
  simpa only [show _ + ageOf s a = _ from he a, neighbour, C a ha, min_eq_left le.2, knot] using (ite_ne_right_iff.1 (H _ (ageOf_le s a) _ le.1)).1

theorem lookG (H : Claims m) (j : Fin 10) : ⌈2 ^ 24 * (G j (X lo hi) - m)⌉₊ ≤ mc_lookG n j lo hi := by
  have le {n} (h : lev m (CC j (ofAges (nextAges (ageOf (mc_keyOf lo hi)) j))) ≤ n) : ⌈2 ^ 24 * (G j (X lo hi) - m)⌉₊ ≤ 8 * n := by
    rw [Nat.ceil_le]; push_cast; /-> ⊢ 2 ^ 24 * (G j (X lo hi) - m) ≤ 8 * ↑n -/ linarith [le_key (G_nice j) lo hi, G_le_next j (ageOf (mc_keyOf lo hi)), lev_le.1 h]
  have top : _ ≤ 2 ^ 27 := (le (H.top_CC (cube_ofAges _) j)).trans (by simp)
  --> top : ⌈2 ^ 24 * (G j (X lo hi) - m)⌉₊ ≤ 2 ^ 27
  induction n using Nat.strong_induction_on with | _ n ih =>
  --> ih : ∀ m_1 < n, ⌈2 ^ 24 * (G j (X lo hi) - m)⌉₊ ≤ mc_lookG m_1 (↑j) lo hi
  unfold mc_lookG; extract_lets k w read
  --> k w : ℕ;  read : ℕ → ℕ
  --> ⊢ ⌈2 ^ 24 * (G j (X lo hi) - m)⌉₊ ≤ if n = 0 ∨ mc_runner k w ≠ ↑j + 1 then 2 ^ 27 else min (if mc_arity (mc_cardG k w) = 6 then read 6 else read 9) (if n ≤ mc_two k then 2 ^ 27 else mc_lookG (n - 1 - (mc_two k - 1)) (↑j) lo hi)
  refine iteInduction (fun _ => top) fun go => le_min ?_ (iteInduction (fun _ => top) fun _ => ih _ (by omega))
  --> go : ¬(n = 0 ∨ mc_runner k w ≠ ↑j + 1)
  --> ⊢ ⌈2 ^ 24 * (G j (X lo hi) - m)⌉₊ ≤ if mc_arity (mc_cardG k w) = 6 then read 6 else read 9
  have hj := not_not.1 (go ∘ .inr)
  --> hj : mc_runner k w = ↑j + 1
  obtain ⟨s, ok, hs⟩ : ∃ s, mc_fitsG k w s ≠ 0 ∧ ∀ i < 10, ageOf (mc_keyOf lo hi) i ≤ ageOf s i := by
    unfold w at hj ⊢; split_ifs at hj ⊢ with z
    --> z : k = 0;  hj : mc_runner k (mc_track 10 lo hi 0) = ↑j + 1
    --> ⊢ ∃ s, mc_fitsG k (mc_track 10 lo hi 0) s ≠ 0 ∧ ∀ i < 10, ageOf (mc_keyOf lo hi) i ≤ ageOf s i
    · exact (tracked H.F ((ite_eq_iff.1 hj).resolve_left (by simp)).2).imp fun s h => ⟨by rw [z]; exact right_ne_zero_of_mul h.1, fun i lt => by
        --> s : ℕ
        --> h : mc_fits (mc_track 10 lo hi 0) s ≠ 0 ∧ ∀ i < 10, ageOf s i = ageOf (mc_keyOf lo hi) i ∨ 8 < ageOf (mc_keyOf lo hi) i ∧ ageOf s i = 63
        --> i : ℕ;  lt : i < 10
        have := h.2 i lt; have := ageOf_le (mc_keyOf lo hi) i; /-> this✝ : ageOf s i = ageOf (mc_keyOf lo hi) i ∨ 8 < ageOf (mc_keyOf lo hi) i ∧ ageOf s i = 63;  this : ageOf (mc_keyOf lo hi) i ≤ 63 -/ omega⟩
    --> z : ¬k = 0;  hj : mc_runner k (2 ^ 24 * (↑j + 1)) = ↑j + 1
    --> ⊢ ∃ s, mc_fitsG k (2 ^ 24 * (↑j + 1)) s ≠ 0 ∧ ∀ i < 10, ageOf (mc_keyOf lo hi) i ≤ ageOf s i
    · exact ⟨_, Nat.sub_one_add_one z ▸ (ite_one.1 (checked H.F)).2.1 (k - 1) (by omega) j j.2, fun i hi => (ageOf_le ..).trans (by clear * - hi; revert i; /-> ⊢ ∀ i < 10, 63 ≤ ageOf (2 ^ 60 - 1) i -/ decide)⟩
  clear_value k w
  obtain ⟨D, T, caps⟩ := hj ▸ (ite_ne_right_iff.1 ok).1.resolve_left (by omega)
  --> D : mc_denotes (mc_cardG k w) (mc_orderG w) (↑j + 1) ≠ 0;  T : tableOf (mc_front (mc_cardG k w)) = 10
  --> caps : ∑ a_ ∈ range 10, ((if a_ + 1 = ↑j + 1 then 1 else min (ageOf s a_ + 1) 63) - ageOf (cap (mc_blockOf (mc_cardG k w) (mc_orderG w))) a_) = 0
  suffices ∀ n, min (mc_arity (mc_cardG k w)) 9 ≤ n ∧ n ≤ 10 → ⌈2 ^ 24 * (G j (X lo hi) - m)⌉₊ ≤ read n by split <;> exact this _ (by omega)
  intro n hn
  --> ih : ∀ m_1 < n✝, ⌈2 ^ 24 * (G j (X lo hi) - m)⌉₊ ≤ mc_lookG m_1 (↑j) lo hi
  --> go : ¬(n✝ = 0 ∨ mc_runner k w ≠ ↑j + 1);  hn : min (mc_arity (mc_cardG k w)) 9 ≤ n ∧ n ≤ 10
  obtain ⟨c, S, e, -, A, -⟩ := card_spec H.F D (Nat.mod_lt _ (by simp)) hn le_rfl
    (fun i hi => le_trans (by have := hs i hi; rw [nextAges]; split_ifs <;> omega) (Nat.le_of_sub_eq_zero (sum_eq_zero_iff.1 caps i (mem_range.2 hi)))) (nextAges_le (ageOf (mc_keyOf lo hi)) j)
  --> c : ℕ → ℕ → ℕ
  --> S : Spread (mc_blockOf (mc_cardG k w) (mc_orderG w)) j (nextAges (ageOf (mc_keyOf lo hi)) ↑j) c
  --> e : tableOf (home (mc_blockOf (mc_cardG k w) (mc_orderG w))) = tableOf (mc_front (mc_cardG k w))
  --> A : ∀ (f : ℕ → ℕ → ℕ) (done : ℕ → ℕ → ℕ → ℕ), mc_average n (mc_cardG k w) (mc_orderG w) (mc_keyOf lo hi) 1 f done = have T := fun i => 32767 + ∑ r ∈ range (2 ^ 15), f i (place (home (mc_blockOf (mc_cardG k w) (mc_orderG w))) (c r)); done (T 0) (T 1) (T 2)
  simp only [read, mc_readG, A]
  --> ⊢ ⌈2 ^ 24 * (G j (X lo hi) - m)⌉₊ ≤ 8 * ((32767 + ∑ r ∈ range (2 ^ 15), guess (place (home (mc_blockOf (mc_cardG k w) (mc_orderG w))) (c r))) / 2 ^ 15)
  exact le (lev_up (S.le H.F (mixable_CC j) fun r => H.run (.mk (S.1 r)) (e.trans T)))

theorem bounds (N : Engine.Node j lo hi) (P : GB m j (ageOf (mc_keyOf lo hi)) n)
    (h : ∀ t, ∀ a : Fin 10, 8 * cOf n ≤ t → 2 ^ 24 * (Q a (ofAges (ageOf (mc_keyOf lo hi))) - m) ≤ t ∨
      Fast.lane 2 (mc_sifted (t - 512 * (n % 2 ^ 17)) (mc_cardR (mc_track 10 lo hi 0)) (mc_keyOf lo hi)) a = 1) : Bounds m j lo hi n := by
  have hB := lev_le.1 P.2
  --> hB : 2 ^ 21 * (B j (ofAges (ageOf (mc_keyOf lo hi))) - m) ≤ ↑(bOf n)
  rw [B_eq, later_ofAges (by simp [key_spec, N.2.1])] at hB
  --> hB : 2 ^ 21 * (V (ofAges (ageOf (mc_keyOf lo hi))) - m) ≤ ↑(bOf n)
  refine ⟨?_, ?_, fun t a ha => ?_⟩
  --> ⊢ Engine.Z m (↑j) (X lo hi) 10 ≤ ↑(mc_getG n)
  · rw [Engine.Z_ten, Fin.ofNat_val_eq_self, mc_getG, ← gOf]; push_cast; /-> ⊢ 2 ^ 24 * (G j (X lo hi) - m) ≤ 8 * ↑(gOf n) -/ linarith [lev_le.1 P.1, le_key (G_nice j) lo hi]
  --> ⊢ Engine.ZB m (X lo hi) ≤ ↑(mc_getB n)
  · rw [Engine.ZB, mc_getB, ← bOf]; push_cast; /-> ⊢ 2 ^ 24 * (V (X lo hi) - m) ≤ 8 * ↑(bOf n) -/ linarith [le_key V_nice lo hi]
  --> t a : ℕ;  ha : a < 10
  --> ⊢ mc_bit (mc_picks (n % 2 ^ 17) t (↑j) lo hi % 1024) a = 1 ∨ Engine.Z m (↑j) (X lo hi) a ≤ ↑t
  rw [mc_picks]; split
  --> h✝ : t < 512 * (n % 2 ^ 17) ∨ n % 2 ^ 17 = 131071
  --> ⊢ mc_bit (1023 % 1024) a = 1 ∨ Engine.Z m (↑j) (X lo hi) a ≤ ↑t
  · exact Engine.rest_all a ha
  --> h✝ : ¬(t < 512 * (n % 2 ^ 17) ∨ n % 2 ^ 17 = 131071)
  --> ⊢ mc_bit (mc_sifted (t - 512 * (n % 2 ^ 17)) (mc_cardR (mc_track 10 lo hi 0)) (mc_keyOf lo hi) % 1024) a = 1 ∨ Engine.Z m (↑j) (X lo hi) a ≤ ↑t
  lift a to Fin 10 using ha
  --> a : Fin 10  ⊢ mc_bit … ↑a = 1 ∨ Engine.Z m (↑j) (X lo hi) ↑a ≤ ↑t
  refine (h t a (by unfold cOf; omega)).symm.imp (Eq.trans ?_) (le_trans ?_)
  --> ⊢ … = Fast.lane 2 (mc_sifted (t - 512 * (n % 2 ^ 17)) (mc_cardR (mc_track 10 lo hi 0)) (mc_keyOf lo hi)) ↑a
  · rw [Engine.bit_eq, min_eq_left (by omega)]; /-> ⊢ … % 1024 / 2 ^ ↑a % 2 = … -/ exact lane_mod (b := 2) a.2
  --> ⊢ Engine.Z m (↑j) (X lo hi) ↑a ≤ 2 ^ 24 * (Q a (ofAges (ageOf (mc_keyOf lo hi))) - m)
  · simpa [Engine.Z] using le_key (Q_nice a) lo hi

theorem top (H : Claims m) (N : Engine.Node j lo hi) : Bounds m j lo hi NONE :=
  bounds N H.none fun t a h => .inl <| by
    --> ⊢ 2 ^ 24 * (Q a (ofAges (ageOf (mc_keyOf lo hi))) - m) ≤ ↑t
    simp [cOf, NONE] at h; rify at h
    --> h : 67108352 ≤ ↑t
    linarith [lev_le.1 (H.top_Q (cube_ofAges (ageOf (mc_keyOf lo hi))) a), Nat.cast_ofNat (R := ℝ) (n := 4193000)]

theorem fitsR_spec (F : Facts0) (ok : mc_fitsR q o (j + 1) w ≠ 0) (hq : q < 2 ^ 17) (hs : ∀ i < 10, ageOf w i = ageOf s i ∨ 8 < ageOf s i ∧ ageOf w i = 63) :
    (mc_arity q = 9 ∨ mc_arity q = 6 ∨ mc_arity q = 4) ∧ ∃ b c, Spread b j (ageOf s) c ∧
    (mc_readB (mc_arity q) q o s = let T i := (32767 + ∑ r ∈ range (2 ^ 15), mc_fieldOf (anyR (tableOf (home b)) (place (home b) (c r))) i) / 2 ^ 15
      2 ^ 40 * min (T 0) (2 ^ 24 - 1) + 2 ^ 17 * T 1 + T 2) ∧
    ∀ room, ∀ a < 10, ∑ r ∈ range (2 ^ 15), mc_index (home b) a (agesAt b (c r) a) ≤ 4096 * room ∨ Fast.lane 2 (mc_sifted room q s) a = 1 := by
  obtain ⟨⟨D, l0, l9, n⟩, caps⟩ := ite_ne_right_iff.1 ok
  --> caps : ∏ a_ ∈ range 10, mc_capOk q a_ (ageOf w a_) (ageOf (cap (mc_blockOf q o)) a_) ≠ 0
  --> D : mc_denotes q o (↑j + 1) ≠ 0;  l0 : 0 < tableOf (mc_front q);  l9 : tableOf (mc_front q) < 9
  --> n : mc_arity q = mc_arityOf (tableOf (mc_front q))
  have pin a (ha : a < 10) : mc_pinned (mc_front q) (ageOf w a) = mc_pinned (mc_front q) (ageOf s a) := by have := hs a ha; unfold mc_pinned; /-> this : ageOf w a = ageOf s a ∨ 8 < ageOf s a ∧ ageOf w a = 63  ⊢ (if ageOf w a ≤ tableOf (mc_front q) then ageOf w a else 63) = if ageOf s a ≤ tableOf (mc_front q) then ageOf s a else 63 -/ split_ifs <;> omega
  replace caps a ha := (ite_ne_right_iff.1 (prod_ne_zero_iff.1 caps a (mem_range.2 ha))).1
  --> caps : ∀ a < 10, (ageOf (cap (mc_blockOf q o)) a = if length (mc_front q) a = 1 then mc_pinned (mc_front q) (ageOf w a) else 63) ∧ mc_fixedIndex (mc_front q) a (ageOf w a) ≤ mc_ceiling q
  simp +contextual only [mc_fixedIndex, pin] at caps
  --> caps : ∀ a < 10, (ageOf (cap (mc_blockOf q o)) a = if length (mc_front q) a = 1 then mc_pinned (mc_front q) (ageOf s a) else 63) ∧ (if length (mc_front q) a = 1 then 1 else 0) * mc_index (mc_front q) a (mc_pinned (mc_front q) (ageOf s a)) ≤ mc_ceiling q
  have hn : mc_arity q = 9 ∨ mc_arity q = 6 ∨ mc_arity q = 4 := by rw [n, mc_arityOf]; /-> ⊢ (if tableOf (mc_front q) < 4 then 9 else if tableOf (mc_front q) < 6 then 6 else 4) = 9 ∨ (if tableOf (mc_front q) < 4 then 9 else if tableOf (mc_front q) < 6 then 6 else 4) = 6 ∨ (if tableOf (mc_front q) < 4 then 9 else if tableOf (mc_front q) < 6 then 6 else 4) = 4 -/ split_ifs <;> simp
  obtain ⟨c, S, e, same, A, P⟩ := card_spec (n := mc_arity q) (s := s) (t := ageOf s) F D hq (by omega) zero_le_one
    (fun a ha => by rw [(caps a ha).1, mc_pinned]; split_ifs <;> simp [ageOf_le]) fun _ => le_rfl
  --> c : ℕ → ℕ → ℕ;  S : Spread (mc_blockOf q o) j (ageOf s) c
  --> e : tableOf (home (mc_blockOf q o)) = tableOf (mc_front q)
  --> same : desc (home (mc_blockOf q o)) = desc (mc_front q)
  --> A : ∀ (f : ℕ → ℕ → ℕ) (done : ℕ → ℕ → ℕ → ℕ), mc_average (mc_arity q) q o s 0 f done = have T := fun i => 32767 + ∑ r ∈ range (2 ^ 15), f i (place (home (mc_blockOf q o)) (c r)); done (T 0) (T 1) (T 2)
  --> P : 0 = 0 → tableOf (mc_front q) < 9 → ∃ x, (∀ (room : ℕ), mc_sift (mc_arity q) q s room = pack 2 10 fun a => if room < x a then 1 else 0) ∧ ∀ a < 10, if length (mc_front q) a = 1 then x a = 0 else ∑ r ∈ range (2 ^ 15), mc_index (mc_front q) a (knot (mc_front q) a (c r a)) ≤ 512 * x a
  obtain ⟨x, sift, hx⟩ := P rfl l9
  --> x : ℕ → ℕ
  --> sift : ∀ (room : ℕ), mc_sift (mc_arity q) q s room = pack 2 10 fun a => if room < x a then 1 else 0
  --> hx : ∀ a < 10, if length (mc_front q) a = 1 then x a = 0 else ∑ r ∈ range (2 ^ 15), mc_index (mc_front q) a (knot (mc_front q) a (c r a)) ≤ 512 * x a
  refine ⟨hn, _, c, S, ?_, fun room a ha => ?_⟩
  --> ⊢ mc_readB (mc_arity q) q o s = let T := fun i => (32767 + ∑ r ∈ range (2 ^ 15), mc_fieldOf (anyR (tableOf (home (mc_blockOf q o))) (place (home (mc_blockOf q o)) (c r))) i) / 2 ^ 15; …
  · have (p : ℕ) : mc_someR (mc_arity q) (tableOf (mc_front q)) p = anyR (tableOf (mc_front q)) p := by
      rw [n]; clear * - l0 l9
      --> ⊢ mc_someR (mc_arityOf (tableOf (mc_front q))) (tableOf (mc_front q)) p = anyR (tableOf (mc_front q)) p
      interval_cases tableOf (mc_front q) <;> simp only [mc_someR, anyR, mc_arityOf, Nat.reduceLT, Nat.reduceEqDiff, and_true, and_false, if_true, if_false]
    simp only [mc_readB, A, this, e]
  --> room a : ℕ;  ha : a < 10
  --> ⊢ ∑ r ∈ range (2 ^ 15), mc_index (home (mc_blockOf q o)) a (agesAt (mc_blockOf q o) (c r) a) ≤ 4096 * room ∨ …
  rw [mc_sifted, (ite_eq_left_iff (x := mc_others ..)).2 fun c => (sum_eq_zero fun a ha => by
    --> S : Spread (mc_blockOf q o) j (ageOf s) c✝
    --> A : ∀ (f : ℕ → ℕ → ℕ) (done : ℕ → ℕ → ℕ → ℕ), … = have T := fun i => 32767 + ∑ r ∈ range (2 ^ 15), f i (place (home (mc_blockOf q o)) (c✝ r)); done (T 0) (T 1) (T 2)
    --> P : 0 = 0 → tableOf (mc_front q) < 9 → ∃ x, … ∧ ∀ a < 10, if length (mc_front q) a = 1 then x a = 0 else ∑ r ∈ range (2 ^ 15), mc_index (mc_front q) a (knot (mc_front q) a (c✝ r a)) ≤ 512 * x a
    --> hx : ∀ a < 10, if length (mc_front q) a = 1 then x a = 0 else ∑ r ∈ range (2 ^ 15), mc_index (mc_front q) a (knot (mc_front q) a (c✝ r a)) ≤ 512 * x a
    --> ha✝ : a✝ < 10;  c : ¬room < 8 * mc_ceiling q;  ha : a ∈ range 10
    --> ⊢ (2 ^ a * if room < 8 * mc_fixedIndex (mc_front q) a (ageOf s a) then 1 else 0) = 0
    have := (caps a (mem_range.1 ha)).2; rw [if_neg (by rw [mc_fixedIndex]; omega), mul_zero]).symm,
    show ite _ _ _ = mc_sift (mc_arity q) q s (8 * room) by rcases hn with h | h | h <;> simp only [h, Nat.reduceEqDiff, if_true, if_false]]
  --> ⊢ … ∨ Fast.lane 2 (mc_sift (mc_arity q) q s (8 * room) + mc_others (mc_front q) s room) a = 1
  simp only [sift, mc_others, pack, ← sum_add_distrib, ← mul_add, mc_fixedIndex]
  --> ⊢ … ∨ Fast.lane 2 (∑ x_1 ∈ range 10, 2 ^ x_1 * ((if 8 * room < x x_1 then 1 else 0) + if room < 8 * ((if length (mc_front q) x_1 = 1 then 1 else 0) * mc_index (mc_front q) x_1 (mc_pinned (mc_front q) (ageOf s x_1))) then 1 else 0)) a = 1
  rw [← pack, lane_pack (fun a ha => by have := hx a ha; clear * - this; split_ifs at this ⊢ <;> omega) ha]
  --> ⊢ … ∨ ((if 8 * room < x a then 1 else 0) + if room < 8 * ((if length (mc_front q) a = 1 then 1 else 0) * mc_index (mc_front q) a (mc_pinned (mc_front q) (ageOf s a))) then 1 else 0) = 1
  have last := ((block_axis F (S.1 0).lt a ha).points F).2.1
  --> last : grid (desc (home (mc_blockOf q o)) a / 2 ^ 32) = 63
  have fits r := (S.1 r).fits a ha
  --> fits : ∀ (r : ℕ), c r a < length (home (mc_blockOf q o)) a
  specialize hx a ha
  --> hx : if length (mc_front q) a = 1 then x a = 0 else ∑ r ∈ range (2 ^ 15), mc_index (mc_front q) a (knot (mc_front q) a (c r a)) ≤ 512 * x a
  simp only [length, same] at last fits
  --> last : grid (desc (mc_front q) a / 2 ^ 32) = 63
  --> fits : ∀ (r : ℕ), c r a < desc (mc_front q) a / 2 ^ 26 % 64
  by_cases one : length (mc_front q) a = 1 <;> simp only [mc_index, agesAt, (caps a ha).1, one, if_true, if_false, lt_irrefl, knot, same, e] at hx ⊢
  --> one : length (mc_front q) a = 1;  hx : x a = 0
  --> ⊢ ∑ r ∈ range (2 ^ 15), odds (640 * tableOf (mc_front q) + (64 * a + if mc_pinned (mc_front q) (ageOf s a) < 63 then mc_pinned (mc_front q) (ageOf s a) else grid (desc (mc_front q) a / 2 ^ 32 + c r a))) / 2 ^ 32 ≤ 4096 * room ∨ ((if 8 * room < x a then 1 else 0) + if room < 8 * (1 * (odds (640 * tableOf (mc_front q) + (64 * a + mc_pinned (mc_front q) (ageOf s a))) / 2 ^ 32)) then 1 else 0) = 1
  · have : mc_pinned (mc_front q) (ageOf s a) ≤ 63 := by rw [mc_pinned]; /-> ⊢ (if ageOf s a ≤ tableOf (mc_front q) then ageOf s a else 63) ≤ 63 -/ split <;> simp [ageOf_le]
    simp only [← length.eq_1, one, Nat.lt_one_iff] at fits
    --> fits : ∀ (r : ℕ), c r a = 0
    simp only [fits, add_zero, last, ← min_def_lt, min_eq_left this, sum_const, card_range, smul_eq_mul]
    --> ⊢ 2 ^ 15 * … ≤ 4096 * room ∨ ((if 8 * room < x a then 1 else 0) + if room < 8 * (1 * (odds (640 * tableOf (mc_front q) + (64 * a + mc_pinned (mc_front q) (ageOf s a))) / 2 ^ 32)) then 1 else 0) = 1
    clear * - hx; split_ifs <;> omega
  --> one : ¬length (mc_front q) a = 1
  --> hx : ∑ r ∈ range (2 ^ 15), odds (640 * tableOf (mc_front q) + (64 * a + grid (desc (mc_front q) a / 2 ^ 32 + c r a))) / 2 ^ 32 ≤ 512 * x a
  --> ⊢ ∑ r ∈ range (2 ^ 15), odds (640 * tableOf (mc_front q) + (64 * a + grid (desc (mc_front q) a / 2 ^ 32 + c r a))) / 2 ^ 32 ≤ 4096 * room ∨ ((if 8 * room < x a then 1 else 0) + if room < 8 * (0 * (odds (640 * tableOf (mc_front q) + (64 * a + mc_pinned (mc_front q) (ageOf s a))) / 2 ^ 32)) then 1 else 0) = 1
  · clear * - hx; split_ifs <;> omega

theorem lookB (H : Claims m) (N : Engine.Node j lo hi) : Bounds m j lo hi (mc_lookB j lo hi) := by
  unfold mc_lookB; extract_lets w q o s
  --> w q o s : ℕ
  --> ⊢ Bounds m (↑j) lo hi (if mc_newest w ≠ ↑j + 1 then mc_NONE else if mc_arity q = 9 then mc_readB 9 q o s else if mc_arity q = 6 then mc_readB 6 q o s else mc_readB 4 q o s)
  refine iteInduction (fun _ => top H N) fun hj => ?_
  --> hj : ¬mc_newest w ≠ ↑j + 1  ⊢ Bounds m (↑j) lo hi (if mc_arity q = 9 then mc_readB 9 q o s else …)
  rw [not_not] at hj
  --> hj : mc_newest w = ↑j + 1
  have one : ageOf s j = 1 := by simp [s, key_spec, N.2.1]
  obtain ⟨_, ok, hs⟩ := tracked H.F hj
  --> ok : mc_fits (mc_track 10 lo hi 0) w✝ ≠ 0
  --> hs : ∀ i < 10, ageOf w✝ i = ageOf (mc_keyOf lo hi) i ∨ 8 < ageOf (mc_keyOf lo hi) i ∧ ageOf w✝ i = 63
  obtain ⟨hn, b, c, S, e, P⟩ := fitsR_spec (q := q) (o := o) (s := s) H.F (hj ▸ left_ne_zero_of_mul ok) (Nat.mod_lt _ (by simp)) hs
  --> hn : mc_arity q = 9 ∨ mc_arity q = 6 ∨ mc_arity q = 4;  b : ℕ;  c : ℕ → ℕ → ℕ
  --> S : Spread b j (ageOf s) c
  --> e : mc_readB (mc_arity q) q o s = have T := fun i => (32767 + ∑ r ∈ range (2 ^ 15), mc_fieldOf (anyR (tableOf (home b)) (place (home b) (c r))) i) / 2 ^ 15; 2 ^ 40 * min (T 0) (2 ^ 24 - 1) + 2 ^ 17 * T 1 + T 2
  --> P : ∀ (room a : ℕ), a < 10 → ∑ r ∈ range (2 ^ 15), mc_index (home b) a (agesAt b (c r) a) ≤ 4096 * room ∨ Fast.lane 2 (mc_sifted room q s) a = 1
  rw [show ite _ _ _ = mc_readB (mc_arity q) q o s by rcases hn with h | h | h <;> simp only [h, Nat.reduceEqDiff, if_true, if_false]]
  --> ⊢ Bounds m (↑j) lo hi (mc_readB (mc_arity q) q o s)
  have W r := H.anyR _ rfl _ _ (.mk (S.1 r))
  --> W : ∀ (r : ℕ), Word m (tableOf (home b)) j (agesAt b (c r)) (anyR (tableOf (home b)) (place (home b) (c r)))
  have lt i n (h : ∀ w, mc_fieldOf w i ≤ n) := sum_le_card_nsmul (range (2 ^ 15)) _ n fun r _ => h (anyR (tableOf (home b)) (place (home b) (c r)))
  --> lt : ∀ (i n : ℕ), (∀ (w : ℕ), mc_fieldOf w i ≤ n) → ∑ r ∈ range (2 ^ 15), mc_fieldOf (anyR (tableOf (home b)) (place (home b) (c r))) i ≤ #(range (2 ^ 15)) • n
  have hB := lt 1 8388607 fun w => by simp [mc_fieldOf, bOf]; /-> hj : mc_newest w✝¹ = ↑j + 1  ⊢ w / 131072 % 8388608 ≤ 8388607 -/ omega
  --> hB : ∑ r ∈ range (2 ^ 15), mc_fieldOf (anyR (tableOf (home b)) (place (home b) (c r))) 1 ≤ #(range (2 ^ 15)) • 8388607
  have hC := lt 2 131071 fun w => by simp [mc_fieldOf]; /-> hj : mc_newest w✝¹ = ↑j + 1  ⊢ w % 131072 ≤ 131071 -/ omega
  --> hC : ∑ r ∈ range (2 ^ 15), mc_fieldOf (anyR (tableOf (home b)) (place (home b) (c r))) 2 ≤ #(range (2 ^ 15)) • 131071
  simp only [mc_fieldOf, Nat.reduceEqDiff, if_true, if_false, card_range, smul_eq_mul] at e hB hC
  --> e : mc_readB (mc_arity q) q o s = 2 ^ 40 * min ((32767 + ∑ r ∈ range (2 ^ 15), gOf …) / 2 ^ 15) (2 ^ 24 - 1) + 2 ^ 17 * ((32767 + ∑ r ∈ range (2 ^ 15), bOf (anyR (tableOf (home b)) (place (home b) (c r)))) / 2 ^ 15) + (32767 + ∑ r ∈ range (2 ^ 15), anyR (tableOf (home b)) (place (home b) (c r)) % 2 ^ 17) / 2 ^ 15
  --> hB : ∑ r ∈ range (2 ^ 15), bOf (anyR (tableOf (home b)) (place (home b) (c r))) ≤ 2 ^ 15 * 8388607
  --> hC : ∑ r ∈ range (2 ^ 15), anyR (tableOf (home b)) (place (home b) (c r)) % 2 ^ 17 ≤ 2 ^ 15 * 131071
  generalize mc_readB _ q o s = x at e
  --> x : ℕ
  --> e : x = 2 ^ 40 * min ((32767 + ∑ r ∈ range (2 ^ 15), gOf (anyR (tableOf (home b)) (place (home b) (c r)))) / 2 ^ 15) (2 ^ 24 - 1) + 2 ^ 17 * ((32767 + ∑ r ∈ range (2 ^ 15), bOf (anyR (tableOf (home b)) (place (home b) (c r)))) / 2 ^ 15) + (32767 + ∑ r ∈ range (2 ^ 15), anyR (tableOf (home b)) (place (home b) (c r)) % 2 ^ 17) / 2 ^ 15
  --> ⊢ Bounds m (↑j) lo hi x
  refine bounds N ⟨(le_min (lev_up (S.le H.F (mixable_G j) (W · |>.1.1))) (H.top_G (cube_ofAges _) j)).trans (by clear * - e hB hC; rw [gOf.eq_1 x]; /-> ⊢ min ((32767 + ∑ r ∈ range (2 ^ 15), gOf (anyR (tableOf (home b)) (place (home b) (c r)))) / 2 ^ 15) 12582000 ≤ x / 2 ^ 40 -/ omega),
    (lev_up (S.le H.F (mixable_B j) (W · |>.1.2))).trans (by clear * - e hB hC; rw [bOf.eq_1 x]; omega)⟩ fun t a ht => (P _ a a.2).imp_left fun h => ?_
  --> t : ℕ;  a : Fin 10;  ht : 8 * cOf x ≤ t
  --> h : ∑ r ∈ range (2 ^ 15), mc_index (home b) (↑a) (agesAt b (c r) ↑a) ≤ 4096 * (t - 512 * (x % 2 ^ 17))
  --> ⊢ 2 ^ 24 * (Q a (ofAges (ageOf (mc_keyOf lo hi))) - m) ≤ ↑t
  have h1 := S.le H.F (mixable_Q j a) fun r => le_of_eq_of_le (by rw [later_ofAges ((Point.mk (S.1 r)).one H.F)]) ((W r).2 a)
  --> h1 : 2 ^ 36 * (Q a (later j 0 (ofAges (ageOf s))) - m) ≤ ↑(∑ r ∈ range (2 ^ 15), (cOf (anyR (tableOf (home b)) (place (home b) (c r))) + odds (640 * tableOf (home b) + (64 * ↑a + agesAt b (c r) ↑a)) / 2 ^ 32))
  simp only [later_ofAges one, sum_add_distrib, cOf, ← mul_sum, mc_index] at h1 h ht
  --> ht : 8 * (64 * (x % 2 ^ 17)) ≤ t
  --> h : ∑ r ∈ range (2 ^ 15), odds (640 * tableOf (home b) + (64 * ↑a + agesAt b (c r) ↑a)) / 2 ^ 32 ≤ 4096 * (t - 512 * (x % 2 ^ 17))
  --> h1 : 2 ^ 36 * (Q a (ofAges (ageOf s)) - m) ≤ ↑(64 * ∑ i ∈ range (2 ^ 15), anyR (tableOf (home b)) (place (home b) (c i)) % 2 ^ 17 + ∑ x ∈ range (2 ^ 15), odds (640 * tableOf (home b) + (64 * ↑a + agesAt b (c x) ↑a)) / 2 ^ 32)
  have := h1.trans (Nat.cast_le.2 (show _ ≤ 4096 * t by clear * - e hC h ht; omega))
  --> this : 2 ^ 36 * (Q a (ofAges (ageOf s)) - m) ≤ ↑(4096 * t)
  push_cast at this; /-> this : 2 ^ 36 * (Q a (ofAges (ageOf s)) - m) ≤ 4096 * ↑t -/ linarith

theorem le_anchor (c : ℕ) (hj : anchorKey c / 2 ^ 60 = j) :
    mc_lead (mc_anchorLo c) = j ∧ CC j (ofAges (ageOf (anchorKey c))) ≤ G j (X (mc_anchorLo c) (mc_anchorHi c)) := by
  rw [mc_anchorLo, mc_anchorHi, hj, G_eq (cube_X _ _), CC]
  --> ⊢ mc_lead (mc_bytesOf (anchorKey c) 0 + 2 ^ 40 * ↑j) = ↑j ∧ qq j - value + qq j * G j (ofAges (ageOf (anchorKey c))) + be j * B j (ofAges (ageOf (anchorKey c))) ≤ qq j - value + qq j * G j (age 1 (X (mc_bytesOf (anchorKey c) 0 + 2 ^ 40 * ↑j) (mc_bytesOf (anchorKey c) 5))) + be j * B j (age 1 (X (mc_bytesOf (anchorKey c) 0 + 2 ^ 40 * ↑j) (mc_bytesOf (anchorKey c) 5)))
  generalize anchorKey c = s
  --> s : ℕ
  --> ⊢ mc_lead (mc_bytesOf s 0 + 2 ^ 40 * ↑j) = ↑j ∧ qq j - value + qq j * G j (ofAges (ageOf s)) + be j * B j (ofAges (ageOf s)) ≤ qq j - value + qq j * G j (age 1 (X (mc_bytesOf s 0 + 2 ^ 40 * ↑j) (mc_bytesOf s 5))) + be j * B j (age 1 (X (mc_bytesOf s 0 + 2 ^ 40 * ↑j) (mc_bytesOf s 5)))
  have e k y := unpack (x := mc_bytesOf s k + 2 ^ 40 * y) (b := 256) (n := 5) rfl fun i _ => by have := ageOf_le s (k + i); /-> k y i : ℕ;  x✝ : i < 5;  this : ageOf s (k + i) ≤ 63  ⊢ (if ageOf s (k + i) = 63 then 255 else ageOf s (k + i) - 2) < 256 -/ split <;> omega
  --> e : ∀ (k y : ℕ), (mc_bytesOf s k + 2 ^ 40 * y) / 256 ^ 5 = y ∧ ∀ k_1 < 5, Fast.lane 256 (mc_bytesOf s k + 2 ^ 40 * y) k_1 = if ageOf s (k + k_1) = 63 then 255 else ageOf s (k + k_1) - 2
  have le {f} (hf : Nice f) := hf.anti ((cube_X (mc_bytesOf s 0 + 2 ^ 40 * j) (mc_bytesOf s 5)).age 1) (cube_ofAges (ageOf s)) fun i => by
    --> f : St → ℝ;  hf : Nice f;  i : Fin 10
    --> ⊢ age 1 (X (mc_bytesOf s 0 + 2 ^ 40 * ↑j) (mc_bytesOf s 5)) i ≤ ofAges (ageOf s) i
    have : mc_since (mc_bytesOf s 0 + 2 ^ 40 * j) (mc_bytesOf s 5) i = if ageOf s i = 63 then 255 else ageOf s i - 2 := by
      have h1 := (e 0 j).2 (i % 5) (by omega); have h2 := (e 5 0).2 (i % 5) (by omega)
      --> h1 : Fast.lane 256 (mc_bytesOf s 0 + 2 ^ 40 * ↑j) (↑i % 5) = if ageOf s (0 + ↑i % 5) = 63 then 255 else ageOf s (0 + ↑i % 5) - 2
      --> h2 : Fast.lane 256 (mc_bytesOf s 5 + 2 ^ 40 * 0) (↑i % 5) = if ageOf s (5 + ↑i % 5) = 63 then 255 else ageOf s (5 + ↑i % 5) - 2
      fin_cases i <;> first | simpa [mc_since, Fast.lane] using h1 | simpa [mc_since, Fast.lane] using h2
    rw [age, X, this, Engine.level_eq]
    --> ⊢ (lam i ^ 1 * if (if ageOf s ↑i = 63 then 255 else ageOf s ↑i - 2) < 255 then lam i ^ ((if ageOf s ↑i = 63 then 255 else ageOf s ↑i - 2) + 1) else 0) ≤ ofAges (ageOf s) i
    have := ageOf_le s i
    --> this : ageOf s ↑i ≤ 63
    split
    --> h✝ : ageOf s ↑i = 63  ⊢ (lam i ^ 1 * if 255 < 255 then lam i ^ (255 + 1) else 0) ≤ ofAges (ageOf s) i
    · simpa using (cube_ofAges _ i).1
    --> h✝ : ¬ageOf s ↑i = 63
    --> ⊢ (lam i ^ 1 * if ageOf s ↑i - 2 < 255 then lam i ^ (ageOf s ↑i - 2 + 1) else 0) ≤ ofAges (ageOf s) i
    rw [ofAges, xv_eq, if_pos (by omega), if_pos (by omega), ← pow_add]
    --> ⊢ lam i ^ (1 + (ageOf s ↑i - 2 + 1)) ≤ lam i ^ ageOf s ↑i
    exact pow_le_pow_of_le_one (lam_mem i).1 (lam_mem i).2 (by omega)
  --> le : ∀ {f : St → ℝ}, Nice f → f (ofAges (ageOf s)) ≤ f (age 1 (X (mc_bytesOf s 0 + 2 ^ 40 * ↑j) (mc_bytesOf s 5)))
  have := qq_pos j; have := be_pos j
  --> this✝ : 0 < qq j;  this : 0 < be j
  exact ⟨by rw [mc_lead]; have := (e 0 j).1; omega, by grw [le (G_nice j), le (B_nice j)]⟩

theorem tables (J : JobsSound) (F : Facts0) (gain : mc_target ≤ 2 ^ 24 * value) : ∃ m, Tables m := by
  have h := (by fact F : 0 < mc_anchors ∧ _)
  --> h : 0 < mc_anchors ∧ 8 * GAIN ≤ mc_target
  obtain ⟨pos, le⟩ := h
  --> pos : 0 < mc_anchors;  le : 8 * GAIN ≤ mc_target
  let error c := G (.ofNat 10 (mc_lead (mc_anchorLo c))) (X (mc_anchorLo c) (mc_anchorHi c)) - anchorValue c / 2 ^ 21
  obtain ⟨c, hc, worst⟩ := exists_max_image _ error ⟨0, mem_range.2 pos⟩
  --> c : ℕ;  hc : c ∈ range mc_anchors;  worst : ∀ x' ∈ range mc_anchors, error x' ≤ error c
  have H : Claims (error c) := claims_of_jobs J F (by rify at le; linarith) fun d hd j hj => by
    --> d : ℕ;  hd : d < ANCHORS;  j : Fin 10;  hj : anchorKey d / 2 ^ 60 = ↑j
    --> ⊢ lev (error c) (CC j (ofAges (ageOf (anchorKey d)))) ≤ anchorValue d
    obtain ⟨e, le⟩ := le_anchor d hj
    --> e : mc_lead (mc_anchorLo d) = ↑j
    --> le : CC j (ofAges (ageOf (anchorKey d))) ≤ G j (X (mc_anchorLo d) (mc_anchorHi d))
    grw [lev_le, le, ← worst d (mem_range.2 hd)]
    --> ⊢ 2 ^ 21 * (G j (X (mc_anchorLo d) (mc_anchorHi d)) - error d) ≤ ↑(anchorValue d)
    simp only [error, e, Fin.ofNat_val_eq_self]; /-> ⊢ 2 ^ 21 * (… - (G j (X (mc_anchorLo d) (mc_anchorHi d)) - ↑(anchorValue d) / 2 ^ 21)) ≤ ↑(anchorValue d) -/ linarith
  refine ⟨error c, by fact F, gain, fun N => top (j := ⟨_, N.1⟩) H N, fun N => lookB (j := ⟨_, N.1⟩) H N, @fun _ j _ _ hj => ?_, c, mem_range.1 hc, ?_⟩
  --> j : ℕ;  hj : j < 10  ⊢ Engine.Z (error c) j (X x✝¹ x✝) 10 ≤ ↑(mc_lookG x✝² j x✝¹ x✝)
  · lift j to Fin 10 using hj
    --> j : Fin 10  ⊢ Engine.Z (error c) (↑j) (X x✝¹ x✝) 10 ≤ ↑(mc_lookG x✝² (↑j) x✝¹ x✝)
    rw [Engine.Z_ten, Fin.ofNat_val_eq_self]; /-> ⊢ 2 ^ 24 * (G j (X x✝¹ x✝) - error c) ≤ ↑(mc_lookG x✝² (↑j) x✝¹ x✝) -/ exact Nat.ceil_le.1 (lookG H j)
  --> ⊢ ↑(mc_anchorValue c) ≤ Engine.Z (error c) (mc_lead (mc_anchorLo c)) (X (mc_anchorLo c) (mc_anchorHi c)) 10
  · simp only [Engine.Z_ten, error, mc_anchorValue]; push_cast; /-> ⊢ 8 * ↑(anchorValue c) ≤ 2 ^ 24 * (G (Fin.ofNat 10 (mc_lead (mc_anchorLo c))) (X (mc_anchorLo c) (mc_anchorHi c)) - (G (Fin.ofNat 10 (mc_lead (mc_anchorLo c))) (X (mc_anchorLo c) (mc_anchorHi c)) - ↑(anchorValue c) / 2 ^ 21)) -/ linarith

end
end Sweep.Lookups

end

section -- J2.Sweep.Stage


/-! A lookup in a job is the product of two stencils, over disjoint sets of arms. -/
namespace Sweep
open Base Numerics Finset
noncomputable section

variable {n n' S S' h b d e y : ℕ} {j a : Fin 10} {s s' t τ v : ℕ → ℕ} {c c' : ℕ → ℕ → ℕ} {A A' : Finset ℕ} {f : St → ℝ} {m : ℝ}

theorem share_sum {f g : ℕ → ℕ} (H : ∀ r, ∀ u ≤ n, (∀ i, r < young n S s i ↔ i < u) → f r = g u) :
    ∑ u ∈ range (n + 1), share n S s u * g u = ∑ r ∈ range S, f r := by
  suffices ∀ k ≤ n + 1, ∑ u ∈ range k, share n S s u * g u = ∑ r ∈ Ico (if k ≤ n then tilt k S 0 s else 0) S, f r by simp [this]
  intro k hk
  --> k : ℕ;  hk : k ≤ n + 1
  induction k with
  --> hk : 0 ≤ n + 1
  --> ⊢ ∑ u ∈ range 0, share n S s u * g u = ∑ r ∈ Ico (if 0 ≤ n then tilt 0 S 0 s else 0) S, f r
  | zero => simp [tilt_zero]
  | succ k ih =>
    --> ih : k ≤ n + 1 → ∑ u ∈ range k, share n S s u * g u = ∑ r ∈ Ico (if k ≤ n then tilt k S 0 s else 0) S, f r
    --> hk : k + 1 ≤ n + 1
    --> ⊢ ∑ u ∈ range (k + 1), share n S s u * g u = ∑ r ∈ Ico (if k + 1 ≤ n then tilt (k + 1) S 0 s else 0) S, f r
    have anti {i k} (c : i ≤ k) : tilt k S 0 s ≤ tilt i S 0 s := tilt_anti c
    rw [sum_range_succ_comm, ih (by omega), if_pos (by omega), ← sum_Ico_consecutive f (m := ite _ _ _) (by split <;> simp [anti]) (tilt_le (s := s) k),
      sum_eq_card_nsmul (s := Ico (ite _ _ _) _) fun r hr => H r k (by omega) fun i => by
        --> r : ℕ;  hr : r ∈ Ico (if k + 1 ≤ n then tilt (k + 1) S 0 s else 0) (tilt k S 0 s);  i : ℕ
        --> ⊢ r < young n S s i ↔ i < k
        have := @anti (i + 1) k; have := @anti (k + 1) (i + 1); clear anti ih H; grind [young], Nat.card_Ico]
    --> ⊢ share n S s k * g k + ∑ r ∈ Ico (tilt k S 0 s) S, f r = (tilt k S 0 s - if k + 1 ≤ n then tilt (k + 1) S 0 s else 0) • g k + ∑ i ∈ Ico (tilt k S 0 s) S, f i
    rfl

def mixture (n S h : ℕ) (s v : ℕ → ℕ) : ℕ := ∑ u ∈ range (n + 1), share n S s u * v (corner n h s + ∑ i ∈ range u, step h (s i))

/-- The key `e` of arm `a` at age `y` splits it between the knots `lo` and `hi`. -/
structure Tagged (h : ℕ) (a : Fin 10) (y e lo hi : ℕ) : Prop where
  lt : hi < length h a
  cell : Cell a e (xv a (knot h a lo)) (xv a (knot h a hi)) (xv a y)

theorem I_le (F : Facts0) (hd : d < 5) (hy : y < 64) : I d a y ≤ 2 ^ 31 ∧ (y < d + 2 → I d a y ≤ GROUND) := by
  have H := (by fact F : ∀ x < 640 * LEAF, _ ≤ _)
  --> H : ∀ x < 640 * LEAF, I (x / 640) (x / 64 % 10) (x % 64) ≤ if x % 64 < x / 640 + 2 then GROUND % 2 ^ 31 else 2 ^ 31
  obtain ⟨x, hx, rfl, ha, rfl⟩ : ∃ x < 640 * 5, x / 640 = d ∧ x / 64 % 10 = a ∧ x % 64 = y := ⟨640 * d + 64 * a + y, by omega⟩
  --> ⊢ I (x / 640) (↑a) (x % 64) ≤ 2 ^ 31 ∧ (x % 64 < x / 640 + 2 → I (x / 640) (↑a) (x % 64) ≤ GROUND)
  have := ha ▸ H x hx
  --> this : I (x / 640) (↑a) (x % 64) ≤ if x % 64 < x / 640 + 2 then GROUND % 2 ^ 31 else 2 ^ 31
  split_ifs at this <;> omega

def tagged (h a y : ℕ) : ℕ := marked (desc h a / 2 ^ 32 % 2 ^ 22 + y)

theorem tagged_spec (F : Facts0) (ax : Axis a (desc h a / 2 ^ 32) (length h a)) (hy : y < SPAN) (he : e = tagged h a y) :
    let lo := e / 2 ^ 26 % 32; let hi := lo + min 1 (e / 2 ^ 48)
    Tagged h a y e lo hi ∧ e % 16 = a ∧ e < 2 ^ 63 ∧ ∀ d < 5, d + 2 ≤ y → ∀ S, ∀ V ≤ S, V * I d a (knot h a hi) + (S - V) * I d a (knot h a lo) ≤
      S * (GROUND + 2048 * J d a y + overshoot S (Numerics.slope (d * ENTRIES + e / 16 % 2 ^ 22)) V) := by
  intro lo hi
  --> lo hi : ℕ
  --> ⊢ Tagged h a y e lo hi ∧ e % 16 = ↑a ∧ e < 2 ^ 63 ∧ ∀ d < 5, d + 2 ≤ y → ∀ (S V : ℕ), V ≤ S → V * I d (↑a) (knot h (↑a) hi) + (S - V) * I d (↑a) (knot h (↑a) lo) ≤ S * (GROUND + 2048 * J d (↑a) y + overshoot S (Numerics.slope (d * ENTRIES + e / 16 % 2 ^ 22)) V)
  have E := ax.entry F (min_le_left y 63) hy
  --> E : Entry a (desc h ↑a / 2 ^ 32) (length h ↑a) (split (desc h ↑a / 2 ^ 32 + y)) y
  have pts := (ax.points F).2.2
  --> pts : ∀ c < length h ↑a, 3 ≤ grid (desc h ↑a / 2 ^ 32 + c) ∧ grid (desc h ↑a / 2 ^ 32 + c) < 64
  obtain ⟨q, hq, lt, arm, -⟩ := ax
  --> q : ℕ;  hq : desc h ↑a / 2 ^ 32 = SPAN * q;  lt : q < AXES;  arm : axisArm q = ↑a
  have wrap := Nat.mod_eq_of_lt lt
  --> wrap : q % AXES = q
  have H := (by fact F : 2 ≤ GAIN ∧ _)
  --> H : 2 ≤ GAIN ∧ ENTRIES < 2 ^ 22 ∧ ∀ e < ENTRIES, split e < 2 ^ 63
  replace H := H.2
  --> H : ENTRIES < 2 ^ 22 ∧ ∀ e < ENTRIES, split e < 2 ^ 63
  have lt : desc h a / 2 ^ 32 + y < ENTRIES := by rw [hq, ENTRIES]; /-> ⊢ SPAN * q + y < SPAN * AXES -/ nlinarith only [hy, lt]
  have q : (desc h a / 2 ^ 32 + y) / SPAN = q ∧ (desc h a / 2 ^ 32 + y) % SPAN = y := by rw [hq]; unfold SPAN at hy ⊢; /-> hy : y < 88  ⊢ (88 * q + y) / 88 = q ∧ (88 * q + y) % 88 = y -/ omega
  rw [tagged, Nat.mod_eq_of_lt ((Nat.lt_of_add_right_lt lt).trans H.1), marked, q.1, wrap, arm] at he
  --> he : e = split (desc h ↑a / 2 ^ 32 + y) + (16 * (desc h ↑a / 2 ^ 32 + y) + ↑a)
  generalize hx : desc h a / 2 ^ 32 + y = x at *
  --> x : ℕ;  hx : desc h ↑a / 2 ^ 32 + y = x;  E : Entry a (desc h ↑a / 2 ^ 32) (length h ↑a) (split x) y
  --> he : e = split x + (16 * x + ↑a);  lt : x < ENTRIES;  q : x / SPAN = q✝ ∧ x % SPAN = y
  obtain ⟨e0, e1, e2, e3, e4, e5⟩ : e = split x + (16 * x + a) % 2 ^ 26 ∧ split x / 2 ^ 26 = e / 2 ^ 26 ∧ split x / 2 ^ 48 = e / 2 ^ 48 ∧
    e / 16 % 2 ^ 22 = x ∧ e % 16 = a ∧ e < 2 ^ 63 := by have := E.low; have := H.1; have := H.2 x lt; /-> this✝¹ : split x % 2 ^ 26 = 0;  this✝ : ENTRIES < 2 ^ 22;  this : split x < 2 ^ 63 -/ omega
  have T : Tagged h a y e lo hi := ⟨by simpa only [e1, e2] using E.lt, by simpa only [← e0, e1, e2, knot] using E.cell.add (d := 16 * x + a) E.low⟩
  refine ⟨T, e4, e5, fun d hd old S V hV => ?_⟩
  --> d : ℕ;  hd : d < 5;  old : d + 2 ≤ y;  S V : ℕ;  hV : V ≤ S
  have h1 := (I_le (a := a) F hd (pts hi T.lt).2).1
  --> h1 : I d (↑a) (grid (desc h ↑a / 2 ^ 32 + hi)) ≤ 2 ^ 31
  have h2 := (I_le (a := a) F hd (pts lo (Nat.lt_of_add_right_lt T.lt)).2).1
  --> h2 : I d (↑a) (grid (desc h ↑a / 2 ^ 32 + lo)) ≤ 2 ^ 31
  simp only [e3, Numerics.slope, mul_comm d, Nat.mul_add_div lt.pos, Nat.mul_add_mod, Nat.div_eq_of_lt lt, Nat.mod_eq_of_lt lt, q, arm, if_neg old.not_gt,
    neighbour, e1, e2, Nat.sub_eq_of_eq_add hx.symm, Nat.zero_min, add_zero, knot]
  generalize I d a (grid (_ + hi)) = Y, I d a (grid (_ + lo)) = O, GROUND + 2048 * J d a y = g at h1 h2 ⊢
  --> Y O g : ℕ;  h1 : Y ≤ 2 ^ 31;  h2 : O ≤ 2 ^ 31
  --> ⊢ V * Y + (S - V) * O ≤ S * (g + overshoot S (max Y O - g + 2 ^ 32 * (max Y O - Y)) V)
  clear * - h1 h2 hV
  have : max Y O ≤ g + overshoot S (max Y O - g + 2 ^ 32 * (max Y O - Y)) V + (max Y O - Y) * V / S := by
    rw [overshoot, show _ / 2 ^ 32 = max Y O - Y by omega]; /-> ⊢ max Y O ≤ g + (… % 2 ^ 32 - (max Y O - Y) * V / S) + (max Y O - Y) * V / S -/ omega
  linear_combination S * this + Nat.mul_div_le ((max Y O - Y) * V) S + V * Nat.sub_add_cancel (le_max_left Y O) +
    (S - V) * le_max_right Y O + max Y O * Nat.sub_add_cancel hV

/-- `s` lists the keys of the arms in `A` at the ages `τ`, in any order. -/
def Keys (n h : ℕ) (A : Finset ℕ) (τ s : ℕ → ℕ) : Prop :=
  ∃ arm, Set.InjOn arm (range n) ∧ A = (range n).image arm ∧ ∀ u < n, arm u < 10 ∧ τ (arm u) < 88 ∧ s u = tagged h (arm u) (τ (arm u))

/-- The mixture is an average over the coordinates `c r`. -/
structure Stage (n S h : ℕ) (A : Finset ℕ) (τ s : ℕ → ℕ) (c : ℕ → ℕ → ℕ) : Prop where
  fits : ∀ r, ∀ i < 10, c r i < length h i
  off : ∀ r, ∀ i ∉ A, c r i = 0
  small : ∀ u < n, s u < 2 ^ 63
  stencil : Stencil S (fun r => ofAges fun i => knot h i (c r i)) (ofAges τ)
  sum : ∀ v, mixture n S h s v = ∑ r ∈ range S, v (∑ i ∈ range 10, c r i * stride h i)
  excess : ∀ d < 5, ∀ a ∈ A, d + 2 ≤ τ a → ∑ r ∈ range S, I d a (knot h a (c r a)) ≤ S * (GROUND + 2048 * J d a (τ a) + excess n S d s)

theorem Keys.stage (K : Keys n h A τ s) (F : Facts0) (ax : ∀ i < 10, Axis i (desc h i / 2 ^ 32) (length h i)) (S : ℕ) :
    ∃ c, Stage n S h A τ s c := by
  obtain ⟨arm, inj, rfl, K⟩ := K
  --> arm : ℕ → ℕ;  inj : Set.InjOn arm ↑(range n)
  --> K : ∀ u < n, arm u < 10 ∧ τ (arm u) < 88 ∧ s u = tagged h (arm u) (τ (arm u))
  --> ⊢ ∃ c, Stage n S h (image arm (range n)) τ s c
  have T u (hu : u < n) := tagged_spec (a := ⟨_, (K u hu).1⟩) F (ax _ (K u hu).1) (K u hu).2.1 (K u hu).2.2
  have (i : ℕ) : ∃ k, k < n ∧ arm k = i ∨ k = n + i ∧ ∀ k < n, arm k ≠ i := by
    by_cases! c : ∃ k < n, arm k = i
    --> c : ∃ k < n, arm k = i
    exacts [c.imp fun _ => .inl, ⟨_, .inr ⟨rfl, c⟩⟩]
  choose rank hs using this
  --> rank : ℕ → ℕ;  hs : ∀ (i : ℕ), rank i < n ∧ arm (rank i) = i ∨ rank i = n + i ∧ ∀ k < n, arm k ≠ i
  have back k (hk : k < n) : rank (arm k) = k :=
    let c := (hs (arm k)).resolve_right (·.2 k hk rfl); inj (by simp [c.1]) (by simpa) c.2
  obtain ⟨E, hE⟩ : ∃ E : ℕ → ℕ, ∀ i, E i = if rank i < n then s (rank i) else 0 := ⟨_, fun _ => rfl⟩
  have ent (i : Fin 10) : Tagged h i (τ i) (E i) (E i / 2 ^ 26 % 32) (E i / 2 ^ 26 % 32 + min 1 (E i / 2 ^ 48)) := by
    rw [hE]; split_ifs with c
    --> c : rank ↑i < n
    --> ⊢ Tagged h i (τ ↑i) (s (rank ↑i)) (s (rank ↑i) / 2 ^ 26 % 32) (s (rank ↑i) / 2 ^ 26 % 32 + min 1 (s (rank ↑i) / 2 ^ 48))
    · simpa only [show arm (rank i) = i by have := hs i; omega] using (T _ c).1
    --> c : ¬rank ↑i < n  ⊢ Tagged h i (τ ↑i) 0 (0 / 2 ^ 26 % 32) (0 / 2 ^ 26 % 32 + min 1 (0 / 2 ^ 48))
    · obtain ⟨h1, h2 : knot h i 0 = 63, -⟩ := (ax i i.2).points F
      --> h1 : 0 < length h ↑i;  h2 : knot h (↑i) 0 = 63
      refine ⟨h1, ?_, ?_, ?_, ?_⟩ <;> simp [h2, xv_mem, xv_anti]
  have up {r k} (c : r < young n S s k) : k < n ∧ min 1 (s k / 2 ^ 48) = 1 := by
    have := @tilt_stop S s k; unfold young at c; /-> c : r < if k < n then tilt (k + 1) S 0 s else 0;  this : s k / 2 ^ 48 = 0 → tilt (k + 1) S 0 s = 0 -/ split_ifs at c <;> omega
  let c r i := E i / 2 ^ 26 % 32 + if r < young n S s (rank i) then min 1 (E i / 2 ^ 48) else 0
  have off r i (hi : i ∉ (range n).image arm) : c r i = 0 := by
    simp [c, (hE i).trans (if_neg fun z => hi (mem_image.2 ⟨_, mem_range.2 z, by have := hs i; /-> z : rank i < n;  this : rank i < n ∧ arm (rank i) = i ∨ rank i = n + i ∧ ∀ k < n, arm k ≠ i  ⊢ arm (rank i) = i -/ omega⟩))]
  refine ⟨c, fun r i hi => (ent ⟨i, hi⟩).lt.trans_le' (by dsimp only [c]; split <;> omega), off,
    fun u hu => (T u hu).2.2.1, ?_, fun v => share_sum fun r u hu H => congrArg v ?_, ?_⟩
  --> ⊢ Stencil S (fun r => ofAges fun i => knot h i (c r i)) (ofAges τ)
  · refine Eq.subst (motive := (Stencil S · _)) ?_ (tilt_stencil (n := n) (s := s) (rank := (rank ·))
      (fun i k e => by have := hs i; have := hs k; clear T K ent; grind) fun i => by rw [← hE]; /-> i : Fin 10  ⊢ Cell i (E ↑i) (?m.612 i) (?m.613 i) (ofAges τ i) -/ exact (ent i).cell)
    --> ⊢ (Base.corner (fun i => xv (↑i) (knot h (↑i) (E ↑i / 2 ^ 26 % 32))) (fun i => xv (↑i) (knot h (↑i) (E ↑i / 2 ^ 26 % 32 + min 1 (E ↑i / 2 ^ 48)))) fun i => young n S s (rank ↑i)) = fun r => ofAges fun i => knot h i (c r i)
    ext r i; simp only [Base.corner, ofAges, c]; /-> r : ℕ;  i : Fin 10  ⊢ (if r < young n S s (rank ↑i) then … else xv (↑i) (knot h (↑i) (E ↑i / 2 ^ 26 % 32))) = xv (↑i) (knot h (↑i) (E ↑i / 2 ^ 26 % 32 + if r < young n S s (rank ↑i) then min 1 (E ↑i / 2 ^ 48) else 0)) -/ split <;> rfl
  --> v : ℕ → ℕ;  r u : ℕ;  hu : u ≤ n;  H : ∀ (i : ℕ), r < young n S s i ↔ i < u
  --> ⊢ ∑ i ∈ range 10, c r i * stride h i = Numerics.corner n h s + ∑ i ∈ range u, step h (s i)
  · rw [← sum_subset (image_subset_iff.2 fun u hu => mem_range.2 (K u (mem_range.1 hu)).1) fun i _ z => by rw [off r i z, zero_mul],
      sum_image inj, Numerics.corner, ← inter_eq_right.2 (range_mono hu), ← sum_ite_mem, ← sum_add_distrib]
    --> ⊢ ∑ x ∈ range n, c r (arm x) * stride h (arm x) = ∑ x ∈ range n, (s x / 2 ^ 26 % 32 * stride h (s x % 16) + if x ∈ range u then step h (s x) else 0)
    refine sum_congr rfl fun k hk => ?_
    --> k : ℕ;  hk : k ∈ range n
    --> ⊢ c r (arm k) * stride h (arm k) = s k / 2 ^ 26 % 32 * stride h (s k % 16) + if k ∈ range u then step h (s k) else 0
    have hk := mem_range.1 hk
    --> hk : k < n
    simp only [c, hE, back k hk, if_pos hk, H, Numerics.step, (T k hk).2.1, mem_range]
    --> ⊢ (s k / 2 ^ 26 % 32 + if k < u then min 1 (s k / 2 ^ 48) else 0) * stride h (arm k) = s k / 2 ^ 26 % 32 * stride h (arm k) + if k < u then stride h (arm k) * min 1 (s k / 2 ^ 48) else 0
    split <;> ring
  --> ⊢ ∀ d < 5, ∀ a ∈ image arm (range n), d + 2 ≤ τ a → ∑ r ∈ range S, I d a (knot h a (c r a)) ≤ S * (GROUND + 2048 * J d a (τ a) + excess n S d s)
  · simp only [forall_mem_image, mem_range]
    --> ⊢ ∀ d < 5, ∀ ⦃x : ℕ⦄, x < n → d + 2 ≤ τ (arm x) → ∑ r ∈ range S, I d (arm x) (knot h (arm x) (c r (arm x))) ≤ S * (GROUND + 2048 * J d (arm x) (τ (arm x)) + excess n S d s)
    intro d hd u hu old
    --> d : ℕ;  hd : d < 5;  u : ℕ;  hu : u < n;  old : d + 2 ≤ τ (arm u)
    --> ⊢ ∑ r ∈ range S, I d (arm u) (knot h (arm u) (c r (arm u))) ≤ S * (GROUND + 2048 * J d (arm u) (τ (arm u)) + excess n S d s)
    grw [Numerics.excess, ← (le_most _ _ _).2 u hu, ← (T u hu).2.2.2 d hd old S _ (tilt_le _), ← sum_range_add_sum_Ico _ (tilt_le (s := s) (u + 1))]
    --> ⊢ ∑ k ∈ range (tilt (u + 1) S 0 s), I d (arm u) (knot h (arm u) (c k (arm u))) + ∑ k ∈ Ico (tilt (u + 1) S 0 s) S, I d (arm u) (knot h (arm u) (c k (arm u))) ≤ tilt (u + 1) S 0 s * I d (↑⟨arm u, ⋯⟩) (knot h (↑⟨arm u, ⋯⟩) (s u / 2 ^ 26 % 32 + min 1 (s u / 2 ^ 48))) + (S - tilt (u + 1) S 0 s) * I d (↑⟨arm u, ⋯⟩) (knot h (↑⟨arm u, ⋯⟩) (s u / 2 ^ 26 % 32))
    simp only [c, hE, back u hu, young, if_pos hu]
    rw [sum_congr rfl fun r hr => by rw [if_pos (mem_range.1 hr)], sum_congr (s₁ := Ico _ S) rfl fun r hr => by rw [if_neg (mem_Ico.1 hr).1.not_gt]]
    --> ⊢ ∑ r ∈ range (tilt (u + 1) S 0 s), I d (arm u) (knot h (arm u) …) + ∑ r ∈ Ico (tilt (u + 1) S 0 s) S, I d (arm u) (knot h (arm u) (s u / 2 ^ 26 % 32 + 0)) ≤ tilt (u + 1) S 0 s * I d (arm u) (knot h (arm u) (s u / 2 ^ 26 % 32 + min 1 (s u / 2 ^ 48))) + (S - tilt (u + 1) S 0 s) * I d (arm u) (knot h (arm u) (s u / 2 ^ 26 % 32))
    simp

theorem stencil_patch (H : Stencil S (fun r => ofAges (c r)) (ofAges τ))
    (h : ∀ i < 10, (t i ≤ τ i ∧ ∀ r, c' r i = c r i) ∨ t i ≤ c' 0 i ∧ ∀ r, c' r i = c' 0 i) : Stencil S (fun r => ofAges (c' r)) (ofAges t) := by
  classical
  refine Eq.subst (motive := (Stencil S · _)) ?_
    ((H.map (ψ := fun x i => if t i ≤ τ i ∧ ∀ r, c' r i = c r i then x i else xv i (c' 0 i)) fun i => ?_).mono fun i => ?_)
  --> ⊢ (fun r i => if t ↑i ≤ τ ↑i ∧ ∀ (r : ℕ), c' r ↑i = c r ↑i then ofAges (c r) i else xv (↑i) (c' 0 ↑i)) = fun r => ofAges (c' r)
  · ext r i; split_ifs with z
    --> r : ℕ;  i : Fin 10;  z : t ↑i ≤ τ ↑i ∧ ∀ (r : ℕ), c' r ↑i = c r ↑i
    --> ⊢ ofAges (c r) i = ofAges (c' r) i
    exacts [congrArg _ (z.2 r).symm, congrArg _ (((h i i.2).resolve_left z).2 r).symm]
  --> i : Fin 10
  --> ⊢ ∃ u v, 0 ≤ u ∧ u ≤ 1 ∧ 0 ≤ v ∧ ∀ (y : St), (fun x i => if t ↑i ≤ τ ↑i ∧ ∀ (r : ℕ), c' r ↑i = c r ↑i then x i else xv (↑i) (c' 0 ↑i)) y i = u * y i + v
  · dsimp only; split_ifs
    --> h✝ : t ↑i ≤ τ ↑i ∧ ∀ (r : ℕ), c' r ↑i = c r ↑i
    --> ⊢ ∃ u v, 0 ≤ u ∧ u ≤ 1 ∧ 0 ≤ v ∧ ∀ (y : St), y i = u * y i + v
    exacts [⟨1, 0, by simp⟩, ⟨0, xv i (c' 0 i), by simp [xv_mem]⟩]
  --> i : Fin 10
  --> ⊢ (0 ≤ if t ↑i ≤ τ ↑i ∧ ∀ (r : ℕ), c' r ↑i = c r ↑i then ofAges τ i else xv (↑i) (c' 0 ↑i)) ∧ (if t ↑i ≤ τ ↑i ∧ ∀ (r : ℕ), c' r ↑i = c r ↑i then ofAges τ i else xv (↑i) (c' 0 ↑i)) ≤ ofAges t i
  · split_ifs with z <;> refine ⟨(xv_mem _ _).1, xv_anti i (min_le_of_left_le ?_)⟩
    --> z : t ↑i ≤ τ ↑i ∧ ∀ (r : ℕ), c' r ↑i = c r ↑i  ⊢ t ↑i ≤ τ ↑i
    exacts [z.1, ((h i i.2).resolve_left z).1]

/-- Block `b` can be looked up at the ages `τ`, for a bound at the ages `t`. -/
structure Serves (b : ℕ) (j : Fin 10) (τ t : ℕ → ℕ) : Prop where
  F : Facts0
  lt : b < BLOCKS
  last : cap b / 2 ^ 60 = j
  ages : ∀ i < 10, t i ≤ τ i ∧ t i ≤ ageOf (cap b) i ∧ (i ≠ j → 2 ≤ t i ∧ min 3 (ageOf (cap b) i) ≤ t i)

namespace Stage
variable (H : Stage n S (home b) A τ s c) (H' : Stage n' S' (home b) A' τ s' c') (D : ∀ i, i ∉ A ∨ i ∉ A') (V : Serves b j τ t)
include H H' D V

theorem inside (r r' : ℕ) : Inside b j fun i => c' r' i + c r i :=
  ⟨V.lt, V.last, fun i hi => by rcases D i with z | z <;> simp [H.off, H'.off, z, H.fits, H'.fits, hi]⟩

theorem jensen (hf : Mixable j f) :
    S * (S' * f (ofAges t)) ≤ ∑ r' ∈ range S', ∑ r ∈ range S, f (ofAges (agesAt b fun i => c' r' i + c r i)) := by
  grw [hf (stencil_patch (c' := fun r i => if i ∈ A then t i else agesAt b (c' r) i) H'.stencil fun i hi => by
    --> i : ℕ;  hi : i < 10
    --> ⊢ (t i ≤ τ i ∧ ∀ (r : ℕ), (if i ∈ A then t i else agesAt b (c' r) i) = knot (home b) i (c' r i)) ∨ (t i ≤ if i ∈ A then t i else agesAt b (c' 0) i) ∧ ∀ (r : ℕ), (if i ∈ A then t i else agesAt b (c' r) i) = if i ∈ A then t i else agesAt b (c' 0) i
    have := V.ages i hi; unfold agesAt; split_ifs <;> simp [this]) (cube_ofAges t) fun r => old_of_cap V.F V.lt V.last fun i hi z =>
      iteInduction (fun _ => ((V.ages i hi).2.2 z).2) fun _ => Inside.three ⟨V.lt, V.last, H'.fits r⟩ V.F i hi, mul_sum]
  --> ⊢ ∑ i ∈ range S', ↑S * f (ofAges fun i_1 => if i_1 ∈ A then t i_1 else agesAt b (c' i) i_1) ≤ …
  refine sum_le_sum fun r' _ => hf (stencil_patch H.stencil fun i hi => ?_) (cube_ofAges _) fun r => (Point.mk (H.inside H' D V r r')).old V.F
  --> r' : ℕ;  x✝ : r' ∈ range S';  i : ℕ;  hi : i < 10
  --> ⊢ ((if i ∈ A then t i else agesAt b (c' r') i) ≤ τ i ∧ ∀ (r : ℕ), agesAt b (fun i => c' r' i + c r i) i = knot (home b) i (c r i)) ∨ (if i ∈ A then t i else agesAt b (c' r') i) ≤ agesAt b (fun i => c' r' i + c 0 i) i ∧ ∀ (r : ℕ), agesAt b (fun i => c' r' i + c r i) i = agesAt b (fun i => c' r' i + c 0 i) i
  have := V.ages i hi
  --> this : t i ≤ τ i ∧ t i ≤ ageOf (cap b) i ∧ (i ≠ ↑j → 2 ≤ t i ∧ min 3 (ageOf (cap b) i) ≤ t i)
  by_cases z : i ∈ A
  --> z : i ∈ A
  · simp only [agesAt, H'.off _ i ((D i).resolve_left (· z))]; split_ifs <;> simp [this]
  --> z : i ∉ A
  · simp [agesAt, H.off, z]

/-- The first stage gives `x o` at offset `o`. The bounds at the points have the extra terms `φ`, which it turns into `ψ`. -/
theorem bound (hf : Mixable j f) {x ψ : ℕ → ℕ} (φ : (ℕ → ℕ) → ℕ) {top : ℕ}
    (hv : ∀ u p, Point j (home b) u p → lev m (f (ofAges u)) ≤ top ∧ lev m (f (ofAges u)) ≤ v p + φ u)
    (hx : ∀ o, top ≤ x o ∨ mixture n S (home b) s (fun p => v (home b % 2 ^ 32 + o + p)) + S * e ≤ S * x o)
    (hφ : ∀ r', ∑ r ∈ range S, φ (agesAt b fun i => c' r' i + c r i) ≤ S * (ψ r' + e))
    (hy : mixture n' S' (home b) s' x + ∑ r ∈ range S', ψ r ≤ S' * y) (pos : 0 < S * S') : lev m (f (ofAges t)) ≤ y := by
  have hv r r' := hv _ _ (.mk (H.inside H' D V r r'))
  --> hv : ∀ (r r' : ℕ), lev m (f (ofAges (agesAt b fun i => c' r' i + c r i))) ≤ top ∧ lev m (f (ofAges (agesAt b fun i => c' r' i + c r i))) ≤ v (place (home b) fun i => c' r' i + c r i) + φ (agesAt b fun i => c' r' i + c r i)
  have : ∑ r' ∈ range S', ∑ r ∈ range S, lev m (f (ofAges (agesAt b fun i => c' r' i + c r i))) ≤ S * (S' * y) := by
    grw [← hy, H'.sum, ← sum_add_distrib, mul_sum]
    --> ⊢ … ≤ ∑ i ∈ range S', S * (x (∑ i_1 ∈ range 10, c' i i_1 * stride (home b) i_1) + ψ i)
    refine sum_le_sum fun r' _ => ?_
    --> r' : ℕ;  x✝ : r' ∈ range S'  ⊢ … ≤ S * (x (∑ i ∈ range 10, c' r' i * stride (home b) i) + ψ r')
    rcases hx (∑ i ∈ range 10, c' r' i * stride (home b) i) with z | z
    --> z : top ≤ x (∑ i ∈ range 10, c' r' i * stride (home b) i)
    · grw [sum_le_card_nsmul _ _ _ fun r _ => (hv r r').1, z]; /-> ⊢ #(range S) • … ≤ S * (x (∑ i ∈ range 10, c' r' i * stride (home b) i) + ψ r') -/ simp [mul_add]
    --> z : (mixture n S (home b) s fun p => v (home b % 2 ^ 32 + ∑ i ∈ range 10, c' r' i * stride (home b) i + p)) + S * e ≤ S * x (∑ i ∈ range 10, c' r' i * stride (home b) i)
    · grw [sum_le_sum fun r _ => (hv r r').2, sum_add_distrib, hφ]
      --> ⊢ ∑ x ∈ range S, v (place (home b) fun i => c' r' i + c x i) + S * (ψ r' + e) ≤ …
      simp only [H.sum, place, add_mul, sum_add_distrib, ← add_assoc] at z ⊢; /-> z : ∑ r ∈ range S, v (… + ∑ i ∈ range 10, c r i * stride (home b) i) + S * e ≤ …  ⊢ ∑ x ∈ range S, v (home b % 2 ^ 32 + ∑ x ∈ range 10, c' r' x * stride (home b) x + ∑ x_1 ∈ range 10, c x x_1 * stride (home b) x_1) + S * (ψ r' + e) ≤ S * (x (∑ x ∈ range 10, c' r' x * stride (home b) x) + ψ r') -/ linarith
  rify at this pos
  --> this : ∑ x ∈ range S', ∑ x_1 ∈ range S, ↑(lev m (f (ofAges (agesAt b fun i => c' x i + c x_1 i)))) ≤ ↑S * (↑S' * ↑y)
  --> pos : 0 < ↑S * ↑S'
  grw [← sum_le_sum fun _ _ => sum_le_sum fun _ _ => lev_le.1 le_rfl] at this
  --> this : ∑ i ∈ range S', ∑ i_1 ∈ range S, 2 ^ 21 * (f (ofAges (agesAt b fun i_2 => c' i i_2 + c i_1 i_2)) - m) ≤ ↑S * (↑S' * ↑y)
  simp only [← mul_sum, sum_sub_distrib, sum_const, card_range, nsmul_eq_mul] at this
  --> this : 2 ^ 21 * (∑ x ∈ range S', ∑ x_1 ∈ range S, f (ofAges (agesAt b fun i => c' x i + c x_1 i)) - ↑S * (↑S' * m)) ≤ ↑S * (↑S' * ↑y)
  exact lev_le.2 (le_of_mul_le_mul_left (by linarith [H.jensen H' D V hf]) pos)

theorem index (hd : d < 5) (ha : if ageOf (cap b) a = 63 then d + 2 ≤ τ a ∧ J d a (τ a) ≤ y ∧ (a.1 ∈ A ∨ a.1 ∈ A') else ageOf (cap b) a < d + 2) :
    ∃ ψ : ℕ → ℕ, (∀ r', ∑ r ∈ range S, I d a (agesAt b (fun i => c' r' i + c r i) a) ≤ S * (ψ r' + Numerics.excess n S d s)) ∧
      ∑ r ∈ range S', ψ r ≤ S' * (GROUND + 2048 * y + Numerics.excess n' S' d s') := by
  unfold agesAt
  --> ⊢ ∃ ψ, (∀ (r' : ℕ), ∑ r ∈ range S, I d (↑a) (if ageOf (cap b) ↑a < 63 then ageOf (cap b) ↑a else knot (home b) (↑a) ((fun i => c' r' i + c r i) ↑a)) ≤ …) ∧ …
  split_ifs at ha with z
  --> z : ageOf (cap b) ↑a = 63;  ha : d + 2 ≤ τ ↑a ∧ J d (↑a) (τ ↑a) ≤ y ∧ (↑a ∈ A ∨ ↑a ∈ A')
  · simp only [z, lt_irrefl, if_false]
    --> ⊢ ∃ ψ, (∀ (r' : ℕ), ∑ x ∈ range S, I d (↑a) (knot (home b) (↑a) (c' r' ↑a + c x ↑a)) ≤ …) ∧ …
    obtain ⟨h1, h2, z | z⟩ := ha
    --> h1 : d + 2 ≤ τ ↑a;  h2 : J d (↑a) (τ ↑a) ≤ y;  z : ↑a ∈ A
    · refine ⟨fun _ => GROUND + 2048 * y, fun r' => ?_, by simp [mul_add]⟩
      --> r' : ℕ  ⊢ … ≤ S * ((fun x => GROUND + 2048 * y) r' + Numerics.excess n S d s)
      simp only [H'.off _ a ((D a).resolve_left (· z)), zero_add]
      --> ⊢ ∑ x ∈ range S, I d (↑a) (knot (home b) (↑a) (c x ↑a)) ≤ S * (GROUND + 2048 * y + Numerics.excess n S d s)
      grw [H.excess d hd a z h1, h2]
    --> h1 : d + 2 ≤ τ ↑a;  h2 : J d (↑a) (τ ↑a) ≤ y;  z : ↑a ∈ A'
    · refine ⟨_, fun r' => ?_, (H'.excess d hd a z h1).trans (by grw [h2])⟩
      --> r' : ℕ  ⊢ … ≤ S * (I d (↑a) (knot (home b) (↑a) (c' r' ↑a)) + Numerics.excess n S d s)
      simp [H.off _ a ((D a).resolve_right (· z)), mul_add]
  --> z : ¬ageOf (cap b) ↑a = 63;  ha : ageOf (cap b) ↑a < d + 2
  · refine ⟨fun _ => GROUND, fun _ => ?_, by simp [mul_add, add_assoc]⟩
    --> ⊢ ∑ r ∈ range S, I d (↑a) (if ageOf (cap b) ↑a < 63 then ageOf (cap b) ↑a else knot (home b) (↑a) ((fun i => c' x✝ i + c r i) ↑a)) ≤ S * ((fun x => GROUND) x✝ + Numerics.excess n S d s)
    simp only [if_pos (show ageOf (cap b) a < 63 by omega)]
    --> ⊢ ∑ x ∈ range S, I d (↑a) (ageOf (cap b) ↑a) ≤ S * (GROUND + Numerics.excess n S d s)
    grw [(I_le V.F hd (by omega)).2 ha]; /-> ⊢ ∑ x ∈ range S, GROUND ≤ S * (GROUND + Numerics.excess n S d s) -/ simp [mul_add]

end Stage
end
end Sweep

end

section -- J2.Sweep.Records


/-! The words that record a stage, and the three-lane lookups made from them. -/
namespace Sweep
open Base Numerics Finset
noncomputable section
set_option maxHeartbeats 100000

variable {n S W h b d e y z i u l p unit top : ℕ} {j a : Fin 10} {s t τ r v x records : ℕ → ℕ} {c : ℕ → ℕ → ℕ} {A A' : Finset ℕ} {m : ℝ}

theorem share_total : ∑ u ∈ range (n + 1), share n S s u = S := by
  simpa using share_sum (n := n) (S := S) (s := s) (f := fun _ => 1) (g := fun _ => 1) fun _ _ _ _ => rfl

theorem share_le (hi : i ≤ u) : share n S s u ≤ tilt i S 0 s := (Nat.sub_le _ _).trans (tilt_anti hi)
theorem share_stop (h : s i / 2 ^ 48 = 0) (hi : i < u) : share n S s u = 0 := Nat.le_zero.1 ((share_le hi).trans_eq (tilt_stop h))

theorem mixture_le (H : ∀ o, x o ≤ top) : mixture n S h s x ≤ S * top := by
  grw [mixture, sum_le_sum fun _ _ => Nat.mul_le_mul_left _ (H _), ← sum_mul, share_total]

theorem mixture_mul : mixture n S h s (fun o => y * x o) = y * mixture n S h s x := by simp only [mixture, mul_sum, mul_left_comm y]
theorem mixture_add : mixture n S h s (fun o => x o + v o) = mixture n S h s x + mixture n S h s v := by
  simp only [mixture, mul_add, sum_add_distrib]

theorem weight_eq (h : s 0 < 2 ^ 63) (hS : S = 1024 ∨ S = 2 ^ 15 ∧ y = 0) (he : e = weights n S s + 2 ^ 51 * y) :
    ∀ u ≤ min n (fitting S), weight S e u = share n S s u := by
  have lt u (_ : u < min n (fitting S)) : share n S s (u + 1) < S := (share_le (Nat.le_add_left 1 u)).trans_lt <| by
    --> u : ℕ;  x✝ : u < min n (fitting S)  ⊢ tilt 1 S 0 s < S
    rw [tilt_succ, tilt_load, sum_range_zero, mul_zero]; /-> ⊢ min (tilt 0 S 0 s) (s 0 / 2 ^ 48 * (2 ^ 17 * S - 0) / 2 ^ 32) < S -/ rcases hS with rfl | ⟨rfl, -⟩ <;> omega
  have : share n S s 0 ≤ S := (share_le le_rfl).trans (tilt_le _)
  obtain ⟨k, hk⟩ := pow_dvd_pow (radix S) (min_le_right n (fitting S))
  --> k : ℕ;  hk : radix S ^ fitting S = radix S ^ min n (fitting S) * k
  rw [weights, ← Fast.pack, show 2 ^ 51 * y = 2 * S * (radix S ^ fitting S * y) by rcases hS with rfl | ⟨-, rfl⟩ <;> simp [fitting, radix, ← mul_assoc],
    add_assoc, ← mul_add] at he
  --> he : e = share n S s 0 + 2 * S * ((Fast.pack (radix S) (min n (fitting S)) fun u => share n S s (u + 1)) + radix S ^ fitting S * y)
  have low : share n S s 0 < 2 * S := by clear * - this hS; omega
  rintro (_ | u) hu
  --> hu : 0 ≤ min n (fitting S)  ⊢ weight S e 0 = share n S s 0
  · rw [weight, if_pos rfl, he, Nat.add_mul_mod_self_left, Nat.mod_eq_of_lt low]
  --> u : ℕ;  hu : u + 1 ≤ min n (fitting S)  ⊢ weight S e (u + 1) = share n S s (u + 1)
  · exact (Fast.unpack (by rw [he, Nat.add_mul_div_left _ _ low.pos, Nat.div_eq_of_lt low, zero_add, hk, mul_assoc])
      fun u hu => (lt u hu).trans_le (show S ≤ radix S by clear * - hS; grind [radix])).2 u hu

theorem wide_eq (H : wide h = 0) (hi : i < 10) : length h i < 32 := by
  rw [wide, ← add_sum_erase _ _ (mem_range.2 hi)] at H; /-> H : ((length h i - 1) * stride h i + length h i / 32 * 2 ^ 24 + ∑ x ∈ (range 10).erase i, ((length h x - 1) * stride h x + length h x / 32 * 2 ^ 24)) / 2 ^ 24 = 0 -/ omega

theorem Stage.narrow (H : Stage n S h A τ s c) (W : wide h = 0) (hu : u < n + 1) (ne : share n S s u ≠ 0) :
    Numerics.corner n h s + ∑ i ∈ range u, step h (s i) < 2 ^ 24 := by
  have := (H.sum (· / 2 ^ 24)).trans <| sum_eq_zero fun r _ => Nat.le_zero.1 <| le_of_le_of_eq (Nat.div_le_div_right <|
    sum_le_sum fun i hi => le_add_right (Nat.mul_le_mul_right _ (Nat.le_sub_one_of_lt (H.fits r i (mem_range.1 hi))))) W
  --> this : (mixture n S h s fun x => x / 2 ^ 24) = 0
  exact Nat.lt_of_div_eq_zero (by simp) ((mul_eq_zero.1 (sum_eq_zero_iff.1 this u (mem_range.2 hu))).resolve_left ne)

theorem gather_eq (H : ∀ i k, u ≤ i → i ≤ k → k < u + n → 0 < i → remaining r i = 0 → weightIn r k = 0) :
    gather n u r v p y = y + ∑ k ∈ Ico u (u + n), weightIn r k * v (p + offsetIn r k) := by
  induction n generalizing u y with rw [gather]
  --> H : ∀ (i k : ℕ), u ≤ i → i ≤ k → k < u + 0 → 0 < i → remaining r i = 0 → weightIn r k = 0
  --> ⊢ (if 0 = 0 ∨ 0 < u ∧ remaining r u = 0 then y else gather (0 - 1) (u + 1) r v p (y + weightIn r u * v (p + offsetIn r u))) = y + ∑ k ∈ Ico u (u + 0), weightIn r k * v (p + offsetIn r k)
  | zero => simp
  | succ n ih =>
    --> ih : ∀ {y u : ℕ}, (∀ (i k : ℕ), u ≤ i → i ≤ k → k < u + n → 0 < i → remaining r i = 0 → weightIn r k = 0) → gather n u r v p y = y + ∑ k ∈ Ico u (u + n), weightIn r k * v (p + offsetIn r k)
    --> H : ∀ (i k : ℕ), u ≤ i → i ≤ k → k < u + (n + 1) → 0 < i → remaining r i = 0 → weightIn r k = 0
    --> ⊢ (if n + 1 = 0 ∨ 0 < u ∧ remaining r u = 0 then y else gather (n + 1 - 1) (u + 1) r v p (y + weightIn r u * v (p + offsetIn r u))) = y + ∑ k ∈ Ico u (u + (n + 1)), weightIn r k * v (p + offsetIn r k)
    refine iteInduction (motive := (· = _)) (fun z => ?_) fun _ => ?_
    --> z : n + 1 = 0 ∨ 0 < u ∧ remaining r u = 0
    --> ⊢ y = y + ∑ k ∈ Ico u (u + (n + 1)), weightIn r k * v (p + offsetIn r k)
    · rw [sum_eq_zero fun k hk => by rw [mem_Ico] at hk; rw [H u k le_rfl hk.1 hk.2 (by omega) (by omega), zero_mul], add_zero]
    --> x✝ : ¬(n + 1 = 0 ∨ 0 < u ∧ remaining r u = 0)
    --> ⊢ gather (n + 1 - 1) (u + 1) r v p (y + weightIn r u * v (p + offsetIn r u)) = y + ∑ k ∈ Ico u (u + (n + 1)), weightIn r k * v (p + offsetIn r k)
    · rw [sum_eq_sum_Ico_succ_bot (by omega), Nat.add_sub_cancel, ih fun i k _ h _ => H i k (by omega) h (by omega), add_assoc, add_right_comm]; /-> ⊢ y + (weightIn r u * v (p + offsetIn r u) + ∑ k ∈ Ico (u + 1) (u + n + 1), weightIn r k * v (p + offsetIn r k)) = y + (weightIn r u * v (p + offsetIn r u) + ∑ k ∈ Ico (u + 1) (u + (n + 1)), weightIn r k * v (p + offsetIn r k)) -/ rfl

theorem Keys.sum (K : Keys n h A τ s) (φ : ℕ → ℕ) : ∑ u ∈ range n, φ (s u) = ∑ a ∈ A, φ (tagged h a (τ a)) := by
  obtain ⟨arm, inj, rfl, K⟩ := K
  --> arm : ℕ → ℕ;  inj : Set.InjOn arm ↑(range n)
  --> K : ∀ u < n, arm u < 10 ∧ τ (arm u) < 88 ∧ s u = tagged h (arm u) (τ (arm u))
  --> ⊢ ∑ u ∈ range n, φ (s u) = ∑ a ∈ image arm (range n), φ (tagged h a (τ a))
  rw [sum_image inj]; /-> ⊢ ∑ u ∈ range n, φ (s u) = ∑ x ∈ range n, φ (tagged h (arm x) (τ (arm x))) -/ exact sum_congr rfl fun u hu => by rw [(K u (mem_range.1 hu)).2.2]

theorem columnWord_spec (hr : ∀ i < 4, r i = columnWord h x s i) (h0 : s 0 < 2 ^ 63) :
    (∀ u < 6, weightIn r u = share 5 (2 ^ 15) s u ∧ (share 5 (2 ^ 15) s u ≠ 0 → offsetIn r u = offset5 h x s u)) ∧
    (r 3 % 2 = 0 → share 5 (2 ^ 15) s 5 = 0) ∧ (tableOf h ≤ LEAF → excess 5 (2 ^ 15) (h % 8) s ≤ 8 * (r 3 / 2 ^ 48)) := by
  have hw u (hu : u < 4) := weight_eq (n := 5) (e := r 0) h0 (.inr ⟨rfl, rfl⟩) (by simp [hr, columnWord]) u (Nat.le_of_lt_succ hu)
  --> hw : ∀ u < 4, weight (2 ^ 15) (r 0) u = share 5 (2 ^ 15) s u
  obtain ⟨o, ho⟩ : ∃ o, offset5 h x s = o := ⟨_, rfl⟩
  have lt u : o u < 2 ^ 24 := ho ▸ Nat.mod_lt _ (by simp)
  have two {w a b c} (e : w = o a + 2 ^ 32 * (b % 256 + 256 * o c)) : w % 2 ^ 32 = o a ∧ w / 2 ^ 32 % 256 = b % 256 ∧ w / 2 ^ 40 = o c := by
    have := lt a; clear * - e this; /-> this : o a < 2 ^ 24 -/ omega
  have h1 := hr 1 (by simp); have h2 := hr 2 (by simp); have h3 := hr 3 (by simp)
  --> h1 : r 1 = columnWord h x s 1;  h2 : r 2 = columnWord h x s 2;  h3 : r 3 = columnWord h x s 3
  simp only [columnWord, extras, offsets5, ho, Nat.reduceEqDiff, if_true, if_false, Nat.reduceAdd] at h1 h2 h3
  --> h1 : r 1 = o 0 + 2 ^ 32 * (o 5 / 256 ^ 0 % 256 + 256 * o 1)
  --> h2 : r 2 = o 2 + 2 ^ 32 * (o 5 / 256 ^ 1 % 256 + 256 * o 3)
  --> h3 : r 3 = if s 3 < 2 ^ 48 ∧ LEAF < tableOf h then 0 else (2 ^ 48 * if LEAF < tableOf h then 0 else (excess 5 (2 ^ 15) (h % 8) s + 7) / 8) + if tilt 4 (2 ^ 15) 0 s = 0 then 0 else min 1 (tilt 5 (2 ^ 15) 0 s) + 2 * (tilt 4 (2 ^ 15) 0 s - tilt 5 (2 ^ 15) 0 s) + 2 ^ 16 * (o 5 / 256 ^ 2 % 256 + 256 * o 4)
  have total := @share_total 5 (2 ^ 15) s
  --> total : ∑ u ∈ range (5 + 1), share 5 (2 ^ 15) s u = 2 ^ 15
  rw [sum_range_succ, sum_range_succ, ← sum_congr rfl fun u hu => hw u (mem_range.1 hu)] at total
  --> total : (range 4).sum (weight (2 ^ 15) (r 0)) + share 5 (2 ^ 15) s 4 + share 5 (2 ^ 15) s 5 = 2 ^ 15
  obtain ⟨h3, h4, h5⟩ : r 3 % 2 ^ 16 / 2 = share 5 (2 ^ 15) s 4 ∧ (share 5 (2 ^ 15) s 4 ≠ 0 ∨ share 5 (2 ^ 15) s 5 ≠ 0 → r 3 / 2 ^ 24 % 2 ^ 24 = o 4 ∧ r 3 / 2 ^ 16 % 256 = o 5 / 2 ^ 16) ∧
      (r 3 % 2 = 0 → share 5 (2 ^ 15) s 5 = 0) ∧ (tableOf h ≤ LEAF → excess 5 (2 ^ 15) (h % 8) s ≤ 8 * (r 3 / 2 ^ 48)) := by
    have t1 : tilt 4 (2 ^ 15) 0 s < 2 ^ 15 := (tilt_anti (show 1 ≤ 4 by simp)).trans_lt (by beta_reduce; rw [tilt_succ, tilt_load, sum_range_zero, mul_zero]; clear * - h0; /-> ⊢ min (tilt 0 (2 ^ 15) 0 s) (s 0 / 2 ^ 48 * (2 ^ 17 * 2 ^ 15 - 0) / 2 ^ 32) < 2 ^ 15 -/ omega)
    have t2 : tilt 5 (2 ^ 15) 0 s ≤ tilt 4 (2 ^ 15) 0 s := tilt_anti (by simp)
    have t3 := @tilt_stop (2 ^ 15) s 3
    --> t3 : s 3 / 2 ^ 48 = 0 → tilt (3 + 1) (2 ^ 15) 0 s = 0
    have := lt 4; replace lt := lt 5
    --> this : o 4 < 2 ^ 24;  lt : o 5 < 2 ^ 24
    clear * - h3 t1 t2 t3 lt this
    simp only [share, Nat.reduceLT, if_true, if_false, Nat.reduceAdd] at t3 ⊢
    --> t3 : s 3 / 2 ^ 48 = 0 → tilt 4 (2 ^ 15) 0 s = 0
    --> ⊢ r 3 % 2 ^ 16 / 2 = tilt 4 (2 ^ 15) 0 s - tilt 5 (2 ^ 15) 0 s ∧ (tilt 4 (2 ^ 15) 0 s - tilt 5 (2 ^ 15) 0 s ≠ 0 ∨ tilt 5 (2 ^ 15) 0 s - 0 ≠ 0 → …) ∧ (r 3 % 2 = 0 → tilt 5 (2 ^ 15) 0 s - 0 = 0) ∧ …
    split_ifs at h3 <;> and_intros <;> omega
  refine ⟨fun u hu => ⟨?_, fun ne => ?_⟩, h5⟩
  --> u : ℕ;  hu : u < 6  ⊢ weightIn r u = share 5 (2 ^ 15) s u
  · rw [weightIn, h3, Nat.sub_eq_of_eq_add' total.symm]; split_ifs with c e
    --> c : u < 4  ⊢ weight (2 ^ 15) (r 0) u = share 5 (2 ^ 15) s u
    exacts [hw u c, by rw [e], by rw [show u = 5 by clear * - hu c e; /-> c : ¬u < 4;  e : ¬u = 4 -/ omega]]
  --> u : ℕ;  hu : u < 6;  ne : share 5 (2 ^ 15) s u ≠ 0  ⊢ offsetIn r u = offset5 h x s u
  · interval_cases u <;> simp only [offsetIn, Nat.reduceEqDiff, if_true, if_false, two h1, two h2, ho]
    --> hu : 4 < 6;  ne : share 5 (2 ^ 15) s 4 ≠ 0  ⊢ r 3 / 2 ^ 24 % 2 ^ 24 = o 4
    exacts [(h4 (.inl ne)).1, by rw [(h4 (.inr ne)).2]; clear * -; /-> ⊢ o 5 / 256 ^ 0 % 256 + 256 * (o 5 / 256 ^ 1 % 256) + 2 ^ 16 * (o 5 / 2 ^ 16) = o 5 -/ omega]

/-- The word `h` has the shape of block `b`, which jobs can read. -/
def Like (h b : ℕ) : Prop := h / 2 ^ 36 = home b / 2 ^ 36 ∧ wide (home b) = 0

theorem Like.same (L : Like h b) : tagged h = tagged (home b) ∧ step h = step (home b) ∧ ∀ n, Numerics.corner n h = Numerics.corner n (home b) := by
  unfold tagged Numerics.step Numerics.corner stride desc; simp only [L.1, implies_true, and_self]

theorem Like.stage (L : Like h b) (V : Serves b j τ t) (K : Keys n h A τ s) (S : ℕ) : ∃ c, Stage n S (home b) A τ s c :=
  Keys.stage (by rwa [Keys, ← L.same.1, ← Keys]) V.F (block_axis V.F V.lt) S

def Column (h : ℕ) (A : Finset ℕ) (τ r : ℕ → ℕ) : Prop := ∃ x s, Keys 5 h A τ x ∧ Keys 5 h A τ s ∧ (r 0 ≠ 0 → ∀ i < 4, r i = columnWord h x s i)

theorem Column.spec (C : Column h A τ r) (L : Like h b) (V : Serves b j τ t) : ∃ s c, Stage 5 (2 ^ 15) (home b) A τ s c ∧
    ∀ z v p, laneSize z - 1 ≤ gathered r v p z ∨ mixture 5 (2 ^ 15) (home b) s (fun o => v (p + o)) +
      (if z = 0 ∧ tableOf h ≤ LEAF then 2 ^ 9 * excess 5 (2 ^ 15) (h % 8) s else if z = 1 then 2 ^ 36 else 0) ≤
      (if z = 0 then 2 ^ 15 else if z = 1 then 2 ^ 18 else 2 ^ 16) * gathered r v p z := by
  obtain ⟨x, s, K', K, hr⟩ := C
  --> x s : ℕ → ℕ;  K' : Keys 5 h A τ x;  K : Keys 5 h A τ s
  --> hr : r 0 ≠ 0 → ∀ i < 4, r i = columnWord h x s i
  obtain ⟨c, H⟩ := L.stage V K (2 ^ 15)
  --> c : ℕ → ℕ → ℕ;  H : Stage 5 (2 ^ 15) (home b) A τ s c
  refine ⟨s, c, H, fun z v p => ?_⟩
  --> z : ℕ;  v : ℕ → ℕ;  p : ℕ
  by_cases ne : r 0 = 0
  --> ne : r 0 = 0
  · simp [gathered, ne]
  --> ne : ¬r 0 = 0
  obtain ⟨h1, h2, h3⟩ := columnWord_spec (hr ne) (H.small 0 (by simp))
  --> h1 : ∀ u < 6, weightIn r u = share 5 (2 ^ 15) s u ∧ (share 5 (2 ^ 15) s u ≠ 0 → offsetIn r u = offset5 h x s u)
  --> h2 : r 3 % 2 = 0 → share 5 (2 ^ 15) s 5 = 0
  --> h3 : tableOf h ≤ LEAF → excess 5 (2 ^ 15) (h % 8) s ≤ 8 * (r 3 / 2 ^ 48)
  have same φ := (K'.sum φ).trans (K.sum φ).symm
  --> same : ∀ (φ : ℕ → ℕ), ∑ u ∈ range 5, φ (x u) = ∑ u ∈ range 5, φ (s u)
  have : ∑ u ∈ Ico 0 6, weightIn r u * v (p + offsetIn r u) = mixture 5 (2 ^ 15) (home b) s fun o => v (p + o) := by
    refine sum_congr rfl fun u hu => ?_
    --> u : ℕ;  hu : u ∈ range (5 + 1)
    --> ⊢ weightIn r u * v (p + offsetIn r u) = share 5 (2 ^ 15) s u * (fun o => v (p + o)) (Numerics.corner 5 (home b) s + ∑ i ∈ range u, step (home b) (s i))
    rw [mem_range] at hu
    --> hu : u < 5 + 1
    rw [(h1 u hu).1, mul_eq_mul_left_iff, or_iff_not_imp_right]
    --> ⊢ ¬share 5 (2 ^ 15) s u = 0 → v (p + offsetIn r u) = …
    refine fun ne => congrArg (v <| p + ·) ?_
    --> ne : ¬share 5 (2 ^ 15) s u = 0
    --> ⊢ offsetIn r u = Numerics.corner 5 (home b) s + ∑ i ∈ range u, step (home b) (s i)
    rw [(h1 u hu).2 ne, ← Nat.mod_eq_of_lt (H.narrow L.2 hu ne), ← L.same.2.1, ← L.same.2.2]
    --> ⊢ offset5 h x s u = (Numerics.corner 5 h s + ∑ i ∈ range u, step h (s i)) % 2 ^ 24
    refine congrArg₂ (fun x y => (x + y) % 2 ^ 24) (same fun e => e / 2 ^ 26 % 32 * stride h (e % 16)) ?_
    --> ⊢ (∑ i ∈ range u, if u < 5 then step h (s i) else stride h (x i % 16)) = ∑ i ∈ range u, step h (s i)
    obtain lt | rfl := Nat.lt_succ_iff_lt_or_eq.1 hu
    --> lt : u < 5
    · simp only [if_pos lt]
    --> hu : 5 < 5 + 1;  ne : ¬share 5 (2 ^ 15) s 5 = 0
    --> ⊢ (∑ i ∈ range 5, if 5 < 5 then step h (s i) else stride h (x i % 16)) = ∑ i ∈ range 5, step h (s i)
    refine (same fun e => stride h (e % 16)).trans (sum_congr rfl fun i hi => ?_)
    --> i : ℕ;  hi : i ∈ range 5  ⊢ stride h (s i % 16) = step h (s i)
    rw [Numerics.step, min_eq_left (Nat.one_le_iff_ne_zero.2 (mt (share_stop · (mem_range.1 hi)) ne)), mul_one]
  rw [gathered, if_neg ne, averaged, gather_eq, gather_eq, ← this, ← sum_Ico_consecutive _ (Nat.zero_le 4) (k := 6) (by simp)]
  · clear * - h3; simp only [Nat.reduceAdd]; split_ifs <;> omega
  --> ⊢ ∀ (i k : ℕ), 0 ≤ i → i ≤ k → k < 0 + 4 → 0 < i → remaining r i = 0 → weightIn r k = 0
  all_goals
    rw [← (h1 5 (by simp)).1] at h2
    clear * - h2; intro i k _ _ _ _ z
    have : i < 6 := by omega
    obtain rfl | ne := eq_or_ne k 5
    · apply h2; interval_cases i <;> simp [remaining] at z <;> omega
    interval_cases i <;> simp [remaining] at z <;> interval_cases k <;> simp [weightIn, weight, radix] at ne ⊢ <;> omega

theorem spot_eq (p : ℕ) : spot n e p u = p + e % 2 ^ 16 - ∑ k ∈ range u, e / 2 ^ (16 + 48 / n * k) % 2 ^ (48 / n) := by
  induction u <;> rw [spot] <;> simp [down, sum_range_succ, Nat.sub_sub, *]

theorem differ_eq : differ y z = 0 ↔ y = z := ite_zero
theorem beyond_eq : beyond y z = 0 ↔ y < z := ite_zero

theorem misplaced_eq (H : misplaced n h s x y u = 0) (hi : i ≤ n) : x (u + i) = y + ∑ k ∈ range i, step h (s (u + k)) := by
  induction i generalizing n y u with (rw [misplaced, Nat.add_eq_zero_iff, differ_eq] at H)
  --> H : x u = y ∧ (if n = 0 then 0 else misplaced (n - 1) h s x (y + step h (s u)) (u + 1)) = 0
  --> hi : 0 ≤ n  ⊢ x (u + 0) = y + ∑ k ∈ range 0, step h (s (u + k))
  | zero => exact H.1
  --> ih : ∀ {n y u : ℕ}, misplaced n h s x y u = 0 → i ≤ n → x (u + i) = y + ∑ k ∈ range i, step h (s (u + k))
  --> H : x u = y ∧ (if n = 0 then 0 else misplaced (n - 1) h s x (y + step h (s u)) (u + 1)) = 0
  --> hi : i + 1 ≤ n  ⊢ x (u + (i + 1)) = y + ∑ k ∈ range (i + 1), step h (s (u + k))
  | succ i ih => simpa only [sum_range_succ', add_assoc, add_comm 1, add_zero, add_comm (step h (s u))] using ih (ite_eq_left_iff.1 H.2 (by omega)) (by omega)

theorem places_eq (H : places n h s x p y z = e) (ne : e ≠ NONE) (hu : u ≤ n) :
    ∃ q < p / 2 ^ 32, (∀ p, spot n e p u = p + q) ∧ x (p % 2 ^ 32 + q) = y + (Numerics.corner n h s + ∑ k ∈ range u, step h (s k)) := by
  obtain ⟨ok, rfl⟩ := (ite_eq_iff.1 H).resolve_right (ne.symm ·.2)
  --> ok : beyond (z % 2 ^ 16) (p / 2 ^ 32) + beyond 0 (spot n z 1 n) + misplaced n h s (fun u => x (spot n z (p % 2 ^ 32) u)) (y + Numerics.corner n h s) 0 = 0
  --> H : places n h s x p y z = z;  ne : z ≠ NONE
  --> ⊢ ∃ q < p / 2 ^ 32, (∀ (p : ℕ), spot n z p u = p + q) ∧ …
  simp only [Nat.add_eq_zero_iff, beyond_eq] at ok
  --> ok : (z % 2 ^ 16 < p / 2 ^ 32 ∧ 0 < spot n z 1 n) ∧ … = 0
  obtain ⟨⟨h0, h1⟩, h2⟩ := ok
  --> h2 : misplaced n h s (fun u => x (spot n z (p % 2 ^ 32) u)) (y + Numerics.corner n h s) 0 = 0
  --> h0 : z % 2 ^ 16 < p / 2 ^ 32;  h1 : 0 < spot n z 1 n
  rw [spot_eq, ← sum_range_add_sum_Ico _ hu] at h1
  --> h1 : 0 < 1 + z % 2 ^ 16 - (∑ k ∈ range u, z / 2 ^ (16 + 48 / n * k) % 2 ^ (48 / n) + ∑ k ∈ Ico u n, z / 2 ^ (16 + 48 / n * k) % 2 ^ (48 / n))
  have e p : spot n z p u = p + spot n z 0 u := by rw [spot_eq, spot_eq]; /-> ⊢ p + z % 2 ^ 16 - ∑ k ∈ range u, z / 2 ^ (16 + 48 / n * k) % 2 ^ (48 / n) = p + (0 + z % 2 ^ 16 - ∑ k ∈ range u, z / 2 ^ (16 + 48 / n * k) % 2 ^ (48 / n)) -/ omega
  exact ⟨_, by rw [spot_eq]; omega, e, by simpa only [zero_add, add_assoc, e (p % _)] using misplaced_eq h2 hu⟩

/-- `W` has the weights of a stage, and `v u` is `x` at the offset of its vertex `u`. -/
def Row (n h z W : ℕ) (A : Finset ℕ) (τ v x : ℕ → ℕ) : Prop := 0 < n ∧ n ≤ 4 ∧ ∃ s, Keys n h A τ s ∧ W = rowWeights n h s z ∧
  ∀ u ≤ n, ∀ o < 2 ^ 32, Numerics.corner n h s + ∑ k ∈ range u, step h (s k) = o → v u = x o

theorem Row.spec (R : Row n h z W A τ v x) (L : Like h b) (V : Serves b j τ t) (hS : S = if z < 8 then 1024 else 2 ^ 15) :
    ∃ s c, Stage n S (home b) A τ s c ∧ (z < 8 → excess n 1024 (h % 8) s ≤ 32 * (W / 2 ^ 51)) ∧
      ∀ φ : ℕ → ℕ, mix n S W (fun p => φ (v p)) = mixture n S (home b) s fun o => φ (x o) := by
  obtain ⟨pos, hn, s, K, h0, hv⟩ := R
  --> pos : 0 < n;  hn : n ≤ 4;  s : ℕ → ℕ;  K : Keys n h A τ s;  h0 : W = rowWeights n h s z
  --> hv : ∀ u ≤ n, ∀ o < 2 ^ 32, Numerics.corner n h s + ∑ k ∈ range u, step h (s k) = o → v u = x o
  obtain ⟨c, H⟩ := L.stage V K S
  --> c : ℕ → ℕ → ℕ;  H : Stage n S (home b) A τ s c
  have hw := weight_eq (S := S) (n := n) (y := if z < 8 then (excess n 1024 (h % 8) s + 31) / 32 else 0)
    (H.small 0 pos) (by rw [hS]; split <;> simp) (h0.trans (by rw [hS, rowWeights]; /-> ⊢ (if z < 8 then weights n 1024 s + 2 ^ 51 * ((excess n 1024 (h % 8) s + 31) / 32) else weights n (2 ^ 15) s) = weights n (if z < 8 then 1024 else 2 ^ 15) s + 2 ^ 51 * if z < 8 then (excess n 1024 (h % 8) s + 31) / 32 else 0 -/ split <;> simp))
  --> hw : ∀ u ≤ min n (fitting S), weight S W u = share n S s u
  refine ⟨s, c, H, fun z => by rw [h0, rowWeights, if_pos z]; omega, fun φ => sum_congr rfl fun u hu => ?_⟩
  --> φ : ℕ → ℕ;  u : ℕ;  hu : u ∈ range (n + 1)
  --> ⊢ (if u ≤ fitting S then weight S W u else S - ∑ i ∈ range 4, weight S W i) * (fun p => φ (v p)) u = share n S s u * (fun o => φ (x o)) (Numerics.corner n (home b) s + ∑ i ∈ range u, step (home b) (s i))
  rw [mem_range] at hu
  --> hu : u < n + 1
  refine (congrArg (· * _) ?_).trans (mul_eq_mul_left_iff.2 (or_iff_not_imp_right.2 fun ne =>
    congrArg φ (hv u (by omega) _ ((H.narrow L.2 hu ne).trans (by simp)) (by simp only [L.same]))))
  --> ⊢ (if u ≤ fitting S then weight S W u else S - ∑ i ∈ range 4, weight S W i) = share n S s u
  clear * - hw hu hn
  split_ifs with z; /-> z : u ≤ fitting S  ⊢ weight S W u = share n S s u -/ · exact hw u (by omega)
  --> z : ¬u ≤ fitting S  ⊢ S - ∑ i ∈ range 4, weight S W i = share n S s u
  obtain ⟨rfl, rfl, f⟩ : u = 4 ∧ n = 4 ∧ fitting S = 3 := by grind [fitting]
  --> ⊢ S - ∑ i ∈ range 4, weight S W i = share 4 S s 4
  rw [sum_congr rfl fun i hi => hw i (by grind)]
  --> ⊢ S - (range 4).sum (share 4 S s) = share 4 S s 4
  exact Nat.sub_eq_of_eq_add (share_total.symm.trans (sum_range_succ_comm _ 4))

def third (w l : ℕ) : ℕ := w / 2 ^ (21 * l) % 2 ^ 21

theorem third_le (hl : l < 3) : third y l ≤ lane y l := by interval_cases l <;> simp [third, lane, Nat.mod_le]

theorem third_packed (hl : l < 3) (H : ∀ l, x l ≤ 2 ^ 21 - 1) : third (packed3 (2 ^ 21) x) l = x l := by
  have := H 0; have := H 1; have := H 2
  --> this✝¹ : x 0 ≤ 2 ^ 21 - 1;  this✝ : x 1 ≤ 2 ^ 21 - 1;  this : x 2 ≤ 2 ^ 21 - 1
  unfold third packed3; /-> ⊢ (x 0 + 2 ^ 21 * x 1 + (2 ^ 21) ^ 2 * x 2) / 2 ^ (21 * l) % 2 ^ 21 = x l -/ interval_cases l <;> omega

theorem laneSize_eq : laneSize 0 = 2 ^ 16 ∧ laneSize 1 = 2 ^ 21 ∧ laneSize 2 = 2 ^ 21 := ⟨rfl, rfl, rfl⟩

theorem gathered_le (H : laneSize z = top) : gathered r v p z ≤ top - 1 := H ▸ iteInduction (motive := (· ≤ _)) (fun _ => le_rfl) fun _ => min_le_left _ _

/-- The bound, in `bad`, on the arms that aren't picked. -/
def rest (n W : ℕ) (v : ℕ → ℕ) (th l : ℕ) : ℕ :=
  let even := mix n 1024 W fun u => andffff0000ffff (v u)
  2 ^ 23 * (32 * (W / 2 ^ 51 + 64 * th) + FLOOR) + if l = 0 then even % 2 ^ 32 * 2 ^ 19 else if l = 1 then 8 * mix n 1024 W fun u => andffff0000 (v u) else even / 2 ^ 13

theorem lev_shift {y : ℝ} (h : lev m y ≤ n) : lev (m - 1) y ≤ n + 2 ^ 21 := lev_le.2 (by push_cast; /-> ⊢ 2 ^ 21 * (y - (m - 1)) ≤ ↑n + 2097152 -/ linarith [lev_le.1 h])

attribute [local irreducible] gathered mixture anyR excess
namespace Column
variable (C : Column h A τ fun i => records (e + 64 * l + i)) (L : Like h b) (V : Serves b j τ t) (hl : l < 3)
include C L V hl

theorem leaf {f : St → ℝ} (hf : Mixable j f) (hz : z = 1 ∧ unit = 8 ∧ y = 2 ^ 21 ∨ z = 2 ∧ unit = 2 ∧ y = 0)
    (hv : ∀ u p, Point j (home b) u p → lev m (f (ofAges u)) ≤ unit * (2 ^ 21 - 1) ∧ lev m (f (ofAges u)) ≤ v p + y) :
    lev m (f (ofAges t)) ≤ unit * third (column records e v (home b % 2 ^ 32) z) l := by
  obtain ⟨s, c, H, hx⟩ := C.spec L V
  --> s : ℕ → ℕ;  c : ℕ → ℕ → ℕ;  H : Stage 5 (2 ^ 15) (home b) A τ s c
  --> hx : ∀ (z : ℕ) (v : ℕ → ℕ) (p : ℕ), laneSize z - 1 ≤ gathered (fun i => records (e + 64 * l + i)) v p z ∨ ((mixture 5 (2 ^ 15) (home b) s fun o => v (p + o)) + if z = 0 ∧ tableOf h ≤ LEAF then 2 ^ 9 * excess 5 (2 ^ 15) (h % 8) s else if z = 1 then 2 ^ 36 else 0) ≤ (if z = 0 then 2 ^ 15 else if z = 1 then 2 ^ 18 else 2 ^ 16) * gathered (fun i => records (e + 64 * l + i)) v p z
  obtain ⟨c', H'⟩ := L.stage (n := 0) (s := s) V ⟨id, Set.injOn_id _, rfl, by simp⟩ 1
  --> c' : ℕ → ℕ → ℕ;  H' : Stage 0 1 (home b) (image id (range 0)) τ s c'
  have size : laneSize z = 2 ^ 21 := if_neg (by omega)
  rw [column, size, third_packed hl fun _ => gathered_le size]
  --> ⊢ lev m (f (ofAges t)) ≤ unit * gathered (fun i => records (e + 64 * l + i)) v (home b % 2 ^ 32) z
  exact H.bound H' (by simp) V hf (ψ := 0) (e := y) (x := fun o => unit * gathered (fun i => records (e + 64 * l + i)) v (home b % 2 ^ 32 + o) z) _ hv
    (fun o => by have := hx z v (home b % 2 ^ 32 + o); obtain ⟨rfl, rfl, rfl⟩ | ⟨rfl, rfl, rfl⟩ := hz <;> simp at this ⊢ <;> omega) (by simp) (by simp [mixture, share, tilt_zero, Numerics.corner]) (by simp)

variable (D : ∀ i, i ∉ A ∨ i ∉ A') (M : Claims m)
include D M

theorem blend (R : Row n h z W A' τ v fun o => column records e guess (home b % 2 ^ 32 + o) 1) (hz : ¬z < 8)
    (table : tableOf (home b) = 10) : lev (m - 1) (CC j (ofAges t)) ≤ 8 * third (Numerics.blend n W v) l := by
  obtain ⟨s, c, H, hx⟩ := C.spec L V
  --> s : ℕ → ℕ;  c : ℕ → ℕ → ℕ;  H : Stage 5 (2 ^ 15) (home b) A τ s c
  --> hx : ∀ (z : ℕ) (v : ℕ → ℕ) (p : ℕ), laneSize z - 1 ≤ gathered (fun i => records (e + 64 * l + i)) v p z ∨ ((mixture 5 (2 ^ 15) (home b) s fun o => v (p + o)) + if z = 0 ∧ tableOf h ≤ LEAF then 2 ^ 9 * excess 5 (2 ^ 15) (h % 8) s else if z = 1 then 2 ^ 36 else 0) ≤ (if z = 0 then 2 ^ 15 else if z = 1 then 2 ^ 18 else 2 ^ 16) * gathered (fun i => records (e + 64 * l + i)) v p z
  obtain ⟨s', c', H', -, hm⟩ := R.spec L V (if_neg hz).symm
  --> s' : ℕ → ℕ;  c' : ℕ → ℕ → ℕ;  H' : Stage n (2 ^ 15) (home b) A' τ s' c'
  --> hm : ∀ (φ : ℕ → ℕ), (mix n (2 ^ 15) W fun p => φ (v p)) = mixture n (2 ^ 15) (home b) s' fun o => φ (column records e guess (home b % 2 ^ 32 + o) 1)
  obtain ⟨x, X⟩ : ∃ x : ℕ → ℕ → ℕ, ∀ o l, gathered (fun i => records (e + 64 * l + i)) guess (home b % 2 ^ 32 + o) 1 = x o l := ⟨_, fun _ _ => rfl⟩
  have le o l := X o l ▸ gathered_le laneSize_eq.2.1
  --> le : ∀ (o l : ℕ), x o l ≤ 2 ^ 21 - 1
  refine H.bound H' D V (mixable_CC j) (ψ := 0) (e := 2 ^ 21) (x := (8 * x · l)) (top := 8 * (2 ^ 21 - 1)) _
    (fun u p P => ⟨(lev_shift (M.top_CC (cube_ofAges u) j)).trans (by simp), lev_shift (M.run P table)⟩)
    (fun o => by have := X o l ▸ hx _ _ _; simp [laneSize] at this ⊢; omega) (by simp) ?_ (by simp)
  --> ⊢ (mixture n (2 ^ 15) (home b) s' fun x_1 => 8 * x x_1 l) + ∑ r ∈ range (2 ^ 15), 0 r ≤ 2 ^ 15 * (8 * third (Numerics.blend n W v) l)
  have field o : let w := packed3 (2 ^ 21) (x o); lane w 0 = x o 0 ∧ and3ffffe00000 w = 2 ^ 21 * x o 1 ∧ lane w 2 = x o 2 := by
    clear * - le; have := le o 0; have := le o 1; simp [and3ffffe00000, packed3, lane]; /-> this✝ : x o 0 ≤ 2 ^ 21 - 1;  this : x o 1 ≤ 2 ^ 21 - 1  ⊢ (x o 0 + 2097152 * x o 1 + 4398046511104 * x o 2) % 2097152 = x o 0 ∧ (x o 0 + 2097152 * x o 1 + 4398046511104 * x o 2) / 2097152 % 2097152 = x o 1 ∧ (x o 0 + 2097152 * x o 1 + 4398046511104 * x o 2) / 4398046511104 = x o 2 -/ omega
  simp only [Numerics.blend, Nat.reduceEqDiff, if_true, if_false, hm (lane · 0), hm (lane · 2), hm and3ffffe00000]
  obtain ⟨y, Y⟩ : ∃ y : ℕ → ℕ, ∀ l, mixture n (2 ^ 15) (home b) s' (x · l) = y l := ⟨_, fun _ => rfl⟩
  simp only [column, laneSize_eq, X, field, mixture_mul, Y, Pi.zero_apply, sum_const_zero]
  --> ⊢ 8 * y l + 0 ≤ 2 ^ 15 * (8 * third ((y 0 + 32767) / 2 ^ 15 + and3ffffe00000 ((2 ^ 21 * y 1 + 32767 * 2 ^ 21) / 2 ^ 15) + (y 2 + 32767) / 2 ^ 15 % 2 ^ 21 * 2 ^ 42) l)
  have H l := Y l ▸ mixture_le (le · l)
  --> H : ∀ (l : ℕ), y l ≤ 2 ^ 15 * (2 ^ 21 - 1)
  clear * - H hl
  have e : and3ffffe00000 ((2 ^ 21 * y 1 + 32767 * 2 ^ 21) / 2 ^ 15) = 2 ^ 21 * ((y 1 + 32767) / 2 ^ 15) := by have := H 1; rw [and3ffffe00000]; /-> this : y 1 ≤ 2 ^ 15 * (2 ^ 21 - 1)  ⊢ 2097152 * ((2 ^ 21 * y 1 + 32767 * 2 ^ 21) / 2 ^ 15 / 2097152 % 2097152) = 2 ^ 21 * ((y 1 + 32767) / 2 ^ 15) -/ omega
  rw [e, Nat.mod_eq_of_lt (by have := H 2; omega), mul_comm _ (2 ^ 42), pow_mul 2 21 2, ← packed3.eq_1 _ fun l => (y l + 32767) / 2 ^ 15,
    third_packed hl fun l => by have := H l; /-> hl : l✝ < 3;  this : y l ≤ 2 ^ 15 * (2 ^ 21 - 1)  ⊢ (y l + 32767) / 2 ^ 15 ≤ 2 ^ 21 - 1 -/ omega]
  --> ⊢ 8 * y l + 0 ≤ 2 ^ 15 * (8 * ((y l + 32767) / 2 ^ 15))
  omega

theorem others (R : Row n h z W A' τ v fun o => column records e (anyR (d + 1) · % 2 ^ 17) (home b % 2 ^ 32 + o) 0)
    (hz : z < 8) (table : tableOf (home b) = d + 1) (hd : h % 8 = d ∧ d < 5 ∧ tableOf h ≤ LEAF) (one : t j = 1)
    (ha : if ageOf (cap b) a = 63 then d + 2 ≤ τ a ∧ J d a (τ a) ≤ y ∧ (a.1 ∈ A ∨ a.1 ∈ A') else ageOf (cap b) a < d + 2) :
    lev m (Q a (ofAges t)) ≤ rest n W v y l / 2 ^ 23 + 1 - GAIN := by
  obtain ⟨s, c, H, hx⟩ := C.spec L V
  --> s : ℕ → ℕ;  c : ℕ → ℕ → ℕ;  H : Stage 5 (2 ^ 15) (home b) A τ s c
  --> hx : ∀ (z : ℕ) (v : ℕ → ℕ) (p : ℕ), laneSize z - 1 ≤ gathered (fun i => records (e + 64 * l + i)) v p z ∨ ((mixture 5 (2 ^ 15) (home b) s fun o => v (p + o)) + if z = 0 ∧ tableOf h ≤ LEAF then 2 ^ 9 * excess 5 (2 ^ 15) (h % 8) s else if z = 1 then 2 ^ 36 else 0) ≤ (if z = 0 then 2 ^ 15 else if z = 1 then 2 ^ 18 else 2 ^ 16) * gathered (fun i => records (e + 64 * l + i)) v p z
  obtain ⟨s', c', H', h0, hm⟩ := R.spec L V (if_pos hz).symm
  --> s' : ℕ → ℕ;  c' : ℕ → ℕ → ℕ;  H' : Stage n 1024 (home b) A' τ s' c'
  --> h0 : z < 8 → excess n 1024 (h % 8) s' ≤ 32 * (W / 2 ^ 51)
  --> hm : ∀ (φ : ℕ → ℕ), (mix n 1024 W fun p => φ (v p)) = mixture n 1024 (home b) s' fun o => φ (column records e (fun x => anyR (d + 1) x % 2 ^ 17) (home b % 2 ^ 32 + o) 0)
  obtain ⟨ψ, h1, h2⟩ := H.index H' D V hd.2.1 ha
  --> ψ : ℕ → ℕ
  --> h1 : ∀ (r' : ℕ), ∑ r ∈ range (2 ^ 15), I d (↑a) (agesAt b (fun i => c' r' i + c r i) ↑a) ≤ 2 ^ 15 * (ψ r' + excess 5 (2 ^ 15) d s)
  --> h2 : ∑ r ∈ range 1024, ψ r ≤ 1024 * (GROUND + 2048 * y + excess n 1024 d s')
  obtain ⟨x, X⟩ : ∃ x : ℕ → ℕ → ℕ, ∀ o l, gathered (fun i => records (e + 64 * l + i)) (anyR (d + 1) · % 2 ^ 17) (home b % 2 ^ 32 + o) 0 = x o l := ⟨_, fun _ _ => rfl⟩
  have le o l := X o l ▸ gathered_le laneSize_eq.1
  --> le : ∀ (o l : ℕ), x o l ≤ 2 ^ 16 - 1
  rw [← later_ofAges one]
  --> ⊢ lev m (Q a (later j 0 (ofAges t))) ≤ rest n W v y l / 2 ^ 23 + 1 - GAIN
  refine H.bound (f := fun x => Q a (later j 0 x)) H' D V (mixable_Q j a) (fun u => I d a (u a)) (x := (64 * x · l)) (top := 4193000)
    (v := fun p => 64 * (anyR (d + 1) p % 2 ^ 17)) (fun u p P => ?_) (fun o => ?_) h1 ?_ (by simp)
  --> u : ℕ → ℕ;  p : ℕ;  P : Point j (home b) u p
  --> ⊢ lev m (Q a (later j 0 (ofAges u))) ≤ 4193000 ∧ lev m (Q a (later j 0 (ofAges u))) ≤ 64 * (anyR (d + 1) p % 2 ^ 17) + I d (↑a) (u ↑a)
  · rw [later_ofAges (P.one M.F)]
    --> ⊢ lev m (Q a (ofAges u)) ≤ 4193000 ∧ lev m (Q a (ofAges u)) ≤ 64 * (anyR (d + 1) p % 2 ^ 17) + I d (↑a) (u ↑a)
    exact ⟨M.top_Q (cube_ofAges u) a, (M.anyR _ table u p P).2 a⟩
  --> o : ℕ
  --> ⊢ 4193000 ≤ 64 * x o l ∨ (mixture 5 (2 ^ 15) (home b) s fun p => 64 * (anyR (d + 1) (home b % 2 ^ 32 + o + p) % 2 ^ 17)) + 2 ^ 15 * excess 5 (2 ^ 15) d s ≤ 2 ^ 15 * (64 * x o l)
  · have := X o l ▸ hx _ _ _; simp [laneSize, hd, mixture_mul] at this ⊢; clear * - this; /-> this : 65535 ≤ x o l ∨ (mixture 5 32768 (home b) s fun o_1 => anyR (d + 1) (home b % 4294967296 + o + o_1) % 131072) + 512 * excess 5 32768 d s ≤ 32768 * x o l  ⊢ 4193000 ≤ 64 * x o l ∨ (64 * mixture 5 32768 (home b) s fun o_1 => anyR (d + 1) (home b % 4294967296 + o + o_1) % 131072) + 32768 * excess 5 32768 d s ≤ 32768 * (64 * x o l) -/ omega
  --> ⊢ (mixture n 1024 (home b) s' fun x_1 => 64 * x x_1 l) + ∑ r ∈ range 1024, ψ r ≤ 1024 * (rest n W v y l / 2 ^ 23 + 1 - GAIN)
  have field o : let w := packed3 (2 ^ 16) (x o); andffff0000ffff w = x o 0 + 2 ^ 32 * x o 2 ∧ andffff0000 w = 2 ^ 16 * x o 1 := by
    clear * - le; have := le o 0; have := le o 1; have := le o 2; unfold andffff0000ffff andffff0000 packed3; /-> this✝¹ : x o 0 ≤ 2 ^ 16 - 1;  this✝ : x o 1 ≤ 2 ^ 16 - 1;  this : x o 2 ≤ 2 ^ 16 - 1  ⊢ let w := x o 0 + 2 ^ 16 * x o 1 + (2 ^ 16) ^ 2 * x o 2; 1 * (w / 1 % 65536) + 4294967296 * (w / 4294967296 % 65536) = x o 0 + 2 ^ 32 * x o 2 ∧ 65536 * (w / 65536 % 65536) = 2 ^ 16 * x o 1 -/ omega
  simp only [rest, FLOOR, hm andffff0000ffff, hm andffff0000]
  simp only [column, laneSize_eq, X, field, mixture_add, mixture_mul]
  have : mixture n 1024 (home b) s' _ ≤ _ := mixture_le (le · 0)
  --> this : (mixture n 1024 (home b) s' fun x_1 => x x_1 0) ≤ 1024 * (2 ^ 16 - 1)  ⊢ (long)
  replace h0 := hd.1 ▸ h0 hz
  --> h0 : excess n 1024 d s' ≤ 32 * (W / 2 ^ 51)  ⊢ (long)
  clear * - this h0 h2 hl
  interval_cases l <;> simp only [Nat.reduceEqDiff, if_true, if_false] <;> omega

end Column
end
end Sweep

end

section -- J2.Sweep.Cells


/-! The state that a code stands for, and the lookups of a cell. -/
namespace Sweep
open Base Numerics Finset
noncomputable section
set_option maxHeartbeats 100000

variable {n W A h b d e w x y z i k l p g jb head side : ℕ} {j a : Fin 10} {t τ r v records : ℕ → ℕ} {m : ℝ}

def startOf (jb y a : ℕ) : ℕ := startAge jb (64 * a + ageOf y a)
def state (jb d k y a : ℕ) : ℕ := if 32 ≤ ageOf y a then d + 33 - ageOf y a else min (startOf jb y a + k + d) 63
def keyAge (jb days k y a : ℕ) : ℕ := (if 1 < startOf jb y a then startOf jb y a + k else 1) + days
def inLane (y l : ℕ) : ℕ := y + l * 64 ^ (y / 2 ^ 60)

structure Coded (d y : ℕ) : Prop where
  arm : y / 2 ^ 60 < 10
  room : ageOf y (y / 2 ^ 60) < 30
  le : ∀ a < 10, ageOf y a ≤ 32 + d

theorem ageOf_add (hi : i < 10) (h : ageOf x i + y < 64) :
    (x + y * 64 ^ i) / 2 ^ 60 = x / 2 ^ 60 ∧ ∀ k < 10, ageOf (x + y * 64 ^ i) k = ageOf x k + if k = i then y else 0 := Fast.lane_add hi h

theorem ageOf_pack (e : x = ∑ i ∈ range n, 64 ^ i * t i + 64 ^ n * y) (h : ∀ i < n, t i < 64) : x / 64 ^ n = y ∧ ∀ i < n, ageOf x i = t i :=
  Fast.unpack e h

theorem Coded.lane (C : Coded d y) (hl : l < 3) : ∀ i < 10, ageOf (inLane y l) i = ageOf y i + if i = y / 2 ^ 60 then l else 0 :=
  (ageOf_add C.arm (by have := C.room; omega)).2

theorem Coded.lane_le (C : Coded d y) (hl : l < 3) (hi : i < 10) : ageOf (inLane y l) i ≤ 32 + d := by
  rw [C.lane hl i hi]; split_ifs with z
  --> z : i = y / 2 ^ 60  ⊢ ageOf y i + l ≤ 32 + d
  exacts [by have := z ▸ C.room; omega, C.le i hi]

theorem startAge_eq (hx : x ≤ 63) : startAge jb (64 * i + x) = if 32 ≤ x then 1 else max 3 (pointAge jb i (min x (length (home jb) i - 1))) := by
  rw [startAge, show _ % 64 = x by omega, show _ / 64 = i by omega]

theorem startOf_mem (F : Facts0) (lt : jb < BLOCKS) (y : ℕ) (hi : i < 10) : startOf jb y i < 64 ∧ (1 < startOf jb y i ↔ ageOf y i < 32) ∧ startOf jb y i ≠ 2 := by
  obtain ⟨h1, -, h2⟩ := (block_axis F lt i hi).points F
  --> h1 : 0 < length (home jb) i
  --> h2 : ∀ c < length (home jb) i, 3 ≤ grid (desc (home jb) i / 2 ^ 32 + c) ∧ grid (desc (home jb) i / 2 ^ 32 + c) < 64
  have := h2 (min (ageOf y i) (length (home jb) i - 1)) (by omega)
  --> this : 3 ≤ grid (desc (home jb) i / 2 ^ 32 + min (ageOf y i) (length (home jb) i - 1)) ∧ grid (desc (home jb) i / 2 ^ 32 + min (ageOf y i) (length (home jb) i - 1)) < 64
  rw [startOf, startAge_eq (ageOf_le _ _), pointAge, ageOrKnot, knot]; split_ifs <;> omega

structure Seq (d b : ℕ) (j : Fin 10) : Prop extends Node (d + 1) b j fun _ => 0 where
  depth : depth b = d ∧ depth (kin b) = d ∧ d ≤ 5
  same : ∀ a < 10, wide (door (2 * b + a % 2)) = 0 ∧ door (2 * b + a % 2) / 2 ^ 36 = door (2 * kin b + a % 2) / 2 ^ 36 ∧
    ageOf (cap b) a / 63 = ageOf (cap (kin b)) a / 63

theorem exists_seq (F : Facts0) (h1 : GUESSED ≤ b) (h2 : b < SEQS) : ∃ j, Seq (depth b) b j := by
  have f1 := (by fact F : ∀ b < SEQS, _ ∨ _)
  --> f1 : ∀ b < SEQS, b < GUESSED ∨ 0 < tableOf (home b) ∧ b < BLOCKS ∧ GUESSED ≤ kin b ∧ kin b ≤ b ∧ depth (kin b) = depth b ∧ depth b ≤ LEAF ∧ ∀ a < 10, wide (door (2 * b + a % 2)) = 0 ∧ door (2 * b + a % 2) / 2 ^ 36 = door (2 * kin b + a % 2) / 2 ^ 36 ∧ ageAt (cap b) a / 63 = ageAt (cap (kin b)) a / 63
  have f2 := (by fact F : ∀ b < BLOCKS, _ ∧ _)
  --> f2 : ∀ b < BLOCKS, home b / 2 ^ 36 < SHAPES ∧ cap b / 2 ^ 60 < 10 ∧ (b < GUESSED ∨ tableOf (home b) < 10) ∧ capOk (cap b) = 1
  obtain ⟨pos, lt, -, -, h3, h4 : _ ≤ 5, h5⟩ := (f1 b h2).resolve_left h1.not_gt
  --> pos : 0 < tableOf (home b);  lt : b < BLOCKS;  h3 : depth (kin b) = depth b;  h4 : depth b ≤ 5
  --> h5 : ∀ a < 10, wide (door (2 * b + a % 2)) = 0 ∧ door (2 * b + a % 2) / 2 ^ 36 = door (2 * kin b + a % 2) / 2 ^ 36 ∧ ageAt (cap b) a / 63 = ageAt (cap (kin b)) a / 63
  exact ⟨⟨_, (f2 b lt).2.1⟩, ⟨⟨lt, rfl, fun i hi => ((block_axis F lt i hi).points F).1⟩, F, (Nat.sub_add_cancel pos).symm, by simp, by omega⟩, ⟨rfl, h3, h4⟩, h5⟩

theorem Seq.zero (S : Seq d b j) (hi : i < 10) : agesAt b (fun _ => 0) i = ageOf (cap b) i := by
  have := ageOf_le (cap b) i
  --> this : ageOf (cap b) i ≤ 63
  rw [agesAt, knot, add_zero, ((block_axis S.F S.lt i hi).points S.F).2.1]; /-> ⊢ (if ageOf (cap b) i < 63 then ageOf (cap b) i else 63) = ageOf (cap b) i -/ split <;> omega

theorem Seq.cap (S : Seq d b j) (hi : i < 10) : d ≤ 5 ∧ (ageOf (cap b) i = 63 ∧ ageOf (cap (kin b)) i = 63 ∨ ageOf (cap b) i ≤ d + 1 ∧ ageOf (cap (kin b)) i < 63) ∧
    (i = j ∧ ageOf (cap b) i = 1 ∨ i ≠ j ∧ 2 ≤ ageOf (cap b) i) := by
  have := S.depth.2.2
  --> this : d ≤ 5
  refine ⟨this, ?_, by have := S.zero hi ▸ S.ages S.F hi; /-> this : ageOf (Numerics.cap b) i ≤ ageOf (Numerics.cap b) i ∧ (i = ↑j → ageOf (Numerics.cap b) i = 1) ∧ (i ≠ ↑j → 2 ≤ ageOf (Numerics.cap b) i)  ⊢ i = ↑j ∧ ageOf (Numerics.cap b) i = 1 ∨ i ≠ ↑j ∧ 2 ≤ ageOf (Numerics.cap b) i -/ omega⟩
  --> ⊢ ageOf (Numerics.cap b) i = 63 ∧ ageOf (Numerics.cap (kin b)) i = 63 ∨ ageOf (Numerics.cap b) i ≤ d + 1 ∧ ageOf (Numerics.cap (kin b)) i < 63
  obtain ⟨k, hk, rfl⟩ := (S.slot hi).onto
  --> k : ℕ;  hk : k < 10;  hi : armOf (perm b) k < 10
  --> ⊢ ageOf (Numerics.cap b) (armOf (perm b) k) = 63 ∧ ageOf (Numerics.cap (kin b)) (armOf (perm b) k) = 63 ∨ ageOf (Numerics.cap b) (armOf (perm b) k) ≤ d + 1 ∧ ageOf (Numerics.cap (kin b)) (armOf (perm b) k) < 63
  have := (S.same _ hi).2.2; have := ageOf_le (Numerics.cap (kin b)) (armOf (perm b) k); have := (S.slot hk).age
  --> this✝¹ : ageOf (Numerics.cap b) (armOf (perm b) k) / 63 = ageOf (Numerics.cap (kin b)) (armOf (perm b) k) / 63
  --> this✝ : ageOf (Numerics.cap (kin b)) (armOf (perm b) k) ≤ 63
  --> this : ageOf (Numerics.cap b) (armOf (perm b) k) % 63 ≤ d + 1
  have := ageOf_le (Numerics.cap b) (armOf (perm b) k); /-> this : ageOf (Numerics.cap b) (armOf (perm b) k) ≤ 63 -/ omega

def Matches (d b y : ℕ) : Prop := ∀ a < 10, ageOf (cap b) a = 63 ∧ ageOf y a < 32 ∨ ageOf y a + ageOf (cap b) a = 33 + d
def Agree (w x y : ℕ) : Prop := ∀ i < 5, ageOf x i = min 32 (ageOf y (armOf w i))

theorem group_ok (H : groupErrors b w e = 0) :
    IsPerm w ∧ ageOf (cap b) (armOf w 0) = 63 ∧ (∀ i < 10, 5 + max 3 (4 - depth b) ≤ i → ageOf (cap b) (armOf w i) < 63) ∧ e % 2 ^ 32 + e / 2 ^ 32 < 2 ^ 24 := by
  obtain ⟨c, H⟩ := (ite_eq_iff.1 H).resolve_right (by simp)
  --> c : GUESSED ≤ b ∧ b < SEQS ∧ ageAt (cap b) (w % 16) = 63 ∧ ageAt (cap b) (armOf w 9) < 63 ∧ (depth b = 0 ∨ ageAt (cap b) (armOf w 8) < 63) ∧ e % 2 ^ 32 + e / 2 ^ 32 < 2 ^ 24
  --> H : (∑ a ∈ range 10, ∏ slot ∈ range 10, if armAt w slot = a then 0 else 1) = 0
  replace H k (hk : k < 10) : ∃ i < 10, armAt w i = k := by simpa [prod_eq_zero_iff] using sum_eq_zero_iff.1 H k (mem_range.2 hk)
  have : range 10 = (range 10).image (armAt w) := eq_of_subset_of_card_le (by simpa [subset_iff]) card_image_le
  rw [ageAt_eq] at c
  --> c : GUESSED ≤ b ∧ b < SEQS ∧ ageOf (cap b) (w % 16) = 63 ∧ ageOf (cap b) (armOf w 9) < 63 ∧ (depth b = 0 ∨ ageOf (cap b) (armOf w 8) < 63) ∧ e % 2 ^ 32 + e / 2 ^ 32 < 2 ^ 24
  refine ⟨fun k hk => ⟨mem_range.1 (this.ge (mem_image_of_mem _ (mem_range.2 hk))), H k hk⟩, by simp [armOf, c], fun i hi le => ?_, by omega⟩
  --> i : ℕ;  hi : i < 10;  le : 5 + max 3 (4 - depth b) ≤ i  ⊢ ageOf (cap b) (armOf w i) < 63
  rcases show i = 8 ∨ i = 9 by omega with rfl | rfl <;> omega

theorem part_ok (H : partErrors b w x = 0) (hi : i < 5) :
    ageOf (cap b) (armOf w i) = 63 ∧ ageOf x i < 30 ∨ ageOf (cap b) (armOf w i) ≠ 63 ∧ ageOf x i = 32 := by
  have := sum_eq_zero_iff.1 H i (by simpa)
  --> this : (if ageAt (cap b) (armOf w i) = 63 then ageOf x i / 30 else if ageOf x i = 32 then 0 else 1) = 0
  rw [ageAt_eq] at this
  --> this : (if ageOf (cap b) (armOf w i) = 63 then ageOf x i / 30 else if ageOf x i = 32 then 0 else 1) = 0
  split_ifs at this <;> omega

theorem Seq.code (S : Seq d b j) (G : groupErrors (kin b) w e = 0) (h1 : partErrors (kin b) w p = 0) (h2 : x = 0 ∨ partErrors (kin b) (w / 16 ^ 5) x = 0)
    (hy : y = positions b + (partCode w p + 2 ^ 60 * (w % 16)) + partCode (w / 16 ^ 5) x) :
    Coded d y ∧ ∀ l < 3, Matches d b (inLane y l) ∧ (p + l) / 2 ^ 40 = p / 2 ^ 40 ∧ Agree w (p + l) (inLane y l) ∧
      (partErrors (kin b) (w / 16 ^ 5) x = 0 → Agree (w / 16 ^ 5) x (inLane y l)) := by
  obtain ⟨P, first, -⟩ := group_ok G
  --> P : IsPerm w;  first : ageOf (Numerics.cap (kin b)) (armOf w 0) = 63
  obtain ⟨u, hu⟩ : ∃ u : ℕ → ℕ, ∀ i < 10, u (armOf w i) = if i < 5 then ageOf p i % 32 else ageOf x (i - 5) % 32 :=
    ⟨(fun i => if i < 5 then ageOf p i % 32 else ageOf x (i - 5) % 32) ∘ (armOf w).invFunOn (range 10),
      fun i hi => by rw [Function.comp, (P.inj le_rfl).leftInvOn_invFunOn (by simpa)]⟩
  have small a (ha : a < 10) : ageOf (Numerics.cap (kin b)) a = 63 ∧ u a < 30 ∨ u a = 0 := by
    obtain ⟨i, hi, rfl⟩ := (P a ha).2
    --> i : ℕ;  hi : i < 10;  ha : armOf w i < 10
    --> ⊢ ageOf (Numerics.cap (kin b)) (armOf w i) = 63 ∧ u (armOf w i) < 30 ∨ u (armOf w i) = 0
    rw [hu i hi]; split_ifs with z
    --> z : i < 5  ⊢ ageOf (Numerics.cap (kin b)) (armOf w i) = 63 ∧ ageOf p i % 32 < 30 ∨ ageOf p i % 32 = 0
    · have := part_ok h1 z; /-> this : ageOf (Numerics.cap (kin b)) (armOf w i) = 63 ∧ ageOf p i < 30 ∨ ageOf (Numerics.cap (kin b)) (armOf w i) ≠ 63 ∧ ageOf p i = 32 -/ omega
    --> z : ¬i < 5
    --> ⊢ ageOf (Numerics.cap (kin b)) (armOf w i) = 63 ∧ ageOf x (i - 5) % 32 < 30 ∨ ageOf x (i - 5) % 32 = 0
    rcases h2 with rfl | h2
    --> hy : y = positions b + (partCode w p + 2 ^ 60 * (w % 16)) + partCode (w / 16 ^ 5) 0
    --> hu : ∀ i < 10, u (armOf w i) = if i < 5 then ageOf p i % 32 else ageOf 0 (i - 5) % 32
    --> ⊢ ageOf (Numerics.cap (kin b)) (armOf w i) = 63 ∧ ageOf 0 (i - 5) % 32 < 30 ∨ ageOf 0 (i - 5) % 32 = 0
    · simp [ageOf]
    --> h2 : partErrors (kin b) (w / 16 ^ 5) x = 0
    · have := part_ok (i := i - 5) h2 (by omega)
      --> this : ageOf (Numerics.cap (kin b)) (armOf (w / 16 ^ 5) (i - 5)) = 63 ∧ ageOf x (i - 5) < 30 ∨ ageOf (Numerics.cap (kin b)) (armOf (w / 16 ^ 5) (i - 5)) ≠ 63 ∧ ageOf x (i - 5) = 32
      rw [armOf_div, show 5 + (i - 5) = i by omega] at this; /-> this : ageOf (Numerics.cap (kin b)) (armOf w i) = 63 ∧ ageOf x (i - 5) < 30 ∨ ageOf (Numerics.cap (kin b)) (armOf w i) ≠ 63 ∧ ageOf x (i - 5) = 32 -/ omega
  obtain ⟨L, dig⟩ := ageOf_pack (n := 10) (t := fun a => 33 + d - ageOf (Numerics.cap b) a + u a) (y := armOf w 0) (hy.trans <| by
    --> ⊢ positions b + (partCode w p + 2 ^ 60 * (w % 16)) + partCode (w / 16 ^ 5) x = ∑ i ∈ range 10, 64 ^ i * (33 + d - ageOf (Numerics.cap b) i + u i) + 64 ^ 10 * armOf w 0
    have : ∑ a ∈ range 10, 64 ^ a * u a = partCode w p + partCode (w / 16 ^ 5) x := by
      rw [← P.image, sum_image (P.inj le_rfl), sum_congr rfl fun i hi => by rw [hu i (mem_range.1 hi)], sum_range_add _ 5 5]
      --> ⊢ ((∑ x_1 ∈ range 5, 64 ^ armOf w x_1 * if x_1 < 5 then ageOf p x_1 % 32 else ageOf x (x_1 - 5) % 32) + ∑ x_1 ∈ range 5, 64 ^ armOf w (5 + x_1) * if 5 + x_1 < 5 then ageOf p (5 + x_1) % 32 else ageOf x (5 + x_1 - 5) % 32) = …
      simp only [partCode, armOf_div]
      --> ⊢ … = ∑ i ∈ range 5, pow64 (armOf w i) * (ageOf p i % 32) + ∑ x_1 ∈ range 5, pow64 (armOf w (5 + x_1)) * (ageOf x x_1 % 32)
      congr! 2 with i hi <;> simp [pow64]; /-> i : ℕ;  hi : i ∈ range 5  ⊢ 5 ≤ i → ageOf x (i - 5) % 32 = ageOf p i % 32 -/ grind only [mem_range]
    simp [mul_add, sum_add_distrib, this, positions, pow64, ageAt_eq, S.depth.1, armOf]; omega) fun a ha => by have := S.cap ha; have := small a ha; /-> a : ℕ;  ha : a < 10;  this✝ : d ≤ 5 ∧ (ageOf (Numerics.cap b) a = 63 ∧ ageOf (Numerics.cap (kin b)) a = 63 ∨ ageOf (Numerics.cap b) a ≤ d + 1 ∧ ageOf (Numerics.cap (kin b)) a < 63) ∧ (a = ↑j ∧ ageOf (Numerics.cap b) a = 1 ∨ a ≠ ↑j ∧ 2 ≤ ageOf (Numerics.cap b) a);  this : ageOf (Numerics.cap (kin b)) a = 63 ∧ u a < 30 ∨ u a = 0  ⊢ 33 + d - ageOf (Numerics.cap b) a + u a < 64 -/ omega
  --> L : y / 64 ^ 10 = armOf w 0;  dig : ∀ i < 10, ageOf y i = 33 + d - ageOf (Numerics.cap b) i + u i
  clear hy h2
  change y / 2 ^ 60 = armOf w 0 at L
  have zero := (P 0 (by simp)).1
  --> zero : armOf w 0 < 10
  have C : Coded d y := ⟨L ▸ zero, by rw [L, dig _ zero]; have := S.cap zero; have := small _ zero; omega,
    fun a ha => by rw [dig a ha]; have := S.cap ha; have := small a ha; /-> a : ℕ;  ha : a < 10;  this✝ : d ≤ 5 ∧ (ageOf (Numerics.cap b) a = 63 ∧ ageOf (Numerics.cap (kin b)) a = 63 ∨ ageOf (Numerics.cap b) a ≤ d + 1 ∧ ageOf (Numerics.cap (kin b)) a < 63) ∧ (a = ↑j ∧ ageOf (Numerics.cap b) a = 1 ∨ a ≠ ↑j ∧ 2 ≤ ageOf (Numerics.cap b) a);  this : ageOf (Numerics.cap (kin b)) a = 63 ∧ u a < 30 ∨ u a = 0  ⊢ 33 + d - ageOf (Numerics.cap b) a + u a ≤ 32 + d -/ omega⟩
  refine ⟨C, fun l hl => ?_⟩
  --> l : ℕ;  hl : l < 3
  have room : ageOf p 0 < 30 := by have := part_ok (i := 0) h1 (by simp); /-> this : ageOf (Numerics.cap (kin b)) (armOf w 0) = 63 ∧ ageOf p 0 < 30 ∨ ageOf (Numerics.cap (kin b)) (armOf w 0) ≠ 63 ∧ ageOf p 0 = 32 -/ omega
  have dig i (hi : i < 10) := C.lane hl _ (P i hi).1
  --> dig : ∀ i < 10, ageOf (inLane y l) (armOf w i) = ageOf y (armOf w i) + if armOf w i = y / 2 ^ 60 then l else 0
  simp +contextual only [L, ‹∀ i < 10, ageOf y i = _›, (P _ _).1, hu, (P.inj le_rfl).eq_iff, mem_coe, mem_range, Nat.reduceLT] at dig
  --> dig : ∀ i < 10, ageOf (inLane y l) (armOf w i) = (33 + d - ageOf (Numerics.cap b) (armOf w i) + if i < 5 then ageOf p i % 32 else ageOf x (i - 5) % 32) + if i = 0 then l else 0
  clear L
  refine ⟨fun a ha => ?_, by unfold ageOf at room; omega, fun i hi => ?_, fun h2 i hi => ?_⟩
  --> a : ℕ;  ha : a < 10
  --> ⊢ ageOf (Numerics.cap b) a = 63 ∧ ageOf (inLane y l) a < 32 ∨ ageOf (inLane y l) a + ageOf (Numerics.cap b) a = 33 + d
  · obtain ⟨i, hi, rfl⟩ := (P a ha).2
    --> i : ℕ;  hi : i < 10;  ha : armOf w i < 10
    --> ⊢ ageOf (Numerics.cap b) (armOf w i) = 63 ∧ ageOf (inLane y l) (armOf w i) < 32 ∨ ageOf (inLane y l) (armOf w i) + ageOf (Numerics.cap b) (armOf w i) = 33 + d
    have := S.cap ha; have := small _ ha
    --> this✝ : d ≤ 5 ∧ (ageOf (Numerics.cap b) (armOf w i) = 63 ∧ ageOf (Numerics.cap (kin b)) (armOf w i) = 63 ∨ ageOf (Numerics.cap b) (armOf w i) ≤ d + 1 ∧ ageOf (Numerics.cap (kin b)) (armOf w i) < 63) ∧ (armOf w i = ↑j ∧ ageOf (Numerics.cap b) (armOf w i) = 1 ∨ armOf w i ≠ ↑j ∧ 2 ≤ ageOf (Numerics.cap b) (armOf w i))
    --> this : ageOf (Numerics.cap (kin b)) (armOf w i) = 63 ∧ u (armOf w i) < 30 ∨ u (armOf w i) = 0
    rw [dig i hi, ← hu i hi]; /-> ⊢ … ∧ (33 + d - ageOf (Numerics.cap b) (armOf w i) + u (armOf w i) + if i = 0 then l else 0) < 32 ∨ (33 + d - ageOf (Numerics.cap b) (armOf w i) + u (armOf w i) + if i = 0 then l else 0) + ageOf (Numerics.cap b) (armOf w i) = 33 + d -/ split_ifs with z <;> (try subst z) <;> omega
  --> i : ℕ;  hi : i < 5  ⊢ ageOf (p + l) i = min 32 (ageOf (inLane y l) (armOf w i))
  · have := S.cap (P i (by omega)).1; have := part_ok h1 hi
    --> this✝ : d ≤ 5 ∧ (ageOf (Numerics.cap b) (armOf w i) = 63 ∧ ageOf (Numerics.cap (kin b)) (armOf w i) = 63 ∨ ageOf (Numerics.cap b) (armOf w i) ≤ d + 1 ∧ ageOf (Numerics.cap (kin b)) (armOf w i) < 63) ∧ (armOf w i = ↑j ∧ ageOf (Numerics.cap b) (armOf w i) = 1 ∨ armOf w i ≠ ↑j ∧ 2 ≤ ageOf (Numerics.cap b) (armOf w i))
    --> this : ageOf (Numerics.cap (kin b)) (armOf w i) = 63 ∧ ageOf p i < 30 ∨ ageOf (Numerics.cap (kin b)) (armOf w i) ≠ 63 ∧ ageOf p i = 32
    rw [dig i (by omega), if_pos hi, show p + l = p + l * 64 ^ 0 by simp, (ageOf_add (by simp) (by omega)).2 i (by omega)]
    --> ⊢ (ageOf p i + if i = 0 then l else 0) = min 32 (33 + d - ageOf (Numerics.cap b) (armOf w i) + ageOf p i % 32 + if i = 0 then l else 0)
    split_ifs with z <;> (try subst z) <;> omega
  --> h2 : partErrors (kin b) (w / 16 ^ 5) x = 0;  i : ℕ;  hi : i < 5
  --> ⊢ ageOf x i = min 32 (ageOf (inLane y l) (armOf (w / 16 ^ 5) i))
  · have := S.cap (P (5 + i) (by omega)).1; have := part_ok h2 hi
    --> this✝ : d ≤ 5 ∧ (ageOf (Numerics.cap b) (armOf w (5 + i)) = 63 ∧ ageOf (Numerics.cap (kin b)) (armOf w (5 + i)) = 63 ∨ ageOf (Numerics.cap b) (armOf w (5 + i)) ≤ d + 1 ∧ ageOf (Numerics.cap (kin b)) (armOf w (5 + i)) < 63) ∧ (armOf w (5 + i) = ↑j ∧ ageOf (Numerics.cap b) (armOf w (5 + i)) = 1 ∨ armOf w (5 + i) ≠ ↑j ∧ 2 ≤ ageOf (Numerics.cap b) (armOf w (5 + i)))
    --> this : ageOf (Numerics.cap (kin b)) (armOf (w / 16 ^ 5) i) = 63 ∧ ageOf x i < 30 ∨ ageOf (Numerics.cap (kin b)) (armOf (w / 16 ^ 5) i) ≠ 63 ∧ ageOf x i = 32
    rw [armOf_div] at this ⊢
    --> this : ageOf (Numerics.cap (kin b)) (armOf w (5 + i)) = 63 ∧ ageOf x i < 30 ∨ ageOf (Numerics.cap (kin b)) (armOf w (5 + i)) ≠ 63 ∧ ageOf x i = 32
    --> ⊢ ageOf x i = min 32 (ageOf (inLane y l) (armOf w (5 + i)))
    rw [dig _ (by omega), if_neg (by omega), if_neg (by omega), Nat.add_sub_cancel_left]; /-> ⊢ ageOf x i = min 32 (33 + d - ageOf (Numerics.cap b) (armOf w (5 + i)) + ageOf x i % 32 + 0) -/ omega

def armSet (w side n : ℕ) : Finset ℕ := (range n).image fun i => armOf w (5 * side + i)

theorem keys_wire (P : IsPerm w) (hn : 5 * side + n ≤ 10) (hτ : ∀ i < 10, τ i < 88)
    (H : ∀ i < n, v i = tagged h (armOf w (5 * side + i)) (τ (armOf w (5 * side + i)))) (c : ℕ) : Keys n h (armSet w side n) τ (wire c n v) := by
  choose σ fix e using wire_perm n v c
  --> σ : Equiv.Perm ℕ;  fix : ∀ (k : ℕ), n ≤ k → σ k = k;  e : ∀ (k : ℕ), wire c n v (σ k) = v k
  have lt k : σ k < n ↔ k < n := by have := fix k; have := fun c => σ.injective (fix (σ k) c); /-> this✝ : n ≤ k → σ k = k;  this : n ≤ σ k → σ k = k -/ omega
  refine ⟨fun u => armOf w (5 * side + σ.symm u), ?_, ?_, ?_⟩
  --> ⊢ Set.InjOn (fun u => armOf w (5 * side + (Equiv.symm σ) u)) ↑(range n)
  · refine σ.surjective.forall.2 fun i hi => σ.surjective.forall.2 fun k hk z => ?_
    --> i : ℕ;  hi : σ i ∈ ↑(range n);  k : ℕ;  hk : σ k ∈ ↑(range n)
    --> z : (fun u => armOf w (5 * side + (Equiv.symm σ) u)) (σ i) = (fun u => armOf w (5 * side + (Equiv.symm σ) u)) (σ k)
    --> ⊢ σ i = σ k
    simp [lt] at hi hk z ⊢
    --> hi : i < n;  hk : k < n;  z : armOf w (5 * side + i) = armOf w (5 * side + k)  ⊢ i = k
    simpa using P.inj hn (by simpa) (by simpa) z
  --> ⊢ armSet w side n = image (fun u => armOf w (5 * side + (Equiv.symm σ) u)) (range n)
  · ext; rw [armSet, mem_image, mem_image, Iff.comm, σ.surjective.exists]; /-> ⊢ (∃ x, σ x ∈ range n ∧ armOf w (5 * side + (Equiv.symm σ) (σ x)) = a✝) ↔ ∃ a ∈ range n, armOf w (5 * side + a) = a✝ -/ simp [lt]
  --> ⊢ ∀ u < n, (fun u => armOf w (5 * side + (Equiv.symm σ) u)) u < 10 ∧ τ ((fun u => armOf w (5 * side + (Equiv.symm σ) u)) u) < 88 ∧ wire c n v u = tagged h ((fun u => armOf w (5 * side + (Equiv.symm σ) u)) u) (τ ((fun u => armOf w (5 * side + (Equiv.symm σ) u)) u))
  · refine σ.surjective.forall.2 fun i => ?_
    --> i : ℕ
    --> ⊢ σ i < n → … (σ i) < 10 ∧ τ (… (σ i)) < 88 ∧ wire c n v (σ i) = tagged h (… (σ i)) (τ (… (σ i)))
    simp only [lt, e, σ.symm_apply_apply]
    --> ⊢ i < n → armOf w (5 * side + i) < 10 ∧ τ (armOf w (5 * side + i)) < 88 ∧ v i = tagged h (armOf w (5 * side + i)) (τ (armOf w (5 * side + i)))
    exact fun hi => have := (P (5 * side + i) (by omega)).1; ⟨this, hτ _ this, H i hi⟩

theorem Agree.keys {seats : ℕ → ℕ} (A : Agree (w / 16 ^ (5 * side)) p y) (S : Seq d b j) (D : Matches d b y) (lt : jb < BLOCKS) (P : IsPerm w)
    (hg : p / 2 ^ 40 = g) (hs : ∀ i < 9, seats (10 * (16 * g + z) + i) = seatWord (kin b) h z (armOf w i))
    (hn : side < 2 ∧ n + side ≤ 5 ∧ z < 16) (hx : x = lineOf (startAge jb) (w / 16 ^ (5 * side)) p) :
    x / 2 ^ 40 = g ∧ ∀ c, Keys n h (armSet w side n) (keyAge jb (d + z / 8) (z % 8) y) (withKeys c n seats side x z) := by
  have F := S.F
  --> F : Facts0
  obtain ⟨h1, h2⟩ := ageOf_pack (n := 5) (t := fun i => startOf jb y (armOf w (5 * side + i))) (y := 4 * (p / 2 ^ 32)) (hx.trans <| by
    --> ⊢ lineOf (startAge jb) (w / 16 ^ (5 * side)) p = ∑ i ∈ range 5, 64 ^ i * startOf jb y (armOf w (5 * side + i)) + 64 ^ 5 * (4 * (p / 2 ^ 32))
    rw [lineOf, add_comm]
    --> ⊢ ∑ i ∈ range 5, 64 ^ i * startAge jb (64 * armOf (w / 16 ^ (5 * side)) i + ageOf p i) + p / 2 ^ 32 * 2 ^ 32 = …
    refine congrArg₂ _ (sum_congr rfl fun i hi => congrArg _ ?_) (by omega)
    --> i : ℕ;  hi : i ∈ range 5
    --> ⊢ startAge jb (64 * armOf (w / 16 ^ (5 * side)) i + ageOf p i) = startOf jb y (armOf w (5 * side + i))
    rw [startOf, startAge_eq (ageOf_le _ _), startAge_eq (ageOf_le _ _), A i (mem_range.1 hi), armOf_div]
    --> ⊢ (if 32 ≤ min 32 (ageOf y (armOf w (5 * side + i))) then 1 else max 3 (pointAge jb (armOf w (5 * side + i)) (min (min 32 (ageOf y (armOf w (5 * side + i)))) (length (home jb) (armOf w (5 * side + i)) - 1)))) = if 32 ≤ ageOf y (armOf w (5 * side + i)) then 1 else max 3 (pointAge jb (armOf w (5 * side + i)) (min (ageOf y (armOf w (5 * side + i))) (length (home jb) (armOf w (5 * side + i)) - 1)))
    exact if_ctx_congr (by simp) (fun _ => rfl) fun z => by rw [min_eq_right (le_of_not_ge z)])
    fun i hi => (startOf_mem F lt y (P _ (by omega)).1).1
  --> h1 : x / 64 ^ 5 = 4 * (p / 2 ^ 32);  h2 : ∀ i < 5, ageOf x i = startOf jb y (armOf w (5 * side + i))
  have hg : x / 2 ^ 40 = g := by omega
  refine ⟨hg, keys_wire P (by omega) (fun i hi => by have := startOf_mem F lt y hi; rw [keyAge]; have := S.depth; split <;> omega) fun i hi => congrArg marked ?_⟩
  --> i : ℕ;  hi : i < n
  --> ⊢ seats (10 * (16 * (x / 2 ^ 40) + z) + (5 * side + i)) % 2 ^ 32 + ageOf x i = desc h (armOf w (5 * side + i)) / 2 ^ 32 % 2 ^ 22 + keyAge jb (d + z / 8) (z % 8) y (armOf w (5 * side + i))
  rw [hg, h2 i (by omega), hs _ (by omega), seatWord, keyAge, S.depth.2.1, pow64, ← ageOf]
  --> ⊢ (… + ((if ageOf (cap (kin b)) (armOf w (5 * side + i)) = 63 then z % 8 else 0) + (d + z / 8))) % 2 ^ 32 + startOf jb y (armOf w (5 * side + i)) = desc h (armOf w (5 * side + i)) / 2 ^ 32 % 2 ^ 22 + ((if 1 < startOf jb y (armOf w (5 * side + i)) then startOf jb y (armOf w (5 * side + i)) + z % 8 else 1) + (d + z / 8))
  have ha := (P (5 * side + i) (by omega)).1
  --> ha : armOf w (5 * side + i) < 10
  generalize armOf w _ = a at ha ⊢
  --> a : ℕ;  ha : a < 10
  --> ⊢ (desc h a / 2 ^ 32 % 2 ^ 22 + ((if ageOf (cap (kin b)) a = 63 then z % 8 else 0) + (d + z / 8))) % 2 ^ 32 + startOf jb y a = desc h a / 2 ^ 32 % 2 ^ 22 + ((if 1 < startOf jb y a then startOf jb y a + z % 8 else 1) + (d + z / 8))
  have pos : 0 < startOf jb y a := iteInduction (by simp) (by simp)
  have h1 := startOf_mem F lt y ha; have h2 := D a ha; have h3 := S.cap ha
  --> h1 : startOf jb y a < 64 ∧ (1 < startOf jb y a ↔ ageOf y a < 32) ∧ startOf jb y a ≠ 2
  --> h2 : ageOf (cap b) a = 63 ∧ ageOf y a < 32 ∨ ageOf y a + ageOf (cap b) a = 33 + d
  --> h3 : d ≤ 5 ∧ (ageOf (cap b) a = 63 ∧ ageOf (cap (kin b)) a = 63 ∨ ageOf (cap b) a ≤ d + 1 ∧ ageOf (cap (kin b)) a < 63) ∧ (a = ↑j ∧ ageOf (cap b) a = 1 ∨ a ≠ ↑j ∧ 2 ≤ ageOf (cap b) a)
  clear * - pos h1 h2 h3 hn; split_ifs <;> omega

theorem Seq.aimWord (S : Seq d b j) (head : ℕ) (hz : z < 16) : let h := aimWord head (kin b) z
    h % 8 = d ∧ h / 2 ^ 36 = aim head b z / 2 ^ 36 ∧ (z < 8 → aim head b z = home b ∧ tableOf h ≤ d + 1) := by
  obtain ⟨h1, h2, h3⟩ := S.depth
  --> h1 : Numerics.depth b = d;  h2 : Numerics.depth (kin b) = d;  h3 : d ≤ 5
  have := (S.same (z / 8) (by omega)).2.1
  --> this : door (2 * b + z / 8 % 2) / 2 ^ 36 = door (2 * kin b + z / 8 % 2) / 2 ^ 36
  rw [Nat.mod_eq_of_lt (by omega)] at this
  --> this : door (2 * b + z / 8) / 2 ^ 36 = door (2 * kin b + z / 8) / 2 ^ 36
  intro h
  --> h : ℕ
  --> ⊢ h % 8 = d ∧ h / 2 ^ 36 = aim head b z / 2 ^ 36 ∧ (z < 8 → aim head b z = home b ∧ tableOf h ≤ d + 1)
  obtain ⟨e1, e2⟩ : h % 8 = d ∧ h / 2 ^ 32 = aim head (kin b) z / 2 ^ 32 := by simp only [h, Numerics.aimWord, h2]; /-> ⊢ (aim head (kin b) z / 2 ^ 32 * 2 ^ 32 + (d + 256 * ((if z < 8 ∨ tableOf (aim head (kin b) z) = 10 then Numerics.falling (z % 8) else 0) % 256))) % 8 = d ∧ (aim head (kin b) z / 2 ^ 32 * 2 ^ 32 + (d + 256 * ((if z < 8 ∨ tableOf (aim head (kin b) z) = 10 then Numerics.falling (z % 8) else 0) % 256))) / 2 ^ 32 = aim head (kin b) z / 2 ^ 32 -/ omega
  clear_value h
  rw [tableOf, e2, show h / 2 ^ 36 = aim head (kin b) z / 2 ^ 36 by omega]
  --> ⊢ h % 8 = d ∧ aim head (kin b) z / 2 ^ 36 = aim head b z / 2 ^ 36 ∧ (z < 8 → aim head b z = home b ∧ aim head (kin b) z / 2 ^ 32 % 16 ≤ d + 1)
  refine ⟨e1, ?_, fun lt => ?_⟩ <;> simp only [aim, detour, h1, h2]
  --> ⊢ (door (2 * kin b + z / 8) + if d = 0 ∧ 8 ≤ z then cutHome (8 * head + z % 8) else 0) / 2 ^ 36 = (door (2 * b + z / 8) + if d = 0 ∧ 8 ≤ z then cutHome (8 * head + z % 8) else 0) / 2 ^ 36
  · by_cases c : d = 0 ∧ 8 ≤ z
    --> c : d = 0 ∧ 8 ≤ z
    · simp [c, door, show z / 8 = 1 by omega, Nat.mul_add_div, h1, h2, LEAF]
    --> c : ¬(d = 0 ∧ 8 ≤ z)
    · rw [if_neg c]; /-> ⊢ (door (2 * kin b + z / 8) + 0) / 2 ^ 36 = (door (2 * b + z / 8) + 0) / 2 ^ 36 -/ omega
  --> lt : z < 8
  --> ⊢ (door (2 * b + z / 8) + if d = 0 ∧ 8 ≤ z then cutHome (8 * head + z % 8) else 0) = home b ∧ (door (2 * kin b + z / 8) + if d = 0 ∧ 8 ≤ z then cutHome (8 * head + z % 8) else 0) / 2 ^ 32 % 16 ≤ d + 1
  · simp [lt.not_ge, Nat.div_eq_of_lt lt, door, Numerics.depth, tableOf] at h2 ⊢; /-> h2 : home (kin b) / 4294967296 % 16 - 1 = d  ⊢ home (kin b) / 4294967296 % 16 ≤ d + 1 -/ omega

theorem Seq.scratch {chunk targets : ℕ → ℕ} (S : Seq d b j) (hz : z < 16) (hy : y < 2 ^ 32) (hx : chunk (p / 8) = x) (hb : x / 2 ^ 44 = b)
    (ht : targets (x % 2 ^ 24 + p % 8) = tagOf head d z + y) :
    scratchWord records chunk targets v (z / 8) p = column records (4 * (48 * (x / 2 ^ 24 % 2 ^ 20) + z)) v (aim head b z % 2 ^ 32 + y) (z / 8) := by
  have : tagOf head d z = 2 ^ 40 * z + detour head b z % 2 ^ 32 := by rw [tagOf, detour, S.depth.1]; /-> ⊢ (2 ^ 40 * z + if d = 0 ∧ 8 ≤ z then cutHome (8 * head + z % 8) % 2 ^ 32 else 0) = 2 ^ 40 * z + (if d = 0 ∧ 8 ≤ z then cutHome (8 * head + z % 8) else 0) % 2 ^ 32 -/ split_ifs <;> omega
  have e : (tagOf head d z + y) / 2 ^ 40 = z ∧ (tagOf head d z + y) % 2 ^ 40 = detour head b z % 2 ^ 32 + y := by omega
  have : aim head b z % 2 ^ 32 = door (2 * b + z / 8) % 2 ^ 32 + detour head b z % 2 ^ 32 := by
    rw [aim, detour]; split_ifs with c
    --> c : Numerics.depth b = 0 ∧ 8 ≤ z
    --> ⊢ (door (2 * b + z / 8) + cutHome (8 * head + z % 8)) % 2 ^ 32 = door (2 * b + z / 8) % 2 ^ 32 + cutHome (8 * head + z % 8) % 2 ^ 32
    exacts [by simp [c, door, show z / 8 = 1 by omega, Nat.mul_add_div, LEAF], rfl]
  simp only [scratchWord, ht, e, hx, hb, this, add_assoc]

/-- Pass `z` of lane `l`, whose code is `y`, through the table `r`. -/
structure Pass (head jb d b w y l z e W A : ℕ) (j : Fin 10) (records r v : ℕ → ℕ) : Prop extends Seq d b j where
  job : jb < BLOCKS ∧ l < 3 ∧ z < 16
  arms : IsPerm w ∧ ∀ i < 10, 5 + max 3 (4 - d) ≤ i → ageOf (cap (kin b)) (armOf w i) < 63
  digits : Matches d b y
  col : Column (aimWord head (kin b) z) (armSet w 0 5) (keyAge jb (d + z / 8) (z % 8) y) fun i => records (e + 64 * l + i)
  row : d < 5 → A ≠ NONE → Row (max 3 (4 - d)) (aimWord head (kin b) z) z W (armSet w 1 (max 3 (4 - d))) (keyAge jb (d + z / 8) (z % 8) y) v fun o =>
    column records e r (aim head b z % 2 ^ 32 + o) (z / 8)

theorem IsPerm.apart (P : IsPerm w) (i : ℕ) : i ∉ armSet w 0 5 ∨ i ∉ armSet w 1 (max 3 (4 - d)) := by
  simp only [armSet, mem_image, mem_range, ← not_and_or]
  --> ⊢ ¬((∃ a < 5, armOf w (5 * 0 + a) = i) ∧ ∃ a < max 3 (4 - d), armOf w (5 * 1 + a) = i)
  rintro ⟨⟨i, hi, rfl⟩, k, hk, z⟩
  --> hi : i < 5;  k : ℕ;  hk : k < max 3 (4 - d);  z : armOf w (5 * 1 + k) = armOf w (5 * 0 + i)  ⊢ False
  have := P.inj le_rfl (by grind) (by grind) z; /-> this : 5 * 1 + k = 5 * 0 + i -/ omega

namespace Pass
variable (P : Pass head jb d b w y l z e W A j records r v)
include P

theorem state_eq (hi : i < 10) : ageOf (cap b) i = 63 ∧ ageOf y i < 32 ∧ keyAge jb d k y i = startOf jb y i + k + d ∧ 2 < startOf jb y i ∧
    state jb d k y i = min (startOf jb y i + k + d) 63 ∨ keyAge jb d k y i = d + 1 ∧ state jb d k y i = ageOf (cap b) i ∧ ageOf (cap b) i ≤ d + 1 := by
  have := P.digits i hi; have := P.cap hi; have := startOf_mem P.F P.job.1 y hi
  --> this✝¹ : ageOf (cap b) i = 63 ∧ ageOf y i < 32 ∨ ageOf y i + ageOf (cap b) i = 33 + d
  --> this✝ : d ≤ 5 ∧ (ageOf (cap b) i = 63 ∧ ageOf (cap (kin b)) i = 63 ∨ ageOf (cap b) i ≤ d + 1 ∧ ageOf (cap (kin b)) i < 63) ∧ (i = ↑j ∧ ageOf (cap b) i = 1 ∨ i ≠ ↑j ∧ 2 ≤ ageOf (cap b) i)
  --> this : startOf jb y i < 64 ∧ (1 < startOf jb y i ↔ ageOf y i < 32) ∧ startOf jb y i ≠ 2
  unfold keyAge state; split_ifs <;> omega

theorem serves (k : ℕ) : Serves b j (keyAge jb d k y) (state jb d k y) :=
  ⟨P.F, P.lt, P.last, fun i hi => by have := P.state_eq (k := k) hi; have := (P.cap hi).2.2; omega⟩

theorem one : state jb d k y j = 1 := by have := P.state_eq (k := k) j.2; have := (P.cap j.2).2.2; /-> this✝ : ageOf (cap b) ↑j = 63 ∧ ageOf y ↑j < 32 ∧ keyAge jb d k y ↑j = startOf jb y ↑j + k + d ∧ 2 < startOf jb y ↑j ∧ state jb d k y ↑j = min (startOf jb y ↑j + k + d) 63 ∨ keyAge jb d k y ↑j = d + 1 ∧ state jb d k y ↑j = ageOf (cap b) ↑j ∧ ageOf (cap b) ↑j ≤ d + 1;  this : ↑j = ↑j ∧ ageOf (cap b) ↑j = 1 ∨ ↑j ≠ ↑j ∧ 2 ≤ ageOf (cap b) ↑j -/ omega
theorem eq_last (h : ageOf y a = 32 + d) : a = j := by have := P.digits a a.2; have := P.cap a.2; /-> this✝ : ageOf (cap b) ↑a = 63 ∧ ageOf y ↑a < 32 ∨ ageOf y ↑a + ageOf (cap b) ↑a = 33 + d;  this : d ≤ 5 ∧ (ageOf (cap b) ↑a = 63 ∧ ageOf (cap (kin b)) ↑a = 63 ∨ ageOf (cap b) ↑a ≤ d + 1 ∧ ageOf (cap (kin b)) ↑a < 63) ∧ (↑a = ↑j ∧ ageOf (cap b) ↑a = 1 ∨ ↑a ≠ ↑j ∧ 2 ≤ ageOf (cap b) ↑a) -/ omega

theorem like (hz : z < 8) : Like (aimWord head (kin b) z) b :=
  let ⟨_, h1, h2⟩ := P.aimWord head P.job.2.2; ⟨(h2 hz).1 ▸ h1, by simpa [door] using (P.same 0 (by simp)).1⟩

variable (M : Claims m)
include M

theorem leaf (hz : z < 8) (hd : d = 5) :
    lev m (V (ofAges (state jb d z y))) ≤ 2 * third (column records e (fun p => bOf (R6 p)) (home b % 2 ^ 32) 2) l ∧
    lev (m - 1) (G j (ofAges (state jb d z y))) ≤ 8 * third (column records e (fun p => gOf (R6 p)) (home b % 2 ^ 32) 1) l := by
  have C := P.col
  --> C : Column (aimWord head (kin b) z) (armSet w 0 5) (keyAge jb (d + z / 8) (z % 8) y) fun i => records (e + 64 * l + i)
  rw [Nat.div_eq_of_lt hz, Nat.mod_eq_of_lt hz, add_zero] at C
  --> C : Column (aimWord head (kin b) z) (armSet w 0 5) (keyAge jb d z y) fun i => records (e + 64 * l + i)
  have R := M.R6.holds (j := j) (P.table.trans (by omega))
  --> R : ∀ (t : ℕ → ℕ) (p : ℕ), Point j (home b) t p → GB m j t (R6 p)
  nth_rw 1 [← later_ofAges P.one, ← B_eq]
  --> ⊢ lev m (B j (ofAges (state jb d z y))) ≤ … ∧ …
  exact ⟨C.leaf (P.like hz) (P.serves z) P.job.2.1 (mixable_B j) (y := 0) (by simp) fun u p h => ⟨(M.top_B (cube_ofAges u) j).trans (by simp), (R u p h).2⟩,
    C.leaf (P.like hz) (P.serves z) P.job.2.1 (mixable_G j) (y := 2 ^ 21) (by simp) fun u p h => ⟨(lev_shift (M.top_G (cube_ofAges u) j)).trans (by simp), lev_shift (R u p h).1⟩⟩

theorem others (hr : r = (anyR (d + 1) · % 2 ^ 17)) (hz : z < 8) (hd : d < 5) (ne : A ≠ NONE) (ha : 32 ≤ ageOf y a ∨ J d a (startOf jb y a + z + d) ≤ x) :
    lev m (Q a (ofAges (state jb d z y))) ≤ rest (max 3 (4 - d)) W v x l / 2 ^ 23 + 1 - GAIN := by
  obtain ⟨h1, -, h2⟩ := P.aimWord head P.job.2.2
  --> h1 : aimWord head (kin b) z % 8 = d
  --> h2 : z < 8 → aim head b z = home b ∧ tableOf (aimWord head (kin b) z) ≤ d + 1
  have C := P.col; have R := P.row hd ne
  --> C : Column (aimWord head (kin b) z) (armSet w 0 5) (keyAge jb (d + z / 8) (z % 8) y) fun i => records (e + 64 * l + i)
  --> R : Row (max 3 (4 - d)) (aimWord head (kin b) z) z W (armSet w 1 (max 3 (4 - d))) (keyAge jb (d + z / 8) (z % 8) y) v fun o => column records e r (aim head b z % 2 ^ 32 + o) (z / 8)
  simp only [Nat.div_eq_of_lt hz, Nat.mod_eq_of_lt hz, add_zero, hr, (h2 hz).1] at C R
  --> C : Column (aimWord head (kin b) z) (armSet w 0 5) (keyAge jb d z y) fun i => records (e + 64 * l + i)
  --> R : Row (max 3 (4 - d)) (aimWord head (kin b) z) z W (armSet w 1 (max 3 (4 - d))) (keyAge jb d z y) v fun o => column records e (fun x => anyR (d + 1) x % 2 ^ 17) (home b % 2 ^ 32 + o) 0
  refine C.others (P.like hz) (P.serves z) P.job.2.1 P.arms.1.apart M R hz P.table ⟨h1, hd, (h2 hz).2.trans hd⟩ P.one ?_
  --> ⊢ if ageOf (cap b) ↑a = 63 then d + 2 ≤ keyAge jb d z y ↑a ∧ J d (↑a) (keyAge jb d z y ↑a) ≤ x ∧ (↑a ∈ armSet w 0 5 ∨ ↑a ∈ armSet w 1 (max 3 (4 - d))) else ageOf (cap b) ↑a < d + 2
  rcases P.state_eq (k := z) a.2 with s | s
  swap; /-> s : keyAge jb d z y ↑a = d + 1 ∧ state jb d z y ↑a = ageOf (cap b) ↑a ∧ ageOf (cap b) ↑a ≤ d + 1 -/ · rw [if_neg] <;> omega
  --> s : ageOf (cap b) ↑a = 63 ∧ ageOf y ↑a < 32 ∧ keyAge jb d z y ↑a = startOf jb y ↑a + z + d ∧ 2 < startOf jb y ↑a ∧ state jb d z y ↑a = min (startOf jb y ↑a + z + d) 63
  rw [if_pos s.1, s.2.2.1]
  --> ⊢ d + 2 ≤ startOf jb y ↑a + z + d ∧ J d (↑a) (startOf jb y ↑a + z + d) ≤ x ∧ …
  refine ⟨by omega, by omega, ?_⟩
  --> ⊢ ↑a ∈ armSet w 0 5 ∨ ↑a ∈ armSet w 1 (max 3 (4 - d))
  obtain ⟨i, hi, e⟩ := (P.arms.1 a a.2).2
  --> P : Pass head jb d b w y l z e✝ W A j records r v
  --> C : Column (aimWord head (kin b) z) (armSet w 0 5) (keyAge jb d z y) fun i => records (e✝ + 64 * l + i)
  --> R : Row (max 3 (4 - d)) (aimWord head (kin b) z) z W (armSet w 1 (max 3 (4 - d))) (keyAge jb d z y) v fun o => column records e✝ (fun x => anyR (d + 1) x % 2 ^ 17) (home b % 2 ^ 32 + o) 0
  --> i : ℕ;  hi : i < 10;  e : armOf w i = ↑a
  have : i < 5 + max 3 (4 - d) := by have := e ▸ P.arms.2 i hi; have := P.cap a.2; /-> this✝ : 5 + max 3 (4 - d) ≤ i → ageOf (cap (kin b)) ↑a < 63;  this : d ≤ 5 ∧ (ageOf (cap b) ↑a = 63 ∧ ageOf (cap (kin b)) ↑a = 63 ∨ ageOf (cap b) ↑a ≤ d + 1 ∧ ageOf (cap (kin b)) ↑a < 63) ∧ (↑a = ↑j ∧ ageOf (cap b) ↑a = 1 ∨ ↑a ≠ ↑j ∧ 2 ≤ ageOf (cap b) ↑a) -/ omega
  simp only [armSet, mem_image, mem_range, ← e]
  --> ⊢ (∃ a < 5, armOf w (5 * 0 + a) = armOf w i) ∨ ∃ a < max 3 (4 - d), armOf w (5 * 1 + a) = armOf w i
  exact (lt_or_ge i 5).imp (⟨i, ·, by simp⟩) fun _ => ⟨i - 5, by omega, congrArg _ (by omega)⟩

theorem good (hr : r = guess) (hz : 8 ≤ z) (hd : d < 5) (ne : A ≠ NONE) (root : d = 0 → head < JOBS ∧ cap head / 2 ^ 60 = j ∧ tableOf (cutHome (8 * head + z % 8)) = 10) :
    lev (m - 1) (G j (ofAges (state jb d (z % 8) y))) ≤ 8 * third (Numerics.blend (max 3 (4 - d)) W v) l := by
  have lt := P.job.2.2
  --> lt : z < 16
  have one : z / 8 = 1 := by omega
  obtain ⟨-, h2, -⟩ := P.aimWord head lt
  --> h2 : aimWord head (kin b) z / 2 ^ 36 = aim head b z / 2 ^ 36
  obtain ⟨W, T, u, ⟨b', lt, hb, last, le⟩, hu⟩ : wide (aim head b z) = 0 ∧ tableOf (aim head b z) = 10 ∧
      ∃ u, Covers j (aim head b z) (nextAges u j) ∧ ∀ i < 10, ageOf (cap b) i ≤ u i := by
    have : door (2 * b + 1) = if d = 0 then 0 else link b 1 := by simp [door, Nat.mul_add_div, P.depth.1, LEAF, hd.ne]
    have W := (P.same 1 (by simp)).1
    --> P : Pass head jb d b w y l z e W✝ A j records r v;  W : wide (door (2 * b + 1 % 2)) = 0
    by_cases c : d = 0 <;> simp only [aim, detour, one, Nat.one_mod, this, P.depth.1, c, hz, and_true, if_true, if_false, zero_add, add_zero] at W ⊢
    --> c : d = 0;  W : wide 0 = 0
    --> ⊢ wide (cutHome (8 * head + z % 8)) = 0 ∧ tableOf (cutHome (8 * head + z % 8)) = 10 ∧ ∃ u, Covers j (cutHome (8 * head + z % 8)) (nextAges u ↑j) ∧ ∀ i < 10, ageOf (cap b) i ≤ u i
    · obtain ⟨h1, h2, T⟩ := root c
      --> h1 : head < JOBS;  h2 : cap head / 2 ^ 60 = ↑j;  T : tableOf (cutHome (8 * head + z % 8)) = 10
      have F := P.F
      --> F : Facts0
      have H := (by fact F : ∀ e < 8 * JOBS, _ = 0)
      --> H : ∀ e < 8 * JOBS, wide (cutHome e) + wide (home (e / 8)) = 0
      refine ⟨Nat.eq_zero_of_add_eq_zero_right (H _ (by omega)), T, ageOf (2 ^ 60 - 1), ?_, fun i hi => (ageOf_le _ _).trans (by revert i; unfold ageOf; /-> ⊢ ∀ i < 10, 63 ≤ (2 ^ 60 - 1) / 64 ^ i % 64 -/ decide)⟩
      --> ⊢ Covers j (cutHome (8 * head + z % 8)) (nextAges (ageOf (2 ^ 60 - 1)) ↑j)
      obtain ⟨c, ne⟩ := ite_ne_left_iff.1 (ne_zero_of_table (T.trans_ne (by simp)))
      --> c : ¬ageAt (desc (home ((8 * head + z % 8) / 8)) 13) ((8 * head + z % 8) % 8 + 1) = 0
      --> ne : 0 ≠ locate (ageAt (desc (home ((8 * head + z % 8) / 8)) 13) ((8 * head + z % 8) % 8 + 1)) (after (2 ^ 60 - 1) (cap ((8 * head + z % 8) / 8) / 2 ^ 60))
      rw [cutHome, if_neg c]
      --> ⊢ Covers j (locate (ageAt (desc (home ((8 * head + z % 8) / 8)) 13) ((8 * head + z % 8) % 8 + 1)) (after (2 ^ 60 - 1) (cap ((8 * head + z % 8) / 8) / 2 ^ 60))) (nextAges (ageOf (2 ^ 60 - 1)) ↑j)
      rw [show (8 * head + z % 8) / 8 = head by omega, h2] at ne ⊢
      --> ne : 0 ≠ locate (ageAt (desc (home head) 13) ((8 * head + z % 8) % 8 + 1)) (after (2 ^ 60 - 1) ↑j)
      --> ⊢ Covers j (locate (ageAt (desc (home head) 13) ((8 * head + z % 8) % 8 + 1)) (after (2 ^ 60 - 1) ↑j)) (nextAges (ageOf (2 ^ 60 - 1)) ↑j)
      exact covers_locate ne.symm (after_spec _ j).1 fun i hi => ((after_spec _ j).2 i hi).ge
    --> c : ¬d = 0;  W : wide (link b 1) = 0
    --> ⊢ wide (link b 1) = 0 ∧ tableOf (link b 1) = 10 ∧ ∃ u, Covers j (link b 1) (nextAges u ↑j) ∧ ∀ i < 10, ageOf (cap b) i ≤ u i
    · obtain ⟨T, C⟩ := P.coversG (by omega)
      --> T : tableOf (link b 1) = 10;  C : Covers j (link b 1) (nextAges (agesAt b fun x => 0) ↑j)
      exact ⟨W, T, _, C, fun i hi => (P.zero hi).ge⟩
  --> ⊢ lev (m - 1) (G j (ofAges (state jb d (z % 8) y))) ≤ 8 * third (Numerics.blend (max 3 (4 - d)) W✝ v) l
  have C := P.col; have R := P.row hd ne
  --> C : Column (aimWord head (kin b) z) (armSet w 0 5) (keyAge jb (d + z / 8) (z % 8) y) fun i => records (e + 64 * l + i)
  --> R : Row (max 3 (4 - d)) (aimWord head (kin b) z) z W✝ (armSet w 1 (max 3 (4 - d))) (keyAge jb (d + z / 8) (z % 8) y) v fun o => column records e r (aim head b z % 2 ^ 32 + o) (z / 8)
  simp only [one, hr, hb] at C R W T h2
  --> C : Column (aimWord head (kin b) z) (armSet w 0 5) (keyAge jb (d + 1) (z % 8) y) fun i => records (e + 64 * l + i)
  --> R : Row (max 3 (4 - d)) (aimWord head (kin b) z) z W✝ (armSet w 1 (max 3 (4 - d))) (keyAge jb (d + 1) (z % 8) y) v fun o => column records e guess (home b' % 2 ^ 32 + o) 1
  --> W : wide (home b') = 0;  T : tableOf (home b') = 10
  --> h2 : aimWord head (kin b) z / 2 ^ 36 = home b' / 2 ^ 36
  have := C.blend (t := nextAges (state jb d (z % 8) y) j) ⟨h2, W⟩ ⟨P.F, lt, last, fun i hi => by
    --> i : ℕ;  hi : i < 10
    --> ⊢ nextAges (state jb d (z % 8) y) (↑j) i ≤ keyAge jb (d + 1) (z % 8) y i ∧ nextAges (state jb d (z % 8) y) (↑j) i ≤ ageOf (cap b') i ∧ (i ≠ ↑j → 2 ≤ nextAges (state jb d (z % 8) y) (↑j) i ∧ min 3 (ageOf (cap b') i) ≤ nextAges (state jb d (z % 8) y) (↑j) i)
    have h1 := (P.serves (z % 8)).ages i hi; have h2 := le i hi; have := hu i hi
    --> h1 : state jb d (z % 8) y i ≤ keyAge jb d (z % 8) y i ∧ state jb d (z % 8) y i ≤ ageOf (cap b) i ∧ (i ≠ ↑j → 2 ≤ state jb d (z % 8) y i ∧ min 3 (ageOf (cap b) i) ≤ state jb d (z % 8) y i)
    --> h2 : nextAges u (↑j) i ≤ ageOf (cap b') i;  this : ageOf (cap b) i ≤ u i
    clear * - h1 h2 this; grind [nextAges, keyAge]⟩ P.job.2.1 P.arms.1.apart M R hz.not_gt T
  --> this : lev (m - 1) (CC j (ofAges (nextAges (state jb d (z % 8) y) ↑j))) ≤ 8 * third (Numerics.blend (max 3 (4 - d)) W✝ v) l
  exact (lev_mono (G_le_next j _)).trans this

end Pass
end
end Sweep

end

section -- J2.Sweep.Picks


/-! Every arm that a cell's threshold doesn't exclude is on its menu, and is backed up from the right child. -/
namespace Sweep
open Base Numerics Finset
noncomputable section
set_option maxHeartbeats 100000

variable {n W b c d e w x y i k l p g s u th jb : ℕ} {a : Fin 10} {t r v ref code first bar ceiling gs bs card acc ends : ℕ → ℕ}
  {chance : ℕ → ℕ → ℕ} {hint : ℕ → ℕ → ℕ → ℕ} {m : ℝ}

def Good (m : ℝ) (jb d k y g b : ℕ) : Prop := lev m (V (ofAges (state jb d k y))) ≤ 2 * b ∧
  ∀ j : Fin 10, ageOf y j = 32 + d → lev (m - 1) (G j (ofAges (state jb d k y))) ≤ 8 * g

def Level (m : ℝ) (jb d k : ℕ) (ref code first gs bs : ℕ → ℕ) : Prop :=
  ∀ x c, first d + x = c → c < first (LEAF + 1) → ref c % 8 = d →
    Coded d (code c) ∧ ∀ l < 3, Good m jb d k (inLane (code c) l) (third (gs x) l) (third (bs x) l)

def After (m : ℝ) (a : Fin 10) (t : ℕ → ℕ) (g b l : ℕ) : Prop :=
  lev (m - 1) (G a (ofAges (nextAges t a))) ≤ 8 * third g l ∧ lev m (B a (ofAges (nextAges t a))) ≤ 2 * third b l ∧ l < 3

theorem child_pos : 2048 ≤ childOf ref code first hint c u i :=
  iteInduction (fun h => by simp only [Nat.add_eq_zero_iff, beyond_eq] at h; replace h := h.1.1.1.1; omega) fun _ => by simp

theorem Level.child (N : Level m jb (d + 1) k ref code first gs bs) (C : Coded d (code c)) (hd : ref c % 8 = d) (hl : l < 3)
    (hp : childOf ref code first hint c u a = p) (lt : p < 2 ^ 34) : p / 4 % 512 = 32 * a + ageOf (code c) a ∧
    After m a (state jb d k (inLane (code c) l)) (gs (p / 4 / 512)) (bs (p / 4 / 512)) (if a = code c / 2 ^ 60 then p % 4 else l) := by
  replace hp := (ite_eq_iff.1 hp).resolve_right (lt.ne' ·.2)
  simp only [hd, pow64, down, ← ageOf.eq_1, apply_ite (· = 0), Nat.add_eq_zero_iff, beyond_eq, differ_eq, and_assoc] at hp
  obtain ⟨-, h0, h1, h2, h4, h3, hp⟩ := hp
  --> h0 : ageOf (code c) ↑a < 30;  h1 : first (d + 1) + hint c u ↑a / 4 < first (LEAF + 1)
  --> h2 : ref (first (d + 1) + hint c u ↑a / 4) % 8 = d + 1
  --> h4 : (if ↑a = code c / 2 ^ 60 then 1 else 0) = u
  --> h3 : if u = 0 then code (first (d + 1) + hint c u ↑a / 4) = code c + (33 + d - ageOf (code c) ↑a) * 64 ^ ↑a else hint c u ↑a % 4 < 3 ∧ code (first (d + 1) + hint c u ↑a / 4) % 2 ^ 60 + hint c u ↑a % 4 * 64 ^ (code (first (d + 1) + hint c u ↑a / 4) / 2 ^ 60) = (code c + (33 + d - ageOf (code c) ↑a) * 64 ^ ↑a) % 2 ^ 60
  --> hp : 2048 * (hint c u ↑a / 4) + 4 * (32 * ↑a + ageOf (code c) ↑a) + hint c u ↑a % 4 = p
  obtain ⟨g1, g2⟩ := ageOf_add (x := code c) (y := 33 + d - ageOf (code c) a) a.2 (by omega)
  --> g1 : (code c + (33 + d - ageOf (code c) ↑a) * 64 ^ ↑a) / 2 ^ 60 = code c / 2 ^ 60
  --> g2 : ∀ k < 10, ageOf (code c + (33 + d - ageOf (code c) ↑a) * 64 ^ ↑a) k = ageOf (code c) k + if k = ↑a then 33 + d - ageOf (code c) ↑a else 0
  generalize code c + _ = goal at *
  --> goal : ℕ;  h3 : if u = 0 then … = goal else hint c u ↑a % 4 < 3 ∧ … = goal % 2 ^ 60
  --> g1 : goal / 2 ^ 60 = code c / 2 ^ 60
  --> g2 : ∀ k < 10, ageOf goal k = ageOf (code c) k + if k = ↑a then 33 + d - ageOf (code c) ↑a else 0
  generalize hint c u a = x at *
  --> x : ℕ;  h1 : first (d + 1) + x / 4 < first (LEAF + 1);  h2 : ref (first (d + 1) + x / 4) % 8 = d + 1
  --> hp : 2048 * (x / 4) + 4 * (32 * ↑a + ageOf (code c) ↑a) + x % 4 = p
  --> h3 : if u = 0 then code (first (d + 1) + x / 4) = goal else x % 4 < 3 ∧ code (first (d + 1) + x / 4) % 2 ^ 60 + x % 4 * 64 ^ (code (first (d + 1) + x / 4) / 2 ^ 60) = goal % 2 ^ 60
  obtain ⟨C', N⟩ := N (x / 4) _ rfl h1 h2
  --> C' : Coded (d + 1) (code (first (d + 1) + x / 4))
  --> N : ∀ l < 3, Good m jb (d + 1) k (inLane (code (first (d + 1) + x / 4)) l) (third (gs (x / 4)) l) (third (bs (x / 4)) l)
  generalize code (_ + _) = y at *
  --> y : ℕ
  --> h3 : if u = 0 then y = goal else x % 4 < 3 ∧ y % 2 ^ 60 + x % 4 * 64 ^ (y / 2 ^ 60) = goal % 2 ^ 60
  --> C' : Coded (d + 1) y
  --> N : ∀ l < 3, Good m jb (d + 1) k (inLane y l) (third (gs (x / 4)) l) (third (bs (x / 4)) l)
  obtain ⟨p1, p2, p3⟩ : p / 4 % 512 = 32 * a + ageOf (code c) a ∧ p / 4 / 512 = x / 4 ∧ p % 4 = x % 4 := by clear * - hp h0; omega
  clear hp lt h1 h2
  obtain ⟨l', e', hl', dig⟩ : ∃ l', (if a = code c / 2 ^ 60 then x % 4 else l) = l' ∧ l' < 3 ∧
      ∀ i < 10, ageOf (inLane y l') i = ageOf goal i + if i = code c / 2 ^ 60 ∧ i ≠ a then l else 0 := by
    subst h4
    --> h3 : if (if ↑a = code c / 2 ^ 60 then 1 else 0) = 0 then y = goal else …
    obtain e | e := ne_or_eq a.1 (code c / 2 ^ 60)
    --> e : ↑a ≠ code c / 2 ^ 60
    · rw [if_neg e, if_pos rfl] at h3; subst h3
      --> g1 : y / 2 ^ 60 = code c / 2 ^ 60
      --> g2 : ∀ k < 10, ageOf y k = ageOf (code c) k + if k = ↑a then 33 + d - ageOf (code c) ↑a else 0
      --> ⊢ ∃ l', … ∧ l' < 3 ∧ ∀ i < 10, ageOf (inLane y l') i = ageOf y i + …
      exact ⟨l, if_neg e, hl, fun i hi => by rw [C'.lane hl i hi, g1]; /-> i : ℕ;  hi : i < 10  ⊢ (ageOf y i + if i = code c / 2 ^ 60 then l else 0) = ageOf y i + if i = code c / 2 ^ 60 ∧ i ≠ ↑a then l else 0 -/ exact congrArg _ (if_congr (by omega) rfl rfl)⟩
    --> e : ↑a = code c / 2 ^ 60
    rw [if_pos e, if_neg one_ne_zero] at h3
    --> h3 : x % 4 < 3 ∧ y % 2 ^ 60 + x % 4 * 64 ^ (y / 2 ^ 60) = goal % 2 ^ 60
    obtain ⟨h1, h2⟩ := h3
    --> h1 : x % 4 < 3;  h2 : y % 2 ^ 60 + x % 4 * 64 ^ (y / 2 ^ 60) = goal % 2 ^ 60
    refine ⟨_, if_pos e, h1, fun i hi => ?_⟩
    --> i : ℕ;  hi : i < 10
    --> ⊢ ageOf (inLane y (x % 4)) i = ageOf goal i + if i = code c / 2 ^ 60 ∧ i ≠ ↑a then l else 0
    have := (ageOf_add (y := x % 4) (x := y) C'.arm (by have := C'.room; omega)).1
    --> this : (y + x % 4 * 64 ^ (y / 2 ^ 60)) / 2 ^ 60 = y / 2 ^ 60
    have low x : ageOf (x % 2 ^ 60) i = ageOf x i := Fast.lane_mod (b := 64) hi
    rw [if_neg (by omega), add_zero, ← low, ← low goal, inLane]
    --> ⊢ ageOf ((y + x % 4 * 64 ^ (y / 2 ^ 60)) % 2 ^ 60) i = ageOf (goal % 2 ^ 60) i
    exact congrArg (ageOf · i) (by clear * - this h2; /-> ⊢ (y + x % 4 * 64 ^ (y / 2 ^ 60)) % 2 ^ 60 = goal % 2 ^ 60 -/ omega)
  replace dig i (hi : i < 10) : ageOf (inLane y l') i = if i = a then 33 + d else ageOf (inLane (code c) l) i := by
    rw [dig i hi, C.lane hl i hi, g2 i hi]; clear * - h0; /-> ⊢ ((ageOf (code c) i + if i = ↑a then 33 + d - ageOf (code c) ↑a else 0) + if i = code c / 2 ^ 60 ∧ i ≠ ↑a then l else 0) = if i = ↑a then 33 + d else ageOf (code c) i + if i = code c / 2 ^ 60 then l else 0 -/ grind
  have st : ofAges (state jb (d + 1) k (inLane y l')) = ofAges (nextAges (state jb d k (inLane (code c) l)) a) := ofAges_congr fun i hi => by
    --> i : ℕ;  hi : i < 10
    --> ⊢ state jb (d + 1) k (inLane y l') i = nextAges (state jb d k (inLane (code c) l)) (↑a) i
    have h1 := C.lane_le hl hi
    --> h1 : ageOf (inLane (code c) l) i ≤ 32 + d
    rw [state, nextAges, state, startOf, startOf, dig i hi]; clear * - h1 hd; by_cases z : i = a <;> simp only [z, ↓reduceIte] <;> split_ifs <;> omega
  obtain ⟨hb, hg⟩ := N l' hl'
  --> hb : lev m (V (ofAges (state jb (d + 1) k (inLane y l')))) ≤ 2 * third (bs (x / 4)) l'
  --> hg : ∀ (j : Fin 10), ageOf (inLane y l') ↑j = 32 + (d + 1) → lev (m - 1) (G j (ofAges (state jb (d + 1) k (inLane y l')))) ≤ 8 * third (gs (x / 4)) l'
  specialize hg a (by rw [dig a a.2, if_pos rfl]; /-> ⊢ 33 + d = 32 + (d + 1) -/ omega)
  --> hg : lev (m - 1) (G a (ofAges (state jb (d + 1) k (inLane y l')))) ≤ 8 * third (gs (x / 4)) l'
  rw [After, p2, p3, e', B_eq, later_ofAges (t := nextAges _ _) (if_pos rfl), ← st]
  --> ⊢ … ∧ lev (m - 1) (G a (ofAges (state jb (d + 1) k (inLane y l')))) ≤ 8 * third (gs (x / 4)) l' ∧ lev m (V (ofAges (state jb (d + 1) k (inLane y l')))) ≤ 2 * third (bs (x / 4)) l' ∧ l' < 3
  exact ⟨p1, hg, hb, hl'⟩

def worth (e g b : ℕ) : ℕ := e % 2 ^ 32 * g + e / 2 ^ 32 * b

theorem le_improved : x ≤ improved x i th e g b l := iteInduction (fun _ => le_rfl) fun _ => le_max_left _ _
theorem worth_le (h : th < i) (hl : l < 3) : worth e (third g l) (third b l) ≤ improved x i th e g b l :=
  iteInduction (absurd · h.not_ge) fun _ => le_max_of_le_right (by grw [worth, third_le hl, third_le hl])

/-- What `finish` makes of a candidate. -/
def net (x : ℕ) : ℕ := min (x / 2 ^ 24 - RENT) (2 ^ 21 - 1)

@[gcongr] theorem net_mono (h : x ≤ y) : net x ≤ net y := by unfold net; /-> ⊢ min (x / 2 ^ 24 - RENT) (2 ^ 21 - 1) ≤ min (y / 2 ^ 24 - RENT) (2 ^ 21 - 1) -/ omega

theorem third_finish (hl : l < 3) (H : ∀ l, 2 ^ 24 * RENT ≤ acc l) : third (finish acc) l = net (acc l) := by
  rw [← third_packed (x := fun l => net (acc l)) hl fun _ => min_le_right _ _]
  --> ⊢ third (finish acc) l = third (packed3 (2 ^ 21) fun l => net (acc l)) l
  have e l : min (acc l / 2 ^ 24) LIMIT = net (acc l) + RENT := by have := H l; unfold net LIMIT; /-> this : 2 ^ 24 * RENT ≤ acc l  ⊢ min (acc l / 2 ^ 24) (RENT + (2 ^ 21 - 1)) = min (acc l / 2 ^ 24 - RENT) (2 ^ 21 - 1) + RENT -/ omega
  exact congrArg (third · l) (by rw [finish, down, packed3, packed3, e, e, e, show RENTS = _ * RENT from Nat.mul_comm _ _]; /-> ⊢ net (acc 0) + RENT + 2 ^ 21 * (net (acc 1) + RENT) + (2 ^ 21) ^ 2 * (net (acc 2) + RENT) - (1 + 2 ^ 21 + 2 ^ 42) * RENT = net (acc 0) + 2 ^ 21 * net (acc 1) + (2 ^ 21) ^ 2 * net (acc 2) -/ omega)

theorem Claims.net (M : Claims m) (h : lev m (Q a (ofAges t)) ≤ x / 2 ^ 23 + 1 - GAIN) : lev m (Q a (ofAges t)) ≤ 2 * net x := by
  have F := M.F
  --> F : Facts0
  have H := (by fact F : 2 ≤ GAIN ∧ _)
  --> H : 2 ≤ GAIN ∧ ENTRIES < 2 ^ 22 ∧ ∀ e < ENTRIES, split e < 2 ^ 63
  have := M.top_Q (cube_ofAges t) a; unfold Sweep.net RENT; /-> this : lev m (Q a (ofAges t)) ≤ 4193000  ⊢ lev m (Q a (ofAges t)) ≤ 2 * min (x / 2 ^ 24 - (GAIN / 2 - 1)) (2 ^ 21 - 1) -/ omega

theorem After.worth (A : After m a t g b l) (M : Claims m) (ht : t a = min y 63) :
    lev m (Q a (ofAges t)) ≤ 2 * net (worth (chanceOf (d + 5) a y) (third g l) (third b l)) := by
  have hg := lev_le.1 ((lev_mono (le_next (G_nice a) (G_update a))).trans A.1)
  --> hg : 2 ^ 21 * (G a (age 1 (ofAges t)) - (m - 1)) ≤ ↑(8 * third g l)
  have hb := lev_le.1 ((lev_mono (le_next (B_nice a) (B_update a))).trans A.2.1)
  --> hb : 2 ^ 21 * (B a (age 1 (ofAges t)) - m) ≤ ↑(2 * third b l)
  have hp := odds_ge (l := 0) M.F (by simp) (ht.trans_le (min_le_right _ _))
  --> hp : 2 ^ 24 * pr (ofAges t) a ≤ ↑(odds (640 * 0 + (64 * ↑a + t ↑a)) % 2 ^ 24)
  rw [mul_zero, zero_add, ht] at hp
  --> hp : 2 ^ 24 * pr (ofAges t) a ≤ ↑(odds (64 * ↑a + min y 63) % 2 ^ 24)
  have e p q : Sweep.worth (4 * (p % 2 ^ 24) + 2 ^ 32 * q) (third g l) (third b l) = 4 * (p % 2 ^ 24) * third g l + q * third b l := by
    clear * -; refine congrArg₂ (· * third g l + · * third b l) ?_ ?_ <;> omega
  rw [chanceOf, if_neg (by simp [LEAF]), e]
  --> ⊢ lev m (Q a (ofAges t)) ≤ 2 * net (4 * (odds (64 * ↑a + min y 63) % 2 ^ 24) * third g l + (2 ^ 24 - odds (64 * ↑a + min y 63) % 2 ^ 24) * third b l)
  refine M.net (lev_le.2 ?_)
  --> ⊢ 2 ^ 21 * (Q a (ofAges t) - m) ≤ ↑(… / 2 ^ 23 + 1 - GAIN)
  have one := cast_rest (odds (64 * a + min y 63))
  --> one : ↑(2 ^ 24 - odds (64 * ↑a + min y 63) % 2 ^ 24) + ↑(odds (64 * ↑a + min y 63) % 2 ^ 24) = 2 ^ 24
  generalize odds _ % _ = p at hp one ⊢
  --> p : ℕ;  hp : 2 ^ 24 * pr (ofAges t) a ≤ ↑p;  one : ↑(2 ^ 24 - p) + ↑p = 2 ^ 24
  --> ⊢ 2 ^ 21 * (Q a (ofAges t) - m) ≤ ↑((4 * p * third g l + (2 ^ 24 - p) * third b l) / 2 ^ 23 + 1 - GAIN)
  generalize third g l = g, third b l = b, 2 ^ 24 - p = q at hg hb one ⊢
  --> A : After m a t g✝ b✝ l
  --> e : ∀ (p q : ℕ), Sweep.worth (4 * (p % 2 ^ 24) + 2 ^ 32 * q) (third g✝ l) (third b✝ l) = 4 * (p % 2 ^ 24) * third g✝ l + q * third b✝ l
  --> q : ℕ;  hg : 2 ^ 21 * (G a (age 1 (ofAges t)) - (m - 1)) ≤ ↑(8 * g)
  --> hb : 2 ^ 21 * (B a (age 1 (ofAges t)) - m) ≤ ↑(2 * b);  one : ↑q + ↑p = 2 ^ 24
  --> ⊢ 2 ^ 21 * (Q a (ofAges t) - m) ≤ ↑((4 * p * g + q * b) / 2 ^ 23 + 1 - GAIN)
  generalize hn : _ - GAIN = n
  --> n : ℕ;  hn : (4 * p * g + q * b) / 2 ^ 23 + 1 - GAIN = n  ⊢ 2 ^ 21 * (Q a (ofAges t) - m) ≤ ↑n
  replace hn : 4 * p * g + q * b ≤ 2 ^ 23 * (n + GAIN) := by clear * - hn; omega
  rify at hn
  --> hn : 4 * ↑p * ↑g + ↑q * ↑b ≤ 2 ^ 23 * (↑n + ↑GAIN)
  push_cast at hg hb
  --> hg : 2 ^ 21 * (G a (age 1 (ofAges t)) - (m - 1)) ≤ 8 * ↑g
  --> hb : 2 ^ 21 * (B a (age 1 (ofAges t)) - m) ≤ 2 * ↑b
  have := mul_le_mul_of_nonneg_left hp (sub_nonneg.2 (B_le_G ((cube_ofAges t).age 1) a))
  --> this : (G a (age 1 (ofAges t)) - B a (age 1 (ofAges t))) * (2 ^ 24 * pr (ofAges t) a) ≤ (G a (age 1 (ofAges t)) - B a (age 1 (ofAges t))) * ↑p
  rw [Q]; /-> ⊢ 2 ^ 21 * (pr (ofAges t) a - value + pr (ofAges t) a * G a (age 1 (ofAges t)) + (1 - pr (ofAges t) a) * B a (age 1 (ofAges t)) - m) ≤ ↑n -/ linear_combination hn / 2 ^ 23 + (this + hp) / 8 + ((p : ℝ) * hg + (q : ℝ) * hb) / 2 ^ 24 + M.gain + (m - B a (age 1 (ofAges t))) / 8 * one

theorem livePick_eq (H : ∀ i ≤ u, pickOf card i ≠ 0) : livePick card u = pickOf card u := by
  induction u <;> rw [livePick] <;> grind

theorem chain_mono (h : u ≤ n) : chain u chance gs bs card th acc l ≤ chain n chance gs bs card th acc l :=
  monotone_nat_of_le_succ (f := (chain · chance gs bs card th acc l)) (fun n => by rw [chain.eq_1 (n + 1), if_neg n.succ_ne_zero]; exact le_improved) h

theorem chain_ge (lt : u < n) (H : ∀ i ≤ u, pickOf card i ≠ 0) (hp : pickOf card u = p) (h : th < chance p 0) (hl : l < 3) :
    worth (chance p (512 * LEAF)) (third (gs (p / 512)) l) (third (bs (p / 512)) l) ≤ chain n chance gs bs card th acc l := by
  have : enabled chance th p = 1 := if_pos ⟨hp ▸ H u le_rfl, h⟩
  grw [← chain_mono lt, chain, if_neg u.succ_ne_zero]
  --> ⊢ … ≤ along (u.succ - 1) chance gs bs card th (fun i => chain (u.succ - 1) chance gs bs card th acc i) l
  simp only [along, Nat.succ_sub_one, livePick_eq H, hp, this, one_ne_zero, if_false]
  --> ⊢ … ≤ improved (chain u chance gs bs card th acc l) 1 0 (chance p (512 * LEAF)) (gs (p / 512)) (bs (p / 512)) l
  exact worth_le one_pos hl

theorem listFrom_mem (hn : n ≤ 10) (hi : i < n) (h : x / 2 ^ i % 2 ≠ 0) (ne : 10 - n + i ≠ l) : ∃ u, listFrom n x l / 16 ^ u % 16 = 11 - n + i := by
  induction i generalizing n x with rw [listFrom, if_neg hi.pos.ne']
  --> hi : 0 < n;  h : x / 2 ^ 0 % 2 ≠ 0;  ne : 10 - n + 0 ≠ l
  --> ⊢ ∃ u, (if x % 2 = 0 ∨ 10 - n = l then listFrom (n - 1) (x / 2) l else 16 * listFrom (n - 1) (x / 2) l + (11 - n)) / 16 ^ u % 16 = 11 - n + 0
  | zero => exact ⟨0, by rw [if_neg] <;> omega⟩
  | succ i ih =>
    --> ih : ∀ {n x : ℕ}, n ≤ 10 → i < n → x / 2 ^ i % 2 ≠ 0 → 10 - n + i ≠ l → ∃ u, listFrom n x l / 16 ^ u % 16 = 11 - n + i
    --> hi : i + 1 < n;  h : x / 2 ^ (i + 1) % 2 ≠ 0;  ne : 10 - n + (i + 1) ≠ l
    --> ⊢ ∃ u, (if x % 2 = 0 ∨ 10 - n = l then listFrom (n - 1) (x / 2) l else 16 * listFrom (n - 1) (x / 2) l + (11 - n)) / 16 ^ u % 16 = 11 - n + (i + 1)
    obtain ⟨u, h⟩ := @ih (n - 1) (x / 2) (by omega) (by omega) (by rwa [Nat.div_div_eq_div_mul, ← pow_succ']) (by omega)
    --> u : ℕ;  h : listFrom (n - 1) (x / 2) l / 16 ^ u % 16 = 11 - (n - 1) + i
    split
    --> h✝ : x % 2 = 0 ∨ 10 - n = l  ⊢ ∃ u, listFrom (n - 1) (x / 2) l / 16 ^ u % 16 = 11 - n + (i + 1)
    exacts [⟨u, by omega⟩, ⟨u + 1, by rw [pow_succ', ← Nat.div_div_eq_div_mul, show _ / 16 = listFrom (n - 1) (x / 2) l by omega]; /-> h✝ : ¬(x % 2 = 0 ∨ 10 - n = l)  ⊢ listFrom (n - 1) (x / 2) l / 16 ^ u % 16 = 11 - n + (i + 1) -/ omega⟩]

theorem pickOf_eq (H : card (u / 2) = pickWord r (x / pow256 (u / 2)) ∧ card (u / 2) < NONE) (ne : x / 16 ^ u ≠ 0) :
    let p := r (x / 16 ^ u % 16 - 1); pickOf card u = p / 4 ∧ p < 2 ^ 34 := by
  have e : x / 16 ^ u = x / pow256 (u / 2) / 16 ^ (u % 2) := by nth_rw 1 [← u.div_add_mod 2, pow_add, pow_mul, ← Nat.div_div_eq_div_mul]; /-> ⊢ x / (16 ^ 2) ^ (u / 2) / 16 ^ (u % 2) = x / pow256 (u / 2) / 16 ^ (u % 2) -/ rfl
  rw [e] at ne ⊢
  --> ne : x / pow256 (u / 2) / 16 ^ (u % 2) ≠ 0
  --> ⊢ let p := r (x / pow256 (u / 2) / 16 ^ (u % 2) % 16 - 1); pickOf card u = p / 4 ∧ p < 2 ^ 34
  generalize x / pow256 (u / 2) = y at *
  --> y : ℕ;  H : card (u / 2) = pickWord r y ∧ card (u / 2) < NONE;  ne : y / 16 ^ (u % 2) ≠ 0
  --> e : x / 16 ^ u = y / 16 ^ (u % 2)
  --> ⊢ let p := r (y / 16 ^ (u % 2) % 16 - 1); pickOf card u = p / 4 ∧ p < 2 ^ 34
  obtain ⟨H, lt⟩ := H
  --> H : card (u / 2) = pickWord r y;  lt : card (u / 2) < NONE
  rw [pickWord, if_neg (by rintro rfl; simp at ne), pair] at H
  --> H : card (u / 2) = if max (r (y % 16 - 1)) (if y < 16 then 0 else r (y / 16 % 16 - 1)) < 2 ^ 34 then r (y % 16 - 1) / 4 + 2 ^ 32 * ((if y < 16 then 0 else r (y / 16 % 16 - 1)) / 4) else NONE
  replace H := (ite_eq_iff.1 H.symm).resolve_right (lt.ne' ·.2)
  --> H : … ∧ … = card (u / 2)
  rcases u.mod_two_eq_zero_or_one with z | z <;> simp only [pickOf, z, pow_zero, pow_one, Nat.div_one, if_true, one_ne_zero, if_false] at ne ⊢
  --> z : u % 2 = 0;  ne : y ≠ 0  ⊢ card (u / 2) % 2 ^ 32 = r (y % 16 - 1) / 4 ∧ r (y % 16 - 1) < 2 ^ 34
  · omega
  --> z : u % 2 = 1;  ne : y / 16 ≠ 0
  --> ⊢ card (u / 2) / 2 ^ 32 = r (y / 16 % 16 - 1) / 4 ∧ r (y / 16 % 16 - 1) < 2 ^ 34
  · rw [if_neg (by omega)] at H; /-> H : max (r (y % 16 - 1)) (r (y / 16 % 16 - 1)) < 2 ^ 34 ∧ r (y % 16 - 1) / 4 + 2 ^ 32 * (r (y / 16 % 16 - 1) / 4) = card (u / 2) -/ omega

theorem theta_eq : theta x k = x / 256 ^ (k % 8) % 128 := by
  obtain ⟨r, hr, e⟩ : ∃ r < 8, k % 8 = r ∧ k / 4 % 2 = r / 4 ∧ k / 2 % 2 = r / 2 % 2 ∧ k % 2 = r % 2 := ⟨k % 8, by omega⟩
  simp only [theta, e]; clear e
  --> ⊢ (if r % 2 = 0 then if r / 2 % 2 = 0 then if r / 4 = 0 then x else x / 2 ^ 32 else (if r / 4 = 0 then x else x / 2 ^ 32) / 2 ^ 16 else (if r / 2 % 2 = 0 then if r / 4 = 0 then x else x / 2 ^ 32 else (if r / 4 = 0 then x else x / 2 ^ 32) / 2 ^ 16) / 2 ^ 8) % 128 = x / 256 ^ r % 128
  interval_cases r <;> simp [Nat.div_div_eq_div_mul]

theorem sevens_eq (x : ℕ) : sevens x = Fast.pack 256 8 (theta x) := by simp [sevens, and7f7f7f7f7f7f7f7f, Fast.pack, sum_range_succ, theta_eq]

theorem sevens_lt (hk : k < 8) (h : theta (sevens y) k < theta (sevens x) k) : and4040404040404040 ((sevens x + (127 * BYTES - sevens y)) / 2) ≠ 0 := by
  have lt x k : theta x k < 128 := Nat.mod_lt _ (by simp)
  have get x : sevens x / 256 ^ k % 256 = theta x k := sevens_eq x ▸ Fast.lane_pack (fun k _ => (lt x k).trans (by simp)) hk
  have e1 : Fast.pack 256 8 (127 - theta y ·) + sevens y = 127 * BYTES := by
    simp only [sevens_eq, Fast.pack, ← sum_add_distrib, ← mul_add, Nat.sub_add_cancel (Nat.le_of_lt_succ (lt _ _))]; /-> ⊢ ∑ x ∈ range 8, 256 ^ x * 127 = 127 * BYTES -/ rfl
  have e2 : (sevens x + (127 * BYTES - sevens y)) / 256 ^ k % 256 = theta x k + (127 - theta y k) := by
    simp only [← e1, Nat.add_sub_cancel, sevens_eq, Fast.pack, ← sum_add_distrib (f := fun k => _ * theta x k), ← mul_add]
    --> ⊢ (∑ x_1 ∈ range 8, 256 ^ x_1 * (theta x x_1 + (127 - theta y x_1))) / 256 ^ k % 256 = theta x k + (127 - theta y k)
    exact Fast.lane_pack (fun k _ => by have := lt x k; omega) hk
  have := get x; have := get y; have := lt x k; have := lt y k
  --> this✝² : sevens x / 256 ^ k % 256 = theta x k;  this✝¹ : sevens y / 256 ^ k % 256 = theta y k
  --> this✝ : theta x k < 128;  this : theta y k < 128
  rw [theta_eq, theta_eq, Nat.mod_eq_of_lt hk] at h
  --> h : sevens y / 256 ^ k % 128 < sevens x / 256 ^ k % 128
  generalize sevens x + _ = w at *
  --> w : ℕ;  e2 : w / 256 ^ k % 256 = theta x k + (127 - theta y k)  ⊢ and4040404040404040 (w / 2) ≠ 0
  replace h : w / 256 ^ k / 128 % 2 = 1 := by omega
  clear * - h hk
  interval_cases k <;> simp_all [and4040404040404040, Nat.div_div_eq_div_mul]

theorem menu_spec (hs : s = menu ceiling d y (sevens b)) : s / 1024 = y / 2 ^ 60 ∧
    ∀ x, ceiling (640 * d + 64 * a + ageOf y a) = sevens x → ∀ k < 8, theta (sevens b) k < theta (sevens x) k → s / 2 ^ a.1 % 2 ≠ 0 := by
  obtain ⟨h1, h2⟩ := Fast.unpack (b := 2) (n := 10) (hs.trans (add_comm _ _)) fun _ _ => by omega
  --> h1 : s / 2 ^ 10 = y / 2 ^ 60
  --> h2 : ∀ k < 10, Fast.lane 2 s k = min 1 (and4040404040404040 ((ceiling (640 * d + 64 * k + ageOf y k) + (127 * BYTES - sevens b)) / 2))
  refine ⟨h1, fun x hx k hk lt => (h2 a a.2).trans_ne ?_⟩
  --> x : ℕ;  hx : ceiling (640 * d + 64 * ↑a + ageOf y ↑a) = sevens x;  k : ℕ;  hk : k < 8
  --> lt : theta (sevens b) k < theta (sevens x) k
  --> ⊢ min 1 (and4040404040404040 ((ceiling (640 * d + 64 * ↑a + ageOf y ↑a) + (127 * BYTES - sevens b)) / 2)) ≠ 0
  have := sevens_lt hk lt
  --> this : and4040404040404040 ((sevens x + (127 * BYTES - sevens b)) / 2) ≠ 0
  rw [hx]; /-> ⊢ min 1 (and4040404040404040 ((sevens x + (127 * BYTES - sevens b)) / 2)) ≠ 0 -/ omega

theorem falling_bit (h : s / 1024 = a) : s % 1024 * falling (s / 1024 + 8) / 512 % 2 = s / 2 ^ a.1 % 2 := by
  rw [h]; clear h; /-> ⊢ s % 1024 * Numerics.falling (↑a + 8) / 512 % 2 = s / 2 ^ ↑a % 2 -/ fin_cases a <;> simp [Numerics.falling] <;> omega

theorem someLane_eq (h : p % 4 < 3) : someLane w p = third w (p % 4) := by
  have e : p % 2 = p % 4 % 2 ∧ p / 2 % 2 = p % 4 / 2 := by omega
  rw [someLane, e.1, e.2]
  --> ⊢ (if p % 4 / 2 = 0 then if p % 4 % 2 = 0 then w else w / 2 ^ 21 else w / 2 ^ 42) % 2 ^ 21 = third w (p % 4)
  interval_cases p % 4 <;> simp [third]

/-- The tables of depth `d`, on day `k`. -/
structure Rated (jb d k : ℕ) (chance : ℕ → ℕ → ℕ) (ceiling : ℕ → ℕ) : Prop where
  seven : ∀ e, ∃ x, ceiling e = sevens x
  le : ∀ a < 10, ∀ x < 32, chance 0 (32 * a + x) ≤ min (theta (ceiling (640 * d + 64 * a + x)) k) (chance 0 (32 * a + (x - 1)))
  chance : ∀ a < 10, ∀ x < 32, ∀ e o, e % 512 + o = 32 * a + x →
    chance e o = J d a (startAge jb (64 * a + x) + k + d) ∧ chance e (o + 512 * LEAF) = chanceOf (d + 5) a (startAge jb (64 * a + x) + k + d)

theorem Rated.J_le (R : Rated jb d k chance ceiling) (h : x + n < 32) :
    J d a (startAge jb (64 * a + (x + n)) + k + d) ≤ theta (ceiling (640 * d + 64 * a + x)) k := by
  rw [← (R.chance a a.2 _ h 0 _ (zero_add _)).1]
  --> ⊢ chance 0 (32 * ↑a + (x + n)) ≤ theta (ceiling (640 * d + 64 * ↑a + x)) k
  induction n with grw [R.le a a.2 _ h]
  --> h : x + 0 < 32
  --> ⊢ min (theta (ceiling (640 * d + 64 * ↑a + (x + 0))) k) (chance 0 (32 * ↑a + (x + 0 - 1))) ≤ …
  | zero => exact min_le_left _ _
  --> ih : x + n < 32 → chance 0 (32 * ↑a + (x + n)) ≤ theta (ceiling (640 * d + 64 * ↑a + x)) k
  --> h : x + (n + 1) < 32
  --> ⊢ min (theta (ceiling (640 * d + 64 * ↑a + (x + (n + 1)))) k) (chance 0 (32 * ↑a + (x + (n + 1) - 1))) ≤ …
  | succ n ih => exact min_le_of_right_le (ih (by omega))

theorem Level.bad (N : Level m jb (d + 1) k ref code first gs bs) (M : Claims m) (C : Coded d (code c)) (R : Rated jb d k chance ceiling)
    (hd : ref c % 8 = d) (hk : k < 8) (hl : l < 3) (hb : ∃ x, bar c = sevens x)
    (hs : summaryOf (childOf ref code first hint c 1) (menu ceiling (ref c % 8) (code c) (bar c)) = s) (small : s < 2 ^ 48) (short : listed (4 * (s % 2 ^ 14)) < pow16 (8 - d))
    (hw : ∀ i, 2 * i < 8 - d → card i = pickWord (childOf ref code first hint c 0) (listed (4 * (s % 2 ^ 14) + i)) ∧ card i < NONE)
    (hy : inLane (code c) l = y) (others : ∀ (a : Fin 10) x, 32 ≤ ageOf y a ∨ J d a (startOf jb y a + k + d) ≤ x →
      lev m (Q a (ofAges (state jb d k y))) ≤ rest (max 3 (4 - d)) W v x l / 2 ^ 23 + 1 - GAIN) :
    lev m (V (ofAges (state jb d k y))) ≤ 2 * third (bad d W v chance gs bs card s (theta (bar c) k) ends) l := by
  unfold Numerics.bad
  rw [V_eq (cube_ofAges _)]
  generalize opt _ = a
  --> a : Fin 10  ⊢ (long)
  obtain ⟨b, hb⟩ := hb
  --> b : ℕ;  hb : bar c = sevens b  ⊢ (long)
  unfold summaryOf at hs
  --> hs : (if menu ceiling (ref c % 8) (code c) (bar c) % 1024 * Numerics.falling (menu ceiling (ref c % 8) (code c) (bar c) / 1024 + 8) / 512 % 2 = 0 then menu ceiling (ref c % 8) (code c) (bar c) else menu ceiling (ref c % 8) (code c) (bar c) + 2 ^ 14 * childOf ref code first hint c 1 (menu ceiling (ref c % 8) (code c) (bar c) / 1024)) = s
  --> ⊢ (long)
  rw [hd, hb] at hs
  --> hs : (if menu ceiling d (code c) (sevens b) % 1024 * Numerics.falling (menu ceiling d (code c) (sevens b) / 1024 + 8) / 512 % 2 = 0 then menu ceiling d (code c) (sevens b) else menu ceiling d (code c) (sevens b) + 2 ^ 14 * childOf ref code first hint c 1 (menu ceiling d (code c) (sevens b) / 1024)) = s
  --> ⊢ (long)
  obtain ⟨m1, m2⟩ := menu_spec (a := a) (Eq.refl (menu ceiling d (code c) (sevens b)))
  --> m1 : menu ceiling d (code c) (sevens b) / 1024 = code c / 2 ^ 60
  --> m2 : ∀ (x : ℕ), ceiling (640 * d + 64 * ↑a + ageOf (code c) ↑a) = sevens x → ∀ k < 8, theta (sevens b) k < theta (sevens x) k → menu ceiling d (code c) (sevens b) / 2 ^ ↑a % 2 ≠ 0
  --> ⊢ (long)
  generalize menu _ _ _ _ = e at hs m1 m2
  --> e : ℕ
  --> hs : (if e % 1024 * Numerics.falling (e / 1024 + 8) / 512 % 2 = 0 then e else e + 2 ^ 14 * childOf ref code first hint c 1 (e / 1024)) = s
  --> m1 : e / 1024 = code c / 2 ^ 60;  m2 : ∀ (x : ℕ), … → ∀ k < 8, … → e / 2 ^ ↑a % 2 ≠ 0  ⊢ (long)
  have hs := ite_eq_iff.1 hs
  --> hs : … ∧ e = s ∨ ¬e % 1024 * Numerics.falling (e / 1024 + 8) / 512 % 2 = 0 ∧ … = s  ⊢ (long)
  rw [← hb] at m2
  --> m2 : ∀ (x : ℕ), … → ∀ k < 8, theta (bar c) k < theta (sevens x) k → e / 2 ^ ↑a % 2 ≠ 0  ⊢ (long)
  generalize hth : theta (bar c) k = th
  --> th : ℕ;  hth : theta (bar c) k = th  ⊢ (long)
  extract_lets base mixes even floor single acc
  --> base : ℕ;  mixes : ℕ → ℕ → ℕ;  even : ℕ;  floor single acc : ℕ → ℕ
  --> ⊢ lev m (Q a (ofAges (state jb d k y))) ≤ 2 * third (finish fun l => chain (8 - d) chance gs bs card th acc l) l
  have keep l : floor l ≤ acc l := iteInduction (fun _ => le_rfl) fun _ => le_improved
  have start l : acc l ≤ chain (8 - d) chance gs bs card th acc l := (chain_mono (Nat.zero_le _)).trans' (by rw [chain, if_pos rfl])
  rw [third_finish hl fun l => ((keep l).trans (start l)).trans' (le_add_right (by clear * -; simp only [base, RENT, FLOOR]; /-> ⊢ 2 ^ 24 * (GAIN / 2 - 1) ≤ 2 ^ 23 * (32 * (W / 2 ^ 51 + 64 * th) + (GAIN + GROUND)) -/ omega))]
  --> ⊢ lev m (Q a (ofAges (state jb d k y))) ≤ 2 * net (chain (8 - d) chance gs bs card th acc l)
  by_cases! z : 32 ≤ ageOf y a ∨ J d a (startOf jb y a + k + d) ≤ th
  --> z : 32 ≤ ageOf y ↑a ∨ J d (↑a) (startOf jb y ↑a + k + d) ≤ th
  · grw [← start, ← keep]
    --> ⊢ lev m (Q a (ofAges (state jb d k y))) ≤ 2 * net (floor l)
    exact M.net (others a th z)
  --> z : ageOf y ↑a < 32 ∧ th < J d (↑a) (startOf jb y ↑a + k + d)
  have ht : state jb d k y a = _ := if_neg z.1.not_ge
  --> ht : state jb d k y ↑a = min (startOf jb y ↑a + k + d) 63
  have ch := R.chance a a.2 _ z.1
  --> ch : ∀ (e o : ℕ), e % 512 + o = 32 * ↑a + ageOf y ↑a → chance e o = J d (↑a) (startAge jb (64 * ↑a + ageOf y ↑a) + k + d) ∧ chance e (o + 512 * LEAF) = chanceOf (d + 5) (↑a) (startAge jb (64 * ↑a + ageOf y ↑a) + k + d)
  have dig := hy ▸ C.lane hl a a.2
  --> dig : ageOf y ↑a = ageOf (code c) ↑a + if ↑a = code c / 2 ^ 60 then l else 0
  obtain ⟨x, hx⟩ := R.seven (640 * d + 64 * a + ageOf (code c) a)
  --> x : ℕ;  hx : ceiling (640 * d + 64 * ↑a + ageOf (code c) ↑a) = sevens x
  specialize m2 x hx k hk (hth.trans_lt (z.2.trans_le (by rw [← hx, startOf, dig]; /-> ⊢ J d (↑a) (startAge jb (64 * ↑a + (ageOf (code c) ↑a + if ↑a = code c / 2 ^ 60 then l else 0)) + k + d) ≤ theta (ceiling (640 * d + 64 * ↑a + ageOf (code c) ↑a)) k -/ exact R.J_le (dig ▸ z.1))))
  --> m2 : e / 2 ^ ↑a % 2 ≠ 0
  have := C.arm
  --> this : code c / 2 ^ 60 < 10
  by_cases L : a.1 = code c / 2 ^ 60
  --> L : ↑a = code c / 2 ^ 60
  · replace hs := (hs.resolve_left fun h => m2 (falling_bit (m1.trans L.symm) ▸ h.1)).2
    --> hs : e + 2 ^ 14 * childOf ref code first hint c 1 (e / 1024) = s
    have pos := @child_pos c a 1 ref code first hint
    --> pos : 2048 ≤ childOf ref code first hint c 1 ↑a
    rw [m1, ← L] at hs
    --> hs : e + 2 ^ 14 * childOf ref code first hint c 1 ↑a = s
    generalize hp : childOf ref code first hint c 1 a = p at hs pos
    --> p : ℕ;  hp : childOf ref code first hint c 1 ↑a = p;  hs : e + 2 ^ 14 * p = s;  pos : 2048 ≤ p
    obtain ⟨h1, A⟩ := N.child C hd hl hp (by clear * - hs small; /-> ⊢ p < 2 ^ 34 -/ omega)
    --> h1 : p / 4 % 512 = 32 * ↑a + ageOf (code c) ↑a
    --> A : After m a (state jb d k (inLane (code c) l)) (gs (p / 4 / 512)) (bs (p / 4 / 512)) (if ↑a = code c / 2 ^ 60 then p % 4 else l)
    have : s / 2 ^ 25 = p / 4 / 512 ∧ s / 2 ^ 16 = p / 4 ∧ s / 2 ^ 14 = p ∧ ¬s < 2 ^ 14 := by clear * - hs m1 this pos; omega
    simp only [hy, if_pos L] at A dig
    --> A : After m a (state jb d k y) (gs (p / 4 / 512)) (bs (p / 4 / 512)) (p % 4)
    --> dig : ageOf y ↑a = ageOf (code c) ↑a + l
    specialize ch (p / 4) l (by rw [h1, dig, add_assoc])
    --> ch : chance (p / 4) l = … ∧ chance (p / 4) (l + 512 * LEAF) = …
    grw [← start, A.worth (d := d) M ht]
    --> ⊢ 2 * net (worth (chanceOf (d + 5) (↑a) (startOf jb y ↑a + k + d)) (third (gs (p / 4 / 512)) (p % 4)) (third (bs (p / 4 / 512)) (p % 4))) ≤ 2 * net (acc l)
    simp only [acc, single, this, if_true, if_false, one_ne_zero, someLane_eq A.2.2, ch, ← startOf.eq_1]
    --> ⊢ … ≤ 2 * net (improved (floor l) (J d (↑a) (startOf jb y ↑a + k + d)) th (chanceOf (d + 5) (↑a) (startOf jb y ↑a + k + d)) (third (gs (p / 4 / 512)) (p % 4)) (third (bs (p / 4 / 512)) (p % 4)) 0)
    grw [← worth_le z.2 three_pos]
    --> ⊢ … ≤ 2 * net (worth … (third (third (gs (p / 4 / 512)) (p % 4)) 0) (third (third (bs (p / 4 / 512)) (p % 4)) 0))
    simp only [third, mul_zero, pow_zero, Nat.div_one, Nat.mod_mod, le_rfl]
  --> L : ¬↑a = code c / 2 ^ 60
  rw [show s % 2 ^ 14 = e by clear * - hs m1 this; omega] at short hw
  --> hw : ∀ (i : ℕ), 2 * i < 8 - d → card i = pickWord (childOf ref code first hint c 0) (listed (4 * e + i)) ∧ card i < NONE
  --> short : listed (4 * e) < pow16 (8 - d)
  have list i (hi : i < 4) : listed (4 * e + i) = listFrom 10 e (e / 1024) / pow256 i := by
    simp only [listed, pow256, show (4 * e + i) / 4 = e ∧ (4 * e + i) / 4096 = e / 1024 ∧ (4 * e + i) % 4 = i by clear * - hi; omega]
  replace short := (list 0 four_pos).symm.trans_lt short
  --> short : listFrom 10 e (e / 1024) / pow256 0 < pow16 (8 - d)
  rw [pow256, pow_zero, Nat.div_one] at short
  --> short : listFrom 10 e (e / 1024) < pow16 (8 - d)
  obtain ⟨u, hu⟩ := listFrom_mem (l := e / 1024) le_rfl a.2 m2 (by clear * - L m1; /-> ⊢ 10 - 10 + ↑a ≠ e / 1024 -/ omega)
  --> u : ℕ;  hu : listFrom 10 e (e / 1024) / 16 ^ u % 16 = 11 - 10 + ↑a
  have le : 16 ^ u ≤ listFrom 10 e (e / 1024) := (Nat.div_ne_zero_iff.1 (by clear * - hu; omega)).2
  have lt : u < 8 - d := (Nat.pow_lt_pow_iff_right (by simp)).1 (le.trans_lt short)
  have H i (hi : i ≤ u) := pickOf_eq (list (i / 2) (by clear * - hi lt; omega) ▸ hw (i / 2) (by clear * - hi lt; /-> i : ℕ;  hi : i ≤ u  ⊢ 2 * (i / 2) < 8 - d -/ omega))
    (Nat.div_ne_zero_iff.2 ⟨by simp, (Nat.pow_le_pow_right (by simp) hi).trans le⟩)
  --> H : ∀ i ≤ u, have p := childOf ref code first hint c 0 (listFrom 10 e (e / 1024) / 16 ^ i % 16 - 1); pickOf card i = p / 4 ∧ p < 2 ^ 34
  obtain ⟨h1, h2⟩ := H u le_rfl
  --> h1 : pickOf card u = childOf ref code first hint c 0 (listFrom 10 e (e / 1024) / 16 ^ u % 16 - 1) / 4
  --> h2 : childOf ref code first hint c 0 (listFrom 10 e (e / 1024) / 16 ^ u % 16 - 1) < 2 ^ 34
  rw [hu, Nat.add_sub_cancel_left] at h1 h2
  --> h1 : pickOf card u = childOf ref code first hint c 0 ↑a / 4
  --> h2 : childOf ref code first hint c 0 ↑a < 2 ^ 34
  obtain ⟨h3, A⟩ := N.child C hd hl rfl h2
  --> h3 : childOf ref code first hint c 0 ↑a / 4 % 512 = 32 * ↑a + ageOf (code c) ↑a
  --> A : After m a (state jb d k (inLane (code c) l)) (gs (childOf ref code first hint c 0 ↑a / 4 / 512)) (bs (childOf ref code first hint c 0 ↑a / 4 / 512)) (if ↑a = code c / 2 ^ 60 then childOf ref code first hint c 0 ↑a % 4 else l)
  rw [hy, if_neg L] at A
  --> A : After m a (state jb d k y) … … l
  specialize ch _ 0 (h3.trans (by rw [dig, if_neg L, add_zero]))
  --> ch : chance (childOf ref code first hint c 0 ↑a / 4) 0 = … ∧ chance (childOf ref code first hint c 0 ↑a / 4) (0 + 512 * LEAF) = …
  rw [zero_add] at ch
  --> ch : … ∧ chance … (512 * LEAF) = …
  grw [← chain_ge lt (fun i hi => (H i hi).1.trans_ne (Nat.div_ne_zero_iff.2 ⟨by simp, child_pos.trans' (by simp)⟩)) h1 (z.2.trans_eq ch.1.symm) hl, ch.2]
  --> ⊢ … ≤ 2 * net (worth (chanceOf (d + 5) (↑a) (startAge jb (64 * ↑a + ageOf y ↑a) + k + d)) (third (gs (childOf ref code first hint c 0 ↑a / 4 / 512)) l) (third (bs (childOf ref code first hint c 0 ↑a / 4 / 512)) l))
  exact A.worth M ht

end
end Sweep

end

section -- J2.Sweep.Root



/-! Eight days of a run, and the test at each point of a job. -/
namespace Sweep
open Base Numerics Finset
set_option maxHeartbeats 100000

variable {n h g x y L lo jb : ℕ} {j : Fin 10} {b c u : ℕ → ℕ} {m m' : ℝ}

theorem Claims.backDays (M : Claims m) (X : ℕ → ℕ → ℕ) (hx : ∀ k, G j (ofAges (X k)) ≤ CC j (ofAges (X (k + 1))))
    (hq : 2 ^ 30 * 93 ≤ 100 * x + 2 ^ 30 * j ∧ 2 ^ 30 * (j + 7) ≤ 100 * y)
    (H : ∀ k < 8, lev m (B j (ofAges (X k))) ≤ 2 * b k ∧ lev (m - 1) (G j (ofAges (X k))) ≤ 8 * u k) (hn : n ≤ 8) :
    2 ^ 30 * (1 + CC j (ofAges (X (8 - n))) - m) ≤ backDays n x y b u := by
  obtain ⟨h1, h2⟩ : 2 ^ 30 * qq j ≤ x ∧ 2 ^ 30 * be j ≤ y := by rify at hq; rw [qq_eq, be]; /-> hq : 2 ^ 30 * 93 ≤ 100 * ↑x + 2 ^ 30 * ↑↑j ∧ 2 ^ 30 * (↑↑j + 7) ≤ 100 * ↑y  ⊢ 2 ^ 30 * (1 - (↑↑j + 7) / 100) ≤ ↑x ∧ 2 ^ 30 * ((↑↑j + 7) / 100) ≤ ↑y -/ constructor <;> linarith
  induction n with rw [Numerics.backDays]
  --> hn : 0 ≤ 8
  --> ⊢ 2 ^ 30 * (1 + CC j (ofAges (X (8 - 0))) - m) ≤ ↑(if 0 = 0 then 2 ^ 33 else (x * min (2 ^ 12 * u (8 - 0)) (Numerics.backDays (0 - 1) x y b u) + 2 ^ 10 * y * b (8 - 0)) / 2 ^ 30 + (2 ^ 30 + 1 - 2 ^ 9 * GAIN))
  | zero => have := lev_le.1 (M.top_CC (cube_ofAges (X 8)) j); norm_num at this ⊢; /-> this : 2097152 * (CC j (ofAges (X 8)) - m) ≤ 12582000  ⊢ 1073741824 * (1 + CC j (ofAges (X 8)) - m) ≤ 8589934592 -/ linarith
  | succ n ih =>
    --> ih : n ≤ 8 → 2 ^ 30 * (1 + CC j (ofAges (X (8 - n))) - m) ≤ ↑(Numerics.backDays n x y b u)
    --> hn : n + 1 ≤ 8
    --> ⊢ 2 ^ 30 * (1 + CC j (ofAges (X (8 - (n + 1)))) - m) ≤ ↑(if n + 1 = 0 then 2 ^ 33 else (x * min (2 ^ 12 * u (8 - (n + 1))) (Numerics.backDays (n + 1 - 1) x y b u) + 2 ^ 10 * y * b (8 - (n + 1))) / 2 ^ 30 + (2 ^ 30 + 1 - 2 ^ 9 * GAIN))
    obtain ⟨hb, hg⟩ := (H (8 - (n + 1)) (by omega)).imp lev_le.1 lev_le.1
    --> hb : 2 ^ 21 * (B j (ofAges (X (8 - (n + 1)))) - m) ≤ ↑(2 * b (8 - (n + 1)))
    --> hg : 2 ^ 21 * (G j (ofAges (X (8 - (n + 1)))) - (m - 1)) ≤ ↑(8 * u (8 - (n + 1)))
    specialize ih (by omega)
    --> ih : 2 ^ 30 * (1 + CC j (ofAges (X (8 - n))) - m) ≤ ↑(Numerics.backDays n x y b u)
    rw [show 8 - n = 8 - (n + 1) + 1 by omega] at ih
    --> ih : 2 ^ 30 * (1 + CC j (ofAges (X (8 - (n + 1) + 1))) - m) ≤ ↑(Numerics.backDays n x y b u)
    rw [if_neg n.succ_ne_zero, Nat.add_sub_cancel]
    --> ⊢ … ≤ ↑((x * min (2 ^ 12 * u (8 - (n + 1))) (Numerics.backDays n x y b u) + 2 ^ 10 * y * b (8 - (n + 1))) / 2 ^ 30 + (2 ^ 30 + 1 - 2 ^ 9 * GAIN))
    generalize 8 - (n + 1) = k at *
    --> k : ℕ;  ih : 2 ^ 30 * (1 + CC j (ofAges (X (k + 1))) - m) ≤ ↑(Numerics.backDays n x y b u)
    --> hb : 2 ^ 21 * (B j (ofAges (X k)) - m) ≤ ↑(2 * b k)
    --> hg : 2 ^ 21 * (G j (ofAges (X k)) - (m - 1)) ≤ ↑(8 * u k)
    --> ⊢ 2 ^ 30 * (1 + CC j (ofAges (X k)) - m) ≤ ↑((x * min (2 ^ 12 * u k) (Numerics.backDays n x y b u) + 2 ^ 10 * y * b k) / 2 ^ 30 + (2 ^ 30 + 1 - 2 ^ 9 * GAIN))
    push_cast at hb hg
    --> hb : 2 ^ 21 * (B j (ofAges (X k)) - m) ≤ 2 * ↑(b k)
    --> hg : 2 ^ 21 * (G j (ofAges (X k)) - (m - 1)) ≤ 8 * ↑(u k)
    replace hg : 2 ^ 30 * (1 + G j (ofAges (X k)) - m) ≤ (min (2 ^ 12 * u k) (Numerics.backDays n x y b u) : ℕ) := by
      push_cast; /-> ⊢ 2 ^ 30 * (1 + G j (ofAges (X k)) - m) ≤ min (4096 * ↑(u k)) ↑(Numerics.backDays n x y b u) -/ exact le_min (by linarith) (by linarith [hx k])
    generalize min (2 ^ 12 * u k) _ = g at hg ⊢
    --> g : ℕ;  hg : 2 ^ 30 * (1 + G j (ofAges (X k)) - m) ≤ ↑g
    --> ⊢ 2 ^ 30 * (1 + CC j (ofAges (X k)) - m) ≤ ↑((x * g + 2 ^ 10 * y * b k) / 2 ^ 30 + (2 ^ 30 + 1 - 2 ^ 9 * GAIN))
    generalize e : _ + (_ - _ * GAIN) = r
    --> r : ℕ;  e : (x * g + 2 ^ 10 * y * b k) / 2 ^ 30 + (2 ^ 30 + 1 - 2 ^ 9 * GAIN) = r
    --> ⊢ 2 ^ 30 * (1 + CC j (ofAges (X k)) - m) ≤ ↑r
    replace e : 2 ^ 60 + x * g + 2 ^ 10 * y * b k ≤ 2 ^ 30 * r + 2 ^ 39 * GAIN := by clear * - e; omega
    rify at e
    --> e : 2 ^ 60 + ↑x * ↑g + 2 ^ 10 * ↑y * ↑(b k) ≤ 2 ^ 30 * ↑r + 2 ^ 39 * ↑GAIN
    have := qq_pos j; have := be_pos j
    --> this✝ : 0 < qq j;  this : 0 < be j
    rw [CC]; /-> ⊢ 2 ^ 30 * (1 + (qq j - value + qq j * G j (ofAges (X k)) + be j * B j (ofAges (X k))) - m) ≤ ↑r -/ linear_combination (e + (g : ℝ) * h1 + 2 ^ 10 * (b k : ℝ) * h2) / 2 ^ 30 + qq j * hg + 2 ^ 9 * (be j * hb + M.gain) + 2 ^ 30 * m * qq_eq j

theorem lev_fine {y : ℝ} (h : 2 ^ 30 * (1 + y - m) ≤ x) : lev m y ≤ x / 2 ^ 9 - (2 ^ 21 - 1) := by
  generalize e : x / 2 ^ 9 - _ = r
  --> r : ℕ;  e : x / 2 ^ 9 - (2 ^ 21 - 1) = r  ⊢ lev m y ≤ r
  replace e : x ≤ 2 ^ 30 + 2 ^ 9 * r := by omega
  rify at e
  --> e : ↑x ≤ 2 ^ 30 + 2 ^ 9 * ↑r
  exact lev_le.2 (by linarith)

theorem le_firstBelow (H : ∀ n, x ≤ u n) : x ≤ firstBelow n x u := by
  induction n <;> rw [firstBelow] <;> simp [(H _).not_gt, *]

theorem Claims.recut (M : Claims m) (hj : y / 2 ^ 60 = j) (H : ∀ i < 10, u i = if i = j then 1 else min (ageOf y i + x % 8) 63) :
    lev (m - 1) (G j (ofAges u)) ≤ 8 * recut y x := by
  obtain ⟨h1, h2⟩ := ageOf_pack (n := 10) (x := ripen y (x % 8 + 1)) rfl fun i _ => by split <;> omega
  --> h1 : ripen y (x % 8 + 1) / 64 ^ 10 = y / 2 ^ 60
  --> h2 : ∀ i < 10, ageOf (ripen y (x % 8 + 1)) i = if i = y / 2 ^ 60 then 1 else min (ageOf y i + (x % 8 + 1)) 63
  have := lev_le.1 (M.lookCC (x / 8) (h1.trans hj))
  --> this : 2 ^ 21 * (CC j (ofAges (ageOf (ripen y (x % 8 + 1)))) - m) ≤ ↑(Numerics.lookCC (x / 8) (ripen y (x % 8 + 1)))
  rw [ofAges_congr (u := nextAges u j) fun i hi => by rw [h2 i hi, hj, nextAges, H i hi]; clear * -; split <;> omega] at this
  --> this : 2 ^ 21 * (CC j (ofAges (nextAges u ↑j)) - m) ≤ ↑(Numerics.lookCC (x / 8) (ripen y (x % 8 + 1)))
  have e : Numerics.lookCC (x / 8) (ripen y (x % 8 + 1)) + 2 ^ 21 ≤ 8 * Numerics.recut y x := by rw [Numerics.recut]; clear * -; /-> ⊢ … ≤ 8 * ((Numerics.lookCC (x / 8) (ripen y (x % 8 + 1)) + (2 ^ 21 + 7)) / 8) -/ omega
  exact le_trans (lev_le.2 (by push_cast; linarith [G_le_next j u])) e

/-- The coordinates of lane 0. -/
def base (c : ℕ → ℕ) (L i : ℕ) : ℕ := if i = L then c i / 3 * 3 else c i

theorem spread_onto (H : ∀ i < 10, c i < length h i) (L lo n : ℕ) (hn : lo + n ≤ 10) :
    ∃ r < volume n h L lo, spread n h L lo r = ∑ i ∈ range n, 64 ^ (lo + i) * base c L (lo + i) := by
  induction n with rw [volume]
  --> hn : lo + 0 ≤ 10
  --> ⊢ ∃ r < if 0 = 0 then 1 else extent h L (lo + (0 - 1)) * volume (0 - 1) h L lo, spread 0 h L lo r = ∑ i ∈ range 0, 64 ^ (lo + i) * base c L (lo + i)
  | zero => simp [spread]
  | succ n ih =>
    --> ih : lo + n ≤ 10 → ∃ r < volume n h L lo, spread n h L lo r = ∑ i ∈ range n, 64 ^ (lo + i) * base c L (lo + i)
    --> hn : lo + (n + 1) ≤ 10
    --> ⊢ ∃ r < if n + 1 = 0 then 1 else extent h L (lo + (n + 1 - 1)) * volume (n + 1 - 1) h L lo, spread (n + 1) h L lo r = ∑ i ∈ range (n + 1), 64 ^ (lo + i) * base c L (lo + i)
    obtain ⟨r, h1, h2⟩ := ih (by omega)
    --> r : ℕ;  h1 : r < volume n h L lo
    --> h2 : spread n h L lo r = ∑ i ∈ range n, 64 ^ (lo + i) * base c L (lo + i)
    obtain ⟨x, h3, h4⟩ : ∃ x < extent h L (lo + n), x * (if lo + n = L then 3 else 1) = base c L (lo + n) := by
      have := H (lo + n) hn
      --> this : c (lo + n) < length h (lo + n)
      rw [extent, base]; split_ifs
      --> h✝ : lo + n = L  ⊢ ∃ x < (length h (lo + n) + 2) / 3, x * 3 = c (lo + n) / 3 * 3
      exacts [⟨c (lo + n) / 3, by omega⟩, by simpa]
    refine ⟨extent h L (lo + n) * r + x, by simp; nlinarith only [h1, h3], ?_⟩
    --> ⊢ spread (n + 1) h L lo (extent h L (lo + n) * r + x) = ∑ i ∈ range (n + 1), 64 ^ (lo + i) * base c L (lo + i)
    rw [spread, if_neg n.succ_ne_zero, Nat.add_sub_cancel, Nat.mul_add_mod, Nat.mod_eq_of_lt h3, Nat.mul_add_div h3.pos, Nat.div_eq_of_lt h3,
      add_zero, h2, h4, sum_range_succ_comm, mul_comm, pow64]

theorem Inside.root (I : Inside jb j c) (job : jb < JOBS) (M : Claims m') (hm : m' = m + 1 / 2 ^ 21) (A : Anchored m) (W : wide (home jb) = 0)
    (hy : y = ∑ i ∈ range 10, 64 ^ i * base c L i) (hx : x = y + 32 * pow64 j + 2 ^ 60 * L) (C : Coded 0 x) (H : rootErrors jb (home jb) (2 ^ 30 * (93 - j) / 100) L y b u = 0)
    (hb : ∀ l < 3, ∀ k < 8, lev m' (V (ofAges (state jb 0 k (inLane x l)))) ≤ 2 * third (b k) l)
    (hg : ∀ l < 3, ageOf (inLane x l) j = 32 → ∀ i < 8, lev (m' - 1) (G j (ofAges (state jb 0 i (inLane x l)))) ≤ 8 * third (u i) l) :
    lev m (CC j (ofAges (agesAt jb c))) ≤ guess (place (home jb) c) := by
  obtain ⟨l, hl, hc⟩ : ∃ l < 3, ∀ i, base c L i + (if i = L then l else 0) = c i := ⟨c L % 3, by clear * -; /-> ⊢ c L % 3 < 3 ∧ ∀ (i : ℕ), (base c L i + if i = L then c L % 3 else 0) = c i -/ grind [base]⟩
  have lt i hi := (I.fits i hi).trans (wide_eq W hi)
  --> lt : ∀ i < 10, c i < 32
  have lt' i hi := Nat.lt_of_add_right_lt ((hc i).trans_lt (lt i hi))
  --> lt' : ∀ i < 10, base c L i < 32
  have dy := (ageOf_pack (y := 0) hy fun i hi => (lt' i hi).trans (by simp)).2
  --> dy : ∀ i < 10, ageOf y i = base c L i
  obtain ⟨hL, dx⟩ := ageOf_pack (n := 10) (y := L) (t := fun i => base c L i + if i = j then 32 else 0)
    (hx.trans (by simp [hy, mul_add, sum_add_distrib, pow64, mul_comm])) fun i hi => by have := lt' i hi; clear * - this; /-> i : ℕ;  this : base c L i < 32  ⊢ (base c L i + if i = ↑j then 32 else 0) < 64 -/ split <;> omega
  --> hL : x / 64 ^ 10 = L;  dx : ∀ i < 10, ageOf x i = base c L i + if i = ↑j then 32 else 0
  change x / 2 ^ 60 = L at hL
  have L10 := hL ▸ C.arm
  --> L10 : L < 10
  clear hx hy
  replace dx i (hi : i < 10) : ageOf (inLane x l) i = if i = j then 32 else c i := by
    have := C.lane_le hl hi
    --> this : ageOf (inLane x l) i ≤ 32 + 0
    rw [C.lane hl i hi, dx i hi, hL, add_right_comm, hc] at this ⊢
    --> this : (c i + if i = ↑j then 32 else 0) ≤ 32 + 0
    --> ⊢ (c i + if i = ↑j then 32 else 0) = if i = ↑j then 32 else c i
    split_ifs at this ⊢ <;> omega
  have st k i (hi : i < 10) : state jb 0 k (inLane x l) i = if i = j then 1 else min (agesAt jb c i + k) 63 := by
    rw [state, startOf, startAge_eq (ageOf_le _ _), dx i hi]
    --> ⊢ (if 32 ≤ if i = ↑j then 32 else c i then 0 + 33 - if i = ↑j then 32 else c i else min ((if 32 ≤ if i = ↑j then 32 else c i then 1 else max 3 (pointAge jb i (min (if i = ↑j then 32 else c i) (length (home jb) i - 1)))) + k + 0) 63) = …
    by_cases z : i = j <;> simp [z, (lt i hi).not_ge, Nat.le_sub_one_of_lt (I.fits i hi), show pointAge jb i (c i) = agesAt jb c i from rfl, I.start M.F job hi]
  specialize hb l hl
  --> hb : ∀ k < 8, lev m' (V (ofAges (state jb 0 k (inLane x l)))) ≤ 2 * third (b k) l
  specialize hg l hl (by simp [dx])
  --> hg : ∀ i < 8, lev (m' - 1) (G j (ofAges (state jb 0 i (inLane x l)))) ≤ 8 * third (u i) l
  have next k : G j (ofAges (state jb 0 k (inLane x l))) ≤ CC j (ofAges (state jb 0 (k + 1) (inLane x l))) :=
    (G_le_next j _).trans_eq (congrArg _ (ofAges_congr fun i hi => by rw [nextAges, st _ i hi, st _ i hi]; /-> k i : ℕ;  hi : i < 10  ⊢ (if i = ↑j then 1 else min ((if i = ↑j then 1 else min (agesAt jb c i + k) 63) + 1) 63) = if i = ↑j then 1 else min (agesAt jb c i + (k + 1)) 63 -/ split <;> omega))
  unfold rootErrors at H
  extract_lets p got total bound again fails at H
  --> p : ℕ;  got : ℕ → ℕ;  total : ℕ → ℕ → ℕ → ℕ;  bound : ℕ → ℕ;  again : ℕ → ℕ → ℕ → ℕ;  fails : ℕ → ℕ
  --> H : fails 0 + fails 1 + fails 2 = 0
  have (cut g) (hc : cut < 8 → lev (m' - 1) (G j (ofAges (state jb 0 cut (inLane x l)))) ≤ 8 * g) : _ ≤ total l cut g :=
    lev_fine <| M.backDays _ next (by clear * -; revert j; decide) (fun k hk => ⟨
      by grw [B_eq, later_ofAges (by simp [st]), show got k = b k from if_pos hk, hb k hk, third_le hl],
      iteInduction (motive := (_ ≤ 8 * ·)) (fun e => e ▸ hc (e ▸ hk)) fun _ => by
        --> cut g : ℕ;  hc : cut < 8 → lev (m' - 1) (G j (ofAges (state jb 0 cut (inLane x l)))) ≤ 8 * g;  k : ℕ
        --> hk : k < 8;  x✝ : ¬k = cut
        --> ⊢ lev (m' - 1) (G j (ofAges (state jb 0 k (inLane x l)))) ≤ 8 * lane (got (k + 8)) l
        grw [hg k hk, third_le hl, show got (k + 8) = u k from if_neg (by simp)]⟩) le_rfl
  --> this : ∀ (cut g : ℕ), (cut < 8 → lev (m' - 1) (G j (ofAges (state jb 0 cut (inLane x l)))) ≤ 8 * g) → lev m' (CC j (ofAges (state jb 0 (8 - 8) (inLane x l)))) ≤ total l cut g
  have top i hi := (I.ages (i := i) M.F hi).1.trans (ageOf_le _ _)
  --> top : ∀ i < 10, agesAt jb c i ≤ 63
  rw [ofAges_congr (t := state jb 0 (8 - 8) (inLane x l)) (u := agesAt jb c) fun i hi => by have := I.ages M.F hi; have := top i hi; rw [st _ i hi]; split <;> omega] at this
  --> this : ∀ (cut g : ℕ), … → lev m' (CC j (ofAges (agesAt jb c))) ≤ total l cut g
  clear_value total
  have room : ageOf y L + l = c L := by simpa [dy L L10] using hc L
  replace H : fails l = 0 := by clear * - H hl; interval_cases l <;> omega
  have hp : p + l * stride (home jb) L = place (home jb) c := by
    simp +contextual [p, place, ← hc, add_mul, sum_add_distrib, L10, add_assoc]
    --> ⊢ ∑ a ∈ range 10, ageOf y a * stride (home jb) a = ∑ x ∈ range 10, base c L x * stride (home jb) x
    exact sum_congr rfl fun i hi => by rw [dy i (mem_range.1 hi)]
  simp only [fails, hp, ite_eq_left_iff] at H
  --> H : ¬bound l < guess (place (home jb) c) → again l (guess (place (home jb) c)) (bound l) = 0
  subst hm
  --> M : Claims (m + 1 / 2 ^ 21)
  --> hg : ∀ i < 8, lev (m + 1 / 2 ^ 21 - 1) (G j (ofAges (state jb 0 i (inLane x l)))) ≤ 8 * third (u i) l
  --> hb : ∀ k < 8, lev (m + 1 / 2 ^ 21) (V (ofAges (state jb 0 k (inLane x l)))) ≤ 2 * third (b k) l
  --> this : ∀ (cut g : ℕ), (cut < 8 → lev (m + 1 / 2 ^ 21 - 1) … ≤ 8 * g) → lev (m + 1 / 2 ^ 21) (CC j (ofAges (agesAt jb c))) ≤ total l cut g
  refine (em _).elim (fun z => lev_lower ((this 8 0 (by simp)).trans_lt z)) fun z => ?_
  --> z : ¬total l 8 0 < guess (place (home jb) c)
  replace H := H z
  --> H : again l (guess (place (home jb) c)) (bound l) = 0
  have dig i (hi : i ∈ range 10) : ageOf (y + l * pow64 L) i = c i := by
    rw [pow64, (ageOf_add L10 (room.trans_lt ((lt L L10).trans (by simp)))).2 i (mem_range.1 hi), dy i (mem_range.1 hi), hc]
  obtain ⟨h1, h2⟩ := ageOf_pack (n := 10) (y := j) (x := rootKey jb (y + l * pow64 L)) (by
    --> ⊢ rootKey jb (y + l * pow64 L) = ∑ i ∈ range 10, 64 ^ i * agesAt jb c i + 64 ^ 10 * ↑j
    rw [rootKey, if_pos (sum_eq_zero fun i hi => Nat.sub_eq_zero_of_le ((dig i hi).trans_lt (I.fits i (mem_range.1 hi)))),
      sum_congr rfl fun i hi => by rw [dig i hi], I.last]; rfl) fun i hi => Nat.lt_succ_of_le (top i hi)
  --> h1 : rootKey jb (y + l * pow64 L) / 64 ^ 10 = ↑j
  --> h2 : ∀ i < 10, ageOf (rootKey jb (y + l * pow64 L)) i = agesAt jb c i
  rw [← ofAges_congr h2] at this ⊢
  --> this : ∀ (cut g : ℕ), … → lev (m + 1 / 2 ^ 21) (CC j (ofAges (ageOf (rootKey jb (y + l * pow64 L))))) ≤ total l cut g
  --> ⊢ lev m (CC j (ofAges (ageOf (rootKey jb (y + l * pow64 L))))) ≤ guess (place (home jb) c)
  by_contra no
  --> no : ¬lev m (CC j (ofAges (ageOf (rootKey jb (y + l * pow64 L))))) ≤ guess (place (home jb) c)
  --> ⊢ False
  refine no (M.excuse A h1 ((if_pos ⟨fun e => ?_, .inr ?_, le_firstBelow fun n => ?_⟩).symm.trans H))
  --> e : rootKey jb (y + l * pow64 L) = 0
  · exact absurd ((h2 j j.2).trans ((I.ages M.F j.2).2.1 rfl)) (by rw [e]; /-> ⊢ ¬ageOf 0 ↑j = 1 -/ simp [ageOf])
  --> ⊢ guess (place (home jb) c) ≤ lookCC (desc (home jb) 12) (rootKey jb (y + l * pow64 L))
  all_goals refine le_of_not_gt fun e => no (lev_lower (lt_of_le_of_lt ?_ e))
  --> e : lookCC (desc (home jb) 12) (rootKey jb (y + l * pow64 L)) < guess (place (home jb) c)
  --> ⊢ lev (m + 1 / 2 ^ 21) (CC j (ofAges (ageOf (rootKey jb (y + l * pow64 L))))) ≤ …
  exacts [M.lookCC _ h1, this _ _ fun _ => M.recut h1 fun i hi => by rw [st _ i hi, h2 i hi]]

end Sweep

end

section -- J2.Sweep.Jobs



/-! A class of jobs that reports no errors proves its guesses, whatever its plan. -/
namespace Sweep
open Base Numerics Finset
set_option maxHeartbeats 200000

variable {head blocks jb x z l : ℕ} {j : Fin 10} {A : Finset ℕ} {m m' : ℝ} {hint : ℕ → ℕ → ℕ → ℕ}
  {τ v X point count first edge twin group part targets sheets chunk ref code bar ceiling rootCell seats : ℕ → ℕ}

attribute [local irreducible] withKeys rowWord columnWord scratchWord badWord goodWord anyR leaf column lineOf rootErrors state third Numerics.bad Numerics.blend

theorem Keys.row {n h g W P : ℕ} (K : Keys n h A τ (withKeys 29 n seats 1 x z)) (hg : x / 2 ^ 40 = g) (hh : seats (10 * (16 * g + z) + 9) = h) (hn : 0 < n ∧ n ≤ 4) (ne : P ≠ NONE)
    (h0 : W = rowWord n head group seats targets sheets x z 0) (h1 : P = rowWord n head group seats targets sheets x z 1)
    (hv : ∀ p < group (4 * g + 2 + z / 8) / 2 ^ 32, ∀ o < 2 ^ 32, targets (group (4 * g + 2 + z / 8) % 2 ^ 32 + p) = tagOf head (h % 8) z + o → v (l + p) = X o) :
    Row n h z W A τ (fun u => v (spot n P l u)) X := by
  subst hg hh
  --> K : Keys n (seats (10 * (16 * (x / 2 ^ 40) + z) + 9)) A τ (withKeys 29 n seats 1 x z)
  --> hv : ∀ p < group (4 * (x / 2 ^ 40) + 2 + z / 8) / 2 ^ 32, ∀ o < 2 ^ 32, targets (group (4 * (x / 2 ^ 40) + 2 + z / 8) % 2 ^ 32 + p) = tagOf head (seats (10 * (16 * (x / 2 ^ 40) + z) + 9) % 8) z + o → v (l + p) = X o
  --> ⊢ Row n (seats (10 * (16 * (x / 2 ^ 40) + z) + 9)) z W A τ (fun u => v (spot n P l u)) X
  unfold rowWord at h0 h1
  --> h0 : W = have g := x / 2 ^ 40; have h := seats (10 * (16 * g + z) + 9); have s := fun u => withKeys 29 n seats 1 x z u; if 0 = 0 then rowWeights n h s z else places n h s targets (group (4 * g + 2 + z / 8)) (tagOf head (h % 8) z) (hint n (fun a => sheets (11 * (16 * g + z) + a)) s)
  --> h1 : P = have g := x / 2 ^ 40; have h := seats (10 * (16 * g + z) + 9); have s := fun u => withKeys 29 n seats 1 x z u; if 1 = 0 then rowWeights n h s z else places n h s targets (group (4 * g + 2 + z / 8)) (tagOf head (h % 8) z) (hint n (fun a => sheets (11 * (16 * g + z) + a)) s)
  refine ⟨hn.1, hn.2, _, K, h0.trans (if_pos rfl), fun u hu o ho e => ?_⟩
  --> u : ℕ;  hu : u ≤ n;  o : ℕ;  ho : o < 2 ^ 32
  --> e : Numerics.corner n (seats (10 * (16 * (x / 2 ^ 40) + z) + 9)) (withKeys 29 n seats 1 x z) + ∑ k ∈ range u, step (seats (10 * (16 * (x / 2 ^ 40) + z) + 9)) (withKeys 29 n seats 1 x z k) = o
  --> ⊢ (fun u => v (spot n P l u)) u = X o
  obtain ⟨q, h1, h0, h2⟩ := places_eq (h1.trans (if_neg one_ne_zero)).symm ne hu
  --> q : ℕ;  h1 : q < group (4 * (x / 2 ^ 40) + 2 + z / 8) / 2 ^ 32;  h0 : ∀ (p : ℕ), spot n P p u = p + q
  --> h2 : targets (group (4 * (x / 2 ^ 40) + 2 + z / 8) % 2 ^ 32 + q) = tagOf head (seats (10 * (16 * (x / 2 ^ 40) + z) + 9) % 8) z + ((Numerics.corner n (seats (10 * (16 * (x / 2 ^ 40) + z) + 9)) fun u => withKeys 29 n seats 1 x z u) + ∑ k ∈ range u, step (seats (10 * (16 * (x / 2 ^ 40) + z) + 9)) (withKeys 29 n seats 1 x z k))
  exact (congrArg v (h0 l)).trans (hv _ h1 o ho (h2.trans (congrArg _ e)))

theorem third_full (hl : l < 3) : third FULL l = 2 ^ 21 - 1 := by interval_cases l <;> simp [third, FULL]


theorem sweepClass_sound (H : sweepClass head blocks count first edge group part targets sheets chunk ref twin code bar ceiling rootCell hint = 0)
    (hcode : ∀ c, code c = codeOfCell count chunk (codeOfPart count group part) (ref c)) (hbar : ∀ c, ∃ x, bar c = sevens x)
    (hceil : ∀ e, ∃ x, ceiling e = sevens x) (M : Claims m') (hm : m' = m + 1 / 2 ^ 21) (A : Anchored m) (I : Inside jb j point) (job : jb < JOBS)
    (hj : head ≤ jb ∧ jb < head + blocks ∧ cap jb / 2 ^ 60 = cap head / 2 ^ 60) :
    lev m (CC j (ofAges (agesAt jb point))) ≤ guess (place (home jb) point) := by
  have F := M.F
  --> F : Facts0
  unfold sweepClass at H
  extract_lets aims seats headStart rowLine rows summary cards groupOf partWrong gaps chunkWrong cellWrong L rootCode n fast lacking lacks at H
  --> aims seats headStart rowLine rows summary cards groupOf : ℕ → ℕ
  --> partWrong gaps chunkWrong : ℕ → ℕ → ℕ;  cellWrong : ℕ → ℕ → ℕ → ℕ;  L rootCode n : ℕ
  --> fast lacking lacks : ℕ → ℕ
  simp only [Nat.add_eq_zero_iff, sum_eq_zero_iff, mem_range, lacks] at H
  obtain ⟨⟨⟨⟨⟨found, groups⟩, parts⟩, chunks⟩, cells⟩, H⟩ := H
  --> H : ∀ i < blocks, sweepBlock head (head + i) count first edge group part targets chunk ref twin code bar ceiling rootCode seats rowLine rows summary cards = 0
  --> cells : ∀ i < first (LEAF + 1), cellWrong i (ref i % 8) (stripOf chunk (ref i)) = 0
  --> chunks : ∀ i < count 3, ∀ i_1 < 2, chunkWrong i (group (4 * groupOf (chunk i) + 2 + i_1)) = 0
  --> parts : ∀ i < count 1 + count 2, partWrong i (part i) = 0
  --> found : ∀ i < volume 4 (home head) L 0, ∀ i_1 < n, lacking (spread 4 (home head) L 0 i + fast i_1) = 0
  --> groups : ∀ i < count 0, ∀ i_1 < 2, groupErrors (group (4 * i)) (group (4 * i + 1)) (group (4 * i + 2 + i_1)) = 0
  simp only [cellWrong, Nat.add_eq_zero_iff, beyond_eq, sum_eq_zero_iff, differ_eq, ite_eq_left_iff, and_assoc] at cells
  replace parts x hx := Nat.add_eq_zero_iff.1 (parts x hx)
  --> parts : ∀ x < count 1 + count 2, partErrors (group (4 * (part x / 2 ^ 40))) (if x < count 1 then armsOf group 0 (part x) else armsOf group 1 (part x)) (part x) = 0 ∧ part x / 2 ^ 40 + 1 - count 0 = 0
  specialize H (jb - head) (by omega)
  --> H : sweepBlock head (head + (jb - head)) count first edge group part targets chunk ref twin code bar ceiling rootCode seats rowLine rows summary cards = 0
  rw [Nat.add_sub_cancel' hj.1] at H
  --> H : sweepBlock head jb count first edge group part targets chunk ref twin code bar ceiling rootCode seats rowLine rows summary cards = 0
  unfold sweepBlock at H
  extract_lets start chances lines records scratch lookG last lo G5 B5 C4 B4 G4 C3 B3 G3 C2 B2 G2 C1 B1 G1 C0 B0 G0 cutTable mine stay root overrated at H
  --> start chances lines records scratch lookG last lo G5 B5 C4 B4 G4 C3 B3 G3 C2 B2 G2 C1 B1 G1 C0 : ℕ → ℕ
  --> B0 : ℕ → ℕ → ℕ → ℕ → ℕ → ℕ;  G0 cutTable : ℕ → ℕ;  mine stay : ℕ;  root : ℕ → ℕ
  --> overrated : ℕ → ℕ → ℕ
  --> H : ((differ (mine / 2 ^ 36) (home head / 2 ^ 36) + ∑ c ∈ range (first 1), if twin c = NONE then 0 else root c) + ∑ r ∈ range (count 2), if rowLine r = lineOf start (armsOf group 1 (part (count 1 + r))) (part (count 1 + r)) then 0 else 1) + ∑ e ∈ range (2560 * LEAF), overrated (e / 2560) (e % 2560) = 0
  simp only [Nat.add_eq_zero_iff, sum_eq_zero_iff, mem_range, differ_eq, overrated, Nat.sub_eq_zero_iff_le, mine] at H
  obtain ⟨⟨⟨shape, H⟩, same⟩, rated⟩ := H
  --> rated : ∀ i < 2560 * LEAF, chances (4096 * (i / 2560) + i % 2560) ≤ min (theta (ceiling (640 * (i / 2560) + 64 * (i % 2560 / 256) + i % 2560 / 8 % 32)) (i % 2560)) (chances (4096 * (i / 2560) + if i % 2560 % 256 < 8 then i % 2560 else i % 2560 - 8))
  --> same : ∀ i < count 2, (if rowLine i = lineOf start (armsOf group 1 (part (count 1 + i))) (part (count 1 + i)) then 0 else 1) = 0
  --> shape : home jb / 2 ^ 36 = home head / 2 ^ 36
  --> H : ∀ i < first 1, (if twin i = NONE then 0 else root i) = 0
  replace rated d k (hd : d < 5) (hk : k < 8) : Rated jb d k (fun e o => chances (8 * (e % 512) + k + (4096 * d + 8 * o))) ceiling := by
    have mod e o : 8 * e + k + (4096 * d + 8 * o) = 4096 * d + (8 * (e + o) + k) := by ring
    refine ⟨hceil, fun a ha x hx => ?_, fun a ha x hx p o e => ?_⟩
    --> a : ℕ;  ha : a < 10;  x : ℕ;  hx : x < 32
    --> ⊢ chances (8 * (0 % 512) + k + (4096 * d + 8 * (32 * a + x))) ≤ min (theta (ceiling (640 * d + 64 * a + x)) k) (chances (8 * (0 % 512) + k + (4096 * d + 8 * (32 * a + (x - 1)))))
    · simp only [mod, Nat.zero_mod, zero_add]
      --> ⊢ chances (4096 * d + (8 * (32 * a + x) + k)) ≤ min … (chances (4096 * d + (8 * (32 * a + (x - 1)) + k)))
      generalize he : 8 * (32 * a + x) + k = e
      --> e : ℕ;  he : 8 * (32 * a + x) + k = e  ⊢ chances (4096 * d + e) ≤ …
      have idx : 2560 * d + e < 2560 * 5 ∧ (2560 * d + e) / 2560 = d ∧ (2560 * d + e) % 2560 = e ∧ e / 256 = a ∧ e / 8 % 32 = x ∧ e % 8 = k % 8 ∧
        (if e % 256 < 8 then e else e - 8) = 8 * (32 * a + (x - 1)) + k := by clear * - ha hx hd hk he; split <;> and_intros <;> omega
      simpa only [theta_eq, idx] using rated _ idx.1
    --> a : ℕ;  ha : a < 10;  x : ℕ;  hx : x < 32;  p o : ℕ;  e : p % 512 + o = 32 * a + x
    --> ⊢ chances (8 * (p % 512) + k + (4096 * d + 8 * o)) = J d a (startAge jb (64 * a + x) + k + d) ∧ chances (8 * (p % 512) + k + (4096 * d + 8 * (o + 512 * LEAF))) = chanceOf (d + 5) a (startAge jb (64 * a + x) + k + d)
    have H e c (he : e = 4096 * c + (8 * (32 * a + x) + k) ∧ c % 5 = d) : chances e = chanceOf c a (startAge jb (64 * a + x) + k + d) := by
      have idx : e / 4096 = c ∧ e / 256 % 16 = a ∧ e / 8 % 32 = x ∧ e % 8 = k := by clear * - ha hx hk he; and_intros <;> omega
      simp only [chances, Nopt.keep, idx, LEAF, he.2]; /-> ⊢ (if a < 10 then chanceOf c a (start (64 * a + x) + k + d) else 0) = … -/ exact if_pos ha
    refine ⟨(H _ d ?_).trans (if_pos hd), H _ _ ?_⟩ <;> clear * - e hd <;> (try rw [LEAF]) <;> omega
  have pass c (hc : c < first (LEAF + 1)) d (hd : ref c % 8 = d) s (hs : stripOf chunk (ref c) = s) : Coded d (code c) ∧ ∃ j w, ∀ l < 3, ∀ z < 16, ∀ f x y y',
      z < 8 ∧ x = ref c ∧ y = edge d ∧ y' = x % 2 ^ 32 - (edge d + d) ∨ 8 ≤ z ∧ x = twin c ∧ x ≠ NONE ∧ y = 0 ∧ y' = x % 2 ^ 32 →
      Pass head jb d (s / 2 ^ 44) w (inLane (code c) l) l z (4 * (48 * (s / 2 ^ 24 % 2 ^ 20) + z)) (rows (x / 2 ^ 32 + 2 * z)) (rows (x / 2 ^ 32 + 2 * z + 1)) j records f
        fun u => scratchWord records chunk targets f (z / 8) (y + spot (max 3 (4 - d)) (rows (x / 2 ^ 32 + 2 * z + 1)) y' u) := by
    clear H rated found shape hj job
    specialize hcode c
    --> hcode : code c = codeOfCell count chunk (codeOfPart count group part) (ref c)
    specialize cells c hc
    rw [codeOfCell, hs, hd] at hcode
    --> hcode : code c = positions (s / 2 ^ 44) + codeOfPart count group part (s / 2 ^ 24 % 2 ^ 20) + if d = LEAF then 0 else codeOfPart count group part (count 1 + ref c / 2 ^ 37)
    simp only [groupOf, hs, hd] at cells
    generalize hb : s / 2 ^ 44 = b, hcol : s / 2 ^ 24 % 2 ^ 20 = col, hrow : ref c / 2 ^ 37 = row at hcode cells ⊢
    --> b col row : ℕ;  hb : s / 2 ^ 44 = b;  hcol : s / 2 ^ 24 % 2 ^ 20 = col;  hrow : ref c / 2 ^ 37 = row
    --> hcode : code c = positions b + codeOfPart count group part col + if d = LEAF then 0 else codeOfPart count group part (count 1 + row)
    --> ⊢ Coded d (code c) ∧ ∃ j w, ∀ l < 3, ∀ z < 16, ∀ (f : ℕ → ℕ) (x y y' : ℕ), … → Pass head jb d b w (inLane (code c) l) l z (4 * (48 * col + z)) (rows (x / 2 ^ 32 + 2 * z)) (rows (x / 2 ^ 32 + 2 * z + 1)) j records f …
    generalize hg : part col / 2 ^ 40 = g at cells
    --> g : ℕ;  hg : part col / 2 ^ 40 = g
    obtain ⟨h1, h2, lt, hk, hd', more⟩ := cells
    --> h1 : GUESSED < b + 1;  h2 : b < SEQS;  lt : col < count 1;  hk : kin b = group (4 * g)
    --> hd' : depth b = d
    obtain ⟨j, S⟩ := hd' ▸ exists_seq F (Nat.le_of_lt_succ h1) h2
    --> I : Inside jb j✝ point;  S : Seq d b j
    have p1 := parts col (Nat.lt_add_right _ lt)
    --> p1 : partErrors (group (4 * (part col / 2 ^ 40))) (if col < count 1 then armsOf group 0 (part col) else armsOf group 1 (part col)) (part col) = 0 ∧ part col / 2 ^ 40 + 1 - count 0 = 0
    rw [if_pos lt, armsOf, hg, ← hk, mul_zero, pow_zero, Nat.div_one] at p1
    --> p1 : partErrors (kin b) (group (4 * g + 1)) (part col) = 0 ∧ g + 1 - count 0 = 0
    have p2 (ne : d ≠ LEAF) : partErrors (kin b) (group (4 * g + 1) / 16 ^ 5) (part (count 1 + row)) = 0 := by
      have := (parts _ (Nat.add_lt_add_left (more ne).1 _)).1
      --> this : partErrors (group (4 * (part (count 1 + row) / 2 ^ 40))) (if count 1 + row < count 1 then armsOf group 0 (part (count 1 + row)) else armsOf group 1 (part (count 1 + row))) (part (count 1 + row)) = 0
      rwa [if_neg (by simp), armsOf, (more ne).2.2.1, ← hk] at this
    specialize groups g (Nat.le_of_sub_eq_zero p1.2)
    --> groups : ∀ i < 2, groupErrors (group (4 * g)) (group (4 * g + 1)) (group (4 * g + 2 + i)) = 0
    have G := hk ▸ groups 0 two_pos
    --> G : groupErrors (kin b) (group (4 * g + 1)) (group (4 * g + 2 + 0)) = 0
    obtain ⟨P, -, last, -⟩ := group_ok G
    --> P : IsPerm (group (4 * g + 1))
    --> last : ∀ i < 10, 5 + max 3 (4 - depth (kin b)) ≤ i → ageOf (cap (kin b)) (armOf (group (4 * g + 1)) i) < 63
    obtain ⟨C, H⟩ := S.code (y := code c) (x := if d = LEAF then 0 else part (count 1 + row)) G p1.1 (by split_ifs with z; exacts [.inl rfl, .inr (p2 z)]) (by
      --> ⊢ code c = positions b + (partCode (group (4 * g + 1)) (part col) + 2 ^ 60 * (group (4 * g + 1) % 16)) + partCode (group (4 * g + 1) / 16 ^ 5) (if d = LEAF then 0 else part (count 1 + row))
      rw [hcode, codeOfPart, if_pos lt, armsOf, hg]; split_ifs with z
      --> z : d = LEAF
      --> ⊢ positions b + (partCode (group (4 * g + 1) / 16 ^ (5 * 0)) (part col) + 2 ^ 60 * (group (4 * g + 1) / 16 ^ (5 * 0) % 16)) + 0 = … + partCode (group (4 * g + 1) / 16 ^ 5) 0
      · simp [partCode, ageOf]
      --> z : ¬d = LEAF
      --> ⊢ positions b + (partCode (group (4 * g + 1) / 16 ^ (5 * 0)) (part col) + 2 ^ 60 * (group (4 * g + 1) / 16 ^ (5 * 0) % 16)) + codeOfPart count group part (count 1 + row) = … + partCode (group (4 * g + 1) / 16 ^ 5) (part (count 1 + row))
      · rw [codeOfPart, armsOf, (more z).2.2.1]; /-> ⊢ (… + if count 1 + row < count 1 then partCode (group (4 * g + 1) / 16 ^ (5 * 0)) (part (count 1 + row)) + 2 ^ 60 * (group (4 * g + 1) / 16 ^ (5 * 0) % 16) else partCode (group (4 * g + 1) / 16 ^ (5 * 0) / 16 ^ 5) (part (count 1 + row))) = … -/ simp)
    --> C : Coded d (code c)
    --> H : ∀ l < 3, Matches d b (inLane (code c) l) ∧ (part col + l) / 2 ^ 40 = part col / 2 ^ 40 ∧ Agree (group (4 * g + 1)) (part col + l) (inLane (code c) l) ∧ (partErrors (kin b) (group (4 * g + 1) / 16 ^ 5) (if d = LEAF then 0 else part (count 1 + row)) = 0 → Agree (group (4 * g + 1) / 16 ^ 5) (if d = LEAF then 0 else part (count 1 + row)) (inLane (code c) l))
    refine ⟨C, j, group (4 * g + 1), fun l hl z hz f x y y' hx => ?_⟩
    --> l : ℕ;  hl : l < 3;  z : ℕ;  hz : z < 16;  f : ℕ → ℕ;  x y y' : ℕ
    --> hx : z < 8 ∧ x = ref c ∧ y = edge d ∧ y' = x % 2 ^ 32 - (edge d + d) ∨ 8 ≤ z ∧ x = twin c ∧ x ≠ NONE ∧ y = 0 ∧ y' = x % 2 ^ 32
    --> ⊢ Pass head jb d b (group (4 * g + 1)) (inLane (code c) l) l z (4 * (48 * col + z)) (rows (x / 2 ^ 32 + 2 * z)) (rows (x / 2 ^ 32 + 2 * z + 1)) j records f …
    obtain ⟨digits, e, a1, a2⟩ := H l hl
    --> digits : Matches d b (inLane (code c) l);  e : (part col + l) / 2 ^ 40 = part col / 2 ^ 40
    --> a1 : Agree (group (4 * g + 1)) (part col + l) (inLane (code c) l)
    --> a2 : partErrors (kin b) (group (4 * g + 1) / 16 ^ 5) (if d = LEAF then 0 else part (count 1 + row)) = 0 → Agree (group (4 * g + 1) / 16 ^ 5) (if d = LEAF then 0 else part (count 1 + row)) (inLane (code c) l)
    have seat i (hi : i < 10) : seats (10 * (16 * g + z) + i) = if i = 9 then aimWord head (kin b) z else seatWord (kin b) (aimWord head (kin b) z) z (armOf (group (4 * g + 1)) i) := by
      have : let q := 16 * g + z; let e := 10 * q + i; q / 16 = g ∧ q % 16 = z ∧ e / 10 = q ∧ e / 160 = g ∧ e % 10 = i := by clear * - hz hi; omega
      simp only [seats, aims, Nopt.keep, this, hk, pow16, armOf]
    have aim := (seat 9 (by simp)).trans (if_pos rfl)
    --> aim : seats (10 * (16 * g + z) + 9) = aimWord head (kin b) z
    replace seat i (hi : i < 9) := (seat i (Nat.lt_succ_of_lt hi)).trans (if_neg hi.ne)
    --> seat : ∀ i < 9, seats (10 * (16 * g + z) + i) = …
    refine ⟨S, ⟨I.lt, hl, hz⟩, ⟨P, S.depth.2.1 ▸ last⟩, digits, ?_, fun hd5 ne => ?_⟩
    --> ⊢ Column (aimWord head (kin b) z) (armSet (group (4 * g + 1)) 0 5) (keyAge jb (d + z / 8) (z % 8) (inLane (code c) l)) fun i => records (4 * (48 * col + z) + 64 * l + i)
    · obtain ⟨h1, K⟩ := Agree.keys (side := 0) (n := 5) (by simpa using a1) S digits I.lt P (e.trans hg) seat (by simp [hz]) rfl
      --> h1 : lineOf (startAge jb) (group (4 * g + 1) / 16 ^ (5 * 0)) (part col + l) / 2 ^ 40 = g
      --> K : ∀ (c_1 : ℕ), Keys 5 (aimWord head (kin b) z) (armSet (group (4 * g + 1)) 0 5) (keyAge jb (d + z / 8) (z % 8) (inLane (code c) l)) (withKeys c_1 5 seats 0 (lineOf (startAge jb) (group (4 * g + 1) / 16 ^ (5 * 0)) (part col + l)) z)
      have idx i (hi : i < 4) : let e := 4 * (48 * col + z) + 64 * l + i; e / 64 = 3 * col + l ∧ e / 4 % 16 = z ∧ e % 4 = i := by
        clear * - hi hl hz; and_intros <;> omega
      refine ⟨_, _, K 0, K 29, fun ne i hi => ?_⟩
      --> ne : (fun i => records (4 * (48 * col + z) + 64 * l + i)) 0 ≠ 0;  i : ℕ;  hi : i < 4
      --> ⊢ (fun i => …) i = columnWord (aimWord head (kin b) z) (withKeys 0 5 seats 0 (lineOf (startAge jb) (group (4 * g + 1) / 16 ^ (5 * 0)) (part col + l)) z) (withKeys 29 5 seats 0 (lineOf (startAge jb) (group (4 * g + 1) / 16 ^ (5 * 0)) (part col + l)) z) i
      simp only [records, Nopt.keep, idx i hi, idx 0 hi.pos] at ne ⊢
      --> ne : (if needed (lines (3 * col + l)) (seats (10 * (16 * (lines (3 * col + l) / 2 ^ 40) + z) + 9)) = 0 then 0 else columnWord (seats (10 * (16 * (lines (3 * col + l) / 2 ^ 40) + z) + 9)) (fun u => withKeys 0 5 seats 0 (lines (3 * col + l)) z u) (fun u => withKeys 29 5 seats 0 (lines (3 * col + l)) z u) 0) ≠ 0
      --> ⊢ (if needed (lines (3 * col + l)) (seats (10 * (16 * (lines (3 * col + l) / 2 ^ 40) + z) + 9)) = 0 then 0 else columnWord (seats (10 * (16 * (lines (3 * col + l) / 2 ^ 40) + z) + 9)) (fun u => withKeys 0 5 seats 0 (lines (3 * col + l)) z u) (fun u => withKeys 29 5 seats 0 (lines (3 * col + l)) z u) i) = …
      replace ne := (ite_ne_left_iff.1 ne).1
      --> ne : ¬needed (lines (3 * col + l)) (seats (10 * (16 * (lines (3 * col + l) / 2 ^ 40) + z) + 9)) = 0
      have line : lines (3 * col + l) ≠ 0 := fun e => ne (by simp [e, needed])
      rw [if_neg ne]
      simp only [lines, Nopt.keep, show (3 * col + l) / 3 = col ∧ (3 * col + l) % 3 = l by clear * - hl; omega, armsOf, hg, start] at line ⊢
      --> line : (if 0 < l ∧ length (home jb) (group (4 * g + 1) / 16 ^ (5 * 0) % 16) ≤ part col % 64 + l then 0 else lineOf (fun e => startAge jb e) (group (4 * g + 1) / 16 ^ (5 * 0)) (part col + l)) ≠ 0
      --> ⊢ (long)
      rw [if_neg (ite_ne_left_iff.1 line).1, h1, aim]
    --> hd5 : d < 5;  ne : rows (x / 2 ^ 32 + 2 * z + 1) ≠ NONE
    --> ⊢ Row (max 3 (4 - d)) (aimWord head (kin b) z) z (rows (x / 2 ^ 32 + 2 * z)) (armSet (group (4 * g + 1)) 1 (max 3 (4 - d))) (keyAge jb (d + z / 8) (z % 8) (inLane (code c) l)) (fun u => …) fun o => column records (4 * (48 * col + z)) f (Numerics.aim head b z % 2 ^ 32 + o) (z / 8)
    obtain ⟨h1, h0, h2, h3, h5, h4, -, -, -, h6⟩ := more hd5.ne
    --> h1 : row < count 2;  h0 : ref c / 2 ^ 32 % 32 = 0;  h2 : part (count 1 + row) / 2 ^ 40 = g
    --> h3 : ref c % 2 ^ 32 / 8 < count 3;  h5 : edge d + d < ref c % 2 ^ 32 + 1
    --> h4 : s % 2 ^ 24 = group (4 * g + 2) % 2 ^ 32
    --> h6 : ¬twin c = NONE → twin c / 2 ^ 32 = 32 * row ∧ twin c % 8 = 0 ∧ twin c % 2 ^ 32 / 8 < count 3 ∧ chunk (twin c % 2 ^ 32 / 8) = s / 2 ^ 24 * 2 ^ 24 + group (4 * g + 3) % 2 ^ 32
    obtain ⟨q, hq, hx, h3, h4⟩ : ∃ q, y + y' = 8 * q ∧ x / 2 ^ 32 = 32 * row ∧ q < count 3 ∧ chunk q = 2 ^ 24 * (s / 2 ^ 24) + group (4 * g + 2 + z / 8) % 2 ^ 32 := by
      rw [stripOf, hd, if_neg (c := d = LEAF) hd5.ne] at hs
      --> hs : chunk (ref c % 2 ^ 32 / 8) = s
      clear * - hx hs hz hd hrow h0 h3 h4 h5 h6
      obtain ⟨lt, rfl, e⟩ | ⟨le, rfl, ne, e⟩ := hx
      --> lt : z < 8;  e : y = edge d ∧ y' = ref c % 2 ^ 32 - (edge d + d)
      --> ⊢ ∃ q, y + y' = 8 * q ∧ ref c / 2 ^ 32 = 32 * row ∧ …
      · exact ⟨ref c % 2 ^ 32 / 8, by rw [Nat.div_eq_of_lt lt, add_zero, hs]; clear h6; /-> ⊢ y + y' = 8 * (ref c % 2 ^ 32 / 8) ∧ ref c / 2 ^ 32 = 32 * row ∧ ref c % 2 ^ 32 / 8 < count 3 ∧ s = 2 ^ 24 * (s / 2 ^ 24) + group (4 * g + 2) % 2 ^ 32 -/ and_intros <;> omega⟩
      --> le : 8 ≤ z;  ne : twin c ≠ NONE;  e : y = 0 ∧ y' = twin c % 2 ^ 32
      --> ⊢ ∃ q, y + y' = 8 * q ∧ twin c / 2 ^ 32 = 32 * row ∧ …
      · exact ⟨twin c % 2 ^ 32 / 8, by rw [show 4 * g + 2 + z / 8 = 4 * g + 3 by omega]; have := h6 ne; clear * - this e; /-> this : twin c / 2 ^ 32 = 32 * row ∧ twin c % 8 = 0 ∧ twin c % 2 ^ 32 / 8 < count 3 ∧ chunk (twin c % 2 ^ 32 / 8) = s / 2 ^ 24 * 2 ^ 24 + group (4 * g + 3) % 2 ^ 32  ⊢ y + y' = 8 * (twin c % 2 ^ 32 / 8) ∧ twin c / 2 ^ 32 = 32 * row ∧ twin c % 2 ^ 32 / 8 < count 3 ∧ chunk (twin c % 2 ^ 32 / 8) = 2 ^ 24 * (s / 2 ^ 24) + group (4 * g + 3) % 2 ^ 32 -/ omega⟩
    rw [if_neg (c := d = LEAF) hd5.ne] at a2
    --> a2 : partErrors (kin b) (group (4 * g + 1) / 16 ^ 5) (part (count 1 + row)) = 0 → Agree (group (4 * g + 1) / 16 ^ 5) (part (count 1 + row)) (inLane (code c) l)
    obtain ⟨h1, K⟩ := Agree.keys (side := 1) (n := max 3 (4 - d)) (a2 (p2 hd5.ne)) S digits I.lt P h2 seat (by clear * - hz; /-> ⊢ 1 < 2 ∧ max 3 (4 - d) + 1 ≤ 5 ∧ z < 16 -/ omega)
      ((ite_zero.1 (same row h1)).trans (by rw [armsOf, h2]))
    --> h1 : rowLine row / 2 ^ 40 = g
    --> K : ∀ (c_1 : ℕ), Keys (max 3 (4 - d)) (aimWord head (kin b) z) (armSet (group (4 * g + 1)) 1 (max 3 (4 - d))) (keyAge jb (d + z / 8) (z % 8) (inLane (code c) l)) (withKeys c_1 (max 3 (4 - d)) seats 1 (rowLine row) z)
    have deep := (S.aimWord head hz).1
    --> deep : aimWord head (kin b) z % 8 = d
    have hr i (hi : i < 2 := by simp) : rows (x / 2 ^ 32 + 2 * z + i) =
        if needed (rowLine row) (aimWord head (kin b) z) = 0 then NONE else rowWord (max 3 (4 - d)) head group seats targets sheets (rowLine row) z i := by
      have idx : let e := x / 2 ^ 32 + 2 * z + i; e / 32 = row ∧ e / 2 % 8 = z % 8 ∧ e / 2 % 16 = z ∧ e % 2 = i := by
        rw [hx]; clear * - hi hz; /-> ⊢ let e := 32 * row + 2 * z + i; e / 32 = row ∧ e / 2 % 8 = z % 8 ∧ e / 2 % 16 = z ∧ e % 2 = i -/ omega
      simp only [rows, Nopt.keep, idx, h1, aim, deep]
      --> ⊢ (if … then NONE else if d = 0 then rowWord 4 head group seats targets sheets (rowLine row) z i else rowWord 3 head group seats targets sheets (rowLine row) z i) = if needed (rowLine row) (aimWord head (kin b) z) = 0 then NONE else …
      rw [← apply_ite (rowWord · head group seats targets sheets _ z i), show ite (d = 0) 4 3 = max 3 (4 - d) by clear * -; split <;> omega]
    replace hr i hi := (hr i hi).trans (if_neg fun z => ne ((hr 1).trans (if_pos z)))
    --> hr : ∀ i < 2, rows (x / 2 ^ 32 + 2 * z + i) = …
    refine (K 29).row (v := fun p => scratchWord _ _ _ _ _ (y + p)) h1 aim (by clear * -; omega) ne (hr 0 two_pos) (hr 1 one_lt_two) fun p hp o ho e => ?_
    --> p : ℕ;  hp : p < group (4 * g + 2 + z / 8) / 2 ^ 32;  o : ℕ;  ho : o < 2 ^ 32
    --> e : targets (group (4 * g + 2 + z / 8) % 2 ^ 32 + p) = tagOf head (aimWord head (kin b) z % 8) z + o
    --> ⊢ scratchWord records chunk targets f (z / 8) (y + (y' + p)) = …
    have kind : z / 8 < 2 := Nat.div_lt_of_lt_mul hz
    have span := (group_ok (groups _ kind)).2.2.2
    --> span : group (4 * g + 2 + z / 8) % 2 ^ 32 + group (4 * g + 2 + z / 8) / 2 ^ 32 < 2 ^ 24
    replace h4 : chunk q / 2 ^ 24 = s / 2 ^ 24 ∧ chunk q % 2 ^ 24 = group (4 * g + 2 + z / 8) % 2 ^ 32 := by clear * - h4 span; omega
    have := chunks q h3 _ kind
    --> this : chunkWrong q (group (4 * groupOf (chunk q) + 2 + z / 8)) = 0
    simp only [chunkWrong, groupOf, h4, hcol, hg, if_true] at this
    --> this : gaps q (group (4 * g + 2 + z / 8) / 2 ^ 32) = 0
    have := ite_zero.1 (sum_eq_zero_iff.1 this (p / 8) (mem_range.2 (by clear * - hp; /-> ⊢ p / 8 < (group (4 * g + 2 + z / 8) / 2 ^ 32 + 7) / 8 -/ omega)))
    --> this : chunk (q + p / 8) = chunk q + 8 * (p / 8)
    have idx : q + p / 8 = (y + (y' + p)) / 8 ∧ (chunk q + 8 * (p / 8)) / 2 ^ 24 = s / 2 ^ 24 ∧
        (chunk q + 8 * (p / 8)) % 2 ^ 24 + (y + (y' + p)) % 8 = group (4 * g + 2 + z / 8) % 2 ^ 32 + p := by
      clear * - hp span h4 hq; and_intros <;> omega
    rw [S.scratch hz ho (idx.1 ▸ this) (by have := idx.2.1; clear * - this hb; omega) (by rw [idx.2.2, e, deep]), idx.2.1, hcol]
  have full {d k y l} (hl : l < 3) : Good m' jb d k y (third FULL l) (third FULL l) := by
    rw [third_full hl, Good, V_eq (cube_ofAges _)]
    --> ⊢ lev m' (Q (opt (ofAges (state jb d k y))) (ofAges (state jb d k y))) ≤ 2 * (2 ^ 21 - 1) ∧ ∀ (j : Fin 10), ageOf y ↑j = 32 + d → lev (m' - 1) (G j (ofAges (state jb d k y))) ≤ 8 * (2 ^ 21 - 1)
    exact ⟨(M.top_Q (cube_ofAges _) _).trans (by simp), fun j _ => (lev_shift (M.top_G (cube_ofAges _) j)).trans (by simp)⟩
  let Done d (G B : ℕ → ℕ) := ∀ k < 8, Level m' jb d k ref code first (fun x => G (8 * x + k)) fun x => B (8 * x + k)
  let word d (R G B : ℕ → ℕ) := badAt d ref bar summary cards rows chances (fun p => scratchWord records chunk targets (R · % 2 ^ 17) 0 (edge d + p)) (lo d) G B (last (d + 1))
  have bad {d R G B c k l} (hN : Done (d + 1) G B) (hR : anyR (d + 1) = R ∧ d < 5) (hc : c < first (LEAF + 1)) (hd : ref c % 8 = d) (hk : k < 8) (hl : l < 3) :
      lev m' (V (ofAges (state jb d k (inLane (code c) l)))) ≤ 2 * third (word d R G B c k) l := by
    obtain ⟨rfl, hd5⟩ := hR
    --> hd5 : d < 5
    --> ⊢ lev m' (V (ofAges (state jb d k (inLane (code c) l)))) ≤ 2 * third (word d (anyR (d + 1)) G B c k) l
    obtain ⟨C, j, w, P⟩ := pass c hc d hd _ rfl
    --> I : Inside jb j✝ point;  C : Coded d (code c);  w : ℕ
    specialize P l hl k (hk.trans (by simp)) (anyR (d + 1) · % 2 ^ 17) _ _ _ (.inl ⟨hk, rfl, rfl, rfl⟩)
    rw [Nat.div_eq_of_lt hk] at P
    obtain ⟨h1, h2, h3, -⟩ := ((cells c hc).2.2.2.2.2 (hd.trans_ne hd5.ne)).2.2.2.2.2.2
    --> h1 : summary c / 2 ^ 48 = 0;  h2 : listed (4 * (summary c % 2 ^ 14)) < pow16 (8 - ref c % 8)
    --> h3 : ∀ i ∈ range 4, cards (4 * c + (3 - i)) < NONE
    rw [hd] at h2
    --> h2 : listed (4 * (summary c % 2 ^ 14)) < pow16 (8 - d)
    unfold word badAt badWord upTo
    refine iteInduction (motive := (_ ≤ 2 * third · l)) (fun _ => (full hl).1) fun ne => (hN k hk).bad (hint := hint) (s := summary c) M C (rated d k hd5 hk) hd hk hl (hbar c)
      rfl (Nat.lt_of_div_eq_zero (by simp) h1) h2 (fun i hi => ?_) rfl fun a x => P.others M rfl hk hd5 (not_or.1 ne).2
    --> ne : ¬(theta (bar c) k = 127 ∨ rows (ref c / 2 ^ 32 + 2 * k + 1) = NONE);  i : ℕ;  hi : 2 * i < 8 - d
    --> ⊢ cards (4 * c + i) = pickWord (childOf ref code first hint c 0) (listed (4 * (summary c % 2 ^ 14) + i)) ∧ cards (4 * c + i) < NONE
    have idx : (4 * c + i) / 4 = c ∧ (4 * c + i) % 4 = i ∧ 3 - (3 - i) = i ∧ 3 - i < 4 := by clear * - hi; omega
    exact ⟨by simp only [cards, Nopt.keep, idx], by simpa only [idx] using h3 _ (mem_range.2 idx.2.2.2)⟩
  have good {d c k l} {a : Fin 10} (hd5 : d < 5) (hc : c < first (LEAF + 1)) (hd : ref c % 8 = d) (hk : k < 8) (hl : l < 3)
      (ha : ageOf (inLane (code c) l) a = 32 + d) (root : d = 0 → head < JOBS ∧ cap head / 2 ^ 60 = a ∧ cutTable k = 10) :
      lev (m' - 1) (G a (ofAges (state jb d k (inLane (code c) l)))) ≤ 8 * third (goodWord (max 3 (4 - d)) rows scratch (twin c) k) l := by
    rw [goodWord]
    --> ⊢ … ≤ 8 * third (if twin c = NONE ∨ rows (twin c / 2 ^ 32 + 2 * (k + 8) + 1) = NONE then FULL else Numerics.blend (max 3 (4 - d)) (rows (twin c / 2 ^ 32 + 2 * (k + 8))) fun u => scratch (spot (max 3 (4 - d)) (rows (twin c / 2 ^ 32 + 2 * (k + 8) + 1)) (twin c % 2 ^ 32) u)) l
    refine iteInduction (motive := (_ ≤ 8 * third · l)) (fun _ => (full hl).2 a ha) fun ne => ?_
    --> ne : ¬(twin c = NONE ∨ rows (twin c / 2 ^ 32 + 2 * (k + 8) + 1) = NONE)
    --> ⊢ … ≤ 8 * third (Numerics.blend (max 3 (4 - d)) … …) l
    obtain ⟨C, j, w, P⟩ := pass c hc d hd _ rfl
    --> I : Inside jb j✝ point;  C : Coded d (code c);  w : ℕ
    have e : k + 8 < 16 ∧ 8 ≤ k + 8 ∧ (k + 8) % 8 = k ∧ (k + 8) / 8 = 1 := by clear * - hk; omega
    specialize P l hl _ e.1 guess _ _ _ (.inr ⟨e.2.1, rfl, (not_or.1 ne).1, rfl, rfl⟩)
    --> P : Pass head jb d (stripOf chunk (ref c) / 2 ^ 44) w (inLane (code c) l) l (k + 8) (4 * (48 * (stripOf chunk (ref c) / 2 ^ 24 % 2 ^ 20) + (k + 8))) (rows (twin c / 2 ^ 32 + 2 * (k + 8))) (rows (twin c / 2 ^ 32 + 2 * (k + 8) + 1)) j records guess fun u => scratchWord records chunk targets guess ((k + 8) / 8) (0 + spot (max 3 (4 - d)) (rows (twin c / 2 ^ 32 + 2 * (k + 8) + 1)) (twin c % 2 ^ 32) u)
    obtain rfl := P.eq_last ha
    --> I : Inside jb j point
    --> P : Pass head jb d (stripOf chunk (ref c) / 2 ^ 44) w (inLane (code c) l) l (k + 8) … … … a records guess …
    simpa only [e, zero_add, scratch, Nopt.keep] using P.good M rfl e.2.1 hd5 (not_or.1 ne).2 (by rwa [e.2.2.1])
  have idx {d x c k} (e : first d + x = c) (hk : k < 8) : let p := 8 * x + k
    first d + p / 8 = c ∧ p % 8 = k ∧ (8 * first d + p) / 8 = c ∧ (8 * first d + p) % 8 = k := by clear * - e hk; and_intros <;> omega
  have leaves : Done 5 G5 B5 := fun k hk x c e hc hd => by
    --> k : ℕ;  hk : k < 8;  x c : ℕ;  e : first 5 + x = c;  hc : c < first (LEAF + 1);  hd : ref c % 8 = 5
    --> ⊢ Coded 5 (code c) ∧ ∀ l < 3, Good m' jb 5 k (inLane (code c) l) (third ((fun x => G5 (8 * x + k)) x) l) (third ((fun x => B5 (8 * x + k)) x) l)
    obtain ⟨C, j, w, P⟩ := pass c hc 5 hd _ (if_pos hd)
    --> I : Inside jb j✝ point;  C : Coded 5 (code c);  w : ℕ
    refine ⟨C, fun l hl => ?_⟩
    --> l : ℕ;  hl : l < 3
    specialize P l hl k (hk.trans (by simp)) guess _ _ _ (.inl ⟨hk, rfl, rfl, rfl⟩)
    --> P : Pass head jb 5 (ref c / 2 ^ 44) w (inLane (code c) l) l k (4 * (48 * (ref c / 2 ^ 24 % 2 ^ 20) + k)) (rows (ref c / 2 ^ 32 + 2 * k)) (rows (ref c / 2 ^ 32 + 2 * k + 1)) j records guess fun u => scratchWord records chunk targets guess (k / 8) (edge 5 + spot (max 3 (4 - 5)) (rows (ref c / 2 ^ 32 + 2 * k + 1)) (ref c % 2 ^ 32 - (edge 5 + 5)) u)
    simp only [G5, B5, Nopt.keep, idx e hk, leaf, show ∀ b, door (2 * b) = home b by simp [door]]
    --> ⊢ Good m' jb 5 k (inLane (code c) l) (third (if theta (bar c) k = 127 then FULL else column records (4 * (48 * (ref c / 2 ^ 24 % 2 ^ 20) + k)) (fun o => gOf (R6 o)) (home (ref c / 2 ^ 44) % 2 ^ 32) 1) l) (third (if theta (bar c) k = 127 then FULL else column records (4 * (48 * (ref c / 2 ^ 24 % 2 ^ 20) + k)) (fun o => bOf (R6 o)) (home (ref c / 2 ^ 44) % 2 ^ 32) 2) l)
    split
    --> h✝ : theta (bar c) k = 127  ⊢ Good m' jb 5 k (inLane (code c) l) (third FULL l) (third FULL l)
    exacts [full hl, (P.leaf M hk rfl).imp_right fun h a ha => by rwa [P.eq_last ha]]
  have up {G B} d R (hN : Done (d + 1) G B) (hR : anyR (d + 1) = R ∧ d < 5 := by simp [funext_iff, anyR]) (ne : d ≠ 0 := by simp) :
      Done d (fun p => lookG (8 * first d + p)) fun p => word d R G B (first d + p / 8) (p % 8) := fun k hk x c e hc hd => by
    --> G B : ℕ → ℕ;  d : ℕ;  R : ℕ → ℕ;  hN : Done (d + 1) G B;  hR : anyR (d + 1) = R ∧ d < 5;  ne : d ≠ 0
    --> k : ℕ;  hk : k < 8;  x c : ℕ;  e : first d + x = c;  hc : c < first (LEAF + 1);  hd : ref c % 8 = d
    --> ⊢ Coded d (code c) ∧ ∀ l < 3, Good m' jb d k (inLane (code c) l) (third ((fun x => (fun p => lookG (8 * first d + p)) (8 * x + k)) x) l) (third ((fun x => (fun p => word d R G B (first d + p / 8) (p % 8)) (8 * x + k)) x) l)
    refine ⟨(pass c hc d hd _ rfl).1, fun l hl => ?_⟩
    --> l : ℕ;  hl : l < 3
    simp only [lookG, idx e hk]
    --> ⊢ Good m' jb d k (inLane (code c) l) (third (goodWord 3 rows scratch (twin c) k) l) (third (word d R G B c k) l)
    exact ⟨bad hN hR hc hd hk hl, fun a ha => by simpa only [show max 3 (4 - d) = 3 by clear * - ne; omega] using good hR.2 hc hd hk hl ha ne.elim⟩
  have hN : Done 1 G1 B1 := up (G := G2) (B := B2) 1 R2 (up (G := G3) (B := B3) 2 R3 (up (G := G4) (B := B4) 3 R4 (up 4 R5 leaves)))
  have fits : ∀ i < 10, point i < length (home head) i := by simpa only [length, desc, shape] using I.fits
  obtain ⟨q, hq, e1⟩ := spread_onto fits L 0 4 (by simp)
  --> q : ℕ;  hq : q < volume 4 (home head) L 0
  --> e1 : spread 4 (home head) L 0 q = ∑ i ∈ range 4, 64 ^ (0 + i) * base point L (0 + i)
  obtain ⟨r, hr, e2⟩ := spread_onto fits L 4 6 le_rfl
  --> r : ℕ;  hr : r < volume 6 (home head) L 4
  --> e2 : spread 6 (home head) L 4 r = ∑ i ∈ range 6, 64 ^ (4 + i) * base point L (4 + i)
  have hy : spread 4 (home head) L 0 q + fast r = ∑ i ∈ range 10, 64 ^ i * base point L i := by simp only [sum_range_add _ 4 6, fast, Nopt.keep, e1, e2, zero_add]
  specialize found q hq r hr
  --> found : lacking (spread 4 (home head) L 0 q + fast r) = 0
  generalize _ + fast r = y at found hy
  --> y : ℕ;  found : lacking y = 0;  hy : y = ∑ i ∈ range 10, 64 ^ i * base point L i
  simp only [lacking, Nat.add_eq_zero_iff, beyond_eq, differ_eq, and_assoc] at found
  --> found : rootCell y < first 1 ∧ rootCell y < first (LEAF + 1) ∧ ref (rootCell y) % 8 = 0 ∧ twin (rootCell y) < NONE ∧ code (rootCell y) = y + rootCode
  obtain ⟨lt, hc, hd, ne, hx⟩ := found
  --> lt : rootCell y < first 1;  hc : rootCell y < first (LEAF + 1);  hd : ref (rootCell y) % 8 = 0
  --> ne : twin (rootCell y) < NONE;  hx : code (rootCell y) = y + rootCode
  replace H := (if_neg ne.ne).symm.trans (H _ lt)
  --> H : root (rootCell y) = 0
  have lead := hj.2.2 ▸ I.last
  --> lead : cap head / 2 ^ 60 = ↑j
  have : rootCode / 2 ^ 60 = L := by have := Nat.pow_le_pow_right (n := 64) (by simp) j.is_le; simp only [rootCode, lead, pow64]; clear * - this; /-> this : 64 ^ ↑j ≤ 64 ^ 9  ⊢ (32 * 64 ^ ↑j + 2 ^ 60 * L) / 2 ^ 60 = L -/ omega
  simp only [root, stay, I.last, this, hx, Nat.add_sub_cancel] at H
  --> H : (rootErrors jb mine (2 ^ 30 * (93 - ↑j) / 100) L y (fun k => B0 (rootCell y) k (theta (bar (rootCell y)) k) (ref (rootCell y)) (summary (rootCell y))) fun k => if cutTable k = 10 then G0 (8 * rootCell y + k) else FULL) = 0
  simp only [rootCode, lead, ← add_assoc] at hx
  --> hx : code (rootCell y) = y + 32 * pow64 ↑j + 2 ^ 60 * L
  have W := (by fact F : ∀ e < 8 * JOBS, _ = 0)
  --> W : ∀ e < 8 * JOBS, wide (cutHome e) + wide (home (e / 8)) = 0
  refine I.root job M hm A (by simpa using Nat.eq_zero_of_add_eq_zero_left (W (8 * jb) (by simpa))) hy hx (pass _ hc 0 hd _ rfl).1 H
    (fun l hl k hk => ?_) fun l hl ha k hk => ?_ <;> simp only [B0, G0, Nat.mul_add_div hk.pos, Nat.div_eq_of_lt hk, Nat.mul_add_mod, Nat.mod_eq_of_lt hk, add_zero]
  --> l : ℕ;  hl : l < 3;  k : ℕ;  hk : k < 8
  --> ⊢ lev m' (V (ofAges (state jb 0 k (inLane (code (rootCell y)) l)))) ≤ 2 * third (badWord 0 (ref (rootCell y)) (theta (bar (rootCell y)) k) (summary (rootCell y)) (fun i => cards (4 * rootCell y + i)) rows chances C0 (lo 0) G1 B1 (last 1) k) l
  · exact bad (R := R1) hN (by simp [funext_iff, anyR]) hc hd hk hl
  --> l : ℕ;  hl : l < 3;  ha : ageOf (inLane (code (rootCell y)) l) ↑j = 32;  k : ℕ;  hk : k < 8
  --> ⊢ lev (m' - 1) (G j (ofAges (state jb 0 k (inLane (code (rootCell y)) l)))) ≤ 8 * third (if cutTable k = 10 then goodWord 4 rows scratch (twin (rootCell y)) k else FULL) l
  · exact iteInduction (motive := (_ ≤ 8 * third · l)) (fun T => good (by simp) hc hd hk hl ha fun _ => ⟨hj.1.trans_lt job, lead, T⟩) fun _ => (full hl).2 j ha

attribute [local irreducible] sweepClass sevens codeOfCell codeOfPart

theorem jobsSound (done : ∀ x < JOBS, turn x = 0) : JobsSound := by
  intro m M A b j c I lt _
  --> m : ℝ;  M : Claims (m + 1 / 2 ^ 21);  A : Anchored m;  b : ℕ;  j : Fin 10;  c : ℕ → ℕ
  --> I : Inside b j c;  lt : b < JOBS;  a✝ : tableOf (home b) = 10
  --> ⊢ lev m (CC j (ofAges (agesAt b c))) ≤ guess (place (home b) c)
  have F := M.F
  --> F : Facts0
  have f1 := (by fact F : ∀ b < JOBS, _ ∧ _)
  --> f1 : ∀ b < JOBS, headOf b ≤ b ∧ b < headOf b + members (headOf b) ∧ cap b / 2 ^ 60 = cap (headOf b) / 2 ^ 60
  specialize f1 b lt
  --> f1 : headOf b ≤ b ∧ b < headOf b + members (headOf b) ∧ cap b / 2 ^ 60 = cap (headOf b) / 2 ^ 60
  obtain ⟨x, hx⟩ : ∃ x < JOBS, JOBS - 1 - x = headOf b := ⟨JOBS - 1 - headOf b, by omega⟩
  have H := done x hx.1
  --> H : turn x = 0
  rw [turn, hx.2, if_neg (by omega)] at H
  --> H : job (headOf b) (members (headOf b)) = 0
  unfold job at H
  extract_lets at H
  --> groupBox✝ between✝ stripAt✝ slopeAt✝ thrice✝ : ℕ → ℕ → ℕ;  where✝ : ℕ → ℕ → ℕ → ℕ
  --> H : sweepClass (headOf b) (members (headOf b)) count✝ first✝ (fun d => first✝ (d + 7)) group✝ part_✝ targets✝ sheets✝ (job.chunk newChunk✝ goesOn✝) (job.ref newRef✝ follows✝) (job.twin newRef✝ follows✝ bar✝ newTwin✝) code✝ bar✝ ceiling✝ (fun y => thrice✝ 0 y / 3) where✝ = 0
  exact sweepClass_sound H (fun _ => rfl) (fun _ => ⟨_, rfl⟩) (fun _ => ⟨_, rfl⟩) M rfl A I lt f1

end Sweep

end

section -- J2.Engine.Final




theorem Engine.upper (F : Facts0) : value ≤ Numerics.mc_target / 2 ^ 24 := by
  by_contra! h
  --> h : ↑Numerics.mc_target / 2 ^ 24 < value  ⊢ False
  have P : 1 / 10 ^ 9 < Chance.law.real {d | Passes0 d} := by fact F
  obtain ⟨d, passes, -⟩ := MeasureTheory.nonempty_of_measureReal_ne_zero (P.trans' (by simp)).ne'
  --> d : Chance.Draw;  passes : 1000000000 ≤ Numerics.mc_batches 20 d 1
  have done := (chores_done (passes.trans_lt' (by simp)).ne').2
  --> done : ∀ s < 64 * 20, Numerics.mc_chores s ≠ 0
  have J := Sweep.jobsSound fun x hx => ((of_ite_ne_zero (done (Numerics.mc_slot x % 1280) (by omega))).2 x hx).resolve_left (· rfl)
  --> J : Sweep.JobsSound
  obtain ⟨m, H⟩ := Sweep.Lookups.tables J F (by linarith)
  --> m : ℝ;  H : Tables m
  exact H.unlikely (P := Passes0) (fun _ h => h.1) P

end

section -- J2.Main


theorem main0 : Facts0 → Upper (0.667265057563781738281250) :=
  fun F => (Engine.upper F).trans (by have h := (by fact F : Numerics.mc_target ≤ _); rify at h; /-> h : ↑Numerics.mc_target ≤ 11194850  ⊢ ↑Numerics.mc_target / 2 ^ 24 ≤ 0.667265057563781738281250 -/ linarith)

end

theorem main : Facts → Upper (0.667265057563781738281250) :=
  fun h => main0 (Eq.mp Nopt.Link.Facts h)
```
